# Free energy of a classical Heisenberg antiferromagnet on the kagome lattice: bounds proved in Lean

## Problem

Each site of the kagome lattice carries a unit vector s in R³, and the energy E is the sum of s(x)·s(y) over the pairs of nearest neighbours. Let Z(L) be the mean of exp(−2E) over independent, uniformly distributed unit vectors on a torus of L by L cells, which has 3L² sites. The number is the limit of log Z(L) / (3L²).

## Result

The exact value is between 0.8169500521526523405664473984290106832853301131407027765649171090013203877468013544729 and 0.8169500521526523405664473984290106832853301131407027765649171090013203877468013544909. The gap is 2.2e-83 of its size.

## The claim in Lean 4

```lean
import Mathlib

namespace Problem

noncomputable section

open MeasureTheory

abbrev Spin := Metric.sphere (0 : EuclideanSpace ℝ (Fin 3)) 1

/-- Each cell of the torus has three sites. -/
abbrev Site (L : ℕ) := (ZMod L × ZMod L) × Fin 3

def dot (s t : Spin) : ℝ := ∑ i : Fin 3, s.val i * t.val i

def triangle (a b c : Spin) : ℝ := dot a b + dot b c + dot c a

def energy (L : ℕ) [NeZero L] (s : Site L → Spin) : ℝ :=
  ∑ x : ZMod L × ZMod L, (triangle (s (x, 0)) (s (x, 1)) (s (x, 2))
    + triangle (s (x, 0)) (s (x + (1, 0), 1)) (s (x + (0, 1), 2)))

/-- Surface area on the unit sphere. -/
def area : Measure Spin := volume.toSphere

def partition (L : ℕ) [NeZero L] : ℝ :=
  ⨍ s : Site L → Spin, Real.exp (-2 * energy L s) ∂Measure.pi fun _ => area

end

end Problem

noncomputable def value : ℝ :=
  Filter.limsup (fun L : ℕ => Real.log (Problem.partition (L + 1)) / (3 * ((L : ℝ) + 1) ^ 2))
    Filter.atTop

def Lower (b : ℝ) : Prop := b ≤ value

def Upper (b : ℝ) : Prop := value ≤ b
```

## Numerical facts for the lower bound

The proof assumes some finite numerical facts, as the proposition `Facts`, with their definitions in the namespace `Numerics`. They were checked in ball arithmetic by a generated program, which isn't shown.

## Proof for the lower bound

Comments that start with `-->` or `/->` are Lean's own output: what is new in the first goal and its hypotheses before the next tactic, apart from very long entries. In them, … is a subterm that hasn't changed since that goal or hypothesis was last shown.

```lean
section -- Tactic.Arith


/-! A fast path, by reflection, for `ring`, `linarith`, `linear_combination` and `norm_num` over `ℝ`.
It also sees through abbreviations and `ℝ≥0`. When it fails, Lean goes on to Mathlib's implementation. -/

namespace Kagome.Arith

/-- `cons m a b d p` is `(a - b) / (d + 1)` times the monomial `m`, plus `p`. Each variable is a prime, so a monomial is
a number, and the kernel multiplies or compares two of them in one step. -/
inductive Poly | nil | cons (m a b d : ℕ) (p : Poly)

namespace Poly

/-- The prime of the variable `i < 40`, by Euler's polynomial. -/
def key (i : ℕ) : ℕ := (i.mul i.succ).add 41

noncomputable section

/-! ### What the kernel computes -/

/-- Adds a term, and merges it with a like one. -/
def ins (m a b d : ℕ) : Poly → Poly := rec (cons m a b d nil) fun m' a' b' d' p r =>
  (m.beq m').rec (cons m' a' b' d' r) <| cons m ((a.mul d'.succ).add (a'.mul d.succ))
    ((b.mul d'.succ).add (b'.mul d.succ)) ((d.mul d'.succ).add d') p

def add (p : Poly) : Poly → Poly := rec p fun m a b d _ => ins m a b d

def sub (p : Poly) : Poly → Poly := rec p fun m a b d _ => ins m b a d

/-- A term times `q`, plus `p`. -/
def fma (m a b d : ℕ) (q p : Poly) : Poly := q.rec p fun m' a' b' d' _ =>
  ins (m.mul m') ((a.mul a').add (b.mul b')) ((a.mul b').add (b.mul a')) ((d.mul d'.succ).add d')

def mul (p q : Poly) : Poly := p.rec nil fun m a b d _ => fma m a b d q

/-- The constant `a / d`. -/
def num (a d : ℕ) : Poly := cons 1 a 0 (d.sub 1) nil

def var (i : ℕ) : Poly := cons (key i) 1 0 0 nil

/-- `r + a / (d + 1) * (q - p)`. -/
def step (p q r : Poly) (a d : ℕ) : Poly := fma 1 a 0 d (q.sub p) r

def pow (n : ℕ) : Poly → Poly
  | cons 1 a 0 d nil => num (a.pow n) (d.succ.pow n)
  | p => n.rec (num 1 1) fun _ => p.mul

/-- All coefficients are zero. -/
def null : Poly → Bool := rec true fun _ a b _ _ r => (a.beq b).rec false r

/-! ### What it means -/

/-- The value of a monomial, if the variables have the values `v`. -/
def mon (v : List ℝ) (m : ℕ) : ℝ :=
  if m = 0 then 0 else (m.primeFactorsList.map fun p => v.getD (key.invFun p) 0).prod

def val (v : List ℝ) : Poly → ℝ
  | nil => 0
  | cons m a b d p => (a - b) / (d + 1) * mon v m + p.val v

variable (v w : List ℝ) (x y : ℝ) (p q r : Poly) (m n a b d : ℕ)

theorem mon_mul : mon v (m * n) = mon v m * mon v n := by
  obtain rfl | hm := eq_or_ne m 0
  --> ⊢ mon v (0 * n) = mon v 0 * mon v n
  · simp only [mon, zero_mul, if_true]
  --> hm : m ≠ 0
  obtain rfl | hn := eq_or_ne n 0
  --> ⊢ mon v (m * 0) = mon v m * mon v 0
  · simp only [mon, mul_zero, if_true]
  --> hn : n ≠ 0
  rw [mon, if_neg (mul_ne_zero hm hn), ((Nat.perm_primeFactorsList_mul hm hn).map _).prod_eq, List.map_append,
    List.prod_append, mon, mon, if_neg hm, if_neg hn]

theorem den_mul : ((d.mul n.succ).add n + 1 : ℝ) = (d + 1) * (n + 1) := by
  rw [Nat.add_eq, Nat.mul_eq, Nat.cast_add, Nat.cast_mul, Nat.cast_succ, add_one_mul, add_assoc]

theorem val_ins : (ins m a b d p).val v = (a - b) / (d + 1) * mon v m + p.val v := by
  induction p with
  --> ⊢ val v (ins m a b d nil) = (↑a - ↑b) / (↑d + 1) * mon v m + val v nil
  | nil => rfl
  | cons m' a' b' d' p ih =>
    --> m' a' b' d' : ℕ;  ih : val v (ins m a b d p) = (↑a - ↑b) / (↑d + 1) * mon v m + val v p
    --> ⊢ val v (ins m a b d (cons m' a' b' d' p)) = (↑a - ↑b) / (↑d + 1) * mon v m + val v (cons m' a' b' d' p)
    dsimp only [ins]
    --> ⊢ val v (Bool.rec (cons m' a' b' d' (rec (cons m a b d nil) (fun m' a' b' d' p r => Bool.rec (cons m' a' b' d' r) (cons m ((a.mul d'.succ).add (a'.mul d.succ)) ((b.mul d'.succ).add (b'.mul d.succ)) ((d.mul d'.succ).add d') p) (m.beq m')) p)) (cons m ((a.mul d'.succ).add (a'.mul d.succ)) ((b.mul d'.succ).add (b'.mul d.succ)) ((d.mul d'.succ).add d') p) (m.beq m')) = …
    cases h : m.beq m'
    --> h : m.beq m' = false  ⊢ val v (Bool.rec … … false) = …
    · exact (congrArg _ ih).trans (add_left_comm ..)
    --> h : m.beq m' = true  ⊢ val v (Bool.rec … … true) = …
    rw [val, val, ← Nat.eq_of_beq_eq_true h, den_mul, ← add_assoc, ← add_mul,
      div_add_div _ _ d.cast_add_one_ne_zero d'.cast_add_one_ne_zero]
    --> ⊢ (↑… - ↑…) / ((↑d + 1) * (↑d' + 1)) * mon v m + val v p = ((↑a - ↑b) * (↑d' + 1) + (↑d + 1) * (↑a' - ↑b')) / ((↑d + 1) * (↑d' + 1)) * mon v m + val v p
    congr 3
    --> ⊢ … - … = (↑a - ↑b) * (↑d' + 1) + (↑d + 1) * (↑a' - ↑b')
    simp only [Nat.add_eq, Nat.mul_eq, Nat.cast_add, Nat.cast_mul, Nat.cast_succ]
    --> ⊢ ↑a * (↑d' + 1) + ↑a' * (↑d + 1) - (↑b * (↑d' + 1) + ↑b' * (↑d + 1)) = …
    ring

theorem val_add : (p.add q).val v = p.val v + q.val v :=
  q.rec (add_zero _).symm fun _ _ _ _ _ h => (val_ins ..).trans ((congrArg _ h).trans (add_left_comm ..))

theorem val_sub : (p.sub q).val v = p.val v - q.val v :=
  q.rec (sub_zero _).symm fun _ _ _ _ _ h => (val_ins ..).trans ((congrArg _ h).trans (by rw [val]; /-> ⊢ (↑x✝² - ↑x✝³) / (↑x✝¹ + 1) * mon v x✝⁴ + (val v p - val v x✝) = val v p - ((↑x✝³ - ↑x✝²) / (↑x✝¹ + 1) * mon v x✝⁴ + val v x✝) -/ ring))

theorem val_fma : (fma m a b d q p).val v = (a - b) / (d + 1) * mon v m * q.val v + p.val v := by
  refine q.rec (by rw [val, mul_zero, zero_add]; rfl) fun _ _ _ _ _ h =>
    (val_ins ..).trans ((congrArg _ h).trans ?_)
  --> h : val v (fma m a b d x✝ p) = (↑a - ↑b) / (↑d + 1) * mon v m * val v x✝ + val v p
  --> ⊢ (↑((a.mul x✝³).add (b.mul x✝²)) - ↑((a.mul x✝²).add (b.mul x✝³))) / (↑((d.mul x✝¹.succ).add x✝¹) + 1) * mon v (m.mul x✝⁴) + ((↑a - ↑b) / (↑d + 1) * mon v m * val v x✝ + val v p) = (↑a - ↑b) / (↑d + 1) * mon v m * val v (cons x✝⁴ x✝³ x✝² x✝¹ x✝) + val v p
  rw [den_mul, ← div_div]
  --> ⊢ … / (↑d + 1) / (↑x✝¹ + 1) * mon v (m.mul x✝⁴) + … = …
  simp only [val, mon_mul, Nat.add_eq, Nat.mul_eq, Nat.cast_add, Nat.cast_mul]
  --> ⊢ (↑a * ↑x✝³ + ↑b * ↑x✝² - (↑a * ↑x✝² + ↑b * ↑x✝³)) / (↑d + 1) / (↑x✝¹ + 1) * (mon v m * mon v x✝⁴) + … = (↑a - ↑b) / (↑d + 1) * mon v m * ((↑x✝³ - ↑x✝²) / (↑x✝¹ + 1) * mon v x✝⁴ + val v x✝) + val v p
  ring

theorem val_mul : (p.mul q).val v = p.val v * q.val v :=
  p.rec (zero_mul _).symm fun _ _ _ _ _ h => (val_fma ..).trans ((congrArg _ h).trans (add_mul ..).symm)

theorem val_num (h : 0 < d) : (num a d).val v = a / d := by
  simp [num, val, mon, Nat.cast_pred h]

theorem val_pow : (p.pow n).val v = p.val v ^ n := by
  unfold pow
  --> ⊢ val v (match p with | cons 1 a 0 d nil => num (a.pow n) (d.succ.pow n) | p => Nat.rec (num 1 1) (fun x => p.mul) n) = val v p ^ n
  split
  --> ⊢ val v (num (a✝.pow n) (d✝.succ.pow n)) = val v (cons 1 a✝ 0 d✝ nil) ^ n
  · simp [val_num, val, mon, div_pow]
  --> x✝ : ∀ (a d : ℕ), p = cons 1 a 0 d nil → False
  --> ⊢ val v (Nat.rec (num 1 1) (fun x => p.mul) n) = val v p ^ n
  · exact n.rec (by simp [val_num]) fun _ h => (val_mul ..).trans ((congrArg _ h).trans (pow_succ' ..).symm)

theorem val_null (h : p.null) : p.val v = 0 := by
  induction p with
  --> h : nil.null = true  ⊢ val v nil = 0
  | nil => rfl
  | cons m a b d p ih =>
    --> m a b d : ℕ;  ih : p.null = true → val v p = 0;  h : (cons m a b d p).null = true
    --> ⊢ val v (cons m a b d p) = 0
    dsimp only [null] at h
    --> h : Bool.rec false (rec true (fun x a b x_1 x_2 r => Bool.rec false r (a.beq b)) p) (a.beq b) = true
    cases e : a.beq b <;> rw [e] at h
    --> h : Bool.rec false (rec true (fun x a b x_1 x_2 r => Bool.rec false r (a.beq b)) p) false = true
    --> e : a.beq b = false
    · cases h
    --> h : Bool.rec false (rec true (fun x a b x_1 x_2 r => Bool.rec false r (a.beq b)) p) true = true
    --> e : a.beq b = true
    · rw [val, ih h, Nat.eq_of_beq_eq_true e, sub_self, zero_div, zero_mul, add_zero]

/-- `p` has the value `x`. This is a structure so that the kernel never unfolds `x`. -/
structure Is : Prop where
  out : p.val v = x

theorem is_add (hx : Is v x p) (hy : Is v y q) : Is v (x + y) (p.add q) := ⟨by rw [val_add, hx.1, hy.1]⟩

theorem is_sub (hx : Is v x p) (hy : Is v y q) : Is v (x - y) (p.sub q) := ⟨by rw [val_sub, hx.1, hy.1]⟩

theorem is_mul (hx : Is v x p) (hy : Is v y q) : Is v (x * y) (p.mul q) := ⟨by rw [val_mul, hx.1, hy.1]⟩

theorem is_neg (hx : Is v x p) : Is v (-x) (nil.sub p) := ⟨by rw [val_sub, hx.1, val, zero_sub]⟩

theorem is_pow (hx : Is v x p) : Is v (x ^ n) (p.pow n) := ⟨by rw [val_pow, hx.1]⟩

theorem is_nat : Is v n (num n 1) := ⟨by rw [val_num _ _ _ one_pos, Nat.cast_one, div_one]⟩

theorem is_zero : Is v 0 (num 0 1) := ⟨(is_nat v 0).1.trans Nat.cast_zero⟩

theorem is_one : Is v 1 (num 1 1) := ⟨(is_nat v 1).1.trans Nat.cast_one⟩

theorem is_sci : Is v (OfScientific.ofScientific m true n) (num m (Nat.pow 10 n)) :=
  ⟨by simp [val_num, NNRatCast.ofScientific_eq_ite]⟩

theorem is_eq (hx : Is v x p) (hy : Is v y q) (h : (p.sub q).null) : x = y := by
  rw [← sub_eq_zero, ← hx.1, ← hy.1, ← val_sub, val_null _ _ h]

theorem is_inv (hx : Is v x p) (h : ((p.mul q).sub (num 1 1)).null) : Is v x⁻¹ q :=
  ⟨eq_inv_of_mul_eq_one_right (is_eq _ _ _ _ _ (is_mul _ _ _ _ _ hx ⟨rfl⟩) (is_one v) h)⟩

theorem key_prime : ∀ i < 40, (key i).Prime := by
  simp only [Nat.forall_lt_succ_right, key, Nat.add_eq, Nat.mul_eq]
  norm_num

theorem is_var (h : v.drop n = x :: w) (hn : n.ble 39) : Is v x (var n) := by
  have e := key_prime n (Nat.lt_succ_of_le (Nat.le_of_ble_eq_true hn))
  --> e : Nat.Prime (key n)
  have : StrictMono key := fun i j h => Nat.add_lt_add_right (Nat.mul_lt_mul'' h (Nat.succ_lt_succ h)) 41
  exact ⟨by simp [var, val, mon, e.ne_zero, Nat.primeFactorsList_prime e, Function.leftInverse_invFun this.injective _,
    ← List.head?_drop, h]⟩

theorem drop_succ (h : v.drop n = x :: w) : v.drop n.succ = w := List.tail_drop.symm.trans (congrArg _ h)

/-! A refutation starts from a positive polynomial, adds multiples of nonnegative ones, and ends at zero. -/

theorem pos_start (hx : Is v x p) (hy : Is v y q) (h : x < y) : 0 < (q.sub p).val v := by
  rwa [val_sub, hx.1, hy.1, sub_pos]

theorem pos_step (hx : Is v x p) (hy : Is v y q) (h : x ≤ y) (H : 0 < r.val v) :
    0 < (step p q r a d).val v := by
  rw [step, val_fma, val_sub, hx.1, hy.1, Nat.cast_zero, sub_zero, mon, Nat.primeFactorsList_one]
  --> ⊢ 0 < (↑a / (↑d + 1) * if 1 = 0 then 0 else (List.map (fun p => v.getD (Function.invFun key p) 0) []).prod) * (y - x) + val v r
  exact add_pos_of_nonneg_of_pos (mul_nonneg (mul_nonneg (by positivity) zero_le_one) (sub_nonneg.2 h)) H

theorem pos_end (H : 0 < r.val v) (h : r.null) : False := H.ne' (val_null v r h)

theorem weaken (h : x < y) : x ≤ y := h.le

theorem of_eq (h : x = y) : x ≤ y ∧ y ≤ x := ⟨h.le, h.ge⟩

theorem to_eq (h : x ≤ y ∧ y ≤ x) : x = y := h.1.antisymm h.2

theorem of_not_le (h : ¬x ≤ y) : y < x := not_le.1 h

theorem of_not_lt (h : ¬x < y) : y ≤ x := not_lt.1 h

theorem cast_nonneg : (0 : ℝ) ≤ n := n.cast_nonneg

theorem div_eq : x / y = x * y⁻¹ := rfl

end

/-! ### The tactic -/

open Lean Meta Elab Tactic Mathlib.Tactic Linarith.SimplexAlgorithm

/-- The tactic's own copy of a polynomial: its monomials, with their nonzero coefficients. -/
abbrev Lin := List (ℕ × ℚ)

def Lin.fma (m : ℕ) (c : ℚ) (q p : Lin) : Lin := q.foldl (init := p) fun p (n, d) =>
  let (p, same) := p.partition (·.1 != m * n)
  let s := same.foldl (·.add ·.2) (c.mul d)
  if s.num == 0 then p else (m * n, s) :: p

def Lin.mul (p q : Lin) : Lin := p.foldl (fun r (m, c) => q.fma m c r) []

/-- `proof : Is v _ poly`, and `poly` reduces to `lin`. The loose variables are `v` and the atoms' proofs. -/
structure Res where
  lin : Lin
  (poly proof : Expr)

abbrev M := MonadCacheT Expr Res AtomM

def app (n : Name) (xs : Array Expr) : Expr := mkAppN (mkConst n) xs

/-- Applies a theorem whose first argument is `v`. -/
def thm (n : Name) (xs : Array Expr) : Expr := mkAppN (.app (mkConst n) (.bvar 0)) xs

def constant (a d : ℕ) (proof : Expr) : Res :=
  ⟨if a == 0 then [] else [(1, mkRat a d)], app ``num #[mkRawNatLit a, mkRawNatLit d], proof⟩

/-- A real expression as a polynomial. It pushes the coercion from `ℝ≥0` inwards. -/
partial def reify (e : Expr) : M Res := checkCache e fun _ => do
  let e ← whnfR e
  let t ← if e.isAppOf ``NNReal.toReal then whnfR e.appArg! else pure e
  let coe (x : Expr) := if t == e then x else e.appFn!.app x
  let op (F h : Name) (f : Lin → Lin → Lin) (x y : Expr) : M Res := do
    let p ← reify (coe x)
    let q ← reify (coe y)
    return ⟨f p.1 q.1, app F #[p.2, q.2], thm h #[coe x, coe y, p.2, q.2, p.3, q.3]⟩
  let atom : M Res := do
    let (i, _) ← AtomM.addAtom e
    return ⟨[(key i, 1)], app ``var #[mkRawNatLit i], .bvar (i + 1)⟩
  let nat (n : Expr) (k : ℕ → M Res) : M Res := do (← whnfI n).rawNatLit?.elim atom k
  match_expr t with
  | HAdd.hAdd _ _ _ _ x y => op ``add ``is_add (.fma 1 1) x y
  | HSub.hSub _ _ _ _ x y => if t == e then op ``sub ``is_sub (flip (.fma 1 (-1))) x y else atom
  | HMul.hMul _ _ _ _ x y => op ``mul ``is_mul .mul x y
  | HDiv.hDiv _ _ _ _ x y => reify (← inferType (app ``div_eq #[coe x, coe y])).appArg!
  | Neg.neg _ _ x =>
    let p ← reify x
    return ⟨p.1.fma 1 (-1) [], app ``sub #[mkConst ``nil, p.2], thm ``is_neg #[x, p.2, p.3]⟩
  | Inv.inv _ _ x =>
    if t != e then return ← reify (← inferType (app ``NNReal.coe_inv #[x])).appArg!
    let ⟨[(1, c)], p, h⟩ ← reify x | atom
    let c := c.inv
    let q := app ``cons <| (#[1, c.num.toNat, c.num.neg.toNat, c.den - 1].map mkRawNatLit).push (mkConst ``nil)
    return ⟨[(1, c)], q, thm ``is_inv #[x, p, q, h, reflBoolTrue]⟩
  | HPow.hPow _ _ _ _ x y => nat y fun n => do
    let p ← reify (coe x)
    return ⟨if let [(m, c)] := p.1 then [(m.pow n, c.pow n)] else n.repeat p.1.mul [(1, 1)],
      app ``pow #[y, p.2], thm ``is_pow #[coe x, p.2, y, p.3]⟩
  | OfNat.ofNat _ x _ => nat x fun n =>
    return constant n 1 (if n < 2 then thm (if n == 0 then ``is_zero else ``is_one) #[] else thm ``is_nat #[x])
  | NatCast.natCast _ _ x => nat x fun n => return constant n 1 (thm ``is_nat #[x])
  | OfScientific.ofScientific _ _ x s y => if s != toExpr true then atom else
    nat x fun m => nat y fun n => return constant m (.pow 10 n) (thm ``is_sci #[x, y])
  | _ => atom

/-- Fills in the loose variables, once all the atoms are known. -/
def M.close (k : M Expr) : MetaM Expr := AtomM.run .reducible do
  let e ← k.run
  let atoms := (← get).atoms
  guard (atoms.size ≤ 40)
  let v ← mkListLit (mkConst ``Real) atoms.toList
  return e.instantiate <| Prod.fst <| atoms.foldl (init := (#[v], v, ← mkEqRefl v)) fun (hs, w, h) x =>
    let xs := #[v, w.appArg!, x, mkRawNatLit (hs.size - 1), h]
    (hs.push (.app (app ``is_var xs) reflBoolTrue), w.appArg!, app ``drop_succ xs)

/-- `proof : x ≤ y`, or `x < y`. -/
structure Ineq where
  strict : Bool
  (x y proof : Expr)

/-- The order of `ℝ≥0` is that of `ℝ` by definition. -/
def sides : Expr → Option (Expr × Expr)
  | mkApp3 (.const ..) (.const ``Real _) x y | mkApp4 (.const ..) (.const ``Real _) _ x y => (x, y)
  | mkApp4 (.const ..) (.const ``NNReal _) _ x y => (app ``NNReal.toReal #[x], app ``NNReal.toReal #[y])
  | _ => none

/-- The inequalities that a hypothesis gives. -/
partial def ineqs (h : Expr) : MetaM (List Ineq) := do
  let t ← whnfR (← instantiateMVars (← inferType h))
  if t.isAppOf ``And then return (← ineqs (.proj ``And 0 h)) ++ (← ineqs (.proj ``And 1 h))
  let s ← whnfR (t.not?.getD t)
  let some (x, y) := sides s | return []
  let via (n : Name) := ineqs (app n #[x, y, h])
  match_expr s with
  | LE.le _ _ _ _ => if s == t then return [⟨false, x, y, h⟩] else via ``of_not_le
  | LT.lt _ _ _ _ => if s == t then return [⟨true, x, y, h⟩] else via ``of_not_lt
  | Eq _ _ _ => if s == t then via ``of_eq else return []
  | _ => return []

/-- Each inequality `x ≤ y`, with the polynomial `y - x`. -/
def rows (hs : List Expr) : M (List (Ineq × Lin)) := do
  (← hs.mapM (ineqs ·)).flatten.mapM fun h => return (h, (← reify h.x).1.fma 1 (-1) (← reify h.y).1)

/-- Drops the rows with a term that no other row can cancel. -/
partial def prune (rows : List (Ineq × Lin)) : List (Ineq × Lin) :=
  let all := rows.flatMap (·.2.map fun (m, c) => c.num.sign * m)
  let rest := rows.filter (·.2.all fun (m, c) => all.contains (-c.num.sign * m))
  if rest.length < rows.length then prune rest else rows

/-- A proof of `False`, with multipliers from Mathlib's simplex algorithm. Atoms from `ℕ` or `ℝ≥0` are nonnegative. -/
def refute (hs : List Expr) : MetaM Expr := do
  let rows ← AtomM.run .reducible <| MonadCacheT.run do
    let given ← rows (mkConst ``Real.zero_lt_one :: hs)
    let casts ← rows <| (← getThe AtomM.State).atoms.toList.filterMap fun x =>
      ([(``NatCast.natCast, ``cast_nonneg), (``NNReal.toReal, ``NNReal.coe_nonneg)].lookup x.getAppFn.constName).map
        (app · #[x.appArg!])
    return prune (given ++ casts)
  let ms := (rows.flatMap (·.2.map (·.1))).eraseDups
  let A : SparseMatrix ms.length rows.length :=
    ofValues (rows.zipIdx.flatMap fun (r, j) => r.2.map fun (m, c) => (ms.idxOf m, j, c))
  let used := (rows.unzip.1.zip (← findPositiveVector A (rows.findIdxs (·.1.strict))).toList).filter (·.2.num != 0)
  let (l, (h, c) :: r) := used.span (!·.1.strict) | failure
  M.close do
    let p ← reify h.x
    let q ← reify h.y
    let mut s := #[app ``sub #[q.2, p.2], thm ``pos_start #[h.x, h.y, p.2, q.2, p.3, q.3, h.proof]]
    for (⟨strict, x, y, h⟩, d) in l ++ r do
      let p ← reify x
      let q ← reify y
      let (a, d) := (mkRawNatLit (d / c).num.toNat, mkRawNatLit ((d / c).den - 1))
      s := #[app ``step #[p.2, q.2, s[0]!, a, d],
        thm ``pos_step #[x, y, p.2, q.2, s[0]!, a, d, p.3, q.3, if strict then app ``weaken #[x, y, h] else h, s[1]!]]
    return thm ``pos_end (s.push reflBoolTrue)

/-- A proof of a polynomial identity. -/
def identity (t : Expr) : MetaM Expr := M.close do
  let some (R, x, y) := t.eq? | failure
  guard (R.isConstOf ``Real)
  let p ← reify x
  let q ← reify y
  guard (q.1.fma 1 (-1) p.1).isEmpty
  return thm ``is_eq #[x, y, p.2, q.2, p.3, q.3, reflBoolTrue]

/-- A proof of a conjunction of comparisons, by contradiction. -/
partial def prove (hs : TacticM (List Expr)) (t : Expr) : TacticM Expr := do
  let t ← whnfR t
  if let some (a, b) := t.and? then return app ``And.intro #[a, b, ← prove hs a, ← prove hs b]
  if t.isFalse then return ← refute (← hs)
  let some (x, y) := sides t | failure
  if t.isEq then
    let f := app ``to_eq #[x, y]
    return .app f (← prove hs (← inferType f).bindingDomain!)
  let hs ← hs
  withLocalDeclD `h (mkNot t) fun h =>
    return app ``Classical.byContradiction #[t, .lam `h (mkNot t) ((← refute (h :: hs)).abstract #[h]) .default]

def finish (k : Expr → TacticM Expr) : TacticM Unit := withMainContext do
  (← getMainGoal).assign (← k (← whnfR (← getMainTarget)))
  replaceMainGoal []

elab_rules : tactic
  | `(tactic| ring1) => finish (identity ·)
  | `(tactic| norm_num) => finish fun t => do guard !t.hasFVar; prove (pure []) t
  | `(tactic| linarith $[only%$o]? $[[$args,*]]?) => finish <| prove do
    let hs ← (args.elim #[] (·.getElems)).mapM (elabTermWithoutNewMVars `linarith)
    return hs.toList ++ (← if o.isSome then pure #[] else getLocalHyps).toList

/-- The last step of `linear_combination`. -/
elab "real_arith" : tactic => finish fun t => if t.isEq then identity t else prove (pure []) t

macro_rules | `(tactic| linear_combination $e:term) => `(tactic| linear_combination (norm := real_arith) $e:term)

-- By default `grw` tries every congruence lemma on every subterm.
macro_rules
  | `(tactic| grewrite [$r] $[$l]?) => `(tactic| grewrite +useKAbstract [$r] $[$l]?)
  | `(tactic| grewrite [$r, $rs,*] $[$l]?) => `(tactic| (grewrite [$r] $[$l]?; grewrite [$rs,*] $[$l]?))

end Poly

end Kagome.Arith

end

section -- Tactic.Linear


/-! Rewrites the proofs that `omega` finds, so that the kernel adds two linear forms by adding big numbers.
It only saves time: when it fails, Lean goes on to the usual `omega`. -/

namespace Kagome.Linear

open Lean.Omega

section

open Finsupp

/-- The coefficients of a linear form are the signed digits of `pos - neg`, and their moduli are at most `size`. -/
structure Code where
  (pos neg size : ℕ)

def base : ℕ := .shiftLeft 1 1024

def zero : Code := ⟨0, 0, 0⟩

/-- The constant 1 for `i = 0`, and otherwise the atom `i - 1`. -/
def unit (i : ℕ) : Code := ⟨base.pow i, 0, 1⟩

/-- `(k - l) p + q`. -/
def fma (k l : ℕ) (p q : Code) : Code :=
  ⟨((k.mul p.1).add (l.mul p.2)).add q.1, ((k.mul p.2).add (l.mul p.1)).add q.2, ((k.add l).mul p.3).add q.3⟩

/-- The form is zero: its number is, and no digit has overflowed. -/
def null (p : Code) : Bool := p.1.beq p.2 && p.3.succ.ble base

/-! ### The rules of inference -/

/-- `p` encodes a form that has the value `x` at the atoms `v`. -/
def Is (v : Coeffs) (x : ℤ) (p : Code) : Prop := ∃ c : ℕ →₀ ℤ, linearCombination ℤ (Coeffs.get (1 :: v)) c = x ∧
  linearCombination ℤ (fun i => (base ^ i : ℤ)) c = p.1 - p.2 ∧ ∀ i, (c i).natAbs ≤ p.3

def Pos (v : Coeffs) (x : ℤ) (p : Code) : Prop := Is v x p ∧ 0 ≤ x

variable (v : Coeffs) (x : ℤ) (p : Code)

theorem is_zero : Is v 0 zero := ⟨0, rfl, rfl, fun _ => le_rfl⟩

theorem is_unit (i : ℕ) : Is v (Coeffs.get (1 :: v) i) (unit i) :=
  ⟨single i 1, (linearCombination_single ..).trans (one_mul _), (linearCombination_single ..).trans (one_mul _),
    fun j => by rw [single_apply]; split; /-> h✝ : i = j  ⊢ Int.natAbs 1 ≤ (unit i).size -/ exacts [le_rfl, Nat.zero_le _]⟩

theorem is_fma (hx : Is v x p) (y q) (hy : Is v y q) (k l : ℕ) : Is v ((k - l) * x + y) (fma k l p q) := by
  obtain ⟨⟨c, rfl, c1, c2⟩, d, rfl, d1, d2⟩ := And.intro hx hy
  --> c : ℕ →₀ ℤ;  hx : Is v ((linearCombination ℤ (Coeffs.get (1 :: v))) c) p
  --> c1 : (linearCombination ℤ fun i => ↑base ^ i) c = ↑p.pos - ↑p.neg
  --> c2 : ∀ (i : ℕ), (c i).natAbs ≤ p.size;  d : ℕ →₀ ℤ
  --> hy : Is v ((linearCombination ℤ (Coeffs.get (1 :: v))) d) q
  --> d1 : (linearCombination ℤ fun i => ↑base ^ i) d = ↑q.pos - ↑q.neg
  --> d2 : ∀ (i : ℕ), (d i).natAbs ≤ q.size
  --> ⊢ Is v ((↑k - ↑l) * (linearCombination ℤ (Coeffs.get (1 :: v))) c + (linearCombination ℤ (Coeffs.get (1 :: v))) d) (fma k l p q)
  refine ⟨(k - l : ℤ) • c + d, ?_, ?_, fun i => (Int.natAbs_add_le ..).trans (Nat.add_le_add ?_ (d2 i))⟩
  --> ⊢ … ((↑k - ↑l) • c + d) = (↑k - ↑l) * … c + (linearCombination ℤ (Coeffs.get (1 :: v))) d
  · rw [LinearMap.map_add, LinearMap.map_smul, smul_eq_mul]
  --> ⊢ (linearCombination ℤ fun i => ↑base ^ i) ((↑k - ↑l) • c + d) = ↑(fma k l p q).pos - ↑(fma k l p q).neg
  · simp only [LinearMap.map_add, LinearMap.map_smul, smul_eq_mul, c1, d1, fma, Nat.add_eq, Nat.mul_eq,
      Int.natCast_add, Int.natCast_mul]
    --> ⊢ (↑k - ↑l) * (↑p.pos - ↑p.neg) + (↑q.pos - ↑q.neg) = ↑k * ↑p.pos + ↑l * ↑p.neg + ↑q.pos - (↑k * ↑p.neg + ↑l * ↑p.pos + ↑q.neg)
    ring
  --> i : ℕ  ⊢ (((↑k - ↑l) • c) i).natAbs ≤ (k.add l).mul p.size
  · exact (Int.natAbs_mul ..).trans_le (Nat.mul_le_mul (Int.natAbs_sub_le k l) (c2 i))

theorem is_null {v x p} (hx : Is v x p) (h : null p) : x = 0 := by
  obtain ⟨c, rfl, c1, c2⟩ := hx
  --> c : ℕ →₀ ℤ;  c1 : (linearCombination ℤ fun i => ↑base ^ i) c = ↑p.pos - ↑p.neg
  --> c2 : ∀ (i : ℕ), (c i).natAbs ≤ p.size  ⊢ (linearCombination ℤ (Coeffs.get (1 :: v))) c = 0
  obtain ⟨h1, h2⟩ := Bool.and_eq_true_iff.1 h
  --> h1 : p.pos.beq p.neg = true;  h2 : p.size.succ.ble base = true
  replace h2 := Nat.le_of_ble_eq_true h2
  --> h2 : p.size.succ ≤ base
  rw [Nat.eq_of_beq_eq_true h1, Int.sub_self] at c1
  --> c1 : (linearCombination ℤ fun i => ↑base ^ i) c = 0
  induction c using induction_on_min with
  --> c1 : (linearCombination ℤ fun i => ↑base ^ i) 0 = 0;  c2 : ∀ (i : ℕ), (0 i).natAbs ≤ p.size
  --> ⊢ (linearCombination ℤ (Coeffs.get (1 :: v))) 0 = 0
  | zero => rfl
  | single_add i a c hi ha =>
    --> i : ℕ;  a : ℤ;  hi : ∀ c_1 ∈ c.support, i < c_1;  ha : a ≠ 0
    --> a✝ : (linearCombination ℤ fun i => ↑base ^ i) c = 0 → (∀ (i : ℕ), (c i).natAbs ≤ p.size) → (linearCombination ℤ (Coeffs.get (1 :: v))) c = 0
    --> c1 : (linearCombination ℤ fun i => ↑base ^ i) ((fun₀ | i => a) + c) = 0
    --> c2 : ∀ (i_1 : ℕ), (((fun₀ | i => a) + c) i_1).natAbs ≤ p.size
    --> ⊢ (linearCombination ℤ (Coeffs.get (1 :: v))) ((fun₀ | i => a) + c) = 0
    have : (base ^ (i + 1) : ℤ) ∣ linearCombination ℤ (fun i => (base ^ i : ℤ)) c :=
      Finset.dvd_sum fun j hj => (pow_dvd_pow _ (hi j hj)).mul_left _
    rw [LinearMap.map_add, linearCombination_single] at c1
    --> c1 : a • ↑base ^ i + (linearCombination ℤ fun i => ↑base ^ i) c = 0
    rw [← Int.neg_eq_of_add_eq_zero c1, Int.dvd_neg, pow_succ'] at this
    --> this : ↑base * ↑base ^ i ∣ a • ↑base ^ i
    specialize c2 i
    --> c2 : (((fun₀ | i => a) + c) i).natAbs ≤ p.size
    rw [Finsupp.add_apply, single_eq_same, notMem_support_iff.1 fun h => (hi i h).false, add_zero] at c2
    --> c2 : a.natAbs ≤ p.size
    exact (ha (Int.eq_zero_of_dvd_of_natAbs_lt_natAbs (Int.dvd_of_mul_dvd_mul_right
      (Int.pow_ne_zero (Int.natCast_ne_zero.2 (Nat.ne_zero_of_lt h2))) this) (c2.trans_lt h2))).elim

theorem is_congr (hx : Is v x p) (y) (h : y = x) : Is v y p := h ▸ hx

theorem is_add (hx : Is v x p) (y q) (hy : Is v y q) : Is v (x + y) (fma 1 0 p q) := by
  simpa using is_fma v x p hx y q hy 1 0

theorem is_sub (hx : Is v x p) (y q) (hy : Is v y q) : Is v (x - y) (fma 0 1 q p) := by
  simpa [neg_add_eq_sub] using is_fma v y q hy x p hx 0 1

theorem is_smul (hx : Is v x p) (k l : ℕ) : Is v ((k - l) * x) (fma k l p zero) :=
  Int.add_zero (_ * x) ▸ is_fma v x p hx _ _ (is_zero v) k l

theorem is_mul (hx : Is v x p) (y k l) (h : y = LinearCombo.eval ⟨.subNatNat k l, []⟩ v) :
    Is v (y * x) (fma k l p zero) := by
  simpa [h, LinearCombo.eval, Int.subNatNat_eq_coe] using is_smul v x p hx k l

theorem is_comm (y) (hx : Is v (x * y) p) : Is v (y * x) p := x.mul_comm y ▸ hx

theorem is_num (k l) (h : x = LinearCombo.eval ⟨.subNatNat k l, []⟩ v) : Is v x (fma k l (unit 0) zero) :=
  x.mul_one ▸ is_mul v 1 _ (is_unit v 0) x k l h

theorem is_var (i) (h : x = (LinearCombo.coordinate i).eval v) : Is v x (unit i.succ) :=
  is_congr v _ _ (is_unit ..) x (h.trans (LinearCombo.coordinate_eval ..))

theorem pos_le (hx : Is v x p) (h : 0 ≤ x) : Pos v x p := ⟨hx, h⟩

theorem pos_eq (hx : Is v x p) (h : x = 0) (k l : ℕ) : Pos v ((k - l) * x) (fma k l p zero) :=
  ⟨is_smul v x p hx k l, by rw [h, Int.mul_zero]⟩

theorem pos_add (hx : Pos v x p) (y q) (hy : Pos v y q) (k l : ℕ) :
    Pos v (k * x + l * y) (fma k 0 p (fma l 0 q zero)) :=
  ⟨is_fma v x p hx.1 _ _ (is_smul v y q hy.1 l 0) k 0,
    Int.add_nonneg (Int.mul_nonneg k.cast_nonneg hx.2) (Int.mul_nonneg l.cast_nonneg hy.2)⟩

/-- Rounding: if `0 ≤ x = g y + r` and `r < g`, then `0 ≤ y`. -/
theorem pos_cut (hx : Pos v x p) (y q) (hy : Is v y q) (g r : ℕ) (hr : r.succ.ble g)
    (h : null (fma 0 g q (fma 0 r (unit 0) p))) : Pos v y q := by
  have e := is_null (is_fma v y q hy _ _ (is_fma v 1 _ (is_unit v 0) x p hx.1 0 r) 0 g) h
  --> e : (↑0 - ↑g) * y + ((↑0 - ↑r) * 1 + x) = 0
  simp only [Int.natCast_zero, Int.zero_sub, Int.neg_mul] at e
  --> e : -(↑g * y) + (-(↑r * 1) + x) = 0
  have := hx.2
  --> this : 0 ≤ x
  have := Nat.le_of_ble_eq_true hr
  --> this : r.succ ≤ g
  exact ⟨hy, Int.lt_of_mul_lt_mul_left (a := g) (b := -1) (by omega) g.cast_nonneg⟩

theorem pos_false (hx : Pos v x p) (r : ℕ) (h : null (fma r.succ 0 (unit 0) p)) : False := by
  have := is_null (is_fma v 1 _ (is_unit v 0) x p hx.1 _ 0) h
  --> this : (↑r.succ - ↑0) * 1 + x = 0
  have := hx.2
  --> this : 0 ≤ x
  omega

end

/-! ### The translation -/

open Lean Meta Elab.Tactic

/-- The loose variable `v` is the list of atoms. A result is `#[x, p, h]`, where `h : Is v x p` or `Pos v x p`. -/
abbrev M := ReaderT Expr (MonadCacheT Expr (Array Expr) MetaM) (Array Expr)

/-- Applies a rule. -/
def use (n : Name) (xs : Array Expr) : M := do
  let h := mkAppN (.app (.const n []) (← read)) xs
  return ((← inferType h).getBoundedAppArgs 2).push h

def int (e : Expr) : ℤ := e.int?.get!

def ints : Expr → IntList
  | mkApp3 _ _ x r => int x :: ints r
  | .app _ e => ints e
  | _ => []

/-- `k` as a difference of natural numbers. -/
def parts (k : ℤ) : Array Expr := #[mkRawNatLit k.toNat, mkRawNatLit (-k).toNat]

/-- Follows a proof of `x = LinearCombo.eval _ v`. -/
partial def reify (h : Expr) : M := checkCache h fun _ => do
  let leaf (h : Expr) : M := do
    let mkApp2 _ x (mkApp2 _ (mkApp2 _ c _) _) ← inferType h | failure
    return #[x] ++ parts (int c) ++ #[h]
  let var (i : Expr) : M := do use ``is_var #[h.getArg! (if h.isAppOf ``Eq.symm then 2 else 1), i, h]
  match_expr h with
  | id _ _ => use ``is_num (← leaf h)
  | Eq.symm _ x _ _ => var (x.getArg! 0).appArg!
  | Eq.trans _ x _ _ e r => match_expr e with
    | Omega.Int.add_congr _ _ _ _ p q => use ``is_add ((← reify p) ++ (← reify q))
    | Omega.Int.sub_congr _ _ _ _ p q => use ``is_sub ((← reify p) ++ (← reify q))
    | Omega.Int.neg_congr _ _ _ => failure
    | Omega.Int.mul_congr x _ y _ p q =>
      if p.isAppOf ``id then return ← use ``is_mul ((← reify q) ++ (← leaf p))
      guard (q.isAppOf ``id)
      let r ← use ``is_mul ((← reify p) ++ (← leaf q))
      use ``is_comm #[y, r[1]!, x, r[2]!]
    | _ =>
      if let some (i, _) := r.appArg!.app2? ``LinearCombo.coordinate_eval then var i
      else use ``is_congr ((← reify r) ++ #[x, e])
  | _ => failure

/-- The constraint `s` on `x` says that `0 ≤ const s σ + σ * x`, for `σ = ±1`. -/
def const (s : Expr) (σ : ℤ) : Option ℤ := (s.getArg! (-σ).toNat).appArg!.int?.map (-σ * ·)

/-- Follows a proof that `x` satisfies a constraint, and proves its lower (`σ = 1`) or upper (`σ = -1`) half. -/
partial def side (σ : ℤ) (h : Expr) : M := do
  match_expr h with
  | Constraint.addInequality_sat _ _ _ h => use ``pos_le ((← reify h.appArg!).push (h.getRevArg! 1))
  | Constraint.addEquality_sat _ _ _ h => use ``pos_eq ((← reify (h.getRevArg! 1).appArg!).push h.appArg! ++ parts σ)
  | Constraint.combine_sat' s t _ _ p q => side σ (if (const s σ).any fun a => (const t σ).all (a ≤ ·) then p else q)
  | combo_sat' _ _ a _ b _ _ p q =>
    let (a, b) := (int a, int b)
    use ``pos_add ((← side (σ * a.sign) p) ++ (← side (σ * b.sign) q) ++ #[mkRawNatLit a.natAbs, mkRawNatLit b.natAbs])
  | tidy_sat s x _ p =>
    let x := ints x
    let (σ, g) := (σ * x.leading.sign, x.gcd)
    if g == 1 then return ← side σ p
    let some c := const s σ | failure
    let y ← (c :: x.smul σ).zipIdx.foldlM (init := ← use ``is_zero #[]) fun y (a, i) => do
      if a == 0 then pure y else use ``is_fma ((← use ``is_unit #[mkRawNatLit i]) ++ y ++ parts (a / g))
    use ``pos_cut ((← side σ p) ++ y ++ #[mkRawNatLit g, mkRawNatLit (c % g).toNat, reflBoolTrue, reflBoolTrue])
  | _ => failure

/-- Follows a proof of `False`: case splits, with an impossible constraint at each leaf. -/
def refute : Expr → MetaM Expr
  | .lam n t b i => return .lam n t (← refute b) i
  | mkApp2 f@(mkApp4 (.const ``Or.elim _) ..) p q => return mkApp2 f (← refute p) (← refute q)
  | mkApp5 _ s _ x v h => MonadCacheT.run <| ReaderT.run (r := v) do
    let close (p : Array Expr) (c : ℤ) := Array.back! <$> use ``pos_false (p ++ #[mkRawNatLit (c.natAbs - 1), reflBoolTrue])
    if (ints x).gcd == 0 then
      let some (s, _, _, h) := h.app4? ``tidy_sat | failure
      let σ := if (const s 1).any (· < 0) then 1 else -1
      return ← close (← side σ h) (const s σ).get!
    close (← use ``pos_add ((← side 1 h) ++ (← side (-1) h) ++ #[mkRawNatLit 1, mkRawNatLit 1]))
      ((const s 1).get! + (const s (-1)).get!)
  | _ => failure

elab_rules : tactic
  | `(tactic| omega) => withReducibleAndInstances (evalAssumption .missing) <|> liftMetaFinishingTactic fun g => do
    let some g ← g.falseOrByContra | return
    g.withContext do
      g.assign (← mkAuxTheorem (← g.getType) (← refute (← (Omega.omegaImpl {facts := (← getLocalHyps).toList}).run {})) true)

end Kagome.Linear

end

section -- Tactic.Shortcuts



/-! Shortcuts for the searches that the tactics repeat most. They only save time. -/

namespace Kagome.Shortcuts

open scoped NNReal NNRat

/-- Caches the instances of these propositions. -/
local macro "shortcuts " ts:term,+ : command =>
  return ⟨Lean.mkNullNode (← ts.getElems.mapM fun t => return (← `(instance : $t := inferInstance)).raw)⟩

local macro "ordered_shortcuts " R:term : command =>
  `(shortcuts CharZero $R, NeZero (1 : $R), IsOrderedRing $R, ExistsAddOfLE $R, OrderedSub $R, NoZeroDivisors $R,
    IsLeftCancelAdd $R, IsRightCancelAdd $R, AddLeftMono $R, AddRightMono $R, AddLeftStrictMono $R,
    AddRightStrictMono $R, AddLeftReflectLE $R, AddRightReflectLE $R, AddLeftReflectLT $R, AddRightReflectLT $R,
    PosMulStrictMono $R, MulPosStrictMono $R, PosMulMono $R, MulPosMono $R, PosMulReflectLE $R, MulPosReflectLE $R,
    PosMulReflectLT $R, MulPosReflectLT $R)

ordered_shortcuts ℕ
ordered_shortcuts ℤ
ordered_shortcuts ℝ
ordered_shortcuts ℝ≥0

shortcuts CharZero ℚ, CharZero ℚ≥0, CharP ℝ 0, MulLeftMono ℕ, MulRightMono ℕ, SMulCommClass ℝ ℝ ℝ,
  IsScalarTower ℝ ℝ ℝ, ContinuousAdd ℝ, ContinuousSub ℝ, ContinuousMul ℝ

instance : IsReduced ℝ := isReduced_of_noZeroDivisors

instance : IsDomain ℂ := Field.isDomain

-- Otherwise the proof goes through étale algebras, which add a minute to the replay.
attribute [instance high] DivisionSemiring.to_moduleIsTorsionFree

instance : IsTopologicalRing ℂ := NormedDivisionRing.to_isTopologicalDivisionRing.toIsTopologicalRing

shortcuts ContinuousAdd ℂ, ContinuousSub ℂ, ContinuousMul ℂ

/-- For decimal literals in `norm_num`. -/
instance : AddMonoidWithOne ℚ≥0 := inferInstance

/-- For `omega`. -/
instance (xs : Lean.Omega.Coeffs) : Decidable xs.isZero := List.decidableBAll _ xs

-- Otherwise `forall_const` looks for an instance of `Nonempty` first.
attribute [simp high] implies_true

/-- Otherwise `Finset.univ_eq_empty` does the same, for every sum over a type. -/
simproc ↓ skipIsEmpty (IsEmpty _) := fun e => return .done { expr := e }

/-! Otherwise `gcongr` and `grw` try to make `ℝ` an ordered multiplicative monoid first. -/

variable {a b c d : ℝ} {n : ℕ}

@[gcongr 20000] theorem mul_left (hbc : b ≤ c) (ha : 0 ≤ a) : a * b ≤ a * c := mul_le_mul_of_nonneg_left hbc ha

@[gcongr 20000] theorem mul_right (hbc : b ≤ c) (ha : 0 ≤ a) : b * a ≤ c * a := mul_le_mul_of_nonneg_right hbc ha

@[gcongr 20000] theorem mul_both (h₁ : a ≤ b) (h₂ : c ≤ d) (c0 : 0 ≤ c) (b0 : 0 ≤ b) : a * c ≤ b * d :=
  mul_le_mul h₁ h₂ c0 b0

@[gcongr 20000] theorem div_right (hab : a ≤ b) (hc : 0 ≤ c) : a / c ≤ b / c := div_le_div_of_nonneg_right hab hc

@[gcongr 20000] theorem div_both (hc : 0 ≤ c) (hac : a ≤ c) (hd : 0 < d) (hdb : d ≤ b) : a / b ≤ c / d :=
  div_le_div₀ hc hac hd hdb

@[gcongr 20000] theorem pow_left (ha : 0 ≤ a) (hab : a ≤ b) : a ^ n ≤ b ^ n := pow_le_pow_left₀ ha hab n

end Kagome.Shortcuts

end

section -- Algebra.Norms


/-! Euclidean, Hilbert–Schmidt and operator norms. -/

namespace Kagome

noncomputable section

open Matrix
open scoped Matrix.Norms.Frobenius

variable {I N P Q : Type} [Fintype I] [Fintype N] [Fintype P] [Fintype Q] {x y : N → ℝ} {z : P → ℝ} {a b m : ℝ}

/-! ### Vectors -/

/-- The squared Euclidean norm. -/
def nsq (x : N → ℝ) : ℝ := x ⬝ᵥ x

theorem nsq_eq (x : N → ℝ) : nsq x = ∑ i, x i ^ 2 := by simp [nsq, dotProduct, sq]

theorem nsq_nonneg (x : N → ℝ) : 0 ≤ nsq x := by rw [nsq_eq]; /-> ⊢ 0 ≤ ∑ i, x i ^ 2 -/ positivity

theorem nsq_pos (h : x ≠ 0) : 0 < nsq x := (nsq_nonneg x).lt_of_ne' (mt dotProduct_self_eq_zero.1 h)

theorem dot_sq_le (x y : N → ℝ) : (x ⬝ᵥ y) ^ 2 ≤ nsq x * nsq y := by
  rw [nsq_eq, nsq_eq]; /-> ⊢ (x ⬝ᵥ y) ^ 2 ≤ (∑ i, x i ^ 2) * ∑ i, y i ^ 2 -/ exact Finset.sum_mul_sq_le_sq_mul_sq _ _ _

theorem nsq_add (x y : N → ℝ) : nsq (x + y) = nsq x + 2 * (x ⬝ᵥ y) + nsq y := by
  simp only [nsq, add_dotProduct, dotProduct_add, dotProduct_comm y x]; /-> ⊢ x ⬝ᵥ x + x ⬝ᵥ y + (x ⬝ᵥ y + y ⬝ᵥ y) = x ⬝ᵥ x + 2 * x ⬝ᵥ y + y ⬝ᵥ y -/ ring

theorem nsq_smul (c : ℝ) (x : N → ℝ) : nsq (c • x) = c ^ 2 * nsq x := by
  simp only [nsq, smul_dotProduct, dotProduct_smul, smul_eq_mul]; /-> ⊢ c * (c * x ⬝ᵥ x) = c ^ 2 * x ⬝ᵥ x -/ ring

theorem nsq_sub_smul (x y : N → ℝ) (c : ℝ) : nsq (y - c • x) = nsq y - 2 * c * (x ⬝ᵥ y) + c ^ 2 * nsq x := by
  rw [sub_eq_add_neg, ← neg_smul, nsq_add, nsq_smul, dotProduct_smul, dotProduct_comm, smul_eq_mul]
  --> ⊢ nsq y + 2 * (-c * x ⬝ᵥ y) + (-c) ^ 2 * nsq x = nsq y - 2 * c * x ⬝ᵥ y + c ^ 2 * nsq x
  ring

/-- The triangle inequality and `√(ac) + √(bd) ≤ √((a + b)(c + d))`, without square roots. -/
theorem nsq_add_le {c d : ℝ} (ha : 0 ≤ a) (hb : 0 ≤ b) (hc : 0 ≤ c) (hd : 0 ≤ d)
    (hx : nsq x ≤ a * c) (hy : nsq y ≤ b * d) : nsq (x + y) ≤ (a + b) * (c + d) := by
  have h := (dot_sq_le x y).trans (mul_le_mul hx hy (nsq_nonneg _) (by positivity))
  --> h : (x ⬝ᵥ y) ^ 2 ≤ a * c * (b * d)
  have : 2 * (x ⬝ᵥ y) ≤ a * d + b * c :=
    le_of_sq_le_sq (by linarith [sq_nonneg (a * d - b * c)]) (by positivity)
  rw [nsq_add]; /-> ⊢ nsq x + 2 * x ⬝ᵥ y + nsq y ≤ (a + b) * (c + d) -/ linarith

/-- The Euclidean norm. -/
def len (x : N → ℝ) : ℝ := √(nsq x)

theorem len_nonneg (x : N → ℝ) : 0 ≤ len x := Real.sqrt_nonneg _

theorem len_pos (h : x ≠ 0) : 0 < len x := Real.sqrt_pos.2 (nsq_pos h)

theorem len_sq (x : N → ℝ) : len x ^ 2 = nsq x := Real.sq_sqrt (nsq_nonneg x)

theorem len_le (ha : 0 ≤ a) (h : nsq x ≤ a ^ 2) : len x ≤ a := Real.sqrt_le_iff.2 ⟨ha, h⟩

theorem nsq_le (h : len x ≤ a) : nsq x ≤ a ^ 2 := (Real.sqrt_le_iff.1 h).2

theorem len_le_mul (ha : 0 ≤ a) (h : nsq x ≤ a ^ 2 * nsq z) : len x ≤ a * len z :=
  len_le (mul_nonneg ha (len_nonneg z)) (by rwa [mul_pow, len_sq])

theorem nsq_le_mul (h : len x ≤ a * len z) : nsq x ≤ a ^ 2 * nsq z := by
  simpa only [mul_pow, len_sq] using nsq_le h

theorem len_add (x y : N → ℝ) : len (x + y) ≤ len x + len y :=
  have hx := len_nonneg x
  have hy := len_nonneg y
  len_le (add_nonneg hx hy) ((nsq_add_le hx hy hx hy (by rw [← sq, len_sq]) (by rw [← sq, len_sq])).trans (sq _).ge)

theorem len_smul (a : ℝ) (x : N → ℝ) : len (a • x) = |a| * len x := by
  rw [len, nsq_smul, Real.sqrt_mul (sq_nonneg a), Real.sqrt_sq_eq_abs, len]

theorem len_sub (x y : N → ℝ) : len (x - y) ≤ len x + len y := by
  simpa only [len, nsq, neg_dotProduct_neg, sub_eq_add_neg] using len_add x (-y)

theorem abs_dot (hx : len x ≤ a) (hy : len y ≤ b) : |x ⬝ᵥ y| ≤ a * b :=
  (abs_le_of_sq_le_sq (by rw [mul_pow, len_sq, len_sq]; /-> ⊢ (x ⬝ᵥ y) ^ 2 ≤ nsq x * nsq y -/ exact dot_sq_le x y)
    (mul_nonneg (len_nonneg x) (len_nonneg y))).trans
    (mul_le_mul hx hy (len_nonneg y) ((len_nonneg x).trans hx))

/-- A bound for a norm is a bound for an eigenvalue. -/
theorem abs_le_of_smul (e : y = a • x) (h0 : x ≠ 0) (h : len y ≤ b * len x) : |a| ≤ b :=
  le_of_mul_le_mul_right (by rwa [← len_smul, ← e]) (len_pos h0)

theorem pow_mulVec [DecidableEq N] {A : Matrix N N ℝ} (h : A *ᵥ x = a • x) (k : ℕ) : A ^ k *ᵥ x = a ^ k • x := by
  induction k with
  --> ⊢ A ^ 0 *ᵥ x = a ^ 0 • x
  | zero => simp
  --> ih : A ^ k *ᵥ x = a ^ k • x  ⊢ A ^ (k + 1) *ᵥ x = a ^ (k + 1) • x
  | succ k ih => rw [pow_succ', ← mulVec_mulVec, ih, mulVec_smul, h, smul_smul, pow_succ]

theorem dot_transpose (A : Matrix P N ℝ) (x : N → ℝ) (y : P → ℝ) : x ⬝ᵥ (Aᵀ *ᵥ y) = (A *ᵥ x) ⬝ᵥ y := by
  rw [dotProduct_mulVec, vecMul_transpose]

theorem quad_gram (A : Matrix P N ℝ) (x : N → ℝ) : x ⬝ᵥ ((Aᵀ * A) *ᵥ x) = nsq (A *ᵥ x) := by
  rw [← mulVec_mulVec, dot_transpose, nsq]

theorem quad_sum_gram (F : I → Matrix P N ℝ) (x : N → ℝ) :
    x ⬝ᵥ ((∑ a, (F a)ᵀ * F a) *ᵥ x) = ∑ a, nsq (F a *ᵥ x) := by
  simp only [sum_mulVec, dotProduct_sum, quad_gram]

theorem dot_iso [DecidableEq N] {U : Matrix P N ℝ} (hU : Uᵀ * U = 1) (x y : N → ℝ) :
    (U *ᵥ x) ⬝ᵥ (U *ᵥ y) = x ⬝ᵥ y := by
  rw [← dot_transpose, mulVec_mulVec, hU, one_mulVec]

theorem nsq_iso [DecidableEq N] {U : Matrix P N ℝ} (hU : Uᵀ * U = 1) (x : N → ℝ) : nsq (U *ᵥ x) = nsq x :=
  dot_iso hU x x

theorem len_iso [DecidableEq N] {U : Matrix P N ℝ} (hU : Uᵀ * U = 1) (x : N → ℝ) : len (U *ᵥ x) = len x :=
  congrArg Real.sqrt (nsq_iso hU x)

/-! ### The Hilbert–Schmidt norm -/

/-- The squared Hilbert–Schmidt norm. -/
def hsq (X : Matrix P Q ℝ) : ℝ := ∑ i, ∑ j, X i j ^ 2

theorem hsq_nonneg (X : Matrix P Q ℝ) : 0 ≤ hsq X := by unfold hsq; /-> ⊢ 0 ≤ ∑ i, ∑ j, X i j ^ 2 -/ positivity

theorem hsq_transpose (X : Matrix P Q ℝ) : hsq Xᵀ = hsq X := Finset.sum_comm

theorem hsq_cols (X : Matrix P Q ℝ) : hsq X = ∑ j, nsq (Xᵀ j) := by
  simp only [nsq_eq]; /-> ⊢ hsq X = ∑ x, ∑ i, Xᵀ x i ^ 2 -/ exact Finset.sum_comm

theorem hsq_trace (X : Matrix P Q ℝ) : hsq X = (Xᵀ * X).trace := hsq_cols X

theorem hsq_iso [DecidableEq N] {U : Matrix P N ℝ} (hU : Uᵀ * U = 1) (X : Matrix N Q ℝ) : hsq (U * X) = hsq X := by
  rw [hsq_cols, hsq_cols]
  --> ⊢ ∑ j, nsq ((U * X)ᵀ j) = ∑ j, nsq (Xᵀ j)
  exact Finset.sum_congr rfl fun j _ => nsq_iso hU (Xᵀ j)

theorem hsq_one [DecidableEq N] : hsq (1 : Matrix N N ℝ) = Fintype.card N := by
  rw [hsq_trace, transpose_one, mul_one, trace_one]

theorem hsq_mul_le (X : Matrix P Q ℝ) (Y : Matrix Q N ℝ) : hsq (X * Y) ≤ hsq X * hsq Y := by
  rw [← hsq_transpose Y, hsq, hsq, hsq, Finset.sum_mul_sum]
  --> ⊢ ∑ i, ∑ j, (X * Y) i j ^ 2 ≤ ∑ i, ∑ j, (∑ j, X i j ^ 2) * ∑ j_1, Yᵀ j j_1 ^ 2
  exact Finset.sum_le_sum fun _ _ => Finset.sum_le_sum fun _ _ => Finset.sum_mul_sq_le_sq_mul_sq _ _ _

theorem nsq_mulVec_le (X : Matrix P N ℝ) (x : N → ℝ) : nsq (X *ᵥ x) ≤ hsq X * nsq x := by
  rw [hsq, nsq_eq, nsq_eq, Finset.sum_mul]
  --> ⊢ ∑ i, (X *ᵥ x) i ^ 2 ≤ ∑ i, (∑ j, X i j ^ 2) * ∑ i, x i ^ 2
  exact Finset.sum_le_sum fun i _ => Finset.sum_mul_sq_le_sq_mul_sq _ _ _

/-- A matrix as a vector. -/
def flat (Y : Matrix P Q ℝ) : P × Q → ℝ := fun p => Y p.1 p.2

theorem nsq_flat (X : Matrix P Q ℝ) : nsq (flat X) = hsq X := (nsq_eq _).trans (Fintype.sum_prod_type _)

theorem flat_dot (X Y : Matrix P Q ℝ) : flat X ⬝ᵥ flat Y = (X * Yᵀ).trace := Fintype.sum_prod_type _

theorem trace_sq_le (X : Matrix P Q ℝ) (Y : Matrix Q P ℝ) : (X * Y).trace ^ 2 ≤ hsq X * hsq Y := by
  simpa only [flat_dot, nsq_flat, hsq_transpose, transpose_transpose] using dot_sq_le (flat X) (flat Yᵀ)

theorem frob_sq (X : Matrix P Q ℝ) : ‖X‖ ^ 2 = ∑ i, ∑ j, X i j ^ 2 := by
  rw [frobenius_norm_def, ← Real.sqrt_eq_rpow, Real.sq_sqrt (by positivity)]
  simp

theorem frob_eq (X : Matrix P Q ℝ) : ‖X‖ = √(hsq X) := by rw [hsq, ← frob_sq, Real.sqrt_sq (norm_nonneg _)]

theorem frob_le {X : Matrix P Q ℝ} (h0 : 0 ≤ m) (h : ∑ i, ∑ j, X i j ^ 2 ≤ m ^ 2) : ‖X‖ ≤ m :=
  (abs_le_of_sq_le_sq' (by rwa [frob_sq]) h0).2

theorem abs_trace_mul_le (X : Matrix P Q ℝ) (Y : Matrix Q P ℝ) : |(X * Y).trace| ≤ ‖X‖ * ‖Y‖ :=
  abs_le_of_sq_le_sq (by rw [mul_pow, frob_sq, frob_sq]; exact trace_sq_le X Y) (by positivity)

/-! ### The operator norm -/

variable {A B : Matrix P N ℝ}

/-- The operator norm of `A` is at most `k`. -/
def OpLe (A : Matrix P N ℝ) (k : ℝ) : Prop := 0 ≤ k ∧ ∀ x, nsq (A *ᵥ x) ≤ k ^ 2 * nsq x

theorem OpLe.len (h : OpLe A a) (x : N → ℝ) : len (A *ᵥ x) ≤ a * len x := len_le_mul h.1 (h.2 x)

theorem opLe_diagonal [DecidableEq P] {d : P → ℝ} {k : ℝ} (hk : 0 ≤ k) (h : ∀ p, |d p| ≤ k) : OpLe (diagonal d) k := by
  refine ⟨hk, fun x => ?_⟩
  --> x : P → ℝ  ⊢ nsq (diagonal d *ᵥ x) ≤ k ^ 2 * nsq x
  simp only [nsq_eq, Finset.mul_sum, mulVec_diagonal, mul_pow, ← sq_abs (d _)]
  --> ⊢ ∑ x_1, |d x_1| ^ 2 * x x_1 ^ 2 ≤ ∑ i, k ^ 2 * x i ^ 2
  gcongr; /-> x : P;  a✝ : x ∈ Finset.univ  ⊢ |d x| ≤ k -/ exact h _

theorem OpLe.mono (h : OpLe A a) (hab : a ≤ b) : OpLe A b :=
  ⟨h.1.trans hab, fun x => nsq_le_mul ((h.len x).trans (mul_le_mul_of_nonneg_right hab (len_nonneg x)))⟩

theorem OpLe.zero : OpLe (0 : Matrix P N ℝ) 0 := ⟨le_rfl, by simp [nsq]⟩

theorem OpLe.add (h : OpLe A a) (h' : OpLe B b) : OpLe (A + B) (a + b) :=
  ⟨add_nonneg h.1 h'.1, fun x => nsq_le_mul (by grw [add_mulVec, len_add, h.len, h'.len, add_mul])⟩

theorem OpLe.sum {A : I → Matrix P N ℝ} {a : I → ℝ} (h : ∀ i, OpLe (A i) (a i)) : OpLe (∑ i, A i) (∑ i, a i) :=
  Finset.sum_hom_rel (r := OpLe) .zero fun i _ _ => (h i).add

theorem OpLe.mul {B : Matrix N Q ℝ} (h : OpLe A a) (h' : OpLe B b) : OpLe (A * B) (a * b) :=
  ⟨mul_nonneg h.1 h'.1, fun x => by grw [← mulVec_mulVec, h.2, h'.2, mul_pow, mul_assoc]⟩

/-- The transpose has the same operator norm. -/
theorem nsq_transpose_le {c : ℝ} (hc : 0 ≤ c) (h : ∀ x, nsq (A *ᵥ x) ≤ c * nsq x) (y : P → ℝ) :
    nsq (Aᵀ *ᵥ y) ≤ c * nsq y := by
  rcases (nsq_nonneg (Aᵀ *ᵥ y)).eq_or_lt with h0 | h0
  --> h0 : 0 = nsq (Aᵀ *ᵥ y)
  · rw [← h0]; /-> ⊢ 0 ≤ c * nsq y -/ exact mul_nonneg hc (nsq_nonneg _)
  --> h0 : 0 < nsq (Aᵀ *ᵥ y)
  have h1 := (dot_sq_le _ y).trans (mul_le_mul_of_nonneg_right (h (Aᵀ *ᵥ y)) (nsq_nonneg y))
  --> h1 : (A *ᵥ Aᵀ *ᵥ y ⬝ᵥ y) ^ 2 ≤ c * nsq (Aᵀ *ᵥ y) * nsq y
  rw [← dot_transpose, ← nsq] at h1
  --> h1 : nsq (Aᵀ *ᵥ y) ^ 2 ≤ c * nsq (Aᵀ *ᵥ y) * nsq y
  exact le_of_mul_le_mul_left (by linarith) h0

theorem OpLe.transpose (h : OpLe A a) : OpLe Aᵀ a := ⟨h.1, nsq_transpose_le (sq_nonneg a) h.2⟩

theorem OpLe.submatrix {A : Matrix N N ℝ} (h : OpLe A a) (e : P ≃ N) : OpLe (A.submatrix e e) a := by
  refine ⟨h.1, fun x => ?_⟩
  --> x : P → ℝ  ⊢ nsq (A.submatrix ⇑e ⇑e *ᵥ x) ≤ a ^ 2 * nsq x
  simpa only [nsq, submatrix_mulVec_equiv, comp_equiv_dotProduct_comp_equiv] using h.2 (x ∘ e.symm)

theorem OpLe.quad {A : Matrix N N ℝ} (h : OpLe A a) (x : N → ℝ) : |x ⬝ᵥ (A *ᵥ x)| ≤ a * nsq x :=
  (abs_dot le_rfl (h.len x)).trans_eq (by rw [← len_sq]; /-> ⊢ Kagome.len x * (a * Kagome.len x) = a * Kagome.len x ^ 2 -/ ring)

theorem OpLe.hsq_le (h : OpLe A a) (X : Matrix N Q ℝ) : hsq (A * X) ≤ a ^ 2 * hsq X := by
  rw [hsq_cols, hsq_cols, Finset.mul_sum]
  --> ⊢ ∑ j, nsq ((A * X)ᵀ j) ≤ ∑ i, a ^ 2 * nsq (Xᵀ i)
  exact Finset.sum_le_sum fun j _ => h.2 (Xᵀ j)

theorem opLe_of_norm (h : ‖A‖ ≤ a) : OpLe A a := .mono ⟨norm_nonneg A, frob_sq A ▸ nsq_mulVec_le A⟩ h

theorem norm_op_mul {Y : Matrix N Q ℝ} (h : OpLe A a) (h' : ‖Y‖ ≤ b) : ‖A * Y‖ ≤ a * b := by
  refine (frob_le (mul_nonneg h.1 (norm_nonneg Y)) ?_).trans (mul_le_mul_of_nonneg_left h' h.1)
  --> ⊢ ∑ i, ∑ j, (A * Y) i j ^ 2 ≤ (a * ‖Y‖) ^ 2
  rw [mul_pow, frob_sq]
  --> ⊢ ∑ i, ∑ j, (A * Y) i j ^ 2 ≤ a ^ 2 * ∑ i, ∑ j, Y i j ^ 2
  exact h.hsq_le Y

theorem OpLe.of_gram (ha : 0 ≤ a) (h : OpLe (Aᵀ * A) (a ^ 2)) : OpLe A a := ⟨ha, fun x => quad_gram A x ▸ le_of_abs_le (h.quad x)⟩

end

end Kagome

end

section -- Algebra.Kronecker


/-! Block matrices, sums of tensor products, and tensor powers. -/

namespace Kagome

noncomputable section

open Matrix Kronecker

variable {I N P Q V : Type} [Fintype I] [Fintype N] [Fintype P] [Fintype Q] [Fintype V] {a b : ℝ}

/-! ### Block matrices -/

/-- The block columns. -/
def cols (X : Matrix P (I × V) ℝ) (a : I) : Matrix P V ℝ := of fun i β => X i (a, β)

theorem cols_mul (Y : Matrix Q P ℝ) (X : Matrix P (I × V) ℝ) (a : I) : cols (Y * X) a = Y * cols X a := rfl

theorem sum_cols (X : Matrix P (I × V) ℝ) (Y : Matrix Q (I × V) ℝ) : ∑ a, cols X a * (cols Y a)ᵀ = X * Yᵀ := by
  ext i j
  --> i : P;  j : Q  ⊢ (∑ a, cols X a * (cols Y a)ᵀ) i j = (X * Yᵀ) i j
  rw [Matrix.sum_apply, Matrix.mul_apply, Fintype.sum_prod_type]
  --> ⊢ ∑ c, (cols X c * (cols Y c)ᵀ) i j = ∑ x, ∑ y, X i (x, y) * Yᵀ (x, y) j
  rfl

theorem sum_hsq_cols (X : Matrix P (I × V) ℝ) : ∑ a, hsq (cols X a) = hsq X := by
  simp only [hsq_cols, Fintype.sum_prod_type]
  --> ⊢ ∑ x, ∑ j, nsq ((cols X x)ᵀ j) = ∑ x, ∑ y, nsq (Xᵀ (x, y))
  rfl

/-- The matrices `F i`, on top of each other. -/
def stack (F : I → Matrix P N ℝ) : Matrix (I × P) N ℝ := of fun p => F p.1 p.2

theorem nsq_stack (F : I → Matrix P N ℝ) (x : N → ℝ) : nsq (stack F *ᵥ x) = ∑ i, nsq (F i *ᵥ x) :=
  Fintype.sum_prod_type _

/-! ### Sums of tensor products -/

/-- `∑ F ⊗ G`, the map `Y ↦ ∑ F Y Gᵀ`. -/
def kron (F : I → Matrix P V ℝ) (G : I → Matrix Q N ℝ) : Matrix (P × Q) (V × N) ℝ :=
  Matrix.of fun p q => ∑ a, F a p.1 q.1 * G a p.2 q.2

theorem kron_eq_sum (F : I → Matrix P V ℝ) (G : I → Matrix Q N ℝ) : kron F G = ∑ a, F a ⊗ₖ G a := by
  ext p q; /-> p : P × Q;  q : V × N  ⊢ kron F G p q = (∑ a, kroneckerMap (fun x1 x2 => x1 * x2) (F a) (G a)) p q -/ simp [kron, Matrix.sum_apply]

theorem kron_mulVec (F : I → Matrix P V ℝ) (G : I → Matrix Q N ℝ) (x : V × N → ℝ) (p : P × Q) :
    (kron F G *ᵥ x) p = ∑ a, ∑ α, F a p.1 α * ∑ β, G a p.2 β * x (α, β) := by
  simp only [kron, mulVec, dotProduct, of_apply, Finset.sum_mul]
  --> ⊢ ∑ i, ∑ i_1, F i_1 p.1 i.1 * G i_1 p.2 i.2 * x i = ∑ a, ∑ α, F a p.1 α * ∑ β, G a p.2 β * x (α, β)
  rw [Finset.sum_comm]
  --> ⊢ ∑ y, ∑ x_1, F y p.1 x_1.1 * G y p.2 x_1.2 * x x_1 = ∑ a, ∑ α, F a p.1 α * ∑ β, G a p.2 β * x (α, β)
  simp only [Fintype.sum_prod_type, Finset.mul_sum, mul_assoc]

theorem kron_flat (F : I → Matrix P V ℝ) (G : I → Matrix Q N ℝ) (Y : Matrix V N ℝ) :
    kron F G *ᵥ flat Y = flat (∑ a, F a * Y * (G a)ᵀ) := by
  ext p
  --> p : P × Q  ⊢ (kron F G *ᵥ flat Y) p = flat (∑ a, F a * Y * (G a)ᵀ) p
  simp only [Matrix.mul_assoc]
  --> ⊢ (kron F G *ᵥ flat Y) p = flat (∑ x, F x * (Y * (G x)ᵀ)) p
  simp only [kron_mulVec, flat, Matrix.sum_apply, mul_apply, transpose_apply, mul_comm]

theorem kron_transpose (F : I → Matrix P V ℝ) (G : I → Matrix Q N ℝ) :
    (kron F G)ᵀ = kron (fun a => (F a)ᵀ) (fun a => (G a)ᵀ) := rfl

theorem hsq_kron_le (F : I → Matrix P V ℝ) (G : I → Matrix Q N ℝ) :
    hsq (kron F G) ≤ (∑ a, hsq (F a)) * ∑ a, hsq (G a) := by
  simp only [hsq, ← Finset.sum_comm_cycle (u := (Finset.univ : Finset I))]
  --> ⊢ ∑ i, ∑ j, kron F G i j ^ 2 ≤ (∑ x, ∑ y, ∑ z, F z x y ^ 2) * ∑ x, ∑ y, ∑ z, G z x y ^ 2
  rw [Fintype.sum_prod_type, Finset.sum_mul_sum]
  --> ⊢ ∑ x, ∑ y, ∑ j, kron F G (x, y) j ^ 2 ≤ ∑ i, ∑ j, (∑ y, ∑ z, F z i y ^ 2) * ∑ y, ∑ z, G z j y ^ 2
  gcongr with i _ j _
  --> i : P;  a✝¹ : i ∈ Finset.univ;  j : Q;  a✝ : j ∈ Finset.univ
  --> ⊢ ∑ j_1, kron F G (i, j) j_1 ^ 2 ≤ (∑ y, ∑ z, F z i y ^ 2) * ∑ y, ∑ z, G z j y ^ 2
  rw [Fintype.sum_prod_type, Finset.sum_mul_sum]
  --> ⊢ ∑ x, ∑ y, kron F G (i, j) (x, y) ^ 2 ≤ ∑ i_1, ∑ j_1, (∑ z, F z i i_1 ^ 2) * ∑ z, G z j j_1 ^ 2
  gcongr with α _ β _
  --> α : V;  a✝¹ : α ∈ Finset.univ;  β : N;  a✝ : β ∈ Finset.univ
  --> ⊢ kron F G (i, j) (α, β) ^ 2 ≤ (∑ z, F z i α ^ 2) * ∑ z, G z j β ^ 2
  exact Finset.sum_mul_sq_le_sq_mul_sq _ _ _

/-- Cauchy–Schwarz: `‖∑ F ⊗ G‖² ≤ ‖∑ FFᵀ‖ ‖∑ GᵀG‖`. -/
theorem OpLe.kron {F : I → Matrix P V ℝ} {G : I → Matrix Q N ℝ} (hF : OpLe (stack fun i => (F i)ᵀ) a)
    (hG : OpLe (stack G) b) : OpLe (kron F G) (a * b) := by
  refine ⟨mul_nonneg hF.1 hG.1, fun x => ?_⟩
  --> x : V × N → ℝ  ⊢ nsq (Kagome.kron F G *ᵥ x) ≤ (a * b) ^ 2 * nsq x
  obtain ⟨Y, rfl⟩ : ∃ Y, flat Y = x := ⟨x.curry, rfl⟩
  --> ⊢ nsq (Kagome.kron F G *ᵥ flat Y) ≤ (a * b) ^ 2 * nsq (flat Y)
  have e : hsq (stack fun i => Y * (G i)ᵀ) = hsq (stack G * Yᵀ) := by
    simp only [hsq, Fintype.sum_prod_type, stack, of_apply, mul_apply, transpose_apply, mul_comm (Y _ _)]
    --> ⊢ ∑ x, ∑ x_1, ∑ x_2, (∑ x_3, G x x_2 x_3 * Y x_1 x_3) ^ 2 = ∑ x, ∑ x_1, ∑ x_2, (∑ x_3, G x x_1 x_3 * Y x_2 x_3) ^ 2
    exact Finset.sum_congr rfl fun _ _ => Finset.sum_comm
  trans nsq (flat ((stack fun i => (F i)ᵀ)ᵀ * stack fun i => Y * (G i)ᵀ))
  --> ⊢ nsq (Kagome.kron F G *ᵥ flat Y) ≤ nsq (flat ((stack fun i => (F i)ᵀ)ᵀ * stack fun i => Y * (G i)ᵀ))
  · simp only [kron_flat, Matrix.mul_assoc]
    --> ⊢ nsq (flat (∑ x, F x * (Y * (G x)ᵀ))) ≤ nsq (flat ((stack fun i => (F i)ᵀ)ᵀ * stack fun i => Y * (G i)ᵀ))
    exact (congrArg (nsq <| flat ·) (sum_cols (stack fun i => (F i)ᵀ)ᵀ (stack fun i => Y * (G i)ᵀ)ᵀ)).le
  --> ⊢ nsq (flat ((stack fun i => (F i)ᵀ)ᵀ * stack fun i => Y * (G i)ᵀ)) ≤ (a * b) ^ 2 * nsq (flat Y)
  · grw [nsq_flat, nsq_flat, hF.transpose.hsq_le, e, hG.hsq_le, hsq_transpose, mul_pow, mul_assoc]

theorem OpLe.kronecker {A : Matrix P N ℝ} {B : Matrix Q V ℝ} (h : OpLe A a) (h' : OpLe B b) :
    OpLe (A ⊗ₖ B) (a * b) := by
  simpa only [kron_eq_sum, Fintype.sum_unique] using OpLe.kron (F := fun _ : Unit => A) (G := fun _ => B)
    ⟨h.1, by simpa only [nsq_stack, Fintype.sum_unique] using h.transpose.2⟩
    ⟨h'.1, by simpa only [nsq_stack, Fintype.sum_unique] using h'.2⟩

/-! ### Tensor powers -/

/-- The `n`-th tensor power of a matrix. -/
def tpow {α β : Type} (n : ℕ) (K : Matrix α β ℝ) : Matrix (Fin n → α) (Fin n → β) ℝ :=
  Matrix.of fun x y => ∏ i, K (x i) (y i)

theorem tpow_mul (n : ℕ) (A : Matrix P N ℝ) (B : Matrix N Q ℝ) : tpow n A * tpow n B = tpow n (A * B) := by
  ext x y
  --> x : Fin n → P;  y : Fin n → Q  ⊢ (tpow n A * tpow n B) x y = tpow n (A * B) x y
  simp only [tpow, mul_apply, of_apply, Fintype.prod_sum, Finset.prod_mul_distrib]

theorem tpow_transpose (n : ℕ) (A : Matrix P N ℝ) : (tpow n A)ᵀ = tpow n Aᵀ := rfl

theorem tpow_diagonal [DecidableEq N] (n : ℕ) (d : N → ℝ) : tpow n (diagonal d) = diagonal fun x => ∏ i, d (x i) := by
  ext x y
  --> x y : Fin n → N  ⊢ tpow n (diagonal d) x y = diagonal (fun x => ∏ i, d (x i)) x y
  simp only [tpow, of_apply, diagonal_apply, Fintype.prod_ite_zero, funext_iff]
  --> ⊢ (if ∀ (i : Fin n), x i = y i then ∏ i, d (x i) else 0) = if ∀ (i : Fin n), x i = y i then ∏ i, d (x i) else 0
  congr

theorem tpow_one [DecidableEq N] (n : ℕ) : tpow n (1 : Matrix N N ℝ) = 1 := by
  simp only [← diagonal_one, tpow_diagonal, Finset.prod_const_one]

end

end Kagome

end

section -- Algebra.MPS


/-! Periodic matrix product states and operators. -/

namespace Kagome

noncomputable section

open Matrix
open scoped Kronecker

variable {P Q V V' : Type} [Fintype P] [Fintype Q] [Fintype V] [Fintype V'] {n : ℕ} [NeZero n]

/-- The trace of the product of the `M i`, as a sum over closed paths. -/
def cyc (M : Fin n → Matrix V V ℝ) : ℝ := ∑ α : Fin n → V, ∏ i, M i (α i) (α (i + 1))

theorem cyc_sum (M : Fin n → P → Matrix V V ℝ) :
    cyc (fun i => ∑ p, M i p) = ∑ x : Fin n → P, cyc fun i => M i (x i) := by
  simp only [cyc, Matrix.sum_apply, Fintype.prod_sum]
  --> ⊢ ∑ x, ∑ x_1, ∏ i, M i (x_1 i) (x i) (x (i + 1)) = ∑ x, ∑ x_1, ∏ x_2, M x_2 (x x_2) (x_1 x_2) (x_1 (x_2 + 1))
  exact Finset.sum_comm

theorem cyc_smul (c : Fin n → ℝ) (M : Fin n → Matrix V V ℝ) :
    cyc (fun i => c i • M i) = (∏ i, c i) * cyc M := by
  simp only [cyc, Matrix.smul_apply, smul_eq_mul, Finset.prod_mul_distrib, Finset.mul_sum]

theorem cyc_mul (M : Fin n → Matrix V V ℝ) (M' : Fin n → Matrix V' V' ℝ) :
    cyc M * cyc M' = cyc fun i => M i ⊗ₖ M' i := by
  simp only [cyc, Finset.sum_mul_sum, ← Finset.prod_mul_distrib]
  --> ⊢ ∑ x, ∑ x_1, ∏ x_2, M x_2 (x x_2) (x (x_2 + 1)) * M' x_2 (x_1 x_2) (x_1 (x_2 + 1)) = ∑ x, ∏ x_1, kroneckerMap (fun x1 x2 => x1 * x2) (M x_1) (M' x_1) (x x_1) (x (x_1 + 1))
  rw [← Fintype.sum_prod_type']
  --> ⊢ ∑ x, ∏ x_1, M x_1 (x.1 x_1) (x.1 (x_1 + 1)) * M' x_1 (x.2 x_1) (x.2 (x_1 + 1)) = …
  exact Fintype.sum_equiv (Equiv.arrowProdEquivProdArrow _ _ _).symm _ _ fun _ => rfl

/-- The inner product of two states whose tensors depend on the site. -/
theorem cyc_dot (M : Fin n → P → Matrix V V ℝ) (M' : Fin n → P → Matrix V' V' ℝ) :
    ∑ x : Fin n → P, cyc (fun i => M i (x i)) * cyc (fun i => M' i (x i)) = cyc fun i => kron (M i) (M' i) := by
  simp only [kron_eq_sum, cyc_sum, cyc_mul]

theorem sum_reindex (e : Fin n ≃ Fin n) (f : (Fin n → V) → ℝ) : ∑ α : Fin n → V, f (fun i => α (e i)) = ∑ α, f α :=
  Equiv.sum_comp (e.symm.arrowCongr (Equiv.refl V)) f

/-- The trace is unchanged if we read the ring backwards, from the site `j`. -/
theorem cyc_reflect (M : Fin n → Matrix V V ℝ) (j : Fin n) :
    cyc (fun i => (M (j - i))ᵀ) = cyc M := by
  refine Fintype.sum_equiv ((Equiv.subLeft (j + 1)).symm.arrowCongr (Equiv.refl V)) _ _ fun α => ?_
  --> α : Fin n → V
  --> ⊢ ∏ i, (fun i => (M (j - i))ᵀ) i (α i) (α (i + 1)) = ∏ i, M i (((Equiv.subLeft (j + 1)).symm.arrowCongr (Equiv.refl V)) α i) (((Equiv.subLeft (j + 1)).symm.arrowCongr (Equiv.refl V)) α (i + 1))
  refine Fintype.prod_equiv (Equiv.subLeft j) _ _ fun i => ?_
  --> i : Fin n  ⊢ … = M ((Equiv.subLeft j) i) (… α ((Equiv.subLeft j) i)) (… α ((Equiv.subLeft j) i + 1))
  change M (j - i) (α (i + 1)) (α i) = M (j - i) (α (j + 1 - (j - i))) (α (j + 1 - (j - i + 1)))
  congr 2 <;> abel

/-- The trace is cyclic. -/
theorem cyc_shift (A : Fin n → Matrix V V' ℝ) (B : Fin n → Matrix V' V ℝ) :
    cyc (fun i => A i * B i) = cyc fun i => B i * A (i + 1) := by
  simp only [cyc, Matrix.mul_apply, Fintype.prod_sum, Finset.prod_mul_distrib]
  --> ⊢ ∑ α, ∑ x, (∏ x_1, A x_1 (α x_1) (x x_1)) * ∏ x_1, B x_1 (x x_1) (α (x_1 + 1)) = ∑ α, ∑ x, (∏ x_1, B x_1 (α x_1) (x x_1)) * ∏ x_1, A (x_1 + 1) (x x_1) (α (x_1 + 1))
  rw [Finset.sum_comm]
  --> ⊢ ∑ y, ∑ x, (∏ x_1, A x_1 (x x_1) (y x_1)) * ∏ x_1, B x_1 (y x_1) (x (x_1 + 1)) = …
  refine Finset.sum_congr rfl fun β _ => ?_
  --> β : Fin n → V';  x✝ : β ∈ Finset.univ
  --> ⊢ ∑ x, (∏ x_1, A x_1 (x x_1) (β x_1)) * ∏ x_1, B x_1 (β x_1) (x (x_1 + 1)) = ∑ x, (∏ x_1, B x_1 (β x_1) (x x_1)) * ∏ x_1, A (x_1 + 1) (x x_1) (β (x_1 + 1))
  refine Fintype.sum_equiv ((Equiv.addRight (1 : Fin n)).symm.arrowCongr (Equiv.refl V)) _ _ fun α => ?_
  --> α : Fin n → V
  --> ⊢ (∏ x, A x (α x) (β x)) * ∏ x, B x (β x) (α (x + 1)) = (∏ x, B x (β x) (((Equiv.symm (Equiv.addRight 1)).arrowCongr (Equiv.refl V)) α x)) * ∏ x, A (x + 1) (((Equiv.symm (Equiv.addRight 1)).arrowCongr (Equiv.refl V)) α x) (β (x + 1))
  rw [mul_comm, ← Equiv.prod_comp (Equiv.addRight (1 : Fin n)) fun i => A i (α i) (β i)]
  --> ⊢ (∏ x, B x (β x) (α (x + 1))) * ∏ i, A ((Equiv.addRight 1) i) (α ((Equiv.addRight 1) i)) (β ((Equiv.addRight 1) i)) = …
  rfl

theorem sum_tuple {m : ℕ} (f : (Fin (m + 1) → V) → ℝ) :
    ∑ α, f α = ∑ a, ∑ β : Fin m → V, f (Fin.cons a β) := by
  rw [← Fintype.sum_prod_type']
  --> ⊢ ∑ α, f α = ∑ x, f (Fin.cons x.1 x.2)
  exact (Fintype.sum_equiv (Fin.consEquiv _) _ _ fun _ => rfl).symm

/-- An entry of a product is a sum over paths. -/
theorem path_sum [DecidableEq V] {m : ℕ} (M : Fin (m + 1) → Matrix V V ℝ) (a b : V) : (List.ofFn M).prod a b
    = ∑ α : Fin m → V, ∏ i, M i ((Fin.cons a α : Fin (m + 1) → V) i) ((Fin.snoc α b : Fin (m + 1) → V) i) := by
  induction m generalizing a with
  --> M : Fin (0 + 1) → Matrix V V ℝ
  | zero => simp [Fin.snoc_zero]
  | succ m ih =>
    --> ih : ∀ (M : Fin (m + 1) → Matrix V V ℝ) (a : V), (List.ofFn M).prod a b = ∑ α, ∏ i, M i (Fin.cons a α i) (Fin.snoc α b i)
    --> M : Fin (m + 1 + 1) → Matrix V V ℝ
    rw [sum_tuple, List.ofFn_succ, List.prod_cons, Matrix.mul_apply]
    --> ⊢ ∑ j, M 0 a j * (List.ofFn fun i => M i.succ).prod j b = ∑ a_1, ∑ β, ∏ i, M i (Fin.cons a (Fin.cons a_1 β) i) (Fin.snoc (Fin.cons a_1 β) b i)
    refine Finset.sum_congr rfl fun c _ => ?_
    --> c : V;  x✝ : c ∈ Finset.univ
    --> ⊢ M 0 a c * (List.ofFn fun i => M i.succ).prod c b = ∑ β, ∏ i, M i (Fin.cons a (Fin.cons c β) i) (Fin.snoc (Fin.cons c β) b i)
    rw [ih, Finset.mul_sum]
    --> ⊢ ∑ i, M 0 a c * ∏ i_1, M i_1.succ (Fin.cons c i i_1) (Fin.snoc i b i_1) = …
    refine Finset.sum_congr rfl fun β _ => Eq.symm ?_
    --> β : Fin m → V;  x✝ : β ∈ Finset.univ  ⊢ … = M 0 a c * ∏ i, M i.succ (Fin.cons c β i) (Fin.snoc β b i)
    rw [Fin.prod_univ_succ, ← Fin.cons_snoc_eq_snoc_cons]
    --> ⊢ M 0 (Fin.cons a (Fin.cons c β) 0) (Fin.cons c (Fin.snoc β b) 0) * ∏ i, M i.succ (Fin.cons a (Fin.cons c β) i.succ) (Fin.cons c (Fin.snoc β b) i.succ) = …
    simp

theorem cyc_eq_trace [DecidableEq V] (M : Fin n → Matrix V V ℝ) : cyc M = (List.ofFn M).prod.trace := by
  obtain ⟨m, rfl⟩ := Nat.exists_eq_add_one_of_ne_zero (NeZero.ne n)
  --> m : ℕ;  M : Fin (m + 1) → Matrix V V ℝ
  rw [cyc, sum_tuple]
  --> ⊢ ∑ a, ∑ β, ∏ i, M i (Fin.cons a β i) (Fin.cons a β (i + 1)) = (List.ofFn M).prod.trace
  refine Finset.sum_congr rfl fun a _ => ?_
  --> a : V;  x✝ : a ∈ Finset.univ
  --> ⊢ ∑ β, ∏ i, M i (Fin.cons a β i) (Fin.cons a β (i + 1)) = (List.ofFn M).prod.diag a
  rw [Matrix.diag_apply, path_sum]
  --> ⊢ ∑ β, ∏ i, M i (Fin.cons a β i) (Fin.cons a β (i + 1)) = ∑ α, ∏ i, M i (Fin.cons a α i) (Fin.snoc α a i)
  simp [Fin.snoc_eq_cons_rotate]

theorem cyc_const [DecidableEq V] (E : Matrix V V ℝ) : cyc (fun _ : Fin n => E) = (E ^ n).trace := by
  rw [cyc_eq_trace, List.ofFn_const, List.prod_replicate]

/-! ### States -/

/-- The state `x ↦ Tr ∏ M (x i)` on a ring of `n` sites. -/
def mps (n : ℕ) [NeZero n] (M : P → Matrix V V ℝ) (x : Fin n → P) : ℝ := cyc fun i => M (x i)

/-- An inner product is the trace of a power of the channel `∑ M ⊗ M'`. -/
theorem mps_dot [DecidableEq V] [DecidableEq V'] (M : P → Matrix V V ℝ) (M' : P → Matrix V' V' ℝ) :
    mps n M ⬝ᵥ mps n M' = (kron M M' ^ n).trace :=
  (cyc_dot (fun _ => M) fun _ => M').trans (cyc_const _)

/-- A tensor power acts on each site. -/
theorem tpow_mps (K : Matrix P P ℝ) (M : P → Matrix V V ℝ) :
    tpow n K *ᵥ mps n M = mps n fun p => ∑ q, K p q • M q := by
  ext x
  --> x : Fin n → P  ⊢ (tpow n K *ᵥ mps n M) x = mps n (fun p => ∑ q, K p q • M q) x
  simp only [mps, cyc_sum, cyc_smul]
  --> ⊢ (tpow n K *ᵥ mps n M) x = ∑ x_1, (∏ i, K (x i) (x_1 i)) * cyc fun i => M (x_1 i)
  rfl

/-! ### Operators -/

/-- The operator `(x, y) ↦ Tr ∏ F (x i) G (y i)`. -/
def mpo {P Q : Type} (n : ℕ) [NeZero n] (F : P → Matrix V V ℝ) (G : Q → Matrix V V ℝ) :
    Matrix (Fin n → P) (Fin n → Q) ℝ := of fun x y => cyc fun i => F (x i) * G (y i)

/-- Transposing only rotates the ring, so the operator is normal. -/
theorem mpo_normal (F : P → Matrix V V ℝ) : Commute (mpo n F F)ᵀ (mpo n F F) := by
  have h (x y) : mpo n F F y x = mpo n F F x fun i => y (i + 1) := cyc_shift _ _
  ext x y
  --> x y : Fin n → P  ⊢ ((mpo n F F)ᵀ * mpo n F F) x y = (mpo n F F * (mpo n F F)ᵀ) x y
  refine Eq.trans ?_ (sum_reindex (Equiv.addRight 1) _)
  --> ⊢ ((mpo n F F)ᵀ * mpo n F F) x y = ∑ α, ((fun j => mpo n F F x j) fun i => α ((Equiv.addRight 1) i)) * (fun j => (mpo n F F)ᵀ j y) fun i => α ((Equiv.addRight 1) i)
  exact Finset.sum_congr rfl fun z _ => congrArg₂ (· * ·) (h x z) (h y z)

/-- A change of basis on the legs. -/
theorem mpo_mix (U : Matrix Q P ℝ) (F : P → Matrix V V ℝ) :
    mpo n (fun q => ∑ p, U q p • F p) (fun q => ∑ p, U q p • F p) = tpow n U * mpo n F F * (tpow n U)ᵀ := by
  ext x y
  --> x y : Fin n → Q
  --> ⊢ mpo n (fun q => ∑ p, U q p • F p) (fun q => ∑ p, U q p • F p) x y = (tpow n U * mpo n F F * (tpow n U)ᵀ) x y
  simp only [mpo, of_apply, Matrix.mul_sum, Matrix.mul_smul, cyc_sum, cyc_smul]
  --> ⊢ (∑ x_1, (∏ i, U (y i) (x_1 i)) * cyc fun i => (∑ p, U (x i) p • F p) * F (x_1 i)) = ((tpow n U * of fun x y => cyc fun i => F (x i) * F (y i)) * (tpow n U)ᵀ) x y
  simp only [Matrix.sum_mul, Matrix.smul_mul, cyc_sum, cyc_smul]
  --> ⊢ (∑ x_1, (∏ i, U (y i) (x_1 i)) * ∑ x_2, (∏ i, U (x i) (x_2 i)) * cyc fun i => F (x_2 i) * F (x_1 i)) = …
  exact Finset.sum_congr rfl fun _ _ => mul_comm _ _

/-- A change of basis on the bonds. -/
theorem mpo_gauge [DecidableEq V] {U : Matrix V' V ℝ} (hU : Uᵀ * U = 1) (F : P → Matrix V V ℝ) :
    mpo n (fun p => U * F p * Uᵀ) (fun p => U * F p * Uᵀ) = mpo n F F := by
  ext x y
  --> x y : Fin n → P  ⊢ mpo n (fun p => U * F p * Uᵀ) (fun p => U * F p * Uᵀ) x y = mpo n F F x y
  simp only [mpo, of_apply, Matrix.mul_assoc]
  --> ⊢ (cyc fun i => U * (F (x i) * (Uᵀ * (U * (F (y i) * Uᵀ))))) = cyc fun i => F (x i) * F (y i)
  rw [cyc_shift]
  --> ⊢ (cyc fun i => F (x i) * (Uᵀ * (U * (F (y i) * Uᵀ))) * U) = cyc fun i => F (x i) * F (y i)
  simp only [Matrix.mul_assoc, ← Matrix.mul_assoc Uᵀ, hU, Matrix.one_mul, Matrix.mul_one]

end

end Kagome

end

section -- Algebra.Parity


/-! Conservation of parity. A state `i` is even or odd as the number `p i` is. -/

namespace Kagome

open Matrix Finset Kronecker

variable {I N P Q V : Type} [Fintype I] [Fintype N] [Fintype P] [Fintype Q] [DecidableEq P] [DecidableEq Q] {s : I → ℕ}
  {p : P → ℕ} {q : Q → ℕ} {r : N → ℕ} {v : V → ℕ} {d e n : ℕ} {X : Matrix P Q ℝ} {x : ℝ}

/-- Multiplies the odd states by `x`. For `x = -1` that is the parity, and for `x = 0` the projection on the even states. -/
def parity (p : P → ℕ) (x : ℝ) : Matrix P P ℝ := diagonal fun i => x ^ (p i % 2)

/-- The parity of a pair. -/
def joint (p : P → ℕ) (q : Q → ℕ) (i : P × Q) : ℕ := p i.1 + q i.2

/-- The parity of `n` states. -/
def summed (p : P → ℕ) (n : ℕ) (a : Fin n → P) : ℕ := ∑ i, p (a i)

theorem parity_symm : (parity p x)ᵀ = parity p x := diagonal_transpose _

theorem parity_pow : parity p x ^ n = parity p (x ^ n) := by simp only [parity, diagonal_pow, Pi.pow_def, pow_right_comm]

theorem parity_sq : parity p (-1) * parity p (-1) = 1 := by simp [parity, ← mul_pow]

theorem parity_idem : parity p 0 * parity p 0 = parity p 0 := by rw [← sq, parity_pow, zero_pow two_ne_zero]

theorem parity_zero : parity (0 : P → ℕ) x = 1 := by simp [parity]

theorem hsq_mul_parity : hsq (X * parity q 0) ≤ hsq X := by
  simp only [hsq, parity, mul_diagonal, zero_pow_eq]
  --> ⊢ ∑ x, ∑ x_1, (X x x_1 * if q x_1 % 2 = 0 then 1 else 0) ^ 2 ≤ ∑ i, ∑ j, X i j ^ 2
  gcongr ∑ i, ∑ j, ?_
  --> i : P;  a✝¹ : i ∈ univ;  j : Q;  a✝ : j ∈ univ
  --> ⊢ (X i j * if q j % 2 = 0 then 1 else 0) ^ 2 ≤ X i j ^ 2
  split_ifs <;> simp [sq_nonneg]

theorem parity_kronecker : parity p (-1) ⊗ₖ parity q (-1) = parity (joint p q) (-1) := by
  simp only [parity, diagonal_kronecker_diagonal, ← neg_one_pow_eq_pow_mod_two, joint, pow_add]

theorem tpow_parity : tpow n (parity p (-1)) = parity (summed p n) (-1) := by
  simp only [parity, tpow_diagonal, ← neg_one_pow_eq_pow_mod_two, prod_pow_eq_pow_sum, summed]

theorem parity_mulVec {u : P → ℝ} (h : ∀ i, u i ≠ 0 → p i % 2 = 0) : parity p x *ᵥ u = u := funext fun i =>
  (mulVec_diagonal ..).trans (by by_cases e : u i = 0 <;> simp [e, h])

/-- `X` changes the parity by `d`. -/
def Graded (p : P → ℕ) (q : Q → ℕ) (d : ℕ) (X : Matrix P Q ℝ) : Prop := ∀ i j, X i j ≠ 0 → (d + p i + q j) % 2 = 0

namespace Graded

section

omit [Fintype N] [Fintype P] [Fintype Q] [DecidableEq P] [DecidableEq Q]

theorem T (h : Graded p q d X) : Graded q p d Xᵀ := fun i j e => add_right_comm d .. ▸ h j i e

theorem mul [Fintype Q] {Y : Matrix Q N ℝ} (h : Graded p q d X) (h' : Graded q r e Y) : Graded p r (d + e) (X * Y) := by
  intro i j e
  --> h' : Graded q r e✝ Y;  i : P;  j : N;  e : (X * Y) i j ≠ 0  ⊢ (d + e✝ + p i + r j) % 2 = 0
  obtain ⟨k, -, e⟩ := exists_ne_zero_of_sum_ne_zero e
  --> h' : Graded q r e✝¹ Y;  k : Q;  e : (fun j => X i j) k * (fun j_1 => Y j_1 j) k ≠ 0
  --> ⊢ (d + e✝¹ + p i + r j) % 2 = 0
  have := (mul_ne_zero_iff.1 e).imp (h i k) (h' k j)
  --> this : (d + p i + q k) % 2 = 0 ∧ (e✝¹ + q k + r j) % 2 = 0
  omega

theorem kron {F : I → Matrix P Q ℝ} {G : I → Matrix N V ℝ} (h : ∀ a, Graded p q (s a) (F a))
    (h' : ∀ a, Graded r v (s a) (G a)) : Graded (joint p r) (joint q v) 0 (kron F G) := fun i j e => by
  --> ⊢ (0 + joint p r i + joint q v j) % 2 = 0
  obtain ⟨a, -, e⟩ := exists_ne_zero_of_sum_ne_zero e
  --> a : I;  e : F a i.1 j.1 * G a i.2 j.2 ≠ 0
  have := (mul_ne_zero_iff.1 e).imp (h a _ _) (h' a _ _)
  --> this : (s a + p i.1 + q j.1) % 2 = 0 ∧ (s a + r i.2 + v j.2) % 2 = 0
  unfold joint; /-> ⊢ (0 + (p i.1 + r i.2) + (q j.1 + v j.2)) % 2 = 0 -/ omega

theorem cols {X : Matrix P (I × Q) ℝ} (h : Graded p (joint s q) 0 X) (a : I) : Graded p q (s a) (cols X a) :=
  fun i j e => by have : (0 + p i + (s a + q j)) % 2 = 0 := h i (a, j) e; /-> ⊢ (s a + p i + q j) % 2 = 0 -/ omega

end

theorem comm (h : Graded p q 0 X) (x : ℝ) : parity p x * X = X * parity q x := by
  ext i j
  --> i : P;  j : Q  ⊢ (parity p x * X) i j = (X * parity q x) i j
  rw [parity, parity, diagonal_mul, mul_diagonal, mul_comm, mul_eq_mul_left_iff, or_iff_not_imp_right]
  --> ⊢ ¬X i j = 0 → x ^ (p i % 2) = x ^ (q j % 2)
  exact fun e => congrArg _ (by have := h i j e; /-> e : ¬X i j = 0;  this : (0 + p i + q j) % 2 = 0  ⊢ p i % 2 = q j % 2 -/ omega)

theorem sign (h : Graded p q d X) : (-1 : ℝ) ^ (d % 2) • (X * parity q (-1)) = parity p (-1) * X := by
  ext i j
  --> i : P;  j : Q  ⊢ ((-1) ^ (d % 2) • (X * parity q (-1))) i j = (parity p (-1) * X) i j
  rw [parity, parity, Matrix.smul_apply, diagonal_mul, mul_diagonal, smul_eq_mul, mul_comm (X i j), ← mul_assoc, ← pow_add,
    mul_eq_mul_right_iff, or_iff_not_imp_right, neg_one_pow_eq_pow_mod_two]
  --> ⊢ ¬X i j = 0 → (-1) ^ ((d % 2 + q j % 2) % 2) = (-1) ^ (p i % 2)
  exact fun e => congrArg _ (by have := h i j e; /-> e : ¬X i j = 0;  this : (d + p i + q j) % 2 = 0  ⊢ (d % 2 + q j % 2) % 2 = p i % 2 -/ omega)

/-- A closed path changes its parity an even number of times. -/
theorem cyc [NeZero n] {M : Fin n → Matrix P P ℝ} {d : Fin n → ℕ} (h : ∀ i, Graded p p (d i) (M i)) (e : cyc M ≠ 0) :
    (∑ i, d i) % 2 = 0 := by
  obtain ⟨α, -, e⟩ := exists_ne_zero_of_sum_ne_zero e
  --> α : Fin n → P;  e : ∏ i, M i (α i) (α (i + 1)) ≠ 0
  have h1 := dvd_sum fun i hi => Nat.dvd_of_mod_eq_zero (h i _ _ (prod_ne_zero_iff.1 e i hi))
  --> h1 : 2 ∣ ∑ i, (d i + p (α i) + p (α (i + 1)))
  have h2 : ∑ i, p (α (i + 1)) = ∑ i, p (α i) := Equiv.sum_comp (Equiv.addRight (1 : Fin n)) (p ∘ α)
  simp only [sum_add_distrib] at h1
  --> h1 : 2 ∣ ∑ x, d x + ∑ x, p (α x) + ∑ x, p (α (x + 1))
  omega

theorem gram_even (h : Graded p q 0 X) : (X * parity q 0)ᵀ * (X * parity q 0) = Xᵀ * X * parity q 0 := by
  rw [transpose_mul, parity_symm, ← Matrix.mul_assoc, Matrix.mul_assoc _ Xᵀ, (h.T.mul h).comm, mul_assoc, parity_idem]

/-- The odd states cancel in the sum of a trace and a twisted trace. -/
theorem trace_even (h : Graded p q 0 X) (hn : Odd n) : ((Xᵀ * X) ^ n).trace + ((parity q (-1) * (Xᵀ * X)) ^ n).trace
    = 2 * (((X * parity q 0)ᵀ * (X * parity q 0)) ^ n).trace := by
  simp only [h.gram_even, (h.T.mul h).comm, Commute.mul_pow ((h.T.mul h).comm _).symm, parity_pow, hn.neg_one_pow,
    zero_pow hn.pos.ne']
  --> ⊢ ((Xᵀ * X) ^ n).trace + ((Xᵀ * X) ^ n * parity q (-1)).trace = 2 * ((Xᵀ * X) ^ n * parity q 0).trace
  simp only [trace, diag_apply, parity, mul_diagonal, mul_sum, ← sum_add_distrib]
  --> ⊢ ∑ x, (((Xᵀ * X) ^ n) x x + ((Xᵀ * X) ^ n) x x * (-1) ^ (q x % 2)) = ∑ i, 2 * (((Xᵀ * X) ^ n) i i * 0 ^ (q i % 2))
  refine sum_congr rfl fun i _ => ?_
  --> i : Q;  x✝ : i ∈ univ
  --> ⊢ ((Xᵀ * X) ^ n) i i + ((Xᵀ * X) ^ n) i i * (-1) ^ (q i % 2) = 2 * (((Xᵀ * X) ^ n) i i * 0 ^ (q i % 2))
  rcases (q i).mod_two_eq_zero_or_one with e | e <;> rw [e] <;> ring

end Graded

end Kagome

end

section -- Armchair.Hybrid


/-! The distance between two periodic matrix product states, by changing one site at a time. The difference of the two
tensors is only seen through the `i` and `j` sites on either side of it, which give it the weights `l i` and `l j`. -/

namespace Kagome

noncomputable section

open Matrix Finset

variable {P V : Type} [Fintype P] [Fintype V] [DecidableEq V] {X Y : P → Matrix V V ℝ} {d e e' : V → ℝ}
  {l : ℕ → V → ℝ} {h : ℝ} {i j m : ℕ}

/-- The squared norm, with weights on the rows and columns. -/
def wsq (d e : V → ℝ) (Z : Matrix V V ℝ) : ℝ := ∑ α, d α * ∑ β, e β * Z α β ^ 2

theorem wsq_transpose (Z : Matrix V V ℝ) : wsq d e Zᵀ = wsq e d Z := by
  simp only [wsq, mul_sum, mul_left_comm (d _)]
  --> ⊢ ∑ x, ∑ x_1, e x_1 * (d x * Zᵀ x x_1 ^ 2) = ∑ x, ∑ i, e x * (d i * Z x i ^ 2)
  exact sum_comm

/-- `∑ Xᵀ diag(e) X ≤ diag(e')`. -/
def Damps (X : P → Matrix V V ℝ) (e e' : V → ℝ) : Prop := ∀ v, ∑ p, ∑ α, e α * (X p *ᵥ v) α ^ 2 ≤ ∑ α, e' α * v α ^ 2

theorem Damps.wsq_le (h : Damps X e e') (d0 : ∀ α, 0 ≤ d α) (Z : Matrix V V ℝ) :
    ∑ p, wsq e d (X p * Z) ≤ wsq e' d Z := by
  simp only [← wsq_transpose (d := d)]
  --> ⊢ ∑ x, wsq d e (X x * Z)ᵀ ≤ wsq d e' Zᵀ
  exact sum_comm.trans_le (sum_le_sum fun α _ => (mul_sum ..).ge.trans (mul_le_mul_of_nonneg_left (h (Zᵀ α)) (d0 α)))

/-- The site `X` turns the weight `l j` into `l (j + 1)`, from either side. -/
structure Damper (l : ℕ → V → ℝ) (h : ℝ) (X : P → Matrix V V ℝ) : Prop where
  nonneg : ∀ j α, 0 ≤ l j α
  start : ∀ α, 1 ≤ l 0 α
  hs : ∑ p, hsq (X p) ≤ h
  left : ∀ j, Damps X (l j) (l (j + 1))
  right : ∀ j, Damps (fun p => (X p)ᵀ) (l j) (l (j + 1))

theorem sq_parity (p : V → ℕ) (v : V → ℝ) (α : V) : (parity p (-1) *ᵥ v) α ^ 2 = v α ^ 2 := by
  rw [parity, mulVec_diagonal, mul_pow, pow_right_comm, neg_one_sq, one_pow, one_mul]

theorem sq_parity_mul (p : V → ℕ) (Z : Matrix V V ℝ) (α β : V) : (parity p (-1) * Z) α β ^ 2 = Z α β ^ 2 :=
  sq_parity p (Zᵀ β) α

theorem Damper.signed (D : Damper l h X) (p : V → ℕ) : Damper l h fun q => parity p (-1) * X q := by
  refine ⟨D.nonneg, D.start, ?_, fun j v => ?_, fun j v => ?_⟩
  --> ⊢ ∑ p_1, hsq (parity p (-1) * X p_1) ≤ h
  · simpa only [hsq, sq_parity_mul] using D.hs
  --> j : ℕ;  v : V → ℝ
  --> ⊢ ∑ p_1, ∑ α, l j α * ((parity p (-1) * X p_1) *ᵥ v) α ^ 2 ≤ ∑ α, l (j + 1) α * v α ^ 2
  · simpa only [← mulVec_mulVec, sq_parity] using D.left j v
  --> j : ℕ;  v : V → ℝ
  --> ⊢ ∑ p_1, ∑ α, l j α * ((fun p_2 => (parity p (-1) * X p_2)ᵀ) p_1 *ᵥ v) α ^ 2 ≤ ∑ α, l (j + 1) α * v α ^ 2
  · simpa only [transpose_mul, parity_symm, ← mulVec_mulVec, sq_parity] using D.right j (parity p (-1) *ᵥ v)

theorem Damper.trace_le (D : Damper l h X) (Z : Matrix V V ℝ) : ∑ p, (Z * X p).trace ^ 2 ≤ wsq (l 0) (l 0) Z * h := by
  have le : hsq Z ≤ wsq (l 0) (l 0) Z := sum_le_sum fun α _ => (le_mul_of_one_le_left (by positivity) (D.start α)).trans
    (mul_le_mul_of_nonneg_left (sum_le_sum fun β _ => le_mul_of_one_le_left (sq_nonneg _) (D.start β)) (D.nonneg 0 α))
  grw [sum_le_sum fun p _ => trace_sq_le Z (X p), ← mul_sum]
  --> ⊢ hsq Z * ∑ i, hsq (X i) ≤ wsq (l 0) (l 0) Z * h
  exact mul_le_mul le D.hs (sum_nonneg fun _ _ => hsq_nonneg _) ((hsq_nonneg Z).trans le)

/-- `Z` absorbs `i` sites from the left and `j` from the right. Cauchy–Schwarz removes the last. -/
theorem chain_le (hm : i + j = m) {X : Fin (m + 1) → P → Matrix V V ℝ} (D : ∀ k, Damper l h (X k)) (Z : Matrix V V ℝ) :
    ∑ x : Fin (m + 1) → P, (Z * (List.ofFn fun k => X k (x k)).prod).trace ^ 2 ≤ wsq (l i) (l j) Z * h := by
  have h0 : 0 ≤ h := (sum_nonneg fun _ _ => hsq_nonneg _).trans (D 0).hs
  induction m generalizing i j Z with
  | zero =>
    --> hm : i + j = 0;  X : Fin (0 + 1) → P → Matrix V V ℝ;  D : ∀ (k : Fin (0 + 1)), Damper l h (X k)
    obtain ⟨rfl, rfl⟩ := Nat.add_eq_zero_iff.1 hm
    --> hm : 0 + 0 = 0  ⊢ ∑ x, (Z * (List.ofFn fun k => X k (x k)).prod).trace ^ 2 ≤ wsq (l 0) (l 0) Z * h
    simpa [sum_tuple] using (D 0).trace_le Z
  | succ m ih =>
    --> ih : ∀ {i j : ℕ}, i + j = m → ∀ {X : Fin (m + 1) → P → Matrix V V ℝ}, (∀ (k : Fin (m + 1)), Damper l h (X k)) → ∀ (Z : Matrix V V ℝ), ∑ x, (Z * (List.ofFn fun k => X k (x k)).prod).trace ^ 2 ≤ wsq (l i) (l j) Z * h
    --> hm : i + j = m + 1;  X : Fin (m + 1 + 1) → P → Matrix V V ℝ
    --> D : ∀ (k : Fin (m + 1 + 1)), Damper l h (X k)
    cases j with
    | zero =>
      --> hm : i + 0 = m + 1
      --> ⊢ ∑ x, (Z * (List.ofFn fun k => X k (x k)).prod).trace ^ 2 ≤ wsq (l i) (l 0) Z * h
      obtain rfl : i = m + 1 := hm
      --> ⊢ ∑ x, (Z * (List.ofFn fun k => X k (x k)).prod).trace ^ 2 ≤ wsq (l (m + 1)) (l 0) Z * h
      grw [← ((D (Fin.last _)).left m).wsq_le ((D 0).nonneg 0), ← (Fin.snocEquiv fun _ => P).sum_comp,
        Fintype.sum_prod_type, sum_mul]
      --> ⊢ ∑ x, ∑ y, (Z * (List.ofFn fun k => X k ((Fin.snocEquiv fun x => P) (x, y) k)).prod).trace ^ 2 ≤ ∑ i, wsq (l m) (l 0) (X (Fin.last (m + 1)) i * Z) * h
      refine sum_le_sum fun p _ => (sum_congr rfl fun x _ => ?_).trans_le (ih rfl (fun k => D k.castSucc) _)
      --> p : P;  x✝¹ : p ∈ univ;  x : Fin (m + 1) → P;  x✝ : x ∈ univ
      --> ⊢ (Z * (List.ofFn fun k => X k ((Fin.snocEquiv fun x => P) (p, x) k)).prod).trace ^ 2 = (X (Fin.last (m + 1)) p * Z * (List.ofFn fun k => X k.castSucc (x k)).prod).trace ^ 2
      rw [List.ofFn_succ', List.prod_concat, ← mul_assoc, trace_mul_cycle]
      --> ⊢ (X (Fin.last (m + 1)) ((Fin.snocEquiv fun x => P) (p, x) (Fin.last (m + 1))) * Z * (List.ofFn fun i => X i.castSucc ((Fin.snocEquiv fun x => P) (p, x) i.castSucc)).prod).trace ^ 2 = …
      simp only [Fin.snocEquiv_apply, Fin.snoc_castSucc, Fin.snoc_last]
    | succ j =>
      --> hm : i + (j + 1) = m + 1
      --> ⊢ ∑ x, (Z * (List.ofFn fun k => X k (x k)).prod).trace ^ 2 ≤ wsq (l i) (l (j + 1)) Z * h
      grw [← wsq_transpose, ← ((D 0).right j).wsq_le ((D 0).nonneg i), sum_tuple, sum_mul]
      --> ⊢ ∑ a, ∑ β, (Z * (List.ofFn fun k => X k (Fin.cons a β k)).prod).trace ^ 2 ≤ ∑ i_1, wsq (l j) (l i) ((X 0 i_1)ᵀ * Zᵀ) * h
      simp only [← transpose_mul, wsq_transpose]
      --> ⊢ … ≤ ∑ x, wsq (l i) (l j) (Z * X 0 x) * h
      refine sum_le_sum fun p _ => (sum_congr rfl fun x _ => ?_).trans_le (ih (by omega) (fun k => D k.succ) _)
      --> p : P;  x✝¹ : p ∈ univ;  x : Fin (m + 1) → P;  x✝ : x ∈ univ
      --> ⊢ (Z * (List.ofFn fun k => X k (Fin.cons p x k)).prod).trace ^ 2 = (Z * X 0 p * (List.ofFn fun k => X k.succ (x k)).prod).trace ^ 2
      rw [List.ofFn_succ, List.prod_cons, mul_assoc]
      --> ⊢ (Z * (X 0 (Fin.cons p x 0) * (List.ofFn fun i => X i.succ (Fin.cons p x i.succ)).prod)).trace ^ 2 = (Z * (X 0 p * …)).trace ^ 2
      rfl

/-- Two states that differ only at the site `k`. -/
theorem one_site_le {X Y : Fin (i + j + 1 + 1) → P → Matrix V V ℝ} (D : ∀ i, Damper l h (X i)) (k : Fin _)
    (e : ∀ i ≠ k, Y i = X i) : ∑ x : Fin _ → P, (cyc (fun i => X i (x i)) - cyc fun i => Y i (x i)) ^ 2
      ≤ (∑ p, wsq (l i) (l j) (X k p - Y k p)) * h := by
  rw [← sum_reindex (Equiv.subRight k), sum_tuple, sum_mul]
  --> ⊢ ∑ a, ∑ β, ((cyc fun i_1 => X i_1 ((fun i_2 => Fin.cons a β ((Equiv.subRight k) i_2)) i_1)) - cyc fun i_1 => Y i_1 ((fun i_2 => Fin.cons a β ((Equiv.subRight k) i_2)) i_1)) ^ 2 ≤ ∑ i_1, wsq (l i) (l j) (X k i_1 - Y k i_1) * h
  refine sum_le_sum fun p _ => (sum_congr rfl fun x _ => ?_).trans_le (chain_le rfl (fun i => D (k + i.succ)) _)
  --> p : P;  x✝¹ : p ∈ univ;  x : Fin (i + j + 1) → P;  x✝ : x ∈ univ
  --> ⊢ ((cyc fun i_1 => X i_1 ((fun i_2 => Fin.cons p x ((Equiv.subRight k) i_2)) i_1)) - cyc fun i_1 => Y i_1 ((fun i_2 => Fin.cons p x ((Equiv.subRight k) i_2)) i_1)) ^ 2 = ((X k p - Y k p) * (List.ofFn fun k_1 => X (k + k_1.succ) (x k_1)).prod).trace ^ 2
  have turn (M : Fin _ → Matrix V V ℝ) : cyc M = (M k * (List.ofFn fun i => M (k + i.succ)).prod).trace := by
    rw [← cyc_reflect _ k, ← cyc_reflect _ 0, cyc_eq_trace, List.ofFn_succ, List.prod_cons]
    --> ⊢ ((M (k - (0 - 0)))ᵀᵀ * (List.ofFn fun i_1 => (M (k - (0 - i_1.succ)))ᵀᵀ).prod).trace = …
    simp only [transpose_transpose, zero_sub, sub_neg_eq_add, add_zero]
  simp only [turn, Equiv.subRight_apply, add_sub_cancel_left, sub_self, Fin.cons_zero, Fin.cons_succ, sub_mul, trace_sub,
    fun i => e (k + Fin.succ i) (add_ne_left.2 i.succ_ne_zero)]

/-- Two states that differ at every site. -/
theorem mps_sub_le (hX : Damper l h X) (hY : Damper l h Y) {r : ℝ} (r0 : 0 ≤ r)
    (hr : (∑ p, wsq (l i) (l j) (X p - Y p)) * h ≤ r ^ 2) :
    len (mps (i + j + 1 + 1) X - mps _ Y) ≤ (i + j + 1 + 1 : ℕ) * r := by
  let ψ (s : Finset (Fin (i + j + 1 + 1))) (x : Fin _ → P) : ℝ := cyc fun i => (if i ∈ s then X else Y) (x i)
  suffices ∀ s, len (ψ s - ψ ∅) ≤ #s * r by
    --> this : ∀ (s : Finset (Fin (i + j + 1 + 1))), len (ψ s - ψ ∅) ≤ ↑(#s) * r
    simpa only [ψ, mem_univ, notMem_empty, if_true, if_false, card_fin] using! this univ
  intro s
  --> s : Finset (Fin (i + j + 1 + 1))
  induction s using Finset.induction with
  --> ⊢ len (ψ ∅ - ψ ∅) ≤ ↑(#∅) * r
  | empty => simp [len, nsq]
  | insert k s hk ih =>
    --> k : Fin (i + j + 1 + 1);  hk : k ∉ s;  ih : len (ψ s - ψ ∅) ≤ ↑(#s) * r
    --> ⊢ len (ψ (insert k s) - ψ ∅) ≤ ↑(#(insert k s)) * r
    grw [← sub_add_sub_cancel' (ψ s), len_add, ih, card_insert_of_notMem hk, Nat.cast_succ, add_one_mul]
    --> ⊢ ↑(#s) * r + len (ψ (insert k s) - ψ s) ≤ ↑(#s) * r + r
    refine add_le_add le_rfl (len_le r0 ((nsq_eq _).trans_le ((one_site_le (l := l) (h := h)
      (fun i => by split_ifs <;> assumption) k fun i hi => by simp only [mem_insert, hi, false_or]).trans ?_)))
    --> ⊢ (∑ p, wsq (l i) (l j) ((if k ∈ insert k s then X else Y) p - (if k ∈ s then X else Y) p)) * h ≤ r ^ 2
    rwa [if_pos (mem_insert_self ..), if_neg hk]

end

end Kagome

end

section -- Algebra.Deflation


/-! If a matrix has only one large singular value, then a large eigenvalue dominates the traces of its powers. -/

namespace Kagome

noncomputable section

open Matrix

variable {ι : Type} [Fintype ι] [DecidableEq ι] {T R : Matrix ι ι ℝ} {u x y : ι → ℝ} {s0 s1 s2 lam θ a b : ℝ}

/-- `T` commutes with the parity `R`. Its norm is at most `s0`, at most `s1` on the odd vectors, and at most `s2`
on a hyperplane of the even ones. -/
structure Gapped (T R : Matrix ι ι ℝ) (s0 s1 s2 : ℝ) : Prop where
  symm : Rᵀ = R
  invol : R * R = 1
  comm : R * T = T * R
  top : ∀ x, len (T *ᵥ x) ≤ s0 * len x
  odd : ∀ x, R *ᵥ x = -x → len (T *ᵥ x) ≤ s1 * len x
  even : ∃ f, ∀ x, R *ᵥ x = x → f ⬝ᵥ x = 0 → len (T *ᵥ x) ≤ s2 * len x

/-- The projection along a unit vector. -/
def perp (u : ι → ℝ) : Matrix ι ι ℝ := 1 - vecMulVec u u

theorem perp_mulVec (u x : ι → ℝ) : perp u *ᵥ x = x - (u ⬝ᵥ x) • u := by
  rw [perp, sub_mulVec, one_mulVec, vecMulVec_mulVec, op_smul_eq_smul]

theorem nsq_perp (hu : nsq u = 1) (x : ι → ℝ) : nsq (perp u *ᵥ x) = nsq x - (u ⬝ᵥ x) ^ 2 := by
  rw [perp_mulVec, nsq_sub_smul, hu]
  --> ⊢ nsq x - 2 * u ⬝ᵥ x * u ⬝ᵥ x + (u ⬝ᵥ x) ^ 2 * 1 = nsq x - (u ⬝ᵥ x) ^ 2
  ring

theorem opLe_perp (hu : nsq u = 1) : OpLe (perp u) 1 :=
  ⟨zero_le_one, fun x => by linarith [nsq_perp hu x, sq_nonneg (u ⬝ᵥ x)]⟩

/-- Modulo the eigenvector `u`, `T` contracts by the factor `θ`. -/
structure Leads (T : Matrix ι ι ℝ) (u : ι → ℝ) (lam θ : ℝ) : Prop where
  nonneg : 0 ≤ θ
  unit : nsq u = 1
  eigen : T *ᵥ u = lam • u
  contract : ∀ x, nsq (perp u *ᵥ T *ᵥ x) ≤ θ ^ 2 * nsq (perp u *ᵥ x)

/-- The square of the area that two vectors span. -/
def wedge (x y : ι → ℝ) : ℝ := nsq x * nsq y - (x ⬝ᵥ y) ^ 2

theorem wedge_comm (x y : ι → ℝ) : wedge x y = wedge y x := by rw [wedge, wedge, mul_comm, dotProduct_comm]

theorem wedge_shift (x y : ι → ℝ) (a b : ℝ) : wedge x (a • x - b • y) = b ^ 2 * wedge x y := by
  simp only [wedge, nsq_sub_smul, nsq_smul, dotProduct_sub, dotProduct_smul, smul_eq_mul, ← nsq.eq_1, dotProduct_comm y x]
  --> ⊢ nsq x * (a ^ 2 * nsq x - 2 * b * (a * x ⬝ᵥ y) + b ^ 2 * nsq y) - (a * nsq x - b * x ⬝ᵥ y) ^ 2 = b ^ 2 * (nsq x * nsq y - (x ⬝ᵥ y) ^ 2)
  ring

/-- The area is the base times the height. -/
theorem exists_height (x y : ι → ℝ) : ∃ t : ℝ, wedge x y = nsq (y - t • x) * nsq x := by
  obtain rfl | x0 := eq_or_ne x 0
  --> ⊢ ∃ t, wedge 0 y = nsq (y - t • 0) * nsq 0
  · simp [wedge, nsq]
  --> x0 : x ≠ 0
  obtain ⟨t, ht⟩ : ∃ t, x ⬝ᵥ y = t * nsq x := ⟨_, (div_mul_cancel₀ _ (nsq_pos x0).ne').symm⟩
  exact ⟨t, by rw [wedge, nsq_sub_smul, ht]; /-> ⊢ nsq x * nsq y - (t * nsq x) ^ 2 = (nsq y - 2 * t * (t * nsq x) + t ^ 2 * nsq x) * nsq x -/ ring⟩

/-- Weyl's inequality: `T` multiplies the base by at most `s2`, and the height by at most `s0`. -/
theorem weyl (hx : len (T *ᵥ x) ≤ s2 * len x) (hy : ∀ t : ℝ, len (T *ᵥ (y - t • x)) ≤ s0 * len (y - t • x)) :
    wedge (T *ᵥ x) (T *ᵥ y) ≤ (s0 * s2) ^ 2 * wedge x y := by
  obtain ⟨t, ht⟩ := exists_height x y
  --> t : ℝ;  ht : wedge x y = nsq (y - t • x) * nsq x
  have h := mul_le_mul (nsq_le_mul hx) (nsq_le_mul (hy t)) (nsq_nonneg _) (mul_nonneg (sq_nonneg _) (nsq_nonneg _))
  --> h : nsq (T *ᵥ x) * nsq (T *ᵥ (y - t • x)) ≤ s2 ^ 2 * nsq x * (s0 ^ 2 * nsq (y - t • x))
  rw [mulVec_sub, mulVec_smul, nsq_sub_smul] at h
  --> h : nsq (T *ᵥ x) * (nsq (T *ᵥ y) - 2 * t * T *ᵥ x ⬝ᵥ T *ᵥ y + t ^ 2 * nsq (T *ᵥ x)) ≤ …
  rw [ht, wedge]
  --> ⊢ nsq (T *ᵥ x) * nsq (T *ᵥ y) - (T *ᵥ x ⬝ᵥ T *ᵥ y) ^ 2 ≤ (s0 * s2) ^ 2 * (nsq (y - t • x) * nsq x)
  linarith only [h, sq_nonneg (T *ᵥ x ⬝ᵥ T *ᵥ y - t * nsq (T *ᵥ x))]

/-- `x` is the real part of an eigenvector for the eigenvalue `a + bi`. -/
def Spirals (T : Matrix ι ι ℝ) (x : ι → ℝ) (a b : ℝ) : Prop :=
  x ≠ 0 ∧ T *ᵥ T *ᵥ x = (2 * a) • T *ᵥ x - (a ^ 2 + b ^ 2) • x

/-- Unless `x` is an eigenvector, `T` multiplies the area of `x` and `Tx` by `a² + b²`. -/
theorem Spirals.real (e : Spirals T x a b) (hs : s0 < (a ^ 2 + b ^ 2) ^ 2)
    (h : wedge (T *ᵥ x) (T *ᵥ T *ᵥ x) ≤ s0 * wedge x (T *ᵥ x)) : b = 0 ∧ ∃ v ≠ 0, T *ᵥ v = a • v := by
  obtain ⟨x0, e⟩ := e
  --> x0 : x ≠ 0;  e : T *ᵥ T *ᵥ x = (2 * a) • T *ᵥ x - (a ^ 2 + b ^ 2) • x
  obtain ⟨t, ht⟩ := exists_height x (T *ᵥ x)
  --> t : ℝ;  ht : wedge x (T *ᵥ x) = nsq (T *ᵥ x - t • x) * nsq x
  rw [e, wedge_shift, wedge_comm, ht] at h
  --> h : (a ^ 2 + b ^ 2) ^ 2 * (nsq (T *ᵥ x - t • x) * nsq x) ≤ s0 * (nsq (T *ᵥ x - t • x) * nsq x)
  have eigen : T *ᵥ x = t • x := sub_eq_zero.1 <| by_contra fun h0 =>
    hs.not_ge (le_of_mul_le_mul_right h (mul_pos (nsq_pos h0) (nsq_pos x0)))
  simp only [eigen, mulVec_smul, smul_smul, ← sub_smul] at e
  --> e : (t * t) • x = (2 * a * t - (a ^ 2 + b ^ 2)) • x
  obtain ⟨b0, ta⟩ := (mul_self_add_mul_self_eq_zero (a := b) (b := t - a)).1
    (by linear_combination smul_left_injective ℝ x0 e)
  --> b0 : b = 0;  ta : t - a = 0
  exact ⟨b0, x, x0, sub_eq_zero.1 ta ▸ eigen⟩

namespace Gapped

variable (h : Gapped T R s0 s1 s2)

include h

theorem twice (x : ι → ℝ) : R *ᵥ R *ᵥ x = x := by rw [mulVec_mulVec, h.invol, one_mulVec]

theorem swap (x : ι → ℝ) : R *ᵥ T *ᵥ x = T *ᵥ R *ᵥ x := by rw [mulVec_mulVec, h.comm, mulVec_mulVec]

theorem orth (hx : R *ᵥ x = x) (hy : R *ᵥ y = -y) : x ⬝ᵥ y = 0 := by
  have e := dot_transpose R x y
  --> e : x ⬝ᵥ Rᵀ *ᵥ y = R *ᵥ x ⬝ᵥ y
  rw [h.symm, hx, hy, dotProduct_neg] at e
  --> e : -(x ⬝ᵥ y) = x ⬝ᵥ y
  linarith

/-- The eigenvector of a large eigenvalue is even. -/
theorem even_eigen (e : T *ᵥ u = lam • u) (h1 : s1 < |lam|) : R *ᵥ u = u := by
  refine sub_eq_zero.1 (by_contra fun h0 => h1.not_ge (abs_le_of_smul ?_ h0 (h.odd _ ?_)))
  --> h0 : ¬R *ᵥ u - u = 0  ⊢ T *ᵥ (R *ᵥ u - u) = lam • (R *ᵥ u - u)
  · rw [mulVec_sub, ← h.swap, e, mulVec_smul, smul_sub]
  --> h0 : ¬R *ᵥ u - u = 0  ⊢ R *ᵥ (R *ᵥ u - u) = -(R *ᵥ u - u)
  · rw [mulVec_sub, h.twice, neg_sub]

/-- Every plane of even vectors meets the hyperplane, so `weyl` applies to it. -/
theorem even_le (xe : R *ᵥ x = x) (ye : R *ᵥ y = y) : wedge (T *ᵥ x) (T *ᵥ y) ≤ (s0 * s2) ^ 2 * wedge x y := by
  obtain ⟨f, hf⟩ := h.even
  --> f : ι → ℝ;  hf : ∀ (x : ι → ℝ), R *ᵥ x = x → f ⬝ᵥ x = 0 → len (T *ᵥ x) ≤ s2 * len x
  by_cases fx : f ⬝ᵥ x = 0
  --> fx : f ⬝ᵥ x = 0
  · exact weyl (hf x xe fx) fun _ => h.top _
  --> fx : ¬f ⬝ᵥ x = 0
  have := weyl (y := x) (hf ((f ⬝ᵥ y / f ⬝ᵥ x) • x - (1 : ℝ) • y) (by simp only [mulVec_sub, mulVec_smul, xe, ye])
    (by simp [fx])) fun _ => h.top _
  --> this : wedge (T *ᵥ ((f ⬝ᵥ y / f ⬝ᵥ x) • x - 1 • y)) (T *ᵥ x) ≤ (s0 * s2) ^ 2 * wedge ((f ⬝ᵥ y / f ⬝ᵥ x) • x - 1 • y) x
  simpa only [mulVec_sub, mulVec_smul, wedge_comm (_ - _), wedge_shift, one_pow, one_mul] using this

/-- Large eigenvalues are real. -/
theorem real (e : Spirals T x a b) (h1 : (s1 * s1) ^ 2 < (a ^ 2 + b ^ 2) ^ 2) (h2 : (s0 * s2) ^ 2 < (a ^ 2 + b ^ 2) ^ 2) :
    b = 0 ∧ ∃ v ≠ 0, T *ᵥ v = a • v := by
  by_cases xo : R *ᵥ x = -x
  --> xo : R *ᵥ x = -x
  · refine e.real h1 (weyl (h.odd x xo) fun t => h.odd _ ?_)
    --> t : ℝ  ⊢ R *ᵥ (T *ᵥ x - t • x) = -(T *ᵥ x - t • x)
    rw [mulVec_sub, mulVec_smul, h.swap, xo, mulVec_neg, smul_neg, neg_sub']
  --> xo : ¬R *ᵥ x = -x
  have ye : R *ᵥ (R *ᵥ x + x) = R *ᵥ x + x := by rw [mulVec_add, h.twice, add_comm]
  refine Spirals.real ⟨mt eq_neg_of_add_eq_zero_left xo, ?_⟩ h2 (h.even_le ye (by rw [h.swap, ye]))
  --> ⊢ T *ᵥ T *ᵥ (R *ᵥ x + x) = (2 * a) • T *ᵥ (R *ᵥ x + x) - (a ^ 2 + b ^ 2) • (R *ᵥ x + x)
  simp only [mulVec_add, ← h.swap, e.2, mulVec_sub, mulVec_smul, smul_add, add_sub_add_comm]

/-- Modulo the eigenvector of a large eigenvalue, `T` contracts both the even and the odd vectors. -/
theorem leads (x0 : x ≠ 0) (e : T *ᵥ x = lam • x) {l : ℝ} (hl : l ≤ |lam|)
    (hθ : 0 ≤ θ ∧ 0 < l ∧ s1 ≤ θ ∧ s1 < l ∧ (s0 * s2) ^ 2 ≤ l ^ 2 * θ ^ 2) : ∃ u, Leads T u lam θ := by
  obtain ⟨θ0, l0, h1, h2, h3⟩ := hθ
  --> θ0 : 0 ≤ θ;  l0 : 0 < l;  h1 : s1 ≤ θ;  h2 : s1 < l;  h3 : (s0 * s2) ^ 2 ≤ l ^ 2 * θ ^ 2
  obtain ⟨u, hu, e⟩ : ∃ u, nsq u = 1 ∧ T *ᵥ u = lam • u := ⟨(len x)⁻¹ • x,
    by rw [nsq_smul, inv_pow, len_sq, inv_mul_cancel₀ (nsq_pos x0).ne'], by rw [mulVec_smul, e, smul_comm]⟩
  have ue := h.even_eigen e (h2.trans_le hl)
  --> ue : R *ᵥ u = u
  have split {y z : ι → ℝ} (ye : R *ᵥ y = y) (zo : R *ᵥ z = -z) :
      nsq (perp u *ᵥ (y + z)) = nsq (perp u *ᵥ y) + nsq z := by
    rw [nsq_perp hu, nsq_perp hu, nsq_add, dotProduct_add, h.orth ue zo, h.orth ye zo]
    --> ⊢ nsq y + 2 * 0 + nsq z - (u ⬝ᵥ y + 0) ^ 2 = nsq y - (u ⬝ᵥ y) ^ 2 + nsq z
    ring
  refine ⟨u, θ0, hu, e, fun x => ?_⟩
  --> x0 : x✝ ≠ 0;  e✝ : T *ᵥ x✝ = lam • x✝  ⊢ nsq (perp u *ᵥ T *ᵥ x) ≤ θ ^ 2 * nsq (perp u *ᵥ x)
  obtain ⟨y, z, ye, zo, rfl⟩ : ∃ y z, R *ᵥ y = y ∧ R *ᵥ z = -z ∧ x = y + z := by
    refine ⟨(2⁻¹ : ℝ) • (x + R *ᵥ x), (2⁻¹ : ℝ) • (x - R *ᵥ x), ?_, ?_, by module⟩
    --> ⊢ R *ᵥ 2⁻¹ • (x + R *ᵥ x) = 2⁻¹ • (x + R *ᵥ x)
    · rw [mulVec_smul, mulVec_add, h.twice, add_comm]
    --> ⊢ R *ᵥ 2⁻¹ • (x - R *ᵥ x) = -(2⁻¹ • (x - R *ᵥ x))
    · rw [mulVec_smul, mulVec_sub, h.twice, ← smul_neg, neg_sub]
  --> ⊢ nsq (perp u *ᵥ T *ᵥ (y + z)) ≤ θ ^ 2 * nsq (perp u *ᵥ (y + z))
  rw [mulVec_add T, split (by rw [h.swap, ye]) (by rw [h.swap, zo, mulVec_neg]), split ye zo, mul_add]
  --> ⊢ nsq (perp u *ᵥ T *ᵥ y) + nsq (T *ᵥ z) ≤ θ ^ 2 * nsq (perp u *ᵥ y) + θ ^ 2 * nsq z
  refine add_le_add (le_of_mul_le_mul_left ?_ (pow_pos l0 2))
    (nsq_le_mul ((h.odd z zo).trans (mul_le_mul_of_nonneg_right h1 (len_nonneg z))))
  --> ⊢ l ^ 2 * nsq (perp u *ᵥ T *ᵥ y) ≤ l ^ 2 * (θ ^ 2 * nsq (perp u *ᵥ y))
  have := nsq_nonneg (perp u *ᵥ y)
  --> this : 0 ≤ nsq (perp u *ᵥ y)
  have := nsq_nonneg (perp u *ᵥ T *ᵥ y)
  --> this : 0 ≤ nsq (perp u *ᵥ T *ᵥ y)
  grw [← mul_assoc, ← h3, hl, sq_abs, nsq_perp hu, nsq_perp hu]
  --> ⊢ lam ^ 2 * (nsq (T *ᵥ y) - (u ⬝ᵥ T *ᵥ y) ^ 2) ≤ (s0 * s2) ^ 2 * (nsq y - (u ⬝ᵥ y) ^ 2)
  have area := h.even_le ue ye
  --> area : wedge (T *ᵥ u) (T *ᵥ y) ≤ (s0 * s2) ^ 2 * wedge u y
  rw [wedge, wedge, e, nsq_smul, smul_dotProduct, smul_eq_mul, hu] at area
  --> area : lam ^ 2 * 1 * nsq (T *ᵥ y) - (lam * u ⬝ᵥ T *ᵥ y) ^ 2 ≤ (s0 * s2) ^ 2 * (1 * nsq y - (u ⬝ᵥ y) ^ 2)
  linarith only [area]

end Gapped

theorem Leads.opLe (h : Leads T u lam θ) (m : ℕ) : OpLe (perp u * T ^ m) (θ ^ m) := by
  induction m with
  --> ⊢ OpLe (perp u * T ^ 0) (θ ^ 0)
  | zero => simpa using opLe_perp h.unit
  | succ m ih =>
    --> ih : OpLe (perp u * T ^ m) (θ ^ m)  ⊢ OpLe (perp u * T ^ (m + 1)) (θ ^ (m + 1))
    refine ⟨pow_nonneg h.nonneg _, fun x => ?_⟩
    --> x : ι → ℝ  ⊢ nsq ((perp u * T ^ (m + 1)) *ᵥ x) ≤ (θ ^ (m + 1)) ^ 2 * nsq x
    grw [pow_succ', ← mulVec_mulVec, ← mulVec_mulVec, h.contract, mulVec_mulVec, ih.2, pow_succ' θ m, mul_pow, mul_assoc]

/-- The leading eigenvalue dominates the traces. -/
theorem Leads.trace_pow (h : Leads T u lam θ) (m : ℕ) : |(T ^ m).trace - lam ^ m| ≤ θ ^ m * Fintype.card ι := by
  have e : (T ^ m).trace - lam ^ m = (perp u * T ^ m * 1 * 1).trace := by
    rw [mul_one, mul_one, trace_mul_comm, perp, mul_sub, mul_one, trace_sub, mul_vecMulVec, trace_vecMulVec,
      pow_mulVec h.eigen, smul_dotProduct, ← nsq, h.unit, smul_eq_mul, mul_one]
  refine abs_le_of_sq_le_sq ?_ (mul_nonneg (h.opLe m).1 (Nat.cast_nonneg _))
  --> ⊢ ((T ^ m).trace - lam ^ m) ^ 2 ≤ (θ ^ m * ↑(Fintype.card ι)) ^ 2
  grw [e, trace_sq_le, hsq_one, (h.opLe m).hsq_le, hsq_one]
  --> ⊢ (θ ^ m) ^ 2 * ↑(Fintype.card ι) * ↑(Fintype.card ι) ≤ (θ ^ m * ↑(Fintype.card ι)) ^ 2
  exact le_of_eq (by ring)

end

end Kagome

end

section -- Network.Defs


/-! The honeycomb tensor network. It has a vertex `w` for each triangle of the kagome lattice, and a leg with values in
`H` for each site. -/

namespace Kagome

noncomputable section

open Matrix Kronecker

variable {H : Type} {w : H → H → H → ℝ}

/-- A fully symmetric 3-tensor. -/
structure Symm3 (w : H → H → H → ℝ) : Prop where
  swap12 : ∀ a b c, w a b c = w b a c
  swap23 : ∀ a b c, w a b c = w a c b

theorem Symm3.swap13 (h : Symm3 w) (a b c : H) : w a b c = w c b a := by rw [h.swap12, h.swap23, h.swap12]

variable [Fintype H] [DecidableEq H]

/-- The partition function of the honeycomb tensor network on the torus of the problem. -/
def Zfin (W : H → H → H → ℝ) (L : ℕ) [NeZero L] : ℝ :=
  ∑ s : Problem.Site L → H, ∏ x : ZMod L × ZMod L,
    W (s (x, 0)) (s (x, 1)) (s (x, 2)) * W (s (x, 0)) (s (x + (1, 0), 1)) (s (x + (0, 1), 2))

/-- The gate `K = ∑ Wᵇ ⊗ Wᵇ`: two triangles that share the leg `b`. -/
def gate (W : H → H → H → ℝ) : Matrix (H × H) (H × H) ℝ :=
  Matrix.of fun p q => ∑ b, W p.1 b q.1 * W p.2 b q.2

/-- The tensor with the coefficients `w` in the basis `Y`. -/
def expand {Ω : Type} (w : H → H → H → ℝ) (Y : Ω → H → ℝ) (x y z : Ω) : ℝ := ∑ a, ∑ b, ∑ c, w a b c * Y x a * Y y b * Y z c

/-- The problem is, up to a negligible error and a factor `κ` per triangle, a finite positive model
that is `w` in another basis. -/
def Model (w : H → H → H → ℝ) (κ : ℝ) : Prop :=
  ∃ (Ω : Type) (_ : Fintype Ω) (_ : Nonempty Ω) (U : Matrix Ω H ℝ),
    Uᵀ * U = 1 ∧ Symm3 (expand w U) ∧ (∀ i j k, 0 < expand w U i j k) ∧ ∀ (L : ℕ) [NeZero L],
      |Real.log (Problem.partition L) - Real.log (Zfin (expand w U) L) - 2 * (L : ℝ) ^ 2 * Real.log κ| ≤ 1e-90 * (L : ℝ) ^ 2

/-- The singular values of the gate are at most `k₀` for the top one, `k₁` for the odd ones and `k₂` for the other
even ones, for some parity `P` of the legs. The size of `H` allows for the `130²` harmonics. -/
structure GateGap (w : H → H → H → ℝ) : Prop where
  symm : Symm3 w
  card : Fintype.card H ≤ 20000
  gapped : ∃ P : H → ℝ, Gapped (gate w) (diagonal P ⊗ₖ diagonal P) 1.03152 0.43421 0.18278

end

end Kagome

end

section -- Certificate.Defs



/-! The errors of Baxter's corner equations, and the trial state of a zigzag row. -/

namespace Kagome

noncomputable section

open Matrix Finset

variable {H V P : Type} [Fintype H] [DecidableEq H] [Fintype V] [DecidableEq V]
  [Fintype P] [DecidableEq P] (w : H → H → H → ℝ) (c : V → ℝ) (A : H → Matrix V V ℝ)

/-- The enlarged corner `M = ∑ Wᵃ ⊗ Aᵃ`. -/
def corner : Matrix (H × V) (H × V) ℝ := of fun p q => ∑ a, w a p.1 q.1 * A a p.2 q.2

/-- `Eᵃ = Wᵃ ⊗ C⁻¹`. -/
def rung (a : H) : Matrix (H × V) (H × V) ℝ :=
  of fun p q => if p.2 = q.2 then w a p.1 q.1 / c p.2 else 0

/-- The site tensor `Bᵃ = AᵃC⁻¹` of the trial state `Ψ`. -/
def site (a : H) : Matrix V V ℝ := of fun α β => A a α β / c β

/-- The site tensor `Nᵃ = MEᵃ` of `OΨ`. -/
def site' (a : H) : Matrix (H × V) (H × V) ℝ := corner w A * rung w c a

/-- `R`, with the blocks `C⁻²AᵃC`, truncates `H ⊗ V` to `V`. -/
def cR : Matrix V (H × V) ℝ := of fun α q => A q.1 α q.2 * c q.2 / c α ^ 2

/-- The error `e = RRᵀ - 1` of the edge equation. -/
def err1 : Matrix V V ℝ := cR c A * (cR c A)ᵀ - 1

/-- The error `t = ∑ w A C A - C A C = C²(RM - CR)` of the triangle equation. -/
def tri : Matrix V (H × V) ℝ :=
  of fun α p => (∑ b, ∑ b', w p.1 b b' * ∑ γ, A b α γ * c γ * A b' p.2 γ) - c α * A p.1 α p.2 * c p.2

/-- The discarded part `Δ = M - RᵀCR` of the enlarged corner. -/
def rest : Matrix (H × V) (H × V) ℝ := corner w A - (cR c A)ᵀ * diagonal c * cR c A

/-- `T` has the dominant eigenvalue `exp x`. -/
def Dominant (T : Matrix P P ℝ) (x : ℝ) : Prop :=
  ∀ k : ℕ, 600 ≤ k → ∃ e, |e| ≤ 1e-99 ∧ (T ^ k).trace = Real.exp (k * x + e)

/-- The growth rates of `⟨Ψ, Ψ⟩`, `⟨Ψ, OΨ⟩` and `⟨OΨ, OΨ⟩`. -/
structure Moments (x0 x1 x2 : ℝ) : Prop where
  A_symm : ∀ a α β, A a α β = A a β α
  m0 : Dominant (kron (site c A) (site c A)) x0
  m1 : Dominant (kron (site c A) (site' w c A)) x1
  m2 : Dominant (kron (site' w c A) (site' w c A)) x2

/-- A trial state for which `‖OΨ‖ / ‖Ψ‖` and Temple's bound grow at rates in `[lo, hi]`. `g` stands for
`1 / (1 - b)`, where `b` bounds the second eigenvalue of a row. The crude lower bound on `x1 - x0` is for comparing that
with the Rayleigh quotient. -/
def Sharp (g lo hi : ℝ) : Prop :=
  ∃ x0 x1 x2, Moments w c A x0 x1 x2 ∧ 2 * lo ≤ x2 - x0 ∧ -1e-41 ≤ x1 - x0 ∧ x1 - x0 + g * (x2 - 2 * x1 + x0) ≤ hi

/-- The tensors conserve the parity that is `s` on the legs and `p` on the bonds. -/
structure Conserved (s : H → ℕ) (p : V → ℕ) : Prop where
  vertex : ∀ a, Graded s s (s a) (of (w a))
  edge : ∀ a, Graded p p (s a) (A a)

variable {w c A}

theorem Conserved.zero : Conserved w A 0 0 := ⟨fun _ _ _ _ => rfl, fun _ _ _ _ => rfl⟩

theorem Conserved.site {s p} (h : Conserved w A s p) (a : H) : Graded p p (s a) (site c A a) :=
  fun α β e => h.edge a α β (div_ne_zero_iff.1 e).1

theorem cols_corner (hw : Symm3 w) (a b : H) (v : V → ℝ) (α : V) :
    (cols (corner w A) a *ᵥ v) (b, α) = ∑ d, w a b d * (A d *ᵥ v) α := by
  simp only [cols, corner, mulVec, dotProduct, of_apply, sum_mul, mul_sum, mul_assoc, hw.swap13 _ b a]
  --> ⊢ ∑ x, ∑ x_1, w a b x_1 * (A x_1 α x * v x) = ∑ x, ∑ i, w a b x * (A x α i * v i)
  exact sum_comm

theorem corner_symm (hw : Symm3 w) (hA : ∀ a α β, A a α β = A a β α) : (corner w A)ᵀ = corner w A := by
  ext p q
  --> p q : H × V  ⊢ (corner w A)ᵀ p q = corner w A p q
  exact sum_congr rfl fun a _ => congrArg₂ _ (hw.swap23 _ _ _) (hA _ _ _)

theorem tri_symm (hw : Symm3 w) (hA : ∀ a α β, A a α β = A a β α) (a : H) (α β : V) :
    tri w c A α (a, β) = tri w c A β (a, α) := by
  simp only [tri, of_apply]
  --> ⊢ ∑ x, ∑ x_1, w a x x_1 * ∑ x_2, A x α x_2 * c x_2 * A x_1 β x_2 - c α * A a α β * c β = ∑ x, ∑ x_1, w a x x_1 * ∑ x_2, A x β x_2 * c x_2 * A x_1 α x_2 - c β * A a β α * c α
  refine congrArg₂ _ (sum_comm.trans ?_) (by rw [hA]; /-> ⊢ c α * A a β α * c β = c β * A a β α * c α -/ ring)
  --> ⊢ ∑ y, ∑ x, w a x y * ∑ x_1, A x α x_1 * c x_1 * A y β x_1 = …
  exact sum_congr rfl fun _ _ => sum_congr rfl fun _ _ => congrArg₂ _ (hw.swap23 ..) (sum_congr rfl fun _ _ => by ring)

theorem tri_apply (hw : Symm3 w) (hA : ∀ a α β, A a α β = A a β α) (α : V) (p : H × V) :
    tri w c A α p = ∑ q, A q.1 α q.2 * c q.2 * corner w A q p - c α * (A p.1 α p.2 * c p.2) := by
  simp only [corner, tri, of_apply, Fintype.sum_prod_type, mul_sum]
  --> ⊢ ∑ x, ∑ x_1, ∑ i, w p.1 x x_1 * (A x α i * c i * A x_1 p.2 i) - c α * A p.1 α p.2 * c p.2 = ∑ x, ∑ x_1, ∑ x_2, A x α x_1 * c x_1 * (w x_2 x p.1 * A x_2 x_1 p.2) - c α * (A p.1 α p.2 * c p.2)
  refine congrArg₂ _ (sum_congr rfl fun b _ => sum_comm.trans <| sum_congr rfl fun γ _ => sum_congr rfl fun b' _ => ?_) (mul_assoc ..)
  --> b : H;  x✝² : b ∈ univ;  γ : V;  x✝¹ : γ ∈ univ;  b' : H;  x✝ : b' ∈ univ
  --> ⊢ w p.1 b b' * (A b α γ * c γ * A b' p.2 γ) = A b α γ * c γ * (w b' b p.1 * A b' γ p.2)
  rw [hA b' γ, hw.swap13]
  --> ⊢ w b' b p.1 * (A b α γ * c γ * A b' p.2 γ) = A b α γ * c γ * (w b' b p.1 * A b' p.2 γ)
  ring

theorem resid_apply (hw : Symm3 w) (hA : ∀ a α β, A a α β = A a β α) (α : V) (p : H × V) :
    (cR c A * corner w A - diagonal c * cR c A) α p = tri w c A α p / c α ^ 2 := by
  rw [Matrix.sub_apply, diagonal_mul]
  --> ⊢ (cR c A * corner w A) α p - c α * cR c A α p = tri w c A α p / c α ^ 2
  simp only [Matrix.mul_apply, cR, tri_apply hw hA, of_apply, sub_div, sum_div, div_mul_eq_mul_div, mul_div_assoc']

end

end Kagome

end

section -- Certificate.Dominant


/-! The perturbation lemma: the dominant eigenvalue of a matrix that contracts a coordinate hyperplane, from right and
left trial vectors. -/

namespace Kagome

noncomputable section

open Matrix

variable {P : Type} [Fintype P] [DecidableEq P] {T : Matrix P P ℝ} {o : P} {x y rx ry : P → ℝ} {a s γ δ : ℝ}

/-- Trial vectors with small residuals determine the dominant eigenvalue to second order. -/
def Tame (T : Matrix P P ℝ) (γ : ℝ) : Prop :=
  ∀ (x y rx ry : P → ℝ) (a b : ℝ), T *ᵥ x = x + rx → Tᵀ *ᵥ y = y + ry → nsq x ≤ 4 → nsq y ≤ 4 →
    0.99 ≤ y ⬝ᵥ x → nsq rx ≤ a ^ 2 → nsq ry ≤ b ^ 2 → a ∈ Set.Icc 0 1e-6 → b ∈ Set.Icc 0 1e-6 →
    ∃ ξ, Dominant T ξ ∧
      |ξ * (y ⬝ᵥ x) - y ⬝ᵥ rx - ry ⬝ᵥ rx| ≤ γ * a * b + 20 * |y ⬝ᵥ rx| * (a + b)

theorem Dominant.of_trace {Q : Type} [Fintype Q] [DecidableEq Q] {T' : Matrix Q Q ℝ} (h : Dominant T a)
    (e : ∀ k : ℕ, (T' ^ (k + 1)).trace = (T ^ (k + 1)).trace) : Dominant T' a
  | k + 1, hk => e k ▸ h _ hk

theorem Dominant.mul_comm {Q : Type} [Fintype Q] [DecidableEq Q] {X : Matrix P Q ℝ} {Y : Matrix Q P ℝ}
    (h : Dominant (X * Y) a) : Dominant (Y * X) a := by
  have e (k : ℕ) : (Y * X) ^ k * Y = Y * (X * Y) ^ k := by
    induction k with
    --> ⊢ (Y * X) ^ 0 * Y = Y * (X * Y) ^ 0
    | zero => simp
    --> ih : (Y * X) ^ k * Y = Y * (X * Y) ^ k  ⊢ (Y * X) ^ (k + 1) * Y = Y * (X * Y) ^ (k + 1)
    | succ k ih => simp only [pow_succ, ← Matrix.mul_assoc, ih]
  refine h.of_trace fun k => ?_
  --> k : ℕ  ⊢ ((Y * X) ^ (k + 1)).trace = ((X * Y) ^ (k + 1)).trace
  rw [pow_succ, ← Matrix.mul_assoc, e, trace_mul_cycle, pow_succ']

/-- A diagonal change of gauge. -/
theorem Dominant.gauge {T' : Matrix P P ℝ} (h : Dominant T a) (d : P → ℝ) (hd : ∀ i, d i ≠ 0)
    (e : ∀ i j, T i j = T' i j * d j / d i) : Dominant T' a := by
  convert Dominant.mul_comm (X := diagonal d⁻¹ * T') (Y := diagonal d) (a := a) ?_
  --> ⊢ T' = diagonal d * (diagonal d⁻¹ * T')
  · ext i j; /-> i j : P  ⊢ T' i j = (diagonal d * (diagonal d⁻¹ * T')) i j -/ simp [hd]
  --> ⊢ Dominant (diagonal d⁻¹ * T' * diagonal d) a
  · convert h; ext i j; simp [e]; /-> i j : P  ⊢ (d i)⁻¹ * T' i j * d j = T' i j * d j / d i -/ ring

theorem dot_resid (hx : T *ᵥ x = x + rx) (hy : Tᵀ *ᵥ y = y + ry) : ry ⬝ᵥ x = y ⬝ᵥ rx := by
  have := dot_transpose T x y
  --> this : x ⬝ᵥ Tᵀ *ᵥ y = T *ᵥ x ⬝ᵥ y
  rwa [hx, hy, dotProduct_add, add_dotProduct, add_right_inj, dotProduct_comm, dotProduct_comm rx] at this

/-- The projection on the hyperplane. -/
def offVac (o : P) : Matrix P P ℝ := diagonal fun i => if i = o then 0 else 1

theorem offVac_mulVec (o : P) (v : P → ℝ) : offVac o *ᵥ v = v - v o • Pi.single o 1 := by
  ext i
  --> i : P  ⊢ (offVac o *ᵥ v) i = (v - v o • Pi.single o 1) i
  by_cases h : i = o <;> simp [offVac, mulVec_diagonal, h]

theorem nsq_offVac (o : P) (v : P → ℝ) : nsq (offVac o *ᵥ v) = nsq v - v o ^ 2 := by
  simp [offVac_mulVec, nsq, sq]

theorem len_mulVec_offVac (hs : 0 ≤ s) (hT : ∀ v, v o = 0 → len (T *ᵥ v) ≤ s * len v) (v : P → ℝ) :
    len (T *ᵥ offVac o *ᵥ v) ≤ s * len v := by
  grw [hT _ (by simp [offVac_mulVec]), len_le (len_nonneg v)]
  --> ⊢ nsq (offVac o *ᵥ v) ≤ len v ^ 2
  simp [nsq_offVac, len_sq, sq_nonneg]

/-- An exact eigenvector near `x`. For each `δ` we can solve all the equations but that of `o`, and then the
intermediate value theorem gives `δ`. -/
theorem exists_eigen (hT : ∀ v, v o = 0 → len (T *ᵥ v) ≤ 1 / 3 * len v) (hx : T *ᵥ x = x + rx)
    (hy : Tᵀ *ᵥ y = y + ry) (nx : len x ≤ 2) (ny : len y ≤ 2) (hZ : 0.99 ≤ y ⬝ᵥ x) (ha : len rx ≤ 1e-6)
    (hb : len ry ≤ 1e-6) : ∃ (δ : ℝ) (ξ : P → ℝ), |δ| ≤ 1e-5 ∧ ξ o = 0 ∧ x + ξ ≠ 0 ∧
      T *ᵥ (x + ξ) = (1 + δ) • (x + ξ) := by
  let L (δ : ℝ) : Matrix P P ℝ := (1 + δ) • 1 - T * offVac o
  have eL (δ : ℝ) (v : P → ℝ) : L δ *ᵥ v + T *ᵥ offVac o *ᵥ v = (1 + δ) • v := by
    simp [L, sub_mulVec, smul_mulVec]
  have nL {δ : ℝ} (h : |δ| ≤ 1e-5) (v : P → ℝ) : len v ≤ 2 * len (L δ *ᵥ v) := by
    have := len_add (L δ *ᵥ v) (T *ᵥ offVac o *ᵥ v)
    --> this : len (L δ *ᵥ v + T *ᵥ offVac o *ᵥ v) ≤ len (L δ *ᵥ v) + len (T *ᵥ offVac o *ᵥ v)
    rw [eL, len_smul] at this
    --> this : |1 + δ| * len v ≤ len (L δ *ᵥ v) + len (T *ᵥ offVac o *ᵥ v)
    have h : 5 / 6 ≤ |1 + δ| := by linarith [le_abs_self (1 + δ), neg_abs_le δ]
    linarith [len_mulVec_offVac (by norm_num) hT v, mul_le_mul_of_nonneg_right h (len_nonneg v)]
  have dL {δ : ℝ} (h : |δ| ≤ 1e-5) : (L δ).det ≠ 0 := fun e => by
    --> δ : ℝ;  h : |δ| ≤ 1e-5;  e : (L δ).det = 0  ⊢ False
    obtain ⟨v, h0, hv⟩ := exists_mulVec_eq_zero_iff.2 e
    --> v : P → ℝ;  h0 : v ≠ 0;  hv : L δ *ᵥ v = 0
    exact (len_pos h0).not_ge ((nL h v).trans (by simp [hv, len, nsq]))
  let η (δ : ℝ) : P → ℝ := (L δ)⁻¹ *ᵥ (rx - δ • x)
  have key {δ : ℝ} (h : |δ| ≤ 1e-5) : ∃ ξ, ξ o = 0 ∧ 0.9 ≤ y ⬝ᵥ (x + ξ) ∧
      |δ * (y ⬝ᵥ (x + ξ)) + (1 + δ) * (η δ o * y o)| ≤ 1e-6 * (2 + 1e-4) ∧
      T *ᵥ (x + ξ) = x + ξ + (δ • (x + ξ) + (1 + δ) • η δ o • Pi.single o 1) := by
    have e : L δ *ᵥ η δ = rx - δ • x := by
      rw [mulVec_mulVec, mul_nonsing_inv _ (dL h).isUnit, one_mulVec]
    have n : len (offVac o *ᵥ η δ) ≤ 1e-4 := by
      have := len_nonneg x
      --> this : 0 ≤ len x
      grw [len_le (len_nonneg (η δ)) (by simp [nsq_offVac, len_sq, sq_nonneg]), nL h, e, len_sub, len_smul,
        h, nx, ha]
      --> ⊢ 2 * (1e-6 + 1e-5 * 2) ≤ 1e-4
      norm_num
    refine ⟨offVac o *ᵥ η δ, by simp [offVac_mulVec], ?_, (and_iff_right_of_imp fun e => ?_).2 ?_⟩
    --> ⊢ 0.9 ≤ y ⬝ᵥ (x + offVac o *ᵥ η δ)
    · rw [dotProduct_add]; /-> ⊢ 0.9 ≤ y ⬝ᵥ x + y ⬝ᵥ offVac o *ᵥ η δ -/ linarith [(abs_le.1 (abs_dot ny n)).1]
    --> e : T *ᵥ (x + offVac o *ᵥ η δ) = x + offVac o *ᵥ η δ + (δ • (x + offVac o *ᵥ η δ) + (1 + δ) • η δ o • Pi.single o 1)
    --> ⊢ |δ * y ⬝ᵥ (x + offVac o *ᵥ η δ) + (1 + δ) * (η δ o * y o)| ≤ 1e-6 * (2 + 1e-4)
    · refine le_of_eq_of_le ?_ (abs_dot hb ((len_add _ _).trans (add_le_add nx n)))
      --> ⊢ |δ * y ⬝ᵥ (x + offVac o *ᵥ η δ) + (1 + δ) * (η δ o * y o)| = |ry ⬝ᵥ (x + offVac o *ᵥ η δ)|
      simp [dot_resid e hy, mul_add]
    --> ⊢ T *ᵥ (x + offVac o *ᵥ η δ) = x + offVac o *ᵥ η δ + (δ • (x + offVac o *ᵥ η δ) + (1 + δ) • η δ o • Pi.single o 1)
    · rw [mulVec_add, hx, eq_sub_of_add_eq' (eL δ _), e, offVac_mulVec]
      --> ⊢ x + rx + ((1 + δ) • η δ - (rx - δ • x)) = x + (η δ - η δ o • Pi.single o 1) + (δ • (x + (η δ - η δ o • Pi.single o 1)) + (1 + δ) • η δ o • Pi.single o 1)
      module
  have cont : ContinuousOn (fun δ => η δ o * y o) (Set.Icc (-1e-5) 1e-5) := fun δ h => by
    --> δ : ℝ;  h : δ ∈ Set.Icc (-1e-5) 1e-5
    --> ⊢ ContinuousWithinAt (fun δ => η δ o * y o) (Set.Icc (-1e-5) 1e-5) δ
    have := dL (abs_le.2 h)
    --> this : (L δ).det ≠ 0
    simp only [η, inv_def, Ring.inverse_eq_inv', smul_mulVec, Pi.smul_apply, smul_eq_mul, mul_assoc]
    --> ⊢ ContinuousWithinAt (fun δ => (L δ).det⁻¹ * (((L δ).adjugate *ᵥ (rx - δ • x)) o * y o)) (Set.Icc (-1e-5) 1e-5) δ
    exact (((Continuous.continuousAt (f := fun δ => (L δ).det) (by fun_prop)).inv₀ this).mul
      (Continuous.continuousAt (by fun_prop))).continuousWithinAt
  obtain ⟨_, -, a1, a2, -⟩ := key (δ := 1e-5) (by norm_num)
  --> a1 : 0.9 ≤ y ⬝ᵥ (x + w✝)
  --> a2 : |1e-5 * y ⬝ᵥ (x + w✝) + (1 + 1e-5) * (η 1e-5 o * y o)| ≤ 1e-6 * (2 + 1e-4)
  obtain ⟨_, -, b1, b2, -⟩ := key (δ := -1e-5) (by norm_num)
  --> a1 : 0.9 ≤ y ⬝ᵥ (x + w✝¹)
  --> a2 : |1e-5 * y ⬝ᵥ (x + w✝¹) + (1 + 1e-5) * (η 1e-5 o * y o)| ≤ 1e-6 * (2 + 1e-4)
  --> b1 : 0.9 ≤ y ⬝ᵥ (x + w✝)
  --> b2 : |-1e-5 * y ⬝ᵥ (x + w✝) + (1 + -1e-5) * (η (-1e-5) o * y o)| ≤ 1e-6 * (2 + 1e-4)
  have neg : η 1e-5 o * y o < 0 := by linarith [(abs_le.1 a2).2]
  obtain ⟨δ, h, e⟩ := intermediate_value_Icc' (by norm_num) cont ⟨neg.le, by linarith [(abs_le.1 b2).1]⟩
  --> δ : ℝ;  h : δ ∈ Set.Icc (-1e-5) 1e-5;  e : (fun δ => η δ o * y o) δ = 0
  obtain ⟨ξ, h1, h2, -, h3⟩ := key (abs_le.2 h)
  --> ξ : P → ℝ;  h1 : ξ o = 0;  h2 : 0.9 ≤ y ⬝ᵥ (x + ξ)
  --> h3 : T *ᵥ (x + ξ) = x + ξ + (δ • (x + ξ) + (1 + δ) • η δ o • Pi.single o 1)
  refine ⟨δ, ξ, abs_le.2 h, h1, fun e => by norm_num [e] at h2, ?_⟩
  --> ⊢ T *ᵥ (x + ξ) = (1 + δ) • (x + ξ)
  rw [h3, (mul_eq_zero.1 e).resolve_right (right_ne_zero_of_mul neg.ne)]
  --> ⊢ x + ξ + (δ • (x + ξ) + (1 + δ) • 0 • Pi.single o 1) = (1 + δ) • (x + ξ)
  module

theorem abs_log_sub (h : |δ| ≤ 1e-5) : |Real.log (1 + δ) - δ| ≤ 1.01 * (|δ| * |δ|) := by
  replace h := neg_le_of_abs_le h
  --> h : -1e-5 ≤ δ
  have h0 : 0 < 1 + δ := by linarith
  have h1 : (1 + δ)⁻¹ ≤ 1 - δ + 1.01 * δ ^ 2 := (inv_le_iff_one_le_mul₀ h0).2
    (by linarith [sq_nonneg δ, mul_le_mul_of_nonneg_left h (sq_nonneg δ)])
  rw [abs_mul_abs_self, abs_of_nonpos (by linarith only [Real.log_le_sub_one_of_pos h0])]
  --> ⊢ -(Real.log (1 + δ) - δ) ≤ 1.01 * (δ * δ)
  linarith only [Real.one_sub_inv_le_log_of_pos h0, h1]

/-- A gap, with the trivial parity. Here `1.54² > 1.5² + (1 / 3)²`. -/
theorem gapped_of_col (hT : ∀ v, v o = 0 → len (T *ᵥ v) ≤ 1 / 3 * len v) (ho : nsq (T *ᵥ Pi.single o 1) ≤ 1.5 ^ 2) :
    Gapped T 1 1.54 (1 / 3) (1 / 3) := by
  refine ⟨transpose_one, mul_one 1, Commute.one_left T, fun v => len_le_mul (by norm_num) ?_,
    fun v h => hT v ?_, Pi.single o 1, fun v _ h => hT v (by simpa using h)⟩
  --> v : P → ℝ  ⊢ nsq (T *ᵥ v) ≤ 1.54 ^ 2 * nsq v
  · have := nsq_add_le (y := v o • T *ᵥ Pi.single o 1) (sq_nonneg _) (sq_nonneg 1.5) (nsq_nonneg _) (sq_nonneg (v o))
      (nsq_le_mul (hT (offVac o *ᵥ v) (by simp [offVac_mulVec]))) (by grw [nsq_smul, ho, mul_comm])
    --> this : nsq (T *ᵥ offVac o *ᵥ v + v o • T *ᵥ Pi.single o 1) ≤ ((1 / 3) ^ 2 + 1.5 ^ 2) * (nsq (offVac o *ᵥ v) + v o ^ 2)
    rw [nsq_offVac, offVac_mulVec, mulVec_sub, mulVec_smul, sub_add_cancel] at this
    --> this : nsq (T *ᵥ v) ≤ ((1 / 3) ^ 2 + 1.5 ^ 2) * (nsq v - v o ^ 2 + v o ^ 2)
    linarith [nsq_nonneg v]
  --> v : P → ℝ;  h : 1 *ᵥ v = -v  ⊢ v o = 0
  · rw [one_mulVec] at h
    --> h : v = -v
    linarith [show v o = -v o from congrFun h o]

/-- `0.52` is a little over `1.54 / 3 / 0.99`, which `Gapped.leads` gives. For `k ≥ 600`, even `10⁵⁰ * 0.53ᵏ` is negligible. -/
theorem Leads.dominant (h : Leads T x s 0.52) (hP : Fintype.card P ≤ 10 ^ 50) (hs : 0.99 ≤ s) :
    Dominant T (Real.log s) := fun k hk => by
  --> ⊢ ∃ e, |e| ≤ 1e-99 ∧ (T ^ k).trace = Real.exp (↑k * Real.log s + e)
  have s0 : 0 < s := by linarith
  obtain ⟨δ, e⟩ : ∃ δ, (T ^ k).trace = s ^ k * (1 + δ) :=
    ⟨(T ^ k).trace / s ^ k - 1, by rw [add_sub_cancel, mul_div_cancel₀ _ (pow_pos s0 k).ne']⟩
  have small : |δ| ≤ 1e-100 := by
    have h := h.trace_pow k
    --> h : |(T ^ k).trace - s ^ k| ≤ 0.52 ^ k * ↑(Fintype.card P)
    grw [e, mul_one_add, add_sub_cancel_left, abs_mul, abs_of_pos (pow_pos s0 k), hP,
      show 0.52 ≤ s * 0.53 by linarith, mul_pow, mul_assoc] at h
    --> h : s ^ k * |δ| ≤ s ^ k * (0.53 ^ k * ↑(10 ^ 50))
    grw [le_of_mul_le_mul_left h (pow_pos s0 k), pow_le_pow_of_le_one (a := (0.53 : ℝ)) (by norm_num) (by norm_num) hk,
      pow_mul _ 4 150, show (0.53 : ℝ) ^ 4 ≤ 0.1 by norm_num]
    --> ⊢ 0.1 ^ 150 * ↑(10 ^ 50) ≤ 1e-100
    norm_num
  refine ⟨Real.log (1 + δ), ?_, ?_⟩
  --> ⊢ |Real.log (1 + δ)| ≤ 1e-99
  · have := abs_log_sub (small.trans (by norm_num))
    --> this : |Real.log (1 + δ) - δ| ≤ 1.01 * (|δ| * |δ|)
    grw [← abs_sub_abs_le_abs_sub, sub_le_iff_le_add, small] at this
    --> this : |Real.log (1 + δ)| ≤ 1.01 * (1e-100 * 1e-100) + 1e-100
    exact this.trans (by norm_num)
  --> ⊢ (T ^ k).trace = Real.exp (↑k * Real.log s + Real.log (1 + δ))
  · rw [e, Real.exp_add, Real.exp_nat_mul, Real.exp_log s0, Real.exp_log (by linarith [neg_abs_le δ])]

/-- The perturbation lemma, if `T` has the norm `s` on the hyperplane and its remaining column isn't too large. -/
theorem tame_of_gap (hT : ∀ v, v o = 0 → nsq (T *ᵥ v) ≤ s ^ 2 * nsq v) (ho : nsq (T *ᵥ Pi.single o 1) ≤ 1.5 ^ 2)
    (hP : Fintype.card P ≤ 10 ^ 50) (h : 0 ≤ s ∧ s ≤ 1 / 3 ∧ s ≤ (γ - 1e-4) * (1 - s)) : Tame T γ := by
  rintro x y rx ry a b hx hy nx ny hZ na nb ⟨a0, a1⟩ ⟨b0, b1⟩
  --> x y rx ry : P → ℝ;  a b : ℝ;  hx : T *ᵥ x = x + rx;  hy : Tᵀ *ᵥ y = y + ry;  nx : nsq x ≤ 4
  --> ny : nsq y ≤ 4;  hZ : 0.99 ≤ y ⬝ᵥ x;  na : nsq rx ≤ a ^ 2;  nb : nsq ry ≤ b ^ 2;  a0 : 0 ≤ a
  --> a1 : a ≤ 1e-6;  b0 : 0 ≤ b;  b1 : b ≤ 1e-6
  --> ⊢ ∃ ξ, Dominant T ξ ∧ |ξ * y ⬝ᵥ x - y ⬝ᵥ rx - ry ⬝ᵥ rx| ≤ γ * a * b + 20 * |y ⬝ᵥ rx| * (a + b)
  obtain ⟨s0, s1, hγ⟩ := h
  --> s0 : 0 ≤ s;  s1 : s ≤ 1 / 3;  hγ : s ≤ (γ - 1e-4) * (1 - s)
  replace hT (v) (h) := len_le_mul s0 (hT v h)
  --> hT : ∀ (v : P → ℝ), v o = 0 → len (T *ᵥ v) ≤ s * len v
  have hT' (v) (h) := (hT v h).trans (mul_le_mul_of_nonneg_right s1 (len_nonneg v))
  --> hT' : ∀ (v : P → ℝ), v o = 0 → len (T *ᵥ v) ≤ 1 / 3 * len v
  replace nx : len x ≤ 2 := len_le zero_le_two (by linarith)
  replace ny : len y ≤ 2 := len_le zero_le_two (by linarith)
  replace na := len_le a0 na
  --> na : len rx ≤ a
  replace nb := len_le b0 nb
  --> nb : len ry ≤ b
  obtain ⟨δ, ξ, hδ, ξo, h0, hX⟩ := exists_eigen hT' hx hy nx ny hZ (na.trans a1) (nb.trans b1)
  --> δ : ℝ;  ξ : P → ℝ;  hδ : |δ| ≤ 1e-5;  ξo : ξ o = 0;  h0 : x + ξ ≠ 0
  --> hX : T *ᵥ (x + ξ) = (1 + δ) • (x + ξ)
  have big : 0.99 ≤ 1 + δ := by linarith [neg_abs_le δ]
  obtain ⟨u, L⟩ := (gapped_of_col hT' ho).leads (θ := 0.52) h0 hX (big.trans (le_abs_self _)) (by norm_num)
  --> u : P → ℝ;  L : Leads T u (1 + δ) 0.52
  refine ⟨_, L.dominant hP big, ?_⟩
  --> ⊢ |Real.log (1 + δ) * y ⬝ᵥ x - y ⬝ᵥ rx - ry ⬝ᵥ rx| ≤ γ * a * b + 20 * |y ⬝ᵥ rx| * (a + b)
  rw [add_smul, one_smul] at hX
  --> hX : T *ᵥ (x + ξ) = x + ξ + δ • (x + ξ)
  have e1 : ξ = rx + T *ᵥ ξ - δ • (x + ξ) := by
    rw [mulVec_add] at hX; /-> hX : T *ᵥ x + T *ᵥ ξ = x + ξ + δ • (x + ξ) -/ linear_combination (norm := module) hx - hX
  have e2 : δ * (y ⬝ᵥ x + y ⬝ᵥ ξ) = y ⬝ᵥ rx + ry ⬝ᵥ ξ := by
    simpa [dot_resid hx hy, mul_add] using (dot_resid hX hy).symm
  have ξ0 := len_nonneg ξ
  --> ξ0 : 0 ≤ len ξ
  have δ0 := abs_nonneg δ
  --> δ0 : 0 ≤ |δ|
  have n1 : len ξ ≤ a + s * len ξ + |δ| * (2 + len ξ) := by
    nth_rw 1 [e1]; /-> ⊢ len (rx + T *ᵥ ξ - δ • (x + ξ)) ≤ a + s * len ξ + |δ| * (2 + len ξ) -/ grw [len_sub, len_smul, len_add, len_add, na, nx, hT ξ ξo]
  have n2 : len ξ ≤ 1.6 * (a + 2 * |δ|) := by
    linarith [mul_le_mul_of_nonneg_right (add_le_add s1 hδ) ξ0]
  have n3 : len ξ ≤ 0.01 := by linarith
  have n4 : len (T *ᵥ ξ) ≤ (γ - 1e-4) * a + 1.1 * |δ| := by
    refine (hT ξ ξo).trans (le_of_mul_le_mul_left ?_ (by linarith : 0 < 1 - s))
    --> ⊢ (1 - s) * (s * len ξ) ≤ (1 - s) * ((γ - 1e-4) * a + 1.1 * |δ|)
    linear_combination s * n1 + s * |δ| * n3 + a * hγ + 3.3 * |δ| * s1 + 0.19 * |δ| * s0
  have n5 : |δ| * 0.9 ≤ |y ⬝ᵥ rx| + b * (1.6 * (a + 2 * |δ|)) := by
    grw [← abs_dot nb n2, ← abs_add_le, ← e2, abs_mul, ← le_abs_self (_ + _)]
    --> ⊢ |δ| * 0.9 ≤ |δ| * (y ⬝ᵥ x + y ⬝ᵥ ξ)
    gcongr; /-> ⊢ 0.9 ≤ y ⬝ᵥ x + y ⬝ᵥ ξ -/ linarith [(abs_le.1 (abs_dot ny n3)).1]
  have n6 : |δ| ≤ 1.2 * |y ⬝ᵥ rx| + 2 * (a * b) := by
    linarith [mul_le_mul_of_nonneg_right b1 δ0, mul_nonneg a0 b0]
  have n7 : |δ| ≤ 1.21 * (a + b) := by
    linarith [abs_dot ny na, dot_resid hx hy ▸ abs_dot nb nx, mul_le_mul_of_nonneg_right b1 a0]
  have e3 := congrArg (ry ⬝ᵥ ·) e1
  --> e3 : ry ⬝ᵥ ξ = ry ⬝ᵥ (rx + T *ᵥ ξ - δ • (x + ξ))
  rw [dotProduct_sub, dotProduct_add, dotProduct_smul, smul_eq_mul] at e3
  --> e3 : ry ⬝ᵥ ξ = ry ⬝ᵥ rx + ry ⬝ᵥ T *ᵥ ξ - δ * ry ⬝ᵥ (x + ξ)
  calc _ = |(Real.log (1 + δ) - δ) * (y ⬝ᵥ x) + ry ⬝ᵥ T *ᵥ ξ - δ * (ry ⬝ᵥ (x + ξ) + y ⬝ᵥ ξ)| := by
        congr 1; /-> ⊢ Real.log (1 + δ) * y ⬝ᵥ x - y ⬝ᵥ rx - ry ⬝ᵥ rx = (Real.log (1 + δ) - δ) * y ⬝ᵥ x + ry ⬝ᵥ T *ᵥ ξ - δ * (ry ⬝ᵥ (x + ξ) + y ⬝ᵥ ξ) -/ linear_combination e2 + e3
    _ ≤ (γ - 1e-4) * a * b + 16.5 * (a + b) * |δ| := by
        grw [abs_sub, abs_add_le, abs_mul, abs_mul, abs_add_le, abs_log_sub hδ, abs_dot ny nx,
          abs_dot nb n4, abs_dot ny n2, abs_dot nb ((len_add _ _).trans (add_le_add nx n3))]
        --> ⊢ 1.01 * (|δ| * |δ|) * (2 * 2) + b * ((γ - 1e-4) * a + 1.1 * |δ|) + |δ| * (b * (2 + 1e-2) + 2 * (1.6 * (a + 2 * |δ|))) ≤ …
        linarith [mul_le_mul_of_nonneg_right n7 δ0, mul_nonneg a0 δ0, mul_nonneg b0 δ0]
    _ ≤ _ := by
        grw [n6]
        --> ⊢ (γ - 1e-4) * a * b + 16.5 * (a + b) * (1.2 * |y ⬝ᵥ rx| + 2 * (a * b)) ≤ γ * a * b + 20 * |y ⬝ᵥ rx| * (a + b)
        linarith [mul_le_mul_of_nonneg_right (add_le_add a1 b1) (mul_nonneg a0 b0), mul_nonneg a0 b0,
          mul_nonneg (add_nonneg a0 b0) (abs_nonneg (y ⬝ᵥ rx))]

end

end Kagome

end

section -- Certificate.Norms


/-! The crude bounds that the argument needs. Here `c = σ r²` and `A = r B r`, with signs `σ`. -/

namespace Kagome

open Matrix

variable {H V P : Type} [Fintype H] [DecidableEq H] [Fintype V] [DecidableEq V] [Fintype P]

/-- The operator norm without the columns of the vacuum is at most `η`. -/
def Split (o : V) (X : Matrix P (H × V) ℝ) (η : ℝ) : Prop :=
  OpLe (of fun i p => X i p * if p.2 = o then 0 else 1) η

/-- The squared norm of the armchair channel is at most `γ` on the even matrices with no entry at `(o, o)`. -/
def Contracts (w : H → H → H → ℝ) (F : H → Matrix V V ℝ) (o : V) (p : V → ℕ) (γ : ℝ) : Prop :=
  ∀ x, x (o, o) = 0 → nsq ((kron (cols (corner w F)) F * parity (joint p p) 0) *ᵥ x) ≤ γ * nsq x

/-- `tame0` to `hs` are for the zigzag row, and `col` to `even` for the armchair ring. `F, G, M` bound `C⁻¹A`, `MC⁻¹` and
`r⁻¹Mr⁻¹`. The constants are those that `Crude.BlockCert.norms` proves. -/
structure Norms (w : H → H → H → ℝ) (o : V) (c σ r : V → ℝ) (A B : H → Matrix V V ℝ) : Prop where
  card : Fintype.card H ≤ 20000 ∧ Fintype.card V ≤ 10 ^ 10
  r_pos : ∀ α, 0 < r α
  sign : ∀ α, |σ α| = 1
  c_eq : ∀ α, c α = σ α * r α ^ 2
  A_eq : ∀ a α β, A a α β = r α * B a α β * r β
  tame0 : Tame (kron (site σ B) (site σ B)) 0.35
  tame1 : Tame (kron (site σ B) (site' w σ B)) 0.35
  tame2 : Tame (kron (site' w σ B) (site' w σ B)) 0.35
  gate : OpLe (gate w) 1.032
  vertex : ∀ x, ∑ a, nsq (of (w a) *ᵥ x) ≤ 1.15 ^ 2 * nsq x
  F : Split o (of fun α (p : H × V) => A p.1 α p.2 / c α) 0.24
  G : Split o (corner w (site c A)) 0.25
  M : Split o (corner w B) 0.2
  hs : ∑ a, hsq (site c A a) ≤ 1.8 ^ 2
  col : ∀ v, ∑ a, nsq ((site c A a)ᵀ *ᵥ v) ≤ ∑ β, (if β = o then 1.32 else 0.071) * v β ^ 2
  row : ∀ v, ∑ a, nsq (site c A a *ᵥ v) ≤ 1.04 * nsq v
  gap : Contracts w (site c A) o 0 0.062
  even : ∃ s p, Conserved w A s p ∧ Contracts w (site c A) o p 0.0205

end Kagome

end

section -- Network.Transfer



/-! The transfer matrices for zigzag rows and for armchair rings, and the traces that they share. -/

namespace Kagome

noncomputable section

open Matrix Finset
open scoped Kronecker

variable {H V : Type} [Fintype H] [DecidableEq H] [Fintype V] [DecidableEq V]

section

variable (w : H → H → H → ℝ) (k n : ℕ) [NeZero k] [NeZero n]

/-- A triangle, as a matrix along the row. -/
def layer (b : H) : Matrix H H ℝ := of fun a c => w a b c

/-- A periodic row of `2k` triangles. -/
def strip : Matrix (Fin k → H) (Fin k → H) ℝ := mpo k (layer w) (layer w)

/-- `O_k`: the row, made symmetric by a reflection. -/
def zigzag : Matrix (Fin k → H) (Fin k → H) ℝ := of fun a a' => strip w k a fun i => a' (-i)

/-- A ring of `2n` legs: `(x i).1` is at position `2i` and `(x i).2` at position `2i+1`. -/
abbrev Cfg (H : Type) (n : ℕ) := Fin n → H × H

/-- The reflection `p ↦ -p` of positions. It exchanges even and odd bonds. -/
def reflected {H : Type} {n : ℕ} [NeZero n] (x : Cfg H n) : Cfg H n :=
  fun i => ((x (-i)).1, (x (-i - 1)).2)

variable (H) in
/-- `S`: the reflection as a matrix. -/
def mirror : Matrix (Cfg H n) (Cfg H n) ℝ := submatrix 1 reflected id

/-- `T_n = S K^⊗n`. Its square applies a gate to each even bond, and then to each odd bond. -/
def armchair : Matrix (Cfg H n) (Cfg H n) ℝ := mirror H n * tpow n (gate w)

/-- The partition function of a torus of `2kn` cells. -/
def torus : ℝ := (armchair w n ^ (2 * k)).trace

end

variable {w : H → H → H → ℝ} {k n : ℕ} [NeZero k] [NeZero n]

theorem layer_symm (hw : Symm3 w) (b : H) : (layer w b)ᵀ = layer w b := funext₂ fun a c => hw.swap13 c b a

theorem gate_symm (hw : Symm3 w) : (gate w)ᵀ = gate w := congrArg (fun F => kron F F) (funext (layer_symm hw))

theorem zigzag_symm (hw : Symm3 w) : (zigzag w k)ᵀ = zigzag w k := by
  ext a a'
  --> a a' : Fin k → H  ⊢ (zigzag w k)ᵀ a a' = zigzag w k a a'
  refine (cyc_reflect _ 0).symm.trans (congrArg cyc ?_)
  --> ⊢ (fun i => (layer w (a' (0 - i)) * layer w ((fun i => a (-i)) (0 - i)))ᵀ) = fun i => layer w (a i) * layer w ((fun i => a' (-i)) i)
  simp only [transpose_mul, layer_symm hw, zero_sub, neg_neg]

theorem reflected_invol : Function.Involutive (reflected (H := H) (n := n)) := fun x => by
  --> ⊢ reflected (reflected x) = x
  ext i <;> simp [reflected]

theorem mirror_mul (X : Matrix (Cfg H n) V ℝ) : mirror H n * X = X.submatrix reflected id :=
  one_submatrix_mul reflected (Equiv.refl _) X

theorem mirror_mulVec (ψ : Cfg H n → ℝ) : mirror H n *ᵥ ψ = ψ ∘ reflected := congrArg (· ∘ reflected) (one_mulVec ψ)

theorem mirror_symm : (mirror H n)ᵀ = mirror H n :=
  funext₂ fun _ _ => if_congr (reflected_invol.eq_iff.trans eq_comm) rfl rfl

theorem mirror_sq : mirror H n * mirror H n = 1 := by
  rw [mirror_mul, mirror, submatrix_submatrix, reflected_invol.comp_self]
  --> ⊢ submatrix 1 id (id ∘ id) = 1
  rfl

/-- Reflected gates act on the odd bonds. -/
theorem tpow_reflected (Q : Matrix (H × H) (H × H) ℝ) (x y : Cfg H n) :
    tpow n Q (reflected x) (reflected y) = ∏ j, Q ((x j).1, (x (j - 1)).2) ((y j).1, (y (j - 1)).2) := by
  rw [tpow, of_apply]
  --> ⊢ ∏ i, Q (reflected x i) (reflected y i) = ∏ j, Q ((x j).1, (x (j - 1)).2) ((y j).1, (y (j - 1)).2)
  exact Fintype.prod_equiv (Equiv.neg _) _ _ fun _ => rfl

/-- The reflection commutes with a map that acts on each leg. -/
theorem mirror_comm (P P' : Matrix H H ℝ) : Commute (tpow n (P ⊗ₖ P')) (mirror H n) := by
  rw [commute_iff_eq, ← transpose_inj, transpose_mul, mirror_symm, mirror_mul, mirror_mul]
  --> ⊢ …ᵀ.submatrix reflected id = ((tpow n (kroneckerMap (fun x1 x2 => x1 * x2) P P')).submatrix reflected id)ᵀ
  ext y x
  --> y : Cfg H n;  x : Fin n → H × H  ⊢ … reflected id y x = … y x
  obtain ⟨x, rfl⟩ := reflected_invol.surjective x
  --> x : Cfg H n  ⊢ … reflected id y (reflected x) = … y (reflected x)
  simp only [transpose_apply, submatrix_apply, id, reflected_invol x, tpow_reflected]
  --> ⊢ ∏ j, kroneckerMap (fun x1 x2 => x1 * x2) P P' ((x j).1, (x (j - 1)).2) ((y j).1, (y (j - 1)).2) = tpow n … x y
  simp only [tpow, of_apply, kroneckerMap_apply, prod_mul_distrib]
  --> ⊢ (∏ x_1, P (x x_1).1 (y x_1).1) * ∏ x_1, P' (x (x_1 - 1)).2 (y (x_1 - 1)).2 = (∏ x_1, P (x x_1).1 (y x_1).1) * ∏ x_1, P' (x x_1).2 (y x_1).2
  exact congrArg _ (Fintype.prod_equiv (Equiv.subRight 1) _ _ fun _ => rfl)

/-! ### Slicing a torus in both directions -/

/-- A periodic row of a square lattice tensor network. -/
def gridRow (G : V → V → H → H → ℝ) (k : ℕ) [NeZero k] : Matrix (Fin k → H) (Fin k → H) ℝ :=
  of fun y y' => cyc fun i => of fun x x' => G x x' (y i) (y' i)

/-- Summing by rows or by columns. -/
theorem trace_gridRow (G : V → V → H → H → ℝ) :
    (gridRow G k ^ n).trace = (gridRow (fun y y' x x' => G x x' y y') n ^ k).trace := by
  simp only [← cyc_const, cyc, gridRow, of_apply, Fintype.prod_sum]
  --> ⊢ ∑ α, ∑ x, ∏ i, ∏ i_1, G (x i i_1) (x i (i_1 + 1)) (α i i_1) (α (i + 1) i_1) = ∑ α, ∑ x, ∏ i, ∏ i_1, G (α i i_1) (α (i + 1) i_1) (x i i_1) (x i (i_1 + 1))
  rw [sum_comm]
  --> ⊢ ∑ y, ∑ x, ∏ i, ∏ i_1, G (y i i_1) (y i (i_1 + 1)) (x i i_1) (x (i + 1) i_1) = …
  exact Fintype.sum_equiv (Equiv.piComm _) _ _ fun x => Fintype.sum_equiv (Equiv.piComm _) _ _ fun y => prod_comm

/-- Two triangles and a gate `K`, with the legs `x` on the left, `x'` on the right, `c` below and `c'` above. -/
def cell (w : H → H → H → ℝ) (K : Matrix (H × H) (H × H) ℝ) (x x' : H × H) (c c' : H) : ℝ :=
  ∑ y : H × H, w x.1 c y.1 * w x.2 c' y.2 * K y x'

/-- Two zigzag rows are a row of cells. -/
theorem strip_gram : strip w k * (strip w k)ᵀ = gridRow (cell w (gate w)) k := by
  ext a a'
  --> a a' : Fin k → H  ⊢ (strip w k * (strip w k)ᵀ) a a' = gridRow (cell w (gate w)) k a a'
  refine (cyc_dot (fun i b => layer w (a i) * layer w b) fun i b => layer w (a' i) * layer w b).trans (congrArg cyc ?_)
  --> ⊢ (fun i => kron (fun b => layer w (a i) * layer w b) fun b => layer w (a' i) * layer w b) = fun i => of fun x x' => cell w (gate w) x x' (a i) (a' i)
  ext i x x'
  --> i : Fin k;  x x' : H × H
  --> ⊢ kron … (fun b => layer w (a' i) * layer w b) x x' = of (fun x x' => cell w (gate w) x x' (a i) (a' i)) x x'
  rw [kron_eq_sum]
  --> ⊢ (∑ a_1, kroneckerMap (fun x1 x2 => x1 * x2) (layer w (a i) * layer w a_1) (layer w (a' i) * layer w a_1)) x x' = …
  simp only [mul_kronecker_mul, ← mul_sum, ← kron_eq_sum]
  --> ⊢ (kroneckerMap (fun x1 x2 => x1 * x2) (layer w (a i)) (layer w (a' i)) * kron (layer w) (layer w)) x x' = …
  rfl

/-- Two armchair rings are a column of cells. -/
theorem armchair_mul (K : Matrix (H × H) (H × H) ℝ) :
    armchair w n * (mirror H n * tpow n K) = gridRow (fun c c' x x' => cell w K x x' c c') n := by
  ext x x'
  --> x : Cfg H n;  x' : Fin n → H × H
  --> ⊢ (armchair w n * (mirror H n * tpow n K)) x x' = gridRow (fun c c' x x' => cell w K x x' c c') n x x'
  rw [Matrix.mul_apply, ← reflected_invol.bijective.sum_comp]
  --> ⊢ ∑ i, armchair w n x (reflected i) * (mirror H n * tpow n K) (reflected i) x' = …
  simp only [gridRow, cyc, of_apply, cell, Fintype.prod_sum, armchair, mirror_mul, submatrix_apply, id, reflected_invol _,
    tpow_reflected]
  --> ⊢ ∑ x_1, (∏ j, gate w ((x j).1, (x (j - 1)).2) ((x_1 j).1, (x_1 (j - 1)).2)) * tpow n K x_1 x' = ∑ α, ∑ x_1, ∏ i, w (x i).1 (α i) (x_1 i).1 * w (x i).2 (α (i + 1)) (x_1 i).2 * K (x_1 i) (x' i)
  rw [sum_comm]
  --> ⊢ … = ∑ y, ∑ x_1, ∏ i, w (x i).1 (x_1 i) (y i).1 * w (x i).2 (x_1 (i + 1)) (y i).2 * K (y i) (x' i)
  refine sum_congr rfl fun y _ => ?_
  --> y : Cfg H n;  x✝ : y ∈ univ
  --> ⊢ (∏ j, gate w ((x j).1, (x (j - 1)).2) ((y j).1, (y (j - 1)).2)) * tpow n K y x' = …
  simp only [prod_mul_distrib, ← sum_mul]
  --> ⊢ … = (∑ i, (∏ x_1, w (x x_1).1 (i x_1) (y x_1).1) * ∏ x_1, w (x x_1).2 (i (x_1 + 1)) (y x_1).2) * ∏ x, K (y x) (x' x)
  refine congrArg₂ _ ?_ rfl
  --> ⊢ ∏ j, … = ∑ i, …
  simp only [gate, of_apply, Fintype.prod_sum, prod_mul_distrib]
  --> ⊢ ∑ x_1, (∏ x_2, w (x x_2).1 (x_1 x_2) (y x_2).1) * ∏ x_2, w (x (x_2 - 1)).2 (x_1 x_2) (y (x_2 - 1)).2 = …
  exact sum_congr rfl fun c _ => congrArg _ (Fintype.prod_equiv (Equiv.subRight 1) _ _ fun j => by simp)

theorem torus_eq : torus w k n = ((strip w k * (strip w k)ᵀ) ^ n).trace := by
  rw [torus, pow_mul, strip_gram, trace_gridRow, ← armchair_mul, sq, armchair]

theorem zigzag_sq (hw : Symm3 w) : zigzag w k ^ 2 = strip w k * (strip w k)ᵀ := by
  rw [sq, ← congrArg (_ * ·) (zigzag_symm hw)]
  --> ⊢ zigzag w k * (zigzag w k)ᵀ = strip w k * (strip w k)ᵀ
  exact funext₂ fun a a' => sum_reindex (Equiv.neg _) fun b => strip w k a b * strip w k a' b

/-- `Tr T_n^2k = Tr O_k^2n`. -/
theorem torus_zigzag (hw : Symm3 w) : torus w k n = (zigzag w k ^ (2 * n)).trace := by
  rw [torus_eq, pow_mul, zigzag_sq hw]

theorem torus_strip : torus w k n = hsq (strip w k ^ n) := by
  rw [torus_eq, strip, (mpo_normal _).symm.mul_pow, hsq_trace, transpose_pow, trace_mul_comm]

/-- A square of four triangles is symmetric about its diagonal. -/
theorem square_turn (hw : Symm3 w) (a a' b b' : H) :
    (gate w * gate w) (a, a') (b, b') = (gate w * gate w) (a, b) (a', b') := by
  simp only [Matrix.mul_apply, gate, of_apply, sum_mul_sum, ← Fintype.sum_prod_type' (α₁ := H)]
  --> ⊢ ∑ x, ∑ x_1, w a x_1.1 x.1 * w a' x_1.1 x.2 * (w x.1 x_1.2 b * w x.2 x_1.2 b') = ∑ x, ∑ x_1, w a x_1.1 x.1 * w b x_1.1 x.2 * (w x.1 x_1.2 a' * w x.2 x_1.2 b')
  rw [sum_comm]
  --> ⊢ ∑ y, ∑ x, w a y.1 x.1 * w a' y.1 x.2 * (w x.1 y.2 b * w x.2 y.2 b') = …
  refine sum_congr rfl fun d _ => sum_congr rfl fun c _ => ?_
  --> d : H × H;  x✝¹ : d ∈ univ;  c : H × H;  x✝ : c ∈ univ
  --> ⊢ w a d.1 c.1 * w a' d.1 c.2 * (w c.1 d.2 b * w c.2 d.2 b') = w a c.1 d.1 * w b c.1 d.2 * (w d.1 c.2 a' * w d.2 c.2 b')
  rw [hw.swap23 a, hw.swap13 a', hw.swap12 c.2 d.1, hw.swap12 c.2 d.2, hw.swap23 c.1, hw.swap12 c.1]
  --> ⊢ w a c.1 d.1 * w d.1 c.2 a' * (w b c.1 d.2 * w d.2 c.2 b') = …
  ring

/-- `‖T_n²‖² = Tr (TᵀT · TTᵀ)` is a ring of `2n` squares `K²`. Turning each of them gives `Tr K^4n`. -/
theorem hsq_armchair (hw : Symm3 w) : hsq (armchair w n ^ 2) = (gate w ^ (4 * n)).trace := by
  obtain ⟨Q, hQ⟩ : ∃ Q, gate w * gate w = Q := ⟨_, rfl⟩
  have ht := hQ ▸ square_turn hw
  --> ht : ∀ (a a' b b' : H), Q (a, a') (b, b') = Q (a, b) (a', b')
  have h1 : (armchair w n)ᵀ * armchair w n = tpow n Q := by
    rw [armchair, transpose_mul, mirror_symm, mul_assoc, ← mul_assoc (mirror H n), mirror_sq, one_mul,
      tpow_transpose, gate_symm hw, tpow_mul, hQ]
  have h2 (x y : Cfg H n) : (armchair w n * (armchair w n)ᵀ) y x = tpow n Q (reflected x) (reflected y) := by
    rw [← hQ, ← congrArg (gate w * ·) (gate_symm hw), ← tpow_mul, armchair, mirror_mul]
    --> ⊢ ((tpow n (gate w)).submatrix reflected id * ((tpow n (gate w)).submatrix reflected id)ᵀ) y x = (tpow n (gate w) * tpow n (gate w)ᵀ) (reflected x) (reflected y)
    exact sum_congr rfl fun z _ => mul_comm _ _
  have h3 : gate w ^ 4 = Q * Qᵀ := by rw [← hQ, transpose_mul, gate_symm hw, ← sq, ← sq, ← pow_mul]
  generalize armchair w n = T at *
  --> T : Matrix (Cfg H n) (Cfg H n) ℝ;  h1 : Tᵀ * T = tpow n Q
  --> h2 : ∀ (x y : Cfg H n), (T * Tᵀ) y x = tpow n Q (reflected x) (reflected y)
  --> ⊢ hsq (T ^ 2) = (gate w ^ (4 * n)).trace
  rw [pow_mul, h3, ← cyc_const, hsq_trace, sq, transpose_mul, mul_assoc, trace_mul_comm, ← mul_assoc, h1, mul_assoc]
  --> ⊢ (tpow n Q * (T * Tᵀ)).trace = cyc fun x => Q * Qᵀ
  generalize T * Tᵀ = X at *
  --> X : Matrix (Cfg H n) (Cfg H n) ℝ
  --> h2 : ∀ (x y : Cfg H n), X y x = tpow n Q (reflected x) (reflected y)
  --> ⊢ (tpow n Q * X).trace = cyc fun x => Q * Qᵀ
  simp only [trace, diag_apply, Matrix.mul_apply, h2, tpow_reflected, cyc, Fintype.prod_sum, prod_mul_distrib]
  --> ⊢ ∑ i, ∑ x, tpow n Q i x * ∏ j, Q ((i j).1, (i (j - 1)).2) ((x j).1, (x (j - 1)).2) = ∑ α, ∑ x, (∏ x_1, Q (α x_1) (x x_1)) * ∏ x_1, Qᵀ (x x_1) (α (x_1 + 1))
  rw [← Fintype.sum_prod_type', ← Fintype.sum_prod_type']
  --> ⊢ ∑ x, tpow n Q x.1 x.2 * ∏ j, Q ((x.1 j).1, (x.1 (j - 1)).2) ((x.2 j).1, (x.2 (j - 1)).2) = ∑ x, (∏ x_1, Q (x.1 x_1) (x.2 x_1)) * ∏ x_1, Qᵀ (x.2 x_1) (x.1 (x_1 + 1))
  refine Fintype.sum_bijective
    (fun x : Cfg H n × Cfg H n => (fun j => ((x.1 j).1, (x.2 j).1), fun j => ((x.1 j).2, (x.2 j).2)))
    (Function.Involutive.bijective fun _ => rfl) _ _ fun x => congrArg₂ _ ?_ ?_
  --> x : Cfg H n × Cfg H n
  --> ⊢ tpow n Q x.1 x.2 = ∏ x_1, Q ((fun j => ((x.1 j).1, (x.2 j).1), fun j => ((x.1 j).2, (x.2 j).2)).1 x_1) ((fun j => ((x.1 j).1, (x.2 j).1), fun j => ((x.1 j).2, (x.2 j).2)).2 x_1)
  · rw [tpow, of_apply]
    --> ⊢ ∏ i, Q (x.1 i) (x.2 i) = …
    exact prod_congr rfl fun j _ => ht _ _ _ _
  --> x : Cfg H n × Cfg H n
  --> ⊢ … = ∏ x_1, Qᵀ ((fun j => ((x.1 j).1, (x.2 j).1), fun j => ((x.1 j).2, (x.2 j).2)).2 x_1) ((fun j => ((x.1 j).1, (x.2 j).1), fun j => ((x.1 j).2, (x.2 j).2)).1 (x_1 + 1))
  · refine Fintype.prod_equiv (Equiv.subRight 1) _ _ fun j => ?_
    --> j : Fin n  ⊢ … = Qᵀ (… ((Equiv.subRight 1) j)) (… ((Equiv.subRight 1) j + 1))
    rw [ht]
    --> ⊢ Q ((x.1 j).1, (x.2 j).1) ((x.1 (j - 1)).2, (x.2 (j - 1)).2) = …
    simp

end

end Kagome

end

section -- Network.Twist



/-! A torus with antiperiodic spins. Adding it to the periodic one cancels the odd eigenvalues of the zigzag row.

We flip the spins after every second row. If `n` is odd, that is the same as flipping them once, and the armchair ring
keeps its symmetries. -/

namespace Kagome

noncomputable section

open Matrix Finset Kronecker

variable {H V : Type} [Fintype H] [DecidableEq H] [Fintype V] {w : H → H → H → ℝ} {s : H → ℕ} {k n : ℕ} [NeZero n]

/-- The mirror, and the parity of every second leg. -/
def twist (s : H → ℕ) (n : ℕ) [NeZero n] : Matrix (Cfg H n) (Cfg H n) ℝ := tpow n (parity s (-1) ⊗ₖ 1) * mirror H n

/-- The partition function of the antiperiodic torus. -/
def twisted (w : H → H → H → ℝ) (s : H → ℕ) (k n : ℕ) [NeZero n] : ℝ := ((twist s n * tpow n (gate w)) ^ (2 * k)).trace

theorem twisted_zero : twisted w 0 k n = torus w k n := by
  rw [twisted, twist, parity_zero, one_kronecker_one, tpow_one, one_mul, torus, armchair]

theorem twist_symm : (twist s n)ᵀ = twist s n := by
  rw [twist, transpose_mul, mirror_symm, tpow_transpose, ← kroneckerMap_transpose, transpose_one, parity_symm, mirror_comm]

theorem twist_sq : twist s n * twist s n = 1 := by
  rw [twist, (mirror_comm ..).symm.mul_mul_mul_comm, mirror_sq, tpow_mul, ← mul_kronecker_mul, parity_sq,
    mul_one, mul_one, one_kronecker_one, tpow_one]

omit [Fintype H] in
theorem parity_fst : parity s (-1) ⊗ₖ (1 : Matrix H H ℝ) = diagonal fun x => (-1) ^ (s x.1 % 2) := by
  simp only [parity, ← diagonal_one, diagonal_kronecker_diagonal, mul_one]

theorem twist_comm (d : H → ℝ) : Commute (tpow n (diagonal d ⊗ₖ diagonal d)) (twist s n) :=
  .mul_right (by simp only [parity_fst, diagonal_kronecker_diagonal, tpow_diagonal, commute_diagonal]) (mirror_comm ..)

theorem tpow_gridRow (d : H → ℝ) (G : V → V → H → H → ℝ) :
    tpow n (diagonal d) * gridRow G n = gridRow (fun x x' y y' => d y * G x x' y y') n := by
  ext y y'
  --> y y' : Fin n → H
  --> ⊢ (tpow n (diagonal d) * gridRow G n) y y' = gridRow (fun x x' y y' => d y * G x x' y y') n y y'
  rw [tpow_diagonal, diagonal_mul]
  --> ⊢ (∏ i, d (y i)) * gridRow G n y y' = gridRow (fun x x' y y' => d y * G x x' y y') n y y'
  exact (cyc_smul ..).symm

variable [NeZero k] (hw : Symm3 w) (hs : ∀ a, Graded s s (s a) (of (w a)))

include hw hs

omit [Fintype H] [DecidableEq H] in
theorem graded_layer (a : H) : Graded s s (s a) (layer w a) := fun b c e => hs a b c ((hw.swap12 ..).trans_ne e)

theorem graded_zigzag : Graded (summed s k) (summed s k) 0 (zigzag w k) := fun a a' e => by
  --> ⊢ (0 + summed s k a + summed s k a') % 2 = 0
  rw [zero_add]
  --> ⊢ (summed s k a + summed s k a') % 2 = 0
  refine .trans ?_ (Graded.cyc (fun i => (graded_layer hw hs (a i)).mul (graded_layer hw hs (a' (-i)))) e)
  --> ⊢ (summed s k a + summed s k a') % 2 = (∑ i, (s (a i) + s (a' (-i)))) % 2
  rw [sum_add_distrib]
  --> ⊢ (summed s k a + summed s k a') % 2 = (∑ x, s (a x) + ∑ x, s (a' (-x))) % 2
  exact congrArg (fun m => (_ + m) % 2) (Equiv.sum_comp (Equiv.neg _) (s ∘ a')).symm

/-- Sliced into zigzag rows, the antiperiodic torus is `Tr (P O_k²)ⁿ`. -/
theorem twisted_eq : twisted w s k n = ((tpow k (parity s (-1)) * zigzag w k ^ 2) ^ n).trace := by
  have e : (twist s n * tpow n (gate w)) ^ 2
      = tpow n (parity s (-1) ⊗ₖ 1) * (armchair w n * (mirror H n * tpow n (parity s (-1) ⊗ₖ 1 * gate w))) := by
    rw [← tpow_mul, ← mul_assoc (mirror H n), ← mirror_comm]
    --> ⊢ (twist s n * tpow n (gate w)) ^ 2 = … * (armchair w n * (tpow n (kroneckerMap (fun x1 x2 => x1 * x2) (parity s (-1)) 1) * mirror H n * tpow n (gate w)))
    simp only [sq, twist, armchair, mul_assoc]
  rw [twisted, pow_mul, e, armchair_mul, parity_fst, tpow_gridRow, zigzag_sq hw, strip_gram, parity, tpow_gridRow,
    trace_gridRow]
  --> ⊢ (gridRow (fun y y' x x' => (-1) ^ (s y.1 % 2) * cell w ((diagonal fun x => (-1) ^ (s x.1 % 2)) * gate w) y y' x x') k ^ n).trace = (gridRow (fun x x' y y' => (-1) ^ (s y % 2) * cell w (gate w) x x' y y') k ^ n).trace
  simp only [cell, mul_sum, diagonal_mul]
  --> ⊢ (gridRow (fun y y' x x' => ∑ i, (-1) ^ (s y.1 % 2) * (w y.1 x i.1 * w y.2 x' i.2 * ((-1) ^ (s i.1 % 2) * gate w i y'))) k ^ n).trace = (gridRow (fun x x' y y' => ∑ i, (-1) ^ (s y % 2) * (w x.1 y i.1 * w x.2 y' i.2 * gate w i x')) k ^ n).trace
  congr! 8 with x x' c c' y
  --> x x' : H × H;  c c' : H;  y : H × H;  a✝ : y ∈ univ
  --> ⊢ (-1) ^ (s x.1 % 2) * (w x.1 c y.1 * w x.2 c' y.2 * ((-1) ^ (s y.1 % 2) * gate w y x')) = (-1) ^ (s c % 2) * (w x.1 c y.1 * w x.2 c' y.2 * gate w y x')
  have := congrFun₂ (graded_layer hw hs x.1).sign c y.1
  --> this : ((-1) ^ (s x.1 % 2) • (layer w x.1 * parity s (-1))) c y.1 = (parity s (-1) * layer w x.1) c y.1
  simp only [parity, Matrix.smul_apply, mul_diagonal, diagonal_mul, layer, of_apply, hw.swap12 c, smul_eq_mul] at this
  --> this : (-1) ^ (s x.1 % 2) * (w x.1 c y.1 * (-1) ^ (s y.1 % 2)) = (-1) ^ (s c % 2) * w x.1 c y.1
  linear_combination w x.2 c' y.2 * gate w y x' * this

/-- The even part of `Tr O_k^2n`. -/
theorem torus_add_twisted (hn : Odd n) :
    torus w k n + twisted w s k n = 2 * ((zigzag w k * parity (summed s k) 0) ^ (2 * n)).trace := by
  have G := graded_zigzag (k := k) hw hs
  --> G : Graded (summed s k) (summed s k) 0 (zigzag w k)
  simpa only [torus_zigzag hw, twisted_eq hw hs, tpow_parity, pow_mul, sq, transpose_mul, parity_symm, zigzag_symm hw,
    G.comm] using G.trace_even hn

end

end Kagome

end

section -- Algebra.Triangular


/-! Schur's triangular form, from scratch. Mathlib's proofs go through complex analysis and Lagrange multipliers,
and the checker would have to replay all of that. -/

namespace Kagome

open Matrix Polynomial Topology

/-- The fundamental theorem of algebra, by d'Alembert's argument. -/
theorem exists_root {p : ℂ[X]} (hp : p.natDegree ≠ 0) : ∃ z, p.IsRoot z := by
  obtain ⟨a, ha⟩ := p.exists_forall_norm_le
  --> a : ℂ;  ha : ∀ (y : ℂ), ‖eval a p‖ ≤ ‖eval y p‖
  refine ⟨a, by_contra fun h0 => ?_⟩
  --> h0 : ¬p.IsRoot a  ⊢ False
  obtain ⟨q, hq, q0⟩ := exists_eq_pow_rootMultiplicity_mul_and_not_dvd (p - C (p.eval a))
    (fun h => hp (by rw [sub_eq_zero.1 h, natDegree_C])) a
  --> q : ℂ[X];  hq : p - C (eval a p) = (X - C a) ^ rootMultiplicity a (p - C (eval a p)) * q
  --> q0 : ¬X - C a ∣ q
  generalize rootMultiplicity a _ = k at hq
  --> k : ℕ;  hq : p - C (eval a p) = (X - C a) ^ k * q
  replace q0 : q.eval a ≠ 0 := mt dvd_iff_isRoot.2 q0
  have e (z : ℂ) : p.eval (a + z) = z ^ k * q.eval (a + z) + p.eval a := by
    simpa only [eval_sub, eval_C, eval_mul, eval_pow, eval_X, add_sub_cancel_left, sub_eq_iff_eq_add]
      using congrArg (eval (a + z)) hq
  obtain ⟨c, hc⟩ : ∃ c, c ^ k = -p.eval a / q.eval a :=
    ⟨_, Complex.cpow_nat_inv_pow _ fun h => q0 (by simpa [h] using e 0)⟩
  have small : ∀ᶠ t : ℝ in 𝓝 0, ‖1 - q.eval (a + t * c) / q.eval a‖ < 1 :=
    (Continuous.continuousAt (by fun_prop)).eventually_lt continuousAt_const (by simp [q0])
  obtain ⟨t, t0, ht, t1⟩ := (small.and (eventually_le_nhds one_pos)).exists_gt
  --> t : ℝ;  t0 : 0 < t;  ht : ‖1 - eval (a + ↑t * c) q / eval a q‖ < 1;  t1 : t ≤ 1
  have h := norm_add_le ((1 - t ^ k : ℝ) : ℂ) ((t ^ k : ℝ) * (1 - q.eval (a + t * c) / q.eval a))
  --> h : ‖↑(1 - t ^ k) + ↑(t ^ k) * (1 - eval (a + ↑t * c) q / eval a q)‖ ≤ ‖↑(1 - t ^ k)‖ + ‖↑(t ^ k) * (1 - eval (a + ↑t * c) q / eval a q)‖
  rw [norm_mul, Complex.norm_of_nonneg (sub_nonneg.2 (pow_le_one₀ t0.le t1)),
    Complex.norm_of_nonneg (pow_pos t0 k).le] at h
  --> h : … ≤ 1 - t ^ k + t ^ k * ‖1 - eval (a + ↑t * c) q / eval a q‖
  refine (ha (a + t * c)).not_gt (Eq.trans_lt ?_ (mul_lt_of_lt_one_right (norm_pos_iff.2 h0)
    (h.trans_lt (lt_sub_iff_add_lt.1 (sub_lt_sub_left (mul_lt_of_lt_one_right (pow_pos t0 k) ht) _)))))
  --> ⊢ ‖eval (a + ↑t * c) p‖ = ‖eval a p‖ * ‖↑(1 - t ^ k) + ↑(t ^ k) * (1 - eval (a + ↑t * c) q / eval a q)‖
  rw [← norm_mul, e, mul_pow, hc]
  --> ⊢ ‖↑t ^ k * (-eval a p / eval a q) * eval (a + ↑t * c) q + eval a p‖ = ‖eval a p * (↑(1 - t ^ k) + …)‖
  exact congrArg _ (by push_cast; /-> ⊢ … = eval a p * (1 - ↑t ^ k + ↑t ^ k * …) -/ ring)

variable {ι K : Type} [Fintype ι] [DecidableEq ι] [Field K] [StarRing K] [CharZero K]

/-- `PT` has an eigenvector in the range of the projection `P`. Otherwise no product of factors `PT - z` would vanish
there, and the powers of `PT` would be linearly independent. -/
theorem exists_eigenvector (T : Matrix ι ι ℂ) {P : Matrix ι ι ℂ} (hP : P * P = P) (h0 : P ≠ 0) :
    ∃ v, (v ≠ 0 ∧ P *ᵥ v = v) ∧ ∃ μ : ℂ, (P * T) *ᵥ v = μ • v := by
  obtain ⟨u, hu⟩ : ∃ u, P *ᵥ u ≠ 0 := by
    simpa only [zero_mulVec] using Function.ne_iff.1 (mulVec_injective.ne h0)
  -- Instance search would prove these with regular rings, which are slow to replay.
  have : IsNoetherianRing ℂ := @PrincipalIdealRing.isNoetherianRing ℂ _ (DivisionSemiring.isPrincipalIdealRing ℂ)
  have : IsNoetherian ℂ (ι → ℂ) := isNoetherian_pi
  have : IsNoetherian ℂ (Matrix ι ι ℂ) := isNoetherian_pi
  by_contra! h
  --> h : ∀ (v : ι → ℂ), v ≠ 0 ∧ P *ᵥ v = v → ∀ (μ : ℂ), (P * T) *ᵥ v ≠ μ • v  ⊢ False
  have key (n : ℕ) (p : ℂ[X]) (p0 : p ≠ 0) (hn : p.natDegree = n) :
      ∃ v, (v ≠ 0 ∧ P *ᵥ v = v) ∧ aeval (P * T) p *ᵥ P *ᵥ u = v := by
    induction n generalizing p with
    | zero =>
      --> hn : p.natDegree = 0
      obtain ⟨a, rfl⟩ := natDegree_eq_zero.1 hn
      --> a : ℂ;  p0 : C a ≠ 0;  hn : (C a).natDegree = 0
      --> ⊢ ∃ v, (v ≠ 0 ∧ P *ᵥ v = v) ∧ (aeval (P * T)) (C a) *ᵥ P *ᵥ u = v
      exact ⟨a • P *ᵥ u, ⟨smul_ne_zero (C_ne_zero.1 p0) hu, by rw [mulVec_smul, mulVec_mulVec, hP]⟩,
        by rw [aeval_C, Algebra.algebraMap_eq_smul_one, smul_mulVec, one_mulVec]⟩
    | succ n ih =>
      --> ih : ∀ (p : ℂ[X]), p ≠ 0 → p.natDegree = n → ∃ v, (v ≠ 0 ∧ P *ᵥ v = v) ∧ (aeval (P * T)) p *ᵥ P *ᵥ u = v
      --> hn : p.natDegree = n + 1
      obtain ⟨z, hz⟩ := exists_root (hn.trans_ne n.succ_ne_zero)
      --> z : ℂ;  hz : p.IsRoot z
      obtain ⟨q, rfl⟩ := dvd_iff_isRoot.2 hz
      --> q : ℂ[X];  p0 : (X - C z) * q ≠ 0;  hn : ((X - C z) * q).natDegree = n + 1
      --> hz : ((X - C z) * q).IsRoot z
      --> ⊢ ∃ v, (v ≠ 0 ∧ P *ᵥ v = v) ∧ (aeval (P * T)) ((X - C z) * q) *ᵥ P *ᵥ u = v
      have q0 := right_ne_zero_of_mul p0
      --> q0 : q ≠ 0
      rw [(monic_X_sub_C z).natDegree_mul' q0, natDegree_X_sub_C, add_comm] at hn
      --> hn : q.natDegree + 1 = n + 1
      obtain ⟨v, hv, e⟩ := ih q q0 (Nat.succ_injective hn)
      --> v : ι → ℂ;  hv : v ≠ 0 ∧ P *ᵥ v = v;  e : (aeval (P * T)) q *ᵥ P *ᵥ u = v
      exact ⟨_, ⟨sub_ne_zero.2 (h v hv z), by rw [mulVec_sub, mulVec_smul, hv.2, mulVec_mulVec, ← mul_assoc, hP]⟩,
        by rw [aeval_mul, ← mulVec_mulVec, e, aeval_sub, aeval_X, aeval_C, Algebra.algebraMap_eq_smul_one,
          sub_mulVec, smul_mulVec, one_mulVec]⟩
  refine Polynomial.not_finite (.of_injective (aeval (R := ℂ) (P * T)).toLinearMap fun p q e => by_contra fun h => ?_)
  --> p q : ℂ[X];  e : (aeval (P * T)).toLinearMap p = (aeval (P * T)).toLinearMap q;  h : ¬p = q
  obtain ⟨_, hv, rfl⟩ := key _ _ (sub_ne_zero.2 h) rfl
  --> hv : (aeval (P * T)) (p - q) *ᵥ P *ᵥ u ≠ 0 ∧ P *ᵥ (aeval (P * T)) (p - q) *ᵥ P *ᵥ u = (aeval (P * T)) (p - q) *ᵥ P *ᵥ u
  exact hv.1 (by rw [aeval_sub, sub_eq_zero.2 (show aeval _ p = aeval _ q from e), zero_mulVec])

/-- Every compression of `T` has a unit eigenvector. -/
def Deflates (T : Matrix ι ι K) : Prop :=
  ∀ P : Matrix ι ι K, Pᴴ = P → P * P = P → P ≠ 0 →
    ∃ (u : ι → K) (μ : K), star u ⬝ᵥ u = 1 ∧ P *ᵥ u = u ∧ (P * T) *ᵥ u = μ • u

omit [DecidableEq ι] in
/-- The range of `P` has an orthonormal basis in which `PT` is triangular. Remove one eigenvector at a time. -/
theorem Deflates.flag {T P : Matrix ι ι K} (h : Deflates T) {n : ℕ} (h1 : Pᴴ = P) (h2 : P * P = P)
    (hn : P.trace = n) : ∃ v : Fin n → ι → K, (∀ i, P *ᵥ v i = v i) ∧
      ∀ i j, star (v i) ⬝ᵥ v j = (if i = j then 1 else 0) ∧ (j < i → star (v i) ⬝ᵥ T *ᵥ v j = 0) := by
  induction n generalizing P with
  --> hn : P.trace = ↑0  ⊢ ∃ v, (∀ (i : Fin 0), P *ᵥ v i = v i) ∧ ∀ (i j : Fin 0), …
  | zero => exact ⟨Fin.elim0, fun i => i.elim0, fun i => i.elim0⟩
  | succ n ih =>
    --> ih : ∀ {P : Matrix ι ι K}, Pᴴ = P → P * P = P → P.trace = ↑n → ∃ v, (∀ (i : Fin n), P *ᵥ v i = v i) ∧ ∀ (i j : Fin n), (star (v i) ⬝ᵥ v j = if i = j then 1 else 0) ∧ (j < i → star (v i) ⬝ᵥ T *ᵥ v j = 0)
    --> hn : P.trace = ↑(n + 1)  ⊢ ∃ v, (∀ (i : Fin (n + 1)), P *ᵥ v i = v i) ∧ ∀ (i j : Fin (n + 1)), …
    obtain ⟨u, μ, u1, uP, uT⟩ := h P h1 h2 fun e => Nat.cast_ne_zero.2 n.succ_ne_zero (by rw [← hn, e, trace_zero])
    --> u : ι → K;  μ : K;  u1 : star u ⬝ᵥ u = 1;  uP : P *ᵥ u = u;  uT : (P * T) *ᵥ u = μ • u
    have left {x : ι → K} (hx : P *ᵥ x = x) : star x ᵥ* P = star x := by rw [← h1, ← star_mulVec, hx]
    have u0 : star u ᵥ* (P - vecMulVec u (star u)) = 0 := by
      rw [vecMul_sub, left uP, vecMul_vecMulVec, u1, one_smul, sub_self]
    have PQ : P * (P - vecMulVec u (star u)) = P - vecMulVec u (star u) := by
      rw [Matrix.mul_sub, h2, mul_vecMulVec, uP]
    obtain ⟨v, vQ, hv⟩ := @ih (P - vecMulVec u (star u))
      (by rw [conjTranspose_sub, h1, conjTranspose_vecMulVec, star_star])
      (by rw [Matrix.sub_mul, PQ, vecMulVec_mul, u0, vecMulVec_zero, sub_zero])
      (by rw [trace_sub, hn, trace_vecMulVec, dotProduct_comm, u1, Nat.cast_succ, add_sub_cancel_right])
    --> v : Fin n → ι → K;  vQ : ∀ (i : Fin n), (P - vecMulVec u (star u)) *ᵥ v i = v i
    --> hv : ∀ (i j : Fin n), (star (v i) ⬝ᵥ v j = if i = j then 1 else 0) ∧ (j < i → star (v i) ⬝ᵥ T *ᵥ v j = 0)
    have vP (i : Fin n) : P *ᵥ v i = v i := by rw [← vQ, mulVec_mulVec, PQ]
    have uv (i : Fin n) : star u ⬝ᵥ v i = 0 := by rw [← vQ, dotProduct_mulVec, u0, zero_dotProduct]
    have vu (i : Fin n) : star (v i) ⬝ᵥ u = 0 := by rw [star_dotProduct, uv, star_zero]
    have vT (i : Fin n) : star (v i) ⬝ᵥ T *ᵥ u = 0 := by
      rw [← left (vP i), ← dotProduct_mulVec, mulVec_mulVec, uT, dotProduct_smul, vu, smul_zero]
    refine ⟨Fin.cons u v, Fin.cases uP vP, fun i j => ?_⟩
    --> i j : Fin (n + 1)
    --> ⊢ (star (Fin.cons u v i) ⬝ᵥ Fin.cons u v j = if i = j then 1 else 0) ∧ (j < i → star (Fin.cons u v i) ⬝ᵥ T *ᵥ Fin.cons u v j = 0)
    cases i using Fin.cases <;> cases j using Fin.cases
    --> ⊢ (star (Fin.cons u v 0) ⬝ᵥ Fin.cons u v 0 = if 0 = 0 then 1 else 0) ∧ (0 < 0 → star (Fin.cons u v 0) ⬝ᵥ T *ᵥ Fin.cons u v 0 = 0)
    · exact ⟨u1, nofun⟩
    --> i✝ : Fin n
    --> ⊢ (star (Fin.cons u v 0) ⬝ᵥ Fin.cons u v i✝.succ = if 0 = i✝.succ then 1 else 0) ∧ (i✝.succ < 0 → star (Fin.cons u v 0) ⬝ᵥ T *ᵥ Fin.cons u v i✝.succ = 0)
    · exact ⟨uv _, nofun⟩
    --> i✝ : Fin n
    --> ⊢ (star (Fin.cons u v i✝.succ) ⬝ᵥ Fin.cons u v 0 = if i✝.succ = 0 then 1 else 0) ∧ (0 < i✝.succ → star (Fin.cons u v i✝.succ) ⬝ᵥ T *ᵥ Fin.cons u v 0 = 0)
    · exact ⟨vu _, fun _ => vT _⟩
    --> i✝¹ i✝ : Fin n
    --> ⊢ (star (Fin.cons u v i✝¹.succ) ⬝ᵥ Fin.cons u v i✝.succ = if i✝¹.succ = i✝.succ then 1 else 0) ∧ (i✝.succ < i✝¹.succ → star (Fin.cons u v i✝¹.succ) ⬝ᵥ T *ᵥ Fin.cons u v i✝.succ = 0)
    · simpa only [Fin.cons_succ, Fin.succ_inj, Fin.succ_lt_succ_iff] using hv _ _

/-- Schur's theorem. -/
theorem Deflates.triangular {T : Matrix ι ι K} (h : Deflates T) : ∃ U : Matrix ι (Fin (Fintype.card ι)) K,
    Uᴴ * U = 1 ∧ U * Uᴴ = 1 ∧ (Uᴴ * T * U).BlockTriangular id := by
  obtain ⟨v, -, hv⟩ := h.flag conjTranspose_one (mul_one 1) trace_one
  --> v : Fin (Fintype.card ι) → ι → K
  --> hv : ∀ (i j : Fin (Fintype.card ι)), (star (v i) ⬝ᵥ v j = if i = j then 1 else 0) ∧ (j < i → star (v i) ⬝ᵥ T *ᵥ v j = 0)
  have hU : (of v)ᵀᴴ * (of v)ᵀ = 1 := Matrix.ext fun i j => (hv i j).1
  refine ⟨_, hU, (Matrix.mul_eq_one_comm_of_equiv (Fintype.equivFin ι)).2 hU, fun i j => ?_⟩
  --> i j : Fin (Fintype.card ι)  ⊢ id j < id i → ((of v)ᵀᴴ * T * (of v)ᵀ) i j = 0
  rw [Matrix.mul_assoc]
  --> ⊢ id j < id i → ((of v)ᵀᴴ * (T * (of v)ᵀ)) i j = 0
  exact (hv i j).2

theorem star_smul_vec {ι : Type} (c : ℂ) (v : ι → ℂ) : star (c • v) = star c • star v := funext fun _ => star_mul' ..

theorem exists_scale {s : ℝ} (h : 0 < s) : ∃ c, c * (c * s) = 1 :=
  ⟨√s⁻¹, by rw [← mul_assoc, Real.mul_self_sqrt (inv_pos.2 h).le, inv_mul_cancel₀ h.ne']⟩

theorem deflates_complex (T : Matrix ι ι ℂ) : Deflates T := fun P _ hP h0 => by
  --> ⊢ ∃ u μ, star u ⬝ᵥ u = 1 ∧ P *ᵥ u = u ∧ (P * T) *ᵥ u = μ • u
  obtain ⟨v, ⟨v0, vP⟩, μ, hv⟩ := exists_eigenvector T hP h0
  --> v : ι → ℂ;  v0 : v ≠ 0;  vP : P *ᵥ v = v;  μ : ℂ;  hv : (P * T) *ᵥ v = μ • v
  obtain ⟨i, hi⟩ := Function.ne_iff.1 v0
  --> i : ι;  hi : v i ≠ 0 i
  obtain ⟨c, hc⟩ := exists_scale (Finset.sum_pos' (fun i _ => Complex.normSq_nonneg (v i))
    ⟨i, Finset.mem_univ i, Complex.normSq_pos.2 hi⟩)
  --> c : ℝ;  hc : c * (c * ∑ i, Complex.normSq (v i)) = 1
  refine ⟨(c : ℂ) • v, μ, ?_, by rw [mulVec_smul, vP], by rw [mulVec_smul, hv, smul_comm]⟩
  --> ⊢ star (↑c • v) ⬝ᵥ ↑c • v = 1
  rw [star_smul_vec, smul_dotProduct, dotProduct_smul, Complex.star_def, Complex.conj_ofReal, ← Complex.ofReal_one, ← hc]
  --> ⊢ ↑c • ↑c • (star v ⬝ᵥ v) = ↑(c * (c * ∑ i, Complex.normSq (v i)))
  simp only [Complex.ofReal_mul, Complex.ofReal_sum, Complex.normSq_eq_conj_mul_self]
  --> ⊢ ↑c • ↑c • (star v ⬝ᵥ v) = ↑c * (↑c * ∑ x, (starRingEnd ℂ) (v x) * v x)
  rfl

/-- The eigenvalues of a symmetric matrix are real, so we can take the real part of an eigenvector. -/
theorem deflates_real {T : Matrix ι ι ℝ} (hT : Tᵀ = T) : Deflates T := fun P (h1 : Pᵀ = P) h2 h0 => by
  --> ⊢ ∃ u μ, star u ⬝ᵥ u = 1 ∧ P *ᵥ u = u ∧ (P * T) *ᵥ u = μ • u
  have herm {X : Matrix ι ι ℝ} (h : Xᵀ = X) (x y : ι → ℂ) :
      star (X.map Complex.ofRealHom *ᵥ x) ⬝ᵥ y = star x ⬝ᵥ X.map Complex.ofRealHom *ᵥ y := by
    rw [star_mulVec, dotProduct_mulVec]
    --> ⊢ star x ᵥ* (X.map ⇑Complex.ofRealHom)ᴴ ⬝ᵥ y = star x ᵥ* X.map ⇑Complex.ofRealHom ⬝ᵥ y
    congr 2; ext i j
    --> i j : ι  ⊢ (X.map ⇑Complex.ofRealHom)ᴴ i j = X.map (⇑Complex.ofRealHom) i j
    exact (Complex.conj_ofReal _).trans (congrArg _ (congrFun₂ h i j))
  obtain ⟨u, μ, u1, uP, uT⟩ := deflates_complex (T.map Complex.ofRealHom) (P.map Complex.ofRealHom)
    (Matrix.ext fun i j => (Complex.conj_ofReal _).trans (congrArg _ (congrFun₂ h1 i j)))
    (by rw [← Matrix.map_mul, h2]) fun h => h0 (Matrix.ext fun i j => Complex.ofReal_eq_zero.1 (congrFun₂ h i j))
  --> u : ι → ℂ;  μ : ℂ;  u1 : star u ⬝ᵥ u = 1;  uP : P.map ⇑Complex.ofRealHom *ᵥ u = u
  --> uT : (P.map ⇑Complex.ofRealHom * T.map ⇑Complex.ofRealHom) *ᵥ u = μ • u
  obtain ⟨μ, rfl⟩ : ∃ r : ℝ, μ = r := Complex.conj_eq_iff_real.1 (by
    --> ⊢ (starRingEnd ℂ) μ = μ
    have e := (herm h1 _ u).trans ((congrArg _ uP).trans (herm hT u u))
    --> e : star (P.map ⇑Complex.ofRealHom *ᵥ T.map ⇑Complex.ofRealHom *ᵥ u) ⬝ᵥ u = star u ⬝ᵥ T.map ⇑Complex.ofRealHom *ᵥ u
    nth_rw 3 [← uP] at e
    --> e : … = star (P.map ⇑Complex.ofRealHom *ᵥ u) ⬝ᵥ T.map ⇑Complex.ofRealHom *ᵥ u
    rwa [herm h1 u, mulVec_mulVec, uT, star_smul_vec, smul_dotProduct, dotProduct_smul, u1,
      smul_eq_mul, smul_eq_mul, mul_one, mul_one] at e)
  obtain ⟨i, -, hi⟩ := Finset.exists_ne_zero_of_sum_ne_zero (u1.trans_ne one_ne_zero)
  --> i : ι;  hi : star u i * u i ≠ 0
  let v (j : ι) : ℝ := (u j / u i).re
  have real {X : Matrix ι ι ℝ} {r : ℝ} (h : X.map Complex.ofRealHom *ᵥ u = (r : ℂ) • u) (c : ℝ) :
      X *ᵥ (c • v) = r • c • v := by
    rw [mulVec_smul, smul_comm]
    --> ⊢ c • X *ᵥ v = c • r • v
    congr 1; ext j
    --> j : ι  ⊢ (X *ᵥ v) j = (r • v) j
    have e : ((∑ k, X j k * u k) / u i).re = (r * u j / u i).re := congrArg (fun x => (x j / u i).re) h
    simp only [Finset.sum_div, mul_div_assoc, Complex.re_sum, Complex.re_ofReal_mul] at e
    --> e : ∑ x, X j x * (u x / u i).re = r * (u j / u i).re
    exact e
  obtain ⟨c, hc⟩ := exists_scale (Finset.sum_pos' (fun i _ => mul_self_nonneg (v i))
    ⟨i, Finset.mem_univ i, by simp only [v, div_self (right_ne_zero_of_mul hi), Complex.one_re, mul_one, one_pos]⟩)
  --> c : ℝ;  hc : c * (c * ∑ i, v i * v i) = 1
  exact ⟨c • v, μ, by rwa [star_trivial, smul_dotProduct, dotProduct_smul],
    (real (uP.trans (one_smul ℂ u).symm) c).trans (one_smul _ _), real (by rwa [Matrix.map_mul]) c⟩

theorem pow_diag {d : ℕ} {B : Matrix (Fin d) (Fin d) ℂ} (h : B.BlockTriangular id) (m : ℕ)
    (i : Fin d) : (B ^ m) i i = B i i ^ m := by
  induction m with
  --> ⊢ (B ^ 0) i i = B i i ^ 0
  | zero => simp
  | succ m ih =>
    --> ih : (B ^ m) i i = B i i ^ m  ⊢ (B ^ (m + 1)) i i = B i i ^ (m + 1)
    rw [pow_succ, pow_succ, ← ih, Matrix.mul_apply]
    --> ⊢ ∑ j, (B ^ m) i j * B j i = (B ^ m) i i * B i i
    refine Fintype.sum_eq_single i fun j hj => ?_
    --> j : Fin d;  hj : j ≠ i  ⊢ (B ^ m) i j * B j i = 0
    rcases hj.symm.lt_or_gt with hj | hj
    --> hj : i < j
    · rw [h (i := j) (j := i) hj, mul_zero]
    --> hj : j < i
    · rw [h.pow m (i := i) (j := j) hj, zero_mul]

/-- If `T - z` is singular, then so is the real matrix `(T - z)(T - z̄)`. -/
theorem exists_spirals {T : Matrix ι ι ℝ} {z : ℂ} (h : (T.map Complex.ofRealHom - diagonal fun _ => z).det = 0) :
    ∃ v, Spirals T v z.re z.im := by
  suffices h : (T * T - ((2 * z.re) • T - (z.re ^ 2 + z.im ^ 2) • 1)).det = 0 by
    --> h : (T * T - ((2 * z.re) • T - (z.re ^ 2 + z.im ^ 2) • 1)).det = 0
    simpa only [Spirals, sub_eq_zero, sub_mulVec, smul_mulVec, one_mulVec, mulVec_mulVec]
      using exists_mulVec_eq_zero_iff.2 h
  refine Complex.ofRealHom.injective
    (.trans ?_ (mul_eq_zero_of_left h (T.map Complex.ofRealHom - diagonal fun _ => star z).det))
  --> ⊢ Complex.ofRealHom … = (T.map ⇑Complex.ofRealHom - diagonal fun x => z).det * (T.map ⇑Complex.ofRealHom - diagonal fun x => star z).det
  rw [RingHom.map_det, ← det_mul, sub_mul, mul_sub, ← Matrix.map_mul]
  --> ⊢ (Complex.ofRealHom.mapMatrix …).det = (((T * T).map ⇑Complex.ofRealHom - T.map ⇑Complex.ofRealHom * diagonal fun x => star z) - (diagonal fun x => z) * …).det
  generalize T * T = X
  --> X : Matrix ι ι ℝ
  --> ⊢ (Complex.ofRealHom.mapMatrix (X - …)).det = ((X.map ⇑Complex.ofRealHom - …) - …).det
  congr 1; ext i j : 1
  --> i j : ι  ⊢ Complex.ofRealHom.mapMatrix … i j = … i j
  by_cases e : i = j <;> apply Complex.ext <;> simp [e, sq] <;> ring

/-- The eigenvalues with their multiplicities. They satisfy Schur's inequality, and have eigenvectors. -/
structure Spectrum (T : Matrix ι ι ℝ) (z : Fin (Fintype.card ι) → ℂ) : Prop where
  trace : ∀ m : ℕ, ∑ i, z i ^ m = (T ^ m).trace
  schur : ∀ m : ℕ, ∑ i, ‖z i ^ m‖ ^ 2 ≤ hsq (T ^ m)
  eigen : ∀ i, ∃ v, Spirals T v (z i).re (z i).im

/-- They are the diagonal of the triangular form. -/
theorem exists_spectrum (T : Matrix ι ι ℝ) : ∃ z, Spectrum T z := by
  obtain ⟨U, h1, h2, hB⟩ := (deflates_complex (T.map Complex.ofRealHom)).triangular
  --> U : Matrix ι (Fin (Fintype.card ι)) ℂ;  h1 : Uᴴ * U = 1;  h2 : U * Uᴴ = 1
  --> hB : (Uᴴ * T.map ⇑Complex.ofRealHom * U).BlockTriangular id
  let φ : Matrix ι ι ℝ →* Matrix _ _ ℂ := ⟨⟨fun X => Uᴴ * X.map Complex.ofRealHom * U, by simp [h1]⟩, fun X Y => by
    --> X Y : Matrix ι ι ℝ
    --> ⊢ { toFun := fun X => Uᴴ * X.map ⇑Complex.ofRealHom * U, map_one' := ⋯ }.toFun (X * Y) = { toFun := fun X => Uᴴ * X.map ⇑Complex.ofRealHom * U, map_one' := ⋯ }.toFun X * { toFun := fun X => Uᴴ * X.map ⇑Complex.ofRealHom * U, map_one' := ⋯ }.toFun Y
    simp only [Matrix.map_mul, Matrix.mul_assoc]
    --> ⊢ Uᴴ * (X.map ⇑Complex.ofRealHom * (Y.map ⇑Complex.ofRealHom * U)) = Uᴴ * (X.map ⇑Complex.ofRealHom * (U * (Uᴴ * (Y.map ⇑Complex.ofRealHom * U))))
    rw [← Matrix.mul_assoc U, h2, Matrix.one_mul]⟩
  have hφ (X : Matrix ι ι ℝ) : φ X = Uᴴ * X.map Complex.ofRealHom * U := rfl
  have htr (X : Matrix ι ι ℝ) : X.trace = (φ X).trace := by
    rw [hφ, trace_mul_cycle, h2, one_mul]
    --> ⊢ ↑X.trace = (X.map ⇑Complex.ofRealHom).trace
    exact Complex.ofReal_sum _ _
  have hH (X : Matrix ι ι ℝ) : φ Xᵀ = (φ X)ᴴ := by
    rw [hφ, hφ, conjTranspose_mul, conjTranspose_mul, conjTranspose_conjTranspose, Matrix.mul_assoc]
    --> ⊢ Uᴴ * (Xᵀ.map ⇑Complex.ofRealHom * U) = Uᴴ * ((X.map ⇑Complex.ofRealHom)ᴴ * U)
    congr 2; ext i j
    --> i j : ι  ⊢ Xᵀ.map (⇑Complex.ofRealHom) i j = (X.map ⇑Complex.ofRealHom)ᴴ i j
    exact (Complex.conj_ofReal _).symm
  have hz (m i) : φ T i i ^ m = φ (T ^ m) i i := by rw [map_pow]; /-> ⊢ φ T i i ^ m = (φ T ^ m) i i -/ exact (pow_diag hB m i).symm
  refine ⟨fun i => φ T i i, fun m => by simp only [htr, hz]; rfl, fun m => ?_, fun i => exists_spirals ?_⟩
  --> m : ℕ  ⊢ ∑ i, ‖φ T i i ^ m‖ ^ 2 ≤ hsq (T ^ m)
  · rw [hsq_trace, ← Complex.ofReal_re (trace _), htr, map_mul, hH]
    --> ⊢ ∑ i, ‖φ T i i ^ m‖ ^ 2 ≤ ((φ (T ^ m))ᴴ * φ (T ^ m)).trace.re
    simp only [hz, trace, diag_apply, Matrix.mul_apply, conjTranspose_apply, Complex.re_sum, RCLike.star_def,
      Complex.conj_mul', ← Complex.ofReal_pow, Complex.ofReal_re]
    --> ⊢ ∑ x, ‖φ (T ^ m) x x‖ ^ 2 ≤ ∑ x, ∑ x_1, ‖φ (T ^ m) x_1 x‖ ^ 2
    exact Finset.sum_le_sum fun i _ => Finset.single_le_sum (fun j _ => sq_nonneg ‖φ (T ^ m) j i‖) (Finset.mem_univ i)
  --> i : Fin (Fintype.card ι)  ⊢ (T.map ⇑Complex.ofRealHom - diagonal fun x => φ T i i).det = 0
  · rw [← det_conj_of_mul_eq_one h1 h2, Matrix.mul_sub, Matrix.sub_mul, ← smul_eq_mul_diagonal,
      Matrix.smul_mul, h1, smul_one_eq_diagonal, det_of_isUpperTriangular (hB.sub (blockTriangular_diagonal _))]
    --> ⊢ ∏ i_1, (Uᴴ * T.map ⇑Complex.ofRealHom * U - diagonal fun x => φ T i i) i_1 i_1 = 0
    exact Finset.prod_eq_zero (Finset.mem_univ i) (sub_eq_zero.2 (diagonal_apply_eq (fun _ => φ T i i) i).symm)

theorem Spectrum.trace_le {T : Matrix ι ι ℝ} {z} (h : Spectrum T z) {m : ℕ} {r : ℝ} (hr : ∀ i, ‖z i ^ m‖ ≤ r) :
    (T ^ m).trace ≤ Fintype.card ι * r := by
  grw [← Complex.ofReal_re (Matrix.trace _), Complex.re_le_norm, ← h.trace, ← nsmul_eq_mul, ← Fin.sum_const]
  --> ⊢ ‖∑ i, z i ^ m‖ ≤ ∑ _i, r
  exact norm_sum_le_of_le _ fun i _ => hr i

end Kagome

end

section -- Algebra.Eigenbasis


/-! The spectral theorem for real symmetric matrices, and the inequalities of Rayleigh and Temple. -/

namespace Kagome

open Matrix Finset

variable {ι : Type} [Fintype ι] [DecidableEq ι] {K U : Matrix ι ι ℝ} {μ : ι → ℝ} {i j : ι} {ν : ℝ}

/-- The rows of `U` are an orthonormal basis of eigenvectors. -/
structure Eigenbasis (K U : Matrix ι ι ℝ) (μ : ι → ℝ) : Prop where
  orth : Uᵀ * U = 1
  eigen : ∀ i, K *ᵥ U i = μ i • U i

/-- The spectral theorem: a symmetric triangular matrix is diagonal. -/
theorem exists_eigenbasis (hK : Kᵀ = K) : ∃ U μ, Eigenbasis K U μ := by
  obtain ⟨U, -, hU, h⟩ := (deflates_real hK).triangular
  --> U : Matrix ι (Fin (Fintype.card ι)) ℝ;  hU : U * Uᴴ = 1;  h : (Uᴴ * K * U).BlockTriangular id
  have hd : (Uᴴ * K * U).IsDiag := fun i j hij => hij.lt_or_gt.elim
    (fun hij => (congrFun₂ (isHermitian_conjTranspose_mul_mul U hK) j i).trans (h hij)) (h ·)
  have e : K * U = U * diagonal (Uᴴ * K * U).diag := by
    rw [hd.diagonal_diag, ← Matrix.mul_assoc, ← Matrix.mul_assoc, hU, one_mul]
  exact ⟨Uᴴ.submatrix (Fintype.equivFin ι) id, (Uᴴ * K * U).diag ∘ Fintype.equivFin ι,
    (submatrix_mul_equiv U Uᴴ id _ id).trans hU,
    fun i => funext fun j => (congrFun₂ e j _).trans ((mul_diagonal ..).trans (mul_comm ..))⟩

namespace Eigenbasis

variable (h : Eigenbasis K U μ)

include h

theorem row_dot (i j : ι) : U i ⬝ᵥ U j = if i = j then 1 else 0 :=
  congrFun₂ (show U * Uᵀ = 1 from mul_eq_one_comm.1 h.orth) i j

theorem row_ne (i : ι) : U i ≠ 0 := fun e => by simpa [e] using h.row_dot i i

theorem pow (m : ℕ) : Eigenbasis (K ^ m) U fun i => μ i ^ m := ⟨h.orth, fun i => pow_mulVec (h.eigen i) m⟩

theorem eq_conj : K = Uᵀ * diagonal μ * U := by
  have e : Uᵀ * diagonal μ = K * Uᵀ := Matrix.ext fun i j => by
    --> i j : ι  ⊢ (Uᵀ * diagonal μ) i j = (K * Uᵀ) i j
    rw [mul_diagonal, mul_comm]
    --> ⊢ μ j * Uᵀ i j = (K * Uᵀ) i j
    exact (congrFun (h.eigen j) i).symm
  rw [e, mul_assoc, h.orth, mul_one]

theorem trace_eq : K.trace = ∑ i, μ i := by
  rw [h.eq_conj, trace_mul_cycle, mul_eq_one_comm.1 h.orth, one_mul, trace_diagonal]

theorem coord (x : ι → ℝ) (i : ι) : U i ⬝ᵥ K *ᵥ x = μ i * (U i ⬝ᵥ x) := by
  change (U *ᵥ K *ᵥ x) i = μ i * (U *ᵥ x) i
  rw [h.eq_conj, mulVec_mulVec, ← mul_assoc, ← mul_assoc, mul_eq_one_comm.1 h.orth, one_mul, ← mulVec_mulVec,
    mulVec_diagonal]

theorem dot_eq (x y : ι → ℝ) : x ⬝ᵥ y = ∑ i, U i ⬝ᵥ x * U i ⬝ᵥ y := (dot_iso h.orth x y).symm

theorem exists_eq {x : ι → ℝ} (x0 : x ≠ 0) (e : K *ᵥ x = ν • x) : ∃ i, μ i = ν := by
  obtain ⟨i, -, hi⟩ := exists_ne_zero_of_sum_ne_zero ((h.dot_eq x x).symm.trans_ne (nsq_pos x0).ne')
  --> i : ι;  hi : U i ⬝ᵥ x * U i ⬝ᵥ x ≠ 0
  exact ⟨i, mul_right_cancel₀ (left_ne_zero_of_mul hi) (by rw [← h.coord, e, dotProduct_smul, smul_eq_mul])⟩

/-- A quadratic that is nonnegative on the spectrum of `x` has a nonnegative mean. -/
theorem mean_nonneg (x : ι → ℝ) (a b c : ℝ) (hμ : ∀ i, U i ⬝ᵥ x ≠ 0 → 0 ≤ a + b * μ i + c * μ i ^ 2) :
    0 ≤ a * nsq x + b * (x ⬝ᵥ K *ᵥ x) + c * nsq (K *ᵥ x) := by
  rw [nsq, nsq, h.dot_eq x, h.dot_eq x, h.dot_eq (K *ᵥ x)]
  --> ⊢ 0 ≤ a * ∑ i, U i ⬝ᵥ x * U i ⬝ᵥ x + b * ∑ i, U i ⬝ᵥ x * U i ⬝ᵥ K *ᵥ x + c * ∑ i, U i ⬝ᵥ K *ᵥ x * U i ⬝ᵥ K *ᵥ x
  simp only [h.coord, mul_sum, ← sum_add_distrib]
  --> ⊢ 0 ≤ ∑ x_1, (a * (U x_1 ⬝ᵥ x * U x_1 ⬝ᵥ x) + b * (U x_1 ⬝ᵥ x * (μ x_1 * U x_1 ⬝ᵥ x)) + c * (μ x_1 * U x_1 ⬝ᵥ x * (μ x_1 * U x_1 ⬝ᵥ x)))
  refine sum_nonneg fun i _ => ?_
  --> i : ι;  x✝ : i ∈ univ
  --> ⊢ 0 ≤ a * (U i ⬝ᵥ x * U i ⬝ᵥ x) + b * (U i ⬝ᵥ x * (μ i * U i ⬝ᵥ x)) + c * (μ i * U i ⬝ᵥ x * (μ i * U i ⬝ᵥ x))
  by_cases e : U i ⬝ᵥ x = 0
  --> e : U i ⬝ᵥ x = 0
  · simp [e]
  --> e : ¬U i ⬝ᵥ x = 0
  · linarith [mul_nonneg (hμ i e) (sq_nonneg (U i ⬝ᵥ x))]

/-- `K` stretches `x` by at most the largest eigenvalue that occurs in `x`. -/
theorem len_le {x : ι → ℝ} (h0 : 0 ≤ ν) (hμ : ∀ i, U i ⬝ᵥ x ≠ 0 → |μ i| ≤ ν) : len (K *ᵥ x) ≤ ν * len x := by
  have := h.mean_nonneg x (ν ^ 2) 0 (-1) fun i hi => by
    --> i : ι;  hi : U i ⬝ᵥ x ≠ 0  ⊢ 0 ≤ ν ^ 2 + 0 * μ i + -1 * μ i ^ 2
    linarith [pow_le_pow_left₀ (abs_nonneg _) (hμ i hi) 2, sq_abs (μ i)]
  --> this : 0 ≤ ν ^ 2 * nsq x + 0 * x ⬝ᵥ K *ᵥ x + -1 * nsq (K *ᵥ x)
  exact len_le_mul h0 (by linarith)

/-- A Rayleigh quotient is at most the top eigenvalue. -/
theorem rayleigh (hj : ∀ i, μ i ≤ μ j) (x : ι → ℝ) : x ⬝ᵥ K *ᵥ x ≤ μ j * nsq x := by
  linarith [h.mean_nonneg x (μ j) (-1) 0 fun i _ => by linarith [hj i]]

/-- Temple's inequality `⟨x, (K - μ j)(K - ν) x⟩ ≥ 0`, as no eigenvalue is strictly between `ν` and `μ j`. -/
theorem temple (hj : ∀ i, μ i ≤ μ j) (hν : ∀ i ≠ j, μ i ≤ ν) (x : ι → ℝ) :
    μ j * (x ⬝ᵥ K *ᵥ x - ν * nsq x) ≤ nsq (K *ᵥ x) - ν * (x ⬝ᵥ K *ᵥ x) := by
  have := h.mean_nonneg x (μ j * ν) (-μ j - ν) 1 fun i _ => by
    --> i : ι;  x✝ : U i ⬝ᵥ x ≠ 0  ⊢ 0 ≤ μ j * ν + (-μ j - ν) * μ i + 1 * μ i ^ 2
    obtain rfl | hi := eq_or_ne i j
    --> hj : ∀ (i_1 : ι), μ i_1 ≤ μ i;  hν : ∀ (i_1 : ι), i_1 ≠ i → μ i_1 ≤ ν
    --> ⊢ 0 ≤ μ i * ν + (-μ i - ν) * μ i + 1 * μ i ^ 2
    · linarith
    --> hi : i ≠ j
    · linarith [mul_nonneg (sub_nonneg.2 (hj i)) (sub_nonneg.2 (hν i hi))]
  --> this : 0 ≤ μ j * ν * nsq x + (-μ j - ν) * x ⬝ᵥ K *ᵥ x + 1 * nsq (K *ᵥ x)
  linarith

/-- If `K ≤ ν` on a hyperplane, then only one eigenvalue exceeds `ν`, as the plane of two eigenvectors meets it. -/
theorem le_or_le (hij : i ≠ j) (f : ι → ℝ)
    (hf : ∀ (a b : ℝ) x, x = a • U i + b • U j → f ⬝ᵥ x = 0 → x ⬝ᵥ K *ᵥ x ≤ ν * nsq x) : μ i ≤ ν ∨ μ j ≤ ν := by
  obtain ⟨a, b, h1, h2⟩ : ∃ a b : ℝ, 0 < a ^ 2 + b ^ 2 ∧ f ⬝ᵥ (a • U i + b • U j) = 0 := by
    by_cases e : f ⬝ᵥ U i = 0
    --> e : f ⬝ᵥ U i = 0
    · exact ⟨1, 0, by simp [e]⟩
    --> e : ¬f ⬝ᵥ U i = 0
    · exact ⟨-(f ⬝ᵥ U j), f ⬝ᵥ U i, by positivity, by simp [mul_comm]⟩
  have e := hf a b _ rfl h2
  --> e : (a • U i + b • U j) ⬝ᵥ K *ᵥ (a • U i + b • U j) ≤ ν * nsq (a • U i + b • U j)
  simp only [nsq, mulVec_add, mulVec_smul, h.eigen, dotProduct_add, add_dotProduct, dotProduct_smul,
    smul_dotProduct, h.row_dot, hij, hij.symm, if_true, if_false, smul_eq_mul] at e
  --> e : a * (μ i * (a * 1 + b * 0)) + b * (μ j * (a * 0 + b * 1)) ≤ ν * (a * (a * 1 + b * 0) + b * (a * 0 + b * 1))
  refine min_le_iff.1 (le_of_mul_le_mul_right ?_ h1)
  --> ⊢ min (μ i) (μ j) * (a ^ 2 + b ^ 2) ≤ ν * (a ^ 2 + b ^ 2)
  linear_combination e + a ^ 2 * min_le_left (μ i) (μ j) + b ^ 2 * min_le_right (μ i) (μ j)

end Eigenbasis

/-- The squared singular values of `E`, of which `μ j` is the largest. -/
theorem exists_singular [Nonempty ι] {P : Type} [Fintype P] (E : Matrix P ι ℝ) :
    ∃ U μ j, Eigenbasis (Eᵀ * E) U μ ∧ (∀ i, 0 ≤ μ i) ∧ ∀ i, μ i ≤ μ j := by
  obtain ⟨U, μ, h⟩ := exists_eigenbasis (K := Eᵀ * E) (transpose_mul ..)
  --> U : Matrix ι ι ℝ;  μ : ι → ℝ;  h : Eigenbasis (Eᵀ * E) U μ
  obtain ⟨j, hj⟩ := Finite.exists_max μ
  --> j : ι;  hj : ∀ (x : ι), μ x ≤ μ j
  refine ⟨U, μ, j, h, fun i => (nsq_nonneg (E *ᵥ U i)).trans_eq ?_, hj⟩
  --> i : ι  ⊢ nsq (E *ᵥ U i) = μ i
  rw [← quad_gram, h.eigen, dotProduct_smul, h.row_dot, if_pos rfl, smul_eq_mul, mul_one]

end Kagome

end

section -- Zigzag.Scale



/-! Operator and Hilbert–Schmidt norms with the weights `rᵐ`, `rⁿ`, where `r = |c|^½`. -/

namespace Kagome.Corner

noncomputable section

open Matrix Finset
open scoped Matrix.Norms.Frobenius NNReal

/-- The eigenvalues of the corner, and the indicator of the states other than the vacuum. -/
class Scale (P : Type) where
  (c r off : P → ℝ)
  r_pos : ∀ i, 0 < r i
  r_le : ∀ i, r i ≤ 1
  abs_c : ∀ i, |c i| = r i ^ 2
  off_eq : ∀ i, off i = 1 ∨ off i = 0 ∧ r i = 1

open Scale

instance Scale.prod {H V : Type} [Scale V] : Scale (H × V) :=
  ⟨fun p => c p.2, fun p => r p.2, fun p => off p.2, fun p => r_pos p.2, fun p => r_le p.2,
    fun p => abs_c p.2, fun p => off_eq p.2⟩

variable {H P Q N : Type} [Fintype H] [Fintype P] [Fintype Q] [Fintype N] [DecidableEq P] [DecidableEq Q]
  [DecidableEq N] {X X' : Matrix P Q ℝ} {Y : Matrix Q N ℝ} {a b d : ℝ} {m n k m' n' k' i j : ℤ} {p q : Bool}

/-- `|x| ≤ a`, in the form that `linarith` reads. -/
abbrev Abs (x a : ℝ) : Prop := -a ≤ x ∧ x ≤ a

theorem le_sq_sqrt {b : ℝ≥0} (h : a ≤ b) : a ≤ NNReal.sqrt b ^ 2 := h.trans (NNReal.sq_sqrt b).ge

/-! ### Without weights -/

/-- The Hilbert–Schmidt inner product. -/
def dot (X Y : Matrix P Q ℝ) : ℝ := ∑ i, ∑ j, X i j * Y i j

theorem dot_comm (X Y : Matrix P Q ℝ) : dot X Y = dot Y X := by simp only [dot, mul_comm]

theorem dot_tr (X : Matrix P Q ℝ) (Y : Matrix Q P ℝ) : dot Xᵀ Y = dot X Yᵀ := sum_comm

theorem dot_add (X Y Z : Matrix P Q ℝ) : dot X (Y + Z) = dot X Y + dot X Z := by
  simp [dot, mul_add, sum_add_distrib]

theorem add_dot (X Y Z : Matrix P Q ℝ) : dot (Y + Z) X = dot Y X + dot Z X := by
  simp [dot, add_mul, sum_add_distrib]

theorem dot_sub (X Y Z : Matrix P Q ℝ) : dot X (Y - Z) = dot X Y - dot X Z := by simp [dot, mul_sub]

theorem sub_dot (X Y Z : Matrix P Q ℝ) : dot (Y - Z) X = dot Y X - dot Z X := by simp [dot, sub_mul]

theorem dot_trace (X Y : Matrix P Q ℝ) : dot X Y = (X * Yᵀ).trace := rfl

theorem dot_left (L : Matrix P Q ℝ) (X : Matrix Q N ℝ) (Y) : dot (L * X) Y = dot X (Lᵀ * Y) := by
  rw [dot_trace, dot_trace, transpose_mul, transpose_transpose, Matrix.mul_assoc, trace_mul_comm,
    Matrix.mul_assoc]

theorem dot_right (L : Matrix Q N ℝ) (X : Matrix P Q ℝ) (Y) : dot (X * L) Y = dot X (Y * Lᵀ) := by
  simp [dot_trace, Matrix.mul_assoc]

theorem dot_flip (A : Matrix P Q ℝ) (B : Matrix Q N ℝ) (C : Matrix P H ℝ) (D : Matrix H N ℝ) :
    dot (A * B) (C * D) = dot (Cᵀ * A) (D * Bᵀ) := by
  simpa [dot_trace, Matrix.mul_assoc] using trace_mul_comm (A * B * Dᵀ) Cᵀ

/-- `Tr X³`, if `X` is symmetric. -/
def cube (X : Matrix P P ℝ) : ℝ := dot (X * X) X

theorem cube_eq (X Y Z : Matrix P P ℝ) (h : Xᵀ = X ∧ Yᵀ = Y ∧ Z = X - Y) : cube X = cube Y + 3 * dot (Y * X) Z + cube Z := by
  simp only [cube, dot_trace, transpose_sub, h, mul_sub, sub_mul, trace_sub]
  --> ⊢ (X * X * X).trace = (Y * Y * Y).trace + (3 * (Y * X * X).trace - 3 * (Y * X * Y).trace) + ((X * X * X).trace - (Y * X * X).trace - ((X * Y * X).trace - (Y * Y * X).trace) - ((X * X * Y).trace - (Y * X * Y).trace - ((X * Y * Y).trace - (Y * Y * Y).trace)))
  linarith [trace_mul_cycle X X Y, trace_mul_cycle X Y X, trace_mul_cycle Y X Y, trace_mul_cycle Y Y X]

theorem dot_flat (X Y : Matrix P Q ℝ) : flat X ⬝ᵥ flat Y = dot X Y := flat_dot X Y

theorem dot_self (X : Matrix P Q ℝ) : dot X X = ‖X‖ ^ 2 := by simp only [dot, ← sq, frob_sq]

theorem dot_nonneg (X : Matrix P Q ℝ) : 0 ≤ dot X X := dot_self X ▸ sq_nonneg _

theorem len_flat (X : Matrix P Q ℝ) : len (flat X) ≤ ‖X‖ := len_le (norm_nonneg X) (by rw [nsq_flat, frob_sq, hsq])

theorem abs_dot (X Y : Matrix P Q ℝ) : |dot X Y| ≤ ‖X‖ * ‖Y‖ :=
  dot_flat X Y ▸ Kagome.abs_dot (len_flat X) (len_flat Y)

/-- The eigenvalues of `XᵀX` are bounded by the norm of any similar matrix. -/
theorem opLe_of_similar {D D' : Matrix Q Q ℝ} (hD : D' * D = 1) (ha : 0 ≤ a)
    (h : OpLe (D * (Xᵀ * X) * D') (a ^ 2)) : OpLe X a := by
  obtain ⟨U, μ, hμ⟩ := exists_eigenbasis (K := Xᵀ * X) (transpose_mul ..)
  --> U : Matrix Q Q ℝ;  μ : Q → ℝ;  hμ : Eigenbasis (Xᵀ * X) U μ
  have inv (x : Q → ℝ) : D' *ᵥ D *ᵥ x = x := by rw [mulVec_mulVec, hD, one_mulVec]
  have key (i : Q) : |μ i| ≤ a ^ 2 := abs_le_of_smul (by rw [← mulVec_mulVec, inv, ← mulVec_mulVec, hμ.eigen, mulVec_smul])
    (fun e => hμ.row_ne i (by rw [← inv (U i), e, mulVec_zero])) (h.len (D *ᵥ U i))
  exact .of_gram ha ⟨h.1, fun x => nsq_le_mul (hμ.len_le h.1 fun i _ => key i)⟩

/-! ### Weights -/

variable [Scale P] [Scale Q] [Scale N]

theorem r_ne (i : P) : r i ≠ 0 := (r_pos i).ne'

theorem abs_r (i : P) : |r i| = r i := abs_of_pos (r_pos i)

theorem c_ne (i : P) : c i ≠ 0 := abs_ne_zero.1 (abs_c i ▸ pow_ne_zero _ (r_ne i))

variable (P) in
/-- The power `Cⁿ`. -/
def C (n : ℤ) : Matrix P P ℝ := diagonal fun i => c i ^ n

variable (P) in
/-- The projection that removes the vacuum. -/
abbrev Off : Matrix P P ℝ := diagonal off

theorem C_zero : C P 0 = 1 := by simp [C]

theorem C_tr (n : ℤ) : (C P n)ᵀ = C P n := diagonal_transpose _

theorem C_C (m n : ℤ) : C P m * C P n = C P (m + n) := by simp [C, zpow_add₀, c_ne]

theorem C_C_mul (m n : ℤ) (X : Matrix P Q ℝ) : C P m * (C P n * X) = C P (m + n) * X := by
  rw [← Matrix.mul_assoc, C_C]

theorem C_Off (m : ℤ) : C P m * Off P = Off P * C P m := commute_diagonal ..

def wt (m n : ℤ) (X : Matrix P Q ℝ) : Matrix P Q ℝ := of fun i j => r i ^ m * X i j * r j ^ n

theorem wt_zero (X : Matrix P Q ℝ) : wt 0 0 X = X := by ext; /-> i✝ : P;  j✝ : Q  ⊢ wt 0 0 X i✝ j✝ = X i✝ j✝ -/ simp [wt]

theorem wt_add : wt m n (X + X') = wt m n X + wt m n X' := by ext; /-> i✝ : P;  j✝ : Q  ⊢ wt m n (X + X') i✝ j✝ = (wt m n X + wt m n X') i✝ j✝ -/ simp [wt, mul_add, add_mul]

theorem wt_sub : wt m n (X - X') = wt m n X - wt m n X' := by ext; /-> i✝ : P;  j✝ : Q  ⊢ wt m n (X - X') i✝ j✝ = (wt m n X - wt m n X') i✝ j✝ -/ simp [wt, mul_sub, sub_mul]

theorem wt_tr : wt n m Xᵀ = (wt m n X)ᵀ := by ext; simp [wt]; /-> i✝ : Q;  j✝ : P  ⊢ r i✝ ^ n * X j✝ i✝ * r j✝ ^ m = r j✝ ^ m * X j✝ i✝ * r i✝ ^ n -/ ring

theorem wt_mul (k : ℤ) : wt m n (X * Y) = wt m k X * wt (-k) n Y := by
  ext
  --> i✝ : P;  j✝ : N  ⊢ wt m n (X * Y) i✝ j✝ = (wt m k X * wt (-k) n Y) i✝ j✝
  simp only [wt, of_apply, Matrix.mul_apply, mul_sum, sum_mul, _root_.zpow_neg]
  --> ⊢ ∑ i, r i✝ ^ m * (X i✝ i * Y i j✝) * r j✝ ^ n = ∑ j, r i✝ ^ m * X i✝ j * r j ^ k * ((r j ^ k)⁻¹ * Y j j✝ * r j✝ ^ n)
  exact sum_congr rfl fun _ _ => by field_simp [zpow_ne_zero, r_ne]

theorem zpow_mid (e : m + m' = i + i) (x : P) : r x ^ m' = r x ^ i * r x ^ i / r x ^ m := by
  rw [← zpow_add₀ (r_ne x), ← e, ← zpow_sub₀ (r_ne x), add_sub_cancel_left]

theorem dot_wt (e : m + m' = i + i ∧ n + n' = j + j) : dot (wt m n X) (wt m' n' X') = dot (wt i j X) (wt i j X') := by
  simp only [dot, wt, of_apply, zpow_mid e.1, zpow_mid e.2]
  --> ⊢ ∑ x, ∑ j_1, r x ^ m * X x j_1 * r j_1 ^ n * (r x ^ i * r x ^ i / r x ^ m * X' x j_1 * (r j_1 ^ j * r j_1 ^ j / r j_1 ^ n)) = ∑ i_1, ∑ j_1, r i_1 ^ i * X i_1 j_1 * r j_1 ^ j * (r i_1 ^ i * X' i_1 j_1 * r j_1 ^ j)
  congr! 2; /-> x✝¹ : P;  a✝¹ : x✝¹ ∈ univ;  x✝ : Q;  a✝ : x✝ ∈ univ  ⊢ r x✝¹ ^ m * X x✝¹ x✝ * r x✝ ^ n * (r x✝¹ ^ i * r x✝¹ ^ i / r x✝¹ ^ m * X' x✝¹ x✝ * (r x✝ ^ j * r x✝ ^ j / r x✝ ^ n)) = r x✝¹ ^ i * X x✝¹ x✝ * r x✝ ^ j * (r x✝¹ ^ i * X' x✝¹ x✝ * r x✝ ^ j) -/ field_simp [zpow_ne_zero, r_ne]

/-- A bound on the operator norm of `rᵐXrⁿ`, and if `p` on its Hilbert–Schmidt norm. -/
structure Le (p : Bool) (m n : ℤ) (X : Matrix P Q ℝ) (a : ℝ) : Prop where
  op : OpLe (wt m n X) a
  hs : p → ‖wt m n X‖ ≤ a

abbrev Op (m n : ℤ) (X : Matrix P Q ℝ) := Le false m n X

abbrev Hs (m n : ℤ) (X : Matrix P Q ℝ) := Le true m n X

theorem op_of (h : OpLe (wt m n X) a) : Op m n X a := ⟨h, nofun⟩

theorem hs_of (h : ‖wt m n X‖ ≤ a) : Hs m n X a := ⟨opLe_of_norm h, fun _ => h⟩

theorem hs_pair {a : ℝ≥0} (h : dot (wt m n X) (wt m n X) ≤ a ^ 2) : Hs m n X a :=
  hs_of (le_of_sq_le_sq ((dot_self _).ge.trans h) a.2)

theorem hs_dot {a : ℝ≥0} (h : dot X X ≤ a ^ 2) : Hs 0 0 X a := hs_pair (by rwa [wt_zero])

theorem op_one : Op 0 0 (1 : Matrix P P ℝ) 1 := op_of (by rw [wt_zero]; /-> ⊢ OpLe 1 1 -/ exact opLe_diagonal zero_le_one fun _ => abs_one.le)

theorem norm_wt (m n : ℤ) (X : Matrix P Q ℝ) :
    ‖wt m n X‖ ^ 2 = ∑ i, ∑ j, |c i| ^ m * |c j| ^ n * X i j ^ 2 := by
  simp only [frob_sq, wt, of_apply, abs_c, sq (r _), mul_zpow]
  --> ⊢ ∑ i, ∑ j, (r i ^ m * X i j * r j ^ n) ^ 2 = ∑ x, ∑ x_1, r x ^ m * r x ^ m * (r x_1 ^ n * r x_1 ^ n) * X x x_1 ^ 2
  congr! 2; /-> x✝¹ : P;  a✝¹ : x✝¹ ∈ univ;  x✝ : Q;  a✝ : x✝ ∈ univ  ⊢ (r x✝¹ ^ m * X x✝¹ x✝ * r x✝ ^ n) ^ 2 = r x✝¹ ^ m * r x✝¹ ^ m * (r x✝ ^ n * r x✝ ^ n) * X x✝¹ x✝ ^ 2 -/ ring

namespace Le

protected theorem norm : Hs m n X ‖wt m n X‖ := hs_of le_rfl

theorem nonneg (h : Le p m n X a) : 0 ≤ a := h.1.1

theorem mono (h : Le p m n X a) (l : a ≤ b := by linarith) : Le p m n X b :=
  ⟨h.1.mono l, fun e => (h.2 e).trans l⟩

theorem cast (h : Le p m n X a) (e : X' = X) (l : a ≤ b := by linarith) : Le p m n X' b := e ▸ h.mono l

theorem opLe (h : Le p 0 0 X a) : OpLe X a := wt_zero X ▸ h.1

theorem sq_le (h : Hs m n X a) : hsq (wt m n X) ≤ a ^ 2 := by grw [hsq, ← frob_sq, h.2 rfl]

theorem hsq_le (h : Hs 0 0 X a) : hsq X ≤ a ^ 2 := wt_zero X ▸ h.sq_le

theorem toOp (h : Le p m n X a) : Op m n X a := op_of h.1

theorem T (h : Le p m n X a) : Le p n m Xᵀ a :=
  ⟨by rw [wt_tr]; exact h.1.transpose, by rw [wt_tr, frobenius_norm_transpose]; /-> ⊢ p = true → ‖wt m n X‖ ≤ a -/ exact h.2⟩

theorem add (h : Le p m n X a) (h' : Le p m n X' b) : Le p m n (X + X') (a + b) := by
  constructor <;> rw [wt_add]
  --> ⊢ OpLe (wt m n X + wt m n X') (a + b)
  exacts [h.1.add h'.1, fun e => norm_add_le_of_le (h.2 e) (h'.2 e)]

theorem mul' (h : Le p m k X a) (h' : Le q (-k) n Y b) : Le (p || q) m n (X * Y) (a * b) := by
  constructor <;> rw [wt_mul k]
  --> ⊢ OpLe (wt m k X * wt (-k) n Y) (a * b)
  · exact h.1.mul h'.1
  --> ⊢ (p || q) = true → ‖wt m k X * wt (-k) n Y‖ ≤ a * b
  refine fun e => (Bool.or_eq_true_iff.1 e).elim (fun e => ?_) fun e => norm_op_mul h.1 (h'.2 e)
  --> e✝ : (p || q) = true;  e : p = true
  rw [← frobenius_norm_transpose, transpose_mul, ← wt_tr, ← wt_tr, mul_comm]
  --> ⊢ ‖wt n (-k) Yᵀ * wt k m Xᵀ‖ ≤ b * a
  exact norm_op_mul h'.T.1 (h.T.2 e)

theorem scale (h : Le p m n X a) {u : P → ℝ} (hu : ∀ i, r i ^ m' * |u i| ≤ r i ^ m) :
    Le p m' n (diagonal u * X) a := by
  refine ((op_of (n := -m) (a := 1) ?_).mul' ((neg_neg m).symm ▸ h)).mono
  --> ⊢ OpLe (wt m' (-m) (diagonal u)) 1
  convert opLe_diagonal (d := fun i => r i ^ m' * u i / r i ^ m) zero_le_one fun i => ?_
  --> ⊢ wt m' (-m) (diagonal u) = diagonal fun i => r i ^ m' * u i / r i ^ m
  · ext i j; /-> i j : P  ⊢ wt m' (-m) (diagonal u) i j = diagonal (fun i => r i ^ m' * u i / r i ^ m) i j -/ by_cases e : i = j <;> simp [wt, e, div_eq_mul_inv]
  --> i : P  ⊢ |r i ^ m' * u i / r i ^ m| ≤ 1
  · simpa [abs_div, abs_r, div_le_one (zpow_pos (r_pos i) m)] using hu i

/-- Multiplies by `Cᵏ` on the left, as `cr` does on the right. Any higher weight will do too, since `r ≤ 1`. -/
theorem cl (h : Le p m n X a) (k : ℤ) (m' := m - 2 * k) (l : m ≤ m' + 2 * k := by decide) :
    Le p m' n (C P k * X) a := h.scale fun i => by
  --> ⊢ r i ^ m' * |c i ^ k| ≤ r i ^ m
  rw [abs_zpow, abs_c, ← zpow_natCast, ← _root_.zpow_mul, ← zpow_add₀ (r_ne i)]
  --> ⊢ r i ^ (m' + ↑2 * k) ≤ r i ^ m
  exact zpow_le_zpow_right_of_le_one₀ (r_pos i) (r_le i) l

theorem cr (h : Le p m n X a) (k : ℤ) (n' := n - 2 * k) (l : n ≤ n' + 2 * k := by decide) :
    Le p m n' (X * C Q k) a := (h.T.cl k n' l).T.cast (by simp [C_tr])

theorem up (h : Le p m n X a) (m' n' : ℤ) (l : m ≤ m' ∧ n ≤ n' := by decide) : Le p m' n' X a :=
  ((h.cl 0 m' (by omega)).cr 0 n' (by omega)).cast (by simp [C_zero])

theorem mul (h : Le p m k X a) (h' : Le q k' n Y b) (l : k' ≤ -k := by decide) :
    Le (p || q) m n (X * Y) (a * b) := h.mul' (h'.up _ _ ⟨l, le_rfl⟩)

theorem sub (h : Le p m n X a) (h' : Le p m n X' b) : Le p m n (X - X') (a + b) :=
  (h.add (h'.scale (u := -1) (by simp))).cast (by ext; /-> i✝ : P;  j✝ : Q  ⊢ (X - X') i✝ j✝ = (X + diagonal (-1) * X') i✝ j✝ -/ simp [sub_eq_add_neg])

theorem pair (h : Hs m n X a) (h' : Hs m' n' X' b) (i j : ℤ := -1) (e : m + m' = i + i ∧ n + n' = j + j := by decide) :
    Abs (dot (wt i j X) (wt i j X')) (a * b) := abs_le.1 <| by
  --> ⊢ |dot (wt i j X) (wt i j X')| ≤ a * b
  have := h.nonneg
  --> this : 0 ≤ a
  grw [← dot_wt e, abs_dot, h.2 rfl, h'.2 rfl]

theorem dot (h : Hs m n X a) (h' : Hs m' n' X' b) (l : m' ≤ -m ∧ n' ≤ -n := by decide) : Abs (dot X X') (a * b) := by
  simpa only [wt_zero] using h.pair (h'.up _ _ l) 0 0 (by omega)

/-- Interpolation. -/
theorem mid (h : Le p m n X a) (h' : Le p m' n' X b) (i j : ℤ) (d0 : 0 ≤ d) (hd : a * b ≤ d ^ 2)
    (e : m + m' = i + i ∧ n + n' = j + j := by decide) : Le p i j X d := by
  cases p; swap
  --> h : Le true m n X a;  h' : Le true m' n' X b  ⊢ Le true i j X d
  · exact hs_pair (a := ⟨d, d0⟩) ((pair h h' i j e).2.trans hd)
  --> h : Le false m n X a;  h' : Le false m' n' X b  ⊢ Le false i j X d
  refine op_of (opLe_of_similar (D := diagonal fun x => r x ^ n / r x ^ j)
    (D' := diagonal fun x => r x ^ j / r x ^ n) (by simp [zpow_ne_zero, r_ne]) d0 ?_)
  --> ⊢ OpLe ((diagonal fun x => r x ^ n / r x ^ j) * ((wt i j X)ᵀ * wt i j X) * diagonal fun x => r x ^ j / r x ^ n) (d ^ 2)
  convert (h.1.transpose.mul h'.1).mono hd using 1
  --> ⊢ … = (wt m n X)ᵀ * wt m' n' X
  ext
  --> i✝ j✝ : Q  ⊢ … i✝ j✝ = ((wt m n X)ᵀ * wt m' n' X) i✝ j✝
  simp only [mul_diagonal, diagonal_mul]
  --> ⊢ r i✝ ^ n / r i✝ ^ j * ((wt i j X)ᵀ * wt i j X) i✝ j✝ * (r j✝ ^ j / r j✝ ^ n) = ((wt m n X)ᵀ * wt m' n' X) i✝ j✝
  simp only [Matrix.mul_apply, transpose_apply, wt, of_apply, mul_sum, sum_mul, zpow_mid e.1, zpow_mid e.2]
  --> ⊢ ∑ i_1, r i✝ ^ n / r i✝ ^ j * (r i_1 ^ i * X i_1 i✝ * r i✝ ^ j * (r i_1 ^ i * X i_1 j✝ * r j✝ ^ j)) * (r j✝ ^ j / r j✝ ^ n) = ∑ j_1, r j_1 ^ m * X j_1 i✝ * r i✝ ^ n * (r j_1 ^ i * r j_1 ^ i / r j_1 ^ m * X j_1 j✝ * (r j✝ ^ j * r j✝ ^ j / r j✝ ^ n))
  exact sum_congr rfl fun _ _ => by field_simp [zpow_ne_zero, r_ne]

/-- Interpolation, if a part `X'` of `X` is too large at one end. -/
theorem mid' {a b d : ℝ≥0} (h : Hs m n (X - X') a) (h' : Hs m' n' (X + X') b) (l : Hs i j X' d)
    (e : m + m' = i + i ∧ n + n' = j + j := by decide) : Hs i j X (NNReal.sqrt (a * b + d ^ 2)) := by
  have := h.pair h' i j e
  --> this : Abs (Corner.dot (wt i j (X - X')) (wt i j (X + X'))) (↑a * ↑b)
  rw [wt_sub, wt_add, sub_dot, dot_add, dot_add, dot_comm (wt i j X')] at this
  --> this : Abs (Corner.dot (wt i j X) (wt i j X) + Corner.dot (wt i j X) (wt i j X') - (Corner.dot (wt i j X) (wt i j X') + Corner.dot (wt i j X') (wt i j X'))) (↑a * ↑b)
  exact hs_pair (le_sq_sqrt (by linarith [l.pair l i j ⟨rfl, rfl⟩]))

theorem root (h : Op m m (X * Xᵀ) a) (l : 0 ≤ b ∧ a ≤ b ^ 2) : Op m 0 X b :=
  op_of (opLe_of_similar (X := (wt m 0 X)ᵀ) (one_mul 1) l.1
    (by simpa [wt_mul 0, wt_tr] using (h.mono l.2).1)).transpose

theorem of_sum [DecidableEq H] [Scale H] {Y : Matrix H N ℝ} (h : Hs m n X a) (b0 : 0 ≤ b)
    (l : ∑ i, ∑ j, |c i| ^ m' * |c j| ^ n' * Y i j ^ 2 ≤ b ^ 2 * ∑ i, ∑ j, |c i| ^ m * |c j| ^ n * X i j ^ 2) :
    Hs m' n' Y (b * a) :=
  hs_of (le_of_sq_le_sq (by grw [norm_wt, l, ← norm_wt, h.2 rfl, mul_pow]) (mul_nonneg b0 h.nonneg))

theorem smul (h : Hs m n X a) (b0 : 0 ≤ b) : Hs m n (b • X) (b * a) :=
  h.of_sum b0 (by simp [mul_sum, mul_pow, mul_left_comm (b ^ 2)])

theorem hadamard (h : Hs m n X a) {u : Matrix P Q ℝ} (k : ℤ) (hu : ∀ i j, u i j ^ 2 ≤ (|c j| / |c i|) ^ k) :
    Hs (m + k) (n - k) (u ⊙ X) a := Le.mono <| h.of_sum zero_le_one <| by
  --> ⊢ ∑ i, ∑ j, |c i| ^ (m + k) * |c j| ^ (n - k) * (u ⊙ X) i j ^ 2 ≤ 1 ^ 2 * ∑ i, ∑ j, |c i| ^ m * |c j| ^ n * X i j ^ 2
  rw [one_pow, one_mul]
  --> ⊢ ∑ i, ∑ j, |c i| ^ (m + k) * |c j| ^ (n - k) * (u ⊙ X) i j ^ 2 ≤ ∑ i, ∑ j, |c i| ^ m * |c j| ^ n * X i j ^ 2
  refine sum_le_sum fun i _ => sum_le_sum fun j _ => ?_
  --> i : P;  x✝¹ : i ∈ univ;  j : Q;  x✝ : j ∈ univ
  --> ⊢ |c i| ^ (m + k) * |c j| ^ (n - k) * (u ⊙ X) i j ^ 2 ≤ |c i| ^ m * |c j| ^ n * X i j ^ 2
  have ⟨hi, hj⟩ := And.intro (abs_ne_zero.2 (c_ne i)) (abs_ne_zero.2 (c_ne j))
  --> hi : |c i| ≠ 0;  hj : |c j| ≠ 0
  grw [hadamard_apply, mul_pow, hu, div_zpow, zpow_add₀ hi, zpow_sub₀ hj]
  --> ⊢ |c i| ^ m * |c i| ^ k * (|c j| ^ n / |c j| ^ k) * (|c j| ^ k / |c i| ^ k * X i j ^ 2) ≤ |c i| ^ m * |c j| ^ n * X i j ^ 2
  exact le_of_eq (by field_simp)

theorem vac (h : Le p m n X a) (m' : ℤ) : Le p m' n (X - Off P * X) a :=
  (h.scale (u := 1 - off) fun i => by
    --> ⊢ r i ^ m' * |(1 - off) i| ≤ r i ^ m
    rcases off_eq i with e | e <;> simp [e, zpow_nonneg (r_pos i).le]).cast (by ext; /-> i✝ : P;  j✝ : Q  ⊢ (X - Off P * X) i✝ j✝ = (diagonal (1 - off) * X) i✝ j✝ -/ simp [sub_mul])

/-- The columns of the vacuum can be bounded with any weight. -/
theorem split (h : Le p m n (X * Off Q) a) (h' : Le p m n' X b) : Le p m n X (a + b) :=
  (h.add (h'.T.vac n).T).cast (by simp)

theorem mask (h : Le p m n X a) : Le p m n (X * Off Q) a :=
  (h.T.scale (u := off) fun i => by
    --> ⊢ r i ^ n * |off i| ≤ r i ^ n
    rcases off_eq i with e | e <;> simp [e]).T.cast (by simp)

theorem mulOff (h : Le p m k X a) (h1 : Op (-k) n (Y * Off N) b) (h2 : Le p m n' (X * Y) d) :
    Le p m n (X * Y) (a * b + d) := split ((p.or_false ▸ h.mul' h1).cast (Matrix.mul_assoc ..) le_rfl) h2

theorem offMul {X : Matrix Q P ℝ} (h : Le p k n Y a) (h1 : Op (-k) m (X * Off P) b) (h2 : Le p m' n (Xᵀ * Y) d) :
    Le p m n (Xᵀ * Y) (a * b + d) :=
  (h.T.mulOff h1 (h2.T.cast (transpose_mul Xᵀ Y).symm le_rfl)).T.cast (transpose_mul Yᵀ X).symm le_rfl

end Le

/-- The perturbation lemma for a channel on matrices. `ν` bounds the term of first order. `⟨y, x⟩` is replaced by the nearby
number `Z`, which the three channels share. -/
theorem channel {F : H → Matrix P P ℝ} {G : H → Matrix Q Q ℝ} {x y rx ry : Matrix P Q ℝ} {Z ν : ℝ}
    (h : Tame (kron (fun a => wt (-1) 1 (F a)) fun a => wt (-1) 1 (G a)) 0.35)
    (hx : ∑ a, F a * x * (G a)ᵀ = x + rx) (hy : ∑ a, (F a)ᵀ * y * G a = y + ry)
    (nx : Hs (-1) (-1) x 2) (ny : Hs 1 1 y 2) (na : Hs (-1) (-1) rx a) (nb : Hs 1 1 ry a) (hZ : 1 ≤ Z)
    (hν : Abs (dot y x - Z) (4 * ν) ∧ Abs (dot y rx) ν) (small : a ^ 2 + ν ^ 2 ≤ 1e-14) :
    ∃ ξ, Dominant (kron F G) ξ ∧
      Abs (ξ * Z - dot y rx - dot ry rx) (0.351 * a ^ 2 + ν * (40.2 * a + 4.1 * ν)) := by
  obtain ⟨hβ, hν⟩ := hν
  --> hβ : Abs (dot y x - Z) (4 * ν);  hν : Abs (dot y rx) ν
  have a0 := na.nonneg
  --> a0 : 0 ≤ a
  have ha : 0 ≤ a ∧ a ≤ 1e-6 := ⟨a0, by linarith [sq_nonneg (a - 1e-7), sq_nonneg ν]⟩
  have ν0 : 0 ≤ ν := by linarith
  have ν1 : ν ≤ 1e-7 := by linarith [sq_nonneg (ν - 1e-7), sq_nonneg a]
  have e1 {m n a} {X : Matrix P Q ℝ} (h : Hs m n X a) := (nsq_flat _).trans_le h.sq_le
  --> e1 : ∀ {m n : ℤ} {a : ℝ} {X : Matrix P Q ℝ}, Hs m n X a → nsq (flat (wt m n X)) ≤ a ^ 2
  have e2 (X Y : Matrix P Q ℝ) : flat (wt 1 1 X) ⬝ᵥ flat (wt (-1) (-1) Y) = dot X Y := by
    rw [dot_flat, dot_wt (i := 0) (j := 0) (by decide), wt_zero, wt_zero]
  have e3 {F : H → Matrix P P ℝ} {G : H → Matrix Q Q ℝ} {x rx} (m) (e : ∑ a, F a * x * (G a)ᵀ = x + rx) :
      kron (fun a => wt m (-m) (F a)) (fun a => wt m (-m) (G a)) *ᵥ flat (wt m m x)
        = flat (wt m m x) + flat (wt m m rx) := by
    change _ = flat (wt m m x + wt m m rx)
    --> ⊢ (kron (fun a => wt m (-m) (F a)) fun a => wt m (-m) (G a)) *ᵥ flat (wt m m x) = flat (wt m m x + wt m m rx)
    rw [kron_flat, ← wt_add, ← e]
    --> ⊢ flat (∑ a, wt m (-m) (F a) * wt m m x * (wt m (-m) (G a))ᵀ) = flat (wt m m (∑ a, F a * x * (G a)ᵀ))
    trans flat (∑ a, wt m m (F a * x * (G a)ᵀ))
    --> ⊢ flat (∑ a, wt m (-m) (F a) * wt m m x * (wt m (-m) (G a))ᵀ) = flat (∑ a, wt m m (F a * x * (G a)ᵀ))
    · congr! 2; /-> hx : ∑ a, F✝ a * x✝¹ * (G✝ a)ᵀ = x✝¹ + rx✝;  nx : Hs (-1) (-1) x✝¹ 2;  hβ : Abs (dot y x✝¹ - Z) (4 * ν);  x✝ : H;  a✝ : x✝ ∈ univ  ⊢ wt m (-m) (F x✝) * wt m m x * (wt m (-m) (G x✝))ᵀ = wt m m (F x✝ * x * (G x✝)ᵀ) -/ rw [wt_mul m, wt_mul (-m), neg_neg, wt_tr]
    --> ⊢ flat (∑ a, wt m m (F a * x * (G a)ᵀ)) = flat (wt m m (∑ a, F a * x * (G a)ᵀ))
    · ext; /-> hx : ∑ a, F✝ a * x✝¹ * (G✝ a)ᵀ = x✝¹ + rx✝;  nx : Hs (-1) (-1) x✝¹ 2;  hβ : Abs (dot y x✝¹ - Z) (4 * ν);  x✝ : P × Q  ⊢ flat (∑ a, wt m m (F a * x * (G a)ᵀ)) x✝ = flat (wt m m (∑ a, F a * x * (G a)ᵀ)) x✝ -/ simp only [flat, wt, Matrix.sum_apply, of_apply, mul_sum, sum_mul]
  have hd : 0.99 ≤ dot y x := by linarith
  obtain ⟨ξ, h1, h2⟩ := h _ _ _ _ a a (e3 (-1) hx)
    (by simpa only [wt_tr] using! e3 (G := fun a => (G a)ᵀ) 1 hy) ((e1 nx).trans (by norm_num))
    ((e1 ny).trans (by norm_num)) (by rwa [e2]) (e1 na) (e1 nb) ha ha
  --> ξ : ℝ;  h1 : Dominant (kron (fun a => wt (-1) 1 (F a)) fun a => wt (-1) 1 (G a)) ξ
  --> h2 : |ξ * flat (wt 1 1 y) ⬝ᵥ flat (wt (-1) (-1) x) - flat (wt 1 1 y) ⬝ᵥ flat (wt (-1) (-1) rx) - flat (wt 1 1 ry) ⬝ᵥ flat (wt (-1) (-1) rx)| ≤ 0.35 * a * a + 20 * |flat (wt 1 1 y) ⬝ᵥ flat (wt (-1) (-1) rx)| * (a + a)
  grw [e2, e2, e2, abs_le.2 hν] at h2
  --> h2 : |ξ * dot y x - dot y rx - dot ry rx| ≤ 0.35 * a * a + 20 * ν * (a + a)
  rw [abs_le] at h2
  --> h2 : -(0.35 * a * a + 20 * ν * (a + a)) ≤ ξ * dot y x - dot y rx - dot ry rx ∧ ξ * dot y x - dot y rx - dot ry rx ≤ 0.35 * a * a + 20 * ν * (a + a)
  have h3 : |ξ| * 0.99 ≤ 1.001 * ν + 1.35 * a ^ 2 := by
    grw [hd, le_abs_self (dot y x), ← abs_mul, abs_le]
    --> ⊢ -(1.001 * ν + 1.35 * a ^ 2) ≤ ξ * dot y x ∧ ξ * dot y x ≤ 1.001 * ν + 1.35 * a ^ 2
    linarith [nb.dot na, mul_le_mul_of_nonneg_left ha.2 ν0]
  have h4 : |ξ * (dot y x - Z)| ≤ (1.02 * ν + 2 * a ^ 2) * (4 * ν) := by
    grw [abs_mul, abs_le.2 hβ]; gcongr; /-> ⊢ |ξ| ≤ 1.02 * ν + 2 * a ^ 2 -/ linarith [sq_nonneg a]
  refine ⟨ξ, h1.gauge (fun p => r p.1 * r p.2) (by simp [r_ne]) fun p q => ?_, ?_⟩
  --> p q : P × Q
  --> ⊢ kron (fun a => wt (-1) 1 (F a)) (fun a => wt (-1) 1 (G a)) p q = kron F G p q * (r q.1 * r q.2) / (r p.1 * r p.2)
  · simp only [kron, wt, of_apply, sum_mul, sum_div]
    --> ⊢ ∑ a, r p.1 ^ (-1) * F a p.1 q.1 * r q.1 ^ 1 * (r p.2 ^ (-1) * G a p.2 q.2 * r q.2 ^ 1) = ∑ i, F i p.1 q.1 * G i p.2 q.2 * (r q.1 * r q.2) / (r p.1 * r p.2)
    congr! 1; simp; /-> x✝ : H;  a✝ : x✝ ∈ univ  ⊢ (r p.1)⁻¹ * F x✝ p.1 q.1 * r q.1 * ((r p.2)⁻¹ * G x✝ p.2 q.2 * r q.2) = F x✝ p.1 q.1 * G x✝ p.2 q.2 * (r q.1 * r q.2) / (r p.1 * r p.2) -/ ring
  --> ⊢ Abs (ξ * Z - dot y rx - dot ry rx) (0.351 * a ^ 2 + ν * (40.2 * a + 4.1 * ν))
  linarith [abs_le.1 h4, mul_nonneg ν0 ha.1, mul_le_mul_of_nonneg_left ν1 (sq_nonneg a), sq_nonneg a, sq_nonneg ν]

end

end Kagome.Corner

end

section -- Zigzag.Residuals


/-! The trial vectors of the channels `𝒯₀, 𝒯₁, 𝒯₂`, and their exact residuals. The notation is that of ZIGZAG.md, §2 and §3. -/

namespace Kagome.Corner

noncomputable section

open Matrix Finset Scale

/-- The tensors `W` and `A`. The corner `C` is in the instance `Scale V`. -/
structure Net (H V : Type) where
  w : H → H → H → ℝ
  A : H → Matrix V V ℝ
  w_symm : Symm3 w
  A_symm : ∀ a α β, A a α β = A a β α

namespace Net

attribute [scoped simp] Matrix.mul_add Matrix.add_mul Matrix.mul_sub Matrix.sub_mul Matrix.mul_assoc C_tr
  C_C C_C_mul C_zero dot_add add_dot dot_sub sub_dot

variable {H V : Type} [Fintype H] [DecidableEq H] [Fintype V] [DecidableEq V] [Scale V] (S : Net H V)
  (X Y : Matrix V (H × V) ℝ) (k : ℤ)

/-- Exchanges the two legs in `V`. -/
def sw : Matrix V (H × V) ℝ := of fun α p => X p.2 (p.1, α)

/-- `∑ Wᵃ ⊗ Xᵃ`. -/
def lift : Matrix (H × V) (H × V) ℝ := of fun p q => ∑ a, S.w a p.1 q.1 * X p.2 (a, q.2)

def M := corner S.w S.A
def R := cR c S.A
def e := S.R * S.Rᵀ - 1
def t := C V 2 * S.R * S.M - C V 3 * S.R
def Δ := S.M - S.Rᵀ * C V 1 * S.R
def τ := S.t * S.Rᵀ

/-! With `X = CR`: `XM = CX + s`, `XXᵀ = C² + ε`, `M² = XᵀX + D2` and `XMXᵀ = C³ + Cε + εC + U`. -/

def s := C V (-1) * S.t
def ε := C V 1 * S.e * C V 1
def D2 := S.M * S.M - S.Rᵀ * C V 2 * S.R
def U := (C V (-1) * S.τ - S.ε) * C V 1

/-! `C⁻¹𝒯₁C` is the square of `X ↦ C⁻¹ (sw X) M`, which takes `u` to `u + t`, and `t` to `v`. -/

def u := C V 3 * S.R
def v := C V (-1) * (S.t * S.M)
def ψ := sw S.v
def r1 := S.t * S.M + S.ψ * S.M

/-! `𝒯₂` is `X ↦ M (K X) M`, where `K` takes `RᵀC⁴R` to `M²`, and `B` to `Q`. -/

def K (X : Matrix (H × V) (H × V) ℝ) := ∑ a, rung S.w c a * X * rung S.w c a
def W := C (H × V) (-1) * S.lift S.t * C (H × V) (-1)
def Q := S.M * S.W
def B := S.Rᵀ * (C V 1 * S.t)
def x2 := S.Rᵀ * C V 4 * S.R + (S.B + S.Bᵀ)
def G := S.M * S.M * S.M * S.M - S.x2
def r2 := S.G + S.M * (S.Q + S.Qᵀ) * S.M

@[simp] theorem sw_sw : sw (sw X) = X := rfl

@[simp] theorem sw_add : sw (X + Y) = sw X + sw Y := rfl

@[simp] theorem sw_sub : sw (X - Y) = sw X - sw Y := rfl

theorem sw_cl : sw (C V k * X) = sw X * C (H × V) k := by ext; /-> i✝ : V;  j✝ : H × V  ⊢ sw (C V k * X) i✝ j✝ = (sw X * C (H × V) k) i✝ j✝ -/ simp [sw, C, mul_comm, c]

theorem sw_cr : sw (X * C (H × V) k) = C V k * sw X := (congrArg sw (sw_cl (sw X) k)).symm

theorem dot_sw : dot (sw X) Y = dot X (sw Y) := by
  simp only [dot, Fintype.sum_prod_type_right]; /-> ⊢ ∑ x, ∑ y, ∑ x_1, sw X x (x_1, y) * Y x (x_1, y) = ∑ x, ∑ y, ∑ x_1, X x (x_1, y) * sw Y x (x_1, y) -/ exact sum_comm

@[simp] theorem lift_cl : S.lift (C V k * X) = C (H × V) k * S.lift X := by
  ext; /-> i✝ j✝ : H × V  ⊢ S.lift (C V k * X) i✝ j✝ = (C (H × V) k * S.lift X) i✝ j✝ -/ simp [lift, C, mul_sum, mul_left_comm, c]

@[simp] theorem lift_cr : S.lift (X * C (H × V) k) = S.lift X * C (H × V) k := by
  ext; /-> i✝ j✝ : H × V  ⊢ S.lift (X * C (H × V) k) i✝ j✝ = (S.lift X * C (H × V) k) i✝ j✝ -/ simp [lift, C, sum_mul, mul_assoc, c]

@[simp] theorem lift_R : S.lift S.R = C (H × V) (-2) * S.M * C (H × V) 1 := by
  ext
  --> i✝ j✝ : H × V  ⊢ S.lift S.R i✝ j✝ = (C (H × V) (-2) * S.M * C (H × V) 1) i✝ j✝
  simp only [C, mul_diagonal, diagonal_mul, lift, M, corner, R, cR, of_apply, mul_sum, sum_mul]
  --> ⊢ ∑ a, S.w a i✝.1 j✝.1 * (S.A a i✝.2 j✝.2 * c j✝.2 / c i✝.2 ^ 2) = ∑ i, c i✝ ^ (-2) * (S.w i i✝.1 j✝.1 * S.A i i✝.2 j✝.2) * c j✝ ^ 1
  congr! 1; simp [c, zpow_ofNat]; /-> x✝ : H;  a✝ : x✝ ∈ univ  ⊢ S.w x✝ i✝.1 j✝.1 * (S.A x✝ i✝.2 j✝.2 * c j✝.2 / c i✝.2 ^ 2) = (c i✝.2 ^ 2)⁻¹ * (S.w x✝ i✝.1 j✝.1 * S.A x✝ i✝.2 j✝.2) * c j✝.2 -/ ring

@[simp] theorem A_tr (a : H) : (S.A a)ᵀ = S.A a := by ext; /-> i✝ j✝ : V  ⊢ (S.A a)ᵀ i✝ j✝ = S.A a i✝ j✝ -/ exact S.A_symm ..

@[simp] theorem M_tr : S.Mᵀ = S.M := corner_symm S.w_symm S.A_symm

@[simp] theorem rung_tr (a : H) : (rung S.w (c : V → ℝ) a)ᵀ = rung S.w c a := by
  ext p q; /-> p q : H × V  ⊢ (rung S.w c a)ᵀ p q = rung S.w c a p q -/ exact if_ctx_congr eq_comm (fun e => by rw [e, S.w_symm.swap23]) fun _ => rfl

theorem site_eq (a : H) : site c S.A a = S.A a * C V (-1) := by ext; /-> i✝ j✝ : V  ⊢ site c S.A a i✝ j✝ = (S.A a * C V (-1)) i✝ j✝ -/ simp [site, C, div_eq_mul_inv]

theorem site'_eq (a : H) : site' S.w c S.A a = S.M * rung S.w c a := rfl

theorem row_eq : C V 2 * S.R * C (H × V) (-1) = of fun α p => S.A p.1 α p.2 := by
  ext; simp only [C, mul_diagonal, diagonal_mul, R, cR, of_apply, c]; /-> i✝ : V;  j✝ : H × V  ⊢ c i✝ ^ 2 * (S.A j✝.1 i✝ j✝.2 * c j✝.2 / c i✝ ^ 2) * c j✝.2 ^ (-1) = S.A j✝.1 i✝ j✝.2 -/ field_simp [c_ne]

theorem sw_mul : sw (X * S.M) = C V 2 * S.R * C (H × V) (-1) * S.lift (sw X) := by
  ext α p
  --> α : V;  p : H × V  ⊢ sw (X * S.M) α p = (C V 2 * S.R * C (H × V) (-1) * S.lift (sw X)) α p
  simp only [row_eq, sw, M, corner, lift, Matrix.mul_apply, of_apply, Fintype.sum_prod_type_right, mul_sum]
  --> ⊢ ∑ x, ∑ x_1, ∑ x_2, X p.2 (x_1, x) * (S.w x_2 x_1 p.1 * S.A x_2 x α) = ∑ x, ∑ x_1, ∑ x_2, S.A x_1 α x * (S.w x_2 x_1 p.1 * X p.2 (x_2, x))
  refine sum_congr rfl fun β _ => sum_comm.trans ?_
  --> β : V;  x✝ : β ∈ univ
  --> ⊢ ∑ y, ∑ x, X p.2 (x, β) * (S.w y x p.1 * S.A y β α) = ∑ x, ∑ x_1, S.A x α β * (S.w x_1 x p.1 * X p.2 (x_1, β))
  congr! 2; rw [S.A_symm, S.w_symm.swap12]; /-> x✝¹ : H;  a✝¹ : x✝¹ ∈ univ;  x✝ : H;  a✝ : x✝ ∈ univ  ⊢ X p.2 (x✝, β) * (S.w x✝ x✝¹ p.1 * S.A x✝¹ α β) = S.A x✝¹ α β * (S.w x✝ x✝¹ p.1 * X p.2 (x✝, β)) -/ ring

theorem sum_rung : ∑ a, S.A a * X * rung S.w (c : V → ℝ) a = sw (C V (-1) * (sw X * S.M)) := by
  rw [sw_cl, sw_mul, row_eq, sw_sw]
  --> ⊢ ∑ a, S.A a * X * rung S.w c a = (of fun α p => S.A p.1 α p.2) * S.lift X * C (H × V) (-1)
  ext α p
  --> α : V;  p : H × V
  --> ⊢ (∑ a, S.A a * X * rung S.w c a) α p = ((of fun α p => S.A p.1 α p.2) * S.lift X * C (H × V) (-1)) α p
  simp only [C, mul_diagonal]
  --> ⊢ (∑ a, S.A a * X * rung S.w c a) α p = ((of fun α p => S.A p.1 α p.2) * S.lift X) α p * c p ^ (-1)
  simp only [Matrix.sum_apply, Matrix.mul_apply, rung, lift, of_apply, mul_ite, mul_zero, Fintype.sum_prod_type,
    Fintype.sum_ite_eq', mul_sum, sum_mul, _root_.zpow_neg_one]
  --> ⊢ ∑ c, ∑ x, ∑ x_1, S.A c α x_1 * X x_1 (x, p.2) * (S.w c x p.1 / Scale.c p.2) = ∑ x, ∑ x_1, ∑ i, S.A x α x_1 * (S.w i x p.1 * X x_1 (i, p.2)) * (c p)⁻¹
  refine sum_congr rfl fun a _ => sum_comm.trans ?_
  --> a : H;  x✝ : a ∈ univ
  --> ⊢ ∑ y, ∑ x, S.A a α y * X y (x, p.2) * (S.w a x p.1 / c p.2) = ∑ x, ∑ i, S.A a α x * (S.w i a p.1 * X x (i, p.2)) * (c p)⁻¹
  congr! 2; simp only [c]; rw [S.w_symm.swap12]; /-> a✝¹ : x✝¹ ∈ univ;  a✝ : x✝ ∈ univ  ⊢ S.A a α x✝¹ * X x✝¹ (x✝, p.2) * (S.w x✝ a p.1 / c p.2) = S.A a α x✝¹ * (S.w x✝ a p.1 * X x✝¹ (x✝, p.2)) * (c p.2)⁻¹ -/ ring

theorem sum_edge : ∑ a, S.A a * C V 2 * S.A a = C V 2 * (1 + S.e) * C V 2 := by
  ext α β
  --> α β : V  ⊢ (∑ a, S.A a * C V 2 * S.A a) α β = (C V 2 * (1 + S.e) * C V 2) α β
  rw [e, add_sub_cancel, C, mul_diagonal, diagonal_mul, Matrix.sum_apply, Matrix.mul_apply]
  --> ⊢ ∑ c, ((S.A c * diagonal fun i => Scale.c i ^ 2) * S.A c) α β = (c α ^ 2 * ∑ j, S.R α j * S.Rᵀ j β) * c β ^ 2
  simp only [Matrix.mul_apply (N := S.A _), mul_diagonal, Fintype.sum_prod_type, mul_sum, sum_mul, R, cR,
    transpose_apply, of_apply, S.A_symm _ _ β]
  --> ⊢ ∑ x, ∑ x_1, S.A x α x_1 * c x_1 ^ 2 * S.A x β x_1 = ∑ x, ∑ i, c α ^ 2 * (S.A x α i * c i / c α ^ 2 * (S.A x β i * c i / c β ^ 2)) * c β ^ 2
  congr! 2; /-> x✝¹ : H;  a✝¹ : x✝¹ ∈ univ;  a✝ : x✝ ∈ univ  ⊢ S.A x✝¹ α x✝ * c x✝ ^ 2 * S.A x✝¹ β x✝ = c α ^ 2 * (S.A x✝¹ α x✝ * c x✝ / c α ^ 2 * (S.A x✝¹ β x✝ * c x✝ / c β ^ 2)) * c β ^ 2 -/ field_simp [c_ne]

theorem K_apply (X) (p q : H × V) : S.K X p q
    = (gate S.w *ᵥ fun x => X (x.1, p.2) (x.2, q.2)) (p.1, q.1) / (c p.2 * c q.2) := by
  simp only [K, Matrix.sum_apply, Matrix.mul_apply, rung, of_apply, ite_mul, mul_ite, zero_mul, mul_zero]
  --> ⊢ (∑ c, ∑ j, if j.2 = q.2 then (∑ j_1, if p.2 = j_1.2 then S.w c p.1 j_1.1 / Scale.c p.2 * X j_1 j else 0) * (S.w c j.1 q.1 / Scale.c j.2) else 0) = …
  simp only [Fintype.sum_prod_type, Fintype.sum_ite_eq, Fintype.sum_ite_eq', gate, mulVec, dotProduct, of_apply]
  --> ⊢ ∑ x, ∑ x_1, (∑ x_2, S.w x p.1 x_2 / c p.2 * X (x_2, p.2) (x_1, q.2)) * (S.w x x_1 q.1 / c q.2) = (∑ x, ∑ x_1, (∑ x_2, S.w p.1 x_2 x * S.w q.1 x_2 x_1) * X (x, p.2) (x_1, q.2)) / (c p.2 * c q.2)
  simp only [sum_mul, sum_div]
  --> ⊢ ∑ x, ∑ x_1, ∑ i, S.w x p.1 i / c p.2 * X (i, p.2) (x_1, q.2) * (S.w x x_1 q.1 / c q.2) = ∑ x, ∑ x_1, ∑ i, S.w p.1 i x * S.w q.1 i x_1 * X (x, p.2) (x_1, q.2) / (c p.2 * c q.2)
  refine (sum_congr rfl fun a _ => sum_comm.trans ?_).trans sum_comm_cycle.symm
  --> a : H;  x✝ : a ∈ univ
  --> ⊢ ∑ y, ∑ x, S.w a p.1 y / c p.2 * X (y, p.2) (x, q.2) * (S.w a x q.1 / c q.2) = ∑ x, ∑ y, S.w p.1 a x * S.w q.1 a y * X (x, p.2) (y, q.2) / (c p.2 * c q.2)
  congr! 2 with b _ b'
  --> b : H;  a✝¹ : b ∈ univ;  b' : H;  a✝ : b' ∈ univ
  --> ⊢ S.w a p.1 b / c p.2 * X (b, p.2) (b', q.2) * (S.w a b' q.1 / c q.2) = S.w p.1 a b * S.w q.1 a b' * X (b, p.2) (b', q.2) / (c p.2 * c q.2)
  rw [S.w_symm.swap12 _ a, S.w_symm.swap12 _ a, S.w_symm.swap23 a b']; /-> ⊢ … * (S.w a q.1 b' / c q.2) = S.w a p.1 b * S.w a q.1 b' * X (b, p.2) (b', q.2) / (c p.2 * c q.2) -/ ring

theorem K_gram : S.K (Xᵀ * Y) = C (H × V) (-1) * ((S.lift X)ᵀ * S.lift Y) * C (H × V) (-1) := by
  ext p q
  --> p q : H × V  ⊢ S.K (Xᵀ * Y) p q = (C (H × V) (-1) * ((S.lift X)ᵀ * S.lift Y) * C (H × V) (-1)) p q
  rw [K_apply, C, mul_diagonal, diagonal_mul]
  --> ⊢ (gate S.w *ᵥ fun x => (Xᵀ * Y) (x.1, p.2) (x.2, q.2)) (p.1, q.1) / (c p.2 * c q.2) = c p ^ (-1) * ((S.lift X)ᵀ * S.lift Y) p q * c q ^ (-1)
  simp only [mulVec, dotProduct, gate, lift, Matrix.mul_apply, transpose_apply, of_apply,
    Fintype.sum_prod_type_right, mul_sum, sum_mul, sum_div]
  --> ⊢ ∑ x, ∑ x_1, ∑ x_2, ∑ i, S.w p.1 i x_1 * S.w q.1 i x * (X x_2 (x_1, p.2) * Y x_2 (x, q.2)) / (c p.2 * c q.2) = ∑ x, ∑ x_1, ∑ x_2, ∑ i, c p ^ (-1) * (S.w i x_1 p.1 * X x (i, p.2) * (S.w x_2 x_1 q.1 * Y x (x_2, q.2))) * c q ^ (-1)
  refine sum_comm_cycle.trans (sum_congr rfl fun α _ => sum_comm_cycle.trans ?_)
  --> α : V;  x✝ : α ∈ univ
  --> ⊢ ∑ z, ∑ x, ∑ y, S.w p.1 z y * S.w q.1 z x * (X α (y, p.2) * Y α (x, q.2)) / (c p.2 * c q.2) = ∑ x, ∑ x_1, ∑ i, c p ^ (-1) * (S.w i x p.1 * X α (i, p.2) * (S.w x_1 x q.1 * Y α (x_1, q.2))) * c q ^ (-1)
  congr! 3 with a _ b _ b'
  --> a : H;  a✝² : a ∈ univ;  b : H;  a✝¹ : b ∈ univ;  b' : H;  a✝ : b' ∈ univ
  --> ⊢ S.w p.1 a b' * S.w q.1 a b * (X α (b', p.2) * Y α (b, q.2)) / (c p.2 * c q.2) = c p ^ (-1) * (S.w b' a p.1 * X α (b', p.2) * (S.w b a q.1 * Y α (b, q.2))) * c q ^ (-1)
  simp [S.w_symm.swap13 b, S.w_symm.swap13 b', c]; /-> ⊢ … = (c p.2)⁻¹ * (S.w p.1 a b' * X α (b', p.2) * (S.w q.1 a b * Y α (b, q.2))) * (c q.2)⁻¹ -/ ring

theorem K_add (X Y) : S.K (X + Y) = S.K X + S.K Y := by simp [K, sum_add_distrib]

theorem dot_K (X Y) : dot (S.K X) Y = dot (S.K Y) X := by
  simp only [K, dot_trace, sum_mul, trace_sum]
  --> ⊢ ∑ i, (rung S.w c i * X * rung S.w c i * Yᵀ).trace = ∑ i, (rung S.w c i * Y * rung S.w c i * Xᵀ).trace
  congr! 1
  --> x✝ : H;  a✝ : x✝ ∈ univ
  --> ⊢ (rung S.w c x✝ * X * rung S.w c x✝ * Yᵀ).trace = (rung S.w c x✝ * Y * rung S.w c x✝ * Xᵀ).trace
  rw [← dot_trace, ← dot_trace, dot_right, dot_left, dot_comm, rung_tr, Matrix.mul_assoc]

@[simp] theorem sw_u : sw S.u = S.u := by
  ext α p; simp [sw, u, C, R, cR, S.A_symm _ α]; /-> α : V;  p : H × V  ⊢ c p.2 ^ 3 * (S.A p.1 p.2 α * c α / c p.2 ^ 2) = c α ^ 3 * (S.A p.1 p.2 α * c p.2 / c α ^ 2) -/ field_simp [c_ne]

theorem sw_R : sw S.R = S.u * C (H × V) (-3) := by rw [← sw_u, ← sw_cl]; /-> ⊢ sw S.R = sw (C V (-3) * S.u) -/ simp [u]

@[simp] theorem sw_t : sw S.t = S.t := by
  rw [t, sw_sub, sw_mul]; simp only [sw_cl, sw_R, lift_cr]; /-> ⊢ C V 2 * S.R * C (H × V) (-1) * (S.lift S.u * C (H × V) (-3) * C (H × V) 2) - S.u * C (H × V) (-3) * C (H × V) 3 = C V 2 * S.R * S.M - C V 3 * S.R -/ simp [u]

/-! The trial state has the site tensors `AᵃC⁻¹`, which are the blocks of `Fr`. Those of `Fl` are `C⁻¹Aᵃ`. -/

def Fr := C V 2 * S.R * C (H × V) (-2)
def Fl := C V 1 * S.R * C (H × V) (-1)
def Fw := S.M * C (H × V) (-1)

theorem cols_C {P : Type} (X : Matrix P (H × V) ℝ) (m : ℤ) (a : H) : cols (X * C (H × V) m) a = cols X a * C V m := by
  ext; /-> i✝ : P;  j✝ : V  ⊢ cols (X * C (H × V) m) a i✝ j✝ = (cols X a * C V m) i✝ j✝ -/ simp [cols, C, c]

theorem cols_Fr : cols S.Fr = site c S.A := funext fun a => by
  --> ⊢ cols S.Fr a = site c S.A a
  rw [site_eq, ← show _ = S.A a from congrArg (cols · a) S.row_eq, ← cols_C]
  --> ⊢ cols S.Fr a = cols (C V 2 * S.R * C (H × V) (-1) * C (H × V) (-1)) a
  simp [Fr]

theorem sw_Fr : sw S.Fr = S.Fl := by rw [Fr, sw_cr, sw_cl, sw_R]; /-> ⊢ C V (-2) * (S.u * C (H × V) (-3) * C (H × V) 2) = S.Fl -/ simp [Fl, u]

theorem Fw_eq : S.Fw = corner S.w (site c S.A) := by
  ext; /-> i✝ j✝ : H × V  ⊢ S.Fw i✝ j✝ = corner S.w (site c S.A) i✝ j✝ -/ simp [Fw, C, M, corner, site, sum_mul, div_eq_mul_inv, mul_assoc, c]

theorem lift_Fr : S.lift S.Fr = S.Fw := by simp [Fr, Fw]

theorem M_eq : S.M = S.Δ + S.Rᵀ * C V 1 * S.R := (sub_add_cancel ..).symm

theorem ψ_eq : S.ψ = C V 2 * (S.R * S.W) := by simp [ψ, v, sw_cl, sw_mul, W]

theorem MQ_eq : S.M * S.Q = S.Rᵀ * S.ψ + S.D2 * S.W := by simp [ψ_eq, D2, Q]

@[simp] theorem W_tr : S.Wᵀ = S.W := by
  have : (S.lift S.t)ᵀ = S.lift (sw S.t) := by ext; /-> i✝ j✝ : H × V  ⊢ (S.lift S.t)ᵀ i✝ j✝ = S.lift (sw S.t) i✝ j✝ -/ exact sum_congr rfl fun _ _ => congrArg (· * _) (S.w_symm.swap23 ..)
  simp [W, this]

theorem K_M4 : S.K (S.Rᵀ * C V 4 * S.R) = S.M * S.M := by simp [K_gram]

theorem K_B : S.K (S.B + S.Bᵀ) = S.Q + S.Qᵀ := by simp [K_add, B, K_gram, Q, W]

theorem K_x2 : S.K S.x2 = S.M * S.M + (S.Q + S.Qᵀ) := by rw [x2, K_add, K_M4, K_B]

@[simp] theorem x2_tr : S.x2ᵀ = S.x2 := by simp [x2, add_comm]

@[simp] theorem G_tr : S.Gᵀ = S.G := by simp [G]

@[simp] theorem Δ_tr : S.Δᵀ = S.Δ := by simp [Δ]

@[simp] theorem e_tr : S.eᵀ = S.e := by simp [e]

/-! ### The residuals

`right0` applies `𝒯₀` to its right trial vector, `left0` applies `𝒯₀ᵀ` to the left one, and so on. -/

theorem right0 : ∑ a, site c S.A a * C V 4 * (site c S.A a)ᵀ = C V 4 + C V 2 * S.e * C V 2 := by
  simpa [site_eq] using S.sum_edge

theorem left0 : ∑ a, (site c S.A a)ᵀ * C V 2 * site c S.A a = C V 2 + C V 1 * S.e * C V 1 := by
  simpa [site_eq, mul_sum, sum_mul] using congrArg (C V (-1) * · * C V (-1)) S.sum_edge

theorem right1 : ∑ a, site c S.A a * (C V 1 * (S.u + S.t)) * (site' S.w c S.A a)ᵀ
    = C V 1 * (S.u + S.t) + S.r1 := by
  have h := S.sum_rung (S.u + S.t)
  --> h : ∑ a, S.A a * (S.u + S.t) * rung S.w c a = sw (C V (-1) * (sw (S.u + S.t) * S.M))
  rw [sw_add, sw_u, sw_t, show C V (-1) * ((S.u + S.t) * S.M) = S.u + S.t + S.v by simp [u, v, t],
    sw_add, sw_add, sw_u, sw_t, ← ψ] at h
  --> h : ∑ a, S.A a * (S.u + S.t) * rung S.w c a = S.u + S.t + S.ψ
  convert congrArg (· * S.M) h using 1
  --> ⊢ … = (∑ a, S.A a * (S.u + S.t) * rung S.w c a) * S.M
  · simp [site_eq, site'_eq, Matrix.sum_mul]
  --> ⊢ C V 1 * (S.u + S.t) + S.r1 = (S.u + S.t + S.ψ) * S.M
  · simp [r1, u, t]; /-> ⊢ C V 3 * (S.R * S.M) + (C V 2 * (S.R * (S.M * S.M)) - C V 3 * (S.R * S.M) + S.ψ * S.M) = C V 2 * (S.R * (S.M * S.M)) + S.ψ * S.M -/ abel

/-- The left vector of `𝒯₁` that goes with a right one. -/
def dual := C V (-1) * sw X * C (H × V) (-1)

theorem left1 : ∑ a, (site c S.A a)ᵀ * (C V (-1) * (S.u + S.t)) * site' S.w c S.A a
    = C V (-1) * (S.u + S.t) + dual S.r1 := by
  have e : C V (-1) * ((S.u + S.t) * S.M) = S.u + S.t + S.v := by simp [u, v, t]
  convert congrArg (C V (-1) * ·) (S.sum_rung (C V (-1) * ((S.u + S.t) * S.M))) using 1
  --> ⊢ … = C V (-1) * ∑ a, S.A a * (C V (-1) * ((S.u + S.t) * S.M)) * rung S.w c a
  · simp [site_eq, site'_eq, Matrix.mul_sum]
  --> ⊢ C V (-1) * (S.u + S.t) + dual S.r1 = C V (-1) * sw (C V (-1) * (sw (C V (-1) * ((S.u + S.t) * S.M)) * S.M))
  · rw [e, sw_add, sw_add, sw_u, sw_t, Matrix.add_mul, Matrix.mul_add _ (_ * S.M), e, ← ψ]
    --> ⊢ C V (-1) * (S.u + S.t) + dual S.r1 = C V (-1) * sw (S.u + S.t + S.v + C V (-1) * (S.ψ * S.M))
    simp [dual, r1, v, sw_cl, add_assoc]

theorem step2 : S.M * S.K S.x2 * S.M = S.x2 + S.r2 := by simp [K_x2, r2, G]; /-> ⊢ S.M * (S.M * (S.M * S.M)) + (S.M * (S.Q * S.M) + S.M * (S.Qᵀ * S.M)) = S.x2 + (S.M * (S.M * (S.M * S.M)) - S.x2 + (S.M * (S.Q * S.M) + S.M * (S.Qᵀ * S.M))) -/ abel

theorem right2 : ∑ a, site' S.w c S.A a * S.x2 * (site' S.w c S.A a)ᵀ = S.x2 + S.r2 := by
  simp [← step2, site'_eq, K, mul_sum, sum_mul]

theorem left2 : ∑ a, (site' S.w c S.A a)ᵀ * S.K S.x2 * site' S.w c S.A a = S.K S.x2 + S.K S.r2 := by
  rw [← K_add, ← step2]; /-> ⊢ ∑ a, (site' S.w c S.A a)ᵀ * S.K S.x2 * site' S.w c S.A a = S.K (S.M * S.K S.x2 * S.M) -/ exact sum_congr rfl (by simp [site'_eq])

/-! ### The inner products

`s0` and `s1` are of first order in the errors, and `tt` to `ψr` of second order. `den1` and `den2` pair a left trial vector
with the right one, and `num1` and `num2` pair it with the right residual. -/

def Z (V : Type) [Fintype V] [Scale V] := ∑ α : V, c α ^ 6
def s0 := ∑ α, c α ^ 6 * S.e α α
def s1 := dot S.u S.t
def tt := dot S.t S.t
def tv := dot S.t S.v
def dd := dot (S.Δ * S.Δ * S.Δ) (S.Δ * S.Δ * S.Δ)
def ee := dot (C V 1 * S.e * C V 1) (C V 2 * S.e * C V 2)

/-- This occurs in two channels, and mostly cancels. -/
def ψr := dot S.v S.ψ + dot S.ψ (C V (-1) * (S.ψ * S.M))

theorem dot_C (X : Matrix V V ℝ) : dot (C V k) X = ∑ α, c α ^ k * X α α := by simp [dot, C, diagonal_apply]

theorem dot_Z (m n : ℤ) (h : m + n = 6 := by decide) : dot (C V m) (C V n) = Z V := by
  rw [dot_C]; /-> ⊢ ∑ α, c α ^ m * C V n α α = Z V -/ simp [C, ← zpow_add₀, c_ne, h, Z, zpow_ofNat]

theorem dot_s0 (k m n : ℤ) (h : k + m + n = 6 := by decide) : dot (C V k) (C V m * S.e * C V n) = S.s0 := by
  rw [dot_C, s0]
  --> ⊢ ∑ α, c α ^ k * (C V m * S.e * C V n) α α = ∑ α, c α ^ 6 * S.e α α
  congr! 1
  --> x✝ : V;  a✝ : x✝ ∈ univ  ⊢ c x✝ ^ k * (C V m * S.e * C V n) x✝ x✝ = c x✝ ^ 6 * S.e x✝ x✝
  rw [C, C, mul_diagonal, diagonal_mul, ← zpow_ofNat, ← h, zpow_add₀ (c_ne _), zpow_add₀ (c_ne _)]
  --> ⊢ c x✝ ^ k * (c x✝ ^ m * S.e x✝ x✝ * c x✝ ^ n) = c x✝ ^ k * c x✝ ^ m * c x✝ ^ n * S.e x✝ x✝
  ring

theorem dot_uu : dot S.u S.u = Z V + S.s0 := by
  rw [u, dot_flip, ← dot_Z 6 0, ← S.dot_s0 6 0 0]; /-> ⊢ dot ((C V 3)ᵀ * C V 3) (S.R * S.Rᵀ) = dot (C V 6) (C V 0) + dot (C V 6) (C V 0 * S.e * C V 0) -/ simp [e]

theorem dot_uv : dot S.u S.v = S.s1 + S.tt := by
  rw [dot_comm, v, dot_left, dot_right, s1, tt, ← add_dot, dot_comm]
  --> ⊢ dot ((C V (-1))ᵀ * S.u * S.Mᵀ) S.t = dot (S.u + S.t) S.t
  congr 1; /-> ⊢ (C V (-1))ᵀ * S.u * S.Mᵀ = S.u + S.t -/ simp [u, t]

theorem dot_ut : dot (S.u + S.t) (S.u + S.t) = Z V + S.s0 + 2 * S.s1 + S.tt := by
  simp [dot_uu, s1, tt, dot_comm S.t]; /-> ⊢ Z V + S.s0 + dot S.u S.t + (dot S.u S.t + dot S.t S.t) = Z V + S.s0 + 2 * dot S.u S.t + dot S.t S.t -/ ring

theorem dot_utv : dot (S.u + S.t) S.v = S.s1 + S.tt + S.tv := by rw [add_dot, dot_uv, tv]

theorem den1 : dot (C V (-1) * (S.u + S.t)) (C V 1 * (S.u + S.t)) = Z V + S.s0 + 2 * S.s1 + S.tt := by
  rw [dot_left, ← dot_ut]; /-> ⊢ dot (S.u + S.t) ((C V (-1))ᵀ * (C V 1 * (S.u + S.t))) = dot (S.u + S.t) (S.u + S.t) -/ simp

theorem num1 : dot (C V (-1) * (S.u + S.t)) S.r1 = 2 * (S.s1 + S.tt + S.tv) + dot S.v S.ψ := by
  rw [r1, ← Matrix.add_mul, ← M_tr, ← dot_right,
    show C V (-1) * (S.u + S.t) * S.M = S.u + S.t + S.v by simp [u, v, t], add_dot, dot_add, ψ, ← dot_sw]
  --> ⊢ dot (S.u + S.t) S.t + dot (sw (S.u + S.t)) S.v + dot S.v (S.t + sw S.v) = 2 * (S.s1 + S.tt + S.tv) + dot S.v (sw S.v)
  simp [dot_uv, dot_comm S.v S.t, s1, tt, tv]; /-> ⊢ dot S.u S.t + dot S.t S.t + (dot S.u S.t + dot S.t S.t + dot S.t S.v) + (dot S.t S.v + dot S.v (sw S.v)) = 2 * (dot S.u S.t + dot S.t S.t + dot S.t S.v) + dot S.v (sw S.v) -/ ring

theorem dot_r1 : dot (dual S.r1) S.r1
    = 2 * S.ψr - dot S.v S.ψ + dot (sw (C V (-1) * (S.ψ * S.M))) (C V (-1) * (S.ψ * S.M)) := by
  rw [dual, Matrix.mul_assoc, dot_left, C_tr, ← sw_cl, r1, Matrix.mul_add, ← v]
  --> ⊢ dot (sw (S.v + C V (-1) * (S.ψ * S.M))) (S.v + C V (-1) * (S.ψ * S.M)) = …
  simp only [sw_add, dot_add, add_dot, dot_sw _ S.v, ψr, ψ, dot_comm (sw S.v) (_ * _)]
  --> ⊢ dot S.v (sw S.v) + dot (C V (-1) * (sw S.v * S.M)) (sw S.v) + (dot (C V (-1) * (sw S.v * S.M)) (sw S.v) + dot (sw (C V (-1) * (sw S.v * S.M))) (C V (-1) * (sw S.v * S.M))) = 2 * (dot S.v (sw S.v) + dot (C V (-1) * (sw S.v * S.M)) (sw S.v)) - dot S.v (sw S.v) + dot (sw (C V (-1) * (sw S.v * S.M))) (C V (-1) * (sw S.v * S.M))
  ring

theorem dot_symm {X Y : Matrix (H × V) (H × V) ℝ} (h : Yᵀ = Y) : dot (X + Xᵀ) Y = 2 * dot X Y := by
  rw [add_dot, dot_tr, h, two_mul]

theorem dot_M4 : dot (S.M * S.M) (S.Rᵀ * C V 4 * S.R) = Z V + S.s0 + 2 * S.s1 + S.tt := by
  rw [← dot_ut]; /-> ⊢ dot (S.M * S.M) (S.Rᵀ * C V 4 * S.R) = dot (S.u + S.t) (S.u + S.t) -/ convert dot_flip S.M S.M (S.Rᵀ * C V 2) (C V 2 * S.R) using 2 <;> simp [u, t]

theorem dot_B : dot (S.M * S.M) (S.B + S.Bᵀ) = 2 * (S.s1 + S.tt + S.tv) := by
  rw [dot_comm, dot_symm (by simp), ← dot_utv, dot_comm]
  --> ⊢ 2 * dot (S.M * S.M) S.B = 2 * dot (S.u + S.t) S.v
  congr 1
  --> ⊢ dot (S.M * S.M) S.B = dot (S.u + S.t) S.v
  convert dot_flip S.M S.M (S.Rᵀ * C V 2) (C V (-1) * S.t) using 2 <;> simp [u, t, v, B]

theorem dot_QB : dot S.Q (S.B + S.Bᵀ) = S.tv + dot (S.s * S.W) S.t + dot S.v S.ψ := by
  have h1 : dot S.Q S.B = dot (S.ψ + S.s * S.W) S.t := by
    rw [B, ← dot_left, ← C_tr, ← dot_left]
    --> ⊢ dot (C V 1 * (S.R * S.Q)) S.t = dot (S.ψ + S.s * S.W) S.t
    congr 1; /-> ⊢ C V 1 * (S.R * S.Q) = S.ψ + S.s * S.W -/ simp [ψ_eq, s, t, Q]
  have h2 : dot S.Q S.Bᵀ = dot S.v S.ψ := by
    convert dot_flip S.M S.W S.sᵀ (C V 2 * S.R) using 2 <;> simp [Q, B, s, v, ψ_eq]
  rw [dot_add, h1, h2, add_dot, ψ, dot_sw, sw_t, tv, dot_comm S.t]

theorem dot_Qx : dot (S.Q + S.Qᵀ) S.x2 = 2 * (S.s1 + S.tt + 2 * S.tv + dot (S.s * S.W) S.t + dot S.v S.ψ) := by
  rw [x2, dot_add, dot_symm (Y := _ + _) (by simp [add_comm]), ← K_B, dot_K, K_M4, dot_B, dot_QB]; /-> ⊢ 2 * (S.s1 + S.tt + S.tv) + 2 * (S.tv + dot (S.s * S.W) S.t + dot S.v S.ψ) = … -/ ring

theorem den2 : dot (S.K S.x2) S.x2
    = Z V + S.s0 + 6 * S.s1 + 5 * S.tt + 6 * S.tv + 2 * (dot (S.s * S.W) S.t + dot S.v S.ψ) := by
  rw [K_x2, add_dot, dot_Qx, x2, dot_add, dot_M4, dot_B]; /-> ⊢ Z V + S.s0 + 2 * S.s1 + S.tt + 2 * (S.s1 + S.tt + S.tv) + 2 * (S.s1 + S.tt + 2 * S.tv + dot (S.s * S.W) S.t + dot S.v S.ψ) = … -/ ring

/-- The small terms of `cube_M`. -/
def cubic := cube S.D2 - S.dd + cube S.ε + 3 * dot S.s (S.s * S.D2 - S.ε * S.s)

theorem dot_U : dot S.s (S.U * (C V 1 * S.R)) = dot S.U S.U + dot S.t (S.ε * (C V 1 * S.R)) - S.ee := by
  have h1 : dot (S.ε * C V 1) (C V 1 * S.ε) = S.ee := by rw [dot_right]; /-> ⊢ dot S.ε (C V 1 * S.ε * (C V 1)ᵀ) = S.ee -/ simp [ee, ε]
  have h2 : dot (S.ε * C V 1) S.U = dot (C V 1 * S.ε) S.U := by
    convert dot_tr (C V 1 * S.ε) S.U using 2 <;> simp [ε, U, τ, t, e]; /-> ⊢ C V 1 * (S.R * (S.M * (S.Rᵀ * C V 1))) - C V 2 * (S.R * (S.Rᵀ * C V 1)) - (C V 1 * (S.R * (S.Rᵀ * C V 2)) - C V 3) = C V 1 * (S.R * (S.M * (S.Rᵀ * C V 1))) - C V 1 * (S.R * (S.Rᵀ * C V 2)) - (C V 2 * (S.R * (S.Rᵀ * C V 1)) - C V 3) -/ abel
  have h3 (X) : dot S.s (X * (C V 1 * S.R)) = dot (S.U + S.ε * C V 1) X := by
    rw [dot_comm, dot_right, dot_comm]; /-> ⊢ dot (S.s * (C V 1 * S.R)ᵀ) X = dot (S.U + S.ε * C V 1) X -/ simp [U, s, τ]
  have h4 := h3 (C V 1 * S.ε)
  --> h4 : dot S.s (C V 1 * S.ε * (C V 1 * S.R)) = dot (S.U + S.ε * C V 1) (C V 1 * S.ε)
  rw [add_dot, h1, dot_comm S.U, ← h2, s, dot_left] at h4
  --> h4 : dot S.t ((C V (-1))ᵀ * (C V 1 * S.ε * (C V 1 * S.R))) = dot (S.ε * C V 1) S.U + S.ee
  rw [h3, add_dot, add_sub_assoc, eq_sub_of_add_eq h4.symm]
  --> ⊢ dot S.U S.U + (dot S.t ((C V (-1))ᵀ * (C V 1 * S.ε * (C V 1 * S.R))) - S.ee) = dot S.U S.U + (dot S.t (S.ε * (C V 1 * S.R)) - S.ee)
  simp

/-- `Tr M⁶`, from `M² = XᵀX + D2` and `XXᵀ = C² + ε`, where `X = CR`. -/
theorem cube_M : cube (S.M * S.M) = Z V + 6 * (S.s1 + S.tt + S.tv) + 3 * (dot S.U S.U - S.ee) + S.dd + S.cubic := by
  let X := C V 1 * S.R
  let Y := S.t + S.v - S.ε * X
  have h1 : cube (Xᵀ * X) = cube (X * Xᵀ) := by simp [cube, dot_trace, trace_mul_comm Xᵀ]
  have h2 : dot (Xᵀ * X * (S.M * S.M)) S.D2 = dot (S.u + S.t + S.v) Y := by
    rw [Matrix.mul_assoc, dot_left]
    --> ⊢ dot (X * (S.M * S.M)) (Xᵀᵀ * S.D2) = dot (S.u + S.t + S.v) Y
    congr 1 <;> simp [X, Y, u, t, v, D2, ε, e]
  have h3 : dot (C V 2 * (X * Xᵀ)) S.ε = dot S.u (S.ε * X) := by rw [← Matrix.mul_assoc, dot_right]; /-> ⊢ dot (C V 2 * X) (S.ε * Xᵀᵀ) = dot S.u (S.ε * X) -/ simp [X, u]
  have h4 : Y * S.M = S.t * S.M + S.U * X + (S.s * S.D2 - S.ε * S.s) := by simp [X, Y, U, τ, s, v, D2, t]; abel
  have h5 (Y) : dot S.s (Y * S.M) = dot S.v Y := by rw [v, ← Matrix.mul_assoc, dot_right S.M, M_tr, s]
  rw [cube_eq _ (Xᵀ * X) S.D2 (by simp [X, D2]), h1, cube_eq _ (C V 2) S.ε (by simp [X, ε, e]), h2, h3, add_dot, ← h5, h4,
    dot_add, dot_add, h5, dot_U, dot_sub, dot_add, dot_utv, add_dot, add_dot, cube, C_C, dot_Z _ 2, dot_comm S.v, cubic]
  --> ⊢ Z V + 3 * dot S.u (S.ε * X) + cube S.ε + 3 * (dot S.u S.t + dot S.t S.t + (S.s1 + S.tt + S.tv) - (dot S.u (S.ε * X) + dot S.t (S.ε * X)) + (dot S.t S.v + (dot S.U S.U + dot S.t (S.ε * (C V 1 * S.R)) - S.ee) + dot S.s (S.s * S.D2 - S.ε * S.s))) + cube S.D2 = … + (cube S.D2 - S.dd + cube S.ε + 3 * dot S.s (S.s * S.D2 - S.ε * S.s))
  simp only [X, s1, tt, tv]; /-> ⊢ Z V + 3 * dot S.u (S.ε * (C V 1 * S.R)) + cube S.ε + 3 * (dot S.u S.t + dot S.t S.t + (dot S.u S.t + dot S.t S.t + dot S.t S.v) - (dot S.u (S.ε * (C V 1 * S.R)) + dot S.t (S.ε * (C V 1 * S.R))) + …) + cube S.D2 = Z V + 6 * (dot S.u S.t + dot S.t S.t + dot S.t S.v) + 3 * (dot S.U S.U - S.ee) + S.dd + … -/ ring

theorem cube_D2 : letI D := S.D2 - S.Δ * S.Δ; cube S.D2 = S.dd
    + 3 * (dot (S.s + C V 1 * S.R * S.Δ) (S.R * (S.Δ * S.Δ * (S.Δ * S.Δ))) + dot (S.Δ * S.Δ * D) D) + dot (D * D) D := by
  have e : S.D2 - S.Δ * S.Δ = (S.Rᵀ * S.s)ᵀ + S.Rᵀ * (C V 1 * S.R * S.Δ) := by simp [D2, s, Δ, t]; /-> ⊢ S.M * S.M - S.Rᵀ * (C V 2 * S.R) - (S.M * S.M - S.Rᵀ * (C V 1 * (S.R * S.M)) - (S.M * (S.Rᵀ * (C V 1 * S.R)) - S.Rᵀ * (C V 1 * (S.R * (S.Rᵀ * (C V 1 * S.R)))))) = S.M * (S.Rᵀ * (C V 1 * S.R)) - S.Rᵀ * (C V 2 * S.R) + (S.Rᵀ * (C V 1 * (S.R * S.M)) - S.Rᵀ * (C V 1 * (S.R * (S.Rᵀ * (C V 1 * S.R))))) -/ abel
  have h {X} (h : Xᵀ = X) : dot (S.s + C V 1 * S.R * S.Δ) (S.R * X) = dot X (S.D2 - S.Δ * S.Δ) := by
    rw [dot_comm X, e, add_dot, add_dot, dot_tr, h, dot_left S.Rᵀ, dot_left S.Rᵀ, transpose_transpose]
  rw [cube_eq _ (S.Δ * S.Δ) _ ⟨by simp [D2], by simp, rfl⟩, h (by simp), dd, dot_right S.Δ (_ * _), mul_sub (S.Δ * S.Δ), sub_dot,
    add_sub_cancel, dot_comm (S.Δ * S.Δ)]
  --> ⊢ cube (S.Δ * S.Δ) + 3 * dot (S.Δ * S.Δ * S.D2) (S.D2 - S.Δ * S.Δ) + cube (S.D2 - S.Δ * S.Δ) = dot (S.Δ * S.Δ * S.Δ * S.Δᵀ) (S.Δ * S.Δ) + 3 * dot (S.Δ * S.Δ * S.D2) (S.D2 - S.Δ * S.Δ) + …
  simp only [cube, Δ_tr, mul_assoc]

theorem dot_M (X : Matrix (H × V) (H × V) ℝ) : dot (S.M * X) (S.M * X)
    = dot (C V 1 * S.R * X) (C V 1 * S.R * X) + dot (S.Δ * X) (S.Δ * X) + dot ((S.D2 - S.Δ * S.Δ) * X) X := by
  simp [dot_left, D2]

/-- The small terms of `num2` that come from `Q`. -/
def tail := dot (S.s * S.W) (S.t + C V (-1) * (S.ψ * S.M)) + 2 * dot S.Q S.G + dot (S.Q * S.M) (S.D2 * S.W + (S.Q * S.M)ᵀ)

/-- The main terms of `𝒯₂`. -/
abbrev main2 := 4 * S.s1 - S.s0 + 5 * S.tt + 8 * S.tv + 3 * (dot S.U S.U - S.ee) + 2 * S.ψr + S.dd

theorem num2 : dot (S.K S.x2) S.r2 = S.main2 + S.cubic + 2 * S.tail := by
  have h0 : dot (S.Q * S.M) (S.Rᵀ * S.ψ) = dot (S.ψ + S.s * S.W) (C V (-1) * (S.ψ * S.M)) := by
    convert dot_flip S.Q S.M (S.Rᵀ * C V 1) (C V (-1) * S.ψ) using 2 <;> simp [ψ_eq, s, t, Q]
  have h1 : dot (S.Q + S.Qᵀ) (S.M * (S.Q + S.Qᵀ) * S.M) = 2 * dot (S.Q * S.M) (S.M * S.Q + (S.Q * S.M)ᵀ) := by
    rw [dot_symm (by simp [add_comm]), dot_right]; /-> ⊢ 2 * dot S.Q (S.M * (S.Q + S.Qᵀ) * S.M) = 2 * dot S.Q ((S.M * S.Q + (S.Q * S.M)ᵀ) * S.Mᵀ) -/ simp
  have h2 (X) : dot (S.M * S.M + X) (S.M * (S.M * S.M + X) * S.M)
      = cube (S.M * S.M) + 2 * (dot X S.G + dot X S.x2) + dot X (S.M * X * S.M) := by
    simp only [add_dot, dot_add, Matrix.mul_add, Matrix.add_mul, dot_comm (S.M * S.M) (S.M * _ * S.M)]
    --> ⊢ dot (S.M * (S.M * S.M) * S.M) (S.M * S.M) + dot X (S.M * (S.M * S.M) * S.M) + (dot (S.M * X * S.M) (S.M * S.M) + dot X (S.M * X * S.M)) = …
    rw [dot_right S.M (S.M * X), dot_left S.M X]
    --> ⊢ … + (dot X (S.Mᵀ * (S.M * S.M * S.Mᵀ)) + dot X (S.M * X * S.M)) = …
    simp [G, cube]; /-> ⊢ dot (S.M * (S.M * (S.M * S.M))) (S.M * S.M) + dot X (S.M * (S.M * (S.M * S.M))) + (dot X (S.M * (S.M * (S.M * S.M))) + dot X (S.M * (X * S.M))) = dot (S.M * (S.M * (S.M * S.M))) (S.M * S.M) + 2 * dot X (S.M * (S.M * (S.M * S.M))) + dot X (S.M * (X * S.M)) -/ ring
  replace h2 := h2 (S.Q + S.Qᵀ)
  --> h2 : dot (S.M * S.M + (S.Q + S.Qᵀ)) (S.M * (S.M * S.M + (S.Q + S.Qᵀ)) * S.M) = cube (S.M * S.M) + 2 * (dot (S.Q + S.Qᵀ) S.G + dot (S.Q + S.Qᵀ) S.x2) + dot (S.Q + S.Qᵀ) (S.M * (S.Q + S.Qᵀ) * S.M)
  rw [← K_x2, step2, dot_add, den2, h1, dot_Qx, dot_symm S.G_tr, cube_M, MQ_eq] at h2
  --> h2 : Z V + S.s0 + 6 * S.s1 + 5 * S.tt + 6 * S.tv + 2 * (dot (S.s * S.W) S.t + dot S.v S.ψ) + dot (S.K S.x2) S.r2 = Z V + 6 * (S.s1 + S.tt + S.tv) + 3 * (dot S.U S.U - S.ee) + S.dd + S.cubic + 2 * (2 * dot S.Q S.G + 2 * (S.s1 + S.tt + 2 * S.tv + dot (S.s * S.W) S.t + dot S.v S.ψ)) + 2 * dot (S.Q * S.M) (S.Rᵀ * S.ψ + S.D2 * S.W + (S.Q * S.M)ᵀ)
  simp only [main2, ψr, tail, dot_add, h0, add_dot] at h2 ⊢
  --> h2 : … = … + 2 * (dot S.ψ (C V (-1) * (S.ψ * S.M)) + dot (S.s * S.W) (C V (-1) * (S.ψ * S.M)) + dot (S.Q * S.M) (S.D2 * S.W) + dot (S.Q * S.M) (S.Q * S.M)ᵀ)
  --> ⊢ dot (S.K S.x2) S.r2 = 4 * S.s1 - S.s0 + 5 * S.tt + 8 * S.tv + 3 * (dot S.U S.U - S.ee) + 2 * (dot S.v S.ψ + dot S.ψ (C V (-1) * (S.ψ * S.M))) + S.dd + S.cubic + 2 * (dot (S.s * S.W) S.t + dot (S.s * S.W) (C V (-1) * (S.ψ * S.M)) + 2 * dot S.Q S.G + (dot (S.Q * S.M) (S.D2 * S.W) + dot (S.Q * S.M) (S.Q * S.M)ᵀ))
  linarith

end Net

end

end Kagome.Corner

end

section -- Zigzag.Tau


/-! The main terms of the mean and the variance depend on `τ = tRᵀ`. Up to `e`, it is `C U C⁻¹` with `U` symmetric.
Since `t` is symmetric too, it contains `τR` twice. So `qq`, which stands in for `‖τ‖²`, is at most about `0.57‖t‖²`.
Up to terms in `e` and `Δ`, it bounds `|tv|` and `‖U‖² / 1.2`. -/

namespace Kagome.Corner.Net

noncomputable section

open Matrix Finset Scale
open scoped Matrix.Norms.Frobenius

variable {H V : Type} [Fintype H] [DecidableEq H] [Fintype V] [DecidableEq V] [Scale V] (S : Net H V)

/-- `e = L + Lᵀ`, and `L` is nearly triangular. -/
def L := (of fun α β => c β ^ 2 / (c α ^ 2 + c β ^ 2)) ⊙ S.e
/-- `J` and `rEr` are the weighted forms of `e` that occur in `tv_le` and `U_le`. -/
def J := C V 2 * S.L * C V 1
def E := (of fun α β => min (c α ^ 2) (c β ^ 2)) ⊙ S.e

/-- `t` is compared with `YR + sw (YR)`. -/
def Y := (of fun α β => min 1 (|c β| / |c α|)) ⊙ S.τ
def qq := 2 * dot S.τ S.Y - dot S.Y S.Y

/-- The only part of `tM` that is large with the weight `C⁻¹`. -/
def Φ := C V 2 * S.L * C V 2 * S.R

/-! ### Pairs of entries -/

theorem τ_swap (α β : V) : S.τ β α = (c β / c α) ^ 2 * S.τ α β + c β ^ 2 * (c α - c β) * S.e α β ∧
    S.e β α = S.e α β := by
  obtain ⟨X, h, e⟩ : ∃ X, Xᵀ = X ∧ S.τ = C V 2 * (X + S.e * C V 1) :=
    ⟨S.R * S.M * S.Rᵀ - C V 1 - (C V 1 * S.e + S.e * C V 1), by simp [add_comm], by simp [τ, t, e]; /-> ⊢ C V 2 * (S.R * (S.M * S.Rᵀ)) - C V 3 * (S.R * S.Rᵀ) = C V 2 * (S.R * (S.M * S.Rᵀ)) - C V 3 - (C V 3 * (S.R * S.Rᵀ) - C V 3 + (C V 2 * (S.R * (S.Rᵀ * C V 1)) - C V 3)) + (C V 2 * (S.R * (S.Rᵀ * C V 1)) - C V 3) -/ abel⟩
  simp only [e, C, diagonal_mul, mul_diagonal, Matrix.add_apply, IsSymm.apply h α β, IsSymm.apply S.e_tr α β, and_true]
  --> ⊢ c β ^ 2 * (X α β + S.e α β * c α ^ 1) = (c β / c α) ^ 2 * (c α ^ 2 * (X α β + S.e α β * c β ^ 1)) + c β ^ 2 * (c α - c β) * S.e α β
  field [c_ne α]

theorem sum_pairs {f : V → V → ℝ} (h : ∀ α β, |c β| ≤ |c α| → 0 ≤ f α β + f β α) : 0 ≤ ∑ α, ∑ β, f α β := by
  have := sum_nonneg' (s := univ) fun α => sum_nonneg' (s := univ) fun β =>
    (le_total ..).elim (h α β) fun l => (h β α l).trans_eq (add_comm ..)
  --> this : 0 ≤ ∑ i, ∑ i_1, (f i i_1 + f i_1 i)
  simp only [sum_add_distrib, ← sum_comm (f := f)] at this
  --> this : 0 ≤ ∑ x, ∑ x_1, f x x_1 + ∑ x, ∑ x_1, f x x_1
  linarith

/-- Proves an identity between the entries at `α, β` and `β, α`. -/
local macro "entries " S:term:max α:term:max β:term:max : tactic => `(tactic| (
  have := c_ne $α
  simp only [U, ε, J, L, C, transpose_apply, Matrix.sub_apply, diagonal_mul, mul_diagonal, hadamard_apply, of_apply,
    τ_swap $S $α $β, add_comm (c $β ^ 2)]
  field))

theorem tM_sub : S.t * S.M - S.Φ = C V 1 * (S.U + S.Jᵀ) * S.R + S.t * S.Δ := by
  simp [Φ, U, J, ε, τ, Δ, show S.Lᵀ = S.e - S.L by ext α β; /-> α β : V  ⊢ S.Lᵀ α β = (S.e - S.L) α β -/ entries S α β]

theorem _root_.Kagome.Corner.Le.L {S : Net H V} {m n a} (h : Hs m n S.e a) : Hs (m + 0) (n - 0) S.L a :=
  h.hadamard 0 fun α β => pow_le_one₀ (by rw [of_apply]; /-> ⊢ 0 ≤ c β ^ 2 / (c α ^ 2 + c β ^ 2) -/ positivity)
    (div_le_one_of_le₀ (le_add_of_nonneg_left (sq_nonneg _)) (by positivity))

/-- With the same weight on both sides, `‖L‖² ≤ ‖e‖² / 2`. -/
theorem half {m a} (h : Hs m m S.e a) : Hs m m S.L (0.71 * a) := h.of_sum (by norm_num) <| by
  --> ⊢ ∑ i, ∑ j, |c i| ^ m * |c j| ^ m * S.L i j ^ 2 ≤ 0.71 ^ 2 * ∑ i, ∑ j, |c i| ^ m * |c j| ^ m * S.e i j ^ 2
  rw [← sub_nonneg]
  --> ⊢ 0 ≤ 0.71 ^ 2 * ∑ i, ∑ j, |c i| ^ m * |c j| ^ m * S.e i j ^ 2 - ∑ i, ∑ j, |c i| ^ m * |c j| ^ m * S.L i j ^ 2
  simp only [mul_sum, ← sum_sub_distrib]
  --> ⊢ 0 ≤ ∑ x, ∑ x_1, (0.71 ^ 2 * (|c x| ^ m * |c x_1| ^ m * S.e x x_1 ^ 2) - |c x| ^ m * |c x_1| ^ m * S.L x x_1 ^ 2)
  refine sum_pairs fun α β _ => le_of_le_of_eq (b := |c α| ^ m * |c β| ^ m * S.e α β ^ 2
    * (0.0082 + 2 * (c α * c β / (c α ^ 2 + c β ^ 2)) ^ 2)) (by positivity) (by entries S α β)

theorem pair_le {x : ℝ} (x0 : 0 ≤ x) (x1 : x ≤ 1) (u v : ℝ) :
    x / (1 + x ^ 2) * (u + v) ^ 2 ≤ x * (2 - x) * u ^ 2 + v ^ 2 := by
  have h := sub_nonneg.2 x1
  --> h : 0 ≤ 1 - x
  rw [div_mul_eq_mul_div, div_le_iff₀ (by positivity)]
  --> ⊢ x * (u + v) ^ 2 ≤ (x * (2 - x) * u ^ 2 + v ^ 2) * (1 + x ^ 2)
  refine le_of_mul_le_mul_left ?_ (by positivity : 0 < 1 + x + x * (1 - x))
  --> ⊢ (1 + x + x * (1 - x)) * (x * (u + v) ^ 2) ≤ (1 + x + x * (1 - x)) * ((x * (2 - x) * u ^ 2 + v ^ 2) * (1 + x ^ 2))
  linear_combination (1 + x ^ 2) * sq_nonneg (x * (2 - x) * u - v) + x * ((1 - x) * (u + v)) ^ 2 * h

theorem pair_U (x u v : ℝ) :
    2 * (x * u - (1 + x) * v) ^ 2 ≤ (1 + x ^ 2) * (1.2 * |x| * u ^ 2 + (16 * |x| * (1 + x ^ 2) + 2) * v ^ 2) := by
  grw [← sq_abs, abs_sub, abs_mul, abs_mul, abs_add_le, abs_one, ← sq_abs x, ← sq_abs u, ← sq_abs v]
  --> ⊢ 2 * (|x| * |u| + (1 + |x|) * |v|) ^ 2 ≤ (1 + |x| ^ 2) * (1.2 * |x| * |u| ^ 2 + (16 * |x| * (1 + |x| ^ 2) + 2) * |v| ^ 2)
  have h (z) := mul_nonneg (abs_nonneg x) (sq_nonneg z)
  --> h : ∀ (z : ℝ), 0 ≤ |x| * z ^ 2
  generalize |x| = x, |u| = u, |v| = v at *
  --> h : ∀ (z : ℝ), 0 ≤ x * z ^ 2
  --> ⊢ 2 * (x * u + (1 + x) * v) ^ 2 ≤ (1 + x ^ 2) * (1.2 * x * u ^ 2 + (16 * x * (1 + x ^ 2) + 2) * v ^ 2)
  linarith [h ((1 + x) * (u - 5 * (1 + x) * v)), h ((1 - x) * u - (1 + x) * (3 + x) / 2.2 * v),
    h (x * (1 - 2 * x) * v), h ((x - 0.9) * v), h (x ^ 2 * v), h (x * v), h v]

/-- Each pair of entries of `τ` contributes at least this much to `qq`. -/
theorem le_qq {f : V → V → ℝ}
    (h : ∀ α β, |c β| ≤ |c α| → f α β + f β α ≤ |c β / c α| / (1 + (c β / c α) ^ 2) * (S.τ α β + S.τ β α) ^ 2) :
    ∑ α, ∑ β, f α β ≤ S.qq := by
  rw [← sub_nonneg]
  --> ⊢ 0 ≤ S.qq - ∑ α, ∑ β, f α β
  simp only [qq, dot, mul_sum, ← sum_sub_distrib]
  --> ⊢ 0 ≤ ∑ x, ∑ x_1, (2 * (S.τ x x_1 * S.Y x x_1) - S.Y x x_1 * S.Y x x_1 - f x x_1)
  refine sum_pairs fun α β l => ?_
  --> α β : V;  l : |c β| ≤ |c α|
  --> ⊢ 0 ≤ 2 * (S.τ α β * S.Y α β) - S.Y α β * S.Y α β - f α β + (2 * (S.τ β α * S.Y β α) - S.Y β α * S.Y β α - f β α)
  have x1 := (div_le_one (abs_pos.2 (c_ne α))).2 l
  --> x1 : |c β| / |c α| ≤ 1
  replace h := h α β l
  --> h : f α β + f β α ≤ |c β / c α| / (1 + (c β / c α) ^ 2) * (S.τ α β + S.τ β α) ^ 2
  rw [← sq_abs, abs_div] at h
  --> h : f α β + f β α ≤ |c β| / |c α| / (1 + (|c β| / |c α|) ^ 2) * (S.τ α β + S.τ β α) ^ 2
  simp only [Y, hadamard_apply, of_apply, min_eq_right x1, min_eq_left ((one_le_div (abs_pos.2 (c_ne β))).2 l)]
  --> ⊢ 0 ≤ 2 * (S.τ α β * (|c β| / |c α| * S.τ α β)) - |c β| / |c α| * S.τ α β * (|c β| / |c α| * S.τ α β) - f α β + (2 * (S.τ β α * (1 * S.τ β α)) - 1 * S.τ β α * (1 * S.τ β α) - f β α)
  linear_combination h + pair_le (by positivity) x1 (S.τ α β) (S.τ β α)

theorem tv_le {x : ℝ} (hx : |x| = 1) : x * (S.tv - dot S.t (S.s * S.Δ) - S.ee / 2 + 2 * dot S.J S.J) ≤ S.qq := by
  rw [tv, ← dot_sub, show S.v - S.s * S.Δ = C V (-1) * S.τ * C V 1 * S.R by simp [v, s, Δ, τ], dot_comm, dot_right, ← τ]
  --> ⊢ x * (dot (C V (-1) * S.τ * C V 1) S.τ - S.ee / 2 + 2 * dot S.J S.J) ≤ S.qq
  simp only [ee, dot, mul_sum, sum_div, ← sum_add_distrib, ← sum_sub_distrib]
  --> ⊢ ∑ x_1, ∑ i, x * ((C V (-1) * S.τ * C V 1) x_1 i * S.τ x_1 i - (C V 1 * S.e * C V 1) x_1 i * (C V 2 * S.e * C V 2) x_1 i / 2 + 2 * (S.J x_1 i * S.J x_1 i)) ≤ S.qq
  refine S.le_qq fun α β _ => ?_
  --> α β : V;  x✝ : |c β| ≤ |c α|
  --> ⊢ x * ((C V (-1) * S.τ * C V 1) α β * S.τ α β - (C V 1 * S.e * C V 1) α β * (C V 2 * S.e * C V 2) α β / 2 + 2 * (S.J α β * S.J α β)) + x * ((C V (-1) * S.τ * C V 1) β α * S.τ β α - (C V 1 * S.e * C V 1) β α * (C V 2 * S.e * C V 2) β α / 2 + 2 * (S.J β α * S.J β α)) ≤ |c β / c α| / (1 + (c β / c α) ^ 2) * (S.τ α β + S.τ β α) ^ 2
  grw [← one_mul |_|, ← congrArg (· * _) hx, ← abs_mul, ← le_abs_self]
  --> ⊢ … ≤ x * (c β / c α) / (1 + (c β / c α) ^ 2) * (S.τ α β + S.τ β α) ^ 2
  exact le_of_eq (by entries S α β)

theorem U_le : (dot S.U S.U - 2 * dot S.J S.J - 8 * ‖wt 1 1 S.E‖ ^ 2) / 1.2 ≤ S.qq := by
  simp only [dot, norm_wt, mul_sum, sum_div, ← sum_sub_distrib]
  --> ⊢ ∑ x, ∑ i, (S.U x i * S.U x i - 2 * (S.J x i * S.J x i) - 8 * (|c x| ^ 1 * |c i| ^ 1 * S.E x i ^ 2)) / 1.2 ≤ S.qq
  refine S.le_qq fun α β l => sub_nonneg.1 <| le_of_le_of_eq (div_nonneg (b := 1.2 * (1 + (c β / c α) ^ 2) ^ 2)
    (sub_nonneg.2 (pair_U (c β / c α) (S.τ α β + S.τ β α) (c α * c β ^ 2 * S.e α β))) (by positivity)) ?_
  --> α β : V;  l : |c β| ≤ |c α|  ⊢ (long)
  simp only [E, hadamard_apply, of_apply, min_comm (c α ^ 2), min_eq_left (sq_le_sq.2 l), zpow_one, mul_comm |c β|,
    show |c α| * |c β| = |c β / c α| * c α ^ 2 by rw [← sq_abs, abs_div]; /-> ⊢ |c α| * |c β| = |c β| / |c α| * |c α| ^ 2 -/ field_simp]
  entries S α β

/-- This is `0 ≤ ‖t - YR - sw (YR)‖²`. -/
theorem qq_le : S.qq ≤ S.tt / 2 + dot S.Y (S.Y * S.e) + dot (S.Y * S.R) (sw (S.Y * S.R)) := by
  have h1 : dot S.t (S.Y * S.R) = dot S.τ S.Y := by rw [dot_comm, dot_right, dot_comm, τ]
  have h2 : dot S.Y (S.Y * S.e) = dot (S.Y * S.R) (S.Y * S.R) - dot S.Y S.Y := by simp [dot_right, e]
  generalize S.Y * S.R = X at *
  --> X : Matrix V (H × V) ℝ;  h1 : dot S.t X = dot S.τ S.Y
  --> h2 : dot S.Y (S.Y * S.e) = dot X X - dot S.Y S.Y
  --> ⊢ S.qq ≤ S.tt / 2 + dot S.Y (S.Y * S.e) + dot X (sw X)
  have h := dot_nonneg (S.t - X - sw X)
  --> h : 0 ≤ dot (S.t - X - sw X) (S.t - X - sw X)
  simp only [dot_sub, sub_dot, ← dot_comm S.t X, dot_comm S.t (sw X), dot_sw, sw_t, sw_sw] at h
  --> h : 0 ≤ dot S.t S.t - dot S.t X - dot S.t X - (dot S.t X - dot X X - dot X (sw X)) - (dot S.t X - dot X (sw X) - dot X X)
  rw [qq, tt]
  --> ⊢ 2 * dot S.τ S.Y - dot S.Y S.Y ≤ dot S.t S.t / 2 + dot S.Y (S.Y * S.e) + dot X (sw X)
  linarith

end

end Kagome.Corner.Net

end

section -- Zigzag.Amplitudes


/-! The sizes of the errors, and the bounds that `Zigzag.Estimates` derives from them. Most have the name of what they bound.
The `linarith` of `Tactic.Arith` sees through these abbreviations.

Most of the constants are sums and products of these bounds:
* `1.05, 1.26, 0.1` for the operator norms of `R, MC⁻¹, e`, and `1.15, 1.032` for those of the vertex and the gate;
* `0.24, 0.25, 0.2` for those of `CRC⁻¹, MC⁻¹, r⁻¹Mr⁻¹` without the columns of the vacuum;
* `0.71y, 2.22y², 3.22y²` for those of `C⁻¹tC⁻¹, D2 - Δ², D2`;
* `2.07, 1.32` for the Hilbert–Schmidt norms of `MC⁻¹, C²`. -/

namespace Kagome.Corner

noncomputable section

open NNReal

/-- `y` bounds `‖Δ‖_op`, and `t0, th, t1, t2, tc` bound `‖t‖, ‖r⁻¹t‖, ‖C⁻¹t‖, ‖C⁻²t‖, ‖Ct‖`.
`e34` bounds `‖r³er⁴‖`, and so on. `f, g` bound `‖J‖, ‖rEr‖`, which weigh `e` by `min² max` and `min² √(min max)`. -/
structure Amp where
  (y t0 th t1 t2 tc e22 e33 e34 e44 f g : ℝ≥0)

namespace Amp

variable (k : Amp)

/-- The terms of higher order. -/
abbrev z := 1e-6 * k.y ^ 3

abbrev qq := k.t0 ^ 2 / 2 + 1.05 ^ 2 * (0.1 * (k.y * k.t1) ^ 2 + (0.24 * k.t0 + 1.05 * k.tc) ^ 2)
abbrev UU := 1.2 * k.qq + 8 * k.g ^ 2
abbrev U := sqrt (k.UU + 2 * k.f ^ 2)

abbrev CRΔ := k.t1 + 1.05 * k.e22
/-- `y ‖D2 - Δ²‖ ≤ D`. -/
abbrev D := 1.05 * k.y * (k.t1 + k.CRΔ)
abbrev cube := 3 * k.y * (k.y * k.t2 + 0.1 * k.CRΔ) * k.D / 1.05 + 5.22 * k.D ^ 2
abbrev cubic := k.cube + 0.1 * (k.y * k.e22) ^ 2 + 9.96 * (k.y * k.t1) ^ 2
abbrev MD2M := sqrt (((k.t0 + k.y * k.t1 + 1.05 * k.U) ^ 2 + 5.22 * k.D ^ 2) / 16 + 2.07 * k.y ^ 3 * (2.07 * k.y ^ 3 + 0.75 * k.D))
abbrev G := k.MD2M + 0.71 * k.y * k.t1 + 2.65 * k.tc + 1.11 * k.e44 + k.z

/-- `B, P, P2, N` bound `‖tMC⁻¹‖, ‖C⁻¹(tM - Φ)‖, ‖(tM + Φ)C⁻¹‖, ‖D2 W‖`. -/
abbrev B := 0.25 * k.t0 + 1.26 * k.tc
abbrev P := 1.05 * (k.U + k.f) + k.y * k.t1
abbrev P2 := k.B + 0.24 * k.f + 1.05 * k.e44
abbrev Φ := 0.357 * k.e33 + 1.05 * k.e34
abbrev ψ := sqrt (k.P * k.P2 + k.Φ ^ 2)
abbrev ψM := 0.2 * k.ψ + 1.6 * k.tc
abbrev QM := 0.25 * k.B + 1.83 * k.tc
abbrev N := 1.15 * k.y * k.t1
abbrev r1 := sqrt (k.ψ ^ 2 + 2 * k.B * k.QM + k.ψM ^ 2)
abbrev r2 := sqrt ((k.G + 0.5 * k.N + k.z) * (k.G + k.QM + 6.7 * k.tc + k.z) + (2.29 * k.ψM) ^ 2)

abbrev ψr := k.B ^ 2 + k.ψ * k.ψM
abbrev tail := 1.15 * (k.y * k.t1) ^ 2 + 2 * k.B * k.G + (0.82 * k.y * k.t1 + k.N + k.QM) * k.QM

/-- A bound for `|⟨v, δu⟩|` in the perturbation lemma. `err a` is its error, for residuals of size `a`. -/
abbrev first := 1.32 * k.e44 + k.z
abbrev err (a : ℝ≥0) := 0.351 * a ^ 2 + k.first * (40.2 * a + 4.1 * k.first)
abbrev err0 := k.err k.e33
abbrev err1 := k.err k.r1 + k.QM ^ 2
abbrev err2 := k.err (1.032 * k.r2) + 1.032 * k.r2 ^ 2 + k.cubic + 2 * k.tail

/-- What the terms of second order, other than `‖Δ³‖²`, can take from `mean + 0.5 variance`, and add to `mean + 1.25 variance`. -/
abbrev lower := 4 * (k.qq + k.y * k.th ^ 2) + 8 * k.f ^ 2 + k.ψr + 0.5 * (k.err0 + k.err2)
abbrev upper := 3.25 * k.t0 ^ 2 + 7 * (k.qq + k.y * k.th ^ 2) + 3.75 * k.UU + 0.5 * k.ψr
  + 0.25 * k.err0 + 1.5 * k.err1 + 1.25 * k.err2
/-- These are all of the order of `y⁶`. -/
abbrev second := [k.t0 ^ 2, k.y * k.th ^ 2, (k.y * k.t1) ^ 2, k.e33 ^ 2, k.f ^ 2, k.g ^ 2, k.B ^ 2,
  k.r1 ^ 2, k.r2 ^ 2, k.first ^ 2, k.qq, k.cubic, k.ψr, k.tail]

/-- The weighted sums that the certificate bounds. -/
abbrev tri := 8 * k.y * k.th ^ 2 + 71 * (k.y * k.t1) ^ 2 + 4 * (k.y ^ 2 * k.t2) ^ 2 + 7500 * k.tc ^ 2
abbrev edge := 60 * (k.y * k.e22) ^ 2 + 28 * k.g ^ 2 + 20 * k.f ^ 2 + 0.45 * k.e33 ^ 2 + 20 * k.e34 ^ 2 + 900000 * k.e44 ^ 2
abbrev total := k.tri + k.edge + 13.2 * k.y ^ 6

/-- The weights are sharp where all of these but the last two are equal (gen/weights.py). The divisors are the sizes in a
typical certificate. -/
abbrev point := [k.y ^ 3, k.t0 / 4.1, k.y * k.t1 / 0.6, k.y ^ 2 * k.t2 / 0.55, k.tc / 0.012, k.y * k.e22 / 0.22, k.e33 / 4.6,
  k.e34 / 0.08, k.e44 / 0.0003, k.f / 0.43, k.U / 3.61, k.MD2M / 3.44, k.ψ / 2.92, k.r1 / 3.08, k.r2 / 4.47, k.g, 0]

/-- These move the terms of higher order into `z`. -/
structure Small : Prop where
  le : k.y ≤ 1e-8 ∧ k.y ^ 2 ≤ 1e-8 * k.y ∧ k.y ^ 4 ≤ 1e-8 ^ 4 ∧ k.t0 ≤ 17 * k.y ^ 3 ∧ k.t1 ≤ k.y ^ 2 ∧ k.t2 ≤ 5 * k.y ∧
    k.e22 ≤ 8 * k.y ^ 2 ∧ k.e44 ≤ k.y ^ 3 ∧ k.y ^ 4 ≤ 1e-8 * k.y ^ 3 ∧ k.y ^ 6 ≤ 1e-16 * k.y ^ 4 ∧ 0 ≤ k.y ^ 4
  second : ∀ x ∈ k.second, x ≤ k.y ^ 4

/-- AM–GM, on all pairs from `point`, removes the cross terms. `Cert.scalar` pays for the multiples of `t0²`, after the lower
bound has gained `2.5 t0²` from its main terms. -/
theorem diagonal_le : k.lower ≤ 3 * k.t0 ^ 2 + 0.5 * k.total ∧ k.upper ≤ 11.5 * k.t0 ^ 2 + 1.25 * k.total ∧
    k.second.sum ≤ 10 * (k.t0 ^ 2 + k.total) := by
  have := k.point.pairwise_of_forall two_mul_le_add_sq
  --> this : List.Pairwise (fun x y => 2 * x * y ≤ x ^ 2 + y ^ 2) k.point
  simp only [List.pairwise_cons, List.forall_mem_cons] at this
  have e (x : ℝ≥0) := (sq_sqrt x).le
  --> e : ∀ (x : ℝ≥0), sqrt x ^ 2 ≤ x
  have : k.U ^ 2 ≤ _ ∧ k.MD2M ^ 2 ≤ _ ∧ k.ψ ^ 2 ≤ _ ∧ k.r1 ^ 2 ≤ _ ∧ k.r2 ^ 2 ≤ _ := ⟨e _, e _, e _, e _, e _⟩
  --> this : k.U ^ 2 ≤ k.UU + 2 * k.f ^ 2 ∧ k.MD2M ^ 2 ≤ ((k.t0 + k.y * k.t1 + 1.05 * k.U) ^ 2 + 5.22 * k.D ^ 2) / 16 + 2.07 * k.y ^ 3 * (2.07 * k.y ^ 3 + 0.75 * k.D) ∧ k.ψ ^ 2 ≤ k.P * k.P2 + k.Φ ^ 2 ∧ k.r1 ^ 2 ≤ k.ψ ^ 2 + 2 * k.B * k.QM + k.ψM ^ 2 ∧ k.r2 ^ 2 ≤ (k.G + 0.5 * k.N + k.z) * (k.G + k.QM + 6.7 * k.tc + k.z) + (2.29 * k.ψM) ^ 2
  simp only [List.sum_cons, List.sum_nil]
  --> ⊢ … ∧ … ∧ k.t0 ^ 2 + (k.y * k.th ^ 2 + ((k.y * k.t1) ^ 2 + (k.e33 ^ 2 + (k.f ^ 2 + (k.g ^ 2 + (k.B ^ 2 + (k.r1 ^ 2 + (k.r2 ^ 2 + (k.first ^ 2 + (k.qq + (k.cubic + (k.ψr + (k.tail + 0))))))))))))) ≤ 10 * (k.t0 ^ 2 + k.total)
  linarith [(k.y * k.th ^ 2).coe_nonneg]

theorem small (y0 : 0 < k.y) (y1 : k.y ≤ 1e-8) (h : k.tri ≤ 71 * k.y ^ 6 ∧ 6 * k.t0 ^ 2 + k.edge ≤ 1600 * k.y ^ 6) : k.Small := by
  have key {x b : ℝ≥0} (n) (h : (k.y ^ n * x) ^ 2 ≤ (k.y ^ n * b) ^ 2) : x ≤ b :=
    le_of_mul_le_mul_left (le_of_pow_le_pow_left₀ two_ne_zero zero_le h) (pow_pos y0 n)
  have y (n) := mul_le_mul_right y1 (k.y ^ n)
  --> y : ∀ (n : ℕ), k.y ^ n * k.y ≤ k.y ^ n * 1e-8
  have (x) (_ : x ∈ k.point) := sq_nonneg x
  --> this : ∀ x ∈ k.point, 0 ≤ x ^ 2
  simp only [List.forall_mem_cons] at this
  refine ⟨⟨y1, ?_, ?_, key 0 ?_, key 1 ?_, key 2 ?_, key 1 ?_, key 0 ?_, ?_, ?_, zero_le⟩,
    fun x hx => (List.single_le_sum (fun _ _ => zero_le) x hx).trans (k.diagonal_le.2.2.trans ?_)⟩ <;>
    linarith [y 1, y 2, y 3, y 4, y 5, (k.y * k.th ^ 2).coe_nonneg]

end Amp

end

end Kagome.Corner

end

section -- Zigzag.Estimates



/-! Bounds on the residuals of the three channels, and on their growth rates.

Most theorems have the name of what they bound. `Hs m n X a` means `‖rᵐXrⁿ‖ ≤ a`, so that a weight of 2 is a factor `C`,
and `Op` is the same for the operator norm. -/

namespace Kagome.Corner

noncomputable section

open Matrix Finset Scale Net
open scoped Matrix.Norms.Frobenius

variable {H V : Type} [Fintype H] [DecidableEq H] [Fintype V] [DecidableEq V] [Scale V] {S : Net H V}
  {k : Amp} {X : Matrix V (H × V) ℝ} {m n i j : ℤ} {a b η : ℝ}

theorem Le.sw (h : Hs m n X a) : Hs n m (sw X) a := Le.mono <| h.of_sum zero_le_one <| by
  --> ⊢ ∑ i, ∑ j, |c i| ^ n * |c j| ^ m * Net.sw X i j ^ 2 ≤ 1 ^ 2 * ∑ i, ∑ j, |c i| ^ m * |c j| ^ n * X i j ^ 2
  simp only [Fintype.sum_prod_type_right, mul_comm (_ ^ n), one_pow, one_mul]
  --> ⊢ ∑ x, ∑ y, ∑ x_1, |c (x_1, y)| ^ m * |c x| ^ n * Net.sw X x (x_1, y) ^ 2 ≤ ∑ x, ∑ y, ∑ x_1, |c x| ^ m * |c (x_1, y)| ^ n * X x (x_1, y) ^ 2
  exact sum_comm.le

theorem Le.flip (h : Hs m n S.t a) : Hs n m S.t a := S.sw_t ▸ h.sw

theorem Le.turn (h : Hs m n X a) : Hs n (m + 2) (Net.sw (C V (-1) * X)) a := (h.cl _ _ (by omega)).sw

theorem Le.conj {P : Type} [Fintype P] [DecidableEq P] [Scale P] {X : Matrix P (H × V) ℝ} (h : Hs m n X a) :
    Hs (m + 2) (n + 2) (C P (-1) * X * C (H × V) (-1)) a := (h.cl _ _ (by omega)).cr _ _ (by omega)

/-- The certificate and the crude bounds, in the norms of `Zigzag.Scale`. -/
structure Net.Bounds (S : Net H V) (k : Amp) : Prop where
  small : k.Small
  one_le : 1 ≤ Z V
  scalar : Abs (2 * S.s1 - S.s0) (k.y ^ 4)
  gate : OpLe (gate S.w) 1.032
  vertex : ∀ x, ∑ a, nsq (of (S.w a) *ᵥ x) ≤ 1.15 ^ 2 * nsq x
  vac : Hs (-2) 0 (1 - Off V) 1
  Fr : Hs 0 0 S.Fr 1.8
  F : Op 2 (-2) (S.R * Off (H × V)) 0.24
  G : Op 0 (-2) (S.M * Off (H × V)) 0.25
  bar : Op (-1) (-1) (S.M * Off (H × V)) 0.2
  e0 : Op 0 0 S.e 0.1
  e2 : Op 2 2 S.e (0.1 * k.y ^ 2)
  Δ : Op 0 0 S.Δ k.y
  Δ3 : Hs 0 0 (S.Δ * S.Δ * S.Δ) (40 * k.y ^ 3)
  tt : S.tt = k.t0 ^ 2
  th : Hs (-1) 0 S.t k.th
  t1 : Hs (-2) 0 S.t k.t1
  t2 : Hs (-4) 0 S.t k.t2
  tc : Hs 2 0 S.t k.tc
  e22 : Hs 2 2 S.e k.e22
  e33 : Hs 3 3 S.e k.e33
  e34 : Hs 3 4 S.e k.e34
  e44 : Hs 4 4 S.e k.e44
  f : Hs 4 2 S.L k.f
  g : ‖wt 1 1 S.E‖ ^ 2 = k.g ^ 2

namespace Net.Bounds

variable (h : S.Bounds k)
include h

/-! ### Bounded operators -/

theorem lift (hX : Hs m n X a) : Hs m n (S.lift X) (1.15 * a) := hX.of_sum (by norm_num) <| by
  --> ⊢ ∑ i, ∑ j, |c i| ^ m * |c j| ^ n * S.lift X i j ^ 2 ≤ 1.15 ^ 2 * ∑ i, ∑ j, |c i| ^ m * |c j| ^ n * X i j ^ 2
  simp only [Fintype.sum_prod_type_right, sum_comm (γ := H) (α := V), c, ← mul_sum]
  --> ⊢ ∑ x, ∑ x_1, |c x| ^ m * |c x_1| ^ n * ∑ i, ∑ i_1, S.lift X (i, x) (i_1, x_1) ^ 2 ≤ 1.15 ^ 2 * ∑ x, ∑ x_1, |c x| ^ m * |c x_1| ^ n * ∑ i, X x (i, x_1) ^ 2
  simp only [mul_sum (ι := V), mul_left_comm (1.15 ^ 2 : ℝ)]
  --> ⊢ … ≤ ∑ x, ∑ x_1, |c x| ^ m * |c x_1| ^ n * (1.15 ^ 2 * ∑ i, X x (i, x_1) ^ 2)
  gcongr with α _ β
  --> α : V;  a✝¹ : α ∈ univ;  β : V;  a✝ : β ∈ univ
  --> ⊢ ∑ i, ∑ i_1, S.lift X (i, α) (i_1, β) ^ 2 ≤ 1.15 ^ 2 * ∑ i, X α (i, β) ^ 2
  refine le_of_eq_of_le ?_ (nsq_eq (fun a => X α (a, β)) ▸ h.vertex _)
  --> ⊢ ∑ i, ∑ i_1, S.lift X (i, α) (i_1, β) ^ 2 = ∑ a, nsq (of (S.w a) *ᵥ fun a => X α (a, β))
  simp only [nsq_eq, mulVec, dotProduct, Net.lift, of_apply]
  --> ⊢ ∑ x, ∑ x_1, (∑ x_2, S.w x_2 x x_1 * X α (x_2, β)) ^ 2 = ∑ a, ∑ i, (∑ i_1, S.w a i i_1 * X α (i_1, β)) ^ 2
  congr! 5; /-> x✝² : H;  a✝² : x✝² ∈ univ;  x✝¹ : H;  a✝¹ : x✝¹ ∈ univ;  x✝ : H;  a✝ : x✝ ∈ univ  ⊢ S.w x✝ x✝² x✝¹ = S.w x✝² x✝¹ x✝ -/ rw [S.w_symm.swap12, S.w_symm.swap23]

theorem W (ht : Hs m n S.t a) : Hs (m + 2) (n + 2) S.W (1.15 * a) := (h.lift ht).conj

theorem K {X} (hX : Hs m n X a) : Hs (m + 2) (n + 2) (S.K X) (1.032 * a) := by
  refine (hX.of_sum (Y := of fun p q : H × V => (Kagome.gate S.w *ᵥ fun x => X (x.1, p.2) (x.2, q.2)) (p.1, q.1))
    (by norm_num) ?_).conj.cast (by ext; simp [K_apply, C, c]; ring) le_rfl
  --> ⊢ ∑ i, ∑ j, |c i| ^ m * |c j| ^ n * of (fun p q => (Kagome.gate S.w *ᵥ fun x => X (x.1, p.2) (x.2, q.2)) (p.1, q.1)) i j ^ 2 ≤ 1.032 ^ 2 * ∑ i, ∑ j, |c i| ^ m * |c j| ^ n * X i j ^ 2
  simp only [Fintype.sum_prod_type_right, sum_comm (γ := H) (α := V), c, of_apply, ← mul_sum]
  --> ⊢ ∑ x, ∑ x_1, |c x| ^ m * |c x_1| ^ n * ∑ i, ∑ x_2, (Kagome.gate S.w *ᵥ fun x_3 => X (x_3.1, x) (x_3.2, x_1)) (i, x_2) ^ 2 ≤ 1.032 ^ 2 * ∑ x, ∑ x_1, |c x| ^ m * |c x_1| ^ n * ∑ i, ∑ i_1, X (i, x) (i_1, x_1) ^ 2
  simp only [mul_sum (ι := V), mul_left_comm (1.032 ^ 2 : ℝ)]
  --> ⊢ … ≤ ∑ x, ∑ x_1, |c x| ^ m * |c x_1| ^ n * (1.032 ^ 2 * ∑ i, ∑ i_1, X (i, x) (i_1, x_1) ^ 2)
  gcongr with α _ β
  --> α : V;  a✝¹ : α ∈ univ;  β : V;  a✝ : β ∈ univ
  --> ⊢ ∑ i, ∑ x, (Kagome.gate S.w *ᵥ fun x => X (x.1, α) (x.2, β)) (i, x) ^ 2 ≤ 1.032 ^ 2 * ∑ i, ∑ i_1, X (i, α) (i_1, β) ^ 2
  simpa only [nsq_eq, Fintype.sum_prod_type] using h.gate.2 fun x => X (x.1, α) (x.2, β)

theorem R : Op 0 0 S.R 1.05 := Le.root (add_sub_cancel 1 (S.R * S.Rᵀ) ▸ op_one.add h.e0) (by norm_num)

theorem R1 : Op 1 0 S.R 1.001 :=
  have e := h.e0.mid (d := 0.1 * k.y) h.e2 1 1 (by linarith) (by linarith)
  Le.root (add_sub_cancel 1 (S.R * S.Rᵀ) ▸ (op_one.up 1 1).add e) (by linarith [h.small.le])

theorem F1 : Op 1 (-1) (S.R * Off (H × V)) 0.5022 := h.R.mask.mid h.F 1 (-1) (by norm_num) (by norm_num)

theorem F2 : Op 2 (-2) S.R 1.241 := (h.F.split (h.R1.up 2 0)).mono

theorem M : Op 0 (-2) S.M 1.26 :=
  (h.G.split (S.M_eq ▸ h.Δ.add ((h.R1.T.cr 1).mul h.R1))).mono (by linarith [h.small.le])

theorem Fw : Hs 0 0 S.Fw 2.07 := (h.lift h.Fr).cast S.lift_Fr.symm

/-- Splits off the vacuum between `X` and `M`, where `Le.mulOff` does so after `M`. -/
theorem mulM {P : Type} [Fintype P] [DecidableEq P] [Scale P] {X : Matrix P (H × V) ℝ}
    (hM : Op n i (S.M * Off (H × V)) η) (h1 : Hs m (-i) X a) (h2 : Hs m j X b) (l : -2 ≤ n := by decide) :
    Hs m n (X * S.M) (η * a + 1.26 * b) :=
  ((hM.mul' h1.T).add ((h.M.T.up n 0 ⟨l, le_rfl⟩).mul' (h2.T.vac _))).T.cast (by simp)

/-! ### The main term -/

theorem t0 : Hs 0 0 S.t k.t0 := hs_dot h.tt.le

theorem s : Hs 0 0 S.s k.t1 := h.t1.cl (-1) 0

theorem op : Op 0 0 S.s (k.y ^ 2) := h.s.toOp.mono (by linarith [h.small.le])

theorem op2 : Op 0 (-2) S.s (0.71 * k.y) :=
  have := h.small.le
  have h1 : Op (-4) (-2) S.t 0.503 :=
    (Le.split ((((h.R.mul h.G).cl 2).sub (h.F.cl 3)).cast (by simp [t]) le_rfl) h.t2.toOp).mono
  (h1.mid h.t1.flip.toOp (-2) (-2) (by linarith) (by linarith)).cl (-1) 0

theorem qq : S.qq ≤ k.qq := by
  have Y {m a} (ht : Hs m 0 S.t a) : Hs _ _ S.Y _ :=
    (ht.mul h.R.T).hadamard 2 fun _ _ => pow_le_pow_left₀ (by positivity) (min_le_right (1 : ℝ) _) 2
  --> Y : ∀ {m : ℤ} {a : ℝ}, Hs m 0 S.t a → Hs (m + 2) (0 - 2) S.Y (a * 1.05)
  have h1 : Hs _ _ S.Y _ :=
    (h.tc.mul h.R.T).hadamard 0 fun _ _ => pow_le_one₀ (a := min (1 : ℝ) _) (by positivity) (min_le_left ..)
  --> h1 : Hs (2 + 0) (0 - 0) S.Y (↑k.tc * 1.05)
  have h2 := (Y h.t0).mulOff h.F (h1.mul h.R)
  --> h2 : Le true (0 + 2) (-2) (S.Y * S.R) (↑k.t0 * 1.05 * 0.24 + ↑k.tc * 1.05 * 1.05)
  linarith [S.qq_le, h.tt, (Y h.t1).dot ((Y h.t1).mul h.e2), h2.dot h2.sw]

theorem J : Hs 0 0 S.J k.f := (h.f.cl 2).cr 1

/-- `‖J‖²` is kept, because its total coefficient in the variance is negative. -/
theorem tv : Abs (S.tv - S.ee / 2 + 2 * dot S.J S.J) (k.qq + k.y * k.th ^ 2) ∧
    dot S.U S.U ≤ k.UU + 2 * dot S.J S.J ∧ 0 ≤ dot S.J S.J ∧ dot S.J S.J ≤ k.f ^ 2 := by
  have : Hs 1 0 (S.s * S.Δ) _ := (h.th.cl (-1) 1).mul h.Δ
  --> this : Hs 1 0 (S.s * S.Δ) (↑k.th * ↑k.y)
  linarith [h.qq, h.g, S.U_le, S.tv_le abs_one, S.tv_le ((abs_neg 1).trans abs_one), h.th.dot this, h.J.dot h.J,
    dot_nonneg S.J]

theorem U : Hs 0 0 S.U k.U := hs_dot (le_sq_sqrt (by linarith [h.tv]))

/-! ### The discarded part of `M²` -/

theorem CRΔ {p} (ht : Le p 0 0 S.s a) (he : Le p 2 2 S.e b) : Le p 0 0 (C V 1 * S.R * S.Δ) (a + b * 1.05) :=
  (ht.sub (p.or_false ▸ ((he.cl 1 0).cr 1 0).mul h.R)).cast (by simp [Net.Δ, Net.s, t, e]) le_rfl

theorem D {p} (ht : Le p 0 0 S.s a) (he : Le p 2 2 S.e b) : Le p 0 0 (S.D2 - S.Δ * S.Δ) (1.05 * (2 * a + 1.05 * b)) :=
  ((h.R.T.mul (h.CRΔ ht he)).add (h.R.T.mul ht).T).cast (by simp [D2, Net.s, Net.Δ, t]; /-> ⊢ S.M * S.M - S.Rᵀ * (C V 2 * S.R) - (S.M * S.M - S.Rᵀ * (C V 1 * (S.R * S.M)) - (S.M * (S.Rᵀ * (C V 1 * S.R)) - S.Rᵀ * (C V 1 * (S.R * (S.Rᵀ * (C V 1 * S.R)))))) = S.Rᵀ * (C V 1 * (S.R * S.M)) - S.Rᵀ * (C V 1 * (S.R * (S.Rᵀ * (C V 1 * S.R)))) + (S.M * (S.Rᵀ * (C V 1 * S.R)) - S.Rᵀ * (C V 2 * S.R)) -/ abel)

theorem D2_sub : Hs 0 0 (S.D2 - S.Δ * S.Δ) (11 * k.y ^ 2) :=
  have := h.small.le
  (h.D h.s h.e22).mono

theorem D_op : Op 0 0 (S.D2 - S.Δ * S.Δ) (2.22 * k.y ^ 2) := (h.D h.op h.e2).mono (by linarith [sq_nonneg k.y])

theorem D2 : Op 0 0 S.D2 (3.22 * k.y ^ 2) := (h.D_op.add (h.Δ.mul h.Δ)).cast (by simp)

theorem cube : Abs (cube S.D2 - S.dd) k.cube := by
  have h1 := h.CRΔ h.s h.e22
  --> h1 : Le true 0 0 (C V 1 * S.R * S.Δ) (↑k.t1 + ↑k.e22 * 1.05)
  have h2 : Hs 0 0 (S.R * (S.Δ * S.Δ * (S.Δ * S.Δ))) _ :=
    (((((h.t2.cl (-2) 0).mul h.Δ).sub (h.e0.mul h1)).mul h.Δ).mul h.Δ).cast (by simp [t, e, M_eq]) le_rfl
  --> h2 : Hs 0 0 (S.R * (S.Δ * S.Δ * (S.Δ * S.Δ))) ((↑k.t2 * ↑k.y + 0.1 * (↑k.t1 + ↑k.e22 * 1.05)) * ↑k.y * ↑k.y)
  have D := h.D h.s h.e22
  --> D : Le true 0 0 (S.D2 - S.Δ * S.Δ) (1.05 * (2 * ↑k.t1 + 1.05 * ↑k.e22))
  linarith [S.cube_D2, (h.s.add h1).dot h2, ((h.Δ.mul h.Δ).mul D).dot D, (h.D_op.mul D).dot D]

theorem ε : Hs 0 0 S.ε k.e22 := (h.e22.cl 1).cr 1

theorem cubic : Abs S.cubic k.cubic := by
  have e : Op 0 0 S.ε _ := (h.e2.cl 1).cr 1
  --> e : Op 0 0 S.ε (0.1 * ↑k.y ^ 2)
  rw [Net.cubic, Corner.cube.eq_1 S.ε]
  --> ⊢ Abs (Corner.cube S.D2 - S.dd + dot (S.ε * S.ε) S.ε + 3 * dot S.s (S.s * S.D2 - S.ε * S.s)) ↑k.cubic
  linarith [h.cube, (e.mul h.ε).dot h.ε, h.s.dot ((h.s.mul h.D2).sub (e.mul h.s))]

/-- `MC⁻¹` has a bounded Hilbert–Schmidt norm, so only the operator norm of `Δ` counts. -/
theorem MD2M {X : Matrix (H × V) (H × V) ℝ} (h1 : Op 0 0 X 0.25) (h2 : Hs 0 0 X 2.07) : Hs 0 0 (S.M * (S.D2 * X)) k.MD2M := by
  have D := h.D h.s h.e22
  --> D : Le true 0 0 (S.D2 - S.Δ * S.Δ) (1.05 * (2 * ↑k.t1 + 1.05 * ↑k.e22))
  have Δ := h.Δ.mul h.Δ
  --> Δ : Le (false || false) 0 0 (S.Δ * S.Δ) (↑k.y * ↑k.y)
  have h3 : Hs 0 0 (C V 1 * S.R * (S.D2 * X)) _ := (((h.t0.add (h.s.mul h.Δ)).add (h.U.mul h.R)).mul h1).cast
    (by simp [Net.D2, Net.U, Net.s, Net.ε, τ, Net.Δ, t, e]; abel) le_rfl
  --> h3 : Hs 0 0 (C V 1 * S.R * (S.D2 * X)) ((↑k.t0 + ↑k.t1 * ↑k.y + ↑k.U * 1.05) * 0.25)
  have h4 := (Δ.mul h2).add (D.mul h1)
  --> h4 : Le (false || false || true) 0 0 (S.Δ * S.Δ * X + (S.D2 - S.Δ * S.Δ) * X) (↑k.y * ↑k.y * 2.07 + 1.05 * (2 * ↑k.t1 + 1.05 * ↑k.e22) * 0.25)
  have e := dot_left (S.D2 - S.Δ * S.Δ) ((S.D2 - S.Δ * S.Δ) * X) (S.Δ * S.Δ * X)
  --> e : dot ((S.D2 - S.Δ * S.Δ) * ((S.D2 - S.Δ * S.Δ) * X)) (S.Δ * S.Δ * X) = dot ((S.D2 - S.Δ * S.Δ) * X) ((S.D2 - S.Δ * S.Δ)ᵀ * (S.Δ * S.Δ * X))
  rw [show (S.D2 - S.Δ * S.Δ)ᵀ = S.D2 - S.Δ * S.Δ by simp [Net.D2]] at e
  --> e : … = dot ((S.D2 - S.Δ * S.Δ) * X) ((S.D2 - S.Δ * S.Δ) * (S.Δ * S.Δ * X))
  refine hs_dot (le_sq_sqrt ?_)
  --> ⊢ dot (S.M * (S.D2 * X)) (S.M * (S.D2 * X)) ≤ ↑(((k.t0 + k.y * k.t1 + 1.05 * k.U) ^ 2 + 5.22 * k.D ^ 2) / 16 + 2.07 * k.y ^ 3 * (2.07 * k.y ^ 3 + 0.75 * k.D))
  grw [dot_M, (h3.dot h3).2, ← add_sub_cancel (S.Δ * S.Δ * X) (S.D2 * X), ← sub_mul, mul_add (_ - _), add_dot,
    dot_add (_ * ((_ - _) * X))]
  linarith [(h.Δ.mul h4).dot (h.Δ.mul h4), (D.mul (Δ.mul h1)).dot h4, (D.mul h1).dot (D.mul (Δ.mul h1)),
    (h.D_op.mul (D.mul h1)).dot (D.mul h1)]

/-! ### The residuals -/

theorem tM0 : Hs 0 0 (S.t * S.M) (k.tc * 1.26) := S.M_tr ▸ h.tc.flip.mul h.M.T

theorem tM2 : Hs 0 (-2) (S.t * S.M) k.B := (h.t0.mulOff h.G h.tM0).mono

/-- Interpolates between `tM = τCR + tΔ`, which allows `C⁻¹` on the left, and the bound for `MC⁻¹`. -/
theorem tM : Hs (-1) (-1) (S.t * S.M) k.ψ :=
  have h1 : Hs (-2) 0 (S.t * S.M - S.Φ) k.P := ((((h.U.add h.J.T).cl 1).mul h.R).add (h.t1.mul h.Δ)).cast S.tM_sub
  have h2 : Hs 0 (-2) (S.t * S.M + S.Φ) k.P2 :=
    (h.tM2.add (((h.f.cl 2).cr 2).mulOff h.F (((h.e44.L.cl 2).cr 2).mul h.R))).mono
  h1.mid' h2 ((((S.half h.e33).cl 2).cr 2).mulOff h.F1 (((h.e34.L.cl 2).cr 2).mul h.R)).mono

theorem ψM : Hs (-1) (-1) (S.ψ * S.M) k.ψM := (h.mulM h.bar h.tM.turn ((h.tc.mul h.M).turn.up (-1) 4)).mono

theorem ψM2 : Hs (-2) 0 (S.ψ * S.M) k.QM :=
  (h.mulM h.G h.tM2.turn (h.tc.mul h.M).turn).mono (by linarith [k.tc.coe_nonneg])

theorem r1 : Hs (-1) (-1) S.r1 k.r1 := hs_pair <| le_sq_sqrt <| by
  --> ⊢ dot (wt (-1) (-1) S.r1) (wt (-1) (-1) S.r1) ≤ ↑(k.ψ ^ 2 + 2 * k.B * k.QM + k.ψM ^ 2)
  rw [Net.r1, wt_add, add_dot, dot_add, dot_add]
  --> ⊢ dot (wt (-1) (-1) (S.t * S.M)) (wt (-1) (-1) (S.t * S.M)) + dot (wt (-1) (-1) (S.t * S.M)) (wt (-1) (-1) (S.ψ * S.M)) + (dot (wt (-1) (-1) (S.ψ * S.M)) (wt (-1) (-1) (S.t * S.M)) + dot (wt (-1) (-1) (S.ψ * S.M)) (wt (-1) (-1) (S.ψ * S.M))) ≤ …
  linarith [h.tM.pair h.tM, h.tM2.pair h.ψM2, h.ψM2.pair h.tM2, h.ψM.pair h.ψM]

theorem Q : Hs 0 2 S.Q k.B :=
  (h.K ((h.t0.cl 1).offMul h.F (h.R.T.mul (h.tc.cl 1)))).cast (by simp [K_gram, Net.Q, Net.W])

theorem QM : Hs 0 0 (S.Q * S.M) k.QM := (h.mulM h.G h.Q (h.M.mul (h.W h.tc.flip))).mono

theorem N (ht : Hs 0 n S.t a) : Hs 0 (n + 2) (S.D2 * S.W) (1.15 * k.y * a) :=
  have := h.small.le
  have h1 := h.Δ.mulOff h.G (((h.Δ.mul h.Δ).add ((h.CRΔ h.op h.e2).T.mul h.R)).cast (by simp [M_eq]) le_rfl)
  have h2 : Op 0 (-2) S.D2 k.y := (h1.add (h.R.T.mul h.op2)).cast (by simp [Net.D2, Net.Δ, Net.s, t])
  (h2.mul (h.W ht)).mono

theorem G2 : Hs 0 (-2) S.G k.G :=
  have := h.small.le
  have h1 := h.R.T.mul h.tM0
  have h2 := (h.Δ.mul (h.Δ3.add (h.Δ.mul h.D2_sub))).add (h.D2_sub.mul h.D2)
  have h3 := (h2.add (h1.add h1.T)).sub ((h.R.T.mul ((h.e44.cl 2).cr 2)).mul h.R)
  have h4 := ((h.MD2M ((h.G.cr (-1) 0).cast (by simp [Net.Fw, C_Off])) h.Fw.mask).cr 1).add (h.s.T.mul h.op2).mask
  (Le.split (h4.cast (by simp [Net.G, x2, B, Net.D2, Net.s, t, Net.Fw, ← C_Off]; abel) le_rfl)
    (h3.cast (by simp [Net.G, x2, B, Net.D2, t, e]; abel) le_rfl)).mono

/-- `r2` is the symmetric part of `G + 2MQM`. The part of `MQM` that is too large to interpolate is `RᵀψM`. -/
theorem r2 : Hs (-1) (-1) S.r2 k.r2 := by
  have := h.small.le
  --> this : k.y ≤ 1e-8 ∧ k.y ^ 2 ≤ 1e-8 * k.y ∧ k.y ^ 4 ≤ 1e-8 ^ 4 ∧ k.t0 ≤ 17 * k.y ^ 3 ∧ k.t1 ≤ k.y ^ 2 ∧ k.t2 ≤ 5 * k.y ∧ k.e22 ≤ 8 * k.y ^ 2 ∧ k.e44 ≤ k.y ^ 3 ∧ k.y ^ 4 ≤ 1e-8 * k.y ^ 3 ∧ k.y ^ 6 ≤ 1e-16 * k.y ^ 4 ∧ 0 ≤ k.y ^ 4
  have h1 : Hs 0 0 (S.Rᵀ * (S.ψ * S.M)) _ := h.R.T.mul (S.M_tr ▸ h.tM0.turn.mul h.M.T)
  --> h1 : Hs 0 0 (S.Rᵀ * (S.ψ * S.M)) (1.05 * (↑k.tc * 1.26 * 1.26))
  have h2 : Hs 0 0 (S.D2 * S.W * S.M) _ := S.M_tr ▸ (h.N (h.t0.mono (b := 17 * k.y ^ 3))).mul h.M.T
  --> h2 : Hs 0 0 (S.D2 * S.W * S.M) (1.15 * ↑k.y * (17 * ↑k.y ^ 3) * 1.26)
  have e : S.M * (S.Q * S.M) = S.Rᵀ * (S.ψ * S.M) + S.D2 * S.W * S.M := by rw [← Matrix.mul_assoc, MQ_eq]; /-> ⊢ (S.Rᵀ * S.ψ + S.D2 * S.W) * S.M = S.Rᵀ * (S.ψ * S.M) + S.D2 * S.W * S.M -/ simp
  have h3 := (h.N h.t1.flip).mulOff h.G h2
  --> h3 : Le true 0 (-2) (S.D2 * S.W * S.M) (1.15 * ↑k.y * ↑k.t1 * 0.25 + 1.15 * ↑k.y * (17 * ↑k.y ^ 3) * 1.26)
  have h4 := (h.QM.offMul h.G ((h1.add h2).cast (by rw [M_tr, e]) le_rfl)).add (h.ψM2.offMul h.F h1)
  --> h4 : Le true (-2) 0 (S.Mᵀ * (S.Q * S.M) + S.Rᵀ * (S.ψ * S.M)) (↑k.QM * 0.25 + (1.05 * (↑k.tc * 1.26 * 1.26) + 1.15 * ↑k.y * (17 * ↑k.y ^ 3) * 1.26) + (↑k.QM * 0.24 + 1.05 * (↑k.tc * 1.26 * 1.26)))
  have h5 := (h.R.mid (d := 1.145) h.F2 1 (-1) (by norm_num) (by norm_num)).T.mul h.ψM
  --> h5 : Le (false || true) (-1) (-1) (S.Rᵀ * (S.ψ * S.M)) (1.145 * ↑k.ψM)
  have h6 : Hs (-1) (-1) (S.G + (S.M * (S.Q * S.M) + S.M * (S.Q * S.M))) k.r2 :=
    Le.mid' ((h.G2.add (h3.add h3)).cast (by rw [e]; abel)) ((h.G2.T.add (h4.add h4)).cast (by simp; abel)) (h5.add h5).mono
  exact ((h6.add h6.T).smul one_half_pos.le).cast (by simp [Net.r2]; /-> ⊢ S.G + (S.M * (S.Q * S.M) + S.M * (S.Qᵀ * S.M)) = 2⁻¹ • S.G + (2⁻¹ • (S.M * (S.Q * S.M)) + 2⁻¹ • (S.M * (S.Q * S.M))) + (2⁻¹ • S.G + (2⁻¹ • (S.M * (S.Qᵀ * S.M)) + 2⁻¹ • (S.M * (S.Qᵀ * S.M)))) -/ module)

theorem ψr : Abs (dot S.v S.ψ) (k.B ^ 2) ∧ Abs S.ψr k.ψr := by
  have h1 : Abs (dot S.v S.ψ) _ := (h.tM2.cl (-1)).dot h.tM2.turn
  --> h1 : Abs (dot S.v S.ψ) (↑k.B * ↑k.B)
  have h2 : Abs (dot S.ψ _) _ := h.tM.turn.dot (h.ψM.cl (-1))
  --> h2 : Abs (dot S.ψ (C V (-1) * (S.ψ * S.M))) (↑k.ψ * ↑k.ψM)
  rw [Net.ψr]
  --> ⊢ Abs (dot S.v S.ψ) (↑k.B ^ 2) ∧ Abs (dot S.v S.ψ + dot S.ψ (C V (-1) * (S.ψ * S.M))) ↑k.ψr
  linarith

theorem tail : Abs S.tail k.tail := by
  rw [Net.tail, dot_add]
  --> ⊢ Abs (dot (S.s * S.W) S.t + dot (S.s * S.W) (C V (-1) * (S.ψ * S.M)) + 2 * dot S.Q S.G + dot (S.Q * S.M) (S.D2 * S.W + (S.Q * S.M)ᵀ)) ↑k.tail
  linarith [(h.op.mul (h.W h.t1)).dot h.t1.flip, (h.op2.mul (h.W h.t1.flip)).dot (h.ψM2.cl (-1)), h.Q.dot h.G2,
    h.QM.dot ((h.N h.t1.flip).add h.QM.T)]

/-! ### The growth rates -/

/-- Each of these norms is bounded in terms of the other. -/
theorem size : Hs 0 0 (C V 2) 1.32 ∧ Hs (-2) 0 S.u 1.32 := by
  have h0 : Hs 0 0 (C V 2) ‖C V 2‖ := hs_of (by rw [wt_zero])
  have h1 : Hs (-2) 0 S.u (0.24 * ‖C V 2‖ + 1.001) := by
    refine ((h0.mul (h.F.cl 1)).sw.add (h.vac.mul (h.R1.cl 3))).cast ?_
    --> ⊢ S.u = sw (C V 2 * (C V 1 * (S.R * Off (H × V)))) + (1 - Off V) * (C V 3 * S.R)
    have e : sw (S.u * Off (H × V)) = Off V * sw S.u := by ext; /-> i✝ : V;  j✝ : H × V  ⊢ sw (S.u * Off (H × V)) i✝ j✝ = (Off V * sw S.u) i✝ j✝ -/ simp [sw, off, mul_comm]
    rw [sw_u, u, Matrix.mul_assoc] at e
    --> e : sw (C V 3 * (S.R * Off (H × V))) = Off V * (C V 3 * S.R)
    simp [e, u]
  have e : dot (C V (-1) * S.u) (C V (-1) * S.u) = dot (C V 2) (C V 2 + S.ε) := by
    convert dot_flip (C V 1) (C V 1 * S.R) (C V 1) (C V 1 * S.R) using 2 <;> simp [u, Net.ε, e]
  rw [dot_add, dot_self (C V 2)] at e
  --> e : dot (C V (-1) * S.u) (C V (-1) * S.u) = ‖C V 2‖ ^ 2 + dot (C V 2) S.ε
  have := h.small.le
  --> this : k.y ≤ 1e-8 ∧ k.y ^ 2 ≤ 1e-8 * k.y ∧ k.y ^ 4 ≤ 1e-8 ^ 4 ∧ k.t0 ≤ 17 * k.y ^ 3 ∧ k.t1 ≤ k.y ^ 2 ∧ k.t2 ≤ 5 * k.y ∧ k.e22 ≤ 8 * k.y ^ 2 ∧ k.e44 ≤ k.y ^ 3 ∧ k.y ^ 4 ≤ 1e-8 * k.y ^ 3 ∧ k.y ^ 6 ≤ 1e-16 * k.y ^ 4 ∧ 0 ≤ k.y ^ 4
  have : ‖C V 2‖ ≤ 1.32 := by
    linarith [(h1.cl (-1)).dot (h1.cl (-1)), h0.dot (h.ε.mono (b := 1e-8)), sq_nonneg (‖C V 2‖ - 1.32)]
  exact ⟨h0.mono, h1.mono⟩

theorem s0 : Abs S.s0 (1.32 * k.e44) := S.dot_s0 2 2 2 ▸ h.size.1.dot ((h.e44.cl 2).cr 2)

/-- The hypotheses of `channel` about inner products. -/
theorem first :
    (Abs (dot (C V (-1) * (S.u + S.t)) (C V 1 * (S.u + S.t)) - Z V) (4 * k.first) ∧
      Abs (dot (C V (-1) * (S.u + S.t)) S.r1) k.first) ∧
    Abs (dot (S.K S.x2) S.x2 - Z V) (4 * k.first) ∧ Abs (dot (S.K S.x2) S.r2) k.first := by
  have : Abs S.ee _ := ((h.e33.cl 1).cr 1).dot ((h.e33.cl 2).cr 2)
  --> this : Abs S.ee (↑k.e33 * ↑k.e33)
  have := h.small.second
  --> this : ∀ x ∈ k.second, x ≤ k.y ^ 4
  simp only [List.forall_mem_cons] at this
  --> this : k.t0 ^ 2 ≤ k.y ^ 4 ∧ k.y * k.th ^ 2 ≤ k.y ^ 4 ∧ (k.y * k.t1) ^ 2 ≤ k.y ^ 4 ∧ k.e33 ^ 2 ≤ k.y ^ 4 ∧ k.f ^ 2 ≤ k.y ^ 4 ∧ k.g ^ 2 ≤ k.y ^ 4 ∧ k.B ^ 2 ≤ k.y ^ 4 ∧ k.r1 ^ 2 ≤ k.y ^ 4 ∧ k.r2 ^ 2 ≤ k.y ^ 4 ∧ k.first ^ 2 ≤ k.y ^ 4 ∧ k.qq ≤ k.y ^ 4 ∧ k.cubic ≤ k.y ^ 4 ∧ k.ψr ≤ k.y ^ 4 ∧ k.tail ≤ k.y ^ 4 ∧ ∀ x ∈ [], x ≤ k.y ^ 4
  rw [den1, num1, den2, num2]
  --> ⊢ (Abs (Z V + S.s0 + 2 * S.s1 + S.tt - Z V) (4 * ↑k.first) ∧ Abs (2 * (S.s1 + S.tt + S.tv) + dot S.v S.ψ) ↑k.first) ∧ Abs (Z V + S.s0 + 6 * S.s1 + 5 * S.tt + 6 * S.tv + 2 * (dot (S.s * S.W) S.t + dot S.v S.ψ) - Z V) (4 * ↑k.first) ∧ Abs (S.main2 + S.cubic + 2 * S.tail) ↑k.first
  linarith [h.scalar, h.s0, h.tt, h.tv, h.ψr, h.cubic, h.tail, (h.op.mul (h.W h.t1)).dot h.t1.flip, dot_nonneg S.U,
    sq_nonneg k.t0, h.small.le, show Abs S.dd _ from h.Δ3.dot h.Δ3]

theorem tiny : k.e33 ^ 2 + k.first ^ 2 ≤ 1e-14 ∧ k.r1 ^ 2 + k.first ^ 2 ≤ 1e-14 ∧
    (1.032 * k.r2) ^ 2 + k.first ^ 2 ≤ 1e-14 ∧ k.t1 ≤ 0.01 := by
  have ⟨_, h1⟩ := h.small
  --> le✝ : k.y ≤ 1e-8 ∧ k.y ^ 2 ≤ 1e-8 * k.y ∧ k.y ^ 4 ≤ 1e-8 ^ 4 ∧ k.t0 ≤ 17 * k.y ^ 3 ∧ k.t1 ≤ k.y ^ 2 ∧ k.t2 ≤ 5 * k.y ∧ k.e22 ≤ 8 * k.y ^ 2 ∧ k.e44 ≤ k.y ^ 3 ∧ k.y ^ 4 ≤ 1e-8 * k.y ^ 3 ∧ k.y ^ 6 ≤ 1e-16 * k.y ^ 4 ∧ 0 ≤ k.y ^ 4
  --> h1 : ∀ x ∈ k.second, x ≤ k.y ^ 4
  simp only [List.forall_mem_cons] at h1
  --> h1 : k.t0 ^ 2 ≤ k.y ^ 4 ∧ k.y * k.th ^ 2 ≤ k.y ^ 4 ∧ (k.y * k.t1) ^ 2 ≤ k.y ^ 4 ∧ k.e33 ^ 2 ≤ k.y ^ 4 ∧ k.f ^ 2 ≤ k.y ^ 4 ∧ k.g ^ 2 ≤ k.y ^ 4 ∧ k.B ^ 2 ≤ k.y ^ 4 ∧ k.r1 ^ 2 ≤ k.y ^ 4 ∧ k.r2 ^ 2 ≤ k.y ^ 4 ∧ k.first ^ 2 ≤ k.y ^ 4 ∧ k.qq ≤ k.y ^ 4 ∧ k.cubic ≤ k.y ^ 4 ∧ k.ψr ≤ k.y ^ 4 ∧ k.tail ≤ k.y ^ 4 ∧ ∀ x ∈ [], x ≤ k.y ^ 4
  linarith

/-- The growth rate of `Tr 𝒯₀ᵏ`. Those of `𝒯₁` and `𝒯₂` follow. -/
theorem rate0 (T : Tame (kron (fun a => wt (-1) 1 (site c S.A a)) fun a => wt (-1) 1 (site c S.A a)) 0.35) :
    ∃ ξ, Dominant (kron (site c S.A) (site c S.A)) ξ ∧ Abs (ξ * Z V - S.s0 - S.ee) k.err0 := by
  rw [← S.dot_s0 2 2 2]
  --> ⊢ ∃ ξ, … ∧ Abs (ξ * Z V - dot (C V 2) (C V 2 * S.e * C V 2) - S.ee) ↑k.err0
  exact channel (ν := k.first) T S.right0 S.left0 (((h.size.1.cl 1 (-1)).cr 1 (-1)).cast (by simp))
    (h.size.1.up 1 1).mono ((h.e33.cl 2).cr 2) ((h.e33.cl 1).cr 1) h.one_le
    (by rw [dot_Z 2 4, S.dot_s0 2 2 2]; linarith [h.s0, k.z.coe_nonneg]) h.tiny.1

theorem rate1
    (T : Tame (kron (fun a => wt (-1) 1 (site c S.A a)) fun a => wt (-1) 1 (site' S.w c S.A a)) 0.35) :
    ∃ ξ, Dominant (kron (site c S.A) (site' S.w c S.A)) ξ ∧ Abs (ξ * Z V - 2 * (S.s1 + S.tt + S.tv + S.ψr)) k.err1 := by
  have h1 : Hs (-2) 0 (S.u + S.t) 2 := (h.size.2.add h.t1).mono (by linarith [h.tiny.2.2.2])
  obtain ⟨ξ, hξ, e⟩ := channel T S.right1 S.left1 (((h1.sw.cl 1).up (-1) (-1)).cast (by simp))
    ((h1.cl (-1)).up 1 1) h.r1 h.r1.sw.conj h.one_le h.first.1 h.tiny.2.1
  --> ξ : ℝ;  hξ : Dominant (kron (site c S.A) (site' S.w c S.A)) ξ
  --> e : Abs (ξ * Z V - dot (C V (-1) * (S.u + S.t)) S.r1 - dot (dual S.r1) S.r1) (0.351 * ↑k.r1 ^ 2 + ↑k.first * (40.2 * ↑k.r1 + 4.1 * ↑k.first))
  exact ⟨ξ, hξ, by linarith [S.num1, S.dot_r1, (h.ψM2.cl (-1)).sw.dot (h.ψM2.cl (-1))]⟩

theorem rate2
    (T : Tame (kron (fun a => wt (-1) 1 (site' S.w c S.A a)) fun a => wt (-1) 1 (site' S.w c S.A a)) 0.35) :
    ∃ ξ, Dominant (kron (site' S.w c S.A) (site' S.w c S.A)) ξ ∧ Abs (ξ * Z V - S.main2) k.err2 := by
  have h0 : Hs 0 (-2) S.x2 1.9 := (((h.size.2.add h.t1).T.mul (h.F2.cl 1)).add
    (h.R.T.mul (h.t1.flip.cl 1))).cast (by simp [x2, u, B]; abel) (by linarith [h.tiny.2.2.2])
  have h1 := h0.mid (S.x2_tr ▸ h0.T) (-1) (-1) h0.nonneg (sq _).ge
  --> h1 : Le true (-1) (-1) S.x2 1.9
  obtain ⟨ξ, hξ, e⟩ := channel T S.right2 S.left2 h1.mono (h.K h1).mono h.r2.mono (h.K h.r2) h.one_le h.first.2
    h.tiny.2.2.1
  --> ξ : ℝ;  hξ : Dominant (kron (site' S.w c S.A) (site' S.w c S.A)) ξ
  --> e : Abs (ξ * Z V - dot (S.K S.x2) S.r2 - dot (S.K S.r2) S.r2) (0.351 * (1.032 * ↑k.r2) ^ 2 + ↑k.first * (40.2 * (1.032 * ↑k.r2) + 4.1 * ↑k.first))
  exact ⟨ξ, hξ, by linarith [S.num2, h.cubic, h.tail, (h.K h.r2).dot h.r2]⟩

end Net.Bounds

end

end Kagome.Corner

end

section -- Armchair.Residual





/-! The trial vector of the armchair ring is `ψ = Tr ∏ FrᵀFr`, where `Fr` has the blocks `AᵃC⁻¹`. The mirror replaces
`Fr` by `Fl`, with the blocks `C⁻¹Aᵃ`, and the gates replace it by `Fw = MC⁻¹`. The two results are close because
`FwᵀFw - FlᵀFl = C⁻¹(M² - RᵀC²R)C⁻¹`, and the other sites supply a factor `C` on either side. -/

namespace Kagome.Corner

noncomputable section

open Matrix Finset Scale Net
open scoped Matrix.Norms.Frobenius

variable {H V P : Type} [Fintype H] [DecidableEq H] [Fintype V] [DecidableEq V] [Fintype P] [DecidableEq P]
  [Scale V] [Scale P] {S : Net H V} {k : Amp} {o : V} {n : ℕ} [NeZero n] {y : ℝ} {s : H → ℕ} {p : V → ℕ}

/-- The blocks of `X`, as the site tensor for a pair of legs. -/
def pairs (X : Matrix (H × V) (H × V) ℝ) (p : H × H) : Matrix V V ℝ := of fun α β => X (p.1, α) (p.2, β)

theorem pairs_mul (X Y : Matrix P (H × V) ℝ) : pairs (Xᵀ * Y) = fun p => (cols X p.1)ᵀ * cols Y p.2 := rfl

theorem cols_sw (X : Matrix V (H × V) ℝ) (a : H) : cols (sw X) a = (cols X a)ᵀ := rfl

/-- The state with the site tensor `PXᵀX`, where `P` is the parity of a bond. -/
def ringState (p : V → ℕ) (n : ℕ) [NeZero n] (X : Matrix P (H × V) ℝ) : Cfg H n → ℝ :=
  mps n fun q => parity p (-1) * pairs (Xᵀ * X) q

theorem twist_state {X : Matrix V (H × V) ℝ} (h : ∀ a, Graded p p (s a) (cols X a)) :
    twist s n *ᵥ ringState p n X = ringState p n (sw X) := by
  ext x
  --> x : Cfg H n  ⊢ (twist s n *ᵥ ringState p n X) x = ringState p n (sw X) x
  rw [twist, ← mulVec_mulVec, parity_fst, tpow_diagonal, mulVec_diagonal, mirror_mulVec, Function.comp_apply, ringState,
    mps, ← cyc_reflect _ (-1)]
  --> ⊢ ((∏ i, (-1) ^ (s (x i).1 % 2)) * cyc fun i => (parity p (-1) * pairs (Xᵀ * X) (reflected x (-1 - i)))ᵀ) = ringState p n (sw X) x
  conv_rhs =>
    --> | ringState p n (sw X) x
    simp only [ringState, mps, pairs_mul, cols_sw, transpose_transpose, ← mul_assoc, ← (h _).sign, smul_mul_assoc, cyc_smul]
    --> | (∏ i, (-1) ^ (s (x i).1 % 2)) * cyc fun i => cols X (x i).1 * parity p (-1) * (cols X (x i).2)ᵀ
    rw [cyc_shift]
  --> ⊢ … = (∏ i, (-1) ^ (s (x i).1 % 2)) * cyc fun i => (cols X (x i).2)ᵀ * (cols X (x (i + 1)).1 * parity p (-1))
  simp [reflected, pairs_mul, parity_symm]

namespace Net

variable (S)

theorem gate_state : tpow n (gate S.w) *ᵥ ringState p n S.Fr = ringState p n S.Fw := by
  have e (X a) : ∑ q, gate S.w a q • pairs X q = pairs (C (H × V) 1 * S.K X * C (H × V) 1) a := by
    ext α β
    --> α β : V  ⊢ (∑ q, gate S.w a q • pairs X q) α β = pairs (C (H × V) 1 * S.K X * C (H × V) 1) a α β
    simp only [pairs, of_apply, C, mul_diagonal, diagonal_mul, K_apply, c, zpow_one, Matrix.sum_apply]
    --> ⊢ ∑ c, (gate S.w a c • of fun α β => X (c.1, α) (c.2, β)) α β = c α * ((gate S.w *ᵥ fun x => X (x.1, α) (x.2, β)) (a.1, a.2) / (c α * c β)) * c β
    rw [mul_right_comm, mul_div_cancel₀ _ (mul_ne_zero (c_ne α) (c_ne β))]
    --> ⊢ ∑ c, (gate S.w a c • of fun α β => X (c.1, α) (c.2, β)) α β = (gate S.w *ᵥ fun x => X (x.1, α) (x.2, β)) (a.1, a.2)
    rfl
  simp only [ringState, tpow_mps, ← Matrix.mul_smul, ← mul_sum, e]
  --> ⊢ (mps n fun p_1 => parity p (-1) * pairs (C (H × V) 1 * S.K (S.Frᵀ * S.Fr) * C (H × V) 1) p_1) = mps n fun q => parity p (-1) * pairs (S.Fwᵀ * S.Fw) q
  simp [K_gram, lift_Fr]

variable {S} (hs : Conserved S.w S.A s p) (a : H)

include hs

theorem graded_Fr : Graded p p (s a) (cols S.Fr a) := S.cols_Fr ▸ hs.site a

theorem graded_Fl : Graded p p (s a) (cols S.Fl a) := S.sw_Fr ▸ (graded_Fr hs a).T

theorem graded_Fw : Graded (joint s p) p (s a) (cols S.Fw a) := S.Fw_eq ▸ (Graded.kron hs.vertex hs.site).cols a

end Net

/-- The weight of a state with a tiny `c` decays as long as it avoids the vacuum. The constants come from `damper`:
`1.45 ≥ 1.34 + 0.25² · 1.6`, `1.45 · 0.0034 ≥ 0.25² · 0.077` and `1.45 · 12000 ≥ 7 · 48²`. -/
abbrev leak (y : ℝ) (j : ℕ) : ℝ := 0.0034 ^ j + 12000 * y ^ 2

/-- The weight of a state that is seen through `j` sites. -/
def seen (y : ℝ) (j : ℕ) (i : P) : ℝ := 1.45 ^ j * (c i ^ 2 + leak y j * off i ^ 2)

theorem sum_seen (j : ℕ) (x : P → ℝ) :
    ∑ i, seen y j i * x i ^ 2 = 1.45 ^ j * (nsq (C P 1 *ᵥ x) + leak y j * nsq (Off P *ᵥ x)) := by
  simp only [nsq_eq, mul_sum, ← sum_add_distrib, C, mulVec_diagonal, zpow_one, seen]
  --> ⊢ ∑ i, 1.45 ^ j * (c i ^ 2 + leak y j * off i ^ 2) * x i ^ 2 = ∑ i, 1.45 ^ j * ((c i * x i) ^ 2 + leak y j * (off i * x i) ^ 2)
  exact sum_congr rfl fun _ _ => by ring

theorem off_sq (i : P) : 1 - c i ^ 2 ≤ off i ^ 2 ∧ off i ^ 2 ≤ 1 := by
  rcases off_eq i with e | e
  --> e : off i = 1
  · simp [e, sq_nonneg]
  --> e : off i = 0 ∧ r i = 1
  · simp [← sq_abs (c i), abs_c, e]

theorem sum_le_split {a b : ℝ} {d : P → ℝ} (h : ∀ i, d i ≤ a * c i ^ 2 + b * off i ^ 2) (x : P → ℝ) :
    ∑ i, d i * x i ^ 2 ≤ a * nsq (C P 1 *ᵥ x) + b * nsq (Off P *ᵥ x) := by
  simp only [nsq_eq, mul_sum, ← sum_add_distrib, C, mulVec_diagonal, zpow_one]
  --> ⊢ ∑ i, d i * x i ^ 2 ≤ ∑ x_1, (a * (c x_1 * x x_1) ^ 2 + b * (off x_1 * x x_1) ^ 2)
  exact sum_le_sum fun i _ => by linear_combination x i ^ 2 * h i

theorem nsq_le_split (x : P → ℝ) : nsq x ≤ nsq (C P 1 *ᵥ x) + nsq (Off P *ᵥ x) := by
  simpa only [one_mul, ← nsq_eq] using sum_le_split (a := 1) (b := 1) (d := fun _ => 1) (fun i => by linarith [off_sq i]) x

/-- The squared norm of a site that is seen through `i` sites on its left and `j` on its right. -/
theorem wsq_pairs {X : Matrix (H × V) (H × V) ℝ} {a b d : ℝ} (h2 : Hs 2 2 X a) (hl : Hs 2 0 X b) (hr : Hs 0 2 X b)
    (h0 : Hs 0 0 X d) (i j : ℕ) : ∑ p, wsq (seen y i) (seen y j) (pairs X p) ≤ 1.45 ^ i * 1.45 ^ j *
      (a ^ 2 + (leak y j * b ^ 2 + leak y i * (b ^ 2 + leak y j * d ^ 2))) := by
  nth_grw 1 [← hl.sq_le]
  --> ⊢ … ≤ 1.45 ^ i * 1.45 ^ j * (a ^ 2 + (leak y j * hsq (wt 2 0 X) + …))
  grw [← hr.sq_le, ← h2.sq_le, ← h0.sq_le]
  --> ⊢ … ≤ 1.45 ^ i * 1.45 ^ j * (hsq (wt 2 2 X) + (leak y j * hsq (wt 2 0 X) + leak y i * (hsq (wt 0 2 X) + leak y j * hsq (wt 0 0 X))))
  simp only [hsq, ← frob_sq, norm_wt]
  --> ⊢ … ≤ 1.45 ^ i * 1.45 ^ j * (∑ i, ∑ j, |c i| ^ 2 * |c j| ^ 2 * X i j ^ 2 + (leak y j * ∑ i, ∑ j, |c i| ^ 2 * |c j| ^ 0 * X i j ^ 2 + leak y i * (∑ i, ∑ j, |c i| ^ 0 * |c j| ^ 2 * X i j ^ 2 + leak y j * ∑ i, ∑ j, |c i| ^ 0 * |c j| ^ 0 * X i j ^ 2)))
  simp only [wsq, Fintype.sum_prod_type, sum_comm (γ := V) (α := H), mul_sum, ← sum_add_distrib, zpow_ofNat, sq_abs,
    seen, pairs, of_apply, c]
  gcongr ∑ a, ∑ b, ∑ α, ∑ β, ?_ with a _ b _ α _ β
  --> h2 : Hs 2 2 X a✝⁴;  hl : Hs 2 0 X b✝;  hr : Hs 0 2 X b✝;  a : H;  a✝³ : a ∈ univ;  b : H
  --> a✝² : b ∈ univ;  α : V;  a✝¹ : α ∈ univ;  β : V;  a✝ : β ∈ univ
  --> ⊢ 1.45 ^ i * (c α ^ 2 + leak y i * off α ^ 2) * (1.45 ^ j * (c β ^ 2 + leak y j * off β ^ 2) * X (a, α) (b, β) ^ 2) ≤ 1.45 ^ i * 1.45 ^ j * (c α ^ 2 * c β ^ 2 * X (a, α) (b, β) ^ 2 + (leak y j * (c α ^ 2 * |c β| ^ 0 * X (a, α) (b, β) ^ 2) + leak y i * (|c α| ^ 0 * c β ^ 2 * X (a, α) (b, β) ^ 2 + leak y j * (|c α| ^ 0 * |c β| ^ 0 * X (a, α) (b, β) ^ 2))))
  grw [(off_sq α).2, (off_sq β).2]
  --> ⊢ 1.45 ^ i * (c α ^ 2 + leak y i * 1) * (1.45 ^ j * (c β ^ 2 + leak y j * 1) * X (a, α) (b, β) ^ 2) ≤ …
  exact le_of_eq (by ring)

namespace Net.Bounds

variable {σ : V → ℝ} {B : H → Matrix V V ℝ} (h : S.Bounds k) (N : Norms S.w o c σ r S.A B)
  (ho : ∀ α, off α = if α = o then 0 else 1)

include h

theorem off_Fl : Op 0 0 (S.Fl * Off (H × V)) 0.24 := ((h.F.cl 1 0).cr (-1) 0).cast (by simp [Fl, C_Off])

theorem gram_Fl : Hs 0 0 (S.Flᵀ * S.Fl) 3 :=
  ((S.sw_Fr ▸ h.Fr.sw).T.mul ((h.F2.cl 1).cr (-1) 0)).mono

theorem gram_Fw : Hs 0 0 (S.Fwᵀ * S.Fw) 3 := (h.Fw.T.mul (h.M.cr (-1) 0)).mono

theorem gram_sub : Hs 0 2 (S.Fwᵀ * S.Fw - S.Flᵀ * S.Fl) (48 * k.y) :=
  have := h.small.le
  have t := ((h.t2.mid h.t2.flip (-2) (-2) k.t2.coe_nonneg (sq _).ge).cl (-1) 0).cr (-1) 0
  (((h.Δ.mul h.Fw).add (h.R.T.mul t)).T.cr (-1) 2).cast (by simp [Net.Fw, Fl, Net.Δ, Net.t])

include N

/-- The main term is `Δ²`, and `‖Δ²‖² ≤ ‖Δ³‖ ‖1‖ y`, where `‖1‖² = dim (H ⊗ V)`. -/
theorem gram_sub' : Hs 2 2 (S.Fwᵀ * S.Fw - S.Flᵀ * S.Fl) (26000 * k.y ^ 2) := by
  have one : Hs 0 0 (1 : Matrix (H × V) (H × V) ℝ) 15000000 := hs_of <| frob_le (by norm_num) <| by
    --> ⊢ ∑ i, ∑ j, wt 0 0 1 i j ^ 2 ≤ 15000000 ^ 2
    grw [wt_zero, ← hsq, hsq_one, Fintype.card_prod, N.card.1, N.card.2]
    --> ⊢ ↑(20000 * 10 ^ 10) ≤ 15000000 ^ 2
    norm_num
  have sq : Hs 0 0 (S.Δ * S.Δ) (25000 * k.y ^ 2 : NNReal) := hs_dot <| by
    --> ⊢ dot (S.Δ * S.Δ) (S.Δ * S.Δ) ≤ ↑(25000 * k.y ^ 2) ^ 2
    have e := h.Δ3.dot (one.mul h.Δ)
    --> e : Abs (dot (S.Δ * S.Δ * S.Δ) (1 * S.Δ)) (40 * ↑k.y ^ 3 * (15000000 * ↑k.y))
    rw [dot_right, one_mul, Δ_tr] at e
    --> e : Abs (dot (S.Δ * S.Δ) (S.Δ * S.Δ)) (40 * ↑k.y ^ 3 * (15000000 * ↑k.y))
    linarith [sq_nonneg (k.y ^ 2)]
  exact (h.D2_sub.add sq).conj.cast (by simp [Net.Fw, Fl, Net.D2]) (by linarith [sq_nonneg k.y])

/-- The rows of the vacuum only see `Cv`, since `CFlᵀ = RᵀC`. -/
theorem cols_Fw (v : V → ℝ) : ∑ a, nsq (cols S.Fw a *ᵥ v) ≤ 1.6 * nsq (C V 1 *ᵥ v) + 0.077 * nsq (Off V *ᵥ v) := calc
  _ ≤ 1.15 ^ 2 * ∑ a, nsq (cols S.Fr a *ᵥ v) := by
    simp only [nsq_eq, Fintype.sum_prod_type_right, Fw_eq, cols_Fr, cols_corner S.w_symm, sum_comm (γ := H) (α := V)]
    --> ⊢ ∑ y, ∑ x, ∑ x_1, (∑ x_2, S.w x x_1 x_2 * (site c S.A x_2 *ᵥ v) y) ^ 2 ≤ 1.15 ^ 2 * ∑ y, ∑ x, (site c S.A x *ᵥ v) y ^ 2
    rw [mul_sum]
    --> ⊢ … ≤ ∑ i, 1.15 ^ 2 * ∑ x, (site c S.A x *ᵥ v) i ^ 2
    exact sum_le_sum fun α _ => by simpa only [nsq_eq] using! h.vertex fun a => (site c S.A a *ᵥ v) α
  _ ≤ _ := by
    grw [← nsq_stack, show stack (cols S.Fr) = S.Flᵀ from congrArg transpose S.sw_Fr, nsq_le_split (S.Flᵀ *ᵥ v),
      show C _ 1 *ᵥ S.Flᵀ *ᵥ v = S.Rᵀ *ᵥ C V 1 *ᵥ v by simp [Fl], h.R.T.opLe.2,
      show Off _ *ᵥ S.Flᵀ *ᵥ v = (S.Fl * Off (H × V))ᵀ *ᵥ v by simp, h.off_Fl.T.opLe.2, nsq_le_split v]
    --> ⊢ 1.15 ^ 2 * (1.05 ^ 2 * nsq (C V 1 *ᵥ v) + 0.24 ^ 2 * (nsq (C V 1 *ᵥ v) + nsq (Off V *ᵥ v))) ≤ …
    linarith only [nsq_nonneg (C V 1 *ᵥ v), nsq_nonneg (Off V *ᵥ v)]

/-- `C` passes through a site, since `C FlᵀFl` has the block columns `Rᵀ Frᵃ C`. -/
theorem pass_C {X : Matrix (H × V) (H × V) ℝ} (near : Hs 2 0 (X - S.Flᵀ * S.Fl) (48 * k.y)) (v : V → ℝ) :
    ∑ a, nsq (C (H × V) 1 *ᵥ cols X a *ᵥ v) ≤ 1.34 * nsq (C V 1 *ᵥ v) + 7 * (48 * k.y) ^ 2 * nsq v := by
  obtain ⟨D, hD, e⟩ : ∃ D, Hs 0 0 D (48 * k.y) ∧ C (H × V) 1 * X = S.Rᵀ * S.Fr * C (H × V) 1 + D :=
    ⟨_, near.cl 1 0, by simp [Fl, Net.Fr]⟩
  have each (a : H) : nsq (C (H × V) 1 *ᵥ cols X a *ᵥ v)
      ≤ (1 + 1 / 6) * (1.05 ^ 2 * nsq (site c S.A a *ᵥ C V 1 *ᵥ v) + 6 * nsq v * hsq (cols D a)) := by
    rw [mulVec_mulVec, ← cols_mul, e, show cols (_ + D) a = cols _ a + cols D a from rfl, cols_C, cols_mul, cols_Fr,
      add_mulVec, ← mulVec_mulVec, ← mulVec_mulVec]
    --> ⊢ nsq (S.Rᵀ *ᵥ site c S.A a *ᵥ C V 1 *ᵥ v + cols D a *ᵥ v) ≤ …
    exact nsq_add_le zero_le_one (by norm_num) (mul_nonneg (sq_nonneg _) (nsq_nonneg _))
      (mul_nonneg (mul_nonneg (by norm_num) (nsq_nonneg v)) (hsq_nonneg _)) ((h.R.T.opLe.2 _).trans (one_mul _).ge)
      (by linarith only [nsq_mulVec_le (cols D a) v])
  have := nsq_nonneg v
  --> this : 0 ≤ nsq v
  grw [sum_le_sum fun a _ => each a, ← mul_sum, sum_add_distrib, ← mul_sum, ← mul_sum, N.row, sum_hsq_cols, hD.hsq_le]
  --> ⊢ (1 + 1 / 6) * (1.05 ^ 2 * (1.04 * nsq (C V 1 *ᵥ v)) + 6 * nsq v * (48 * ↑k.y) ^ 2) ≤ …
  linarith only [nsq_nonneg (C V 1 *ᵥ v)]

/-- One more site turns the weights `seen j` into `seen (j + 1)`. This applies to both `Fw` and `Fl`. -/
theorem damper {X : Matrix P (H × V) ℝ} (hs : Hs 0 0 (Xᵀ * X) 3) (near : Hs 2 0 (Xᵀ * X - S.Flᵀ * S.Fl) (48 * k.y))
    (small : Op 0 0 (X * Off (H × V)) 0.25)
    (col : ∀ v, ∑ a, nsq (cols X a *ᵥ v) ≤ 1.6 * nsq (C V 1 *ᵥ v) + 0.077 * nsq (Off V *ᵥ v)) :
    Damper (seen k.y) (3 ^ 2) (pairs (Xᵀ * X)) := by
  have left (j : ℕ) : Damps (pairs (Xᵀ * X)) (seen k.y j) (seen k.y (j + 1)) := fun v => by
    --> j : ℕ;  v : V → ℝ
    --> ⊢ ∑ p, ∑ α, seen (↑k.y) j α * (pairs (Xᵀ * X) p *ᵥ v) α ^ 2 ≤ ∑ α, seen (↑k.y) (j + 1) α * v α ^ 2
    have off : ∑ a, nsq (Off (H × V) *ᵥ cols (Xᵀ * X) a *ᵥ v) ≤ 0.25 ^ 2 * ∑ a, nsq (cols X a *ᵥ v) := by
      refine (sum_le_sum fun a _ => le_of_eq_of_le ?_ (small.T.opLe.2 _)).trans (mul_sum ..).ge
      --> a : H;  x✝ : a ∈ univ
      --> ⊢ nsq (Off (H × V) *ᵥ cols (Xᵀ * X) a *ᵥ v) = nsq ((X * Off (H × V))ᵀ *ᵥ cols X a *ᵥ v)
      simp [cols_mul]
    calc _ = ∑ a, ∑ q, seen k.y j q * (cols (Xᵀ * X) a *ᵥ v) q ^ 2 := by
          rw [Fintype.sum_prod_type_right]
          --> ⊢ ∑ y, ∑ x, ∑ α, seen (↑k.y) j α * (pairs (Xᵀ * X) (x, y) *ᵥ v) α ^ 2 = …
          simp only [Fintype.sum_prod_type]
          --> ⊢ … = ∑ x, ∑ x_1, ∑ y, seen (↑k.y) j (x_1, y) * (cols (Xᵀ * X) x *ᵥ v) (x_1, y) ^ 2
          rfl
      _ ≤ _ := by
        simp only [sum_seen, ← mul_sum, sum_add_distrib]
        --> ⊢ 1.45 ^ j * (∑ x, nsq (C (H × V) 1 *ᵥ cols (Xᵀ * X) x *ᵥ v) + leak (↑k.y) j * ∑ i, nsq (Off (H × V) *ᵥ cols (Xᵀ * X) i *ᵥ v)) ≤ 1.45 ^ (j + 1) * (nsq (C V 1 *ᵥ v) + leak (↑k.y) (j + 1) * nsq (Off V *ᵥ v))
        grw [h.pass_C N near, off, col, nsq_le_split v, leak, leak, pow_succ _ j, pow_succ _ j, mul_assoc (1.45 ^ j : ℝ)]
        --> ⊢ 1.45 ^ j * (1.34 * nsq (C V 1 *ᵥ v) + 7 * (48 * ↑k.y) ^ 2 * (nsq (C V 1 *ᵥ v) + nsq (Off V *ᵥ v)) + (34e-4 ^ j + 12000 * ↑k.y ^ 2) * (0.25 ^ 2 * (1.6 * nsq (C V 1 *ᵥ v) + 77e-3 * nsq (Off V *ᵥ v)))) ≤ 1.45 ^ j * (1.45 * (nsq (C V 1 *ᵥ v) + (34e-4 ^ j * 34e-4 + 12000 * ↑k.y ^ 2) * nsq (Off V *ᵥ v)))
        gcongr 1.45 ^ j * ?_
        --> ⊢ … + … ≤ 1.45 * …
        have := h.small.le
        --> this : k.y ≤ 1e-8 ∧ k.y ^ 2 ≤ 1e-8 * k.y ∧ k.y ^ 4 ≤ 1e-8 ^ 4 ∧ k.t0 ≤ 17 * k.y ^ 3 ∧ k.t1 ≤ k.y ^ 2 ∧ k.t2 ≤ 5 * k.y ∧ k.e22 ≤ 8 * k.y ^ 2 ∧ k.e44 ≤ k.y ^ 3 ∧ k.y ^ 4 ≤ 1e-8 * k.y ^ 3 ∧ k.y ^ 6 ≤ 1e-16 * k.y ^ 4 ∧ 0 ≤ k.y ^ 4
        have y2 : (k.y : ℝ) ^ 2 ≤ 1e-16 := by linarith
        have s0 : (0 : ℝ) ≤ 0.0034 ^ j := by positivity
        have s1 : (0.0034 : ℝ) ^ j ≤ 1 := pow_le_one₀ (by norm_num) (by norm_num)
        have a0 := nsq_nonneg (C V 1 *ᵥ v)
        --> a0 : 0 ≤ nsq (C V 1 *ᵥ v)
        have b0 := nsq_nonneg (Off V *ᵥ v)
        --> b0 : 0 ≤ nsq (Off V *ᵥ v)
        linarith only [a0, mul_le_mul_of_nonneg_left y2 a0, mul_le_mul_of_nonneg_left s1 a0, mul_nonneg s0 b0,
          mul_nonneg (sq_nonneg (k.y : ℝ)) b0]
  refine ⟨fun j α => by unfold seen; positivity, fun α => ?_, le_of_eq_of_le ?_ hs.hsq_le, left,
    fun j v => le_of_eq_of_le (Fintype.sum_equiv (Equiv.prodComm H H) _ _ fun p => by simp [pairs_mul]) (left j v)⟩
  --> α : V  ⊢ 1 ≤ seen (↑k.y) 0 α
  · rw [seen]; /-> ⊢ 1 ≤ 1.45 ^ 0 * (c α ^ 2 + leak (↑k.y) 0 * off α ^ 2) -/ linarith [off_sq α, sq_nonneg (k.y * off α)]
  --> ⊢ ∑ p, hsq (pairs (Xᵀ * X) p) = hsq (Xᵀ * X)
  · simp only [hsq, Fintype.sum_prod_type, sum_comm (γ := V) (α := H)]
    --> ⊢ ∑ x, ∑ y, ∑ i, ∑ j, pairs (Xᵀ * X) (x, y) i j ^ 2 = ∑ x, ∑ y, ∑ x_1, ∑ y_1, (Xᵀ * X) (x, x_1) (y, y_1) ^ 2
    rfl

include ho

/-- The residual `K^⊗n ψ - Sψ`. In each of its 23 terms, one site is seen through 10 and 11 others. -/
theorem residual (p : V → ℕ) :
    len (ringState p 23 S.Fw - ringState p 23 S.Fl) ≤ (23 : ℕ) * (1e-22 + 12000000 * k.y ^ 2) := by
  have near : Hs 2 0 (S.Fwᵀ * S.Fw - S.Flᵀ * S.Fl) (48 * k.y) := h.gram_sub.T.cast (by simp)
  have Dw := h.damper N h.gram_Fw near ((h.G.cr (-1) 0).cast (by simp [Net.Fw, C_Off])) (h.cols_Fw N)
  --> Dw : Damper (seen ↑k.y) (3 ^ 2) (pairs (S.Fwᵀ * S.Fw))
  have Dl := h.damper N h.gram_Fl (hs_of (frob_le near.nonneg (by simp [wt]))) h.off_Fl.mono fun v => by
    --> v : V → ℝ  ⊢ ∑ a, nsq (cols S.Fl a *ᵥ v) ≤ 1.6 * nsq (C V 1 *ᵥ v) + 77e-3 * nsq (Off V *ᵥ v)
    simp only [← sw_Fr, cols_sw, cols_Fr]
    --> ⊢ ∑ x, nsq ((site c S.A x)ᵀ *ᵥ v) ≤ 1.6 * nsq (C V 1 *ᵥ v) + 77e-3 * nsq (Off V *ᵥ v)
    refine (N.col v).trans (sum_le_split (fun β => ?_) v)
    --> β : V  ⊢ (if β = o then 1.32 else 71e-3) ≤ 1.6 * c β ^ 2 + 77e-3 * off β ^ 2
    have := (off_sq β).1
    --> this : 1 - c β ^ 2 ≤ off β ^ 2
    rw [ho] at this ⊢
    --> this : 1 - c β ^ 2 ≤ (if β = o then 0 else 1) ^ 2
    --> ⊢ (if β = o then 1.32 else 71e-3) ≤ 1.6 * c β ^ 2 + 77e-3 * (if β = o then 0 else 1) ^ 2
    split_ifs at this ⊢ <;> linarith only [this, sq_nonneg (c β)]
  --> Dl : Damper (seen ↑k.y) (3 ^ 2) (pairs (S.Flᵀ * S.Fl))
  refine mps_sub_le (i := 10) (j := 11) (Dw.signed p) (Dl.signed p) (by positivity) (le_of_eq_of_le ?_
    ((mul_le_mul_of_nonneg_right (wsq_pairs (y := k.y) (h.gram_sub' N) near h.gram_sub
      (h.gram_Fw.sub h.gram_Fl) 10 11) (sq_nonneg 3)).trans ?_))
  --> ⊢ (∑ p_1, wsq (seen (↑k.y) 10) (seen (↑k.y) 11) (parity p (-1) * pairs (S.Fwᵀ * S.Fw) p_1 - parity p (-1) * pairs (S.Flᵀ * S.Fl) p_1)) * 3 ^ 2 = (∑ p, wsq (seen (↑k.y) 10) (seen (↑k.y) 11) (pairs (S.Fwᵀ * S.Fw - S.Flᵀ * S.Fl) p)) * 3 ^ 2
  · simp only [wsq, ← Matrix.mul_sub, sq_parity_mul]
    --> ⊢ (∑ p, ∑ x, seen (↑k.y) 10 x * ∑ x_1, seen (↑k.y) 11 x_1 * (pairs (S.Fwᵀ * S.Fw) p - pairs (S.Flᵀ * S.Fl) p) x x_1 ^ 2) * 3 ^ 2 = (∑ p, ∑ α, seen (↑k.y) 10 α * ∑ β, seen (↑k.y) 11 β * pairs (S.Fwᵀ * S.Fw - S.Flᵀ * S.Fl) p α β ^ 2) * 3 ^ 2
    rfl
  --> ⊢ 1.45 ^ 10 * 1.45 ^ 11 * ((26000 * ↑k.y ^ 2) ^ 2 + (leak (↑k.y) 11 * (48 * ↑k.y) ^ 2 + leak (↑k.y) 10 * ((48 * ↑k.y) ^ 2 + leak (↑k.y) 11 * (3 + 3) ^ 2))) * 3 ^ 2 ≤ (1e-22 + 12000000 * ↑k.y ^ 2) ^ 2
  · linarith only [sq_nonneg k.y, sq_nonneg (k.y ^ 2)]

end Net.Bounds

end

end Kagome.Corner

end

section -- Algebra.PowerSums


/-! If the traces of the powers of a matrix are positive, then the first few of them bound all the others.

The `z i` stand for eigenvalues, and `p m` or `-d m` for their power sums. See ZIGZAG.md, §5. -/

namespace Kagome

open Matrix Finset
open Real (exp exp_add exp_pos exp_nat_mul add_one_le_exp)

variable {ι : Type} [Fintype ι] {z : ι → ℂ} {p d : ℕ → ℝ} {x : ℝ} {k K : ℕ}

/-- In the unit disc, a geometric sum is bounded unless `ζ = 1`. -/
theorem geom_bound {ζ : ℂ} (h : ‖ζ‖ ≤ 1) (k : ℕ) :
    ∃ C, ∀ M : ℕ, ‖∑ m ∈ range M, ζ ^ (k + m) - M * if ζ = 1 then 1 else 0‖ ≤ C := by
  by_cases e : ζ = 1
  --> e : ζ = 1
  · exact ⟨0, by simp [e]⟩
  --> e : ¬ζ = 1
  refine ⟨(1 + 1) / ‖ζ - 1‖, fun M => ?_⟩
  --> M : ℕ  ⊢ ‖∑ m ∈ range M, ζ ^ (k + m) - ↑M * if ζ = 1 then 1 else 0‖ ≤ (1 + 1) / ‖ζ - 1‖
  simp only [pow_add, ← mul_sum, geom_sum_eq e, if_neg e, mul_zero, sub_zero, norm_mul, norm_div, norm_pow]
  --> ⊢ ‖ζ‖ ^ k * (‖ζ ^ M - 1‖ / ‖ζ - 1‖) ≤ (1 + 1) / ‖ζ - 1‖
  grw [norm_sub_le, norm_pow, h, one_pow, one_pow, norm_one, one_mul]

/-- If no point is further out than `c`, then the mean of `p m / cᵐ` is the multiplicity of `c`. -/
theorem cesaro (hp : ∀ m, ∑ i, z i ^ m = p m) {c : ℂ} (c0 : 0 < ‖c‖) (hc : ∀ i, ‖z i‖ ≤ ‖c‖) (k : ℕ) :
    ∃ C, ∀ M : ℕ, ‖∑ m ∈ range M, p (k + m) / c ^ (k + m) - M * #{i | z i = c}‖ ≤ C := by
  choose C hC using fun i => geom_bound ((norm_div _ _).trans_le ((div_le_one c0).2 (hc i))) k
  --> C : ι → ℝ
  --> hC : ∀ (i : ι) (M : ℕ), ‖∑ m ∈ range M, (z i / c) ^ (k + m) - ↑M * if z i / c = 1 then 1 else 0‖ ≤ C i
  refine ⟨∑ i, C i, fun M => le_of_eq_of_le ?_ (norm_sum_le_of_le _ fun i _ => hC i M)⟩
  --> M : ℕ  ⊢ … = ‖∑ b, (∑ m ∈ range M, (z b / c) ^ (k + m) - ↑M * if z b / c = 1 then 1 else 0)‖
  rw [sum_sub_distrib, ← mul_sum, sum_comm]
  --> ⊢ … = ‖∑ y ∈ range M, ∑ x, (z x / c) ^ (k + y) - ↑M * ∑ i, if z i / c = 1 then 1 else 0‖
  simp only [div_eq_one_iff_eq (norm_pos_iff.1 c0), sum_boole, div_pow, ← sum_div, hp]

/-- Pringsheim's theorem: if the power sums are eventually positive, then one of the outermost points is positive. For
if `c` is outermost, then by `cesaro` the multiplicity of `‖c‖` is at least that of `c`. -/
theorem pringsheim (hp : ∀ m, ∑ i, z i ^ m = p m) (x0 : 0 < x) (h : ∀ m, k ≤ m → x ^ m ≤ p m) :
    ∃ (j : ι) (r : ℝ), z j = r ∧ x ≤ r ∧ ∀ i, ‖z i‖ ≤ r := by
  replace h (m : ℕ) := h _ (k.le_add_right m)
  --> h : ∀ (m : ℕ), x ^ (k + m) ≤ p (k + m)
  by_contra none
  --> none : ¬∃ j r, z j = ↑r ∧ x ≤ r ∧ ∀ (i : ι), ‖z i‖ ≤ r  ⊢ False
  have key {r : ℝ} (xr : x ≤ r) (hr : ∀ i, ‖z i‖ ≤ r) (C : ℝ) :
      ¬∀ M : ℕ, M ≤ ∑ m ∈ range M, p (k + m) / r ^ (k + m) + C := fun hC => by
    --> r : ℝ;  xr : x ≤ r;  hr : ∀ (i : ι), ‖z i‖ ≤ r;  C : ℝ
    --> hC : ∀ (M : ℕ), ↑M ≤ ∑ m ∈ range M, p (k + m) / r ^ (k + m) + C
    have e := Complex.norm_of_nonneg (x0.le.trans xr)
    --> e : ‖↑r‖ = r
    obtain ⟨D, hD⟩ := cesaro hp (c := r) (by linarith) (by rwa [e]) k
    --> D : ℝ;  hD : ∀ (M : ℕ), ‖∑ m ∈ range M, ↑(p (k + m)) / ↑r ^ (k + m) - ↑M * ↑(#{i | z i = ↑r})‖ ≤ D
    obtain ⟨M, hM⟩ := exists_nat_gt (D + C)
    --> M : ℕ;  hM : D + C < ↑M
    have := (Complex.re_le_norm _).trans (hD M)
    --> this : (∑ m ∈ range M, ↑(p (k + m)) / ↑r ^ (k + m) - ↑M * ↑(#{i | z i = ↑r})).re ≤ D
    rw [filter_false_of_mem fun j _ e => none ⟨j, r, e, xr, hr⟩, card_empty, Nat.cast_zero, mul_zero, sub_zero] at this
    --> this : (∑ m ∈ range M, ↑(p (k + m)) / ↑r ^ (k + m)).re ≤ D
    simp only [Complex.re_sum, ← Complex.ofReal_pow, ← Complex.ofReal_div, Complex.ofReal_re] at this
    --> this : ∑ x ∈ range M, p (k + x) / r ^ (k + x) ≤ D
    linarith [hC M]
  obtain ⟨i, hi⟩ : ∃ i, x < ‖z i‖ := by
    by_contra! hr
    --> hr : ∀ (i : ι), ‖z i‖ ≤ x  ⊢ False
    refine key le_rfl hr 0 fun M => ?_
    --> M : ℕ  ⊢ ↑M ≤ ∑ m ∈ range M, p (k + m) / x ^ (k + m) + 0
    simpa using sum_le_sum (s := range M) fun m _ => (one_le_div (pow_pos x0 _)).2 (h m)
  have : Nonempty ι := ⟨i⟩
  obtain ⟨j, hj⟩ := Finite.exists_max fun i => ‖z i‖
  --> j : ι;  hj : ∀ (x : ι), ‖z x‖ ≤ ‖z j‖
  have xr := hi.trans_le (hj i)
  --> xr : x < ‖z j‖
  obtain ⟨C, hC⟩ := cesaro hp (x0.trans xr) hj k
  --> C : ℝ;  hC : ∀ (M : ℕ), ‖∑ m ∈ range M, ↑(p (k + m)) / z j ^ (k + m) - ↑M * ↑(#{i | z i = z j})‖ ≤ C
  refine key xr.le hj C fun M => le_trans ?_ ((norm_le_insert _ _).trans
    (add_le_add (norm_sum_le_of_le _ fun m _ => ?_) (hC M)))
  --> M : ℕ  ⊢ ↑M ≤ ‖↑M * ↑(#{i | z i = z j})‖
  · rw [← Nat.cast_mul, Complex.norm_natCast]
    --> ⊢ ↑M ≤ ↑(M * #{i | z i = z j})
    exact Nat.cast_le.2 (Nat.le_mul_of_pos_right M (card_pos.2 ⟨j, (mem_filter_univ j).2 rfl⟩))
  --> M m : ℕ;  x✝ : m ∈ range M  ⊢ ‖↑(p (k + m)) / z j ^ (k + m)‖ ≤ p (k + m) / ‖z j‖ ^ (k + m)
  · rw [norm_div, norm_pow, Complex.norm_of_nonneg ((pow_pos x0 _).le.trans (h m))]

/-- The coefficients of `∏ (1 - z i * X)` decay geometrically, and satisfy Newton's identities. -/
theorem exists_coeffs (hd : ∀ m, ∑ i, z i ^ m = -d m) : ∃ q : ℕ → ℝ, q 0 = 1 ∧
    (∀ m, 3 ^ m * q m ≤ exp (3 * ∑ i, ‖z i‖)) ∧ ∀ m : ℕ, m * q m = ∑ i ∈ range m, q i * d (m - i) := by
  refine ⟨fun m => ((-1) ^ m * MvPolynomial.eval z (MvPolynomial.esymm ι ℂ m)).re, by simp, fun m => ?_, fun m => ?_⟩
  --> m : ℕ
  --> ⊢ 3 ^ m * (fun m => ((-1) ^ m * (MvPolynomial.eval z) (MvPolynomial.esymm ι ℂ m)).re) m ≤ exp (3 * ∑ i, ‖z i‖)
  · calc _ ≤ ∑ t ∈ powersetCard m univ, ∏ i ∈ t, 3 * ‖z i‖ := by
          simp only [MvPolynomial.esymm, map_sum, map_prod, MvPolynomial.eval_X]
          --> ⊢ 3 ^ m * ((-1) ^ m * ∑ x ∈ powersetCard m univ, ∏ x ∈ x, z x).re ≤ …
          grw [Complex.re_le_norm, norm_mul, norm_pow, norm_neg, norm_one, one_pow, one_mul, norm_sum_le, mul_sum]
          --> ⊢ ∑ i ∈ powersetCard m univ, 3 ^ m * ‖∏ x ∈ i, z x‖ ≤ ∑ t ∈ powersetCard m univ, ∏ i ∈ t, 3 * ‖z i‖
          refine sum_le_sum fun t ht => ?_
          --> t : Finset ι;  ht : t ∈ powersetCard m univ  ⊢ 3 ^ m * ‖∏ x ∈ t, z x‖ ≤ ∏ i ∈ t, 3 * ‖z i‖
          rw [prod_mul_distrib, prod_const, (mem_powersetCard.1 ht).2, norm_prod]
      _ ≤ ∏ i, (3 * ‖z i‖ + 1) := by
          rw [prod_add_one]
          --> ⊢ ∑ t ∈ powersetCard m univ, ∏ i ∈ t, 3 * ‖z i‖ ≤ ∑ t ∈ univ.powerset, ∏ i ∈ t, 3 * ‖z i‖
          exact sum_le_sum_of_subset_of_nonneg (fun t _ => by simp) fun _ _ _ => by positivity
      _ ≤ _ := by
          rw [mul_sum, Real.exp_sum]
          --> ⊢ ∏ i, (3 * ‖z i‖ + 1) ≤ ∏ x, exp (3 * ‖z x‖)
          exact prod_le_prod (fun _ _ => by positivity) fun i _ => add_one_le_exp _
  --> m : ℕ
  --> ⊢ ↑m * (fun m => ((-1) ^ m * (MvPolynomial.eval z) (MvPolynomial.esymm ι ℂ m)).re) m = ∑ i ∈ range m, (fun m => ((-1) ^ m * (MvPolynomial.eval z) (MvPolynomial.esymm ι ℂ m)).re) i * d (m - i)
  · have e := congrArg ((-1) ^ m * MvPolynomial.eval z ·) (MvPolynomial.mul_esymm_eq_sum ι ℂ m)
    --> e : (-1) ^ m * (MvPolynomial.eval z) (↑m * MvPolynomial.esymm ι ℂ m) = (-1) ^ m * (MvPolynomial.eval z) ((-1) ^ (m + 1) * ∑ a ∈ HasAntidiagonal.antidiagonal m with a.1 < m, (-1) ^ a.1 * MvPolynomial.esymm ι ℂ a.1 * MvPolynomial.psum ι ℂ a.2)
    rw [sum_filter, Nat.sum_antidiagonal_eq_sum_range_succ_mk, sum_range_succ, if_neg (lt_irrefl m),
      add_zero, sum_congr rfl fun i hi => if_pos (mem_range.1 hi)] at e
    --> e : … = (-1) ^ m * (MvPolynomial.eval z) ((-1) ^ (m + 1) * ∑ x ∈ range m, (-1) ^ (x, m - x).1 * MvPolynomial.esymm ι ℂ (x, m - x).1 * MvPolynomial.psum ι ℂ (x, m - x).2)
    simp only [map_mul, map_natCast, map_pow, map_neg, map_one, map_sum, MvPolynomial.psum,
      MvPolynomial.eval_X, hd, mul_neg, sum_neg_distrib] at e
    --> e : (-1) ^ m * (↑m * (MvPolynomial.eval z) (MvPolynomial.esymm ι ℂ m)) = -((-1) ^ m * ((-1) ^ (m + 1) * ∑ x ∈ range m, (-1) ^ x * (MvPolynomial.eval z) (MvPolynomial.esymm ι ℂ x) * ↑(d (m - x))))
    rw [mul_left_comm, ← mul_assoc (_ ^ m), ← pow_add, Odd.neg_one_pow (n := _ + _) ⟨m, by omega⟩, neg_one_mul, neg_neg] at e
    --> e : ↑m * ((-1) ^ m * …) = …
    simpa only [← Complex.ofReal_natCast, Complex.re_ofReal_mul, Complex.re_sum, Complex.re_mul_ofReal]
      using congrArg Complex.re e

/-- If none of the first `K` power sums is positive, then the last is negligible. For by Newton's identities, no
coefficient up to `q K` is negative, and so `d K ≤ K * q K`. Our bound on that falls tenfold when `K` grows by 40. -/
theorem cassels (hd : ∀ m, ∑ i, z i ^ m = -d m) (hK : 3 * ∑ i, ‖z i‖ ≤ K) (K0 : 40 * 125 ≤ K)
    (h : ∀ m, 0 < m → m ≤ K → 0 ≤ d m) : d K ≤ 1e-100 := by
  obtain ⟨q, q0, hq, e⟩ := exists_coeffs hd
  --> q : ℕ → ℝ;  q0 : q 0 = 1;  hq : ∀ (m : ℕ), 3 ^ m * q m ≤ exp (3 * ∑ i, ‖z i‖)
  --> e : ∀ (m : ℕ), ↑m * q m = ∑ i ∈ range m, q i * d (m - i)
  have pos (i : ℕ) : ∀ m ≤ K, i ∈ range m → 0 ≤ q i * d (m - i) := by
    induction i using Nat.strong_induction_on with | _ i ih => ?_
    --> ih : ∀ m < i, ∀ m_1 ≤ K, m ∈ range m_1 → 0 ≤ q m * d (m_1 - m)
    intro m hm hi
    --> m : ℕ;  hm : m ≤ K;  hi : i ∈ range m
    rw [mem_range] at hi
    --> hi : i < m
    refine mul_nonneg ?_ (h _ (by omega) (by omega))
    --> ⊢ 0 ≤ q i
    obtain rfl | i0 := i.eq_zero_or_pos
    --> ih : ∀ m < 0, ∀ m_1 ≤ K, m ∈ range m_1 → 0 ≤ q m * d (m_1 - m);  hi : 0 < m  ⊢ 0 ≤ q 0
    · linarith
    --> i0 : i > 0
    · exact nonneg_of_mul_nonneg_right (e i ▸ sum_nonneg fun j hj => ih j (mem_range.1 hj) i (by omega) hj)
        (Nat.cast_pos.2 i0)
  have h1 := single_le_sum (fun i => pos i K le_rfl) (mem_range.2 (by omega : 0 < K))
  --> h1 : q 0 * d (K - 0) ≤ ∑ x ∈ range K, q x * d (K - x)
  rw [← e, q0, one_mul, Nat.sub_zero] at h1
  --> h1 : d K ≤ ↑K * q K
  have h2 : (K : ℝ) ≤ 25 * (1 + 0.04) ^ K := by linarith [one_add_mul_le_pow (a := (0.04 : ℝ)) (by norm_num) K]
  grw [h1, (le_div_iff₀' (by positivity)).2 (hq K), hK, ← Real.exp_one_pow, Real.exp_one_lt_d9.le, h2, ← div_pow,
    mul_assoc, ← mul_pow, pow_le_pow_of_le_one (by norm_num) (by norm_num) K0, pow_mul,
    show ((1 + 0.04) * (2.7182818286 / 3) : ℝ) ^ 40 ≤ 0.1 by norm_num]
  --> ⊢ 25 * 0.1 ^ 125 ≤ 1e-100
  norm_num

variable [DecidableEq ι] {T : Matrix ι ι ℝ}

/-- A bound for the first `1e10` traces holds for all of them. Otherwise the top eigenvalue alone would exceed these
traces, and the others would have negative power sums. `cassels` needs a little over `3 * 1600000` of them. -/
theorem trace_le_of_few (low : ∀ k, 2000 ≤ k → 0.999 ^ k ≤ (T ^ (2 * k)).trace) (hs : hsq (T ^ 2) ≤ 1600000)
    (h : ∀ m : ℕ, 0 < m → m ≤ 5000000 → (T ^ (2 * (2000 * m))).trace ≤ exp ((2000 * m : ℕ) * x)) (k : ℕ) :
    (T ^ (2 * k)).trace ≤ Fintype.card ι * exp (k * (x + 1e-100)) := by
  obtain ⟨z, hz⟩ := exists_spectrum T
  --> z : Fin (Fintype.card ι) → ℂ;  hz : Spectrum T z
  obtain ⟨j, r, e, r1, hr⟩ := pringsheim (z := (z · ^ 2)) (fun m => by simp only [← pow_mul, hz.trace]) (by norm_num) low
  --> j : Fin (Fintype.card ι);  r : ℝ;  e : z j ^ 2 = ↑r;  r1 : 0.999 ≤ r
  --> hr : ∀ (i : Fin (Fintype.card ι)), ‖z i ^ 2‖ ≤ r
  have r0 : 0 < r := by linarith
  suffices le : r ≤ exp (x + 1e-100) from hz.trace_le fun i => by grw [pow_mul, norm_pow, hr, le, exp_nat_mul]
  by_contra! big
  --> big : exp (x + 1e-100) < r  ⊢ False
  have key (m : ℕ) (m0 : 0 < m) (m1 : m ≤ 5000000) : 1e-100 < 1 - (T ^ (2 * (2000 * m))).trace / r ^ (2000 * m) := by
    have k0 : 2000 ≤ 2000 * m := by omega
    grw [h m m0 m1, ← big.le, ← exp_nat_mul, mul_add, exp_add, div_mul_cancel_left₀ (exp_pos _).ne', ← k0,
      ← add_one_le_exp]
    --> ⊢ 1e-100 < 1 - (↑2000 * 1e-100 + 1)⁻¹
    norm_num
  refine (key _ (by omega) le_rfl).not_ge (cassels (z := fun i : univ.erase j => (z i ^ 2 / r) ^ 2000) (fun m => ?_) ?_
    (by omega) fun m m0 m1 => le_trans (by norm_num) (key m m0 m1).le)
  --> m : ℕ  ⊢ ∑ i, ((z ↑i ^ 2 / ↑r) ^ 2000) ^ m = -↑(1 - (T ^ (2 * (2000 * m))).trace / r ^ (2000 * m))
  · rw [sum_coe_sort _ fun i => ((z i ^ 2 / r) ^ 2000) ^ m, sum_erase_eq_sub (mem_univ j), e]
    --> ⊢ ∑ x, ((z x ^ 2 / ↑r) ^ 2000) ^ m - ((↑r / ↑r) ^ 2000) ^ m = …
    simp [r0.ne', ← pow_mul, ← mul_assoc, div_pow, ← sum_div, hz.trace]
  --> ⊢ 3 * ∑ i, ‖(z ↑i ^ 2 / ↑r) ^ 2000‖ ≤ ↑5000000
  · have le : ∑ i ∈ univ.erase j, ‖(z i ^ 2 / r) ^ 2000‖ ≤ ∑ i, (‖z i ^ 2‖ / r) ^ 2 := by
      refine (sum_le_univ_sum_of_nonneg fun _ => norm_nonneg _).trans (sum_le_sum fun i _ => ?_)
      --> i : Fin (Fintype.card ι);  x✝ : i ∈ univ  ⊢ ‖(z i ^ 2 / ↑r) ^ 2000‖ ≤ (‖z i ^ 2‖ / r) ^ 2
      rw [norm_pow, norm_div, Complex.norm_of_nonneg r0.le]
      --> ⊢ (‖z i ^ 2‖ / r) ^ 2000 ≤ (‖z i ^ 2‖ / r) ^ 2
      exact pow_le_pow_of_le_one (by positivity) ((div_le_one r0).2 (hr i)) (by omega)
    simp only [div_pow _ r, ← sum_div] at le
    --> le : ∑ i ∈ univ.erase j, ‖(z i ^ 2 / ↑r) ^ 2000‖ ≤ (∑ i, ‖z i ^ 2‖ ^ 2) / r ^ 2
    grw [sum_coe_sort _ fun i => ‖(z i ^ 2 / r) ^ 2000‖, le, hz.schur, hs, ← r1]
    --> ⊢ 3 * (1600000 / 0.999 ^ 2) ≤ ↑5000000
    norm_num

end Kagome

end

section -- Algebra.Tower




/-! The gaps of a symmetric matrix pass to its tensor powers. -/

namespace Kagome

open Matrix Finset

variable {ι : Type} [Fintype ι] [DecidableEq ι] {K R U : Matrix ι ι ℝ} {μ : ι → ℝ} {g : ι → ℕ} {o : ι}
  {s s1 s2 q : ℝ}

/-- Each eigenvector has a level `g i`, which gives its parity and bounds its eigenvalue. Only `o` can have level 0. -/
structure Tower (K R U : Matrix ι ι ℝ) (μ : ι → ℝ) (g : ι → ℕ) (o : ι) (s q : ℝ) : Prop where
  nonneg : 0 ≤ s ∧ 0 ≤ q ∧ q ≤ 1
  basis : Eigenbasis K U μ
  parity : Eigenbasis R U fun i => (-1) ^ g i
  le : ∀ i, |μ i| ≤ s * q ^ g i
  ground : ∀ i, g i = 0 → i = o

/-- `K` and `R` have a common eigenbasis, because the eigenvectors of `K + (s + 1) R` are even or odd. -/
theorem Gapped.exists_basis (h : Gapped K R s s1 s2) (hK : Kᵀ = K) :
    ∃ U μ σ, Eigenbasis K U μ ∧ Eigenbasis R U σ ∧ ∀ i, σ i = 1 ∨ σ i = -1 := by
  obtain ⟨U, ν, hU, hν⟩ := exists_eigenbasis (K := K + (s + 1) • R) (by rw [transpose_add, transpose_smul, hK, h.symm])
  --> U : Matrix ι ι ℝ;  ν : ι → ℝ;  hU : Uᵀ * U = 1;  hν : ∀ (i : ι), (K + (s + 1) • R) *ᵥ U i = ν i • U i
  have (i : ι) : ∃ σ : ℝ, (σ = 1 ∨ σ = -1) ∧ s < |ν i + σ * (s + 1)| := by
    rcases le_total 0 (ν i) with h | h
    --> h : 0 ≤ ν i
    · exact ⟨1, .inl rfl, lt_abs.2 (.inl (by linarith))⟩
    --> h : ν i ≤ 0
    · exact ⟨-1, .inr rfl, lt_abs.2 (.inr (by linarith))⟩
  choose σ hσ big using this
  --> σ : ι → ℝ;  hσ : ∀ (i : ι), σ i = 1 ∨ σ i = -1;  big : ∀ (i : ι), s < |ν i + σ i * (s + 1)|
  simp only [add_mulVec, smul_mulVec, ← eq_sub_iff_add_eq] at hν
  --> hν : ∀ (i : ι), K *ᵥ U i = ν i • U i - (s + 1) • R *ᵥ U i
  have e (i : ι) : R *ᵥ U i = σ i • U i := by
    refine sub_eq_zero.1 (by_contra fun h0 => (big i).not_ge (abs_le_of_smul ?_ h0 (h.top _)))
    --> h0 : ¬R *ᵥ U i - σ i • U i = 0
    --> ⊢ K *ᵥ (R *ᵥ U i - σ i • U i) = (ν i + σ i * (s + 1)) • (R *ᵥ U i - σ i • U i)
    simp only [mulVec_sub, mulVec_smul, ← h.swap, hν, h.twice]
    --> ⊢ ν i • R *ᵥ U i - (s + 1) • U i - σ i • (ν i • U i - (s + 1) • R *ᵥ U i) = …
    rcases hσ i with e | e <;> rw [e] <;> module
  exact ⟨U, fun i => ν i - (s + 1) * σ i, σ, ⟨hU, fun i => by rw [hν, e, sub_smul, mul_smul]⟩, ⟨hU, e⟩, hσ⟩

/-- The odd eigenvectors get the level 1, and the even ones the level 2, with at most one exception. -/
theorem Gapped.tower [Nonempty ι] (h : Gapped K R s s1 s2) (hK : Kᵀ = K)
    (hq : (0 ≤ s ∧ 0 ≤ q ∧ q ≤ 1) ∧ s1 ≤ s * q ^ 1 ∧ s2 ≤ s * q ^ 2 ∧ 0 ≤ s2) : ∃ U μ g o, Tower K R U μ g o s q := by
  obtain ⟨U, μ, σ, hμ, hσ, sign⟩ := h.exists_basis hK
  --> U : Matrix ι ι ℝ;  μ σ : ι → ℝ;  hμ : Eigenbasis K U μ;  hσ : Eigenbasis R U σ
  --> sign : ∀ (i : ι), σ i = 1 ∨ σ i = -1
  obtain ⟨f, hf⟩ := h.even
  --> f : ι → ℝ;  hf : ∀ (x : ι → ℝ), R *ᵥ x = x → f ⬝ᵥ x = 0 → len (K *ᵥ x) ≤ s2 * len x
  obtain ⟨h0, h1, h2, h3⟩ := hq
  --> h0 : 0 ≤ s ∧ 0 ≤ q ∧ q ≤ 1;  h1 : s1 ≤ s * q ^ 1;  h2 : s2 ≤ s * q ^ 2;  h3 : 0 ≤ s2
  have (i : ι) : ∃ g : ℕ, σ i = (-1) ^ g ∧ |μ i| ≤ s * q ^ g ∧ (g = 0 → ¬μ i ^ 2 ≤ s2 ^ 2) := by
    have le {b : ℝ} := abs_le_of_smul (b := b) (hμ.eigen i) (hμ.row_ne i)
    --> le : ∀ {b : ℝ}, len (K *ᵥ U i) ≤ b * len (U i) → |μ i| ≤ b
    rcases sign i with e | e
    --> e : σ i = 1
    · by_cases small : μ i ^ 2 ≤ s2 ^ 2
      --> small : μ i ^ 2 ≤ s2 ^ 2
      · exact ⟨2, by simpa, (abs_le_of_sq_le_sq small h3).trans h2, nofun⟩
      --> small : ¬μ i ^ 2 ≤ s2 ^ 2
      · exact ⟨0, by simpa, by simpa using le (h.top _), fun _ => small⟩
    --> e : σ i = -1
    · exact ⟨1, by simpa, (le (h.odd _ (by rw [hσ.eigen, e, neg_one_smul]))).trans h1, nofun⟩
  choose g e le big using this
  --> g : ι → ℕ;  e : ∀ (i : ι), σ i = (-1) ^ g i;  le : ∀ (i : ι), |μ i| ≤ s * q ^ g i
  --> big : ∀ (i : ι), g i = 0 → ¬μ i ^ 2 ≤ s2 ^ 2
  obtain rfl := funext e
  --> hσ : Eigenbasis R U fun x => (-1) ^ g x
  --> sign : ∀ (i : ι), (fun x => (-1) ^ g x) i = 1 ∨ (fun x => (-1) ^ g x) i = -1
  --> e : ∀ (i : ι), (fun x => (-1) ^ g x) i = (-1) ^ g i
  have unique {i j : ι} (hi : g i = 0) (hj : g j = 0) : i = j := by_contra fun hij => by
    --> i j : ι;  hi : g i = 0;  hj : g j = 0;  hij : ¬i = j  ⊢ False
    refine ((hμ.pow 2).le_or_le hij f fun a b x e hx => ?_).elim (big i hi) (big j hj)
    --> a b : ℝ;  x : ι → ℝ;  e : x = a • U i + b • U j;  hx : f ⬝ᵥ x = 0  ⊢ x ⬝ᵥ K ^ 2 *ᵥ x ≤ s2 ^ 2 * nsq x
    rw [show K ^ 2 = Kᵀ * K by rw [hK, sq], quad_gram]
    --> ⊢ nsq (K *ᵥ x) ≤ s2 ^ 2 * nsq x
    exact nsq_le_mul (hf x (by simp only [e, mulVec_add, mulVec_smul, hσ.eigen, hi, hj, pow_zero, one_smul]) hx)
  obtain ⟨o, ho⟩ := Finite.exists_min g
  --> o : ι;  ho : ∀ (x : ι), g o ≤ g x
  exact ⟨U, μ, g, o, h0, hμ, hσ, le, fun i hi => unique hi (Nat.le_zero.1 (hi ▸ ho i))⟩

theorem Eigenbasis.tpow (h : Eigenbasis K U μ) (n : ℕ) : Eigenbasis (tpow n K) (tpow n U) fun f => ∏ i, μ (f i) := by
  refine ⟨by rw [tpow_transpose, tpow_mul, h.orth, tpow_one], fun f => funext fun x => ?_⟩
  --> f x : Fin n → ι  ⊢ (Kagome.tpow n K *ᵥ Kagome.tpow n U f) x = ((∏ i, μ (f i)) • Kagome.tpow n U f) x
  refine (congrFun₂ (tpow_mul n K Uᵀ) x f).trans ?_
  --> ⊢ Kagome.tpow n (K * Uᵀ) x f = ((∏ i, μ (f i)) • Kagome.tpow n U f) x
  simp only [Kagome.tpow, of_apply, Pi.smul_apply, smul_eq_mul, ← prod_mul_distrib]
  --> ⊢ ∏ i, (K * Uᵀ) (x i) (f i) = ∏ x_1, μ (f x_1) * U (f x_1) (x x_1)
  exact prod_congr rfl fun i _ => congrFun (h.eigen (f i)) (x i)

namespace Tower

variable (h : Tower K R U μ g o s q)

include h

theorem le_of_le {m : ℕ} {i : ι} (hm : m ≤ g i) : |μ i| ≤ s * q ^ m :=
  (h.le i).trans (mul_le_mul_of_nonneg_left (pow_le_pow_of_le_one h.nonneg.2.1 h.nonneg.2.2 hm) h.nonneg.1)

/-- All eigenvalues but one are at most `s * q`. -/
theorem trace_le (m : ℕ) : (K ^ m).trace ≤ s ^ m + Fintype.card ι * (s * q) ^ m := by
  obtain ⟨s0, q0, -⟩ := h.nonneg
  --> s0 : 0 ≤ s;  q0 : 0 ≤ q
  rw [(h.basis.pow m).trace_eq, ← nsmul_eq_mul, ← card_univ, ← sum_const, ← Fintype.sum_ite_eq' o fun _ => s ^ m,
    ← sum_add_distrib]
  --> ⊢ ∑ i, μ i ^ m ≤ ∑ x, ((if x = o then s ^ m else 0) + (s * q) ^ m)
  refine sum_le_sum fun i _ => le_of_abs_le ?_
  --> i : ι;  x✝ : i ∈ univ  ⊢ |μ i ^ m| ≤ (if i = o then s ^ m else 0) + (s * q) ^ m
  split_ifs with e
  --> e : i = o  ⊢ |μ i ^ m| ≤ s ^ m + (s * q) ^ m
  · grw [abs_pow, h.le_of_le (Nat.zero_le _), pow_zero, mul_one]
    --> ⊢ s ^ m ≤ s ^ m + (s * q) ^ m
    exact le_add_of_nonneg_right (by positivity)
  --> e : ¬i = o  ⊢ |μ i ^ m| ≤ 0 + (s * q) ^ m
  · grw [abs_pow, h.le_of_le (Nat.one_le_iff_ne_zero.2 (mt (h.ground i) e)), pow_one, zero_add]

/-- The converse of `Gapped.tower`. -/
theorem gapped (symm : Rᵀ = R) (invol : R * R = 1) (comm : R * K = K * R) : Gapped K R s (s * q) (s * q ^ 2) := by
  have le (m : ℕ) (x : ι → ℝ) (hx : ∀ i, U i ⬝ᵥ x ≠ 0 → m ≤ g i) : len (K *ᵥ x) ≤ s * q ^ m * len x :=
    h.basis.len_le (mul_nonneg h.nonneg.1 (pow_nonneg h.nonneg.2.1 m)) fun i hi => h.le_of_le (hx i hi)
  refine ⟨symm, invol, comm, fun x => by simpa using le 0 x, fun x hx => ?_, U o, fun x hx ho => le 2 x fun i hi => ?_⟩
  --> x : ι → ℝ;  hx : R *ᵥ x = -x  ⊢ len (K *ᵥ x) ≤ s * q * len x
  · refine pow_one q ▸ le 1 x fun i hi => Nat.one_le_iff_ne_zero.2 fun e => hi ?_
    --> i : ι;  hi : U i ⬝ᵥ x ≠ 0;  e : g i = 0  ⊢ U i ⬝ᵥ x = 0
    have := h.parity.coord x i
    --> this : U i ⬝ᵥ R *ᵥ x = (-1) ^ g i * U i ⬝ᵥ x
    rw [hx, e, dotProduct_neg] at this
    --> this : -(U i ⬝ᵥ x) = (-1) ^ 0 * U i ⬝ᵥ x
    linarith
  --> x : ι → ℝ;  hx : R *ᵥ x = x;  ho : U o ⬝ᵥ x = 0;  i : ι;  hi : U i ⬝ᵥ x ≠ 0  ⊢ 2 ≤ g i
  · refine (Nat.two_le_iff _).2 ⟨fun e => hi (h.ground i e ▸ ho), fun e => hi ?_⟩
    --> e : g i = 1  ⊢ U i ⬝ᵥ x = 0
    have := h.parity.coord x i
    --> this : U i ⬝ᵥ R *ᵥ x = (-1) ^ g i * U i ⬝ᵥ x
    rw [hx, e] at this
    --> this : U i ⬝ᵥ x = (-1) ^ 1 * U i ⬝ᵥ x
    linarith

/-- The level of a product of eigenvectors is the sum of their levels. -/
theorem tpow (n : ℕ) :
    Tower (tpow n K) (tpow n R) (tpow n U) (fun f => ∏ i, μ (f i)) (fun f => ∑ i, g (f i)) (fun _ => o) (s ^ n) q where
  nonneg := ⟨pow_nonneg h.nonneg.1 n, h.nonneg.2⟩
  basis := h.basis.tpow n
  parity := by simpa only [prod_pow_eq_pow_sum] using h.parity.tpow n
  le f := by
    --> ⊢ |∏ i, μ (f i)| ≤ s ^ n * q ^ ∑ i, g (f i)
    rw [abs_prod, ← prod_pow_eq_pow_sum, ← Fin.prod_const, ← prod_mul_distrib]
    --> ⊢ ∏ x, |μ (f x)| ≤ ∏ x, s * q ^ g (f x)
    exact prod_le_prod (fun _ _ => abs_nonneg _) fun _ _ => h.le _
  ground f e := funext fun i => h.ground _ (sum_eq_zero_iff.1 e i (mem_univ i))

end Tower

end Kagome

end

section -- Armchair.Temple




/-! An armchair ring of 23 pairs, twisted or not, inherits a gap from the gate. So a good trial vector bounds its traces.

Its norm is at most `k₀²³ ≤ 2.05`, and all its eigenvalues but one have moduli at most `0.421 k₀²³ < 0.86`. -/

namespace Kagome

open Matrix Kronecker

variable {ι : Type} [Fintype ι] [DecidableEq ι] {K S T R : Matrix ι ι ℝ} {u : ι → ℝ} {lam a x s0 s1 s2 θ : ℝ}

/-- Either all eigenvalues are small, or a real one leads. -/
theorem Gapped.trace_le (h : Gapped T R s0 s1 s2) (hθ : 0 ≤ s1 ∧ s1 < θ ∧ (s0 * s2) ^ 2 ≤ (θ ^ 2) ^ 2) (x0 : 0 ≤ x)
    (hx : ∀ {u lam}, Leads T u lam θ → |lam| ≤ x) (m : ℕ) : (T ^ m).trace ≤ x ^ m + θ ^ m * Fintype.card ι := by
  obtain ⟨z, hz⟩ := exists_spectrum T
  --> z : Fin (Fintype.card ι) → ℂ;  hz : Spectrum T z
  by_cases! small : ∀ i, ‖z i‖ ≤ θ
  --> small : ∀ (i : Fin (Fintype.card ι)), ‖z i‖ ≤ θ
  · linarith only [hz.trace_le (m := m) (r := θ ^ m) fun i => by grw [norm_pow, small], pow_nonneg x0 m]
  --> small : ∃ i, θ < ‖z i‖
  obtain ⟨i, big⟩ := small
  --> i : Fin (Fintype.card ι);  big : θ < ‖z i‖
  obtain ⟨_, e⟩ := hz.eigen i
  --> w✝ : ι → ℝ;  e : Spirals T w✝ (z i).re (z i).im
  obtain ⟨h0, h1, h2⟩ := hθ
  --> h0 : 0 ≤ s1;  h1 : s1 < θ;  h2 : (s0 * s2) ^ 2 ≤ (θ ^ 2) ^ 2
  have θ0 := h0.trans_lt h1
  --> θ0 : 0 < θ
  have lt := pow_lt_pow_left₀ ((Real.lt_sqrt θ0.le).1 ((z i).norm_eq_sqrt_sq_add_sq ▸ big)) (sq_nonneg θ) two_ne_zero
  --> lt : (θ ^ 2) ^ 2 < ((z i).re ^ 2 + (z i).im ^ 2) ^ 2
  obtain ⟨real, v, v0, e⟩ := h.real e (lt.trans_le' (by rw [sq θ]; gcongr)) (h2.trans_lt lt)
  --> real : (z i).im = 0;  v : ι → ℝ;  v0 : v ≠ 0;  e : T *ᵥ v = (z i).re • v
  obtain ⟨u, L⟩ := h.leads v0 e (big.le.trans (Complex.abs_re_eq_norm.2 real).ge) ⟨θ0.le, θ0, h1.le, h1, h2.trans_eq (sq _)⟩
  --> u : ι → ℝ;  L : Leads T u (z i).re θ
  linarith only [le_of_abs_le (L.trace_pow m), le_of_abs_le (show |(z i).re ^ m| ≤ x ^ m by grw [abs_pow, hx L])]

/-- `ψ` is nearly an eigenvector of the pencil `K - λ S`, for `λ = 1`. Here `210 ≥ 2 · 2.05 / (1 - 0.86)²`. -/
def Trial (K S : Matrix ι ι ℝ) (a : ℝ) : Prop :=
  ∃ ψ, 0 < ψ ⬝ᵥ S *ᵥ ψ ∧ |ψ ⬝ᵥ K *ᵥ ψ| + 210 * nsq ((K - S) *ᵥ ψ) ≤ (a + 1) * (ψ ⬝ᵥ S *ᵥ ψ)

/-- The Kato–Temple inequality for a symmetric pencil. -/
theorem Leads.temple (h : Leads (S * K) u lam 0.86) (hK : Kᵀ = K) (hS : Sᵀ = S) (invol : S * S = 1)
    (top : ∀ x, len ((S * K) *ᵥ x) ≤ 2.05 * len x) (t : Trial K S a) : |lam| ≤ a + 1 := by
  obtain ⟨ψ, pos, small⟩ := t
  --> ψ : ι → ℝ;  pos : 0 < ψ ⬝ᵥ S *ᵥ ψ
  --> small : |ψ ⬝ᵥ K *ᵥ ψ| + 210 * nsq ((K - S) *ᵥ ψ) ≤ (a + 1) * ψ ⬝ᵥ S *ᵥ ψ
  have iso := len_iso (show Sᵀ * S = 1 by rwa [hS])
  --> iso : ∀ (x : ι → ℝ), len (S *ᵥ x) = len x
  have near : len (perp u *ᵥ ψ) ≤ len ((K - S) *ᵥ ψ) / 0.14 := by
    have e := len_sub (perp u *ᵥ (S * K) *ᵥ ψ) (perp u *ᵥ S *ᵥ (K - S) *ᵥ ψ)
    --> e : len (perp u *ᵥ (S * K) *ᵥ ψ - perp u *ᵥ S *ᵥ (K - S) *ᵥ ψ) ≤ len (perp u *ᵥ (S * K) *ᵥ ψ) + len (perp u *ᵥ S *ᵥ (K - S) *ᵥ ψ)
    grw [len_le_mul h.nonneg (h.contract ψ), (opLe_perp h.unit).len (S *ᵥ _), iso, ← mulVec_sub, mulVec_mulVec ψ S,
      ← sub_mulVec, mul_sub, sub_sub_cancel, invol, one_mulVec] at e
    --> e : len (perp u *ᵥ ψ) ≤ 0.86 * len (perp u *ᵥ ψ) + 1 * len ((K - S) *ᵥ ψ)
    linarith
  have hl := abs_le_of_smul h.eigen (fun e => by simpa [e, nsq] using h.unit) (top u)
  --> hl : |lam| ≤ 2.05
  have op : OpLe (K - lam • S) (2.05 + 2.05) := ⟨by norm_num, fun x => nsq_le_mul <| by
    --> x : ι → ℝ  ⊢ len ((K - lam • S) *ᵥ x) ≤ (2.05 + 2.05) * len x
    have := len_nonneg x
    --> this : 0 ≤ len x
    grw [sub_mulVec, len_sub, smul_mulVec, len_smul, iso, ← iso (K *ᵥ x), mulVec_mulVec, top, hl, add_mul]⟩
  have null : (K - lam • S) *ᵥ u = 0 := by
    rw [sub_mulVec, smul_mulVec, ← mulVec_smul, ← h.eigen, mulVec_mulVec, ← mul_assoc, invol, one_mul, sub_self]
  have left := dot_transpose (K - lam • S) u ψ
  --> left : u ⬝ᵥ (K - lam • S)ᵀ *ᵥ ψ = (K - lam • S) *ᵥ u ⬝ᵥ ψ
  rw [null, transpose_sub, transpose_smul, hK, hS, zero_dotProduct] at left
  --> left : u ⬝ᵥ (K - lam • S) *ᵥ ψ = 0
  have e := op.quad (perp u *ᵥ ψ)
  --> e : |perp u *ᵥ ψ ⬝ᵥ (K - lam • S) *ᵥ perp u *ᵥ ψ| ≤ (2.05 + 2.05) * nsq (perp u *ᵥ ψ)
  grw [nsq_le near, perp_mulVec, mulVec_sub, mulVec_smul, null, smul_zero, sub_zero, sub_dotProduct,
    smul_dotProduct, left, smul_zero, sub_zero] at e
  --> e : |ψ ⬝ᵥ (K - lam • S) *ᵥ ψ| ≤ (2.05 + 2.05) * (len ((K - S) *ᵥ ψ) / 0.14) ^ 2
  rw [sub_mulVec, smul_mulVec, dotProduct_sub, dotProduct_smul, abs_sub_comm] at e
  --> e : |lam • (ψ ⬝ᵥ S *ᵥ ψ) - ψ ⬝ᵥ K *ᵥ ψ| ≤ (2.05 + 2.05) * (len ((K - S) *ᵥ ψ) / 0.14) ^ 2
  grw [← abs_sub_abs_le_abs_sub, smul_eq_mul, abs_mul, abs_of_pos pos] at e
  --> e : |lam| * ψ ⬝ᵥ S *ᵥ ψ - |ψ ⬝ᵥ K *ᵥ ψ| ≤ (2.05 + 2.05) * (len ((K - S) *ᵥ ψ) / 0.14) ^ 2
  exact le_of_mul_le_mul_right (by linarith only [e, small, len_sq ((K - S) *ᵥ ψ), nsq_nonneg ((K - S) *ᵥ ψ)]) pos

/-- What the ring of 23 pairs proves. The even part of the trace is known better than the whole, which is needed for
all the lengths in `trace_le_of_few`. The factor 0.99 leaves room for `le_relative`. -/
structure Rough {H : Type} [Fintype H] [DecidableEq H] (w : H → H → H → ℝ) (s : H → ℕ) (ε : ℝ) : Prop where
  even : torus w 2000 23 + twisted w s 2000 23 ≤ 2 * (1 + 0.99 * ε)
  whole : ∀ m : ℕ, 0 < m → m ≤ 5000000 → torus w (2000 * m) 23 ≤ 1 + 0.99 * (m * (2.5e-22 + 4 * ε))

namespace GateGap

variable {H : Type} [Fintype H] [DecidableEq H] [Nonempty H] {w : H → H → H → ℝ} (h : GateGap w)

include h

/-- This is `Tr K^4n`. The gate has at most `20000²` eigenvalues, and all but one have `μ⁴ ≤ 0.04`. -/
theorem hsq_le (n : ℕ) [NeZero n] : hsq (armchair w n ^ 2) ≤ (1.03152 ^ 4) ^ n + 4e8 * 0.04 ^ n := by
  obtain ⟨P, G⟩ := h.gapped
  --> P : H → ℝ
  --> G : Gapped (gate w) (kroneckerMap (fun x1 x2 => x1 * x2) (diagonal P) (diagonal P)) 1.03152 0.43421 0.18278
  obtain ⟨U, μ, g, o, T⟩ := G.tower (q := 0.421) (gate_symm h.symm) (by norm_num)
  --> U : Matrix (H × H) (H × H) ℝ;  μ : H × H → ℝ;  g : H × H → ℕ;  o : H × H
  --> T : Tower (gate w) (kroneckerMap (fun x1 x2 => x1 * x2) (diagonal P) (diagonal P)) U μ g o 1.03152 0.421
  grw [hsq_armchair h.symm, T.trace_le, pow_mul, pow_mul, Fintype.card_prod, h.card]
  --> ⊢ (1.03152 ^ 4) ^ n + ↑(20000 * 20000) * ((1.03152 * 0.421) ^ 4) ^ n ≤ (1.03152 ^ 4) ^ n + 4e8 * 4e-2 ^ n
  gcongr <;> norm_num

/-- The ring inherits the gaps of the gate, with `k₁ ≤ 0.421 k₀` and `k₂ ≤ 0.421² k₀`. -/
theorem ring (s : H → ℕ) (n : ℕ) [NeZero n] :
    ∃ R, Gapped (twist s n * tpow n (gate w)) R (1.03152 ^ n) (1.03152 ^ n * 0.421) (1.03152 ^ n * 0.421 ^ 2) := by
  obtain ⟨P, G⟩ := h.gapped
  --> P : H → ℝ
  --> G : Gapped (gate w) (kroneckerMap (fun x1 x2 => x1 * x2) (diagonal P) (diagonal P)) 1.03152 0.43421 0.18278
  obtain ⟨U, μ, g, o, T⟩ := G.tower (q := 0.421) (gate_symm h.symm) (by norm_num)
  --> U : Matrix (H × H) (H × H) ℝ;  μ : H × H → ℝ;  g : H × H → ℕ;  o : H × H
  --> T : Tower (gate w) (kroneckerMap (fun x1 x2 => x1 * x2) (diagonal P) (diagonal P)) U μ g o 1.03152 0.421
  obtain ⟨symm, invol, comm, top, odd, even⟩ := (T.tpow n).gapped (congrArg (tpow n) G.symm)
    (by rw [tpow_mul, G.invol, tpow_one]) (by rw [tpow_mul, G.comm, tpow_mul])
  --> symm : (tpow n (kroneckerMap (fun x1 x2 => x1 * x2) (diagonal P) (diagonal P)))ᵀ = tpow n (kroneckerMap (fun x1 x2 => x1 * x2) (diagonal P) (diagonal P))
  --> invol : tpow n (kroneckerMap (fun x1 x2 => x1 * x2) (diagonal P) (diagonal P)) * tpow n (kroneckerMap (fun x1 x2 => x1 * x2) (diagonal P) (diagonal P)) = 1
  --> comm : tpow n (kroneckerMap (fun x1 x2 => x1 * x2) (diagonal P) (diagonal P)) * tpow n (gate w) = tpow n (gate w) * tpow n (kroneckerMap (fun x1 x2 => x1 * x2) (diagonal P) (diagonal P))
  --> top : ∀ (x : (Fin n → H × H) → ℝ), len (tpow n (gate w) *ᵥ x) ≤ 1.03152 ^ n * len x
  --> odd : ∀ (x : (Fin n → H × H) → ℝ), tpow n (kroneckerMap (fun x1 x2 => x1 * x2) (diagonal P) (diagonal P)) *ᵥ x = -x → len (tpow n (gate w) *ᵥ x) ≤ 1.03152 ^ n * 0.421 * len x
  --> even : ∃ f, ∀ (x : (Fin n → H × H) → ℝ), tpow n (kroneckerMap (fun x1 x2 => x1 * x2) (diagonal P) (diagonal P)) *ᵥ x = x → f ⬝ᵥ x = 0 → len (tpow n (gate w) *ᵥ x) ≤ 1.03152 ^ n * 0.421 ^ 2 * len x
  refine ⟨_, symm, invol, (twist_comm P).mul_right comm, ?_, ?_, ?_⟩ <;>
    simpa only [← mulVec_mulVec, len_iso (U := twist s n) (by rw [twist_symm, twist_sq])]

/-- A trial vector bounds the traces of the ring of 23 pairs. The other eigenvalues add at most `1e-50`. -/
theorem twisted_le {s : H → ℕ} (t : Trial (tpow 23 (gate w)) (twist s 23) a) {k : ℕ} (hk : 2000 ≤ k)
    (hx : 2 * k * |a| ≤ x) (x1 : x ≤ 1) : twisted w s k 23 ≤ 1 + 2 * k * a + x ^ 2 + 1e-50 := by
  obtain ⟨R, G⟩ := h.ring s 23
  --> R : Matrix (Cfg H 23) (Cfg H 23) ℝ
  --> G : Gapped (twist s 23 * tpow 23 (gate w)) R (1.03152 ^ 23) (1.03152 ^ 23 * 0.421) (1.03152 ^ 23 * 0.421 ^ 2)
  refine (G.trace_le (θ := 0.86) (by norm_num) a.exp_pos.le (fun L => (L.temple (congrArg (tpow 23) (gate_symm h.symm))
    twist_symm twist_sq (fun x => (G.top x).trans (mul_le_mul_of_nonneg_right (by norm_num) (len_nonneg x))) t).trans
    a.add_one_le_exp) _).trans (add_le_add ?_ ?_)
  --> ⊢ Real.exp a ^ (2 * k) ≤ 1 + 2 * ↑k * a + x ^ 2
  · replace hx : |2 * k * a| ≤ x := by rwa [abs_mul, abs_of_nonneg (by positivity)]
    rw [← Real.exp_nat_mul, Nat.cast_mul, Nat.cast_two]
    --> ⊢ Real.exp (2 * ↑k * a) ≤ 1 + 2 * ↑k * a + x ^ 2
    linarith only [le_of_abs_le (Real.abs_exp_sub_one_sub_id_le (hx.trans x1)), sq_le_sq.2 (hx.trans (le_abs_self x))]
  --> ⊢ 0.86 ^ (2 * k) * ↑(Fintype.card (Cfg H 23)) ≤ 1e-50
  · grw [pow_le_pow_of_le_one (a := (0.86 : ℝ)) (by norm_num) (by norm_num) (by omega : 16 * 250 ≤ 2 * k), pow_mul,
      show (0.86 : ℝ) ^ 16 ≤ 0.1 by norm_num, Fintype.card_fun, Fintype.card_prod, Fintype.card_fin, h.card]
    --> ⊢ 0.1 ^ 250 * ↑((20000 * 20000) ^ 23) ≤ 1e-50
    norm_num

/-- Trial vectors for the two rings, whose errors `a` and `a'` nearly cancel. -/
theorem rough {s : H → ℕ} {a' ε : ℝ} (t : Trial (tpow 23 (gate w)) (twist 0 23) a)
    (t' : Trial (tpow 23 (gate w)) (twist s 23) a') (ha : |a| ≤ x) (ha' : |a'| ≤ x) (x1 : x ≤ 1e-12)
    (even : 2000 * (a + a') + (4000 * x) ^ 2 + 1e-50 ≤ 0.99 * ε) (whole : 4080 * x + 1e-50 ≤ 0.99 * (2.5e-22 + 4 * ε)) :
    Rough w s ε := by
  refine ⟨?_, fun m m0 m1 => ?_⟩
  --> ⊢ torus w 2000 23 + twisted w s 2000 23 ≤ 2 * (1 + 0.99 * ε)
  · have short {s a} (t) (ha : |a| ≤ x) := h.twisted_le (s := s) (a := a) (x := 4000 * x) t le_rfl
      (by linear_combination 4000 * ha) (by linarith only [x1])
    --> short : ∀ {s : H → ℕ} {a : ℝ}, Trial (tpow 23 (gate w)) (twist s 23) a → |a| ≤ x → twisted w s 2000 23 ≤ 1 + 2 * ↑2000 * a + (4000 * x) ^ 2 + 1e-50
    rw [← twisted_zero]
    --> ⊢ twisted w 0 2000 23 + twisted w s 2000 23 ≤ 2 * (1 + 0.99 * ε)
    linear_combination short t ha + short t' ha' + 2 * even
  --> m : ℕ;  m0 : 0 < m;  m1 : m ≤ 5000000  ⊢ torus w (2000 * m) 23 ≤ 1 + 0.99 * (↑m * (25e-23 + 4 * ε))
  have x0 := (abs_nonneg a).trans ha
  --> x0 : 0 ≤ x
  have small : 4000 * m * x ≤ 0.02 := by grw [m1, x1]; /-> ⊢ 4000 * ↑5000000 * 1e-12 ≤ 2e-2 -/ norm_num
  grw [← twisted_zero, h.twisted_le t (by omega) (by grw [ha]; push_cast; linarith only) (small.trans (by norm_num)),
    le_of_abs_le ha]
  --> ⊢ 1 + 2 * ↑(2000 * m) * x + (4000 * ↑m * x) ^ 2 + 1e-50 ≤ 1 + 0.99 * (↑m * (25e-23 + 4 * ε))
  push_cast
  --> ⊢ 1 + 2 * (2000 * ↑m) * x + (4000 * ↑m * x) ^ 2 + 1e-50 ≤ 1 + 0.99 * (↑m * (25e-23 + 4 * ε))
  linear_combination (m : ℝ) * whole + 4000 * m * x * small + 1e-50 * (Nat.one_le_cast (α := ℝ)).2 m0

end GateGap

end Kagome

end

section -- Armchair.Rayleigh



/-! The Rayleigh quotient of the trial vector is `Tr (𝔾ᵀ𝔾)ⁿ / Tr (𝔼ᵀ𝔼)ⁿ`, for the channels `𝔾 = ∑ Fwᵃ ⊗ Frᵃ` and
`𝔼 = ∑ Flᵃ ⊗ Frᵃ`. Both have the approximate singular vector `C³`, with the singular value 1.

The next singular vectors are odd. They add the same amount to the quotient of the ring as they take from that of the
twisted ring, so we know the sum of the two quotients far better than either. -/

namespace Kagome.Corner

noncomputable section

open Matrix Finset Scale Net
open scoped Matrix.Norms.Frobenius

variable {H V P : Type} [Fintype H] [DecidableEq H] [Fintype V] [DecidableEq V] [Fintype P] [DecidableEq P]

section

variable {E : Matrix P V ℝ} {x r : V → ℝ} {γ δ : ℝ}

/-- Rayleigh's bound for the top singular value. -/
theorem le_trace_gram [Nonempty V] (hx : 1 ≤ nsq x) (δ0 : 0 ≤ δ) (h : nsq x - δ ≤ nsq (E *ᵥ x)) (n : ℕ) :
    1 - n * δ ≤ ((Eᵀ * E) ^ n).trace := by
  obtain ⟨U, μ, j, hμ, μ0, hj⟩ := exists_singular E
  --> U : Matrix V V ℝ;  μ : V → ℝ;  j : V;  hμ : Eigenbasis (Eᵀ * E) U μ;  μ0 : ∀ (i : V), 0 ≤ μ i
  --> hj : ∀ (i : V), μ i ≤ μ j
  have big : -δ ≤ μ j - 1 := le_of_mul_le_mul_right (by
    --> ⊢ -δ * nsq x ≤ (μ j - 1) * nsq x
    linear_combination h + (quad_gram E x).ge.trans (hμ.rayleigh hj x) + δ * hx) (one_pos.trans_le hx)
  grw [(hμ.pow n).trace_eq, ← single_le_sum (fun i _ => pow_nonneg (μ0 i) n) (mem_univ j),
    ← one_add_mul_sub_le_pow (by linarith [μ0 j]), ← big, mul_neg, sub_eq_add_neg]

/-- Temple's bound for the top singular value, and the gap for the others. -/
theorem trace_gram_le {o : V} (gap : ∀ x, x o = 0 → nsq (E *ᵥ x) ≤ γ * nsq x) (γ0 : 0 ≤ γ) (γ1 : γ ≤ 0.062)
    (hx : 1 ≤ nsq x) (e : (Eᵀ * E) *ᵥ x = x + r) (h1 : Abs (nsq (E *ᵥ x) - nsq x) δ) (h2 : nsq r ≤ δ) (δ1 : δ ≤ 0.1)
    (n : ℕ) : ((Eᵀ * E) ^ (n + 1)).trace ≤ (3 * δ + 1) ^ (n + 1) + γ ^ n * hsq E := by
  have : Nonempty V := ⟨o⟩
  obtain ⟨U, μ, j, hμ, μ0, hj⟩ := exists_singular E
  --> U : Matrix V V ℝ;  μ : V → ℝ;  j : V;  hμ : Eigenbasis (Eᵀ * E) U μ;  μ0 : ∀ (i : V), 0 ≤ μ i
  --> hj : ∀ (i : V), μ i ≤ μ j
  have rest (i : V) (hi : i ≠ j) : μ i ≤ γ := (hμ.le_or_le hi (Pi.single o 1) fun _ _ x _ h =>
    (quad_gram E x).trans_le (gap x (by simpa using h))).elim id (hj i).trans
  have top : μ j ≤ 3 * δ + 1 := by
    have := hμ.temple hj (fun i hi => (rest i hi).trans γ1) x
    --> this : μ j * (x ⬝ᵥ (Eᵀ * E) *ᵥ x - 62e-3 * nsq x) ≤ nsq ((Eᵀ * E) *ᵥ x) - 62e-3 * x ⬝ᵥ (Eᵀ * E) *ᵥ x
    rw [← quad_gram] at h1
    --> h1 : Abs (x ⬝ᵥ (Eᵀ * E) *ᵥ x - nsq x) δ
    rw [e, dotProduct_add, ← nsq] at this h1
    --> h1 : Abs (nsq x + x ⬝ᵥ r - nsq x) δ
    --> this : μ j * (nsq x + x ⬝ᵥ r - 62e-3 * nsq x) ≤ nsq (x + r) - 62e-3 * (nsq x + x ⬝ᵥ r)
    by_contra! big
    --> big : 3 * δ + 1 < μ j  ⊢ False
    linarith [nsq_add x r, mul_pos (sub_pos.2 big) (by linarith : 0 < 0.938 * nsq x + x ⬝ᵥ r),
      mul_nonneg (by linarith : 0 ≤ δ) (by linarith : 0 ≤ 0.938 * nsq x + x ⬝ᵥ r - 0.8)]
  rw [(hμ.pow _).trace_eq, ← add_sum_erase _ _ (mem_univ j)]
  --> ⊢ μ j ^ (n + 1) + ∑ x ∈ univ.erase j, μ x ^ (n + 1) ≤ (3 * δ + 1) ^ (n + 1) + γ ^ n * hsq E
  grw [hsq_trace, hμ.trace_eq, ← sum_le_univ_sum_of_nonneg (s := univ.erase j) μ0, mul_sum]
  --> ⊢ μ j ^ (n + 1) + ∑ x ∈ univ.erase j, μ x ^ (n + 1) ≤ (3 * δ + 1) ^ (n + 1) + ∑ i ∈ univ.erase j, γ ^ n * μ i
  exact add_le_add (pow_le_pow_left₀ (μ0 j) top _) (sum_le_sum fun i hi =>
    mul_le_mul_of_nonneg_right (pow_le_pow_left₀ (μ0 i) (rest i (ne_of_mem_erase hi)) n) (μ0 i))

end

variable {s : H → ℕ} {p : V → ℕ} (X : Matrix P (H × V) ℝ) (Y : Matrix V (H × V) ℝ)

theorem dot_state (n : ℕ) [NeZero n] : ringState p n Y ⬝ᵥ ringState p n X
    = ((parity (joint p p) (-1) * ((kron (cols X) (cols Y))ᵀ * kron (cols X) (cols Y))) ^ n).trace := by
  rw [dotProduct_comm, ringState, ringState, mps_dot, ← parity_kronecker]
  --> ⊢ ((kron (fun q => parity p (-1) * pairs (Xᵀ * X) q) fun q => parity p (-1) * pairs (Yᵀ * Y) q) ^ n).trace = ((kroneckerMap (fun x1 x2 => x1 * x2) (parity p (-1)) (parity p (-1)) * …) ^ n).trace
  simp only [kron_eq_sum, pairs_mul, Fintype.sum_prod_type, transpose_sum, Matrix.sum_mul]
  --> ⊢ ((∑ x, ∑ x_1, kroneckerMap (fun x1 x2 => x1 * x2) (parity p (-1) * ((cols X x)ᵀ * cols X x_1)) (parity p (-1) * ((cols Y x)ᵀ * cols Y x_1))) ^ n).trace = ((… * ∑ a, (kroneckerMap (fun x1 x2 => x1 * x2) (cols X a) (cols Y a))ᵀ * ∑ a, kroneckerMap (fun x1 x2 => x1 * x2) (cols X a) (cols Y a)) ^ n).trace
  simp only [Matrix.mul_sum, mul_kronecker_mul, kroneckerMap_transpose]

/-- The channel `∑ Xᵃ ⊗ Yᵃ`, on the even matrices. -/
def evenChannel (p : V → ℕ) := kron (cols X) (cols Y) * parity (joint p p) 0

/-- The odd matrices cancel between the ring and the twisted ring. -/
theorem dot_add_dot {X : Matrix P (H × V) ℝ} {Y q} (hX : ∀ a, Graded q p (s a) (cols X a))
    (hY : ∀ a, Graded p p (s a) (cols Y a)) :
    ringState 0 23 Y ⬝ᵥ ringState 0 23 X + ringState p 23 Y ⬝ᵥ ringState p 23 X
      = 2 * (((evenChannel X Y p)ᵀ * evenChannel X Y p) ^ 23).trace := by
  rw [dot_state, dot_state, show parity (joint (0 : V → ℕ) (0 : V → ℕ)) (-1) = 1 from parity_zero, one_mul]
  --> ⊢ (((kron (cols X) (cols Y))ᵀ * kron (cols X) (cols Y)) ^ 23).trace + ((parity (joint p p) (-1) * ((kron (cols X) (cols Y))ᵀ * kron (cols X) (cols Y))) ^ 23).trace = …
  exact (Graded.kron hX hY).trace_even ⟨11, rfl⟩

variable [Scale V] [Scale P] {S : Net H V} {k : Amp} {o : V}

theorem parity_C (m : ℤ) : parity (joint p p) 0 *ᵥ flat (C V m) = flat (C V m) := parity_mulVec fun i h => by
  --> ⊢ joint p p i % 2 = 0
  rw [joint, of_not_not (mt (diagonal_apply_ne _) h)]
  --> ⊢ (p i.2 + p i.2) % 2 = 0
  omega

theorem kron_cols (m : ℤ) : kron (cols X) (cols Y) *ᵥ flat (C V m) = flat (X * C (H × V) m * Yᵀ) := by
  simp only [kron_flat, ← cols_C, sum_cols]

theorem evenChannel_C (m : ℤ) : evenChannel X Y p *ᵥ flat (C V m) = flat (X * C (H × V) m * Yᵀ) := by
  rw [evenChannel, ← mulVec_mulVec, parity_C, kron_cols]

theorem kron_cols_transpose (W : Matrix V P ℝ) : (kron (cols X) (cols Y))ᵀ *ᵥ flat Wᵀ = flat (sw (W * X) * (sw Y)ᵀ) := by
  simp only [kron_transpose, kron_flat, ← sum_cols, cols_sw, cols_mul, transpose_mul]

theorem nsq_cube : nsq (flat (C V 3)) = Z V := (dot_flat _ _).trans (dot_Z 3 3)

/-- The numerator `⟨ψ, K^⊗n ψ⟩`. -/
def Net.ringNum (S : Net H V) (p : V → ℕ) : ℝ := ringState p 23 S.Fr ⬝ᵥ ringState p 23 S.Fw

/-- The denominator `⟨ψ, Sψ⟩`. -/
def Net.ringDen (S : Net H V) (p : V → ℕ) : ℝ := ringState p 23 S.Fr ⬝ᵥ ringState p 23 S.Fl

/-- A bound for the errors of second order, mainly the squared residual. -/
abbrev Amp.fine (k : Amp) : ℝ := 5e-38 + 2 * 10 ^ 19 * k.y ^ 4

/-- A bound for those of first order, mainly the `21.16 · 0.062²²` of the odd singular values. -/
abbrev Amp.coarse (k : Amp) : ℝ := 6e-26 + 4 * k.fine

/-- `fine` covers the errors of the top singular values, the square of `coarse`, and the residual. -/
theorem Amp.Small.le_fine (h : k.Small) : 1100 * k.y ^ 3 ≤ k.fine / 100 ∧ (4000 * k.coarse) ^ 2 ≤ k.fine / 100 ∧
    210 * (23 * (1e-22 + 12000000 * k.y ^ 2)) ^ 2 ≤ 0.99 * k.fine := by
  linarith only [sq_nonneg (k.y ^ 2 - 1e-14 * k.y : ℝ), sq_nonneg (k.y ^ 2 - 1e-28 : ℝ), sq_nonneg (k.y ^ 2),
    mul_le_mul_right h.le.2.2.1 (k.y ^ 4)]

namespace Net.Bounds

variable {σ : V → ℝ} {B : H → Matrix V V ℝ} (h : S.Bounds k) (N : Norms S.w o c σ r S.A B)
  (ho : ∀ α, off α = if α = o then 0 else 1) (hs : Conserved S.w S.A s p)

include h N hs

/-- Rayleigh's bound for the two denominators, with the trial vector `C³`. -/
theorem le_ringDen : 2 * (1 - (23 : ℕ) * (3 * k.y ^ 3 : ℝ)) ≤ S.ringDen 0 + S.ringDen p := by
  have : Nonempty V := ⟨o⟩
  rw [ringDen, ringDen, dot_add_dot (graded_Fl hs) (graded_Fr hs), mul_le_mul_iff_right₀ two_pos]
  --> ⊢ 1 - ↑23 * (3 * ↑k.y ^ 3) ≤ (((evenChannel S.Fl S.Fr p)ᵀ * evenChannel S.Fl S.Fr p) ^ 23).trace
  refine le_trace_gram (h.one_le.trans nsq_cube.ge) (by positivity) ?_ 23
  --> ⊢ nsq (flat (C V 3)) - 3 * ↑k.y ^ 3 ≤ nsq (evenChannel S.Fl S.Fr p *ᵥ flat (C V 3))
  rw [nsq_cube, evenChannel_C, show S.Fl * C (H × V) 3 * S.Frᵀ = C V 3 + C V 1 * S.e * C V 2 by simp [Fl, Net.Fr, e], nsq,
    dot_flat, dot_add, add_dot, add_dot, dot_Z 3 3, dot_comm _ (C V 3), S.dot_s0 3 1 2]
  --> ⊢ Z V - 3 * ↑k.y ^ 3 ≤ Z V + S.s0 + (S.s0 + dot (C V 1 * S.e * C V 2) (C V 1 * S.e * C V 2))
  linarith only [h.s0, h.small.le, dot_nonneg (C V 1 * S.e * C V 2)]

/-- The mean of the two numerators is nearly 1, if the channel contracts the even matrices. Here `‖𝔾‖² ≤ 21.16`. -/
theorem ringNum_le {γ : ℝ} (gap : Contracts S.w (site c S.A) o p γ) (hγ : 0 ≤ γ ∧ γ ≤ 0.062) :
    Abs ((S.ringNum 0 + S.ringNum p) / 2 - 1) (1000 * k.y ^ 3 + 21.16 * γ ^ 22) := by
  have : Nonempty V := ⟨o⟩
  have := h.small.le
  --> this : k.y ≤ 1e-8 ∧ k.y ^ 2 ≤ 1e-8 * k.y ∧ k.y ^ 4 ≤ 1e-8 ^ 4 ∧ k.t0 ≤ 17 * k.y ^ 3 ∧ k.t1 ≤ k.y ^ 2 ∧ k.t2 ≤ 5 * k.y ∧ k.e22 ≤ 8 * k.y ^ 2 ∧ k.e44 ≤ k.y ^ 3 ∧ k.y ^ 4 ≤ 1e-8 * k.y ^ 3 ∧ k.y ^ 6 ≤ 1e-16 * k.y ^ 4 ∧ 0 ≤ k.y ^ 4
  have y0 := pow_nonneg k.y.coe_nonneg 3
  --> y0 : 0 ≤ ↑k.y ^ 3
  have y3 : (k.y : ℝ) ^ 3 ≤ 1e-8 ^ 3 := by gcongr; /-> ⊢ ↑k.y ≤ 1e-8 -/ linarith
  have γ0 := pow_nonneg hγ.1 22
  --> γ0 : 0 ≤ γ ^ 22
  have one := h.one_le.trans nsq_cube.ge
  --> one : 1 ≤ nsq (flat (C V 3))
  have step : S.Fw * C (H × V) 3 * S.Frᵀ = (S.u + S.t)ᵀ := by simp [Net.Fw, Net.Fr, u, t]
  have back : sw ((S.u + S.t) * S.Fw) = C V (-1) * ((S.u + S.t) * C (H × V) 1) + sw (S.t * S.Fw) := by
    rw [Matrix.add_mul, sw_add, show S.u * S.Fw = C V 1 * (S.u + S.t) * C (H × V) (-1) by simp [Net.Fw, u, t], sw_cr,
      sw_cl, sw_add, sw_u, sw_t]
  have res : Hs 0 0 _ _ := ((h.e22.cl 2 0).cr 1 0).add (((h.t1.cl (-1) 0).add
    ((h.t1.mul (h.M.cr (-1) 0)).sw.cr (-1) 0)).mul (h.R.T.cr 1 0))
  --> res : Hs 0 0 (C V 2 * S.e * C V 1 + (C V (-1) * S.t + sw (S.t * (S.M * C (H × V) (-1))) * C (H × V) (-1)) * (S.Rᵀ * C V 1)) (↑k.e22 + (↑k.t1 + ↑k.t1 * 1.26) * 1.05)
  have near : Abs (nsq (evenChannel S.Fw S.Fr p *ᵥ flat (C V 3)) - nsq (flat (C V 3))) (6 * k.y ^ 3) := by
    have first := h.first.1.1
    --> first : Abs (dot (C V (-1) * (S.u + S.t)) (C V 1 * (S.u + S.t)) - Z V) (4 * ↑k.first)
    rw [den1, ← dot_ut] at first
    --> first : Abs (dot (S.u + S.t) (S.u + S.t) - Z V) (4 * ↑k.first)
    rw [evenChannel_C, step, nsq_cube, nsq, dot_flat, dot_tr, transpose_transpose]
    --> ⊢ Abs (dot (S.u + S.t) (S.u + S.t) - Z V) (6 * ↑k.y ^ 3)
    linarith [k.e44.coe_nonneg]
  rw [ringNum, ringNum, dot_add_dot (graded_Fw hs) (graded_Fr hs), mul_div_cancel_left₀ _ two_ne_zero]
  --> ⊢ Abs ((((evenChannel S.Fw S.Fr p)ᵀ * evenChannel S.Fw S.Fr p) ^ 23).trace - 1) (1000 * ↑k.y ^ 3 + 21.16 * γ ^ 22)
  rw [Contracts, ← Fw_eq, ← cols_Fr] at gap
  --> gap : ∀ (x : V × V → ℝ), x (o, o) = 0 → nsq ((kron (cols S.Fw) (cols S.Fr) * parity (joint p p) 0) *ᵥ x) ≤ γ * nsq x
  have lower := le_trace_gram one (δ := 6 * k.y ^ 3) (by positivity) (sub_le_iff_le_add.2 (neg_le_sub_iff_le_add.1 near.1)) 23
  --> lower : 1 - ↑23 * (6 * ↑k.y ^ 3) ≤ (((evenChannel S.Fw S.Fr p)ᵀ * evenChannel S.Fw S.Fr p) ^ 23).trace
  refine ⟨by linear_combination lower + 862 * y0 + 21.16 * γ0, sub_le_iff_le_add.2 <|
    (trace_gram_le gap hγ.1 hγ.2 one ?_ near ((nsq_flat _).trans_le (res.hsq_le.trans ?_)) (by linarith) 22).trans ?_⟩
  --> ⊢ ((kron (cols S.Fw) (cols S.Fr) * parity (joint p p) 0)ᵀ * (kron (cols S.Fw) (cols S.Fr) * parity (joint p p) 0)) *ᵥ flat (C V 3) = flat (C V 3) + flat (C V 2 * S.e * C V 1 + (C V (-1) * S.t + sw (S.t * (S.M * C (H × V) (-1))) * C (H × V) (-1)) * (S.Rᵀ * C V 1))
  · rw [(Graded.kron (graded_Fw hs) (graded_Fr hs)).gram_even, ← mulVec_mulVec, parity_C, ← mulVec_mulVec, kron_cols,
      step, kron_cols_transpose, back, sw_Fr]
    --> ⊢ flat ((C V (-1) * ((S.u + S.t) * C (H × V) 1) + sw (S.t * S.Fw)) * S.Flᵀ) = …
    exact congrArg flat (show _ = C V 3 + _ by simp [Fl, Net.Fw, u, e]; /-> ⊢ C V 2 * (S.R * (S.Rᵀ * C V 1)) + C V (-1) * (S.t * (S.Rᵀ * C V 1)) + sw (S.t * (S.M * C (H × V) (-1))) * (C (H × V) (-1) * (S.Rᵀ * C V 1)) = C V 3 + (C V 2 * (S.R * (S.Rᵀ * C V 1)) - C V 3 + (C V (-1) * (S.t * (S.Rᵀ * C V 1)) + sw (S.t * (S.M * C (H × V) (-1))) * (C (H × V) (-1) * (S.Rᵀ * C V 1)))) -/ abel)
  --> ⊢ (↑k.e22 + (↑k.t1 + ↑k.t1 * 1.26) * 1.05) ^ 2 ≤ 6 * ↑k.y ^ 3
  · exact (pow_le_pow_left₀ res.nonneg (show _ ≤ (20 * k.y ^ 2 : ℝ) by linarith) 2).trans (by linarith [k.e44.coe_nonneg])
  --> ⊢ (3 * (6 * ↑k.y ^ 3) + 1) ^ (22 + 1) + γ ^ 22 * hsq (kron (cols S.Fw) (cols S.Fr) * parity (joint p p) 0) ≤ 1000 * ↑k.y ^ 3 + 21.16 * γ ^ 22 + 1
  · have := hsq_nonneg S.Fr
    --> this : 0 ≤ hsq S.Fr
    grw [hsq_mul_parity, hsq_kron_le, sum_hsq_cols, sum_hsq_cols, h.Fw.hsq_le, h.Fr.hsq_le,
      Real.add_one_le_exp (3 * _), ← Real.exp_nat_mul]
    --> ⊢ Real.exp (↑(22 + 1) * (3 * (6 * ↑k.y ^ 3))) + γ ^ 22 * (2.07 ^ 2 * 1.8 ^ 2) ≤ …
    have small : |(22 + 1 : ℕ) * (3 * (6 * k.y ^ 3) : ℝ)| = 414 * k.y ^ 3 :=
      (abs_of_nonneg (by positivity)).trans (by push_cast; /-> ⊢ 23 * (3 * (6 * ↑k.y ^ 3)) = 414 * ↑k.y ^ 3 -/ ring)
    linarith only [small, y0, γ0, le_of_abs_le (Real.abs_exp_sub_one_le (small.trans_le (by linarith only [y3])))]

include ho

/-- The eigenvalue is at most `1 + ringNum - ringDen`, up to second order. -/
theorem trial {x : ℝ}
    (hx : Abs x k.coarse ∧ Abs (S.ringNum p + k.fine - 1) k.coarse ∧ S.ringNum p + k.fine ≤ S.ringDen p + x) :
    Trial (tpow 23 (Kagome.gate S.w)) (twist s 23) x := by
  have y := h.small.le.2.2.1
  --> y : k.y ^ 4 ≤ 1e-8 ^ 4
  refine ⟨ringState p 23 S.Fr, ?_⟩
  --> ⊢ 0 < ringState p 23 S.Fr ⬝ᵥ twist s 23 *ᵥ ringState p 23 S.Fr ∧ |ringState p 23 S.Fr ⬝ᵥ tpow 23 (Kagome.gate S.w) *ᵥ ringState p 23 S.Fr| + 210 * nsq ((tpow 23 (Kagome.gate S.w) - twist s 23) *ᵥ ringState p 23 S.Fr) ≤ (x + 1) * ringState p 23 S.Fr ⬝ᵥ twist s 23 *ᵥ ringState p 23 S.Fr
  grw [sub_mulVec, gate_state, twist_state (graded_Fr hs), sw_Fr, nsq_le (h.residual N ho p), ← ringNum, ← ringDen,
    abs_of_nonneg (by linarith), Nat.cast_ofNat]
  --> ⊢ 0 < S.ringDen p ∧ S.ringNum p + 210 * (23 * (1e-22 + 12000000 * ↑k.y ^ 2)) ^ 2 ≤ (x + 1) * S.ringDen p
  linarith [mul_le_mul_of_nonneg_left hx.2.2 (by linarith : 0 ≤ x + 1), hx.1.elim sq_le_sq', hx.2.1.elim sq_le_sq',
    sq_nonneg (x + S.ringNum p + k.fine - 1), sq_nonneg k.coarse, h.small.le_fine]

/-- The errors of the two rings are `x` and nearly `-x`. The even singular values add `2 · 21.16 · 0.0205²² ≤ 3.06e-36`
to their sum, and `ε` must exceed 2000 times that sum. -/
theorem rough [Nonempty H] (G : GateGap S.w) (gap : Contracts S.w (site c S.A) o p 0.0205) {ε : ℝ}
    (hε : 6.4e-33 + (540000 * k.y) ^ 4 ≤ ε) (low : 1 - 1e-34 ≤ torus S.w 2000 23) : Rough S.w s ε := by
  obtain ⟨x, e⟩ : ∃ x, S.ringDen 0 + x = S.ringNum 0 + k.fine := ⟨_, add_sub_cancel ..⟩
  have y := And.intro h.small.le h.small.le_fine
  --> y : (k.y ≤ 1e-8 ∧ k.y ^ 2 ≤ 1e-8 * k.y ∧ k.y ^ 4 ≤ 1e-8 ^ 4 ∧ k.t0 ≤ 17 * k.y ^ 3 ∧ k.t1 ≤ k.y ^ 2 ∧ k.t2 ≤ 5 * k.y ∧ k.e22 ≤ 8 * k.y ^ 2 ∧ k.e44 ≤ k.y ^ 3 ∧ k.y ^ 4 ≤ 1e-8 * k.y ^ 3 ∧ k.y ^ 6 ≤ 1e-16 * k.y ^ 4 ∧ 0 ≤ k.y ^ 4) ∧ 1100 * ↑k.y ^ 3 ≤ k.fine / 100 ∧ (4000 * k.coarse) ^ 2 ≤ k.fine / 100 ∧ 210 * (23 * (1e-22 + 12000000 * ↑k.y ^ 2)) ^ 2 ≤ 0.99 * k.fine
  have num := And.intro (h.ringNum_le N .zero N.gap (by norm_num)) (h.ringNum_le N hs gap (by norm_num))
  --> num : Abs ((S.ringNum 0 + S.ringNum 0) / 2 - 1) (1000 * ↑k.y ^ 3 + 21.16 * 62e-3 ^ 22) ∧ Abs ((S.ringNum 0 + S.ringNum p) / 2 - 1) (1000 * ↑k.y ^ 3 + 21.16 * 205e-4 ^ 22)
  have den := And.intro (h.le_ringDen N .zero) (h.le_ringDen N hs)
  -- We have no upper bound for `ringDen 0`. But if it were too large, then the trace of the ring would be too small.
  --> den : 2 * (1 - ↑23 * (3 * ↑k.y ^ 3)) ≤ S.ringDen 0 + S.ringDen 0 ∧ 2 * (1 - ↑23 * (3 * ↑k.y ^ 3)) ≤ S.ringDen 0 + S.ringDen p
  have big : -k.fine ≤ x := le_of_not_ge fun small => by
    --> small : x ≤ -k.fine  ⊢ False
    have := G.twisted_le (h.trial N ho .zero (x := -k.fine) (by linarith)) le_rfl (x := 4000 * k.coarse)
      (by rw [abs_neg, abs_of_nonneg (by positivity), Nat.cast_ofNat]; linarith only [y]) (by linarith only [y])
    --> this : twisted S.w 0 2000 23 ≤ 1 + 2 * ↑2000 * -k.fine + (4000 * k.coarse) ^ 2 + 1e-50
    rw [twisted_zero, Nat.cast_ofNat] at this
    --> this : torus S.w 2000 23 ≤ 1 + 2 * 2000 * -k.fine + (4000 * k.coarse) ^ 2 + 1e-50
    linarith only [this, low, y]
  refine G.rough (x := k.coarse) (h.trial N ho .zero (x := x) ?_) (h.trial N ho hs (x := 3.06e-36 + 2.02 * k.fine - x) ?_)
    (abs_le.2 ?_) (abs_le.2 ?_) ?_ ?_ ?_ <;> linarith

end Net.Bounds

end

end Kagome.Corner

end

section -- Network.Limit



/-! The thermodynamic limit.

With `X = strip W L`, the partition function of the problem is `Tr X^L`, but `torus w L n` is `‖Xⁿ‖²`. They have the
same free energy: `(Tr X^L)² ≤ dim X · ‖X^L‖²`, and in a basis where all entries of `X` are at least `t > 0`,
`Tr X^L ≥ t ‖X^(L-1)‖`. -/

namespace Kagome

open Matrix Finset Filter Topology
open Real (exp log exp_add exp_pos exp_nat_mul exp_le_exp)

variable {H Ω : Type} [Fintype H] [DecidableEq H] [Fintype Ω] [DecidableEq Ω] {w : H → H → H → ℝ}
  {W : Ω → Ω → Ω → ℝ} {k n : ℕ} [NeZero k] [NeZero n] {t lo hi κ C C' : ℝ}

theorem card_le_exp (k : ℕ) : Fintype.card (Fin k → H) ≤ exp (k * Fintype.card H) := by
  grw [Fintype.card_fun, Fintype.card_fin, Nat.cast_pow, exp_nat_mul, ← Real.add_one_le_exp]
  --> ⊢ ↑(Fintype.card H) ^ k ≤ (↑(Fintype.card H) + 1) ^ k
  gcongr; /-> ⊢ ↑(Fintype.card H) ≤ ↑(Fintype.card H) + 1 -/ linarith

/-- A bound for one width `n` bounds the eigenvalues of the row, and so holds for all widths. -/
theorem torus_wider (hw : Symm3 w) (h : torus w k n ≤ exp (n * t)) (m : ℕ) [NeZero m] :
    torus w k m ≤ exp (k * Fintype.card H + m * t) := by
  obtain ⟨U, μ, hμ⟩ := exists_eigenbasis (zigzag_symm (k := k) hw)
  --> U : Matrix (Fin k → H) (Fin k → H) ℝ;  μ : (Fin k → H) → ℝ;  hμ : Eigenbasis (zigzag w k) U μ
  rw [torus_zigzag hw, pow_mul, ((hμ.pow 2).pow _).trace_eq] at h ⊢
  --> h : ∑ i, (μ i ^ 2) ^ n ≤ exp (↑n * t)  ⊢ ∑ i, (μ i ^ 2) ^ m ≤ exp (↑k * ↑(Fintype.card H) + ↑m * t)
  grw [exp_add, ← card_le_exp, ← nsmul_eq_mul]
  --> ⊢ ∑ i, (μ i ^ 2) ^ m ≤ Fintype.card (Fin k → H) • exp (↑m * t)
  rw [exp_nat_mul] at h ⊢
  --> h : ∑ i, (μ i ^ 2) ^ n ≤ exp t ^ n  ⊢ ∑ i, (μ i ^ 2) ^ m ≤ Fintype.card (Fin k → H) • exp t ^ m
  refine sum_le_card_nsmul _ _ _ fun i hi => pow_le_pow_left₀ (sq_nonneg _) ?_ m
  --> i : Fin k → H;  hi : i ∈ univ  ⊢ μ i ^ 2 ≤ exp t
  exact le_of_pow_le_pow_left₀ (NeZero.ne n) (exp_pos t).le
    ((single_le_sum (fun i _ => pow_nonneg (sq_nonneg (μ i)) n) hi).trans h)

/-- The partition function doesn't depend on the basis of the legs. -/
theorem hsq_strip {U : Matrix Ω H ℝ} (hU : Uᵀ * U = 1) (h : expand w U = W) : hsq (strip W k ^ n) = torus w k n := by
  have e : layer W = fun j => ∑ b, U j b • (U * layer w b * Uᵀ) := by
    ext j i l
    --> j i l : Ω  ⊢ layer W j i l = (∑ b, U j b • (U * layer w b * Uᵀ)) i l
    simp only [Matrix.mul_assoc]
    --> ⊢ layer W j i l = (∑ x, U j x • (U * (layer w x * Uᵀ))) i l
    simp only [layer, ← h, expand, of_apply, Matrix.sum_apply, Matrix.smul_apply, Matrix.mul_apply, transpose_apply,
      smul_eq_mul, mul_sum]
    --> ⊢ ∑ a, ∑ b, ∑ c, w a b c * U i a * U j b * U l c = ∑ x, ∑ x_1, ∑ i_1, U j x * (U i x_1 * (w x_1 x i_1 * U l i_1))
    rw [sum_comm]
    --> ⊢ ∑ y, ∑ x, ∑ c, w x y c * U i x * U j y * U l c = …
    congr! 3; /-> x✝² : H;  a✝² : x✝² ∈ univ;  x✝¹ : H;  a✝¹ : x✝¹ ∈ univ;  x✝ : H;  a✝ : x✝ ∈ univ  ⊢ w x✝¹ x✝² x✝ * U i x✝¹ * U j x✝² * U l x✝ = U j x✝² * (U i x✝¹ * (w x✝¹ x✝² x✝ * U l x✝)) -/ ring
  obtain ⟨E, hE, e⟩ : ∃ E : Matrix _ _ ℝ, Eᵀ * E = 1 ∧ strip W k = E * strip w k * Eᵀ :=
    ⟨tpow k U, by rw [tpow_transpose, tpow_mul, hU, tpow_one], by rw [strip, e, mpo_mix, mpo_gauge hU, strip]⟩
  --> E : Matrix (Fin k → Ω) (Fin k → H) ℝ;  hE : Eᵀ * E = 1;  e : strip W k = E * strip w k * Eᵀ
  have pow (m : ℕ) (hm : 0 < m) : strip W k ^ m = E * strip w k ^ m * Eᵀ := by
    induction m, hm using Nat.le_induction with
    --> ⊢ strip W k ^ Nat.succ 0 = E * strip w k ^ Nat.succ 0 * Eᵀ
    | base => rw [pow_one, pow_one, e]
    | succ m _ ih =>
      --> hmn✝ : Nat.succ 0 ≤ m;  ih : strip W k ^ m = E * strip w k ^ m * Eᵀ
      --> ⊢ strip W k ^ (m + 1) = E * strip w k ^ (m + 1) * Eᵀ
      rw [pow_succ, pow_succ, ih, e]
      --> ⊢ E * strip w k ^ m * Eᵀ * (E * strip w k * Eᵀ) = E * (strip w k ^ m * strip w k) * Eᵀ
      simp only [Matrix.mul_assoc, ← Matrix.mul_assoc Eᵀ, hE, Matrix.one_mul]
  rw [pow n (NeZero.pos n), ← hsq_transpose, transpose_mul, transpose_transpose, hsq_iso hE, hsq_transpose,
    hsq_iso hE, torus_strip]

/-- A configuration, row by row. -/
def byRows (ι : Type) : ((ι × ι) × Fin 3 → H) ≃ (ι → ι → H) × (ι → ι → H) × (ι → ι → H) where
  toFun s := (fun j i => s ((i, j), 2), fun j i => s ((i, j), 1), fun j i => s ((i, j), 0))
  invFun t x := ![t.2.2, t.2.1, t.1] x.2 x.1.2 x.1.1
  left_inv s := by funext ⟨x, k⟩; /-> x : ι × ι;  k : Fin 3  ⊢ (fun t x => ![t.2.2, t.2.1, t.1] x.2 x.1.2 x.1.1) ((fun s => (fun j i => s ((i, j), 2), fun j i => s ((i, j), 1), fun j i => s ((i, j), 0))) s) (x, k) = s (x, k) -/ fin_cases k <;> rfl
  right_inv t := rfl

/-- The torus of the problem is a stack of strips. -/
theorem Zfin_eq (hW : Symm3 W) (m : ℕ) : Zfin W (m + 1) = (strip W (m + 1) ^ (m + 1)).trace := by
  have h : Zfin W (m + 1) = ∑ s : (Fin (m + 1) × Fin (m + 1)) × Fin 3 → Ω,
      ∏ x : Fin (m + 1) × Fin (m + 1), W (s (x, 0)) (s (x, 1)) (s (x, 2))
        * W (s (x, 0)) (s (x + (1, 0), 1)) (s (x + (0, 1), 2)) := rfl
  rw [h, ← cyc_const, ← (byRows (H := Ω) (Fin (m + 1))).symm.sum_comp]
  --> ⊢ ∑ i, ∏ x, W ((byRows (Fin (m + 1))).symm i (x, 0)) ((byRows (Fin (m + 1))).symm i (x, 1)) ((byRows (Fin (m + 1))).symm i (x, 2)) * W ((byRows (Fin (m + 1))).symm i (x, 0)) ((byRows (Fin (m + 1))).symm i (x + (1, 0), 1)) ((byRows (Fin (m + 1))).symm i (x + (0, 1), 2)) = cyc fun x => strip W (m + 1)
  simp only [cyc, strip, mpo, of_apply, Matrix.mul_apply, Fintype.prod_sum, Fintype.sum_prod_type,
    Fintype.prod_prod_type_right, Prod.mk_add_mk, add_zero, layer]
  refine sum_congr rfl fun c _ => sum_congr rfl fun b _ =>
    sum_congr rfl fun a _ => prod_congr rfl fun j _ =>
    prod_congr rfl fun i _ => ?_
  --> c : Fin (m + 1) → Fin (m + 1) → Ω;  x✝⁴ : c ∈ univ;  b : Fin (m + 1) → Fin (m + 1) → Ω
  --> x✝³ : b ∈ univ;  a : Fin (m + 1) → Fin (m + 1) → Ω;  x✝² : a ∈ univ;  j : Fin (m + 1);  x✝¹ : j ∈ univ
  --> i : Fin (m + 1);  x✝ : i ∈ univ
  --> ⊢ W ((byRows (Fin (m + 1))).symm (c, b, a) ((i, j), 0)) ((byRows (Fin (m + 1))).symm (c, b, a) ((i, j), 1)) ((byRows (Fin (m + 1))).symm (c, b, a) ((i, j), 2)) * W ((byRows (Fin (m + 1))).symm (c, b, a) ((i, j), 0)) ((byRows (Fin (m + 1))).symm (c, b, a) ((i + 1, j), 1)) ((byRows (Fin (m + 1))).symm (c, b, a) ((i, j + 1), 2)) = W (b j i) (c j i) (a j i) * W (a j i) (c (j + 1) i) (b j (i + 1))
  change W (a j i) (b j i) (c j i) * W (a j i) (b j (i + 1)) (c (j + 1) i) = _
  --> ⊢ W (a j i) (b j i) (c j i) * W (a j i) (b j (i + 1)) (c (j + 1) i) = …
  congr 1
  --> ⊢ W (a j i) (b j i) (c j i) = W (b j i) (c j i) (a j i)
  · rw [hW.swap12, hW.swap23]
  --> ⊢ W (a j i) (b j (i + 1)) (c (j + 1) i) = W (a j i) (c (j + 1) i) (b j (i + 1))
  · rw [hW.swap23]

theorem le_sum_of_le {ι : Type} [Fintype ι] [Nonempty ι] {f : ι → ℝ} (h : ∀ i, exp t ≤ f i) : exp t ≤ ∑ i, f i :=
  (h _).trans (single_le_sum (fun i _ => (exp_pos t).le.trans (h i)) (mem_univ (Classical.arbitrary ι)))

/-- An entry of a strip is at least one of its terms. -/
theorem le_strip [Nonempty Ω] (h : ∀ a b c, exp t ≤ W a b c) (a a' : Fin k → Ω) : exp (k * (t + t)) ≤ strip W k a a' := by
  refine le_sum_of_le fun α => ?_
  --> α : Fin k → Ω
  --> ⊢ exp (↑k * (t + t)) ≤ ∏ i, (fun i => layer W (a i) * layer W (a' i)) i (α i) (α (i + 1))
  rw [exp_nat_mul, ← Fin.prod_const]
  --> ⊢ ∏ _i, exp (t + t) ≤ ∏ i, (fun i => layer W (a i) * layer W (a' i)) i (α i) (α (i + 1))
  refine prod_le_prod (fun _ _ => (exp_pos _).le) fun i _ => le_sum_of_le fun b => ?_
  --> i : Fin k;  x✝ : i ∈ univ;  b : Ω
  --> ⊢ exp (t + t) ≤ (fun j => layer W (a i) (α i) j) b * (fun j => layer W (a' i) j (α (i + 1))) b
  rw [exp_add]
  --> ⊢ exp t * exp t ≤ (fun j => layer W (a i) (α i) j) b * (fun j => layer W (a' i) j (α (i + 1))) b
  exact mul_le_mul_of_nonneg (h _ _ _) (h _ _ _) (exp_pos t).le ((exp_pos t).le.trans (h _ _ _))

/-- With nonnegative entries, nothing cancels in a trace. -/
theorem le_trace_sq {A B : Matrix H H ℝ} (t0 : 0 ≤ t) (hA : ∀ i j, 0 ≤ A i j) (hB : ∀ i j, t ≤ B i j) :
    hsq A * t ^ 2 ≤ (A * B).trace ^ 2 := by
  rw [← nsq_flat, nsq_eq, sum_mul, ← transpose_transpose B, ← flat_dot]
  --> ⊢ ∑ i, flat A i ^ 2 * t ^ 2 ≤ (flat A ⬝ᵥ flat Bᵀ) ^ 2
  refine (sum_le_sum fun p _ => ?_).trans (sum_sq_le_sq_sum_of_nonneg fun p _ => mul_nonneg (hA _ _) (t0.trans (hB _ _)))
  --> p : H × H;  x✝ : p ∈ univ  ⊢ flat A p ^ 2 * t ^ 2 ≤ (flat A p * flat Bᵀ p) ^ 2
  rw [mul_pow]
  --> ⊢ flat A p ^ 2 * t ^ 2 ≤ flat A p ^ 2 * flat Bᵀ p ^ 2
  exact mul_le_mul_of_nonneg_left (pow_le_pow_left₀ t0 (hB _ _) 2) (sq_nonneg _)

/-- Errors that are linear in `L` don't affect the limit. -/
theorem value_mem (h : ∀ᶠ L : ℕ in atTop,
      3 * ((L : ℝ) + 1) ^ 2 * lo + C * (L + 1) ≤ log (Problem.partition (L + 1)) ∧
      log (Problem.partition (L + 1)) ≤ 3 * ((L : ℝ) + 1) ^ 2 * hi + C' * (L + 1)) : lo ≤ value ∧ value ≤ hi := by
  have lim (x D : ℝ) : Tendsto (fun L : ℕ => (3 * ((L : ℝ) + 1) ^ 2 * x + D * (L + 1))
      / (3 * ((L : ℝ) + 1) ^ 2)) atTop (𝓝 x) := by
    convert ((tendsto_one_div_add_atTop_nhds_zero_nat (𝕜 := ℝ)).const_mul (D / 3)).const_add x using 2
    --> x✝ : ℕ  ⊢ (3 * (↑x✝ + 1) ^ 2 * x + D * (↑x✝ + 1)) / (3 * (↑x✝ + 1) ^ 2) = x + D / 3 * (1 / (↑x✝ + 1))
    · field_simp
    --> ⊢ x = x + D / 3 * 0
    · simp
  have pos (L : ℕ) : 0 ≤ 3 * ((L : ℝ) + 1) ^ 2 := by positivity
  have h1 := h.mono fun L h => div_le_div_of_nonneg_right h.1 (pos L)
  --> h1 : ∀ᶠ (x : ℕ) in atTop, (3 * (↑x + 1) ^ 2 * lo + C * (↑x + 1)) / (3 * (↑x + 1) ^ 2) ≤ log (Problem.partition (x + 1)) / (3 * (↑x + 1) ^ 2)
  have h2 := h.mono fun L h => div_le_div_of_nonneg_right h.2 (pos L)
  --> h2 : ∀ᶠ (x : ℕ) in atTop, log (Problem.partition (x + 1)) / (3 * (↑x + 1) ^ 2) ≤ (3 * (↑x + 1) ^ 2 * hi + C' * (↑x + 1)) / (3 * (↑x + 1) ^ 2)
  exact ⟨(lim lo C).limsup_eq.ge.trans (limsup_le_limsup h1 (lim lo C).isCoboundedUnder_le
      ((lim hi C').isBoundedUnder_le.mono_le h2)),
    (limsup_le_limsup h2 ((lim lo C).isBoundedUnder_ge.mono_ge h1).isCoboundedUnder_le
      (lim hi C').isBoundedUnder_le).trans (lim hi C').limsup_eq.le⟩

/-- The free energy per cell of the network, `3 value - 2 log κ`, is between `lo` and `hi`. -/
def Enclosed (κ lo hi : ℝ) : Prop := (2 * log κ + lo) / 3 - 1e-90 ≤ value ∧ value ≤ (2 * log κ + hi) / 3 + 1e-90

/-- It suffices to bound `torus` from below for all widths `n`, and from above for one. -/
theorem Model.enclosed (h : Model w κ) (hw : Symm3 w)
    (lower : ∀ (n : ℕ) [NeZero n] (k : ℕ), 600 ≤ k → exp (2 * n * (k * (lo - 1e-90))) ≤ torus w k n)
    (upper : ∀ k : ℕ, torus w k n ≤ exp (n * (C + 2 * k * (hi + 2e-90)))) : Enclosed κ lo hi := by
  classical
  obtain ⟨Ω, _, _, U, hU, hW, pos, near⟩ := h
  --> Ω : Type;  w✝¹ : Fintype Ω;  w✝ : Nonempty Ω;  U : Matrix Ω H ℝ;  hU : Uᵀ * U = 1
  --> hW : Symm3 (expand w U);  pos : ∀ (i j k : Ω), 0 < expand w U i j k
  --> near : ∀ (L : ℕ) [inst : NeZero L], |log (Problem.partition L) - log (Zfin (expand w U) L) - 2 * ↑L ^ 2 * log κ| ≤ 1e-90 * ↑L ^ 2
  generalize e : expand w U = W at *
  --> W : Ω → Ω → Ω → ℝ;  e : expand w U = W;  hW : Symm3 W;  pos : ∀ (i j k : Ω), 0 < W i j k
  --> near : ∀ (L : ℕ) [inst : NeZero L], |log (Problem.partition L) - log (Zfin W L) - 2 * ↑L ^ 2 * log κ| ≤ 1e-90 * ↑L ^ 2
  obtain ⟨t, ht⟩ := Finite.exists_ge fun p : _ × _ × _ => log (W p.1 p.2.1 p.2.2)
  --> t : ℝ;  ht : ∀ (i : Ω × Ω × Ω), t ≤ log (W i.1 i.2.1 i.2.2)
  refine value_mem (C := 2 * t - lo + 1e-90) (C' := (Fintype.card Ω + Fintype.card H + C) / 2) ?_
  --> ⊢ ∀ᶠ (L : ℕ) in atTop, 3 * (↑L + 1) ^ 2 * ((2 * log κ + lo) / 3 - 1e-90) + (2 * t - lo + 1e-90) * (↑L + 1) ≤ log (Problem.partition (L + 1)) ∧ log (Problem.partition (L + 1)) ≤ 3 * (↑L + 1) ^ 2 * ((2 * log κ + hi) / 3 + 1e-90) + (↑(Fintype.card Ω) + ↑(Fintype.card H) + C) / 2 * (↑L + 1)
  filter_upwards [eventually_ge_atTop 600] with L hL
  --> L : ℕ;  hL : 600 ≤ L
  have : NeZero L := ⟨by omega⟩
  have big := le_strip (k := L + 1) fun a b c => (Real.le_log_iff_exp_le (pos a b c)).1 (ht (a, b, c))
  --> big : ∀ (a a' : Fin (L + 1) → Ω), exp (↑(L + 1) * (t + t)) ≤ strip W (L + 1) a a'
  have h1 := le_trace_sq (exp_pos _).le (pow_apply_nonneg (fun a a' => (exp_pos _).le.trans (big a a')) L) big
  --> h1 : hsq (strip W (L + 1) ^ L) * exp (↑(L + 1) * (t + t)) ^ 2 ≤ (strip W (L + 1) ^ L * strip W (L + 1)).trace ^ 2
  have h2 := trace_sq_le 1 (strip W (L + 1) ^ (L + 1))
  --> h2 : (1 * strip W (L + 1) ^ (L + 1)).trace ^ 2 ≤ hsq 1 * hsq (strip W (L + 1) ^ (L + 1))
  rw [← pow_succ] at h1
  --> h1 : hsq (strip W (L + 1) ^ L) * exp (↑(L + 1) * (t + t)) ^ 2 ≤ (strip W (L + 1) ^ (L + 1)).trace ^ 2
  rw [one_mul, hsq_one] at h2
  --> h2 : (strip W (L + 1) ^ (L + 1)).trace ^ 2 ≤ ↑(Fintype.card (Fin (L + 1) → Ω)) * hsq (strip W (L + 1) ^ (L + 1))
  have Z0 : 0 < Zfin W (L + 1) := sum_pos (fun _ _ => prod_pos fun _ _ => mul_pos (pos _ _ _) (pos _ _ _)) univ_nonempty
  rw [hsq_strip hU e, ← Zfin_eq hW, ← Real.exp_log Z0, ← exp_nat_mul (log _)] at h1 h2
  --> h1 : torus w (L + 1) L * exp (↑(L + 1) * (t + t)) ^ 2 ≤ exp (↑2 * log (Zfin W (L + 1)))
  --> h2 : exp (↑2 * log (Zfin W (L + 1))) ≤ ↑(Fintype.card (Fin (L + 1) → Ω)) * torus w (L + 1) (L + 1)
  grw [← lower L (L + 1) (by omega), ← exp_nat_mul, ← exp_add, exp_le_exp] at h1
  --> h1 : 2 * ↑L * (↑(L + 1) * (lo - 1e-90)) + ↑2 * (↑(L + 1) * (t + t)) ≤ ↑2 * log (Zfin W (L + 1))
  grw [torus_wider hw (upper (L + 1)), card_le_exp, ← exp_add, exp_le_exp] at h2
  --> h2 : ↑2 * log (Zfin W (L + 1)) ≤ ↑(L + 1) * ↑(Fintype.card Ω) + (↑(L + 1) * ↑(Fintype.card H) + ↑(L + 1) * (C + 2 * ↑(L + 1) * (hi + 2e-90)))
  obtain ⟨n1, n2⟩ := abs_le.1 (near (L + 1))
  --> n1 : -(1e-90 * ↑(L + 1) ^ 2) ≤ log (Problem.partition (L + 1)) - log (Zfin W (L + 1)) - 2 * ↑(L + 1) ^ 2 * log κ
  --> n2 : log (Problem.partition (L + 1)) - log (Zfin W (L + 1)) - 2 * ↑(L + 1) ^ 2 * log κ ≤ 1e-90 * ↑(L + 1) ^ 2
  push_cast at h1 h2 n1 n2
  --> h1 : 2 * ↑L * ((↑L + 1) * (lo - 1e-90)) + 2 * ((↑L + 1) * (t + t)) ≤ 2 * log (Zfin W (L + 1))
  --> h2 : 2 * log (Zfin W (L + 1)) ≤ (↑L + 1) * ↑(Fintype.card Ω) + ((↑L + 1) * ↑(Fintype.card H) + (↑L + 1) * (C + 2 * (↑L + 1) * (hi + 2e-90)))
  --> n1 : -(1e-90 * (↑L + 1) ^ 2) ≤ log (Problem.partition (L + 1)) - log (Zfin W (L + 1)) - 2 * (↑L + 1) ^ 2 * log κ
  --> n2 : log (Problem.partition (L + 1)) - log (Zfin W (L + 1)) - 2 * (↑L + 1) ^ 2 * log κ ≤ 1e-90 * (↑L + 1) ^ 2
  constructor
  --> ⊢ 3 * (↑L + 1) ^ 2 * ((2 * log κ + lo) / 3 - 1e-90) + (2 * t - lo + 1e-90) * (↑L + 1) ≤ log (Problem.partition (L + 1))
  · linear_combination h1 / 2 + n1 + 1e-90 * sq_nonneg (L + 1 : ℝ)
  --> ⊢ log (Problem.partition (L + 1)) ≤ 3 * (↑L + 1) ^ 2 * ((2 * log κ + hi) / 3 + 1e-90) + (↑(Fintype.card Ω) + ↑(Fintype.card H) + C) / 2 * (↑L + 1)
  · linear_combination h2 / 2 + n2

end Kagome

end

section -- Network.Turn


/-! Turning a torus by 60° exchanges a few long zigzag rows for many short ones. -/

namespace Kagome

open Matrix Finset

variable {H : Type} [Fintype H] [DecidableEq H] {w : H → H → H → ℝ} {k m n : ℕ} [NeZero k] [NeZero m] [NeZero n]

/-- If `T` is nearly a multiple of `uuᵀ`, then `Tr T²` is nearly `hsq T`. -/
theorem le_trace_mul_self {u : H → ℝ} (hu : nsq u = 1) (T : Matrix H H ℝ) :
    2 * (nsq (T *ᵥ u) + nsq (Tᵀ *ᵥ u)) ≤ 3 * hsq T + (T * T).trace := by
  have e : hsq (perp u * T) = hsq T - nsq (Tᵀ *ᵥ u) := by
    rw [hsq_cols, hsq_cols, nsq_eq, ← sum_sub_distrib, mulVec_transpose]
    --> ⊢ ∑ j, nsq ((perp u * T)ᵀ j) = ∑ x, (nsq (Tᵀ x) - (u ᵥ* T) x ^ 2)
    exact sum_congr rfl fun j _ => nsq_perp hu (Tᵀ j)
  have h1 := nsq_mulVec_le (perp u * T) u
  --> h1 : nsq ((perp u * T) *ᵥ u) ≤ hsq (perp u * T) * nsq u
  have h2 := dot_sq_le u ((T + Tᵀ) *ᵥ u)
  --> h2 : (u ⬝ᵥ (T + Tᵀ) *ᵥ u) ^ 2 ≤ nsq u * nsq ((T + Tᵀ) *ᵥ u)
  rw [← mulVec_mulVec, nsq_perp hu, e, hu] at h1
  --> h1 : nsq (T *ᵥ u) - (u ⬝ᵥ T *ᵥ u) ^ 2 ≤ (hsq T - nsq (Tᵀ *ᵥ u)) * 1
  grw [hu, nsq_mulVec_le, hu, ← nsq_flat, show flat (T + Tᵀ) = flat T + flat Tᵀ from rfl, nsq_add, flat_dot, nsq_flat,
    nsq_flat, hsq_transpose, transpose_transpose, add_mulVec, dotProduct_add, dot_transpose, dotProduct_comm _ u] at h2
  --> h2 : (u ⬝ᵥ T *ᵥ u + u ⬝ᵥ T *ᵥ u) ^ 2 ≤ 1 * ((hsq T + 2 * (T * T).trace + hsq T) * 1)
  linarith only [h1, h2]

theorem trace_strip (hw : Symm3 w) : (strip w k ^ n).trace = (strip w n ^ k).trace := by
  have e (k : ℕ) [NeZero k] : strip w k = gridRow (fun x x' y y' => ∑ z, w x y z * w z y' x') k := rfl
  rw [e, e, trace_gridRow]
  --> ⊢ (gridRow (fun y y' x x' => ∑ z, w x y z * w z y' x') n ^ k).trace = (gridRow (fun x x' y y' => ∑ z, w x y z * w z y' x') n ^ k).trace
  congr! 8
  --> x✝⁴ x✝³ x✝² x✝¹ x✝ : H;  a✝ : x✝ ∈ univ  ⊢ w x✝² x✝⁴ x✝ * w x✝ x✝³ x✝¹ = w x✝⁴ x✝² x✝ * w x✝ x✝¹ x✝³
  exact congrArg₂ _ (hw.swap12 ..) (hw.swap23 ..)

/-- If the eigenvalue `μ` dominates `torus w k n`, then it is bounded by the turned torus. -/
theorem torus_turn (hw : Symm3 w) (hk : k = 2 * m) {u : (Fin k → H) → ℝ} {μ : ℝ} (hu : nsq u = 1)
    (e : zigzag w k *ᵥ u = μ • u) : 4 * μ ^ (2 * n) ≤ 3 * torus w k n + torus w (2 * n) m := by
  have normal : Commute (strip w k)ᵀ (strip w k) := mpo_normal _
  have len {T} (h : Tᵀ * T = (strip w k * (strip w k)ᵀ) ^ n) : nsq (T *ᵥ u : (Fin k → H) → ℝ) = μ ^ (2 * n) := by
    rw [← quad_gram, h, ← zigzag_sq hw, ← pow_mul, pow_mulVec e, dotProduct_smul, ← nsq, hu, smul_eq_mul, mul_one]
  have h1 := le_trace_mul_self hu (strip w k ^ n)
  --> h1 : 2 * (nsq (strip w k ^ n *ᵥ u) + nsq ((strip w k ^ n)ᵀ *ᵥ u)) ≤ 3 * hsq (strip w k ^ n) + (strip w k ^ n * strip w k ^ n).trace
  have h2 := le_of_sq_le_sq ((trace_sq_le _ _).trans (sq _).ge) (hsq_nonneg (strip w (2 * n) ^ m))
  --> h2 : (strip w (2 * n) ^ m * strip w (2 * n) ^ m).trace ≤ hsq (strip w (2 * n) ^ m)
  rw [← pow_add, ← two_mul, ← torus_strip] at h1 h2
  --> h1 : 2 * (nsq (strip w k ^ n *ᵥ u) + nsq ((strip w k ^ n)ᵀ *ᵥ u)) ≤ 3 * torus w k n + (strip w k ^ (2 * n)).trace
  --> h2 : (strip w (2 * n) ^ (2 * m)).trace ≤ torus w (2 * n) m
  rw [len (by rw [transpose_pow, ← normal.mul_pow, normal]),
    len (by rw [transpose_transpose, transpose_pow, normal.symm.mul_pow])] at h1
  --> h1 : 2 * (μ ^ (2 * n) + μ ^ (2 * n)) ≤ 3 * torus w k n + (strip w k ^ (2 * n)).trace
  rw [← hk, trace_strip hw] at h2
  --> h2 : (strip w k ^ (2 * n)).trace ≤ torus w (2 * n) m
  linarith only [h1, h2]

end Kagome

end

section -- Zigzag.Temple




/-! Three moments of the trial state enclose the top eigenvalue of a zigzag row, if it has a gap. -/

namespace Kagome

open Matrix Finset Kronecker
open Real (exp exp_add exp_pos)

variable {H V : Type} [Fintype H] [DecidableEq H] [Fintype V] [DecidableEq V] {w : H → H → H → ℝ}
  {c : V → ℝ} {A : H → Matrix V V ℝ} {b g lo hi : ℝ} {k : ℕ} [NeZero k]

omit [DecidableEq H] in
/-- `OΨ` is a matrix product state too. -/
theorem zigzag_mps (hA : ∀ a α β, A a α β = A a β α) (hw : Symm3 w) :
    zigzag w k *ᵥ mps k (site c A) = mps k (site' w c A) := by
  have h1 (a : H) : site c A a = A a * diagonal c⁻¹ := by ext; /-> i✝ j✝ : V  ⊢ site c A a i✝ j✝ = (A a * diagonal c⁻¹) i✝ j✝ -/ simp [site, div_eq_mul_inv]
  have h2 (a : H) : rung w c a = layer w a ⊗ₖ diagonal c⁻¹ := by
    ext p q; /-> p q : H × V  ⊢ rung w c a p q = kroneckerMap (fun x1 x2 => x1 * x2) (layer w a) (diagonal c⁻¹) p q -/ simp [rung, layer, diagonal_apply, div_eq_mul_inv, hw.swap12 a]
  have h3 : corner w A = ∑ a, layer w a ⊗ₖ A a := by
    ext p q; /-> p q : H × V  ⊢ corner w A p q = (∑ a, kroneckerMap (fun x1 x2 => x1 * x2) (layer w a) (A a)) p q -/ simp [corner, layer, Matrix.sum_apply, hw.swap12 p.1]
  have h4 (a : Fin k → H) : mps k (site c A) (fun i => a (-i)) = cyc fun i => diagonal c⁻¹ * A (a i) := by
    have h (a : H) : (A a)ᵀ = A a := funext₂ fun α β => hA a β α
    rw [mps, ← cyc_reflect _ 0]
    --> ⊢ (cyc fun i => (site c A (a (-(0 - i))))ᵀ) = cyc fun i => diagonal c⁻¹ * A (a i)
    simp [h1, h]
  ext a
  --> a : Fin k → H  ⊢ (zigzag w k *ᵥ mps k (site c A)) a = mps k (site' w c A) a
  rw [mulVec, dotProduct, ← sum_reindex (Equiv.neg _)]
  --> ⊢ (∑ α, (zigzag w k a fun i => α ((Equiv.neg (Fin k)) i)) * mps k (site c A) fun i => α ((Equiv.neg (Fin k)) i)) = mps k (site' w c A) a
  simp only [zigzag, strip, mpo, of_apply, Equiv.neg_apply, neg_neg, h4]
  --> ⊢ (∑ x, (cyc fun i => layer w (a i) * layer w (x i)) * cyc fun i => diagonal c⁻¹ * A (x i)) = mps k (site' w c A) a
  rw [cyc_dot (fun i b => layer w (a i) * layer w b) fun i b => diagonal c⁻¹ * A b]
  --> ⊢ (cyc fun i => kron (fun b => layer w (a i) * layer w b) fun b => diagonal c⁻¹ * A b) = mps k (site' w c A) a
  simp only [kron_eq_sum, mul_kronecker_mul, ← mul_sum, ← h2, ← h3]
  --> ⊢ (cyc fun i => rung w c (a i) * corner w A) = mps k (site' w c A) a
  exact (cyc_shift (fun _ => corner w A) fun i => rung w c (a i)).symm

/-- The bounds of Rayleigh and Temple, in terms of the logarithms of the moments. -/
theorem Eigenbasis.temple_exp {O U : Matrix V V ℝ} {μ Ψ : V → ℝ} {j : V} {L0 L1 L2 : ℝ} (h : Eigenbasis O U μ)
    (hj : ∀ i, μ i ≤ μ j) (g1 : 1 ≤ g) (hb : g * (1 - b) = 1) (h0 : nsq Ψ = exp L0) (h1 : Ψ ⬝ᵥ O *ᵥ Ψ = exp L1)
    (h2 : nsq (O *ᵥ Ψ) = exp L2) :
    exp (L1 - L0) ≤ μ j ∧ ((∀ i ≠ j, μ i ≤ b * exp (L1 - L0)) → μ j ≤ exp (L1 - L0 + (L2 - 2 * L1 + L0) * g)) := by
  obtain ⟨f, rfl⟩ : ∃ f, L1 = f + L0 := ⟨L1 - L0, by ring⟩
  --> ⊢ exp (f + L0 - L0) ≤ μ j ∧ ((∀ (i : V), i ≠ j → μ i ≤ b * exp (f + L0 - L0)) → μ j ≤ exp (f + L0 - L0 + (L2 - 2 * (f + L0) + L0) * g))
  obtain ⟨v, rfl⟩ : ∃ v, L2 = v + f + f + L0 := ⟨L2 - f - f - L0, by ring⟩
  --> ⊢ exp (f + L0 - L0) ≤ μ j ∧ (… → μ j ≤ exp (f + L0 - L0 + (v + f + f + L0 - 2 * (f + L0) + L0) * g))
  rw [add_sub_cancel_right, show v + f + f + L0 - 2 * (f + L0) + L0 = v by ring]
  --> ⊢ exp f ≤ μ j ∧ ((∀ (i : V), i ≠ j → μ i ≤ b * exp f) → μ j ≤ exp (f + v * g))
  refine ⟨le_of_mul_le_mul_right (by rw [← exp_add, ← h0, ← h1]; exact h.rayleigh hj Ψ) (exp_pos L0), fun gap => ?_⟩
  --> gap : ∀ (i : V), i ≠ j → μ i ≤ b * exp f  ⊢ μ j ≤ exp (f + v * g)
  have h3 := h.temple hj gap Ψ
  --> h3 : μ j * (Ψ ⬝ᵥ O *ᵥ Ψ - b * exp f * nsq Ψ) ≤ nsq (O *ᵥ Ψ) - b * exp f * Ψ ⬝ᵥ O *ᵥ Ψ
  simp only [h0, h1, h2, exp_add] at h3
  --> h3 : μ j * (exp f * exp L0 - b * exp f * exp L0) ≤ exp v * exp f * exp f * exp L0 - b * exp f * (exp f * exp L0)
  have h4 := one_add_mul_self_le_rpow_one_add (s := exp v - 1) (by linarith [exp_pos v]) g1
  --> h4 : 1 + g * (exp v - 1) ≤ (1 + (exp v - 1)) ^ g
  rw [add_sub_cancel, ← Real.exp_mul] at h4
  --> h4 : 1 + g * (exp v - 1) ≤ exp (v * g)
  grw [exp_add, ← h4]
  --> ⊢ μ j ≤ exp f * (1 + g * (exp v - 1))
  refine le_of_mul_le_mul_right ?_ (mul_pos (exp_pos f) (exp_pos L0))
  --> ⊢ μ j * (exp f * exp L0) ≤ exp f * (1 + g * (exp v - 1)) * (exp f * exp L0)
  linear_combination g * h3 + (exp f - μ j) * exp f * exp L0 * hb

/-- The lower bound `‖O‖ ≥ ‖OΨ‖ / ‖Ψ‖` needs no gap. -/
theorem Sharp.le_torus (h : Sharp w c A g lo hi) (hw : Symm3 w) (n : ℕ) [NeZero n] (k : ℕ) (hk : 600 ≤ k) :
    exp (2 * n * (k * (lo - 1e-90))) ≤ torus w k n := by
  have : NeZero k := ⟨by omega⟩
  obtain ⟨x0, x1, x2, hm, hlo, -⟩ := h
  --> x0 x1 x2 : ℝ;  hm : Moments w c A x0 x1 x2;  hlo : 2 * lo ≤ x2 - x0
  obtain ⟨e0, a0, h0⟩ := hm.m0 k hk
  --> e0 : ℝ;  a0 : |e0| ≤ 1e-99;  h0 : (kron (site c A) (site c A) ^ k).trace = exp (↑k * x0 + e0)
  obtain ⟨e2, a2, h2⟩ := hm.m2 k hk
  --> e2 : ℝ;  a2 : |e2| ≤ 1e-99;  h2 : (kron (site' w c A) (site' w c A) ^ k).trace = exp (↑k * x2 + e2)
  simp only [← mps_dot, ← zigzag_mps hm.A_symm hw] at h0 h2
  --> h0 : mps k (site c A) ⬝ᵥ mps k (site c A) = exp (↑k * x0 + e0)
  --> h2 : zigzag w k *ᵥ mps k (site c A) ⬝ᵥ zigzag w k *ᵥ mps k (site c A) = exp (↑k * x2 + e2)
  have := (nonempty_of_sum_ne_zero (h0.trans_ne (exp_pos _).ne')).to_type
  --> this : Nonempty (Fin k → H)
  obtain ⟨U, μ, j, e, μ0, hj⟩ := exists_singular (zigzag w k)
  --> U : Matrix (Fin k → H) (Fin k → H) ℝ;  μ : (Fin k → H) → ℝ;  j : Fin k → H
  --> e : Eigenbasis ((zigzag w k)ᵀ * zigzag w k) U μ;  μ0 : ∀ (i : Fin k → H), 0 ≤ μ i
  --> hj : ∀ (i : Fin k → H), μ i ≤ μ j
  have big := e.rayleigh hj (mps k (site c A))
  --> big : mps k (site c A) ⬝ᵥ ((zigzag w k)ᵀ * zigzag w k) *ᵥ mps k (site c A) ≤ μ j * nsq (mps k (site c A))
  rw [quad_gram, nsq, nsq, h0, h2, ← div_le_iff₀ (exp_pos _), ← Real.exp_sub] at big
  --> big : exp (↑k * x2 + e2 - (↑k * x0 + e0)) ≤ μ j
  rw [zigzag_symm hw, ← sq] at e
  --> e : Eigenbasis (zigzag w k ^ 2) U μ
  grw [torus_zigzag hw, pow_mul, (e.pow n).trace_eq, ← single_le_sum (fun i _ => pow_nonneg (μ0 i) n) (mem_univ j), ← big,
    ← Real.exp_nat_mul, Real.exp_le_exp]
  --> ⊢ 2 * ↑n * (↑k * (lo - 1e-90)) ≤ ↑n * (↑k * x2 + e2 - (↑k * x0 + e0))
  linear_combination (n : ℝ) * ((k : ℝ) * hlo + le_of_abs_le a0 + neg_le_of_abs_le a2
    + 2e-90 * (Nat.one_le_cast (α := ℝ)).2 (NeZero.pos k))

/-- The top eigenvalue of the row, or of its even part `O`. The upper bound assumes a gap. -/
theorem Sharp.spectrum (h : Sharp w c A (1 / (1 - b)) lo hi) (hw : Symm3 w) (hb : 0 ≤ b ∧ b ≤ 0.6) (hk : 600 ≤ k)
    {O U μ} (hμ : Eigenbasis O U μ) (hO : O *ᵥ mps k (site c A) = zigzag w k *ᵥ mps k (site c A)) :
    ∃ j, exp (k * -1e-40) ≤ μ j ∧
      ((∀ i ≠ j, μ i ≤ b * exp (k * -1e-40)) → μ j ≤ exp (k * (hi + 1e-90))) := by
  obtain ⟨x0, x1, x2, hm, -, hlo, hhi⟩ := h
  --> x0 x1 x2 : ℝ;  hm : Moments w c A x0 x1 x2;  hlo : -1e-41 ≤ x1 - x0
  --> hhi : x1 - x0 + 1 / (1 - b) * (x2 - 2 * x1 + x0) ≤ hi
  obtain ⟨e0, a0, h0⟩ := hm.m0 k hk
  --> e0 : ℝ;  a0 : |e0| ≤ 1e-99;  h0 : (kron (site c A) (site c A) ^ k).trace = exp (↑k * x0 + e0)
  obtain ⟨e1, a1, h1⟩ := hm.m1 k hk
  --> e1 : ℝ;  a1 : |e1| ≤ 1e-99;  h1 : (kron (site c A) (site' w c A) ^ k).trace = exp (↑k * x1 + e1)
  obtain ⟨e2, a2, h2⟩ := hm.m2 k hk
  --> e2 : ℝ;  a2 : |e2| ≤ 1e-99;  h2 : (kron (site' w c A) (site' w c A) ^ k).trace = exp (↑k * x2 + e2)
  obtain ⟨b0, b1⟩ := hb
  --> b0 : 0 ≤ b;  b1 : b ≤ 0.6
  have pos : 0 < 1 - b := by linarith
  have g1 := (one_le_div pos).2 (sub_le_self 1 b0)
  --> g1 : 1 ≤ 1 / (1 - b)
  have g2 : 1 / (1 - b) ≤ 4 := (div_le_iff₀ pos).2 (by linarith)
  simp only [← mps_dot, ← zigzag_mps hm.A_symm hw, ← hO] at h0 h1 h2
  --> h0 : mps k (site c A) ⬝ᵥ mps k (site c A) = exp (↑k * x0 + e0)
  --> h1 : mps k (site c A) ⬝ᵥ O *ᵥ mps k (site c A) = exp (↑k * x1 + e1)
  --> h2 : O *ᵥ mps k (site c A) ⬝ᵥ O *ᵥ mps k (site c A) = exp (↑k * x2 + e2)
  have := (nonempty_of_sum_ne_zero (h0.trans_ne (exp_pos _).ne')).to_type
  --> this : Nonempty (Fin k → H)
  obtain ⟨j, hj⟩ := Finite.exists_max μ
  --> j : Fin k → H;  hj : ∀ (x : Fin k → H), μ x ≤ μ j
  obtain ⟨hl, hu⟩ := hμ.temple_exp hj g1 (one_div_mul_cancel pos.ne') h0 h1 h2
  --> hl : exp (↑k * x1 + e1 - (↑k * x0 + e0)) ≤ μ j
  --> hu : (∀ (i : Fin k → H), i ≠ j → μ i ≤ b * exp (↑k * x1 + e1 - (↑k * x0 + e0))) → μ j ≤ exp (↑k * x1 + e1 - (↑k * x0 + e0) + (↑k * x2 + e2 - 2 * (↑k * x1 + e1) + (↑k * x0 + e0)) * (1 / (1 - b)))
  generalize 1 / (1 - b) = g at *
  --> g : ℝ;  hhi : x1 - x0 + g * (x2 - 2 * x1 + x0) ≤ hi;  g1 : 1 ≤ g;  g2 : g ≤ 4
  --> hu : … → μ j ≤ exp (↑k * x1 + e1 - (↑k * x0 + e0) + … * g)
  have k1 : (1 : ℝ) ≤ k := Nat.one_le_cast.2 (NeZero.pos k)
  rw [abs_le] at a0 a1 a2
  --> a0 : -1e-99 ≤ e0 ∧ e0 ≤ 1e-99;  a1 : -1e-99 ≤ e1 ∧ e1 ≤ 1e-99;  a2 : -1e-99 ≤ e2 ∧ e2 ≤ 1e-99
  have h3 : k * -1e-40 ≤ k * x1 + e1 - (k * x0 + e0) := by
    linear_combination (k : ℝ) * hlo + a1.1 + a0.2 + 9e-41 * k1
  refine ⟨j, by grw [h3, hl],
    fun gap => (hu fun i hi => by grw [gap i hi, h3]).trans (Real.exp_le_exp.2 ?_)⟩
  --> gap : ∀ (i : Fin k → H), i ≠ j → μ i ≤ b * exp (↑k * -1e-40)
  --> ⊢ ↑k * x1 + e1 - (↑k * x0 + e0) + (↑k * x2 + e2 - 2 * (↑k * x1 + e1) + (↑k * x0 + e0)) * g ≤ ↑k * (hi + 1e-90)
  linear_combination (k : ℝ) * hhi + a1.2 + a0.1 + g * (a2.2 + 2 * a1.1 + a0.2) + 4e-99 * g2 + 1e-90 * k1

end Kagome

end

section -- Bootstrap.Jump





/-! From a trial vector for each transfer matrix to `value`.

The traces of the ring of 23 pairs show that zigzag rows of up to `1e10` legs have a gap. Temple's inequality then bounds
the row of 2000 legs, far more accurately, and turning the torus bounds the others. That gives the first traces of the ring
of 115 pairs, and these bound all its other traces. -/

namespace Kagome

open Matrix Finset
open Real (exp exp_add exp_pos exp_nat_mul exp_le_exp add_one_le_exp)

/-- If `μ j` nearly exhausts a power sum, then it exhausts the higher ones more nearly. -/
theorem power_sum_le {ι : Type} [Fintype ι] [DecidableEq ι] {μ : ι → ℝ} {j : ι} {l ε : ℝ} {n : ℕ} (hn : Even n)
    (n0 : n ≠ 0) (l0 : 0 < l) (hl : l ≤ μ j) (ε0 : 0 ≤ ε) (ε1 : ε ≤ 1) (h : ∑ i, μ i ^ n ≤ l ^ n * (1 + ε)) :
    (∀ i ≠ j, μ i ^ n ≤ ε * l ^ n) ∧ ∀ m ≥ n * 5, ∑ i, μ i ^ m ≤ μ j ^ m * (ε ^ 5 + 1) := by
  simp only [← add_sum_erase _ _ (mem_univ j)] at h ⊢
  --> h : μ j ^ n + ∑ i ∈ univ.erase j, μ i ^ n ≤ l ^ n * (1 + ε)
  --> ⊢ … ∧ ∀ m ≥ n * 5, μ j ^ m + ∑ i ∈ univ.erase j, μ i ^ m ≤ μ j ^ m * (ε ^ 5 + 1)
  have rest : ∑ i ∈ univ.erase j, μ i ^ n ≤ ε * l ^ n := by linarith [pow_le_pow_left₀ l0.le hl n]
  have gap {i : ι} (hi : i ∈ univ.erase j) := (single_le_sum (fun i _ => hn.pow_nonneg (μ i)) hi).trans rest
  --> gap : ∀ {i : ι}, i ∈ univ.erase j → μ i ^ n ≤ ε * l ^ n
  refine ⟨fun i hi => gap (mem_erase.2 ⟨hi, mem_univ i⟩), fun m hm => ?_⟩
  --> m : ℕ;  hm : m ≥ n * 5
  obtain ⟨m, rfl⟩ := Nat.exists_eq_add_of_le hm
  --> hm : n * 5 + m ≥ n * 5
  --> ⊢ μ j ^ (n * 5 + m) + ∑ i ∈ univ.erase j, μ i ^ (n * 5 + m) ≤ μ j ^ (n * 5 + m) * (ε ^ 5 + 1)
  have pos := l0.trans_le hl
  --> pos : 0 < μ j
  have e (i : ι) (hi : i ∈ univ.erase j) : μ i ^ (n * 5 + m) ≤ μ i ^ n * ((ε * l ^ n) ^ 4 * μ j ^ m) := by
    have le : |μ i| ≤ μ j := le_of_pow_le_pow_left₀ n0 pos.le (by grw [hn.pow_abs, gap hi, ε1, one_mul, hl])
    have := hn.pow_nonneg (μ i)
    --> this : 0 ≤ μ i ^ n
    grw [← gap hi, ← le, ← abs_pow, ← le_abs_self, ← mul_assoc, ← pow_succ', pow_add, pow_mul]
  grw [sum_le_sum e, ← sum_mul, rest, hl, pow_add _ _ m, pow_mul]
  --> ⊢ (μ j ^ n) ^ 5 * μ j ^ m + ε * μ j ^ n * ((ε * μ j ^ n) ^ 4 * μ j ^ m) ≤ (μ j ^ n) ^ 5 * μ j ^ m * (ε ^ 5 + 1)
  exact le_of_eq (by ring)

/-- Solving the inequality `torus_turn`, when both tori have the relative error `η`. -/
theorem le_of_turn {x y η : ℝ} (η0 : 0 ≤ η) (η1 : η ≤ 0.01) (h : 4 * x ^ 2000 ≤ 3 * (x ^ 2000 * (η + 1)) + exp y * (η + 1)) :
    x ≤ exp ((y + 5 * η) / 2000) := by
  refine le_of_pow_le_pow_left₀ (n := 2000) (by omega) (exp_pos _).le ?_
  --> ⊢ x ^ 2000 ≤ exp ((y + 5 * η) / 2000) ^ 2000
  generalize x ^ 2000 = x at *
  --> h : 4 * x ≤ 3 * (x * (η + 1)) + exp y * (η + 1)  ⊢ x ≤ exp ((y + 5 * η) / 2000) ^ 2000
  grw [← exp_nat_mul, Nat.cast_ofNat, mul_div_cancel₀ _ (by norm_num), exp_add, ← add_one_le_exp (5 * η)]
  --> ⊢ x ≤ exp y * (5 * η + 1)
  refine le_of_mul_le_mul_right ?_ (by linarith : 0 < 1 - 3 * η)
  --> ⊢ x * (1 - 3 * η) ≤ exp y * (5 * η + 1) * (1 - 3 * η)
  linear_combination h + exp y * η * (by linarith : 15 * η ≤ 1)

/-- Rayleigh's bound is so close to 1 that absolute errors are relative ones. -/
theorem le_relative {k ε : ℝ} (k0 : 0 ≤ k) (ε0 : 1e-36 * k ≤ ε) (ε1 : ε ≤ 1) :
    1 + 0.99 * ε ≤ exp (k * -1e-40) ^ 46 * (1 + ε) := by
  have : 0 ≤ ε := by linarith
  grw [← exp_nat_mul, ← add_one_le_exp, Nat.cast_ofNat]
  --> ⊢ 1 + 0.99 * ε ≤ (46 * (k * -1e-40) + 1) * (1 + ε)
  linarith [mul_le_mul_of_nonneg_left ε1 k0]

variable {H V : Type} [Fintype H] [DecidableEq H] [Fintype V] [DecidableEq V] {w : H → H → H → ℝ}
  {c : V → ℝ} {A : H → Matrix V V ℝ} {s : H → ℕ} {p : V → ℕ} {b lo hi κ ε : ℝ} {k m : ℕ}
  (h : Sharp w c A (1 / (1 - b)) lo hi) (hw : Symm3 w) (hb : 0.2 ≤ b ∧ b ≤ 0.6) (R : Rough w s (b ^ 46))
  (hs : Conserved w A s p)

include h hw hb R

omit h in
/-- The bound for the width 23 shows that a large eigenvalue dominates the wider tori. -/
theorem Rough.dominates [NeZero m] (m1 : m ≤ 5000000) (hε : m * (2.5e-22 + 4 * b ^ 46) ≤ ε) (ε1 : ε ≤ 1) {ν v} (v0 : v ≠ 0)
    (hv : zigzag w (2000 * m) *ᵥ v = ν • v) (big : exp ((2000 * m : ℕ) * -1e-40) ≤ ν) (n : ℕ) [NeZero n]
    (hn : 115 ≤ n) : torus w (2000 * m) n ≤ ν ^ (2 * n) * (ε ^ 5 + 1) := by
  obtain ⟨U, μ, e⟩ := exists_eigenbasis (zigzag_symm (k := 2000 * m) hw)
  --> U : Matrix (Fin (2000 * m) → H) (Fin (2000 * m) → H) ℝ;  μ : (Fin (2000 * m) → H) → ℝ
  --> e : Eigenbasis (zigzag w (2000 * m)) U μ
  obtain ⟨j, rfl⟩ := e.exists_eq v0 hv
  --> j : Fin (2000 * m) → H;  hv : zigzag w (2000 * m) *ᵥ v = μ j • v
  --> big : exp (↑(2000 * m) * -1e-40) ≤ μ j  ⊢ torus w (2000 * m) n ≤ μ j ^ (2 * n) * (ε ^ 5 + 1)
  have ε0 : 1e-36 * (2000 * m : ℕ) ≤ ε := by grw [← hε, ← hb.1]; push_cast; /-> ⊢ 1e-36 * (2000 * ↑m) ≤ ↑m * (25e-23 + 4 * 0.2 ^ 46) -/ linarith only [m.cast_nonneg (α := ℝ)]
  have base := R.whole m (NeZero.pos m) m1
  --> base : torus w (2000 * m) 23 ≤ 1 + 0.99 * (↑m * (25e-23 + 4 * b ^ 46))
  grw [hε, le_relative (Nat.cast_nonneg _) ε0 ε1] at base
  --> base : torus w (2000 * m) 23 ≤ exp (↑(2000 * m) * -1e-40) ^ 46 * (1 + ε)
  rw [torus_zigzag hw, (e.pow _).trace_eq] at base ⊢
  --> base : ∑ i, μ i ^ (2 * 23) ≤ exp (↑(2000 * m) * -1e-40) ^ 46 * (1 + ε)
  --> ⊢ ∑ i, μ i ^ (2 * n) ≤ μ j ^ (2 * n) * (ε ^ 5 + 1)
  exact (power_sum_le (n := 46) ⟨23, rfl⟩ (by omega) (exp_pos _) big (ε0.trans' (by positivity)) ε1 base).2 _ (by omega)

include hs

/-- The even part of the row of 2000 legs has the gap that Temple's inequality needs. -/
theorem Sharp.even (hk : k = 2000) [NeZero k] :
    ∃ ν, ∃ v ≠ 0, zigzag w k *ᵥ v = ν • v ∧ exp (k * -1e-40) ≤ ν ∧ ν ≤ exp (k * (hi + 1e-90)) := by
  have comm := (graded_zigzag (k := k) hw hs.vertex).comm 0
  --> comm : parity (summed s k) 0 * zigzag w k = zigzag w k * parity (summed s k) 0
  obtain ⟨U, μ, e⟩ := exists_eigenbasis (K := zigzag w k * parity (summed s k) 0)
    (by rw [transpose_mul, parity_symm, zigzag_symm hw, comm])
  --> U : Matrix (Fin k → H) (Fin k → H) ℝ;  μ : (Fin k → H) → ℝ
  --> e : Eigenbasis (zigzag w k * parity (summed s k) 0) U μ
  have b0 : 0 ≤ b := by linarith
  obtain ⟨j, hl, hu⟩ := h.spectrum hw ⟨b0, hb.2⟩ (by omega) e
    (by rw [← mulVec_mulVec]; /-> ⊢ zigzag w k *ᵥ parity (summed s k) 0 *ᵥ mps k (site c A) = zigzag w k *ᵥ mps k (site c A) -/ exact congrArg _ (parity_mulVec fun a => Graded.cyc fun i => hs.site (a i)))
  --> j : Fin k → H;  hl : exp (↑k * -1e-40) ≤ μ j
  --> hu : (∀ (i : Fin k → H), i ≠ j → μ i ≤ b * exp (↑k * -1e-40)) → μ j ≤ exp (↑k * (hi + 1e-90))
  have base := hk ▸ R.even
  --> base : torus w k 23 + twisted w s k 23 ≤ 2 * (1 + 0.99 * b ^ 46)
  grw [torus_add_twisted (n := 23) hw hs.vertex ⟨11, rfl⟩, (e.pow _).trace_eq, mul_le_mul_iff_right₀ two_pos,
    le_relative k.cast_nonneg (ε := b ^ 46) (by grw [hk, ← hb.1]; norm_num) (pow_le_one₀ b0 (by linarith))] at base
  --> base : ∑ i, μ i ^ (2 * 23) ≤ exp (↑k * -1e-40) ^ 46 * (1 + b ^ 46)
  obtain ⟨gap, -⟩ := power_sum_le (n := 46) ⟨23, rfl⟩ (by omega) (exp_pos _) hl (pow_nonneg b0 _)
    (pow_le_one₀ b0 (by linarith)) base
  --> gap : ∀ (i : Fin k → H), i ≠ j → μ i ^ 46 ≤ b ^ 46 * exp (↑k * -1e-40) ^ 46
  have eigen := (mulVec_mulVec ..).trans (e.eigen j)
  --> eigen : zigzag w k *ᵥ parity (summed s k) 0 *ᵥ U j = μ j • U j
  refine ⟨μ j, parity (summed s k) 0 *ᵥ U j, fun v0 => ?_, ?_, hl, hu fun i hi => ?_⟩
  --> v0 : parity (summed s k) 0 *ᵥ U j = 0  ⊢ False
  · exact smul_ne_zero ((exp_pos _).trans_le hl).ne' (e.row_ne j) (by rw [← eigen, v0, mulVec_zero])
  --> ⊢ zigzag w k *ᵥ parity (summed s k) 0 *ᵥ U j = μ j • parity (summed s k) 0 *ᵥ U j
  · rw [← mulVec_smul, ← e.eigen, mulVec_mulVec, mulVec_mulVec, ← mul_assoc, comm, mul_assoc, parity_idem]
  --> h : Sharp w c A (1 / (1 - b)) lo hi✝
  --> hu : (∀ (i : Fin k → H), i ≠ j → μ i ≤ b * exp (↑k * -1e-40)) → μ j ≤ exp (↑k * (hi✝ + 1e-90))
  --> i : Fin k → H;  hi : i ≠ j  ⊢ μ i ≤ b * exp (↑k * -1e-40)
  · exact le_of_pow_le_pow_left₀ (n := 46) (by omega) (by positivity) (by grw [gap i hi, mul_pow])

/-- Turning the torus carries Temple's bound over to a row that is `m` times as long. -/
theorem Sharp.jump (m0 : 0 < m) (m1 : m ≤ 5000000) (hε : m * (2.5e-22 + 4 * b ^ 46) = ε) :
    torus w (2000 * m) 115 ≤ exp (230 * (2000 * m * (hi + 1e-90)) + 2 * ε ^ 5) := by
  have := NeZero.of_pos m0
  --> this : NeZero m
  have b0 : 0 ≤ b := by linarith
  have ε0 : 0 ≤ ε := by rw [← hε]; /-> ⊢ 0 ≤ ↑m * (25e-23 + 4 * b ^ 46) -/ positivity
  have ε1 : ε ≤ 0.1 := by grw [← hε, m1, hb.2]; /-> ⊢ ↑5000000 * (25e-23 + 4 * 0.6 ^ 46) ≤ 0.1 -/ norm_num
  obtain ⟨ν, v, v0, hv, low, temple⟩ := h.even hw hb R hs (mul_one _)
  --> ν : ℝ;  v : (Fin (2000 * 1) → H) → ℝ;  v0 : v ≠ 0;  hv : zigzag w (2000 * 1) *ᵥ v = ν • v
  --> low : exp (↑(2000 * 1) * -1e-40) ≤ ν;  temple : ν ≤ exp (↑(2000 * 1) * (hi + 1e-90))
  have short : torus w (2 * 1000) _ ≤ _ :=
    R.dominates hw hb (by omega) (hε.le.trans' (by gcongr; exact m0)) (by linarith) v0 hv low (1000 * m) (by omega)
  --> short : torus w (2 * 1000) (1000 * m) ≤ ν ^ (2 * (1000 * m)) * (ε ^ 5 + 1)
  obtain ⟨U, μ, e⟩ := exists_eigenbasis (zigzag_symm (k := 2000 * m) hw)
  --> U : Matrix (Fin (2000 * m) → H) (Fin (2000 * m) → H) ℝ;  μ : (Fin (2000 * m) → H) → ℝ
  --> e : Eigenbasis (zigzag w (2000 * m)) U μ
  obtain ⟨j, big, -⟩ := h.spectrum hw ⟨b0, hb.2⟩ (by omega) e rfl
  --> j : Fin (2000 * m) → H;  big : exp (↑(2000 * m) * -1e-40) ≤ μ j
  have long := R.dominates hw hb m1 hε.le (by linarith) (e.row_ne j) (e.eigen j) big
  --> long : ∀ (n : ℕ) [inst : NeZero n], 115 ≤ n → torus w (2000 * m) n ≤ μ j ^ (2 * n) * (ε ^ 5 + 1)
  have turn := torus_turn (m := 1000 * m) (n := 1000) hw (by omega) ((e.row_dot j j).trans (if_pos rfl)) (e.eigen j)
  --> turn : 4 * μ j ^ (2 * 1000) ≤ 3 * torus w (2000 * m) 1000 + torus w (2 * 1000) (1000 * m)
  have := (exp_pos _).trans_le low
  --> this : 0 < ν
  have := (exp_pos _).trans_le big
  --> this : 0 < μ j
  grw [long 1000 (by omega), short, temple, ← exp_nat_mul] at turn
  --> turn : 4 * μ j ^ (2 * 1000) ≤ 3 * (μ j ^ (2 * 1000) * (ε ^ 5 + 1)) + exp (↑(2 * (1000 * m)) * (↑(2000 * 1) * (hi + 1e-90))) * (ε ^ 5 + 1)
  grw [long 115 le_rfl, le_of_turn (pow_nonneg ε0 5) (by grw [ε1]; norm_num) turn, add_one_le_exp, ← exp_nat_mul,
    ← exp_add, exp_le_exp]
  --> ⊢ ↑(2 * 115) * ((↑(2 * (1000 * m)) * (↑(2000 * 1) * (hi + 1e-90)) + 5 * ε ^ 5) / 2000) + ε ^ 5 ≤ 230 * (2000 * ↑m * (hi + 1e-90)) + 2 * ε ^ 5
  push_cast
  --> ⊢ 230 * ((2 * (1000 * ↑m) * (2000 * (hi + 1e-90)) + 5 * ε ^ 5) / 2000) + ε ^ 5 ≤ …
  linarith only [pow_nonneg ε0 5]

/-- The enclosure. The term added to `hi` bounds the `2ε⁵` of `jump`, per cell, for the longest row. -/
theorem Sharp.enclosed [Nonempty H] (M : Model w κ) (G : GateGap w) (hlo : -1e-42 ≤ lo) :
    Enclosed κ lo (hi + (5e-18 + 80000 * b ^ 46) ^ 5) := by
  have low (k : ℕ) (hk : 2000 ≤ k) : 0.999 ^ k ≤ torus w k 115 := by
    grw [← h.le_torus hw 115 k (by omega), mul_left_comm, exp_nat_mul, ← hlo]
    --> ⊢ 0.999 ^ k ≤ exp (2 * ↑115 * (-1e-42 - 1e-90)) ^ k
    gcongr
    --> ⊢ 0.999 ≤ exp (2 * ↑115 * (-1e-42 - 1e-90))
    grw [← add_one_le_exp]
    --> ⊢ 0.999 ≤ 2 * ↑115 * (-1e-42 - 1e-90) + 1
    norm_num
  have few (m : ℕ) (m0 : 0 < m) (m1 : m ≤ 5000000) :
      torus w (2000 * m) 115 ≤ exp ((2000 * m : ℕ) * (230 * (hi + 1e-90 + (5e-18 + 80000 * b ^ 46) ^ 5))) := by
    have : 2 * (m : ℝ) ^ 4 ≤ 2000 * 230 * 20000 ^ 5 := by grw [m1]; /-> ⊢ 2 * ↑5000000 ^ 4 ≤ 2000 * 230 * 20000 ^ 5 -/ norm_num
    grw [h.jump hw hb R hs m0 m1 rfl, exp_le_exp]
    --> ⊢ 230 * (2000 * ↑m * (hi + 1e-90)) + 2 * (↑m * (25e-23 + 4 * b ^ 46)) ^ 5 ≤ ↑(2000 * m) * …
    push_cast
    --> ⊢ … ≤ 2000 * ↑m * …
    linear_combination m * (2.5e-22 + 4 * b ^ 46) ^ 5 * this
  refine M.enclosed (n := 115) (C := Fintype.card (H × H)) hw (h.le_torus hw) fun k =>
    (trace_le_of_few low ((G.hsq_le 115).trans (by norm_num)) few k).trans ?_
  --> k : ℕ
  --> ⊢ ↑(Fintype.card (Cfg H 115)) * exp (↑k * (230 * (hi + 1e-90 + (5e-18 + 80000 * b ^ 46) ^ 5) + 1e-100)) ≤ exp (↑115 * (↑(Fintype.card (H × H)) + 2 * ↑k * (hi + (5e-18 + 80000 * b ^ 46) ^ 5 + 2e-90)))
  grw [card_le_exp, ← exp_add, exp_le_exp, Nat.cast_ofNat]
  --> ⊢ 115 * ↑(Fintype.card (H × H)) + ↑k * … ≤ 115 * …
  linarith only [k.cast_nonneg (α := ℝ)]

end Kagome

end

section -- Certificate.Errors


/-! The certificate of the zigzag argument, in dense form.

With `R = cR c A = C⁻²AC`, its errors are `e = err1 c A = RRᵀ - 1`, `t = tri w c A` and `Δ = rest w c A`. -/

namespace Kagome

noncomputable section

open Matrix

variable {H V : Type} [Fintype H] [DecidableEq H] [Fintype V] [DecidableEq V]

/-- The weight of a row of `t` whose entry of `C` is `a`, on top of the constant weight in `Cert.scalar`. It is small unless
`|a|` is near `y` or 1. The coefficients, and those of `edgeWeight`, come from `Zigzag.Amplitudes`. -/
def triWeight (y a : ℝ) : ℝ := 8 * |y / a| + 71 * (y / a) ^ 2 + 4 * (y / a) ^ 4 + 7500 * a ^ 2

/-- The weight of an entry of `e`. -/
def edgeWeight (y a b : ℝ) : ℝ :=
  28 * |a * b| * min (a ^ 2) (b ^ 2) ^ 2
    + (a * b) ^ 2 * (60 * y ^ 2 + 10 * min (a ^ 2) (b ^ 2) + |a * b| * (0.45 + 10 * (|a| + |b|) + 900000 * |a * b|))

/-- Its weight for the operator norm. The weighted sum of squares is at most `0.1²` in each sector. -/
def flatWeight (y a b : ℝ) : ℝ := 1 + (a * b / y ^ 2) ^ 2

/-- The numbers that a certificate achieves. -/
structure Errors where
  (y cubeLo cube tri edge scalar : ℝ)

/-- The bounds of ZIGZAG.md, §2. `edge_op` gives `‖e‖_op ≤ 0.1` and `‖CeC‖_op ≤ 0.1y²`. If `s = 2⟨C³R, t⟩ - Tr C⁶e` is the
term of first order, then `scalar` bounds `s + 11.5‖t‖²` for the upper bound, and `-s + 0.5‖t‖²` for the lower one. -/
structure Cert (k : Errors) (w : H → H → H → ℝ) (o : V) (c : V → ℝ) (A : H → Matrix V V ℝ) :
    Prop where
  w_symm : Symm3 w
  A_symm : ∀ a α β, A a α β = A a β α
  c_o : c o = 1
  c_le : ∀ α, |c α| ≤ 1
  edge_op : ∀ (f : ℝ → ℝ → ℝ) x, 0 ≤ x → (∀ a b, (0.1 * f a b) ^ 2 ≤ x ^ 2 * flatWeight k.y a b) →
    OpLe (of fun α β => f (c α) (c β) * err1 c A α β) x
  rest_op : ∀ x, nsq (rest w c A *ᵥ x) ≤ k.y ^ 2 * nsq x
  cubeLo : k.cubeLo ≤ hsq (rest w c A ^ 3)
  cube : hsq (rest w c A ^ 3) ≤ k.cube
  scalar : |2 * ∑ α, ∑ p : H × V, c α * A p.1 α p.2 * c p.2 * tri w c A α p
    - ∑ α, c α ^ 6 * err1 c A α α + 5.5 * hsq (tri w c A)| + 6 * hsq (tri w c A) ≤ k.scalar
  tri : ∑ α, triWeight k.y (c α) * ∑ p, tri w c A α p ^ 2 ≤ k.tri
  edge : ∑ α, ∑ β, edgeWeight k.y (c α) (c β) * err1 c A α β ^ 2 ≤ k.edge

theorem one_le_flatWeight (y a b : ℝ) : 1 ≤ flatWeight y a b := le_add_of_nonneg_right (sq_nonneg _)

theorem Cert.flat {k} {w : H → H → H → ℝ} {o : V} {c A} (h : Cert k w o c A) : OpLe (err1 c A) 0.1 := by
  simpa only [one_mul] using! h.edge_op (fun _ _ => 1) 0.1 (by norm_num) fun a b => by
    --> a b : ℝ  ⊢ (0.1 * 1) ^ 2 ≤ 0.1 ^ 2 * flatWeight k.y a b
    linarith [one_le_flatWeight k.y a b]

end

end Kagome

end

section -- Zigzag.Moments




/-! From the certificate to the mean and the variance of a zigzag row.

1. `Zigzag.Residuals` has the right trial vectors `C⁴`, `C(C³R + t)` and `RᵀC⁴R + RᵀCt + tᵀCR` of the three channels.
   They are half a step beyond the obvious ones, so that no residual needs the large norm `‖r⁻¹tr‖`.
2. `Zigzag.Tau` and `Zigzag.Estimates` bound the residuals in the norms of `Zigzag.Scale`. Weights that the certificate doesn't
   have come from interpolation. Splitting off the vacuum gains a factor of 4 or 5 for each `M` or `A`, at the
   price of the terms of the weights that grow with `|c|`.
3. The perturbation lemma then gives, with `Z = Tr C⁶` and up to `Amp.err0`, `Amp.err1` and `Amp.err2`,
     `Z (x1 - x0) = 2 s1 - s0 + 2‖t‖² + 2 tv - ee + 2 ψr`,
     `Z (x2 - 2 x1 + x0) = ‖t‖² + 2 (2 tv - ee) + 3‖U‖² - 2 ψr + ‖Δ³‖²`.
4. `Zigzag.Amplitudes` bounds the resulting quadratic forms in the norms by the weights of the certificate. -/

namespace Kagome

noncomputable section

open Matrix Finset
open scoped Matrix.Norms.Frobenius

variable {H V : Type} [Fintype H] [DecidableEq H] [Fintype V] [DecidableEq V] {k : Errors} {o : V}
  {σ : V → ℝ} {B : H → Matrix V V ℝ} {g : ℝ} {y : NNReal}

namespace Errors

variable (k g)

abbrev total : ℝ := k.tri + k.edge + 13.2 * k.y ^ 6

/-- How far the free energy of a cell can be from `2 log κ`. `g ≥ 1.25` is the factor of Temple's bound. -/
abbrev below : ℝ := max 0 (k.scalar + 0.5 * (k.total - k.cubeLo))

/-- A linear extrapolation, from the lower bound at `g = 0.5` through the upper bound at `g = 1.25`. -/
abbrev above : ℝ := (g - 0.5) / 0.75 * (k.scalar + 1.25 * (k.total + k.cube) + k.below) - k.below

/-- The errors are so small that the terms of higher order are negligible. -/
def Small : Prop := 0 < k.y ∧ k.y ≤ 1e-8 ∧ k.below ≤ 1e-42 ∧ k.tri ≤ 71 * k.y ^ 6 ∧ k.cube + k.edge + k.scalar ≤ 1600 * k.y ^ 6

end Errors

namespace Corner

open Scale Net

variable [Scale V] {S : Net H V} {P : Type} [Fintype P] [DecidableEq P] [Scale P] {X Y : Matrix P (H × V) ℝ}
  {m n : ℤ} {η : ℝ}

/-- In these names, `bar` refers to the gauge `(σ, B)` of `Norms`. -/
theorem site_bar (hc : ∀ α, c α = σ α * r α ^ 2) (hA : ∀ a α β, S.A a α β = r α * B a α β * r β) :
    site σ B = fun a => wt (-1) 1 (site c S.A a) := by
  ext; simp only [wt, site, of_apply, hc, hA]; /-> x✝ : H;  i✝ j✝ : V  ⊢ B x✝ i✝ j✝ / σ j✝ = r i✝ ^ (-1) * (r i✝ * B x✝ i✝ j✝ * r j✝ / (σ j✝ * r j✝ ^ 2)) * r j✝ ^ 1 -/ field_simp [r_ne]

theorem of_split (ho : ∀ α, off α = if α = o then 0 else 1) (h : Split o Y η) (e : Y = wt m n X) :
    Op m n (X * Off (H × V)) η := op_of (by rw [Split] at h; convert h; ext; /-> h : OpLe (of fun i p => Y i p * if p.2 = o then 0 else 1) η;  i✝ : P;  j✝ : H × V  ⊢ wt m n (X * Off (H × V)) i✝ j✝ = of (fun i p => Y i p * if p.2 = o then 0 else 1) i✝ j✝ -/ simp [e, wt, off, ho])

theorem Le.back (h : Op 0 0 (C P m * X * C (H × V) (-1) * Off (H × V)) η) : Op (2 * m) (-2) (X * Off (H × V)) η :=
  ((h.cl (-m) _ (by omega)).cr 1 (-2)).cast (by simp [← C_Off])

theorem Δ_eq : S.Δ = rest S.w c S.A := by simp [Δ, rest, C, M, R]

/-- The actual sizes of the errors. -/
def Net.amp (S : Net H V) (y : NNReal) : Amp :=
  ⟨y, ‖wt 0 0 S.t‖₊, ‖wt (-1) 0 S.t‖₊, ‖wt (-2) 0 S.t‖₊, ‖wt (-4) 0 S.t‖₊, ‖wt 2 0 S.t‖₊,
    ‖wt 2 2 S.e‖₊, ‖wt 3 3 S.e‖₊, ‖wt 3 4 S.e‖₊, ‖wt 4 4 S.e‖₊, ‖wt 4 2 S.L‖₊, ‖wt 1 1 S.E‖₊⟩

theorem tt_eq (S : Net H V) (y) : S.tt = (S.amp y).t0 ^ 2 := (dot_self _).trans (by simp [amp, wt_zero])

variable (h : Cert k S.w o c S.A) (N : Norms S.w o c σ r S.A B) (hy : k.y = y)

include N in
theorem corner_bar : corner S.w B = wt (-1) (-1) S.M := by
  ext; simp only [wt, M, corner, of_apply, N.A_eq, mul_sum, sum_mul, r]
  --> i✝ j✝ : H × V
  --> ⊢ ∑ a, S.w a i✝.1 j✝.1 * B a i✝.2 j✝.2 = ∑ i, r i✝.2 ^ (-1) * (S.w i i✝.1 j✝.1 * (r i✝.2 * B i i✝.2 j✝.2 * r j✝.2)) * r j✝.2 ^ (-1)
  congr! 1; /-> x✝ : H;  a✝ : x✝ ∈ univ  ⊢ S.w x✝ i✝.1 j✝.1 * B x✝ i✝.2 j✝.2 = r i✝.2 ^ (-1) * (S.w x✝ i✝.1 j✝.1 * (r i✝.2 * B x✝ i✝.2 j✝.2 * r j✝.2)) * r j✝.2 ^ (-1) -/ field_simp [r_ne]

include N in
theorem site'_bar : site' S.w σ B = fun a => wt (-1) 1 (site' S.w c S.A a) := by
  ext1 a
  --> a : H  ⊢ site' S.w σ B a = wt (-1) 1 (site' S.w c S.A a)
  rw [site', corner_bar N, site'_eq, wt_mul (-1)]
  --> ⊢ wt (-1) (-1) S.M * rung S.w σ a = wt (-1) (-1) S.M * wt (- -1) 1 (rung S.w c a)
  congr 1; ext p q
  --> p q : H × V  ⊢ rung S.w σ a p q = wt (- -1) 1 (rung S.w c a) p q
  simp only [wt, rung, of_apply, N.c_eq, r]
  --> ⊢ (if p.2 = q.2 then S.w a p.1 q.1 / σ p.2 else 0) = (r p.2 ^ (- -1) * if p.2 = q.2 then S.w a p.1 q.1 / (σ p.2 * r p.2 ^ 2) else 0) * r q.2 ^ 1
  split_ifs with e
  --> e : p.2 = q.2
  --> ⊢ S.w a p.1 q.1 / σ p.2 = r p.2 ^ (- -1) * (S.w a p.1 q.1 / (σ p.2 * r p.2 ^ 2)) * r q.2 ^ 1
  · rw [e, neg_neg]; /-> ⊢ S.w a p.1 q.1 / σ q.2 = r q.2 ^ 1 * (S.w a p.1 q.1 / (σ q.2 * r q.2 ^ 2)) * r q.2 ^ 1 -/ field_simp [r_ne]
  --> e : ¬p.2 = q.2  ⊢ 0 = r p.2 ^ (- -1) * 0 * r q.2 ^ 1
  · ring

include h

theorem t_eq : S.t = tri S.w c S.A := by
  ext α p
  --> α : V;  p : H × V  ⊢ S.t α p = tri S.w c S.A α p
  rw [← div_mul_cancel₀ (tri S.w c S.A α p) (pow_ne_zero 2 (c_ne α)), ← resid_apply h.w_symm h.A_symm]
  --> ⊢ S.t α p = (cR c S.A * corner S.w S.A - diagonal c * cR c S.A) α p * c α ^ 2
  simp only [t, Matrix.mul_assoc, Matrix.sub_apply, C, diagonal_mul, R, M, zpow_ofNat]
  --> ⊢ c α ^ 2 * (cR c S.A * corner S.w S.A) α p - c α ^ 3 * cR c S.A α p = ((cR c S.A * corner S.w S.A) α p - c α * cR c S.A α p) * c α ^ 2
  ring

theorem one_le_Z : 1 ≤ Z V := le_of_eq_of_le (by simp [h.c_o]) (single_le_sum (fun _ _ => by positivity) (mem_univ o))

theorem scalar_le : Abs (2 * S.s1 - S.s0 + 5.5 * S.tt) (k.scalar - 6 * S.tt) := by
  refine abs_le.1 (le_sub_iff_add_le.2 (le_of_eq_of_le ?_ h.scalar))
  --> ⊢ |2 * S.s1 - S.s0 + 5.5 * S.tt| + 6 * S.tt = |2 * ∑ α, ∑ p, c α * S.A p.1 α p.2 * c p.2 * tri S.w c S.A α p - ∑ α, c α ^ 6 * err1 c S.A α α + 5.5 * hsq (tri S.w c S.A)| + 6 * hsq (tri S.w c S.A)
  simp only [s1, tt, hsq, sq (tri _ _ _ _ _), dot, t_eq h, u, C, diagonal_mul, R, cR, of_apply]
  --> ⊢ |2 * ∑ x, ∑ x_1, c x ^ 3 * (S.A x_1.1 x x_1.2 * c x_1.2 / c x ^ 2) * tri S.w c S.A x x_1 - S.s0 + 5.5 * ∑ x, ∑ x_1, tri S.w c S.A x x_1 * tri S.w c S.A x x_1| + 6 * ∑ x, ∑ x_1, tri S.w c S.A x x_1 * tri S.w c S.A x x_1 = |… + 5.5 * ∑ x, ∑ x_1, tri S.w c S.A x x_1 * tri S.w c S.A x x_1| + 6 * ∑ x, ∑ x_1, tri S.w c S.A x x_1 * tri S.w c S.A x x_1
  congr! 7; /-> a✝¹ : x✝¹ ∈ univ;  x✝ : H × V;  a✝ : x✝ ∈ univ  ⊢ c x✝¹ ^ 3 * (S.A x✝.1 x✝¹ x✝.2 * c x✝.2 / c x✝¹ ^ 2) * tri S.w c S.A x✝¹ x✝ = c x✝¹ * S.A x✝.1 x✝¹ x✝.2 * c x✝.2 * tri S.w c S.A x✝¹ x✝ -/ field_simp [c_ne]

theorem dd_mem : k.cubeLo ≤ S.dd ∧ S.dd ≤ k.cube ∧ 0 ≤ S.dd := by
  rw [dd, dot_self, frob_sq, ← pow_three', Δ_eq]
  --> ⊢ k.cubeLo ≤ ∑ i, ∑ j, (rest S.w c S.A ^ 3) i j ^ 2 ∧ ∑ i, ∑ j, (rest S.w c S.A ^ 3) i j ^ 2 ≤ k.cube ∧ 0 ≤ ∑ i, ∑ j, (rest S.w c S.A ^ 3) i j ^ 2
  exact ⟨h.cubeLo, h.cube, hsq_nonneg _⟩

include hy

theorem tri_le : (S.amp y).tri ≤ k.tri := by
  refine le_of_eq_of_le ?_ h.tri
  --> ⊢ ↑(S.amp y).tri = ∑ α, triWeight k.y (c α) * ∑ p, tri S.w c S.A α p ^ 2
  simp only [Amp.tri, amp, push_cast, mul_pow, norm_wt]
  --> ⊢ 8 * ↑y * ∑ i, ∑ j, |c i| ^ (-1) * |c j| ^ 0 * S.t i j ^ 2 + 71 * (↑y ^ 2 * ∑ i, ∑ j, |c i| ^ (-2) * |c j| ^ 0 * S.t i j ^ 2) + 4 * ((↑y ^ 2) ^ 2 * ∑ i, ∑ j, |c i| ^ (-4) * |c j| ^ 0 * S.t i j ^ 2) + 7500 * ∑ i, ∑ j, |c i| ^ 2 * |c j| ^ 0 * S.t i j ^ 2 = …
  simp only [mul_sum, ← sum_add_distrib, t_eq h, triWeight, div_pow, ← sq_abs (c _), hy,
    ← Even.pow_abs (n := 4) (by decide) (c _), abs_div, NNReal.abs_eq]
  --> ⊢ ∑ x, ∑ x_1, (8 * ↑y * (|c x| ^ (-1) * |c x_1| ^ 0 * tri S.w c S.A x x_1 ^ 2) + 71 * (↑y ^ 2 * (|c x| ^ (-2) * |c x_1| ^ 0 * tri S.w c S.A x x_1 ^ 2)) + 4 * ((↑y ^ 2) ^ 2 * (|c x| ^ (-4) * |c x_1| ^ 0 * tri S.w c S.A x x_1 ^ 2)) + 7500 * (|c x| ^ 2 * |c x_1| ^ 0 * tri S.w c S.A x x_1 ^ 2)) = ∑ x, ∑ i, (8 * (↑y / |c x|) + 71 * (↑y ^ 2 / |c x| ^ 2) + 4 * (↑y ^ 4 / |c x| ^ 4) + 7500 * |c x| ^ 2) * tri S.w c S.A x i ^ 2
  congr! 2; field

theorem edge_le : (S.amp y).edge ≤ k.edge := by
  grw [← h.edge, ← sub_nonneg, show err1 c S.A = S.e from rfl]
  --> ⊢ 0 ≤ ∑ α, ∑ β, edgeWeight k.y (c α) (c β) * S.e α β ^ 2 - ↑(S.amp y).edge
  simp only [Amp.edge, amp, push_cast, mul_pow, norm_wt]
  --> ⊢ 0 ≤ … - (60 * (↑y ^ 2 * ∑ i, ∑ j, |c i| ^ 2 * |c j| ^ 2 * S.e i j ^ 2) + 28 * ∑ i, ∑ j, |c i| ^ 1 * |c j| ^ 1 * S.E i j ^ 2 + 20 * ∑ i, ∑ j, |c i| ^ 4 * |c j| ^ 2 * S.L i j ^ 2 + 0.45 * ∑ i, ∑ j, |c i| ^ 3 * |c j| ^ 3 * S.e i j ^ 2 + 20 * ∑ i, ∑ j, |c i| ^ 3 * |c j| ^ 4 * S.e i j ^ 2 + 900000 * ∑ i, ∑ j, |c i| ^ 4 * |c j| ^ 4 * S.e i j ^ 2)
  simp only [mul_sum, ← sum_add_distrib, ← sum_sub_distrib]
  --> ⊢ 0 ≤ ∑ x, ∑ x_1, (edgeWeight k.y (c x) (c x_1) * S.e x x_1 ^ 2 - (60 * (↑y ^ 2 * (|c x| ^ 2 * |c x_1| ^ 2 * S.e x x_1 ^ 2)) + 28 * (|c x| ^ 1 * |c x_1| ^ 1 * S.E x x_1 ^ 2) + 20 * (|c x| ^ 4 * |c x_1| ^ 2 * S.L x x_1 ^ 2) + 0.45 * (|c x| ^ 3 * |c x_1| ^ 3 * S.e x x_1 ^ 2) + 20 * (|c x| ^ 3 * |c x_1| ^ 4 * S.e x x_1 ^ 2) + 900000 * (|c x| ^ 4 * |c x_1| ^ 4 * S.e x x_1 ^ 2)))
  refine sum_pairs fun α β l => ?_
  --> α β : V;  l : |c β| ≤ |c α|  ⊢ (long)
  have := abs_pos.2 (c_ne α)
  --> this : 0 < |c α|  ⊢ (long)
  simp only [edgeWeight, E, L, hadamard_apply, of_apply, min_comm (c α ^ 2), min_eq_left (sq_le_sq.2 l)]
  simp only [(S.τ_swap α β).2, mul_pow, abs_mul, ← sq_abs (c _), hy]
  field_simp; ring_nf; /-> ⊢ 0 ≤ |c α| ^ 2 * |c β| ^ 12 * S.e α β ^ 2 * 20 + |c α| ^ 4 * |c β| ^ 10 * S.e α β ^ 2 * 60 + |c α| ^ 6 * |c β| ^ 8 * S.e α β ^ 2 * 60 + |c α| ^ 8 * |c β| ^ 6 * S.e α β ^ 2 * 20 -/ positivity

include N

theorem bounds (ho : ∀ α, off α = if α = o then 0 else 1) (hk : k.Small) : S.Bounds (S.amp y) := by
  obtain ⟨y0, y1, hk⟩ := hk
  --> y0 : 0 < k.y;  y1 : k.y ≤ 1e-8
  --> hk : k.below ≤ 1e-42 ∧ k.tri ≤ 71 * k.y ^ 6 ∧ k.cube + k.edge + k.scalar ≤ 1600 * k.y ^ 6
  have ⟨h1, h2, h3⟩ : ((S.amp y).tri ≤ 71 * y ^ 6 ∧ 6 * (S.amp y).t0 ^ 2 + (S.amp y).edge ≤ 1600 * y ^ 6) ∧
      Abs (2 * S.s1 - S.s0) (y ^ 4) ∧ S.dd ≤ (40 * y ^ 3 : NNReal) ^ 2 := by
    rw [hy] at hk y1
    --> y1 : ↑y ≤ 1e-8
    --> hk : k.below ≤ 1e-42 ∧ k.tri ≤ 71 * ↑y ^ 6 ∧ k.cube + k.edge + k.scalar ≤ 1600 * ↑y ^ 6
    linarith [tri_le h hy, edge_le h hy, scalar_le h, dd_mem h, tt_eq S y, sq_nonneg (S.amp y).t0, (S.amp y).edge.coe_nonneg,
      mul_le_mul_of_nonneg_left (pow_le_pow_left₀ y.coe_nonneg y1 2) (y ^ 4).coe_nonneg, (y ^ 4).coe_nonneg]
  have eF : (of fun α (p : H × V) => S.A p.1 α p.2 / c α) = C V 1 * S.R * C (H × V) (-1) := by
    ext; simp only [C, mul_diagonal, diagonal_mul, R, cR, of_apply, c]; /-> j✝ : H × V  ⊢ S.A j✝.1 i✝ j✝.2 / c i✝ = c i✝ ^ 1 * (S.A j✝.1 i✝ j✝.2 * c j✝.2 / c i✝ ^ 2) * c j✝.2 ^ (-1) -/ field_simp [c_ne]
  have eG : corner S.w (site c S.A) = wt 0 0 (C (H × V) 0 * S.M * C (H × V) (-1)) := by simp [wt_zero, ← Fw_eq, Fw]
  refine ⟨Amp.small _ (hy ▸ y0 :) (hy ▸ y1 :) h1, one_le_Z h, h2, N.gate, N.vertex, hs_of (frob_le zero_le_one ?_),
    hs_of (frob_le (by norm_num) ?_), (of_split ho N.F (eF.trans (wt_zero _).symm)).back,
    (of_split ho N.G eG).back, of_split ho N.M (corner_bar N), op_of ((wt_zero S.e).symm ▸ h.flat), op_of ?_,
    op_of (by rw [wt_zero, Δ_eq]; exact ⟨y.2, hy ▸ h.rest_op⟩), hs_dot h3, tt_eq S y,
    .norm, .norm, .norm, .norm, .norm, .norm, .norm, .norm, .norm, rfl⟩
  --> ⊢ ∑ i, ∑ j, wt (-2) 0 (1 - Off V) i j ^ 2 ≤ 1 ^ 2
  · rw [← diagonal_one, diagonal_sub]
    --> ⊢ ∑ i, ∑ j, wt (-2) 0 (diagonal fun i => 1 - off i) i j ^ 2 ≤ 1 ^ 2
    have := abs_c o
    --> this : |c o| = r o ^ 2
    simp +contextual [wt, diagonal_apply, ho, sub_ite, zpow_ofNat, ← this, h.c_o]
  --> ⊢ ∑ i, ∑ j, wt 0 0 S.Fr i j ^ 2 ≤ 1.8 ^ 2
  · rw [wt_zero, ← hsq, ← sum_hsq_cols, cols_Fr]
    --> ⊢ ∑ a, hsq (site c S.A a) ≤ 1.8 ^ 2
    exact N.hs
  --> ⊢ OpLe (wt 2 2 S.e) (0.1 * ↑(S.amp y).y ^ 2)
  convert h.edge_op (|·| * |·|) (0.1 * k.y ^ 2) (by positivity) fun a b => ?_
  --> ⊢ wt 2 2 S.e = of fun α β => |c α| * |c β| * err1 c S.A α β
  · ext; simp only [wt, of_apply, abs_c, zpow_ofNat]; /-> ⊢ r i✝ ^ 2 * S.e i✝ j✝ * r j✝ ^ 2 = r i✝ ^ 2 * r j✝ ^ 2 * err1 c S.A i✝ j✝ -/ exact mul_right_comm ..
  --> ⊢ ↑(S.amp y).y = k.y
  · exact hy.symm
  --> a b : ℝ  ⊢ (0.1 * (|a| * |b|)) ^ 2 ≤ (0.1 * k.y ^ 2) ^ 2 * flatWeight k.y a b
  simp only [flatWeight, mul_pow, sq_abs]
  --> ⊢ 0.1 ^ 2 * (a ^ 2 * b ^ 2) ≤ 0.1 ^ 2 * (k.y ^ 2) ^ 2 * (1 + (a * b / k.y ^ 2) ^ 2)
  field_simp
  --> ⊢ a ^ 2 * b ^ 2 ≤ k.y ^ 4 + a ^ 2 * b ^ 2
  linarith [pow_pos y0 4]

/-- The bounds on the mean and the variance. -/
theorem sharp (ho : ∀ α, off α = if α = o then 0 else 1) (hk : k.Small) (hg : 1.25 ≤ g) :
    Sharp S.w c S.A g (-k.below) (k.above g) := by
  have h1 : _ ∧ _ ∧ k.y ^ 6 = (S.amp y).y ^ 6 ∧ _ :=
    ⟨tri_le h hy, edge_le h hy, congrArg (· ^ 6) hy, max_le_iff.1 (le_refl k.below)⟩
  --> h1 : ↑(S.amp y).tri ≤ k.tri ∧ ↑(S.amp y).edge ≤ k.edge ∧ k.y ^ 6 = ↑(S.amp y).y ^ 6 ∧ 0 ≤ k.below ∧ k.scalar + 0.5 * (k.total - k.cubeLo) ≤ k.below
  have b := bounds h N hy ho hk
  --> b : S.Bounds (S.amp y)
  have hZ := one_le_Z h
  --> hZ : 1 ≤ Z V
  obtain ⟨x0, d0, e0⟩ := b.rate0 (site_bar N.c_eq N.A_eq ▸ N.tame0)
  --> x0 : ℝ;  d0 : Dominant (kron (site c S.A) (site c S.A)) x0
  --> e0 : Abs (x0 * Z V - S.s0 - S.ee) ↑(S.amp y).err0
  obtain ⟨x1, d1, e1⟩ := b.rate1 (site_bar N.c_eq N.A_eq ▸ site'_bar N ▸ N.tame1)
  --> x1 : ℝ;  d1 : Dominant (kron (site c S.A) (site' S.w c S.A)) x1
  --> e1 : Abs (x1 * Z V - 2 * (S.s1 + S.tt + S.tv + S.ψr)) ↑(S.amp y).err1
  obtain ⟨x2, d2, e2⟩ := b.rate2 (site'_bar N ▸ N.tame2)
  --> x2 : ℝ;  d2 : Dominant (kron (site' S.w c S.A) (site' S.w c S.A)) x2
  --> e2 : Abs (x2 * Z V - S.main2) ↑(S.amp y).err2
  generalize S.amp y = a at *
  --> a : Amp;  h1 : ↑a.tri ≤ k.tri ∧ ↑a.edge ≤ k.edge ∧ k.y ^ 6 = ↑a.y ^ 6 ∧ …;  b : S.Bounds a
  --> e0 : Abs (x0 * Z V - S.s0 - S.ee) ↑a.err0
  --> e1 : Abs (x1 * Z V - 2 * (S.s1 + S.tt + S.tv + S.ψr)) ↑a.err1;  e2 : Abs (x2 * Z V - S.main2) ↑a.err2
  have div {x y : ℝ} (h : x * Z V ≤ y ∧ 0 ≤ y) : x ≤ y :=
    le_of_mul_le_mul_right (h.1.trans (le_mul_of_one_le_right h.2 hZ)) (one_pos.trans_le hZ)
  obtain ⟨f1, f2⟩ : (x0 - x2) / 2 ≤ k.below ∧ x1 - x0 + 1.25 * (x2 - 2 * x1 + x0) ≤ k.above 1.25 := by
    refine And.imp div div ?_
    --> ⊢ ((x0 - x2) / 2 * Z V ≤ k.below ∧ 0 ≤ k.below) ∧ (x1 - x0 + 1.25 * (x2 - 2 * x1 + x0)) * Z V ≤ k.above 1.25 ∧ 0 ≤ k.above 1.25
    linarith [scalar_le h, dd_mem h, b.tt, b.tv, b.ψr, a.diagonal_le, dot_nonneg S.U, sq_nonneg a.t0, a.total.coe_nonneg]
  exact ⟨x0, x1, x2, ⟨S.A_symm, d0, d1, d2⟩, by
    --> ⊢ 2 * -k.below ≤ x2 - x0 ∧ -1e-41 ≤ x1 - x0 ∧ x1 - x0 + g * (x2 - 2 * x1 + x0) ≤ k.above g
    linarith only [f1, f2, h1, hk.2.2, b.small.le, dd_mem h, scalar_le h, b.tt, sq_nonneg a.t0, a.edge.coe_nonneg,
      mul_le_mul_of_nonneg_left (add_le_add f1 f2) (sub_nonneg.2 hg)]⟩

end Corner

end

end Kagome

end

section -- Bootstrap.Theorem




/-! A certificate and the crude bounds enclose `value`. -/

namespace Kagome

open Corner

variable {H V : Type} [Fintype H] [DecidableEq H] [Nonempty H] [Fintype V] [DecidableEq V] {k : Errors} {o : V}
  {w : H → H → H → ℝ} {c σ r : V → ℝ} {A B : H → Matrix V V ℝ} {b κ : ℝ}

/-- `b` is large enough to bound the second even eigenvalue of a zigzag row, by `Net.Bounds.rough`. -/
def Errors.Second (k : Errors) (b : ℝ) : Prop := 0.2 ≤ b ∧ b ≤ 0.6 ∧ 6.4e-33 + (540000 * k.y) ^ 4 ≤ b ^ 46

/-- The theorem of ZIGZAG.md §2. -/
theorem Cert.enclosed (h : Cert k w o c A) (N : Norms w o c σ r A B) (M : Model w κ) (G : GateGap w) (hk : k.Small)
    (hb : k.Second b) :
    Enclosed κ (-k.below) (k.above (1 / (1 - b)) + (5e-18 + 80000 * b ^ 46) ^ 5) := by
  have e (α : V) : |c α| = r α ^ 2 := by simp [N.c_eq, N.sign]
  let _ : Scale V := ⟨c, r, fun α => if α = o then 0 else 1, N.r_pos,
    fun α => le_of_sq_le_sq (by simpa [e] using h.c_le α) zero_le_one, e, fun α => by
      --> α : V  ⊢ (if α = o then 0 else 1) = 1 ∨ (if α = o then 0 else 1) = 0 ∧ r α = 1
      have : r o = 1 := (sq_eq_sq₀ (N.r_pos o).le zero_le_one).1 (by simp [← e, h.c_o])
      by_cases e : α = o <;> simp [e, this]⟩
  let S : Net H V := ⟨w, A, h.w_symm, h.A_symm⟩
  obtain ⟨b0, b1, hb⟩ := hb
  --> b0 : 0.2 ≤ b;  b1 : b ≤ 0.6;  hb : 64e-34 + (540000 * k.y) ^ 4 ≤ b ^ 46
  have g0 : 1.25 ≤ 1 / (1 - b) := (le_div_iff₀ (by linarith)).2 (by linarith)
  have hy := (Real.coe_toNNReal _ hk.1.le).symm
  --> hy : k.y = ↑k.y.toNNReal
  have zig := sharp (S := S) h N hy (fun _ => rfl) hk g0
  --> zig : Sharp S.w Scale.c S.A (1 / (1 - b)) (-k.below) (k.above (1 / (1 - b)))
  obtain ⟨s, p, hs, gap⟩ := N.even
  --> s : H → ℕ;  p : V → ℕ;  hs : Conserved w A s p;  gap : Contracts w (site c A) o p 205e-4
  refine zig.enclosed G.symm ⟨b0, b1⟩
    ((bounds (S := S) h N hy (fun _ => rfl) hk).rough N (fun _ => rfl) hs G gap (hy ▸ hb :) ?_) hs M G (neg_le_neg hk.2.2.1)
  --> ⊢ 1 - 1e-34 ≤ torus S.w 2000 23
  grw [← zig.le_torus G.symm 23 2000 (by omega), ← Real.add_one_le_exp, hk.2.2.1]
  --> ⊢ 1 - 1e-34 ≤ 2 * ↑23 * (↑2000 * (-1e-42 - 1e-90)) + 1
  norm_num

end Kagome

end

section -- Symmetry.Defs


/-! Invariant tensors of the rotation group. -/

namespace Kagome

noncomputable section

theorem sign_congr {R : Type} [Ring R] {m n : ℕ} (h : m % 2 = n % 2) : (-1 : R) ^ m = (-1) ^ n := by
  rw [neg_one_pow_eq_pow_mod_two, h, ← neg_one_pow_eq_pow_mod_two]

theorem sum_odd (n : ℕ) : ∑ c ∈ Finset.range n, (2 * c + 1) = n ^ 2 := by
  induction n with
  --> ⊢ ∑ c ∈ Finset.range 0, (2 * c + 1) = 0 ^ 2
  | zero => rfl
  --> ih : ∑ c ∈ Finset.range n, (2 * c + 1) = n ^ 2
  --> ⊢ ∑ c ∈ Finset.range (n + 1), (2 * c + 1) = (n + 1) ^ 2
  | succ n ih => rw [Finset.sum_range_succ, ih]; /-> ⊢ n ^ 2 + (2 * n + 1) = (n + 1) ^ 2 -/ ring

/-- The triangle inequalities. -/
abbrev Tri (a b c : ℕ) : Prop := a ≤ b + c ∧ b ≤ c + a ∧ c ≤ a + b

/-- Real 3j tensors `t a b c x y z` of integer spins `a b c`, with components `x < 2a + 1`,
`y < 2b + 1`, `z < 2c + 1`, and their 6j symbols `{a b c; d e f}`. -/
structure ThreeJ (t six : ℕ → ℕ → ℕ → ℕ → ℕ → ℕ → ℝ) : Prop where
  zero : ∀ a b c x y z, ¬Tri a b c → t a b c x y z = 0
  cyc : ∀ a b c x y z, t a b c x y z = t b c a y z x
  swap : ∀ a b c x y z, t a c b x z y = (-1) ^ (a + b + c) * t a b c x y z
  orth : ∀ a b c c' z z', z < 2 * c + 1 → z' < 2 * c' + 1 →
    ∑ x ∈ Finset.range (2 * a + 1), ∑ y ∈ Finset.range (2 * b + 1), t a b c x y z * t a b c' x y z'
      = if c = c' ∧ z = z' ∧ Tri a b c then 1 / (2 * (c : ℝ) + 1) else 0
  recouple : ∀ a b c d e f x y z, x < 2 * a + 1 → y < 2 * b + 1 → z < 2 * c + 1 →
    ∑ u ∈ Finset.range (2 * d + 1), ∑ v ∈ Finset.range (2 * e + 1), ∑ r ∈ Finset.range (2 * f + 1),
      t a e f x v r * t b f d y r u * t c d e z u v = six a b c d e f * t a b c x y z

/-- The spherical harmonics of degree below `N`. -/
abbrev Leg (N : ℕ) := Σ l : Fin N, Fin (2 * l + 1)

theorem Leg.ext_iff {N : ℕ} {a b : Leg N} : a = b ↔ a.1.val = b.1 ∧ a.2.val = b.2 := by
  refine ⟨fun e => e ▸ ⟨rfl, rfl⟩, ?_⟩
  --> ⊢ ↑a.fst = ↑b.fst ∧ ↑a.snd = ↑b.snd → a = b
  obtain ⟨⟨⟨l, _⟩, x, _⟩, ⟨l', _⟩, x', _⟩ := a, b
  --> l : ℕ;  isLt✝³ : l < N;  x : ℕ;  isLt✝² : x < 2 * ↑⟨l, isLt✝³⟩ + 1;  l' : ℕ;  isLt✝¹ : l' < N;  x' : ℕ
  --> isLt✝ : x' < 2 * ↑⟨l', isLt✝¹⟩ + 1
  --> ⊢ ↑⟨⟨l, isLt✝³⟩, ⟨x, isLt✝²⟩⟩.fst = ↑⟨⟨l', isLt✝¹⟩, ⟨x', isLt✝⟩⟩.fst ∧ ↑⟨⟨l, isLt✝³⟩, ⟨x, isLt✝²⟩⟩.snd = ↑⟨⟨l', isLt✝¹⟩, ⟨x', isLt✝⟩⟩.snd → ⟨⟨l, isLt✝³⟩, ⟨x, isLt✝²⟩⟩ = ⟨⟨l', isLt✝¹⟩, ⟨x', isLt✝⟩⟩
  rintro ⟨rfl : l = l', rfl : x = x'⟩
  --> isLt✝ : x < 2 * ↑⟨l, isLt✝¹⟩ + 1  ⊢ ⟨⟨l, isLt✝³⟩, ⟨x, isLt✝²⟩⟩ = ⟨⟨l, isLt✝¹⟩, ⟨x, isLt✝⟩⟩
  rfl

/-- The constant harmonic. -/
def Leg.zero (N : ℕ) [NeZero N] : Leg N := ⟨0, 0⟩

theorem Leg.eq_zero {N : ℕ} [NeZero N] (a : Leg N) : a = Leg.zero N ↔ a.1.val = 0 :=
  Leg.ext_iff.trans (and_iff_left_of_imp fun (_ : _ = 0) => show _ = 0 by omega)

theorem Leg.card (N : ℕ) : Fintype.card (Leg N) = N ^ 2 := by
  simp only [Fintype.card_sigma, Fintype.card_fin, ← sum_odd, Finset.sum_range]

/-- The parity of a harmonic. -/
def Leg.sign {N : ℕ} (a : Leg N) : ℝ := (-1) ^ a.1.val

/-- The invariant 3-tensor with reduced elements `wr`. -/
def wten (t : ℕ → ℕ → ℕ → ℕ → ℕ → ℕ → ℝ) (wr : ℕ → ℕ → ℕ → ℝ) (N : ℕ) (a b c : Leg N) : ℝ :=
  wr a.1 b.1 c.1 * t a.1 b.1 c.1 a.2 b.2 c.2

/-- Reduced elements that give an even, fully symmetric tensor. -/
structure Reduced (wr : ℕ → ℕ → ℕ → ℝ) : Prop where
  symm : Symm3 wr
  zero : ∀ a b c, ¬(Tri a b c ∧ (a + b + c) % 2 = 0) → wr a b c = 0

theorem Reduced.tri {wr} (hw : Reduced wr) (a b c : ℕ) (h : ¬Tri a b c) : wr a b c = 0 := hw.zero a b c (h ·.1)

end

end Kagome

end

section -- Wigner.Defs


/-! The real 3j tensor and the 6j symbol.

Spin `a` is the space of polynomials of degree at most `2a`. If `a`, `b` and `c` form a triangle, then their product
contains one invariant, `(v - w)^(b+c-a) (w - u)^(c+a-b) (u - v)^(a+b-c)`. Its coefficients are the 3j symbols. A
triangle of three invariants is invariant too, so it is a multiple of this one. That multiple is the 6j symbol. -/

namespace Kagome.Wigner

noncomputable section

open Finset
open scoped Nat

/-- `(met i j)⁻¹` is the coefficient of `x^i y^j` in `(y - x)^n / n!`, where `n = i + j`. -/
def met (i j : ℕ) : ℝ := (-1) ^ i * i ! * j !

/-- The coefficient of `u^i v^j w^k` in `(v - w)^p (w - u)^q (u - v)^r / (p! q! r!)`. -/
def coef (p q r i j k : ℕ) : ℝ :=
  ∑ u ∈ antidiagonal p, ∑ v ∈ antidiagonal q, ∑ w ∈ antidiagonal r,
    if v.1 + w.2 = i ∧ w.1 + u.2 = j ∧ u.1 + v.2 = k then (met u.1 u.2 * met v.1 v.2 * met w.1 w.2)⁻¹
    else 0

/-- Racah's triangle coefficient, which normalises the invariant. -/
def delta (a b c : ℕ) : ℝ :=
  if Tri a b c then √((b + c - a)! * (c + a - b)! * (a + b - c)! / (a + b + c + 1)!) else 0

/-- `1 / √((b + c - a)! (c + a - b)! (a + b - c)! (a + b + c + 1)!)`, or zero. -/
def nrm (a b c : ℕ) : ℝ := delta a b c / ((b + c - a)! * (c + a - b)! * (a + b - c)!)

/-- Wigner's basis of spin `a` consists of the `u^i / rt a i`. -/
def rt (a i : ℕ) : ℝ := √(i ! * (2 * a - i)!)

/-- Wigner's symbol `(a b c; i-a j-b k-c)`. -/
def wig (a b c i j k : ℕ) : ℝ :=
  delta a b c * (rt a i * rt b j * rt c k) * coef (b + c - a) (c + a - b) (a + b - c) i j k

/-- The invariant form of Wigner's basis is `(P f) x = (-1)^x f (2a - x)`. Its square root
`(1 + I)/2 + (1 - I)/2 P` on each leg turns Wigner's symbol into this real tensor. -/
def t3j (a b c x y z : ℕ) : ℝ :=
  ((-1) ^ x * wig a b c (2 * a - x) y z + (-1) ^ y * wig a b c x (2 * b - y) z
    + (-1) ^ z * wig a b c x y (2 * c - z) - wig a b c x y z) / 2

def term6j (a b c d e f n : ℕ) : ℝ :=
  (b + f - d + n).choose n * (b + f + d + 1).choose (f + d - b - n) * (e + c - d).choose (c + a - b - n)
    * met (b + c - a + n) (a + e - f + (f + d - b - n))

/-- Wigner's symbol `{a b c; d e f}`, as the single sum that `net_top` gives. -/
def s6j (a b c d e f : ℕ) : ℝ :=
  delta a b c * (a + b + c + 1)! / (b + c - a)! * (delta a e f / ((f + a - e)! * (a + e - f)!))
    * ((-1) ^ (b + f + d) * delta b f d) * nrm c d e
    * ∑ n ∈ range (min (f + d - b) (c + a - b) + 1), term6j a b c d e f n

end

end Kagome.Wigner

end

section -- Wigner.Invariants


/-! Invariants of `sl₂` in a product of three spaces of polynomials: uniqueness, existence, and the contraction of a
triangle.

We describe a polynomial by its derivatives `f i` at 0. In degree `a`, which is twice the spin, `sl₂` acts by `d/du` and
`a u - u² d/du`, which give `f (i + 1)` and `i (a + 1 - i) f (i - 1)`. The invariant form is
`∑ (-1)^i f i g (a - i)`. -/

namespace Kagome.Wigner

noncomputable section

open Finset
open scoped Nat

/-! ### Sums over antidiagonals -/

section Sums

variable {R : Type} [CommRing R]

theorem anti_congr {n : ℕ} {f g : ℕ × ℕ → R} (h : ∀ i j, i + j = n → f (i, j) = g (i, j)) :
    ∑ w ∈ antidiagonal n, f w = ∑ w ∈ antidiagonal n, g w :=
  sum_congr rfl fun w hw => h w.1 w.2 (mem_antidiagonal.1 hw)

theorem anti_zero {n : ℕ} {f : ℕ × ℕ → R} (h : ∀ i j, i + j = n → f (i, j) = 0) :
    ∑ w ∈ antidiagonal n, f w = 0 :=
  sum_eq_zero fun w hw => h w.1 w.2 (mem_antidiagonal.1 hw)

theorem anti_flip {n : ℕ} {f g : ℕ × ℕ → R} (h : ∀ i j, i + j = n → f (j, i) = g (i, j)) :
    ∑ w ∈ antidiagonal n, f w = ∑ w ∈ antidiagonal n, g w :=
  Nat.sum_antidiagonal_swap.symm.trans (anti_congr h)

theorem anti_single {n : ℕ} {f : ℕ × ℕ → R} (a b : ℕ) (e : a + b = n)
    (h : ∀ i j, i + j = n → i ≠ a → f (i, j) = 0) : ∑ w ∈ antidiagonal n, f w = f (a, b) := by
  refine sum_eq_single_of_mem _ (mem_antidiagonal.2 e) fun w hw hne => ?_
  --> w : ℕ × ℕ;  hw : w ∈ HasAntidiagonal.antidiagonal n;  hne : w ≠ (a, b)  ⊢ f w = 0
  have hw := mem_antidiagonal.1 hw
  --> hw : w.1 + w.2 = n
  exact h w.1 w.2 hw fun e1 => hne (Prod.ext e1 (by dsimp only; /-> e1 : w.1 = a  ⊢ w.2 = b -/ omega))

theorem anti_shift {p q : ℕ} {f : ℕ × ℕ → R} (h : ∀ i j, j < q → f (i, j) = 0) :
    ∑ w ∈ antidiagonal (p + q), f w = ∑ s ∈ antidiagonal p, f (s.1, q + s.2) := by
  induction q generalizing f with
  --> h : ∀ (i j : ℕ), j < 0 → f (i, j) = 0
  --> ⊢ ∑ w ∈ HasAntidiagonal.antidiagonal (p + 0), f w = ∑ s ∈ HasAntidiagonal.antidiagonal p, f (s.1, 0 + s.2)
  | zero => simp
  | succ q ih =>
    --> ih : ∀ {f : ℕ × ℕ → R}, (∀ (i j : ℕ), j < q → f (i, j) = 0) → ∑ w ∈ HasAntidiagonal.antidiagonal (p + q), f w = ∑ s ∈ HasAntidiagonal.antidiagonal p, f (s.1, q + s.2)
    --> h : ∀ (i j : ℕ), j < q + 1 → f (i, j) = 0
    --> ⊢ ∑ w ∈ HasAntidiagonal.antidiagonal (p + (q + 1)), f w = ∑ s ∈ HasAntidiagonal.antidiagonal p, f (s.1, q + 1 + s.2)
    rw [← add_assoc, Nat.sum_antidiagonal_succ', h _ _ q.succ_pos, zero_add,
      ih (f := fun w => f (w.1, w.2 + 1)) fun i j hj => h _ _ (Nat.succ_lt_succ hj)]
    --> ⊢ ∑ s ∈ HasAntidiagonal.antidiagonal p, f ((s.1, q + s.2).1, (s.1, q + s.2).2 + 1) = …
    simp only [add_right_comm q 1]

/-- Summation by parts: each term of `f` cancels a neighbouring term of `g`. -/
theorem anti_cancel {n : ℕ} {f g : ℕ × ℕ → R} (hf : f (n, 0) = 0) (hg : g (0, n) = 0)
    (h : ∀ i j, i + j + 1 = n → f (i, j + 1) + g (i + 1, j) = 0) :
    ∑ w ∈ antidiagonal n, (f w + g w) = 0 := by
  obtain _ | n := n
  --> hf : f (0, 0) = 0;  hg : g (0, 0) = 0
  --> h : ∀ (i j : ℕ), i + j + 1 = 0 → f (i, j + 1) + g (i + 1, j) = 0
  --> ⊢ ∑ w ∈ HasAntidiagonal.antidiagonal 0, (f w + g w) = 0
  · rw [Nat.antidiagonal_zero, sum_singleton, hf, hg, add_zero]
  --> hf : f (n + 1, 0) = 0;  hg : g (0, n + 1) = 0
  --> h : ∀ (i j : ℕ), i + j + 1 = n + 1 → f (i, j + 1) + g (i + 1, j) = 0
  --> ⊢ ∑ w ∈ HasAntidiagonal.antidiagonal (n + 1), (f w + g w) = 0
  rw [sum_add_distrib, Nat.sum_antidiagonal_succ', Nat.sum_antidiagonal_succ, hf, hg, zero_add,
    zero_add, ← sum_add_distrib]
  --> ⊢ ∑ x ∈ HasAntidiagonal.antidiagonal n, (f (x.1, x.2 + 1) + g (x.1 + 1, x.2)) = 0
  exact anti_zero fun i j e => h i j (by omega)

theorem anti_cancel' {n : ℕ} {f g : ℕ × ℕ → R} (hf : f (n, 0) = 0) (hg : g (0, n) = 0)
    (h : ∀ i j, i + j + 1 = n → f (i, j + 1) + g (i + 1, j) = 0) :
    ∑ w ∈ antidiagonal n, (g w + f w) = 0 := by
  simpa only [add_comm] using anti_cancel hf hg h

theorem anti_assoc (p : ℕ) (f : ℕ → ℕ → ℕ → R) :
    ∑ s ∈ antidiagonal p, ∑ m ∈ antidiagonal s.1, f m.1 m.2 s.2
      = ∑ s ∈ antidiagonal p, ∑ m ∈ antidiagonal s.2, f s.1 m.1 m.2 := by
  rw [sum_sigma', sum_sigma']
  --> ⊢ ∑ x ∈ (HasAntidiagonal.antidiagonal p).sigma fun s => HasAntidiagonal.antidiagonal s.1, f x.snd.1 x.snd.2 x.fst.2 = ∑ x ∈ (HasAntidiagonal.antidiagonal p).sigma fun s => HasAntidiagonal.antidiagonal s.2, f x.fst.1 x.snd.1 x.snd.2
  apply sum_nbij' (fun x => ⟨(x.2.1, x.2.2 + x.1.2), (x.2.2, x.1.2)⟩)
    (fun x => ⟨(x.1.1 + x.2.1, x.2.2), (x.1.1, x.2.1)⟩) <;>
    rintro ⟨⟨i, j⟩, k, l⟩ <;> simp <;> omega

/-- The coefficients of `(1 - X)^-(p+1) (1 - X)^-(q+1)`. -/
theorem vandermonde_upper (p q n : ℕ) :
    ∑ m ∈ antidiagonal n, ((p + m.1).choose m.1 * (q + m.2).choose m.2 : R)
      = (p + q + 1 + n).choose n := by
  have h := congrArg (PowerSeries.coeff n) (pow_add (PowerSeries.mk (1 : ℕ → R)) (p + 1) (q + 1))
  --> h : (PowerSeries.coeff n) (PowerSeries.mk 1 ^ (p + 1 + (q + 1))) = (PowerSeries.coeff n) (PowerSeries.mk 1 ^ (p + 1) * PowerSeries.mk 1 ^ (q + 1))
  rw [show p + 1 + (q + 1) = p + q + 1 + 1 by omega] at h
  --> h : (PowerSeries.coeff n) (PowerSeries.mk 1 ^ (p + q + 1 + 1)) = …
  simp only [PowerSeries.mk_one_pow_eq_mk_choose_add, PowerSeries.coeff_mul, PowerSeries.coeff_mk] at h
  --> h : ↑((p + q + 1 + n).choose (p + q + 1)) = ∑ x ∈ HasAntidiagonal.antidiagonal n, ↑((p + x.1).choose p) * ↑((q + x.2).choose q)
  rw [← Nat.choose_symm_add, h]
  --> ⊢ … = ∑ x ∈ HasAntidiagonal.antidiagonal n, ↑((p + x.1).choose p) * ↑((q + x.2).choose q)
  exact sum_congr rfl fun m _ => by rw [@Nat.choose_symm_add p, @Nat.choose_symm_add q]

/-! ### Triangles -/

/-- The contraction of a triangle with the vertices `A B C`. The opposite sides have the degrees `p q r`, and carry the
bilinear form `g`. -/
def tr3 (g : ℕ → ℕ → R) (p q r : ℕ) (A B C : ℕ → ℕ → R) : R :=
  ∑ u ∈ antidiagonal p, ∑ v ∈ antidiagonal q, ∑ w ∈ antidiagonal r,
    g u.1 u.2 * g v.1 v.2 * g w.1 w.2 * (A v.1 w.2 * B w.1 u.2 * C u.1 v.2)

theorem tr3_cyc (g : ℕ → ℕ → R) (p q r : ℕ) (A B C : ℕ → ℕ → R) :
    tr3 g p q r A B C = tr3 g q r p B C A :=
  sum_comm.trans <| sum_congr rfl fun _ _ => sum_comm.trans <|
    sum_congr rfl fun _ _ => sum_congr rfl fun _ _ => by ring

end Sums

section Leibniz

variable {g A B C A' B' C' : ℕ → ℕ → ℝ} {p q r : ℕ}

theorem tr3_ne_zero (h : tr3 g p q r A B C ≠ 0) : ∃ u u' v v' w w', u + u' = p ∧ v + v' = q ∧
    w + w' = r ∧ A v w' ≠ 0 ∧ B w u' ≠ 0 ∧ C u v' ≠ 0 := by
  contrapose! h
  --> h : ∀ (u u' v v' w w' : ℕ), u + u' = p → v + v' = q → w + w' = r → A v w' ≠ 0 → B w u' ≠ 0 → C u v' = 0
  --> ⊢ tr3 g p q r A B C = 0
  refine anti_zero fun u u' hu => anti_zero fun v v' hv => anti_zero fun w w' hw => ?_
  --> u u' : ℕ;  hu : u + u' = p;  v v' : ℕ;  hv : v + v' = q;  w w' : ℕ;  hw : w + w' = r
  --> ⊢ g (u, u').1 (u, u').2 * g (v, v').1 (v, v').2 * g (w, w').1 (w, w').2 * (A (v, v').1 (w, w').2 * B (w, w').1 (u, u').2 * C (u, u').1 (v, v').2) = 0
  have := h u u' v v' w w' hu hv hw
  --> this : A v w' ≠ 0 → B w u' ≠ 0 → C u v' = 0
  simp only [mul_eq_zero]
  --> ⊢ ((g u u' = 0 ∨ g v v' = 0) ∨ g w w' = 0) ∨ (A v w' = 0 ∨ B w u' = 0) ∨ C u v' = 0
  tauto

/-- A triangle with only one nonzero term. -/
theorem tr3_single (a a' b b' c c' : ℕ) (hp : a + a' = p) (hq : b + b' = q) (hr : c + c' = r)
    (h : ∀ u u' v v' w w', u + u' = p → v + v' = q → w + w' = r →
      A v w' ≠ 0 → B w u' ≠ 0 → C u v' ≠ 0 → u = a ∧ v = b ∧ w = c) :
    tr3 g p q r A B C = g a a' * g b b' * g c c' * (A b c' * B c a' * C a b') := by
  have z {u u' v v' w w' : ℕ} (hu : u + u' = p) (hv : v + v' = q) (hw : w + w' = r)
      (hne : ¬(u = a ∧ v = b ∧ w = c)) : g u u' * g v v' * g w w' * (A v w' * B w u' * C u v') = 0 := by
    have := mt (and_imp.2 (and_imp.2 (h u u' v v' w w' hu hv hw))) hne
    --> this : ¬((A v w' ≠ 0 ∧ B w u' ≠ 0) ∧ C u v' ≠ 0)
    rw [← mul_ne_zero_iff, ← mul_ne_zero_iff, not_not] at this
    --> this : A v w' * B w u' * C u v' = 0
    rw [this, mul_zero]
  refine (anti_single a a' hp fun u u' hu e => anti_zero fun v v' hv => anti_zero fun w w' hw =>
    z hu hv hw (by omega)).trans ?_
  --> ⊢ ∑ v ∈ HasAntidiagonal.antidiagonal q, ∑ w ∈ HasAntidiagonal.antidiagonal r, g (a, a').1 (a, a').2 * g v.1 v.2 * g w.1 w.2 * (A v.1 w.2 * B w.1 (a, a').2 * C (a, a').1 v.2) = …
  refine (anti_single b b' hq fun v v' hv e => anti_zero fun w w' hw =>
    z hp hv hw (by omega)).trans ?_
  --> ⊢ ∑ w ∈ HasAntidiagonal.antidiagonal r, g (a, a').1 (a, a').2 * g (b, b').1 (b, b').2 * g w.1 w.2 * (A (b, b').1 w.2 * B w.1 (a, a').2 * C (a, a').1 (b, b').2) = …
  exact anti_single c c' hr fun w w' hw e => z hp hq hw (by omega)

/-- `⟨D f, h⟩ + ⟨f, D h⟩ = 0`, for the form `g` in degree `n`. -/
def Skew (g : ℕ → ℕ → ℝ) (D : ℕ → (ℕ → ℝ) → ℕ → ℝ) (n : ℕ) (f h : ℕ → ℝ) : Prop :=
  ∑ w ∈ antidiagonal n, (g w.1 w.2 * D n f w.2 * h w.1 + g w.1 w.2 * f w.2 * D n h w.1) = 0

/-- A skew operator moves from one end of a side to the other. -/
theorem tr3_move {D : ℕ → (ℕ → ℝ) → ℕ → ℝ} (h : ∀ i j, Skew g D r (A i) (B · j)) (p q : ℕ)
    (C : ℕ → ℕ → ℝ) :
    tr3 g p q r (fun j k => D r (A j) k) B C + tr3 g q r p (fun j k => D r (B · k) j) C A = 0 := by
  rw [← tr3_cyc g p q r A]
  --> ⊢ tr3 g p q r (fun j k => D r (A j) k) B C + tr3 g p q r A (fun j k => D r (fun x => B x k) j) C = 0
  simp only [tr3, ← sum_add_distrib]
  --> ⊢ ∑ x ∈ HasAntidiagonal.antidiagonal p, ∑ x_1 ∈ HasAntidiagonal.antidiagonal q, ∑ x_2 ∈ HasAntidiagonal.antidiagonal r, (g x.1 x.2 * g x_1.1 x_1.2 * g x_2.1 x_2.2 * (D r (A x_1.1) x_2.2 * B x_2.1 x.2 * C x.1 x_1.2) + g x.1 x.2 * g x_1.1 x_1.2 * g x_2.1 x_2.2 * (A x_1.1 x_2.2 * D r (fun x_3 => B x_3 x.2) x_2.1 * C x.1 x_1.2)) = 0
  refine sum_eq_zero fun u _ => sum_eq_zero fun v _ => ?_
  --> u : ℕ × ℕ;  x✝¹ : u ∈ HasAntidiagonal.antidiagonal p;  v : ℕ × ℕ
  --> x✝ : v ∈ HasAntidiagonal.antidiagonal q
  --> ⊢ ∑ x ∈ HasAntidiagonal.antidiagonal r, (g u.1 u.2 * g v.1 v.2 * g x.1 x.2 * (D r (A v.1) x.2 * B x.1 u.2 * C u.1 v.2) + g u.1 u.2 * g v.1 v.2 * g x.1 x.2 * (A v.1 x.2 * D r (fun x => B x u.2) x.1 * C u.1 v.2)) = 0
  rw [← mul_zero (g u.1 u.2 * g v.1 v.2 * C u.1 v.2), ← h v.1 u.2, mul_sum]
  --> ⊢ … = ∑ i ∈ HasAntidiagonal.antidiagonal r, g u.1 u.2 * g v.1 v.2 * C u.1 v.2 * (g i.1 i.2 * D r (A v.1) i.2 * (fun x => B x u.2) i.1 + g i.1 i.2 * A v.1 i.2 * D r (fun x => B x u.2) i.1)
  exact sum_congr rfl fun _ _ => by ring

/-- Suppose that at each vertex, acting on the outer leg is the same as applying `D` to the two inner legs. Then the
actions on the three outer legs cancel. -/
theorem tr3_leibniz (D : ℕ → (ℕ → ℝ) → ℕ → ℝ) (s : ℝ) {x y z : ℝ}
    (hA : ∀ j k, x * A' j k = s * (D q (A · k) j + D r (A j) k))
    (hB : ∀ j k, y * B' j k = s * (D r (B · k) j + D p (B j) k))
    (hC : ∀ j k, z * C' j k = s * (D p (C · k) j + D q (C j) k))
    (h1 : ∀ i j, Skew g D r (A i) (B · j)) (h2 : ∀ i j, Skew g D p (B i) (C · j))
    (h3 : ∀ i j, Skew g D q (C i) (A · j)) :
    x * tr3 g p q r A' B C + y * tr3 g p q r A B' C + z * tr3 g p q r A B C' = 0 := by
  have lin {x : ℝ} {A' A1 A2 : ℕ → ℕ → ℝ} (h : ∀ j k, x * A' j k = s * (A1 j k + A2 j k))
      (p q r : ℕ) (B C : ℕ → ℕ → ℝ) :
      x * tr3 g p q r A' B C = s * (tr3 g p q r A1 B C + tr3 g p q r A2 B C) := by
    simp only [tr3, ← sum_add_distrib, mul_sum]
    refine sum_congr rfl fun u _ => sum_congr rfl fun v _ => sum_congr rfl fun w _ => ?_
    --> hA : ∀ (j k : ℕ), x✝³ * A'✝ j k = s * (D q✝ (fun x => A x k) j + D r✝ (A j) k);  u : ℕ × ℕ
    --> x✝² : u ∈ HasAntidiagonal.antidiagonal p;  v : ℕ × ℕ;  x✝¹ : v ∈ HasAntidiagonal.antidiagonal q
    --> w : ℕ × ℕ;  x✝ : w ∈ HasAntidiagonal.antidiagonal r
    --> ⊢ x * (g u.1 u.2 * g v.1 v.2 * g w.1 w.2 * (A' v.1 w.2 * B w.1 u.2 * C u.1 v.2)) = s * (g u.1 u.2 * g v.1 v.2 * g w.1 w.2 * (A1 v.1 w.2 * B w.1 u.2 * C u.1 v.2) + g u.1 u.2 * g v.1 v.2 * g w.1 w.2 * (A2 v.1 w.2 * B w.1 u.2 * C u.1 v.2))
    linear_combination g u.1 u.2 * g v.1 v.2 * g w.1 w.2 * B w.1 u.2 * C u.1 v.2 * h v.1 w.2
  rw [tr3_cyc g p q r A B', ← tr3_cyc g r p q C', lin hA, lin hB, lin hC]
  --> ⊢ s * (tr3 g p q r (fun j k => D q (fun x => A x k) j) B C + tr3 g p q r (fun j => D r (A j)) B C) + s * (tr3 g q r p (fun j k => D r (fun x => B x k) j) C A + tr3 g q r p (fun j => D p (B j)) C A) + s * (tr3 g r p q (fun j k => D p (fun x => C x k) j) A B + tr3 g r p q (fun j => D q (C j)) A B) = 0
  linear_combination s * (tr3_move h1 p q C + tr3_move h2 q r A + tr3_move h3 r p B)

end Leibniz

/-! ### Invariant tensors -/

/-- `F` is an invariant polynomial of degrees `a b c`. It has weight zero, and both lowering and raising give zero. -/
structure IsInv (a b c : ℕ) (F : ℕ → ℕ → ℕ → ℝ) : Prop where
  supp : ∀ {i j k}, F i j k ≠ 0 → i ≤ a ∧ j ≤ b ∧ k ≤ c ∧ 2 * (i + j + k) = a + b + c
  low : ∀ i j k, F (i + 1) j k + F i (j + 1) k + F i j (k + 1) = 0
  high : ∀ i j k : ℕ, i * (a + 1 - i) * F (i - 1) j k + j * (b + 1 - j) * F i (j - 1) k
    + k * (c + 1 - k) * F i j (k - 1) = 0

namespace IsInv

variable {a b c : ℕ} {F G : ℕ → ℕ → ℕ → ℝ}

theorem zero (h : IsInv a b c F) {i j k : ℕ}
    (e : ¬(i ≤ a ∧ j ≤ b ∧ k ≤ c ∧ 2 * (i + j + k) = a + b + c)) : F i j k = 0 :=
  not_not.1 (mt h.supp e)

theorem cyc (h : IsInv a b c F) : IsInv b c a fun j k i => F i j k :=
  ⟨fun e => by have := h.supp e; omega, fun j k i => by linear_combination h.low i j k,
    fun j k i => by linear_combination h.high i j k⟩

theorem smul (h : IsInv a b c F) (s : ℝ) : IsInv a b c fun i j k => s * F i j k :=
  ⟨fun e => h.supp (right_ne_zero_of_mul e), fun i j k => by linear_combination s * h.low i j k,
    fun i j k => by linear_combination s * h.high i j k⟩

theorem sub (h : IsInv a b c F) (h' : IsInv a b c G) : IsInv a b c fun i j k => F i j k - G i j k :=
  ⟨fun e => by_contra fun n => e (by rw [h.zero n, h'.zero n, sub_self]),
    fun i j k => by linear_combination h.low i j k - h'.low i j k,
    fun i j k => by linear_combination h.high i j k - h'.high i j k⟩

/-- Multiplicity one: an invariant is determined by its component `F a 0 k`. -/
theorem eq_zero (h : IsInv a b c F) (e : ∀ k, a + 2 * k = b + c → F a 0 k = 0) (i j k : ℕ) :
    F i j k = 0 := by
  by_cases hi : a < i
  --> hi : a < i
  · exact h.zero (by omega)
  --> hi : ¬a < i
  obtain ⟨n, hn⟩ := Nat.exists_eq_add_of_le (not_lt.1 hi)
  --> n : ℕ;  hn : a = i + n
  induction n generalizing i j k with
  | zero =>
    --> hn : a = i + 0
    obtain rfl : a = i := hn
    --> ⊢ F a j k = 0
    induction j generalizing k with
    --> ⊢ F a 0 k = 0
    | zero => exact by_contra fun n => n (e k (by have := h.supp n; /-> n : ¬F a 0 k = 0;  this : a ≤ a ∧ 0 ≤ b ∧ k ≤ c ∧ 2 * (a + 0 + k) = a + b + c  ⊢ a + 2 * k = b + c -/ omega))
    --> ih : ∀ (k : ℕ), F a j k = 0  ⊢ F a (j + 1) k = 0
    | succ j ih => linear_combination h.low a j k - ih (k + 1) - @zero _ _ _ _ h (a + 1) j k (by omega)
  | succ n ih =>
    --> ih : ∀ (i j k : ℕ), ¬a < i → a = i + n → F i j k = 0;  hn : a = i + (n + 1)
    have h1 := h.high (i + 1) j k
    --> h1 : ↑(i + 1) * (↑a + 1 - ↑(i + 1)) * F (i + 1 - 1) j k + ↑j * (↑b + 1 - ↑j) * F (i + 1) (j - 1) k + ↑k * (↑c + 1 - ↑k) * F (i + 1) j (k - 1) = 0
    simp only [ih (i + 1) _ _ (by omega) (by omega), mul_zero, add_zero, Nat.add_sub_cancel] at h1
    --> h1 : ↑(i + 1) * (↑a + 1 - ↑(i + 1)) * F i j k = 0
    refine eq_zero_of_ne_zero_of_mul_left_eq_zero (x := ((i + 1) * (n + 1) : ℝ)) (by positivity) ?_
    --> ⊢ (↑i + 1) * (↑n + 1) * F i j k = 0
    rw [← h1, hn]; push_cast; /-> ⊢ (↑i + 1) * (↑n + 1) * F i j k = (↑i + 1) * (↑i + (↑n + 1) + 1 - (↑i + 1)) * F i j k -/ ring

theorem eq_zero_of_not_tri (h : IsInv a b c F) (e : ¬Tri a b c) (i j k : ℕ) : F i j k = 0 := by
  obtain e | e | e : b + c < a ∨ c + a < b ∨ a + b < c := by unfold Tri at e; /-> e : ¬(a ≤ b + c ∧ b ≤ c + a ∧ c ≤ a + b) -/ omega
  · exact h.eq_zero (by omega) i j k
  · exact h.cyc.eq_zero (by omega) j k i
  · exact h.cyc.cyc.eq_zero (by omega) k i j

/-- On an invariant, `(-d/dv)^j = (d/du + d/dw)^j`. -/
theorem rodrigues (h : IsInv a b c F) (i j k : ℕ) :
    (-1) ^ j * F i j k = ∑ s ∈ antidiagonal j, j.choose s.1 * F (i + s.1) 0 (k + s.2) := by
  induction j generalizing i k with
  --> ⊢ (-1) ^ 0 * F i 0 k = ∑ s ∈ HasAntidiagonal.antidiagonal 0, ↑(Nat.choose 0 s.1) * F (i + s.1) 0 (k + s.2)
  | zero => simp
  | succ j ih =>
    --> ih : ∀ (i k : ℕ), (-1) ^ j * F i j k = ∑ s ∈ HasAntidiagonal.antidiagonal j, ↑(j.choose s.1) * F (i + s.1) 0 (k + s.2)
    --> ⊢ (-1) ^ (j + 1) * F i (j + 1) k = ∑ s ∈ HasAntidiagonal.antidiagonal (j + 1), ↑((j + 1).choose s.1) * F (i + s.1) 0 (k + s.2)
    calc _ = (-1) ^ j * F i j (k + 1) + (-1) ^ j * F (i + 1) j k := by
          linear_combination -(-1) ^ j * h.low i j k
      _ = _ := by
        rw [sum_antidiagonal_choose_succ_mul fun m n => F (i + m) 0 (k + n), ih, ih,
          ← sum_add_distrib, ← sum_add_distrib]
        --> ⊢ ∑ x ∈ HasAntidiagonal.antidiagonal j, (↑(j.choose x.1) * F (i + x.1) 0 (k + 1 + x.2) + ↑(j.choose x.1) * F (i + 1 + x.1) 0 (k + x.2)) = ∑ x ∈ HasAntidiagonal.antidiagonal j, (↑(j.choose x.1) * F (i + x.1) 0 (k + (x.2 + 1)) + ↑(j.choose x.2) * F (i + (x.1 + 1)) 0 (k + x.2))
        refine anti_congr fun m n e => ?_
        --> m n : ℕ;  e : m + n = j
        --> ⊢ ↑(j.choose (m, n).1) * F (i + (m, n).1) 0 (k + 1 + (m, n).2) + ↑(j.choose (m, n).1) * F (i + 1 + (m, n).1) 0 (k + (m, n).2) = ↑(j.choose (m, n).1) * F (i + (m, n).1) 0 (k + ((m, n).2 + 1)) + ↑(j.choose (m, n).2) * F (i + ((m, n).1 + 1)) 0 (k + (m, n).2)
        simp only [Nat.choose_symm_of_eq_add e.symm, add_assoc, add_comm 1]

/-- The sum in `net_top`, in terms of the components `F _ 0 _`. Vandermonde's identity evaluates the inner sum. -/
theorem hahn (h : IsInv a b c F) (p q r i k : ℕ) :
    ∑ s ∈ antidiagonal p, (r + s.1).choose s.1 * (q + s.2).choose s.2 * ((-1) ^ s.1 * F i s.1 (k + s.2))
      = ∑ s ∈ antidiagonal p, (r + s.1).choose s.1 * (p + q + r + 1).choose s.2
        * F (i + s.1) 0 (k + s.2) := by
  refine Eq.trans (anti_congr fun s t _ => ?_) ((anti_assoc p fun n m t => (r + n).choose n
    * ((r + n + m).choose m * (q + t).choose t) * F (i + n) 0 (k + (m + t))).trans
    (anti_congr fun n s e => ?_))
  --> s t : ℕ;  x✝ : s + t = p
  --> ⊢ ↑((r + (s, t).1).choose (s, t).1) * ↑((q + (s, t).2).choose (s, t).2) * ((-1) ^ (s, t).1 * F i (s, t).1 (k + (s, t).2)) = ∑ m ∈ HasAntidiagonal.antidiagonal (s, t).1, ↑((r + m.1).choose m.1) * (↑((r + m.1 + m.2).choose m.2) * ↑((q + (s, t).2).choose (s, t).2)) * F (i + m.1) 0 (k + (m.2 + (s, t).2))
  · rw [h.rodrigues, mul_sum]
    --> ⊢ ∑ i_1 ∈ …, ↑((r + (s, t).1).choose (s, t).1) * ↑((q + (s, t).2).choose (s, t).2) * (↑((s, t).1.choose i_1.1) * F (i + i_1.1) 0 (k + (s, t).2 + i_1.2)) = ∑ m ∈ HasAntidiagonal.antidiagonal (s, t).1, …
    refine anti_congr fun n m e => ?_
    --> n m : ℕ;  e : n + m = (s, t).1
    --> ⊢ … * (↑((s, t).1.choose (n, m).1) * F (i + (n, m).1) 0 (k + (s, t).2 + (n, m).2)) = ↑((r + (n, m).1).choose (n, m).1) * (↑((r + (n, m).1 + (n, m).2).choose (n, m).2) * ↑((q + (s, t).2).choose (s, t).2)) * F (i + (n, m).1) 0 (k + ((n, m).2 + (s, t).2))
    obtain rfl : n + m = s := e
    --> ⊢ ↑((r + (n + m, t).1).choose (n + m, t).1) * ↑((q + (n + m, t).2).choose (n + m, t).2) * (↑((n + m, t).1.choose (n, m).1) * F (i + (n, m).1) 0 (k + (n + m, t).2 + (n, m).2)) = ↑((r + (n, m).1).choose (n, m).1) * (… * ↑((q + (n + m, t).2).choose (n + m, t).2)) * F (i + (n, m).1) 0 (k + ((n, m).2 + (n + m, t).2))
    dsimp only
    --> ⊢ ↑((r + (n + m)).choose (n + m)) * ↑((q + t).choose t) * (↑((n + m).choose n) * F (i + n) 0 (k + t + m)) = ↑((r + n).choose n) * (↑((r + n + m).choose m) * ↑((q + t).choose t)) * F (i + n) 0 (k + (m + t))
    rw [← @Nat.choose_symm_add r, ← @Nat.choose_symm_add r, ← @Nat.choose_symm_add (r + n),
      show k + t + m = k + (m + t) by omega]
    --> ⊢ ↑((r + (n + m)).choose r) * ↑((q + t).choose t) * (↑((n + m).choose n) * F (i + n) 0 (k + (m + t))) = ↑((r + n).choose r) * (↑((r + n + m).choose (r + n)) * ↑((q + t).choose t)) * F (i + n) 0 (k + (m + t))
    simp only [Nat.cast_add_choose]
    --> ⊢ ↑(r + (n + m))! / (↑r ! * ↑(n + m)!) * ↑((q + t).choose t) * (↑(n + m)! / (↑n ! * ↑m !) * F (i + n) 0 (k + (m + t))) = ↑(r + n)! / (↑r ! * ↑n !) * (↑(r + n + m)! / (↑(r + n)! * ↑m !) * ↑((q + t).choose t)) * F (i + n) 0 (k + (m + t))
    rw [add_assoc r]
    --> ⊢ … = ↑(r + n)! / (↑r ! * ↑n !) * (↑(r + (n + m))! / (↑(r + n)! * ↑m !) * ↑((q + t).choose t)) * F (i + n) 0 (k + (m + t))
    field_simp
  --> n s : ℕ;  e : n + s = p
  --> ⊢ ∑ m ∈ HasAntidiagonal.antidiagonal (n, s).2, ↑((r + (n, s).1).choose (n, s).1) * (↑((r + (n, s).1 + m.1).choose m.1) * ↑((q + m.2).choose m.2)) * F (i + (n, s).1) 0 (k + (m.1 + m.2)) = ↑((r + (n, s).1).choose (n, s).1) * ↑((p + q + r + 1).choose (n, s).2) * F (i + (n, s).1) 0 (k + (n, s).2)
  · dsimp only
    --> ⊢ ∑ m ∈ HasAntidiagonal.antidiagonal s, ↑((r + n).choose n) * (↑((r + n + m.1).choose m.1) * ↑((q + m.2).choose m.2)) * F (i + n) 0 (k + (m.1 + m.2)) = ↑((r + n).choose n) * ↑((p + q + r + 1).choose s) * F (i + n) 0 (k + s)
    rw [show p + q + r + 1 = r + n + q + 1 + s by omega, ← vandermonde_upper, mul_sum, sum_mul]
    --> ⊢ … = ∑ i_1 ∈ HasAntidiagonal.antidiagonal s, ↑((r + n).choose n) * (↑((r + n + i_1.1).choose i_1.1) * ↑((q + i_1.2).choose i_1.2)) * F (i + n) 0 (k + s)
    exact anti_congr fun m t e => by rw [e]

end IsInv

/-- A triangle of three tensors, with the invariant form on each side. -/
def net (d e f : ℕ) (A B C : ℕ → ℕ → ℕ → ℝ) (x y z : ℕ) : ℝ :=
  tr3 (fun i _ => (-1) ^ i) d e f (A x) (B y) (C z)

/-- A triangle of invariants is invariant. -/
theorem isInv_net {a b c d e f : ℕ} {A B C : ℕ → ℕ → ℕ → ℝ} (hA : IsInv a e f A) (hB : IsInv b f d B)
    (hC : IsInv c d e C) : IsInv a b c (net d e f A B C) where
  supp h := by
    --> ⊢ i✝ ≤ a ∧ j✝ ≤ b ∧ k✝ ≤ c ∧ 2 * (i✝ + j✝ + k✝) = a + b + c
    obtain ⟨u, u', v, v', w, w', hu, hv, hw, h1, h2, h3⟩ := tr3_ne_zero h
    --> u u' v v' w w' : ℕ;  hu : u + u' = d;  hv : v + v' = e;  hw : w + w' = f;  h1 : A i✝ v w' ≠ 0
    --> h2 : B j✝ w u' ≠ 0;  h3 : C k✝ u v' ≠ 0
    have := hA.supp h1
    --> this : i✝ ≤ a ∧ v ≤ e ∧ w' ≤ f ∧ 2 * (i✝ + v + w') = a + e + f
    have := hB.supp h2
    --> this : j✝ ≤ b ∧ w ≤ f ∧ u' ≤ d ∧ 2 * (j✝ + w + u') = b + f + d
    have := hC.supp h3
    --> this : k✝ ≤ c ∧ u ≤ d ∧ v' ≤ e ∧ 2 * (k✝ + u + v') = c + d + e
    omega
  low x y z := by
    --> ⊢ net d e f A B C (x + 1) y z + net d e f A B C x (y + 1) z + net d e f A B C x y (z + 1) = 0
    have sk {a b d e f : ℕ} {A B : ℕ → ℕ → ℕ → ℝ} (hA : IsInv a e f A) (hB : IsInv b f d B)
        (x y i j : ℕ) : Skew (fun i _ => (-1) ^ i) (fun _ h i => h (i + 1)) f (A x i) (B y · j) :=
      anti_cancel' (by dsimp only; rw [hB.zero (by omega)]; /-> hA✝ : IsInv a✝ e✝ f✝ A✝;  hB✝ : IsInv b✝ f✝ d✝ B✝;  hC : IsInv c d✝ e✝ C;  i j : ℕ  ⊢ (-1) ^ f * A x i 0 * 0 = 0 -/ ring)
        (by dsimp only; rw [hA.zero (by omega)]; ring) fun i j _ => by ring
    --> sk : ∀ {a b d e f : ℕ} {A B : ℕ → ℕ → ℕ → ℝ}, IsInv a e f A → IsInv b f d B → ∀ (x y i j : ℕ), Skew (fun i x => (-1) ^ i) (fun x h i => h (i + 1)) f (A x i) fun x => B y x j
    simpa only [one_mul, net] using tr3_leibniz _ (-1) (x := 1) (y := 1) (z := 1) (A' := A (x + 1))
      (B' := B (y + 1)) (C' := C (z + 1)) (fun j k => by linear_combination hA.low x j k)
      (fun j k => by linear_combination hB.low y j k) (fun j k => by linear_combination hC.low z j k)
      (sk hA hB x y) (sk hB hC y z) (sk hC hA z x)
  high x y z := by
    --> ⊢ ↑x * (↑a + 1 - ↑x) * net d e f A B C (x - 1) y z + ↑y * (↑b + 1 - ↑y) * net d e f A B C x (y - 1) z + ↑z * (↑c + 1 - ↑z) * net d e f A B C x y (z - 1) = 0
    have sk (n : ℕ) (f h : ℕ → ℝ) :
        Skew (fun i _ => (-1) ^ i) (fun n h i => i * (n + 1 - i) * h (i - 1)) n f h :=
      anti_cancel (by simp) (by simp) fun i j e => by subst e; push_cast; /-> hA : IsInv a e f✝ A;  hB : IsInv b f✝ d B;  f h : ℕ → ℝ;  i j : ℕ  ⊢ (-1) ^ i * ((↑j + 1) * (↑i + ↑j + 1 + 1 - (↑j + 1)) * f j) * h i + (-1) ^ (i + 1) * f j * ((↑i + 1) * (↑i + ↑j + 1 + 1 - (↑i + 1)) * h i) = 0 -/ ring
    --> sk : ∀ (n : ℕ) (f h : ℕ → ℝ), Skew (fun i x => (-1) ^ i) (fun n h i => ↑i * (↑n + 1 - ↑i) * h (i - 1)) n f h
    exact tr3_leibniz _ (-1) (fun j k => by linear_combination hA.high x j k)
      (fun j k => by linear_combination hB.high y j k) (fun j k => by linear_combination hC.high z j k)
      (fun _ _ => sk _ _ _) (fun _ _ => sk _ _ _) fun _ _ => sk _ _ _

/-! ### The basic invariant -/

/-- The `i`-th derivative of `u^j u^k`. -/
def vert (i j k : ℕ) : ℝ := if j + k = i then i ! else 0

theorem vert_ne_zero {i j k : ℕ} : vert i j k ≠ 0 ↔ j + k = i := by
  simp [vert, Nat.factorial_ne_zero]

/-- The invariant `(v - w)^p (w - u)^q (u - v)^r / (p! q! r!)`. It is itself a triangle, whose sides are the three
factors and whose vertices multiply them. -/
def basic (p q r i j k : ℕ) : ℝ := tr3 (fun i j => (met i j)⁻¹) p q r (vert i) (vert j) (vert k)

theorem basic_eq (p q r i j k : ℕ) : basic p q r i j k = i ! * j ! * k ! * coef p q r i j k := by
  simp only [basic, tr3, coef, mul_sum, vert, ite_and]
  refine sum_congr rfl fun u _ => sum_congr rfl fun v _ => sum_congr rfl fun w _ => ?_
  --> u : ℕ × ℕ;  x✝² : u ∈ HasAntidiagonal.antidiagonal p;  v : ℕ × ℕ
  --> x✝¹ : v ∈ HasAntidiagonal.antidiagonal q;  w : ℕ × ℕ;  x✝ : w ∈ HasAntidiagonal.antidiagonal r
  --> ⊢ (met u.1 u.2)⁻¹ * (met v.1 v.2)⁻¹ * (met w.1 w.2)⁻¹ * (((if v.1 + w.2 = i then ↑i ! else 0) * if w.1 + u.2 = j then ↑j ! else 0) * if u.1 + v.2 = k then ↑k ! else 0) = ↑i ! * ↑j ! * ↑k ! * if v.1 + w.2 = i then if w.1 + u.2 = j then if u.1 + v.2 = k then (met u.1 u.2 * met v.1 v.2 * met w.1 w.2)⁻¹ else 0 else 0 else 0
  split_ifs <;> ring

theorem basic_cyc (p q r i j k : ℕ) : basic p q r i j k = basic q r p j k i := tr3_cyc ..

theorem met_inv (i j : ℕ) : (met i j)⁻¹ = (-1) ^ i / (i ! * j !) := by
  rw [met, mul_assoc, mul_inv, ← inv_pow, inv_neg_one, div_eq_mul_inv]

theorem met_inv_flip (i j : ℕ) : (met j i)⁻¹ = (-1) ^ (i + j) * (met i j)⁻¹ := by
  rw [met_inv, met_inv, sign_congr (show j % 2 = (i + j + i) % 2 by omega), pow_add _ _ i]
  --> ⊢ (-1) ^ (i + j) * (-1) ^ i / (↑j ! * ↑i !) = (-1) ^ (i + j) * ((-1) ^ i / (↑i ! * ↑j !))
  ring

theorem basic_swap (p q r i j k : ℕ) :
    basic p r q i k j = (-1) ^ (p + q + r) * basic p q r i j k := by
  simp only [basic, tr3, mul_sum]
  refine anti_flip fun u u' hu => sum_comm.trans <| anti_flip fun v v' hv =>
    anti_flip fun w w' hw => ?_
  --> u u' : ℕ;  hu : u + u' = p;  v v' : ℕ;  hv : v + v' = q;  w w' : ℕ;  hw : w + w' = r
  --> ⊢ (met (u', u).1 (u', u).2)⁻¹ * (met (w', w).1 (w', w).2)⁻¹ * (met (v', v).1 (v', v).2)⁻¹ * (vert i (w', w).1 (v', v).2 * vert k (v', v).1 (u', u).2 * vert j (u', u).1 (w', w).2) = (-1) ^ (p + q + r) * ((met (u, u').1 (u, u').2)⁻¹ * (met (v, v').1 (v, v').2)⁻¹ * (met (w, w').1 (w, w').2)⁻¹ * (vert i (v, v').1 (w, w').2 * vert j (w, w').1 (u, u').2 * vert k (u, u').1 (v, v').2))
  subst hu hv hw
  --> ⊢ … = (-1) ^ (u + u' + (v + v') + (w + w')) * …
  simp only [vert, add_comm w' v, add_comm v' u, add_comm u' w, met_inv_flip u u', met_inv_flip v v',
    met_inv_flip w w']
  --> ⊢ (-1) ^ (u + u') * (met u u')⁻¹ * ((-1) ^ (w + w') * (met w w')⁻¹) * ((-1) ^ (v + v') * (met v v')⁻¹) * (((if v + w' = i then ↑i ! else 0) * if u + v' = k then ↑k ! else 0) * if w + u' = j then ↑j ! else 0) = … * ((met u u')⁻¹ * (met v v')⁻¹ * (met w w')⁻¹ * (((if v + w' = i then ↑i ! else 0) * if w + u' = j then ↑j ! else 0) * if u + v' = k then ↑k ! else 0))
  ring

/-- The symmetry under `u ↦ -1 / u`. -/
theorem coef_reflect {p q r i j k i' j' k' : ℕ} (hi : i + i' = q + r) (hj : j + j' = r + p)
    (hk : k + k' = p + q) : coef p q r i' j' k' = (-1) ^ (i + j + k) * coef p q r i j k := by
  simp only [coef, mul_sum]
  refine anti_flip fun u u' hu => anti_flip fun v v' hv => anti_flip fun w w' hw => ?_
  --> u u' : ℕ;  hu : u + u' = p;  v v' : ℕ;  hv : v + v' = q;  w w' : ℕ;  hw : w + w' = r
  --> ⊢ (if (v', v).1 + (w', w).2 = i' ∧ (w', w).1 + (u', u).2 = j' ∧ (u', u).1 + (v', v).2 = k' then (met (u', u).1 (u', u).2 * met (v', v).1 (v', v).2 * met (w', w).1 (w', w).2)⁻¹ else 0) = (-1) ^ (i + j + k) * if (v, v').1 + (w, w').2 = i ∧ (w, w').1 + (u, u').2 = j ∧ (u, u').1 + (v, v').2 = k then (met (u, u').1 (u, u').2 * met (v, v').1 (v, v').2 * met (w, w').1 (w, w').2)⁻¹ else 0
  dsimp only
  --> ⊢ (if v' + w = i' ∧ w' + u = j' ∧ u' + v = k' then (met u' u * met v' v * met w' w)⁻¹ else 0) = (-1) ^ (i + j + k) * if v + w' = i ∧ w + u' = j ∧ u + v' = k then (met u u' * met v v' * met w w')⁻¹ else 0
  by_cases h : v + w' = i ∧ w + u' = j ∧ u + v' = k
  --> h : v + w' = i ∧ w + u' = j ∧ u + v' = k
  · rw [if_pos h, if_pos (by omega)]
    --> ⊢ (met u' u * met v' v * met w' w)⁻¹ = (-1) ^ (i + j + k) * (met u u' * met v v' * met w w')⁻¹
    obtain ⟨rfl, rfl, rfl⟩ := h
    --> hi : v + w' + i' = q + r;  hj : w + u' + j' = r + p;  hk : u + v' + k' = p + q
    --> ⊢ (met u' u * met v' v * met w' w)⁻¹ = (-1) ^ (v + w' + (w + u') + (u + v')) * (met u u' * met v v' * met w w')⁻¹
    simp only [mul_inv, met_inv_flip u u', met_inv_flip v v', met_inv_flip w w']
    --> ⊢ (-1) ^ (u + u') * (met u u')⁻¹ * ((-1) ^ (v + v') * (met v v')⁻¹) * ((-1) ^ (w + w') * (met w w')⁻¹) = … * ((met u u')⁻¹ * (met v v')⁻¹ * (met w w')⁻¹)
    ring
  --> h : ¬(v + w' = i ∧ w + u' = j ∧ u + v' = k)
  · rw [if_neg h, if_neg (by omega), mul_zero]

theorem isInv_basic (p q r : ℕ) : IsInv (q + r) (r + p) (p + q) (basic p q r) where
  supp h := by
    --> ⊢ i✝ ≤ q + r ∧ j✝ ≤ r + p ∧ k✝ ≤ p + q ∧ 2 * (i✝ + j✝ + k✝) = q + r + (r + p) + (p + q)
    obtain ⟨u, u', v, v', w, w', h⟩ := tr3_ne_zero h
    --> u u' v v' w w' : ℕ
    --> h : u + u' = p ∧ v + v' = q ∧ w + w' = r ∧ vert i✝ v w' ≠ 0 ∧ vert j✝ w u' ≠ 0 ∧ vert k✝ u v' ≠ 0
    simp only [vert_ne_zero] at h
    --> h : u + u' = p ∧ v + v' = q ∧ w + w' = r ∧ v + w' = i✝ ∧ w + u' = j✝ ∧ u + v' = k✝
    omega
  low x y z := by
    --> ⊢ basic p q r (x + 1) y z + basic p q r x (y + 1) z + basic p q r x y (z + 1) = 0
    have sk (n : ℕ) (f h : ℕ → ℝ) : Skew (fun i j => (met i j)⁻¹) (fun _ h i => i * h (i - 1)) n f h :=
      anti_cancel (by simp) (by simp) fun i j _ => by
        --> n : ℕ;  f h : ℕ → ℝ;  i j : ℕ;  x✝ : i + j + 1 = n
        --> ⊢ (fun i j => (met i j)⁻¹) (i, j + 1).1 (i, j + 1).2 * (fun x h i => ↑i * h (i - 1)) n f (i, j + 1).2 * h (i, j + 1).1 + (fun i j => (met i j)⁻¹) (i + 1, j).1 (i + 1, j).2 * f (i + 1, j).2 * (fun x h i => ↑i * h (i - 1)) n h (i + 1, j).1 = 0
        simp only [met_inv, Nat.factorial_succ]; push_cast; field_simp; /-> ⊢ f j * h i * ((-1) ^ i + (-1) ^ (i + 1)) = ↑i ! * ↑j ! * 0 -/ ring
    --> sk : ∀ (n : ℕ) (f h : ℕ → ℝ), Skew (fun i j => (met i j)⁻¹) (fun x h i => ↑i * h (i - 1)) n f h
    have e (i j k : ℕ) : 1 * vert (i + 1) j k = 1 * (j * vert i (j - 1) k + k * vert i j (k - 1)) := by
      have e (j k : ℕ) : j * vert i (j - 1) k = j * if j + k = i + 1 then (i ! : ℝ) else 0 := by
        cases j <;> simp [vert, add_right_comm _ 1 k]
      rw [e, show vert i j (k - 1) = vert i (k - 1) j by simp only [vert, add_comm], e, vert, add_comm k]
      --> ⊢ (1 * if j + k = i + 1 then ↑(i + 1)! else 0) = 1 * ((↑j * if j + k = i + 1 then ↑i ! else 0) + ↑k * if j + k = i + 1 then ↑i ! else 0)
      split_ifs with h
      --> h : j + k = i + 1  ⊢ 1 * ↑(i + 1)! = 1 * (↑j * ↑i ! + ↑k * ↑i !)
      · rw [Nat.factorial_succ, ← h]; push_cast; /-> ⊢ 1 * ((↑j + ↑k) * ↑i !) = 1 * (↑j * ↑i ! + ↑k * ↑i !) -/ ring
      --> h : ¬j + k = i + 1  ⊢ 1 * 0 = 1 * (↑j * 0 + ↑k * 0)
      · ring
    simpa only [one_mul, basic] using tr3_leibniz (fun _ h i => i * h (i - 1)) 1 (A := vert x)
      (B := vert y) (C := vert z) (e x) (e y) (e z)
      (fun _ _ => sk r _ _) (fun _ _ => sk p _ _) fun _ _ => sk q _ _
  high x y z := by
    --> ⊢ ↑x * (↑(q + r) + 1 - ↑x) * basic p q r (x - 1) y z + ↑y * (↑(r + p) + 1 - ↑y) * basic p q r x (y - 1) z + ↑z * (↑(p + q) + 1 - ↑z) * basic p q r x y (z - 1) = 0
    have sk (n : ℕ) (f h : ℕ → ℝ) :
        Skew (fun i j => (met i j)⁻¹) (fun n h i => (n - i) * h (i + 1)) n f h :=
      anti_cancel' (by simp) (by simp) fun i j e => by
        --> n : ℕ;  f h : ℕ → ℝ;  i j : ℕ;  e : i + j + 1 = n
        --> ⊢ (fun i j => (met i j)⁻¹) (i, j + 1).1 (i, j + 1).2 * f (i, j + 1).2 * (fun n h i => (↑n - ↑i) * h (i + 1)) n h (i, j + 1).1 + (fun i j => (met i j)⁻¹) (i + 1, j).1 (i + 1, j).2 * (fun n h i => (↑n - ↑i) * h (i + 1)) n f (i + 1, j).2 * h (i + 1, j).1 = 0
        subst e; simp only [met_inv, Nat.factorial_succ]; push_cast; field_simp; /-> ⊢ f (j + 1) * h (i + 1) * ((-1) ^ i * (↑i + ↑j + 1 - ↑i) * (↑i + 1) + (↑j + 1) * (-1) ^ (i + 1) * (↑i + ↑j + 1 - ↑j)) = ↑i ! * (↑j + 1) * ↑j ! * (↑i + 1) * 0 -/ ring
    have e (q r i j k : ℕ) : i * ((q + r : ℕ) + 1 - i) * vert (i - 1) j k
        = 1 * ((q - j) * vert i (j + 1) k + (r - k) * vert i j (k + 1)) := by
      obtain _ | i := i
      --> ⊢ ↑0 * (↑(q + r) + 1 - ↑0) * vert (0 - 1) j k = 1 * ((↑q - ↑j) * vert 0 (j + 1) k + (↑r - ↑k) * vert 0 j (k + 1))
      · simp [vert]
      --> ⊢ ↑(i + 1) * (↑(q + r) + 1 - ↑(i + 1)) * vert (i + 1 - 1) j k = 1 * ((↑q - ↑j) * vert (i + 1) (j + 1) k + (↑r - ↑k) * vert (i + 1) j (k + 1))
      simp only [vert, add_right_comm j 1, ← add_assoc, Nat.add_sub_cancel, add_left_inj]
      --> ⊢ (… * if j + k = i then ↑i ! else 0) = 1 * (((↑q - ↑j) * if j + k = i then ↑(i + 1)! else 0) + (↑r - ↑k) * if j + k = i then ↑(i + 1)! else 0)
      split_ifs with h
      --> h : j + k = i
      --> ⊢ ↑(i + 1) * (↑(q + r) + 1 - ↑(i + 1)) * ↑i ! = 1 * ((↑q - ↑j) * ↑(i + 1)! + (↑r - ↑k) * ↑(i + 1)!)
      · rw [Nat.factorial_succ, ← h]; push_cast; /-> ⊢ (↑j + ↑k + 1) * (↑q + ↑r + 1 - (↑j + ↑k + 1)) * ↑(j + k)! = 1 * ((↑q - ↑j) * ((↑j + ↑k + 1) * ↑(j + k)!) + (↑r - ↑k) * ((↑j + ↑k + 1) * ↑(j + k)!)) -/ ring
      --> h : ¬j + k = i  ⊢ ↑(i + 1) * (↑(q + r) + 1 - ↑(i + 1)) * 0 = 1 * ((↑q - ↑j) * 0 + (↑r - ↑k) * 0)
      · ring
    exact tr3_leibniz (fun n h i => (n - i) * h (i + 1)) 1 (e q r x) (e r p y) (e p q z)
      (fun _ _ => sk r _ _) (fun _ _ => sk p _ _) fun _ _ => sk q _ _

/-- This component and the next two are single terms, since one of the indices is extremal. -/
theorem basic_top (q r j k : ℕ) :
    basic (j + k) q r (q + r) j k = (-1) ^ (k + q) * ((q + r)! / (q ! * r !)) := by
  rw [basic, tr3_single k j q 0 0 r (by omega) (by omega) (by omega)
    (by simp only [vert_ne_zero]; /-> ⊢ ∀ (u u' v v' w w' : ℕ), u + u' = j + k → v + v' = q → w + w' = r → v + w' = q + r → w + u' = j → u + v' = k → u = k ∧ v = q ∧ w = 0 -/ omega)]
  --> ⊢ (met k j)⁻¹ * (met q 0)⁻¹ * (met 0 r)⁻¹ * (vert (q + r) q r * vert j 0 j * vert k k 0) = …
  simp [vert, met_inv]
  --> ⊢ (-1) ^ k / (↑k ! * ↑j !) * ((-1) ^ q / ↑q !) * (↑r !)⁻¹ * (↑(q + r)! * ↑j ! * ↑k !) = …
  field_simp
  --> ⊢ (-1) ^ k * (-1) ^ q = (-1) ^ (k + q)
  ring

theorem basic_bot (q r j k : ℕ) :
    basic (j + k) q r 0 (r + j) (q + k) = (-1) ^ (r + k) * ((r + j).choose j * (q + k).choose k) := by
  rw [basic, tr3_single k j 0 q r 0 (by omega) (by omega) (by omega)
    (by simp only [vert_ne_zero]; omega), ← @Nat.choose_symm_add r, ← @Nat.choose_symm_add q]
  --> ⊢ (met k j)⁻¹ * (met 0 q)⁻¹ * (met r 0)⁻¹ * (vert 0 0 0 * vert (r + j) r j * vert (q + k) k q) = (-1) ^ (r + k) * (↑((r + j).choose r) * ↑((q + k).choose q))
  simp [vert, met_inv, add_comm k q, Nat.cast_add_choose]
  --> ⊢ (-1) ^ k / (↑k ! * ↑j !) * (↑q !)⁻¹ * ((-1) ^ r / ↑r !) * (↑(r + j)! * ↑(q + k)!) = (-1) ^ (r + k) * (↑(r + j)! / (↑r ! * ↑j !) * (↑(q + k)! / (↑q ! * ↑k !)))
  field_simp
  --> ⊢ (-1) ^ k * (-1) ^ r = (-1) ^ (r + k)
  ring

theorem basic_mid {p q r i k n : ℕ} (hk : i + k = p + q + r) (hn : i + n = q + r)
    (he : (p + r) % 2 = 0) : basic p q r i 0 k = q.choose n * met i k / (p ! * q ! * r !) := by
  by_cases h : q < n
  --> h : q < n
  · rw [(isInv_basic p q r).zero (by omega), Nat.choose_eq_zero_of_lt h]; /-> ⊢ 0 = ↑0 * met i k / (↑p ! * ↑q ! * ↑r !) -/ simp
  --> h : ¬q < n
  obtain ⟨s, rfl⟩ := Nat.exists_eq_add_of_le (not_lt.1 h)
  --> s : ℕ;  hk : i + k = p + (n + s) + r;  hn : i + n = n + s + r;  h : ¬n + s < n
  --> ⊢ basic p (n + s) r i 0 k = ↑((n + s).choose n) * met i k / (↑p ! * ↑(n + s)! * ↑r !)
  obtain rfl : i = r + s := by omega
  --> ⊢ basic p (n + s) r (r + s) 0 k = ↑((n + s).choose n) * met (r + s) k / (↑p ! * ↑(n + s)! * ↑r !)
  obtain rfl : k = p + n := by omega
  --> ⊢ basic p (n + s) r (r + s) 0 (p + n) = ↑((n + s).choose n) * met (r + s) (p + n) / (↑p ! * ↑(n + s)! * ↑r !)
  rw [basic_cyc, basic_bot, met, sign_congr (show (p + s) % 2 = (r + s) % 2 by omega),
    ← @Nat.choose_symm_add r, ← @Nat.choose_symm_add p]
  --> ⊢ (-1) ^ (r + s) * (↑((p + n).choose p) * ↑((r + s).choose r)) = ↑((n + s).choose n) * ((-1) ^ (r + s) * ↑(r + s)! * ↑(p + n)!) / (↑p ! * ↑(n + s)! * ↑r !)
  simp only [Nat.cast_add_choose]
  --> ⊢ (-1) ^ (r + s) * (↑(p + n)! / (↑p ! * ↑n !) * (↑(r + s)! / (↑r ! * ↑s !))) = ↑(n + s)! / (↑n ! * ↑s !) * … / (↑p ! * ↑(n + s)! * ↑r !)
  field_simp

/-- An extremal component of a triangle is a single sum. -/
theorem net_top {a c d e f p q r p' q' r' : ℕ} {C : ℕ → ℕ → ℕ → ℝ} (hC : IsInv c d e C)
    (h : q + r = a ∧ r + p = e ∧ p' + q' = d ∧ p + q = f ∧ r' + p' = f ∧ f % 2 = 0) (z : ℕ) :
    net d e f (basic p q r) (basic p' q' r') C a 0 z = (-1) ^ r' * (a ! / (q ! * r !))
      * ∑ s ∈ antidiagonal p', (r' + s.1).choose s.1 * (p' + q' + r' + 1).choose s.2
        * C (z + s.1) 0 (r + s.2) := by
  obtain ⟨rfl, he, rfl, hf, hf', h2⟩ := h
  --> he : r + p = e;  hC : IsInv c (p' + q') e C;  hf : p + q = f;  hf' : r' + p' = f;  h2 : f % 2 = 0
  --> ⊢ net (p' + q') e f (basic p q r) (basic p' q' r') C (q + r) 0 z = (-1) ^ r' * (↑(q + r)! / (↑q ! * ↑r !)) * …
  have hA := isInv_basic p q r
  --> hA : IsInv (q + r) (r + p) (p + q) (basic p q r)
  have hB := isInv_basic p' q' r'
  --> hB : IsInv (q' + r') (r' + p') (p' + q') (basic p' q' r')
  rw [← hC.hahn, mul_sum]
  --> ⊢ … = ∑ i ∈ HasAntidiagonal.antidiagonal p', … * (↑((r' + i.1).choose i.1) * ↑((q' + i.2).choose i.2) * ((-1) ^ i.1 * C z i.1 (r + i.2)))
  refine (anti_shift fun i j _ => anti_zero fun _ _ _ => anti_zero fun _ _ _ => ?_).trans
    (anti_congr fun i j hij => sum_comm.trans <|
      (anti_single (r' + i) j (by omega) fun _ _ _ _ => anti_zero fun _ _ _ => ?_).trans ?_)
  --> i j : ℕ;  x✝⁶ : j < q';  x✝³ : x✝⁵ + x✝⁴ = e;  x✝ : x✝² + x✝¹ = f
  --> ⊢ (fun i x => (-1) ^ i) (i, j).1 (i, j).2 * (fun i x => (-1) ^ i) (x✝⁵, x✝⁴).1 (x✝⁵, x✝⁴).2 * (fun i x => (-1) ^ i) (x✝², x✝¹).1 (x✝², x✝¹).2 * (basic p q r (q + r) (x✝⁵, x✝⁴).1 (x✝², x✝¹).2 * basic p' q' r' 0 (x✝², x✝¹).1 (i, j).2 * C z (i, j).1 (x✝⁵, x✝⁴).2) = 0
  · dsimp only; rw [hB.zero (by omega)]; /-> ⊢ (-1) ^ i * (-1) ^ x✝⁵ * (-1) ^ x✝² * (basic p q r (q + r) x✝⁵ x✝¹ * 0 * C z i x✝⁴) = 0 -/ ring
  --> i j : ℕ;  hij : i + j = p';  x✝⁴ : x✝⁶ + x✝⁵ = f;  x✝³ : x✝⁶ ≠ r' + i;  x✝ : x✝² + x✝¹ = e
  --> ⊢ (fun i x => (-1) ^ i) ((i, j).1, q' + (i, j).2).1 ((i, j).1, q' + (i, j).2).2 * (fun i x => (-1) ^ i) (x✝², x✝¹).1 (x✝², x✝¹).2 * (fun i x => (-1) ^ i) (x✝⁶, x✝⁵).1 (x✝⁶, x✝⁵).2 * (basic p q r (q + r) (x✝², x✝¹).1 (x✝⁶, x✝⁵).2 * basic p' q' r' 0 (x✝⁶, x✝⁵).1 ((i, j).1, q' + (i, j).2).2 * C z ((i, j).1, q' + (i, j).2).1 (x✝², x✝¹).2) = 0
  · dsimp only; rw [hB.zero (by omega)]; /-> ⊢ (-1) ^ i * (-1) ^ x✝² * (-1) ^ x✝⁶ * (basic p q r (q + r) x✝² x✝⁵ * 0 * C z i x✝¹) = 0 -/ ring
  --> i j : ℕ;  hij : i + j = p'  ⊢ (long)
  dsimp only
  --> ⊢ ∑ x ∈ HasAntidiagonal.antidiagonal e, (-1) ^ i * (-1) ^ x.1 * (-1) ^ (r' + i) * (basic p q r (q + r) x.1 j * basic p' q' r' 0 (r' + i) (q' + j) * C z i x.2) = … * (↑((r' + i).choose i) * ↑((q' + j).choose j) * ((-1) ^ i * C z i (r + j)))
  by_cases h : p < j
  --> h : p < j
  · rw [hC.zero (by omega), anti_zero fun _ _ _ => by dsimp only; rw [hA.zero (by omega)]; /-> x✝ : x✝² + x✝¹ = e  ⊢ (-1) ^ i * (-1) ^ x✝² * (-1) ^ (r' + i) * (0 * basic p' q' r' 0 (r' + i) (q' + j) * C z i x✝¹) = 0 -/ ring]
    --> ⊢ 0 = (-1) ^ r' * (↑(q + r)! / (↑q ! * ↑r !)) * (↑((r' + i).choose i) * ↑((q' + j).choose j) * ((-1) ^ i * 0))
    ring
  --> h : ¬p < j
  obtain ⟨s, rfl⟩ := Nat.exists_eq_add_of_le' (not_lt.1 h)
  --> s : ℕ;  he : r + (s + j) = e;  hf : s + j + q = f
  --> hA : IsInv (q + r) (r + (s + j)) (s + j + q) (basic (s + j) q r);  h : ¬s + j < j
  --> ⊢ ∑ x ∈ HasAntidiagonal.antidiagonal e, … * (basic (s + j) q r (q + r) x.1 j * basic p' q' r' 0 (r' + i) (q' + j) * C z i x.2) = …
  subst hij
  --> hC : IsInv c (i + j + q') e C;  hf' : r' + (i + j) = f
  --> hB : IsInv (q' + r') (r' + (i + j)) (i + j + q') (basic (i + j) q' r')
  --> ⊢ ∑ x ∈ HasAntidiagonal.antidiagonal e, … * (basic (s + j) q r (q + r) x.1 j * basic (i + j) q' r' 0 (r' + i) (q' + j) * C z i x.2) = …
  rw [anti_single s (r + j) (by omega) fun _ _ _ _ => by dsimp only; rw [hA.zero (by omega)]; /-> x✝¹ : x✝³ + x✝² = e;  x✝ : x✝³ ≠ s  ⊢ (-1) ^ i * (-1) ^ x✝³ * (-1) ^ (r' + i) * (0 * basic (i + j) q' r' 0 (r' + i) (q' + j) * C z i x✝²) = 0 -/ ring]
  --> ⊢ (-1) ^ i * (-1) ^ (s, r + j).1 * (-1) ^ (r' + i) * (basic (s + j) q r (q + r) (s, r + j).1 j * … * C z i (s, r + j).2) = …
  have sg : (-1 : ℝ) ^ i * (-1) ^ s * (-1) ^ (r' + i) * (-1) ^ (j + q) * (-1) ^ (r' + j)
      = (-1) ^ r' * (-1) ^ i := by
    simp only [← pow_add]
    --> ⊢ (-1) ^ (i + s + (r' + i) + (j + q) + (r' + j)) = (-1) ^ (r' + i)
    exact sign_congr (by omega)
  dsimp only
  --> ⊢ (-1) ^ i * (-1) ^ s * (-1) ^ (r' + i) * (basic (s + j) q r (q + r) s j * … * C z i (r + j)) = …
  rw [basic_top, basic_bot]
  --> ⊢ … * ((-1) ^ (j + q) * (↑(q + r)! / (↑q ! * ↑r !)) * ((-1) ^ (r' + j) * (↑((r' + i).choose i) * ↑((q' + j).choose j))) * C z i (r + j)) = …
  linear_combination (q + r)! / (q ! * r !) * (r' + i).choose i * (q' + j).choose j
    * C z i (r + j) * sg

end

end Kagome.Wigner

end

section -- Wigner.ThreeJ


/-! `t3j` and `s6j` satisfy `ThreeJ`. The recoupling identity is proved for derivatives, and then carried to Wigner's
basis and to the real basis. Orthogonality is its special case with one spin 0. -/

namespace Kagome.Wigner

noncomputable section

open Finset
open scoped Nat

variable {a b c i j k : ℕ}

theorem delta_zero (h : ¬Tri a b c) : delta a b c = 0 := if_neg h

theorem delta_sq (h : Tri a b c) :
    delta a b c ^ 2 = (b + c - a)! * (c + a - b)! * (a + b - c)! / (a + b + c + 1)! := by
  rw [delta, if_pos h, Real.sq_sqrt (by positivity)]

theorem delta_cyc (a b c : ℕ) : delta a b c = delta b c a := by
  refine if_congr (by omega) (congrArg _ ?_) rfl
  rw [add_rotate a b c]; ring

theorem delta_swap (a b c : ℕ) : delta a c b = delta a b c := by
  refine if_congr (by omega) (congrArg _ ?_) rfl
  --> ⊢ ↑(c + b - a)! * ↑(b + a - c)! * ↑(a + c - b)! / ↑(a + c + b + 1)! = ↑(b + c - a)! * ↑(c + a - b)! * ↑(a + b - c)! / ↑(a + b + c + 1)!
  rw [add_right_comm a c b, add_comm c b, add_comm b a, add_comm a c]; /-> ⊢ ↑(b + c - a)! * ↑(a + b - c)! * ↑(c + a - b)! / ↑(a + b + c + 1)! = … -/ ring

theorem delta_unit (a : ℕ) : delta 0 a a = 1 / √(2 * a + 1) := by
  rw [delta, if_pos (by omega), one_div, ← Real.sqrt_inv]
  --> ⊢ √(↑(a + a - 0)! * ↑(a + 0 - a)! * ↑(0 + a - a)! / ↑(0 + a + a + 1)!) = √(2 * ↑a + 1)⁻¹
  congr 1
  --> ⊢ ↑(a + a - 0)! * ↑(a + 0 - a)! * ↑(0 + a - a)! / ↑(0 + a + a + 1)! = (2 * ↑a + 1)⁻¹
  simp [Nat.factorial_succ]
  --> ⊢ ↑(a + a)! / ((↑a + ↑a + 1) * ↑(a + a)!) = (2 * ↑a + 1)⁻¹
  field_simp
  --> ⊢ ↑a * 2 + 1 = ↑a * (1 + 1) + 1
  ring

/-! ### Wigner's basis -/

/-- The normalised invariant of the spins `a b c`, by its derivatives. -/
def jet (a b c i j k : ℕ) : ℝ := delta a b c * basic (b + c - a) (c + a - b) (a + b - c) i j k

theorem isInv_tri (h : Tri a b c) :
    IsInv (2 * a) (2 * b) (2 * c) (basic (b + c - a) (c + a - b) (a + b - c)) := by
  convert isInv_basic (b + c - a) (c + a - b) (a + b - c) using 1 <;> omega

theorem isInv_jet (a b c : ℕ) : IsInv (2 * a) (2 * b) (2 * c) (jet a b c) := by
  by_cases h : Tri a b c
  --> h : Tri a b c
  · exact (isInv_tri h).smul _
  --> h : ¬Tri a b c
  · constructor <;> simp only [jet, delta_zero h, zero_mul, mul_zero, add_zero, ne_eq, not_true, false_implies,
      implies_true]

/-- The recoupling identity, for the one component that determines an invariant. -/
theorem net_jet_top (h : Tri a b c) (d e f : ℕ) :
    net (2 * d) (2 * e) (2 * f) (jet a e f) (jet b f d) (jet c d e) (2 * a) 0 (b + c - a)
      = s6j a b c d e f * jet a b c (2 * a) 0 (b + c - a) := by
  have e1 (x y z : ℕ) : net (2 * d) (2 * e) (2 * f) (jet a e f) (jet b f d) (jet c d e) x y z
      = delta a e f * delta b f d * delta c d e * net (2 * d) (2 * e) (2 * f)
        (basic (e + f - a) (f + a - e) (a + e - f)) (basic (f + d - b) (d + b - f) (b + f - d))
        (basic (d + e - c) (e + c - d) (c + d - e)) x y z := by
    simp only [net, tr3, jet, mul_sum]
    exact sum_congr rfl fun u _ => sum_congr rfl fun v _ => sum_congr rfl fun w _ => by ring
  rw [e1, s6j, nrm]
  by_cases hA : Tri a e f; swap
  --> hA : ¬Tri a e f  ⊢ (long)
  · rw [delta_zero hA]; ring
  --> hA : Tri a e f  ⊢ (long)
  by_cases hB : Tri b f d; swap
  --> hB : ¬Tri b f d  ⊢ (long)
  · rw [delta_zero hB]; ring
  --> hB : Tri b f d  ⊢ (long)
  by_cases hC : Tri c d e; swap
  --> hC : ¬Tri c d e  ⊢ (long)
  · rw [delta_zero hC]; ring
  --> hC : Tri c d e  ⊢ (long)
  have hI := isInv_tri hC
  --> hI : IsInv (2 * c) (2 * d) (2 * e) (basic (d + e - c) (e + c - d) (c + d - e))  ⊢ (long)
  have hd := delta_sq h
  --> hd : delta a b c ^ 2 = ↑(b + c - a)! * ↑(c + a - b)! * ↑(a + b - c)! / ↑(a + b + c + 1)!  ⊢ (long)
  have e2 := basic_top (c + a - b) (a + b - c) 0 (b + c - a)
  --> e2 : basic (0 + (b + c - a)) (c + a - b) (a + b - c) (c + a - b + (a + b - c)) 0 (b + c - a) = (-1) ^ (b + c - a + (c + a - b)) * (↑(c + a - b + (a + b - c))! / (↑(c + a - b)! * ↑(a + b - c)!))
  --> ⊢ (long)
  rw [zero_add, show c + a - b + (a + b - c) = 2 * a by omega, sign_congr (n := 0) (by omega)] at e2
  --> e2 : basic (b + c - a) (c + a - b) (a + b - c) (2 * a) 0 (b + c - a) = (-1) ^ 0 * (↑(2 * a)! / (↑(c + a - b)! * ↑(a + b - c)!))
  --> ⊢ (long)
  have e3 : ∑ s ∈ antidiagonal (f + d - b), (b + f - d + s.1).choose s.1 * (b + f + d + 1).choose s.2
      * basic (d + e - c) (e + c - d) (c + d - e) (b + c - a + s.1) 0 (a + e - f + s.2)
      = (∑ n ∈ range (min (f + d - b) (c + a - b) + 1), term6j a b c d e f n)
        / ((d + e - c)! * (e + c - d)! * (c + d - e)!) := by
    rw [Nat.sum_antidiagonal_eq_sum_range_succ_mk, sum_div, eq_comm]
    --> ⊢ ∑ i ∈ …, term6j a b c d e f i / … = ∑ k ∈ range (f + d - b).succ, ↑((b + f - d + (k, f + d - b - k).1).choose (k, f + d - b - k).1) * ↑((b + f + d + 1).choose (k, f + d - b - k).2) * basic (d + e - c) (e + c - d) (c + d - e) (b + c - a + (k, f + d - b - k).1) 0 (a + e - f + (k, f + d - b - k).2)
    refine sum_subset_zero_on_sdiff (range_mono (by omega)) (fun n hn => ?_) fun n hn => ?_ <;>
      simp only [mem_sdiff, mem_range] at hn ⊢
    --> n : ℕ;  hn : n < (f + d - b).succ ∧ ¬n < min (f + d - b) (c + a - b) + 1
    --> ⊢ ↑((b + f - d + n).choose n) * ↑((b + f + d + 1).choose (f + d - b - n)) * basic (d + e - c) (e + c - d) (c + d - e) (b + c - a + n) 0 (a + e - f + (f + d - b - n)) = 0
    · rw [hI.zero (by omega), mul_zero]
    --> n : ℕ;  hn : n < min (f + d - b) (c + a - b) + 1
    --> ⊢ term6j a b c d e f n / … = ↑((b + f - d + n).choose n) * ↑((b + f + d + 1).choose (f + d - b - n)) * basic (d + e - c) (e + c - d) (c + d - e) (b + c - a + n) 0 (a + e - f + (f + d - b - n))
    · rw [basic_mid (n := c + a - b - n) (by omega) (by omega) (by omega), term6j]; /-> ⊢ … * ↑((e + c - d).choose (c + a - b - n)) * met (b + c - a + n) (a + e - f + (f + d - b - n)) / (↑(d + e - c)! * ↑(e + c - d)! * ↑(c + d - e)!) = ↑((b + f - d + n).choose n) * ↑((b + f + d + 1).choose (f + d - b - n)) * (↑((e + c - d).choose (c + a - b - n)) * met (b + c - a + n) (a + e - f + (f + d - b - n)) / (↑(d + e - c)! * ↑(e + c - d)! * ↑(c + d - e)!)) -/ ring
  rw [net_top hI (by omega), show f + d - b + (d + b - f) + (b + f - d) = b + f + d by omega, e3, jet, e2,
    sign_congr (show (b + f - d) % 2 = (b + f + d) % 2 by omega)]
  generalize ∑ n ∈ range _, term6j a b c d e f n = S
  --> S : ℝ  ⊢ (long)
  field_simp (disch := positivity)
  --> ⊢ delta a e f * delta b f d * delta c d e * S * ↑(b + c - a)! * ↑(c + a - b)! * ↑(a + b - c)! = delta a e f * delta b f d * delta c d e * S * delta a b c ^ 2 * ↑(a + b + c + 1)!
  rw [hd]
  --> ⊢ … = … * (↑(b + c - a)! * ↑(c + a - b)! * ↑(a + b - c)! / ↑(a + b + c + 1)!) * ↑(a + b + c + 1)!
  field_simp (disch := positivity)

/-- The recoupling identity. -/
theorem net_jet (a b c d e f x y z : ℕ) :
    net (2 * d) (2 * e) (2 * f) (jet a e f) (jet b f d) (jet c d e) x y z
      = s6j a b c d e f * jet a b c x y z := by
  have hI := (isInv_net (isInv_jet a e f) (isInv_jet b f d) (isInv_jet c d e)).sub
    ((isInv_jet a b c).smul (s6j a b c d e f))
  --> hI : IsInv (2 * a) (2 * b) (2 * c) fun i j k => net (2 * d) (2 * e) (2 * f) (jet a e f) (jet b f d) (jet c d e) i j k - s6j a b c d e f * jet a b c i j k
  rw [← sub_eq_zero]
  --> ⊢ net (2 * d) (2 * e) (2 * f) (jet a e f) (jet b f d) (jet c d e) x y z - s6j a b c d e f * jet a b c x y z = 0
  by_cases h : Tri a b c
  --> h : Tri a b c
  · refine hI.eq_zero (fun k hk => ?_) x y z
    --> k : ℕ;  hk : 2 * a + 2 * k = 2 * b + 2 * c
    --> ⊢ net (2 * d) (2 * e) (2 * f) (jet a e f) (jet b f d) (jet c d e) (2 * a) 0 k - s6j a b c d e f * jet a b c (2 * a) 0 k = 0
    rw [show k = b + c - a by omega, net_jet_top h, sub_self]
  --> h : ¬Tri a b c
  · exact hI.eq_zero_of_not_tri (by omega) x y z

/-- The factor that turns a derivative into a coordinate in Wigner's basis. -/
def rho (a i : ℕ) : ℝ := rt a i / i !

theorem rt_flip (h : i + j = 2 * a) : rt a j = rt a i := by
  rw [rt, rt, ← h, Nat.add_sub_cancel, Nat.add_sub_cancel_left, mul_comm]

theorem rho_mul (h : i + j = 2 * a) : rho a i * rho a j = 1 := by
  rw [rho, rho, rt_flip h, div_mul_div_comm, rt, Real.mul_self_sqrt (by positivity), ← h,
    Nat.add_sub_cancel_left, div_self (by positivity)]

theorem wig_eq (a b c i j k : ℕ) : wig a b c i j k = rho a i * rho b j * rho c k * jet a b c i j k := by
  simp only [wig, jet, basic_eq, rho]
  --> ⊢ delta a b c * (rt a i * rt b j * rt c k) * coef (b + c - a) (c + a - b) (a + b - c) i j k = rt a i / ↑i ! * (rt b j / ↑j !) * (rt c k / ↑k !) * (delta a b c * (↑i ! * ↑j ! * ↑k ! * coef (b + c - a) (c + a - b) (a + b - c) i j k))
  field_simp (disch := positivity)

theorem wig_recouple (a b c d e f x y z : ℕ) :
    tr3 (fun i _ => (-1) ^ i) (2 * d) (2 * e) (2 * f) (wig a e f x) (wig b f d y) (wig c d e z)
      = s6j a b c d e f * wig a b c x y z := by
  rw [wig_eq, mul_left_comm, ← net_jet]
  --> ⊢ … = rho a x * rho b y * rho c z * net (2 * d) (2 * e) (2 * f) (jet a e f) (jet b f d) (jet c d e) x y z
  simp only [net, tr3, wig_eq, mul_sum]
  refine anti_congr fun u u' hu => anti_congr fun v v' hv => anti_congr fun w w' hw => ?_
  --> u u' : ℕ;  hu : u + u' = 2 * d;  v v' : ℕ;  hv : v + v' = 2 * e;  w w' : ℕ;  hw : w + w' = 2 * f
  --> ⊢ (long)
  have h : rho d u * rho d u' * (rho e v * rho e v') * (rho f w * rho f w') = 1 := by
    rw [rho_mul hu, rho_mul hv, rho_mul hw, mul_one, mul_one]
  linear_combination rho a x * rho b y * rho c z * (-1) ^ u * (-1) ^ v * (-1) ^ w
    * jet a e f x v w' * jet b f d y w u' * jet c d e z u v' * h

theorem wig_cyc (a b c i j k : ℕ) : wig a b c i j k = wig b c a j k i := by
  rw [wig_eq, wig_eq, jet, jet, delta_cyc, basic_cyc]; /-> ⊢ rho a i * rho b j * rho c k * (delta b c a * basic (c + a - b) (a + b - c) (b + c - a) j k i) = rho b j * rho c k * rho a i * (delta b c a * basic (c + a - b) (a + b - c) (b + c - a) j k i) -/ ring

theorem wig_swap (a b c i j k : ℕ) : wig a c b i k j = (-1) ^ (a + b + c) * wig a b c i j k := by
  rw [wig_eq, wig_eq, jet, jet, delta_swap, basic_swap, add_comm c b, add_comm b a, add_comm a c]
  --> ⊢ rho a i * rho c k * rho b j * (delta a b c * ((-1) ^ (b + c - a + (c + a - b) + (a + b - c)) * basic (b + c - a) (c + a - b) (a + b - c) i j k)) = (-1) ^ (a + b + c) * (rho a i * rho b j * rho c k * (delta a b c * basic (b + c - a) (c + a - b) (a + b - c) i j k))
  by_cases h : Tri a b c
  --> h : Tri a b c
  · rw [sign_congr (n := a + b + c) (by omega)]; /-> ⊢ rho a i * rho c k * rho b j * (delta a b c * ((-1) ^ (a + b + c) * …)) = … -/ ring
  --> h : ¬Tri a b c
  · rw [delta_zero h]; /-> ⊢ rho a i * rho c k * rho b j * (0 * …) = (-1) ^ (a + b + c) * (rho a i * rho b j * rho c k * (0 * …)) -/ ring

theorem wig_reflect {i' j' k' : ℕ} (hi : i + i' = 2 * a) (hj : j + j' = 2 * b)
    (hk : k + k' = 2 * c) : wig a b c i' j' k' = (-1) ^ i * (-1) ^ j * (-1) ^ k * wig a b c i j k := by
  rw [wig, wig, rt_flip hi, rt_flip hj, rt_flip hk]
  --> ⊢ delta a b c * (rt a i * rt b j * rt c k) * coef (b + c - a) (c + a - b) (a + b - c) i' j' k' = (-1) ^ i * (-1) ^ j * (-1) ^ k * (delta a b c * (rt a i * rt b j * rt c k) * coef (b + c - a) (c + a - b) (a + b - c) i j k)
  by_cases h : Tri a b c
  --> h : Tri a b c
  · rw [coef_reflect (i := i) (j := j) (k := k) (by omega) (by omega) (by omega)]; /-> ⊢ … * ((-1) ^ (i + j + k) * …) = (-1) ^ i * (-1) ^ j * (-1) ^ k * (delta a b c * (rt a i * rt b j * rt c k) * coef (b + c - a) (c + a - b) (a + b - c) i j k) -/ ring
  --> h : ¬Tri a b c
  · rw [delta_zero h]; /-> ⊢ 0 * (rt a i * rt b j * rt c k) * … = (-1) ^ i * (-1) ^ j * (-1) ^ k * (0 * (rt a i * rt b j * rt c k) * …) -/ ring

theorem wig_unit (a j k : ℕ) :
    wig 0 a a 0 j k = if j + k = 2 * a then (-1) ^ k * (1 / √(2 * a + 1)) else 0 := by
  rw [wig_eq]
  --> ⊢ rho 0 0 * rho a j * rho a k * jet 0 a a 0 j k = if j + k = 2 * a then (-1) ^ k * (1 / √(2 * ↑a + 1)) else 0
  split_ifs with h
  --> h : j + k = 2 * a  ⊢ rho 0 0 * rho a j * rho a k * jet 0 a a 0 j k = (-1) ^ k * (1 / √(2 * ↑a + 1))
  · have e := basic_top 0 0 j k
    --> e : basic (j + k) 0 0 (0 + 0) j k = (-1) ^ (k + 0) * (↑(0 + 0)! / (↑0! * ↑0!))
    rw [h, two_mul, add_zero] at e
    --> e : basic (a + a) 0 0 0 j k = (-1) ^ (k + 0) * (↑0! / (↑0! * ↑0!))
    rw [mul_assoc (rho 0 0), rho_mul h, jet, delta_unit]
    --> ⊢ rho 0 0 * 1 * (1 / √(2 * ↑a + 1) * basic (a + a - 0) (a + 0 - a) (0 + a - a) 0 j k) = (-1) ^ k * (1 / √(2 * ↑a + 1))
    simp [rho, rt, e, mul_comm]
  --> h : ¬j + k = 2 * a  ⊢ rho 0 0 * rho a j * rho a k * jet 0 a a 0 j k = 0
  · rw [(isInv_jet 0 a a).zero (by omega), mul_zero]

/-! ### The real basis -/

/-- The change to the real basis, on one leg. -/
def toReal (a : ℕ) (f : ℕ → ℂ) (x : ℕ) : ℂ :=
  (1 + Complex.I) / 2 * f x + (1 - Complex.I) / 2 * ((-1) ^ x * f (2 * a - x))

/-- The same on two legs. -/
def toReal2 (a b : ℕ) (A : ℕ → ℕ → ℂ) (x y : ℕ) : ℂ := toReal a (fun i => toReal b (A i) y) x

/-- In the real basis, the invariant form is the dot product. -/
theorem toReal2_trace (a : ℕ) (A : ℕ → ℕ → ℂ) :
    ∑ x ∈ range (2 * a + 1), toReal2 a a A x x = ∑ w ∈ antidiagonal (2 * a), (-1) ^ w.1 * A w.1 w.2 := by
  have h (f : ℕ × ℕ → ℂ) :
      ∑ w ∈ antidiagonal (2 * a), f w = (∑ w ∈ antidiagonal (2 * a), (f w + f w.swap)) / 2 := by
    rw [sum_add_distrib, Nat.sum_antidiagonal_swap]; /-> ⊢ … = (∑ x ∈ …, f x + ∑ p ∈ HasAntidiagonal.antidiagonal (2 * a), f p) / 2 -/ ring
  rw [← Nat.sum_antidiagonal_eq_sum_range_succ fun x _ => toReal2 a a A x x, h, eq_comm, h]
  --> ⊢ (∑ w ∈ …, ((-1) ^ w.1 * A w.1 w.2 + (-1) ^ w.swap.1 * A w.swap.1 w.swap.2)) / 2 = (∑ w ∈ HasAntidiagonal.antidiagonal (2 * a), (toReal2 a a A w.1 w.1 + toReal2 a a A w.swap.1 w.swap.1)) / 2
  refine congrArg (· / 2) (anti_congr fun i j e => ?_)
  --> i j : ℕ;  e : i + j = 2 * a
  --> ⊢ (-1) ^ (i, j).1 * A (i, j).1 (i, j).2 + (-1) ^ (i, j).swap.1 * A (i, j).swap.1 (i, j).swap.2 = toReal2 a a A (i, j).1 (i, j).1 + toReal2 a a A (i, j).swap.1 (i, j).swap.1
  simp only [toReal2, toReal, Prod.swap, ← e, Nat.add_sub_cancel, Nat.add_sub_cancel_left,
    sign_congr (show j % 2 = i % 2 by omega)]
  have := Complex.I_sq
  --> this : Complex.I ^ 2 = -1  ⊢ (long)
  obtain s | s := neg_one_pow_eq_or ℂ i <;> rw [s] <;> grobner

theorem toReal2_mul (a b c : ℕ) (A B : ℕ → ℕ → ℂ) (x z : ℕ) :
    ∑ y ∈ range (2 * b + 1), toReal2 a b A x y * toReal2 b c B y z
      = toReal2 a c (fun i k => ∑ w ∈ antidiagonal (2 * b), (-1) ^ w.1 * (A i w.2 * B w.1 k)) x z := by
  refine Eq.trans (sum_congr rfl fun y _ => ?_)
    ((toReal2_trace b fun j j' => toReal a (A · j') x * toReal c (B j) z).trans ?_)
  --> y : ℕ;  x✝ : y ∈ range (2 * b + 1)
  --> ⊢ … = toReal2 b b (fun j j' => toReal a (fun x => A x j') x * toReal c (B j) z) y y
  · simp only [toReal2, toReal]; ring
  --> ⊢ ∑ w ∈ …, (-1) ^ w.1 * (toReal a (fun x => A x w.2) x * toReal c (B w.1) z) = toReal2 a c (fun i k => ∑ w ∈ HasAntidiagonal.antidiagonal (2 * b), (-1) ^ w.1 * (A i w.2 * B w.1 k)) x z
  · simp only [toReal2, toReal, mul_sum, ← sum_add_distrib]
    exact sum_congr rfl fun _ _ => by ring

/-- So a triangle is the same in both bases. -/
theorem toReal2_tr3 (d e f : ℕ) (A B C : ℕ → ℕ → ℂ) :
    ∑ u ∈ range (2 * d + 1), ∑ v ∈ range (2 * e + 1), ∑ r ∈ range (2 * f + 1),
      toReal2 e f A v r * toReal2 f d B r u * toReal2 d e C u v
      = tr3 (fun i _ => (-1) ^ i) (2 * d) (2 * e) (2 * f) A B C := by
  rw [sum_comm, tr3, sum_comm (s := antidiagonal (2 * d))]
  --> ⊢ ∑ y ∈ range (2 * e + 1), ∑ x ∈ range (2 * d + 1), ∑ r ∈ range (2 * f + 1), toReal2 e f A y r * toReal2 f d B r x * toReal2 d e C x y = ∑ y ∈ HasAntidiagonal.antidiagonal (2 * e), ∑ x ∈ HasAntidiagonal.antidiagonal (2 * d), ∑ w ∈ HasAntidiagonal.antidiagonal (2 * f), (-1) ^ x.1 * (-1) ^ y.1 * (-1) ^ w.1 * (A y.1 w.2 * B w.1 x.2 * C x.1 y.2)
  simp only [← sum_mul, toReal2_mul, toReal2_trace]
  --> ⊢ ∑ w ∈ …, (-1) ^ w.1 * ∑ w_1 ∈ …, (-1) ^ w_1.1 * ((∑ w_2 ∈ …, (-1) ^ w_2.1 * (A w.1 w_2.2 * B w_2.1 w_1.2)) * C w_1.1 w.2) = ∑ y ∈ HasAntidiagonal.antidiagonal (2 * e), ∑ x ∈ HasAntidiagonal.antidiagonal (2 * d), ∑ w ∈ HasAntidiagonal.antidiagonal (2 * f), …
  simp only [sum_mul, mul_sum]
  --> ⊢ ∑ x ∈ …, ∑ x_1 ∈ …, ∑ i ∈ …, (-1) ^ x.1 * ((-1) ^ x_1.1 * ((-1) ^ i.1 * (A x.1 i.2 * B i.1 x_1.2) * C x_1.1 x.2)) = …
  exact sum_congr rfl fun _ _ => sum_congr rfl fun _ _ => sum_congr rfl fun _ _ => by ring

/-- The change of basis on an outer leg. Turning the triangle lets `simp` go on to the next leg. -/
theorem tr3_toReal (g : ℕ → ℕ → ℂ) (p q r a x : ℕ) (A : ℕ → ℕ → ℕ → ℂ) (B C : ℕ → ℕ → ℂ) :
    tr3 g p q r (fun j k => toReal a (A · j k) x) B C
      = toReal a (fun i => tr3 g q r p B C (A i)) x := by
  simp only [← tr3_cyc g p q r]
  --> ⊢ tr3 g p q r (fun j k => toReal a (fun x => A x j k) x) B C = toReal a (fun i => tr3 g p q r (A i) B C) x
  simp only [tr3, toReal, mul_sum, ← sum_add_distrib]
  exact sum_congr rfl fun _ _ => sum_congr rfl fun _ _ => sum_congr rfl fun _ _ => by ring

/-- By `wig_reflect`, the eight terms on the right combine into four real ones. -/
theorem t3j_eq_toReal {a b c x y z : ℕ} (hx : x < 2 * a + 1) (hy : y < 2 * b + 1) (hz : z < 2 * c + 1) :
    (t3j a b c x y z : ℂ) = toReal2 b c (fun j k => toReal a (fun i => wig a b c i j k) x) y z := by
  have fl {a x : ℕ} (h : x < 2 * a + 1) :
      ∃ x', 2 * a - x = x' ∧ x + x' = 2 * a ∧ x' + x = 2 * a ∧ (-1 : ℝ) ^ x' = (-1) ^ x :=
    ⟨_, rfl, by omega, by omega, sign_congr (by omega)⟩
  obtain ⟨x', x0, x1, x2, x3⟩ := fl hx
  --> x' : ℕ;  x0 : 2 * a - x = x';  x1 : x + x' = 2 * a;  x2 : x' + x = 2 * a;  x3 : (-1) ^ x' = (-1) ^ x
  obtain ⟨y', y0, y1, y2, y3⟩ := fl hy
  --> y' : ℕ;  y0 : 2 * b - y = y';  y1 : y + y' = 2 * b;  y2 : y' + y = 2 * b;  y3 : (-1) ^ y' = (-1) ^ y
  obtain ⟨z', z0, z1, z2, z3⟩ := fl hz
  --> z' : ℕ;  z0 : 2 * c - z = z';  z1 : z + z' = 2 * c;  z2 : z' + z = 2 * c;  z3 : (-1) ^ z' = (-1) ^ z
  simp only [t3j, toReal2, toReal, x0, y0, z0]
  rw [wig_reflect x1 y1 z1, wig_reflect x2 y1 z1, wig_reflect x1 y2 z1, wig_reflect x1 y1 z2, x3, y3, z3]
  push_cast
  have sq (n : ℕ) : ((-1 : ℂ) ^ n) ^ 2 = 1 := by rw [pow_right_comm, neg_one_sq, one_pow]
  have h1 := sq x
  --> h1 : ((-1) ^ x) ^ 2 = 1  ⊢ (long)
  have h2 := sq y
  --> h2 : ((-1) ^ y) ^ 2 = 1  ⊢ (long)
  have h3 := sq z
  --> h3 : ((-1) ^ z) ^ 2 = 1  ⊢ (long)
  have h4 := Complex.I_sq
  --> h4 : Complex.I ^ 2 = -1  ⊢ (long)
  clear * - h1 h2 h3 h4
  generalize (-1 : ℂ) ^ x = s, (-1 : ℂ) ^ y = t, (-1 : ℂ) ^ z = u at *
  --> s t u : ℂ;  h1 : s ^ 2 = 1;  h2 : t ^ 2 = 1;  h3 : u ^ 2 = 1  ⊢ (long)
  grobner

theorem t3j_recouple (a b c d e f x y z : ℕ) (hx : x < 2 * a + 1) (hy : y < 2 * b + 1)
    (hz : z < 2 * c + 1) :
    ∑ u ∈ range (2 * d + 1), ∑ v ∈ range (2 * e + 1), ∑ r ∈ range (2 * f + 1),
      t3j a e f x v r * t3j b f d y r u * t3j c d e z u v = s6j a b c d e f * t3j a b c x y z := by
  have h (x y z : ℕ) : tr3 (fun i _ => (-1 : ℂ) ^ i) (2 * d) (2 * e) (2 * f)
      (fun j k => wig a e f x j k) (fun j k => wig b f d y j k) (fun j k => wig c d e z j k)
      = s6j a b c d e f * wig a b c x y z := by
    rw [← Complex.ofReal_mul, ← wig_recouple, tr3, tr3]
    push_cast; rfl
  --> h : ∀ (x y z : ℕ), (tr3 (fun i x => (-1) ^ i) (2 * d) (2 * e) (2 * f) (fun j k => ↑(wig a e f x j k)) (fun j k => ↑(wig b f d y j k)) fun j k => ↑(wig c d e z j k)) = ↑(s6j a b c d e f) * ↑(wig a b c x y z)
  apply Complex.ofReal_injective
  --> ⊢ ↑(∑ u ∈ range (2 * d + 1), …) = ↑(s6j a b c d e f * t3j a b c x y z)
  push_cast
  --> ⊢ ∑ x_1 ∈ range (2 * d + 1), ∑ x_2 ∈ range (2 * e + 1), ∑ x_3 ∈ range (2 * f + 1), ↑(t3j a e f x x_2 x_3) * ↑(t3j b f d y x_3 x_1) * ↑(t3j c d e z x_1 x_2) = ↑(s6j a b c d e f) * ↑(t3j a b c x y z)
  rw [sum_congr rfl fun u hu => sum_congr rfl fun v hv => sum_congr rfl fun r hr => by
    --> u : ℕ;  hu : u ∈ range (2 * d + 1);  v : ℕ;  hv : v ∈ range (2 * e + 1);  r : ℕ
    --> hr : r ∈ range (2 * f + 1)
    --> ⊢ ↑(t3j a e f x v r) * ↑(t3j b f d y r u) * ↑(t3j c d e z u v) = ?m.247 u v r
    rw [t3j_eq_toReal hx (mem_range.1 hv) (mem_range.1 hr),
      t3j_eq_toReal hy (mem_range.1 hr) (mem_range.1 hu),
      t3j_eq_toReal hz (mem_range.1 hu) (mem_range.1 hv)]]
  --> ⊢ ∑ u ∈ range (2 * d + 1), ∑ v ∈ range (2 * e + 1), ∑ r ∈ range (2 * f + 1), toReal2 e f (fun j k => toReal a (fun i => ↑(wig a e f i j k)) x) v r * toReal2 f d (fun j k => toReal b (fun i => ↑(wig b f d i j k)) y) r u * toReal2 d e (fun j k => toReal c (fun i => ↑(wig c d e i j k)) z) u v = …
  rw [toReal2_tr3, t3j_eq_toReal hx hy hz]
  --> ⊢ (tr3 (fun i x => (-1) ^ i) (2 * d) (2 * e) (2 * f) … … fun j k => …) = ↑(s6j a b c d e f) * toReal2 b c (fun j k => toReal a (fun i => ↑(wig a b c i j k)) x) y z
  simp only [tr3_toReal, h]
  --> ⊢ toReal a (fun i => toReal b (fun i_1 => toReal c (fun i_2 => ↑(s6j a b c d e f) * ↑(wig a b c i i_1 i_2)) z) y) x = …
  simp only [toReal2, toReal]
  ring

theorem t3j_zero (a b c x y z : ℕ) (h : ¬Tri a b c) : t3j a b c x y z = 0 := by
  simp [t3j, wig, delta_zero h]

theorem t3j_cyc (a b c x y z : ℕ) : t3j a b c x y z = t3j b c a y z x := by
  simp only [t3j, wig_cyc a b c]; /-> ⊢ ((-1) ^ x * wig b c a y z (2 * a - x) + (-1) ^ y * wig b c a (2 * b - y) z x + (-1) ^ z * wig b c a y (2 * c - z) x - wig b c a y z x) / 2 = ((-1) ^ y * wig b c a (2 * b - y) z x + (-1) ^ z * wig b c a y (2 * c - z) x + (-1) ^ x * wig b c a y z (2 * a - x) - wig b c a y z x) / 2 -/ ring

theorem t3j_swap (a b c x y z : ℕ) : t3j a c b x z y = (-1) ^ (a + b + c) * t3j a b c x y z := by
  simp only [t3j, wig_swap a b c]; /-> ⊢ ((-1) ^ x * ((-1) ^ (a + b + c) * wig a b c (2 * a - x) y z) + (-1) ^ z * ((-1) ^ (a + b + c) * wig a b c x y (2 * c - z)) + (-1) ^ y * ((-1) ^ (a + b + c) * wig a b c x (2 * b - y) z) - (-1) ^ (a + b + c) * wig a b c x y z) / 2 = (-1) ^ (a + b + c) * (((-1) ^ x * wig a b c (2 * a - x) y z + (-1) ^ y * wig a b c x (2 * b - y) z + (-1) ^ z * wig a b c x y (2 * c - z) - wig a b c x y z) / 2) -/ ring

theorem t3j_unit (a y z : ℕ) (hy : y < 2 * a + 1) (hz : z < 2 * a + 1) :
    t3j 0 a a 0 y z = if y = z then 1 / √(2 * a + 1) else 0 := by
  have e1 : 2 * a - y + z = 2 * a ↔ y = z := by omega
  have e2 : y + (2 * a - z) = 2 * a ↔ y = z := by omega
  rw [t3j, wig_unit a (2 * a - y), wig_unit a y (2 * a - z),
    sign_congr (show (2 * a - z) % 2 = z % 2 by omega)]
  --> ⊢ ((((-1) ^ 0 * wig 0 a a (2 * 0 - 0) y z + (-1) ^ y * if 2 * a - y + z = 2 * a then (-1) ^ z * (1 / √(2 * ↑a + 1)) else 0) + (-1) ^ z * if y + (2 * a - z) = 2 * a then (-1) ^ z * (1 / √(2 * ↑a + 1)) else 0) - wig 0 a a 0 y z) / 2 = …
  simp only [e1, e2, mul_zero, Nat.sub_zero]
  --> ⊢ ((((-1) ^ 0 * wig 0 a a 0 y z + (-1) ^ y * if y = z then (-1) ^ z * (1 / √(2 * ↑a + 1)) else 0) + (-1) ^ z * if y = z then (-1) ^ z * (1 / √(2 * ↑a + 1)) else 0) - wig 0 a a 0 y z) / 2 = …
  split_ifs with h
  --> h : y = z
  --> ⊢ ((-1) ^ 0 * wig 0 a a 0 y z + (-1) ^ y * ((-1) ^ z * (1 / √(2 * ↑a + 1))) + (-1) ^ z * ((-1) ^ z * (1 / √(2 * ↑a + 1))) - wig 0 a a 0 y z) / 2 = 1 / √(2 * ↑a + 1)
  · obtain s | s := neg_one_pow_eq_or ℝ z <;> rw [h, s] <;> ring
  --> h : ¬y = z  ⊢ ((-1) ^ 0 * wig 0 a a 0 y z + (-1) ^ y * 0 + (-1) ^ z * 0 - wig 0 a a 0 y z) / 2 = 0
  · ring

theorem s6j_unit (h : Tri a b c) :
    s6j 0 c c b a a = (-1) ^ (a + b + c) / (√(2 * a + 1) * √(2 * c + 1)) := by
  have hd := delta_sq h
  --> hd : delta a b c ^ 2 = ↑(b + c - a)! * ↑(c + a - b)! * ↑(a + b - c)! / ↑(a + b + c + 1)!
  rw [s6j, nrm, delta_unit, delta_unit, delta_swap c a b, delta_cyc c a b]
  --> ⊢ 1 / √(2 * ↑c + 1) * ↑(0 + c + c + 1)! / ↑(c + c - 0)! * (1 / √(2 * ↑a + 1) / (↑(a + 0 - a)! * ↑(0 + a - a)!)) * ((-1) ^ (c + a + b) * delta a b c) * (delta a b c / (↑(b + a - c)! * ↑(a + c - b)! * ↑(c + b - a)!)) * ∑ n ∈ range (min (a + b - c) (c + 0 - c) + 1), term6j 0 c c b a a n = …
  simp only [zero_add, add_zero, Nat.sub_self, Nat.sub_zero, Nat.min_zero, sum_range_one, term6j,
    Nat.choose_zero_right, met, Nat.factorial_zero]
  --> ⊢ 1 / √(2 * ↑c + 1) * ↑(c + c + 1)! / ↑(c + c)! * (1 / √(2 * ↑a + 1) / (↑1 * ↑1)) * ((-1) ^ (c + a + b) * delta a b c) * … * (↑1 * ↑((c + a + b + 1).choose (a + b - c)) * ↑1 * ((-1) ^ (c + c) * ↑(c + c)! * ↑(a + b - c)!)) = …
  rw [Nat.cast_choose ℝ (show a + b - c ≤ c + a + b + 1 by omega),
    show c + a + b + 1 - (a + b - c) = c + c + 1 by omega, add_rotate c a b, add_comm b a,
    add_comm a c, add_comm c b, sign_congr (show (c + c) % 2 = 0 % 2 by omega)]
  --> ⊢ … * ((-1) ^ (a + b + c) * delta a b c) * (delta a b c / (↑(a + b - c)! * ↑(c + a - b)! * ↑(b + c - a)!)) * (↑1 * (↑(a + b + c + 1)! / (↑(a + b - c)! * ↑(c + c + 1)!)) * ↑1 * ((-1) ^ 0 * ↑(c + c)! * ↑(a + b - c)!)) = …
  push_cast
  --> ⊢ … * (1 / √(2 * ↑a + 1) / (1 * 1)) * ((-1) ^ (a + b + c) * delta a b c) * … * (1 * … * 1 * …) = …
  field_simp
  --> ⊢ delta a b c ^ 2 * ↑(a + b + c + 1)! = ↑(a + b - c)! * ↑(c + a - b)! * ↑(b + c - a)!
  rw [hd]
  --> ⊢ ↑(b + c - a)! * ↑(c + a - b)! * ↑(a + b - c)! / ↑(a + b + c + 1)! * ↑(a + b + c + 1)! = …
  field_simp

/-- A triangle with an outer leg of spin 0 is a loop of two vertices. -/
theorem t3j_orth (a b c c' z z' : ℕ) (hz : z < 2 * c + 1) (hz' : z' < 2 * c' + 1) :
    ∑ x ∈ range (2 * a + 1), ∑ y ∈ range (2 * b + 1), t3j a b c x y z * t3j a b c' x y z'
      = if c = c' ∧ z = z' ∧ Tri a b c then 1 / (2 * (c : ℝ) + 1) else 0 := by
  by_cases h : Tri a b c; swap
  --> h : ¬Tri a b c
  · rw [if_neg (by tauto)]; /-> ⊢ ∑ x ∈ range (2 * a + 1), ∑ y ∈ range (2 * b + 1), t3j a b c x y z * t3j a b c' x y z' = 0 -/ simp [t3j_zero _ _ _ _ _ _ h]
  --> h : Tri a b c
  refine mul_left_cancel₀ (a := (-1) ^ (a + b + c') / √(2 * a + 1)) (by positivity)
    (Eq.trans ?_ ((t3j_recouple 0 c c' b a a 0 z z' one_pos hz hz').trans ?_))
  --> ⊢ (-1) ^ (a + b + c') / √(2 * ↑a + 1) * … = ∑ u ∈ range (2 * b + 1), ∑ v ∈ range (2 * a + 1), ∑ r ∈ range (2 * a + 1), t3j 0 a a 0 v r * t3j c a b z r u * t3j c' b a z' u v
  · rw [sum_comm]
    --> ⊢ (-1) ^ (a + b + c') / √(2 * ↑a + 1) * ∑ y ∈ range (2 * b + 1), ∑ x ∈ range (2 * a + 1), t3j a b c x y z * t3j a b c' x y z' = …
    simp only [mul_sum]
    --> ⊢ ∑ x ∈ range (2 * b + 1), ∑ i ∈ range (2 * a + 1), (-1) ^ (a + b + c') / √(2 * ↑a + 1) * (t3j a b c i x z * t3j a b c' i x z') = …
    refine sum_congr rfl fun y _ => sum_congr rfl fun x hx => ?_
    --> y : ℕ;  x✝ : y ∈ range (2 * b + 1);  x : ℕ;  hx : x ∈ range (2 * a + 1)
    --> ⊢ (-1) ^ (a + b + c') / √(2 * ↑a + 1) * (t3j a b c x y z * t3j a b c' x y z') = ∑ r ∈ range (2 * a + 1), t3j 0 a a 0 x r * t3j c a b z r y * t3j c' b a z' y x
    rw [sum_eq_single_of_mem x hx fun r hr e => by
      --> r : ℕ;  hr : r ∈ range (2 * a + 1);  e : r ≠ x
      --> ⊢ t3j 0 a a 0 x r * t3j c a b z r y * t3j c' b a z' y x = 0
      rw [t3j_unit a x r (mem_range.1 hx) (mem_range.1 hr), if_neg e.symm]; /-> ⊢ 0 * t3j c a b z r y * t3j c' b a z' y x = 0 -/ ring]
    --> ⊢ … = t3j 0 a a 0 x x * t3j c a b z x y * t3j c' b a z' y x
    rw [t3j_unit a x x (mem_range.1 hx) (mem_range.1 hx), if_pos rfl, t3j_swap c' a b, t3j_cyc c a b,
      t3j_cyc c' a b]
    --> ⊢ … = 1 / √(2 * ↑a + 1) * t3j a b c x y z * ((-1) ^ (c' + a + b) * t3j a b c' x y z')
    ring
  --> ⊢ s6j 0 c c' b a a * t3j 0 c c' 0 z z' = (-1) ^ (a + b + c') / √(2 * ↑a + 1) * …
  · by_cases e : c = c'
    --> e : c = c'
    · subst e
      --> hz' : z' < 2 * c + 1
      --> ⊢ s6j 0 c c b a a * t3j 0 c c 0 z z' = (-1) ^ (a + b + c) / √(2 * ↑a + 1) * if c = c ∧ z = z' ∧ Tri a b c then 1 / (2 * ↑c + 1) else 0
      rw [s6j_unit h, t3j_unit c z z' hz hz']
      --> ⊢ ((-1) ^ (a + b + c) / (√(2 * ↑a + 1) * √(2 * ↑c + 1)) * if z = z' then 1 / √(2 * ↑c + 1) else 0) = …
      simp only [true_and, eq_true h, and_true]
      --> ⊢ … = (-1) ^ (a + b + c) / √(2 * ↑a + 1) * if z = z' then 1 / (2 * ↑c + 1) else 0
      split_ifs
      --> h✝ : z = z'  ⊢ … * (1 / √(2 * ↑c + 1)) = (-1) ^ (a + b + c) / √(2 * ↑a + 1) * (1 / (2 * ↑c + 1))
      · field_simp
        --> ⊢ 2 * ↑c + 1 = √(2 * ↑c + 1) ^ 2
        rw [Real.sq_sqrt (by positivity)]
      --> h✝ : ¬z = z'
      --> ⊢ (-1) ^ (a + b + c) / (√(2 * ↑a + 1) * √(2 * ↑c + 1)) * 0 = (-1) ^ (a + b + c) / √(2 * ↑a + 1) * 0
      · ring
    --> e : ¬c = c'
    · rw [t3j_zero _ _ _ _ _ _ (by omega), if_neg (by tauto)]; /-> ⊢ s6j 0 c c' b a a * 0 = (-1) ^ (a + b + c') / √(2 * ↑a + 1) * 0 -/ ring

/-- All that Symmetry/ needs to know about `t3j` and `s6j`. -/
theorem threeJ_t3j : ThreeJ t3j s6j :=
  ⟨t3j_zero, t3j_cyc, t3j_swap, t3j_orth, t3j_recouple⟩

end

end Kagome.Wigner

end

section -- Joined.Value.Kernel.SixJ



/-! The numerical program computes `s6j`. -/

namespace Kagome.Kernel

open Finset Wigner

theorem s6j_zero {a b c d e f : ℕ} (h : ¬(Tri a b c ∧ Tri a e f ∧ Tri b f d ∧ Tri c d e)) :
    s6j a b c d e f = 0 := by
  rw [not_and_or, not_and_or (a := Tri a e f), not_and_or (a := Tri b f d)] at h
  --> h : ¬Tri a b c ∨ ¬Tri a e f ∨ ¬Tri b f d ∨ ¬Tri c d e
  obtain h | h | h | h := h <;> simp only [s6j, nrm, delta_zero h, zero_div, zero_mul, mul_zero]

theorem sixJ_eq : Numerics.sixJ = s6j := by
  funext a b c d e f
  --> a b c d e f : ℕ  ⊢ Numerics.sixJ a b c d e f = s6j a b c d e f
  simp only [Numerics.sixJ]
  --> ⊢ (if (a ≤ b + c ∧ b ≤ c + a ∧ c ≤ a + b) ∧ (a ≤ e + f ∧ e ≤ f + a ∧ f ≤ a + e) ∧ (b ≤ f + d ∧ f ≤ d + b ∧ d ≤ b + f) ∧ c ≤ d + e ∧ d ≤ e + c ∧ e ≤ c + d then Numerics.sixV1 a b c * Numerics.sixV2 a e f * Numerics.sixV3 b f d * Numerics.sixV4 c d e * ∑ n ∈ range (min (f + d - b) (c + a - b) + 1 - (c + a - b - (e + c - d))), Numerics.sixTerm a b c d e f (c + a - b - (e + c - d) + n) else 0) = s6j a b c d e f
  split_ifs with h
  --> h : (a ≤ b + c ∧ b ≤ c + a ∧ c ≤ a + b) ∧ (a ≤ e + f ∧ e ≤ f + a ∧ f ≤ a + e) ∧ (b ≤ f + d ∧ f ≤ d + b ∧ d ≤ b + f) ∧ c ≤ d + e ∧ d ≤ e + c ∧ e ≤ c + d
  --> ⊢ … = s6j a b c d e f
  · refine congrArg₂ (· * ·) rfl ((sum_Ico_eq_sum_range (term6j a b c d e f) _ _).symm.trans ?_)
    --> ⊢ ∑ k ∈ Ico (c + a - b - (e + c - d)) (min (f + d - b) (c + a - b) + 1), term6j a b c d e f k = ∑ n ∈ range (min (f + d - b) (c + a - b) + 1), term6j a b c d e f n
    refine sum_subset (fun n hn => mem_range.2 (mem_Ico.1 hn).2) fun n h1 h2 => ?_
    --> n : ℕ;  h1 : n ∈ range (min (f + d - b) (c + a - b) + 1)
    --> h2 : n ∉ Ico (c + a - b - (e + c - d)) (min (f + d - b) (c + a - b) + 1)  ⊢ term6j a b c d e f n = 0
    simp only [mem_range, mem_Ico] at h1 h2
    --> h1 : n < min (f + d - b) (c + a - b) + 1
    --> h2 : ¬(c + a - b - (e + c - d) ≤ n ∧ n < min (f + d - b) (c + a - b) + 1)
    simp [term6j, Nat.choose_eq_zero_of_lt (show e + c - d < c + a - b - n by omega)]
  --> h : ¬((a ≤ b + c ∧ b ≤ c + a ∧ c ≤ a + b) ∧ (a ≤ e + f ∧ e ≤ f + a ∧ f ≤ a + e) ∧ (b ≤ f + d ∧ f ≤ d + b ∧ d ≤ b + f) ∧ c ≤ d + e ∧ d ≤ e + c ∧ e ≤ c + d)
  --> ⊢ 0 = s6j a b c d e f
  · exact (s6j_zero h).symm

theorem threeJ_sixJ : ThreeJ t3j Numerics.sixJ := sixJ_eq ▸ threeJ_t3j

end Kagome.Kernel

end

section -- Sphere.Mean


/-! Means of polynomials over the sphere. They follow from rotation invariance alone, without calculus. -/

namespace Kagome.Sphere

noncomputable section

open MvPolynomial MeasureTheory Problem

instance finite_area : IsFiniteMeasure area := by unfold area; /-> ⊢ IsFiniteMeasure volume.toSphere -/ infer_instance

instance openPos_area : area.IsOpenPosMeasure := by unfold area; /-> ⊢ volume.toSphere.IsOpenPosMeasure -/ infer_instance

instance neZero_area : NeZero area :=
  ⟨Measure.measure_univ_ne_zero.1 (isOpen_univ.measure_ne_zero _ ⟨⟨PiLp.single 2 0 1, by simp⟩, trivial⟩)⟩

/-- The uniform probability measure on the sphere. -/
def unif : Measure Spin := (area Set.univ)⁻¹ • area

instance prob_unif : IsProbabilityMeasure unif := isProbabilityMeasureSMul

instance sigma_area : SigmaFinite area := IsFiniteMeasure.toSigmaFinite _

instance sigma_unif : SigmaFinite unif := IsFiniteMeasure.toSigmaFinite _

instance compacts_unif : IsFiniteMeasureOnCompacts unif := ⟨fun _ _ => measure_lt_top ..⟩

theorem integrable {E : Type} [NormedAddCommGroup E] {f : Spin → E} (hf : Continuous f) : Integrable f unif :=
  hf.integrable_of_hasCompactSupport (.of_compactSpace f)

theorem dot_self (s : Spin) : dot s s = 1 := by
  simpa [dot, sq] using (EuclideanSpace.norm_sq_eq s.val).symm

/-! ### Rotation invariance -/

abbrev Space := EuclideanSpace ℝ (Fin 3)

instance : SigmaFinite (volume : Measure Space) := sigmaFinite_of_locallyFinite

/-- An isometry preserves the volume, since the image is invariant under translation and agrees on the unit ball. -/
theorem map_volume (R : Space ≃ₗᵢ[ℝ] Space) : volume.map R = volume := by
  have : (volume.map R).IsAddLeftInvariant :=
    isAddLeftInvariant_map ⟨R, R.map_add⟩ R.continuous.measurable R.surjective
  have : SigmaFinite (volume.map R) := R.toHomeomorph.measurableEmbedding.sigmaFinite_map
  have h0 := (Metric.measure_ball_pos volume (0 : Space) one_pos).ne'
  --> h0 : volume (Metric.ball 0 1) ≠ 0
  ext1 s _
  --> s : Set Space;  a✝ : MeasurableSet s  ⊢ (Measure.map (⇑R) volume) s = volume s
  have h := measure_add_measure_eq (volume.map R) volume _ s h0 measure_ball_ne_top
  --> h : (Measure.map (⇑R) volume) (Metric.ball 0 1) * volume s = volume (Metric.ball 0 1) * (Measure.map (⇑R) volume) s
  rw [Measure.map_apply R.continuous.measurable measurableSet_ball, R.preimage_ball, R.symm.map_zero] at h
  --> h : volume (Metric.ball 0 1) * volume s = volume (Metric.ball 0 1) * (Measure.map (⇑R) volume) s
  exact (ENNReal.mul_right_inj h0 measure_ball_ne_top).1 h.symm

theorem integral_isometry (R : Space ≃ₗᵢ[ℝ] Space) {f : Space → ℝ} (hf : Continuous f) :
    ∫ x : Spin, f x ∂unif = ∫ x : Spin, f (R x) ∂unif := by
  let r (R : Space ≃ₗᵢ[ℝ] Space) (x : Spin) : Spin := ⟨R x, by
    --> x : ↑Spin  ⊢ R ↑x ∈ Spin
    rw [mem_sphere_zero_iff_norm, R.norm_map, norm_eq_of_mem_sphere]⟩
  have hr : Measurable (r R) := (R.continuous.measurable.comp measurable_subtype_coe).subtype_mk
  have e : unif.map (r R) = unif := by
    rw [unif, Measure.map_smul]
    --> ⊢ (area Set.univ)⁻¹ • Measure.map (r R) area = (area Set.univ)⁻¹ • area
    congr 1; ext1 s hs
    --> s : Set ↑Spin;  hs : MeasurableSet s  ⊢ (Measure.map (r R) area) s = area s
    rw [Measure.map_apply hr hs, area, Measure.toSphere_apply' _ hs, Measure.toSphere_apply' _ (hr hs)]
    --> ⊢ ↑(Module.finrank ℝ (EuclideanSpace ℝ (Fin 3))) * volume (Set.Ioo 0 1 • Subtype.val '' r R ⁻¹' s) = ↑(Module.finrank ℝ (EuclideanSpace ℝ (Fin 3))) * volume (Set.Ioo 0 1 • Subtype.val '' s)
    conv_rhs => rw [← map_volume R, MeasurableEmbedding.map_apply (f := R) R.toHomeomorph.measurableEmbedding]
    --> ⊢ … = … * volume (⇑R ⁻¹' (Set.Ioo 0 1 • Subtype.val '' s))
    refine congrArg _ (congrArg _ (Set.Subset.antisymm ?_ ?_))
    --> ⊢ Set.Ioo 0 1 • Subtype.val '' r R ⁻¹' s ⊆ ⇑R ⁻¹' (Set.Ioo 0 1 • Subtype.val '' s)
    · rintro _ ⟨t, ht, _, ⟨x, hx, rfl⟩, rfl⟩
      --> t : ℝ;  ht : t ∈ Set.Ioo 0 1;  x : ↑(Metric.sphere 0 1);  hx : x ∈ r R ⁻¹' s
      --> ⊢ (fun x1 x2 => x1 • x2) t ↑x ∈ ⇑R ⁻¹' (Set.Ioo 0 1 • Subtype.val '' s)
      exact ⟨t, ht, _, ⟨_, hx, rfl⟩, (R.map_smul _ _).symm⟩
    --> ⊢ ⇑R ⁻¹' (Set.Ioo 0 1 • Subtype.val '' s) ⊆ Set.Ioo 0 1 • Subtype.val '' r R ⁻¹' s
    · rintro y ⟨t, ht, _, ⟨x, hx, rfl⟩, h⟩
      --> y : EuclideanSpace ℝ (Fin 3);  t : ℝ;  ht : t ∈ Set.Ioo 0 1;  x : ↑(Metric.sphere 0 1);  hx : x ∈ s
      --> h : (fun x1 x2 => x1 • x2) t ↑x = R y  ⊢ y ∈ Set.Ioo 0 1 • Subtype.val '' r R ⁻¹' s
      refine ⟨t, ht, _, ⟨r R.symm x, ?_, rfl⟩, (R.symm.map_smul t x).symm.trans (R.toEquiv.symm_apply_eq.2 h)⟩
      --> ⊢ r R.symm x ∈ r R ⁻¹' s
      rwa [Set.mem_preimage, show r R (r R.symm x) = x from Subtype.ext (R.apply_symm_apply _)]
  conv_lhs => rw [← e]
  --> ⊢ ∫ (x : ↑Spin), f ↑x ∂Measure.map (r R) unif = ∫ (x : ↑Spin), f (R ↑x) ∂unif
  exact integral_map_of_stronglyMeasurable hr (hf.measurable.comp measurable_subtype_coe).stronglyMeasurable

/-- The integrand is odd under a half turn about `v`. -/
theorem half_turn (v : Space) (i j : Fin 3) (n : ℕ) :
    ∫ s : Spin, (v j * s.val i - v i * s.val j) * inner ℝ s.val v ^ n ∂unif = 0 := by
  have : (ℝ ∙ v).HasOrthogonalProjection := @Submodule.HasOrthogonalProjection.ofCompleteSpace _ _ _ _ _ _ (FiniteDimensional.complete ℝ _)
  rw [← CharZero.eq_neg_self_iff, ← integral_neg]
  --> ⊢ … = ∫ (a : ↑Spin), -((v.ofLp j * (↑a).ofLp i - v.ofLp i * (↑a).ofLp j) * inner ℝ (↑a) v ^ n) ∂unif
  refine (integral_isometry (ℝ ∙ v).reflection (f := fun x => (v j * x i - v i * x j) * inner ℝ x v ^ n) (by fun_prop)).trans
    (congrArg _ (funext fun s => ?_))
  --> s : ↑Spin
  --> ⊢ (v.ofLp j * ((ℝ ∙ v).reflection ↑s).ofLp i - v.ofLp i * ((ℝ ∙ v).reflection ↑s).ofLp j) * inner ℝ ((ℝ ∙ v).reflection ↑s) v ^ n = -(… * inner ℝ (↑s) v ^ n)
  rw [LinearIsometryEquiv.inner_map_eq_flip, Submodule.reflection_symm,
    Submodule.reflection_mem_subspace_eq_self (Submodule.mem_span_singleton_self v), Submodule.reflection_singleton_apply]
  --> ⊢ (v.ofLp j * (2 • (inner ℝ v ↑s / ↑‖v‖ ^ 2) • v - ↑s).ofLp i - v.ofLp i * (2 • (inner ℝ v ↑s / ↑‖v‖ ^ 2) • v - ↑s).ofLp j) * inner ℝ (↑s) v ^ n = …
  simp only [PiLp.sub_apply, PiLp.smul_apply, smul_eq_mul, nsmul_eq_mul]
  --> ⊢ (v.ofLp j * (↑2 * (inner ℝ v ↑s / ↑‖v‖ ^ 2 * v.ofLp i) - (↑s).ofLp i) - v.ofLp i * (↑2 * (inner ℝ v ↑s / ↑‖v‖ ^ 2 * v.ofLp j) - (↑s).ofLp j)) * inner ℝ (↑s) v ^ n = …
  ring

/-! ### Complex polynomials -/

abbrev Poly := MvPolynomial (Fin 3) ℂ

def vec (s : Spin) (i : Fin 3) : ℂ := s.val i

theorem vec_dot (s t : Spin) : vec s ⬝ᵥ vec t = dot s t := by
  simp only [dot, dotProduct, vec, Complex.ofReal_sum, Complex.ofReal_mul]

theorem vec_self (s : Spin) : vec s ⬝ᵥ vec s = 1 := by rw [vec_dot, dot_self, Complex.ofReal_one]

/-- The value at a point of the sphere. -/
def ev (s : Spin) : Poly →ₗ[ℂ] ℂ := (aeval (vec s)).toLinearMap

theorem ev_apply (s : Spin) (f : Poly) : ev s f = eval (vec s) f := (rfl)

theorem ev_mul (s : Spin) (f g : Poly) : ev s (f * g) = ev s f * ev s g := eval_mul

theorem ev_pow (s : Spin) (f : Poly) (n : ℕ) : ev s (f ^ n) = ev s f ^ n := eval_pow n

@[fun_prop] theorem continuous_ev (f : Poly) : Continuous (ev · f) := (continuous_eval f).comp (by unfold vec; /-> ⊢ Continuous fun s i => ↑((↑s).ofLp i) -/ fun_prop)

/-- The mean over the sphere. -/
def mean : Poly →ₗ[ℂ] ℂ where
  toFun f := ∫ s, ev s f ∂unif
  map_add' f g := by simp only [LinearMap.map_add, integral_add (integrable (continuous_ev f)) (integrable (continuous_ev g))]
  map_smul' c f := by simp only [LinearMap.map_smul, smul_eq_mul, integral_const_mul, RingHom.id_apply]

theorem mean_congr {f g : Poly} (h : ∀ s, ev s f = ev s g) : mean f = mean g := congrArg (integral unif) (funext h)

theorem mean_real {f : Poly} {g : Spin → ℝ} (h : ∀ s, ev s f = g s) : mean f = ∫ s, g s ∂unif :=
  (congrArg (integral unif) (funext h)).trans integral_complex_ofReal

theorem mean_one : mean 1 = 1 := by simp [mean, ev_apply]

/-- The linear form `v ⬝ᵥ X`. -/
def lin (v : Fin 3 → ℂ) : Poly := ∑ j, C (v j) * X j

theorem ev_lin (s : Spin) (v : Fin 3 → ℂ) : ev s (lin v) = v ⬝ᵥ vec s := by
  simp only [ev_apply, lin, eval_sum, eval_mul, eval_C, eval_X, dotProduct]

theorem lin_homog (v : Fin 3 → ℂ) (n : ℕ) : (lin v ^ n).IsHomogeneous n := by
  have h : (lin v).IsHomogeneous 1 := IsHomogeneous.sum _ _ _ fun _ _ => isHomogeneous_C_mul_X _ _
  simpa only [one_mul] using h.pow n

theorem pderiv_lin (v : Fin 3 → ℂ) (j : Fin 3) : pderiv j (lin v) = C (v j) := by
  simp [lin, Pi.single_apply]

/-- The powers of real linear forms span all polynomials, because the monomials are distinct characters. -/
theorem ext_lin {φ ψ : Poly →ₗ[ℂ] ℂ} (h : ∀ (v : Fin 3 → ℝ) n, φ (lin (v ·) ^ n) = ψ (lin (v ·) ^ n)) (f : Poly) : φ f = ψ f := by
  let χ (k : Fin 3 → ℕ) : (Fin 3 → ℝ) →* ℂ :=
    ⟨⟨fun v => ∏ i, (v i : ℂ) ^ k i, by simp⟩, fun u v => by simp only [Pi.mul_apply, Complex.ofReal_mul, mul_pow, Finset.prod_mul_distrib]⟩
  have inj : χ.Injective := fun k l e => funext fun i => Nat.pow_right_injective le_rfl <| Nat.cast_injective (R := ℂ) <| by
    --> k l : Fin 3 → ℕ;  e : χ k = χ l;  i : Fin 3  ⊢ ↑((fun x => 2 ^ x) (k i)) = ↑((fun x => 2 ^ x) (l i))
    simpa only [χ, MonoidHom.coe_mk, OneHom.coe_mk, apply_ite Complex.ofReal, push_cast, ite_pow, one_pow, Fintype.prod_ite_eq']
      using DFunLike.congr_fun e fun j => if j = i then 2 else 1
  have key (d : Fin 3 → ℕ) : φ (∏ i, X i ^ d i) = ψ (∏ i, X i ^ d i) := by
    refine mul_left_cancel₀ (Nat.cast_ne_zero.2 (Nat.multinomial_pos .univ d).ne')
      (linearIndependent_iff'ₛ.1 ((linearIndependent_monoidHom _ ℂ).comp χ inj) (Finset.univ.piAntidiag (∑ i, d i))
        (fun k => Nat.multinomial .univ k * φ (∏ i, X i ^ k i))
        (fun k => Nat.multinomial .univ k * ψ (∏ i, X i ^ k i)) (funext fun v => ?_) d (by simp))
    --> v : Fin 3 → ℝ
    --> ⊢ (∑ i ∈ Finset.univ.piAntidiag (∑ i, d i), (↑(Nat.multinomial Finset.univ i) * φ (∏ i_1, X i_1 ^ i i_1)) • ((fun f => ⇑f) ∘ χ) i) v = (∑ i ∈ Finset.univ.piAntidiag (∑ i, d i), (↑(Nat.multinomial Finset.univ i) * ψ (∏ i_1, X i_1 ^ i i_1)) • ((fun f => ⇑f) ∘ χ) i) v
    have e := h v (∑ i, d i)
    --> e : φ ((lin fun x => ↑(v x)) ^ ∑ i, d i) = ψ ((lin fun x => ↑(v x)) ^ ∑ i, d i)
    simp only [lin, Finset.sum_pow_eq_sum_piAntidiag, C_mul', smul_pow, Finset.prod_smul, ← C_eq_coe_nat, map_sum,
      LinearMap.map_smul] at e
    --> e : ∑ x ∈ Finset.univ.piAntidiag (∑ i, d i), ↑(Nat.multinomial Finset.univ x) • (∏ i, ↑(v i) ^ x i) • φ (∏ i, X i ^ x i) = ∑ x ∈ Finset.univ.piAntidiag (∑ i, d i), ↑(Nat.multinomial Finset.univ x) • (∏ i, ↑(v i) ^ x i) • ψ (∏ i, X i ^ x i)
    simp only [Finset.sum_apply, Pi.smul_apply, smul_eq_mul, mul_assoc, mul_comm (φ _), mul_comm (ψ _)]
    --> ⊢ ∑ x ∈ Finset.univ.piAntidiag (∑ i, d i), ↑(Nat.multinomial Finset.univ x) * (((fun f => ⇑f) ∘ χ) x v * φ (∏ i, X i ^ x i)) = ∑ x ∈ Finset.univ.piAntidiag (∑ i, d i), ↑(Nat.multinomial Finset.univ x) * (((fun f => ⇑f) ∘ χ) x v * ψ (∏ i, X i ^ x i))
    exact e
  induction f using MvPolynomial.induction_on' with
  --> d : Fin 3 →₀ ℕ;  c : ℂ  ⊢ φ ((monomial d) c) = ψ ((monomial d) c)
  | monomial d c => rw [monomial_eq, Finsupp.prod_pow, C_mul', φ.map_smul, ψ.map_smul, key]
  --> f g : MvPolynomial (Fin 3) ℂ;  hf : φ f = ψ f;  hg : φ g = ψ g  ⊢ φ (f + g) = ψ (f + g)
  | add f g hf hg => rw [φ.map_add, ψ.map_add, hf, hg]

/-- An infinitesimal rotation doesn't change the mean. -/
theorem mean_rotate (i j : Fin 3) : ∀ f : Poly, mean (X i * pderiv j f) = mean (X j * pderiv i f) := by
  have e (φ : Poly →ₗ[ℂ] ℂ) : (∀ (v : Fin 3 → ℝ) n, φ (X i * pderiv j (lin (v ·) ^ n)) = φ (X j * pderiv i (lin (v ·) ^ n))) →
      ∀ f, φ (X i * pderiv j f) = φ (X j * pderiv i f) :=
    @ext_lin (φ ∘ₗ .mulLeft ℂ (X i) ∘ₗ (pderiv j).toLinearMap) (φ ∘ₗ .mulLeft ℂ (X j) ∘ₗ (pderiv i).toLinearMap)
  refine e mean fun v n => ?_
  --> v : Fin 3 → ℝ;  n : ℕ
  --> ⊢ mean (X i * (pderiv j) ((lin fun x => ↑(v x)) ^ n)) = mean (X j * (pderiv i) ((lin fun x => ↑(v x)) ^ n))
  rw [← sub_eq_zero, ← mean.map_sub, ← Complex.ofReal_zero, ← mul_zero (n : ℝ), ← half_turn (.toLp 2 v) i j (n - 1),
    ← integral_const_mul, pderiv_pow, pderiv_pow, pderiv_lin, pderiv_lin]
  --> ⊢ mean (X i * (↑n * (lin fun x => ↑(v x)) ^ (n - 1) * C ↑(v j)) - X j * (↑n * (lin fun x => ↑(v x)) ^ (n - 1) * C ↑(v i))) = ↑(∫ (a : ↑Spin), ↑n * (((WithLp.toLp 2 v).ofLp j * (↑a).ofLp i - (WithLp.toLp 2 v).ofLp i * (↑a).ofLp j) * inner ℝ (↑a) (WithLp.toLp 2 v) ^ (n - 1)) ∂unif)
  refine mean_real fun s => ?_
  --> s : ↑Spin
  --> ⊢ (ev s) … = ↑(↑n * (((WithLp.toLp 2 v).ofLp j * (↑s).ofLp i - (WithLp.toLp 2 v).ofLp i * (↑s).ofLp j) * inner ℝ (↑s) (WithLp.toLp 2 v) ^ (n - 1)))
  simp only [ev_apply, lin, eval_sub, eval_sum, eval_mul, eval_pow, eval_C, eval_X, ← C_eq_coe_nat, vec,
    show inner ℝ s.val (.toLp 2 v) = ∑ i, v i * s.val i from rfl]
  --> ⊢ ↑((↑s).ofLp i) * (↑n * (∑ x, ↑(v x) * ↑((↑s).ofLp x)) ^ (n - 1) * ↑(v j)) - ↑((↑s).ofLp j) * (↑n * (∑ x, ↑(v x) * ↑((↑s).ofLp x)) ^ (n - 1) * ↑(v i)) = ↑(↑n * ((v j * (↑s).ofLp i - v i * (↑s).ofLp j) * (∑ x, v x * (↑s).ofLp x) ^ (n - 1)))
  push_cast
  --> ⊢ … = ↑n * ((↑(v j) * ↑((↑s).ofLp i) - ↑(v i) * ↑((↑s).ofLp j)) * (∑ x, ↑(v x) * ↑((↑s).ofLp x)) ^ (n - 1))
  ring

/-! ### Integration by parts -/

theorem mean_C_mul (c : ℂ) (f : Poly) : mean (C c * f) = c * mean f := by rw [C_mul', mean.map_smul, smul_eq_mul]

/-- By `mean_rotate` for `X j * f`, and Euler's identity. -/
theorem mean_X_mul {f : Poly} {n : ℕ} (hf : f.IsHomogeneous n) (i : Fin 3) : mean (X i * f) = mean (pderiv i f) / (n + 2) := by
  have e : ∑ j, X j * pderiv i (X j : Poly) = X i := by
    rw [Fintype.sum_eq_single i fun j hj => by rw [pderiv_X_of_ne hj, mul_zero], pderiv_X_self, mul_one]
  have e1 : ∑ j, X i * pderiv j (X j * f) = ((n + 3 : ℕ) : Poly) * (X i * f) := by
    simp only [← Finset.mul_sum, pderiv_mul, Finset.sum_add_distrib, hf.sum_X_mul_pderiv, pderiv_X_self]
    --> ⊢ X i * (1 * ∑ i, f + n • f) = ↑(n + 3) * (X i * f)
    rw [Fin.sum_univ_three, Nat.cast_add, nsmul_eq_mul]; /-> ⊢ X i * (1 * (f + f + f) + ↑n * f) = (↑n + ↑3) * (X i * f) -/ ring
  have e2 : mean (∑ j, X j * pderiv i (X j * f)) = mean (X i * f + pderiv i f) := mean_congr fun s => by
    --> s : ↑Spin  ⊢ (ev s) (∑ j, X j * (pderiv i) (X j * f)) = (ev s) (X i * f + (pderiv i) f)
    simp only [pderiv_mul, mul_add, Finset.sum_add_distrib, ← mul_assoc, ← Finset.sum_mul, e]
    --> ⊢ (ev s) (X i * f + (∑ i, X i * X i) * (pderiv i) f) = (ev s) (X i * f + (pderiv i) f)
    simp only [ev_apply, eval_add, eval_mul, eval_sum, eval_X]
    --> ⊢ vec s i * (eval (vec s)) f + (∑ x, vec s x * vec s x) * (eval (vec s)) ((pderiv i) f) = vec s i * (eval (vec s)) f + (eval (vec s)) ((pderiv i) f)
    rw [← dotProduct, vec_self, one_mul]
  have h := Fintype.sum_congr _ _ fun j => mean_rotate i j (X j * f)
  --> h : ∑ a, mean (X i * (pderiv a) (X a * f)) = ∑ a, mean (X a * (pderiv i) (X a * f))
  rw [← map_sum, ← map_sum, e1, e2, mean.map_add, ← C_eq_coe_nat, mean_C_mul, Nat.cast_add] at h
  --> h : (↑n + ↑3) * mean (X i * f) = mean (X i * f) + mean ((pderiv i) f)
  exact eq_div_of_mul_eq (by norm_cast) (by linear_combination h)

/-- The mean of a product of powers of three linear forms. -/
def mom (p q r : Fin 3 → ℂ) (a b c : ℕ) : ℂ := mean (lin p ^ a * lin q ^ b * lin r ^ c)

variable {p q r : Fin 3 → ℂ}

theorem mom_cyc (a b c : ℕ) : mom p q r a b c = mom q r p b c a := congrArg mean (mul_rotate ..)

theorem mom_zero : mom p q r 0 0 0 = 1 := by simp only [mom, pow_zero, mul_one, mean_one]

/-- One factor `lin p` pairs off with each of the others. -/
theorem mom_succ (a b c : ℕ) : mom p q r (a + 1) b c
    = (a * p ⬝ᵥ p * mom p q r (a - 1) b c + b * p ⬝ᵥ q * mom p q r a (b - 1) c + c * r ⬝ᵥ p * mom p q r a b (c - 1))
      / (a + b + c + 2) := by
  have e : lin p ^ (a + 1) * lin q ^ b * lin r ^ c = ∑ j, C (p j) * (X j * (lin p ^ a * lin q ^ b * lin r ^ c)) := by
    simp only [← mul_assoc, ← Finset.sum_mul, pow_succ']
    --> ⊢ lin p * lin p ^ a * lin q ^ b * lin r ^ c = (∑ i, C (p i) * X i) * lin p ^ a * lin q ^ b * lin r ^ c
    rfl
  have d (j : Fin 3) : pderiv j (lin p ^ a * lin q ^ b * lin r ^ c) = C (a * p j) * (lin p ^ (a - 1) * lin q ^ b * lin r ^ c)
      + C (b * q j) * (lin p ^ a * lin q ^ (b - 1) * lin r ^ c) + C (c * r j) * (lin p ^ a * lin q ^ b * lin r ^ (c - 1)) := by
    simp only [pderiv_mul, pderiv_pow, pderiv_lin, C_mul, C_eq_coe_nat]; /-> ⊢ (↑a * lin p ^ (a - 1) * C (p j) * lin q ^ b + lin p ^ a * (↑b * lin q ^ (b - 1) * C (q j))) * lin r ^ c + lin p ^ a * lin q ^ b * (↑c * lin r ^ (c - 1) * C (r j)) = ↑a * C (p j) * … + ↑b * C (q j) * … + ↑c * C (r j) * … -/ ring
  simp only [mom, e, dotProduct, Fin.sum_univ_three, mean.map_add, mean_C_mul, d,
    mean_X_mul (((lin_homog p a).mul (lin_homog q b)).mul (lin_homog r c))]
  push_cast; ring

end

end Kagome.Sphere

end

section -- Sphere.Cubature


/-! An exact positive cubature turns a model with a weight of finite rank into a finite model. -/

namespace Kagome.Sphere

noncomputable section

open MeasureTheory Finset Problem

variable {X H : Type} [Fintype H] {L : ℕ} [NeZero L] {Y : Spin → H → ℝ}

/-- By Carathéodory's theorem, the hull is a finite union of compact sets. -/
theorem isClosed_hull {ι : Type} [Fintype ι] {f : Spin → ι → ℝ} (hf : Continuous f) :
    IsClosed (convexHull ℝ (Set.range f)) := by
  have : convexHull ℝ (Set.range f) = ⋃ n ∈ Iic (Fintype.card ι + 1),
      (fun q : (Fin n → ℝ) × (Fin n → Spin) => ∑ i, q.1 i • f (q.2 i)) ''
        stdSimplex ℝ (Fin n) ×ˢ Set.univ := by
    refine Set.Subset.antisymm (fun x hx => ?_) (Set.iUnion₂_subset fun n _ => ?_)
    --> x : ι → ℝ;  hx : x ∈ (convexHull ℝ) (Set.range f)
    --> ⊢ x ∈ ⋃ n ∈ Iic (Fintype.card ι + 1), (fun q => ∑ i, q.1 i • f (q.2 i)) '' stdSimplex ℝ (Fin n) ×ˢ Set.univ
    · obtain ⟨J, _, z, p, hz, hi, hp, h1, rfl⟩ := eq_pos_convex_span_of_mem_convexHull hx
      --> J : Type;  w✝ : Fintype J;  z : J → ι → ℝ;  p : J → ℝ;  hz : Set.range z ⊆ Set.range f
      --> hi : AffineIndependent ℝ z;  hp : ∀ (i : J), 0 < p i;  h1 : ∑ i, p i = 1
      --> hx : ∑ i, p i • z i ∈ (convexHull ℝ) (Set.range f)  ⊢ ∑ i, p i • z i ∈ …
      choose s hs using fun j => hz (Set.mem_range_self j)
      --> s : J → ↑Spin;  hs : ∀ (j : J), f (s j) = z j
      let e := (Fintype.equivFin J).symm
      refine Set.mem_iUnion₂.2 ⟨Fintype.card J, mem_Iic.2 ?_, (p ∘ e, s ∘ e),
        ⟨⟨fun _ => (hp _).le, (e.sum_comp p).trans h1⟩, trivial⟩, ?_⟩
      --> ⊢ Fintype.card J ≤ Fintype.card ι + 1
      · refine hi.card_le_finrank_succ.trans (Nat.succ_le_succ ?_)
        --> ⊢ Module.finrank ℝ ↥(vectorSpan ℝ (Set.range z)) ≤ Fintype.card ι
        simpa using Submodule.finrank_le (vectorSpan ℝ (Set.range z))
      --> ⊢ (fun q => ∑ i, q.1 i • f (q.2 i)) (p ∘ ⇑e, s ∘ ⇑e) = ∑ i, p i • z i
      · simpa [hs] using e.sum_comp fun j => p j • z j
    --> n : ℕ;  x✝ : n ∈ Iic (Fintype.card ι + 1)
    --> ⊢ (fun q => ∑ i, q.1 i • f (q.2 i)) '' stdSimplex ℝ (Fin n) ×ˢ Set.univ ⊆ (convexHull ℝ) (Set.range f)
    · rintro _ ⟨q, hq, rfl⟩
      --> q : (Fin n → ℝ) × (Fin n → ↑Spin);  hq : q ∈ stdSimplex ℝ (Fin n) ×ˢ Set.univ
      --> ⊢ (fun q => ∑ i, q.1 i • f (q.2 i)) q ∈ (convexHull ℝ) (Set.range f)
      exact (convex_convexHull ℝ _).sum_mem (fun i _ => hq.1.1 i) hq.1.2
        fun i _ => subset_convexHull ℝ _ (Set.mem_range_self _)
  rw [this]
  --> ⊢ IsClosed (⋃ n ∈ Iic (Fintype.card ι + 1), (fun q => ∑ i, q.1 i • f (q.2 i)) '' stdSimplex ℝ (Fin n) ×ˢ Set.univ)
  exact isClosed_biUnion_finset fun n _ =>
    (((isCompact_stdSimplex ℝ _).prod isCompact_univ).image (by fun_prop)).isClosed

theorem integral_mem_hull {ι : Type} [Fintype ι] {f : Spin → ι → ℝ} (hf : Continuous f) : ∫ x, f x ∂unif ∈ convexHull ℝ (Set.range f) :=
  Convex.integral_mem (convex_convexHull ℝ _) (isClosed_hull hf) (.of_forall fun x => subset_convexHull ℝ _ ⟨x, rfl⟩) (integrable hf)

/-- Finitely many points, with the positive weights `q²`, give the exact means of all products of two `Y`. -/
theorem exists_cubature (hY : ∀ a, Continuous (Y · a)) : ∃ (Ω : Type) (_ : Fintype Ω) (_ : Nonempty Ω) (s : Ω → Spin) (q : Ω → ℝ),
    (∀ i, 0 < q i) ∧ ∀ a b, ∑ i, q i * Y (s i) a * (q i * Y (s i) b) = ∫ x, Y x a * Y x b ∂unif := by
  have hc : Continuous fun x (k : H × H) => Y x k.1 * Y x k.2 := by fun_prop
  obtain ⟨Ω, _, z, p, hz, -, hp, h1, h⟩ := eq_pos_convex_span_of_mem_convexHull (integral_mem_hull hc)
  --> Ω : Type;  w✝ : Fintype Ω;  z : Ω → H × H → ℝ;  p : Ω → ℝ
  --> hz : Set.range z ⊆ Set.range fun x k => Y x k.1 * Y x k.2;  hp : ∀ (i : Ω), 0 < p i
  --> h1 : ∑ i, p i = 1;  h : ∑ i, p i • z i = ∫ (x : ↑Spin) (k : H × H), Y x k.1 * Y x k.2 ∂unif
  choose s hs using fun j => hz (Set.mem_range_self j)
  --> s : Ω → ↑Spin;  hs : ∀ (j : Ω), (fun x k => Y x k.1 * Y x k.2) (s j) = z j
  refine ⟨Ω, ‹_›, (nonempty_of_sum_ne_zero (h1.trans_ne one_ne_zero)).to_type, s, fun i => √(p i),
    fun i => Real.sqrt_pos.2 (hp i), fun a b => ?_⟩
  --> a b : H
  --> ⊢ ∑ i, (fun i => √(p i)) i * Y (s i) a * ((fun i => √(p i)) i * Y (s i) b) = ∫ (x : ↑Spin), Y x a * Y x b ∂unif
  simp only [mul_mul_mul_comm (√_) (Y ..), Real.mul_self_sqrt (hp _).le]
  --> ⊢ ∑ x, p x * (Y (s x) a * Y (s x) b) = ∫ (x : ↑Spin), Y x a * Y x b ∂unif
  simpa only [← hs, eval_integral (integrable hc).eval, Finset.sum_apply, Pi.smul_apply, smul_eq_mul] using congrFun h (a, b)

/-- The weight of a configuration of the torus. -/
def net (F : X → X → X → ℝ) (s : Site L → X) : ℝ :=
  ∏ x : ZMod L × ZMod L, F (s (x, 0)) (s (x, 1)) (s (x, 2)) * F (s (x, 0)) (s (x + (1, 0), 1)) (s (x + (0, 1), 2))

theorem prod_sites (d e : ZMod L × ZMod L) (g : Site L → ℝ) : ∏ v, g v = ∏ x, g (x, 0) * g (x + d, 1) * g (x + e, 2) := by
  simp only [Fintype.prod_prod_type g, Fin.prod_univ_three, prod_mul_distrib]
  --> ⊢ ((∏ x, g (x, 0)) * ∏ x, g (x, 1)) * ∏ x, g (x, 2) = ((∏ x, g (x, 0)) * ∏ x, g (x + d, 1)) * ∏ x, g (x + e, 2)
  rw [← Equiv.prod_comp (.addRight d) fun x => g (x, 1), ← Equiv.prod_comp (.addRight e) fun x => g (x, 2)]
  --> ⊢ ((∏ x, g (x, 0)) * ∏ i, g ((Equiv.addRight d) i, 1)) * ∏ i, g ((Equiv.addRight e) i, 2) = …
  rfl

/-- Each spin is in two triangles. -/
theorem net_expand (w : H → H → H → ℝ) : ∃ (T : Type) (_ : Fintype T) (c : T → ℝ) (a b : T → Site L → H),
    ∀ {X} (Y : X → H → ℝ) s, net (expand w Y) s = ∑ t, c t * ∏ v, Y (s v) (a t v) * Y (s v) (b t v) := by
  let leg (t : H × H × H) := ![t.1, t.2.1, t.2.2]
  let c (t : H × H × H) := w t.1 t.2.1 t.2.2
  refine ⟨ZMod L × ZMod L → (H × H × H) × H × H × H, inferInstance, fun t => ∏ x, c (t x).1 * c (t x).2,
    fun t v => leg (t v.1).1 v.2, fun t v => leg (t (v.1 - ![0, (1, 0), (0, 1)] v.2)).2 v.2, fun Y s => ?_⟩
  --> Y : X✝ → H → ℝ;  s : Site L → X✝
  --> ⊢ net (expand w Y) s = ∑ t, (fun t => ∏ x, c (t x).1 * c (t x).2) t * ∏ v, Y (s v) ((fun t v => leg (t v.1).1 v.2) t v) * Y (s v) ((fun t v => leg (t (v.1 - ![0, (1, 0), (0, 1)] v.2)).2 v.2) t v)
  simp only [net, expand, ← Fintype.sum_prod_type', sum_mul_sum, Fintype.prod_sum]
  --> ⊢ ∑ x, ∏ i, w (x i).1.1 (x i).1.2.1 (x i).1.2.2 * Y (s (i, 0)) (x i).1.1 * Y (s (i, 1)) (x i).1.2.1 * Y (s (i, 2)) (x i).1.2.2 * (w (x i).2.1 (x i).2.2.1 (x i).2.2.2 * Y (s (i, 0)) (x i).2.1 * Y (s (i + (1, 0), 1)) (x i).2.2.1 * Y (s (i + (0, 1), 2)) (x i).2.2.2) = ∑ x, (∏ x_1, c (x x_1).1 * c (x x_1).2) * ∏ x_1, Y (s x_1) (leg (x x_1.1).1 x_1.2) * Y (s x_1) (leg (x (x_1.1 - ![0, (1, 0), (0, 1)] x_1.2)).2 x_1.2)
  refine sum_congr rfl fun t _ => ?_
  --> t : ZMod L × ZMod L → (H × H × H) × H × H × H;  x✝ : t ∈ univ
  --> ⊢ ∏ i, w (t i).1.1 (t i).1.2.1 (t i).1.2.2 * Y (s (i, 0)) (t i).1.1 * Y (s (i, 1)) (t i).1.2.1 * Y (s (i, 2)) (t i).1.2.2 * (w (t i).2.1 (t i).2.2.1 (t i).2.2.2 * Y (s (i, 0)) (t i).2.1 * Y (s (i + (1, 0), 1)) (t i).2.2.1 * Y (s (i + (0, 1), 2)) (t i).2.2.2) = (∏ x, c (t x).1 * c (t x).2) * ∏ x, Y (s x) (leg (t x.1).1 x.2) * Y (s x) (leg (t (x.1 - ![0, (1, 0), (0, 1)] x.2)).2 x.2)
  conv_rhs => rhs; rw [prod_mul_distrib, prod_sites 0 0, prod_sites (1, 0) (0, 1)]
  simp only [← prod_mul_distrib, leg, c, Matrix.cons_val, add_zero, sub_zero, add_sub_cancel_right]
  --> ⊢ … = ∏ x, w (t x).1.1 (t x).1.2.1 (t x).1.2.2 * w (t x).2.1 (t x).2.2.1 (t x).2.2.2 * (Y (s (x, 0)) (t x).1.1 * Y (s (x, 1)) (t x).1.2.1 * Y (s (x, 2)) (t x).1.2.2 * (Y (s (x, 0)) (t x).2.1 * Y (s (x + (1, 0), 1)) (t x).2.2.1 * Y (s (x + (0, 1), 2)) (t x).2.2.2))
  exact prod_congr rfl fun x _ => by ring

/-- So the cubature gives the exact partition function. -/
theorem Zfin_expand [Fintype X] {U : X → H → ℝ} (hY : ∀ a, Continuous (Y · a))
    (h : ∀ a b, ∑ i, U i a * U i b = ∫ x, Y x a * Y x b ∂unif) (w : H → H → H → ℝ) :
    Zfin (expand w U) L = ∫ s : Site L → Spin, net (expand w Y) s ∂Measure.pi fun _ => unif := by
  obtain ⟨T, _, c, a, b, e⟩ := net_expand (L := L) w
  --> T : Type;  w✝ : Fintype T;  c : T → ℝ;  a b : T → Site L → H
  --> e : ∀ {X : Type} (Y : X → H → ℝ) (s : Site L → X), net (expand w Y) s = ∑ t, c t * ∏ v, Y (s v) (a t v) * Y (s v) (b t v)
  simp only [Zfin, ← net.eq_1, e]
  --> ⊢ ∑ x, ∑ t, c t * ∏ v, U (x v) (a t v) * U (x v) (b t v) = ∫ (s : Site L → ↑Spin), ∑ t, c t * ∏ v, Y (s v) (a t v) * Y (s v) (b t v) ∂Measure.pi fun x => unif
  rw [sum_comm, integral_finsetSum _ fun t _ =>
    (Integrable.fintype_prod (f := fun v x => Y x (a t v) * Y x (b t v)) fun v => integrable (by fun_prop)).const_mul _]
  --> ⊢ ∑ y, ∑ x, c y * ∏ v, U (x v) (a y v) * U (x v) (b y v) = ∑ i, ∫ (a_1 : Site L → ↑Spin), c i * ∏ i_1, Y (a_1 i_1) (a i i_1) * Y (a_1 i_1) (b i i_1) ∂Measure.pi fun v => unif
  refine sum_congr rfl fun t _ => ?_
  --> t : T;  x✝ : t ∈ univ
  --> ⊢ ∑ x, c t * ∏ v, U (x v) (a t v) * U (x v) (b t v) = ∫ (a_1 : Site L → ↑Spin), c t * ∏ i, Y (a_1 i) (a t i) * Y (a_1 i) (b t i) ∂Measure.pi fun v => unif
  rw [integral_const_mul, integral_fintype_prod_eq_prod fun v x => Y x (a t v) * Y x (b t v)]
  --> ⊢ ∑ x, c t * ∏ v, U (x v) (a t v) * U (x v) (b t v) = c t * ∏ i, ∫ (x : ↑Spin), Y x (a t i) * Y x (b t i) ∂unif
  simp only [← h, Fintype.prod_sum, mul_sum]

end

end Kagome.Sphere

end

section -- Sphere.Bessel


/-! Spherical Bessel functions as power series, and the radial part of the vertex. -/

namespace Kagome.Sphere

noncomputable section

open Finset PowerSeries
open scoped Nat

/-- The coefficient of `x ^ (l + 2n)` in the spherical Bessel function `i_l(x)`. -/
def bes (l n : ℕ) : ℝ := 2 ^ l * (l + n)! / (n ! * (2 * (l + n) + 1)!)

def evenSeries (f : ℕ → ℝ) : ℝ⟦X⟧ := .mk fun n => if n % 2 = 0 then f (n / 2) else 0

/-- `i_l`. -/
def bessel (l : ℕ) : ℝ⟦X⟧ := X ^ l * evenSeries (bes l)

theorem coeff_bessel (l i : ℕ) :
    coeff i (bessel l) = if l ≤ i then if (i - l) % 2 = 0 then bes l ((i - l) / 2) else 0 else 0 := by
  rw [bessel, coeff_X_pow_mul', evenSeries, coeff_mk]

theorem bessel_zero (i : ℕ) : i ! * coeff i (bessel 0) = if i % 2 = 0 then 1 / (i + 1 : ℝ) else 0 := by
  rw [coeff_bessel, if_pos i.zero_le, mul_ite_zero, Nat.sub_zero]
  --> ⊢ (if i % 2 = 0 then ↑i ! * bes 0 (i / 2) else 0) = if i % 2 = 0 then 1 / (↑i + 1) else 0
  refine ite_congr rfl (fun h => ?_) fun _ => rfl
  --> h : i % 2 = 0  ⊢ ↑i ! * bes 0 (i / 2) = 1 / (↑i + 1)
  rw [bes, zero_add, show 2 * (i / 2) = i by omega, Nat.factorial_succ]
  --> ⊢ ↑i ! * (2 ^ 0 * ↑(i / 2)! / (↑(i / 2)! * ↑((i + 1) * i !))) = 1 / (↑i + 1)
  push_cast; /-> ⊢ ↑i ! * (2 ^ 0 * ↑(i / 2)! / (↑(i / 2)! * ((↑i + 1) * ↑i !))) = 1 / (↑i + 1) -/ field_simp

theorem bessel_succ (l i : ℕ) : i ! * coeff i (bessel (l + 1)) = i * ((i - 1)! * coeff (i - 1) (bessel l)) / (l + i + 2) := by
  obtain _ | i := i
  --> ⊢ ↑0! * (coeff 0) (bessel (l + 1)) = ↑0 * (↑(0 - 1)! * (coeff (0 - 1)) (bessel l)) / (↑l + ↑0 + 2)
  · rw [coeff_bessel, if_neg l.not_succ_le_zero]; /-> ⊢ ↑0! * 0 = ↑0 * (↑(0 - 1)! * (coeff (0 - 1)) (bessel l)) / (↑l + ↑0 + 2) -/ simp
  --> ⊢ ↑(i + 1)! * (coeff (i + 1)) (bessel (l + 1)) = ↑(i + 1) * (↑(i + 1 - 1)! * (coeff (i + 1 - 1)) (bessel l)) / (↑l + ↑(i + 1) + 2)
  simp only [coeff_bessel, Nat.add_sub_add_right, Nat.add_sub_cancel, Nat.add_le_add_iff_right, mul_ite_zero, ite_div, zero_div, ← ite_and]
  --> ⊢ (if l ≤ i ∧ (i - l) % 2 = 0 then ↑(i + 1)! * bes (l + 1) ((i - l) / 2) else 0) = if l ≤ i ∧ (i - l) % 2 = 0 then ↑(i + 1) * (↑i ! * bes l ((i - l) / 2)) / (↑l + ↑(i + 1) + 2) else 0
  refine ite_congr rfl (fun h => ?_) fun _ => rfl
  --> h : l ≤ i ∧ (i - l) % 2 = 0
  --> ⊢ ↑(i + 1)! * bes (l + 1) ((i - l) / 2) = ↑(i + 1) * (↑i ! * bes l ((i - l) / 2)) / (↑l + ↑(i + 1) + 2)
  generalize e : (i - l) / 2 = n
  --> n : ℕ;  e : (i - l) / 2 = n
  --> ⊢ ↑(i + 1)! * bes (l + 1) n = ↑(i + 1) * (↑i ! * bes l n) / (↑l + ↑(i + 1) + 2)
  obtain rfl : i = l + 2 * n := by omega
  --> ⊢ ↑(l + 2 * n + 1)! * bes (l + 1) n = ↑(l + 2 * n + 1) * (↑(l + 2 * n)! * bes l n) / (↑l + ↑(l + 2 * n + 1) + 2)
  rw [bes, bes, add_right_comm l 1 n, Nat.mul_succ]
  --> ⊢ ↑(l + 2 * n + 1)! * (2 ^ (l + 1) * ↑(l + n + 1)! / (↑n ! * ↑(2 * (l + n) + 2 + 1)!)) = ↑(l + 2 * n + 1) * (↑(l + 2 * n)! * (2 ^ l * ↑(l + n)! / (↑n ! * ↑(2 * (l + n) + 1)!))) / (↑l + ↑(l + 2 * n + 1) + 2)
  simp only [Nat.factorial_succ]
  --> ⊢ ↑((l + 2 * n + 1) * (l + 2 * n)!) * (2 ^ (l + 1) * ↑((l + n + 1) * (l + n)!) / (↑n ! * ↑((2 * (l + n) + 2 + 1) * ((2 * (l + n) + 1 + 1) * ((2 * (l + n) + 1) * (2 * (l + n))!))))) = ↑(l + 2 * n + 1) * (↑(l + 2 * n)! * (2 ^ l * ↑(l + n)! / (↑n ! * ↑((2 * (l + n) + 1) * (2 * (l + n))!)))) / (↑l + ↑(l + 2 * n + 1) + 2)
  push_cast; field_simp; /-> ⊢ 2 ^ (l + 1) * (↑l + ↑n + 1) * (↑l + (↑l + 2 * ↑n + 1) + 2) = (2 * (↑l + ↑n + 1) + 1) * (2 * (↑l + ↑n) + 1 + 1) * 2 ^ l -/ ring

/-- A functional on power series. With `R = rad0`, it takes the mean of `exp (z v ⬝ᵥ u)` over unit vectors `u` to `exp (-|v|²)`. -/
def radial (T : ℕ) (R : ℕ → ℝ) (f : ℝ⟦X⟧) : ℝ := ∑ m ∈ range T, R m * coeff (2 * m) f

def rad0 (m : ℕ) : ℝ := (-1) ^ m * (2 * m + 1)! / m !

/-- The radial part of the vertex, for the degrees `a b c`. -/
def rad (T a b c : ℕ) : ℝ := radial T rad0 (bessel a * bessel b * bessel c)

/-- Absorbs one Bessel function into the functional. -/
def stepR (T l : ℕ) (R : ℕ → ℝ) (m : ℕ) : ℝ := ∑ n ∈ range (T - m), bes l n * R (m + n)

theorem radial_mul (T l : ℕ) (R : ℕ → ℝ) (f : ℝ⟦X⟧) : radial T R (f * evenSeries (bes l)) = radial T (stepR T l R) f := by
  simp only [radial, stepR, coeff_mul, evenSeries, coeff_mk, mul_sum, sum_mul, ← sum_range_diag_flip]
  --> ⊢ ∑ x ∈ range T, ∑ i ∈ HasAntidiagonal.antidiagonal (2 * x), R x * ((coeff i.1) f * if i.2 % 2 = 0 then bes l (i.2 / 2) else 0) = ∑ m ∈ range T, ∑ k ∈ range (m + 1), bes l (m - k) * R (k + (m - k)) * (coeff (2 * k)) f
  refine sum_congr rfl fun m _ => (sum_of_injOn (fun k => (2 * k, 2 * (m - k))) (fun _ _ _ _ e => ?_) (fun k hk => ?_)
    (fun x hx h => ?_) fun k hk => ?_).symm
  --> m : ℕ;  x✝⁴ : m ∈ range T;  x✝² : x✝³ ∈ ↑(range (m + 1));  x✝ : x✝¹ ∈ ↑(range (m + 1))
  --> e : (fun k => (2 * k, 2 * (m - k))) x✝³ = (fun k => (2 * k, 2 * (m - k))) x✝¹  ⊢ x✝³ = x✝¹
  · exact Nat.mul_left_cancel two_pos (congrArg Prod.fst e)
  --> m : ℕ;  x✝ : m ∈ range T;  k : ℕ;  hk : k ∈ ↑(range (m + 1))
  --> ⊢ (fun k => (2 * k, 2 * (m - k))) k ∈ ↑(HasAntidiagonal.antidiagonal (2 * m))
  · exact HasAntidiagonal.mem_antidiagonal.2 (by have := mem_range.1 hk; dsimp only; /-> this : k < m + 1  ⊢ 2 * k + 2 * (m - k) = 2 * m -/ omega)
  --> m : ℕ;  x✝ : m ∈ range T;  x : ℕ × ℕ;  hx : x ∈ HasAntidiagonal.antidiagonal (2 * m)
  --> h : x ∉ (fun k => (2 * k, 2 * (m - k))) '' ↑(range (m + 1))
  --> ⊢ R m * ((coeff x.1) f * if x.2 % 2 = 0 then bes l (x.2 / 2) else 0) = 0
  · replace hx := HasAntidiagonal.mem_antidiagonal.1 hx
    --> hx : x.1 + x.2 = 2 * m
    rw [if_neg fun e => h ⟨x.1 / 2, mem_range.2 (by omega), Prod.ext_iff.2 (by dsimp only; omega)⟩, mul_zero, mul_zero]
  --> m : ℕ;  x✝ : m ∈ range T;  k : ℕ;  hk : k ∈ range (m + 1)
  --> ⊢ … = R m * ((coeff (2 * k, 2 * (m - k)).1) f * if (2 * k, 2 * (m - k)).2 % 2 = 0 then bes l ((2 * k, 2 * (m - k)).2 / 2) else 0)
  · simp only [Nat.add_sub_cancel' (mem_range_succ_iff.1 hk), Nat.mul_mod_right, Nat.mul_div_cancel_left _ two_pos, if_true]
    --> ⊢ bes l (m - k) * R m * (coeff (2 * k)) f = R m * ((coeff (2 * k)) f * bes l (m - k))
    ring

/-- This is how Numerics/Vertex.py computes it. -/
theorem rad_eq {T a b c g : ℕ} (h : a + b + c = 2 * g) : rad T a b c = stepR T a (stepR T b (stepR T c rad0)) g := by
  have e : bessel a * bessel b * bessel c = X ^ (2 * g) * evenSeries (bes a) * evenSeries (bes b) * evenSeries (bes c) := by
    simp only [← h, bessel]; /-> ⊢ X ^ a * evenSeries (bes a) * (X ^ b * evenSeries (bes b)) * (X ^ c * evenSeries (bes c)) = X ^ (a + b + c) * evenSeries (bes a) * evenSeries (bes b) * evenSeries (bes c) -/ ring
  rw [rad, e, radial_mul, radial_mul, radial_mul, radial]
  --> ⊢ ∑ m ∈ range T, stepR T a (stepR T b (stepR T c rad0)) m * (coeff (2 * m)) (X ^ (2 * g)) = …
  simp only [coeff_X_pow, Nat.mul_right_inj two_ne_zero, mul_ite_zero, mul_one, sum_ite_eq', mem_range, ite_eq_left_iff]
  --> ⊢ ¬g < T → 0 = stepR T a (stepR T b (stepR T c rad0)) g
  exact fun h => by rw [stepR, Nat.sub_eq_zero_of_le (not_lt.1 h), sum_range_zero]

theorem rad_zero {T a b c : ℕ} (h : 2 * T ≤ a + b + c) : rad T a b c = 0 := by
  rw [rad, radial]
  --> ⊢ ∑ m ∈ range T, rad0 m * (coeff (2 * m)) (bessel a * bessel b * bessel c) = 0
  refine sum_eq_zero fun m hm => ?_
  --> m : ℕ;  hm : m ∈ range T
  rw [X_pow_dvd_iff.1 _ _ (h.trans_lt' (Nat.mul_lt_mul_of_pos_left (mem_range.1 hm) two_pos)), mul_zero]
  --> ⊢ X ^ (a + b + c) ∣ bessel a * bessel b * bessel c
  simp only [pow_add, bessel, mul_dvd_mul, dvd_mul_right]

end

end Kagome.Sphere

end

section -- Sphere.Wick



/-! Means over the sphere of products of powers of linear forms. -/

namespace Kagome.Sphere

noncomputable section

open scoped Nat

variable {p q r : Fin 3 → ℂ}

theorem mom_single : ∀ i, mom p q r i 0 0 = if i % 2 = 0 then (p ⬝ᵥ p) ^ (i / 2) / (i + 1) else 0
  | 0 => by simp [mom_zero]
  | 1 => by simp [mom_succ]
  | i + 2 => by
    --> ⊢ mom p q r (i + 2) 0 0 = if (i + 2) % 2 = 0 then (p ⬝ᵥ p) ^ ((i + 2) / 2) / (↑(i + 2) + 1) else 0
    rw [mom_succ, Nat.add_sub_cancel, mom_single i, Nat.add_mod_right, Nat.add_div_right _ two_pos]
    --> ⊢ ((↑(i + 1) * p ⬝ᵥ p * if i % 2 = 0 then (p ⬝ᵥ p) ^ (i / 2) / (↑i + 1) else 0) + ↑0 * p ⬝ᵥ q * mom p q r (i + 1) (0 - 1) 0 + ↑0 * r ⬝ᵥ p * mom p q r (i + 1) 0 (0 - 1)) / (↑(i + 1) + ↑0 + ↑0 + 2) = if i % 2 = 0 then (p ⬝ᵥ p) ^ (i / 2 + 1) / (↑(i + 2) + 1) else 0
    push_cast
    --> ⊢ (((↑i + 1) * p ⬝ᵥ p * …) + 0 * p ⬝ᵥ q * mom p q r (i + 1) 0 0 + 0 * r ⬝ᵥ p * mom p q r (i + 1) 0 0) / (↑i + 1 + 0 + 0 + 2) = if i % 2 = 0 then (p ⬝ᵥ p) ^ (i / 2 + 1) / (↑i + 2 + 1) else 0
    split_ifs
    --> h✝ : i % 2 = 0
    --> ⊢ ((↑i + 1) * p ⬝ᵥ p * ((p ⬝ᵥ p) ^ (i / 2) / (↑i + 1)) + 0 * p ⬝ᵥ q * mom p q r (i + 1) 0 0 + 0 * r ⬝ᵥ p * mom p q r (i + 1) 0 0) / (↑i + 1 + 0 + 0 + 2) = …
    · linear_combination (p ⬝ᵥ p) ^ (i / 2 + 1) / (i + 3) * div_self (Nat.cast_add_one_ne_zero (R := ℂ) i)
    --> h✝ : ¬i % 2 = 0
    --> ⊢ ((↑i + 1) * p ⬝ᵥ p * 0 + 0 * p ⬝ᵥ q * mom p q r (i + 1) 0 0 + 0 * r ⬝ᵥ p * mom p q r (i + 1) 0 0) / (↑i + 1 + 0 + 0 + 2) = 0
    · ring

/-- The Funk–Hecke formula, for the harmonic `lin p ^ l` and the kernel `xⁱ`. -/
theorem funk_hecke (hp : p ⬝ᵥ p = 0) (hq : q ⬝ᵥ q = 1) (l i : ℕ) :
    mom p q r l i 0 = (i ! * (bessel l).coeff i : ℝ) * (p ⬝ᵥ q) ^ l := by
  induction l generalizing i with
  --> ⊢ mom p q r 0 i 0 = ↑(↑i ! * (PowerSeries.coeff i) (bessel 0)) * (p ⬝ᵥ q) ^ 0
  | zero => rw [mom_cyc, mom_single, hq, bessel_zero]; /-> ⊢ (if i % 2 = 0 then 1 ^ (i / 2) / (↑i + 1) else 0) = ↑(if i % 2 = 0 then 1 / (↑i + 1) else 0) * (p ⬝ᵥ q) ^ 0 -/ split_ifs <;> simp
  --> ih : ∀ (i : ℕ), mom p q r l i 0 = ↑(↑i ! * (PowerSeries.coeff i) (bessel l)) * (p ⬝ᵥ q) ^ l
  --> ⊢ mom p q r (l + 1) i 0 = ↑(↑i ! * (PowerSeries.coeff i) (bessel (l + 1))) * (p ⬝ᵥ q) ^ (l + 1)
  | succ l ih => rw [mom_succ, hp, ih, bessel_succ]; push_cast; /-> ⊢ (↑l * 0 * mom p q r (l - 1) i 0 + ↑i * p ⬝ᵥ q * (↑(i - 1)! * ↑((PowerSeries.coeff (i - 1)) (bessel l)) * (p ⬝ᵥ q) ^ l) + 0 * r ⬝ᵥ p * mom p q r l i 0) / (↑l + ↑i + 0 + 2) = ↑i * (↑(i - 1)! * ↑((PowerSeries.coeff (i - 1)) (bessel l))) / (↑l + ↑i + 2) * (p ⬝ᵥ q) ^ (l + 1) -/ ring

/-! ### Wick's formula for null vectors -/

/-- `z ^ k / k!` if `n = 2k ≥ 0`, and otherwise `0`. -/
def dp (z : ℂ) (n : ℤ) : ℂ := if 0 ≤ n ∧ n % 2 = 0 then z ^ (n / 2).toNat / (n / 2).toNat ! else 0

theorem dp_eq {n : ℤ} (k : ℕ) (h : n = 2 * k) (z : ℂ) : dp z n = z ^ k / k ! := by
  simp [dp, h]

theorem dp_step (z : ℂ) (n : ℤ) : z * dp z (n - 2) = n / 2 * dp z n := by
  by_cases h : 0 ≤ n ∧ n % 2 = 0
  --> h : 0 ≤ n ∧ n % 2 = 0
  · obtain ⟨_ | k, rfl⟩ : ∃ k : ℕ, n = 2 * k := ⟨(n / 2).toNat, by omega⟩
    --> ⊢ z * dp z (2 * ↑0 - 2) = ↑(2 * ↑0) / 2 * dp z (2 * ↑0)
    · simp [dp]
    --> ⊢ z * dp z (2 * ↑(k + 1) - 2) = ↑(2 * ↑(k + 1)) / 2 * dp z (2 * ↑(k + 1))
    · rw [dp_eq k (by omega), dp_eq (k + 1) rfl, Nat.factorial_succ]
      --> ⊢ z * (z ^ k / ↑k !) = ↑(2 * ↑(k + 1)) / 2 * (z ^ (k + 1) / ↑((k + 1) * k !))
      have := Nat.cast_add_one_ne_zero (R := ℂ) k
      --> this : ↑k + 1 ≠ 0
      push_cast; field_simp; /-> ⊢ z * z ^ k / ↑k ! = z ^ (k + 1) / ↑k ! -/ ring
  --> h : ¬(0 ≤ n ∧ n % 2 = 0)
  · rw [dp, dp, if_neg h, if_neg (by omega), mul_zero, mul_zero]

/-- The sum over the pairings of `a + b + c` legs, divided by `a! b! c!`. -/
def pairs (p q r : Fin 3 → ℂ) (a b c : ℤ) : ℂ :=
  dp (q ⬝ᵥ r) (b + c - a) * dp (r ⬝ᵥ p) (c + a - b) * dp (p ⬝ᵥ q) (a + b - c)

theorem pairs_zero {a b c : ℤ} (h : ¬(a ≤ b + c ∧ b ≤ c + a ∧ c ≤ a + b ∧ (a + b + c) % 2 = 0)) :
    pairs p q r a b c = 0 := by
  simp only [pairs, dp, ite_zero_mul_ite_zero]
  --> ⊢ (if ((0 ≤ b + c - a ∧ (b + c - a) % 2 = 0) ∧ 0 ≤ c + a - b ∧ (c + a - b) % 2 = 0) ∧ 0 ≤ a + b - c ∧ (a + b - c) % 2 = 0 then (q ⬝ᵥ r) ^ ((b + c - a) / 2).toNat / ↑((b + c - a) / 2).toNat ! * ((r ⬝ᵥ p) ^ ((c + a - b) / 2).toNat / ↑((c + a - b) / 2).toNat !) * ((p ⬝ᵥ q) ^ ((a + b - c) / 2).toNat / ↑((a + b - c) / 2).toNat !) else 0) = 0
  exact if_neg (by omega)

theorem pairs_succ (a b c : ℤ) : (a + 1) * pairs p q r (a + 1) b c
    = p ⬝ᵥ q * pairs p q r a (b - 1) c + r ⬝ᵥ p * pairs p q r a b (c - 1) := by
  have h1 := dp_step (p ⬝ᵥ q) (a + 1 + b - c)
  --> h1 : p ⬝ᵥ q * dp (p ⬝ᵥ q) (a + 1 + b - c - 2) = ↑(a + 1 + b - c) / 2 * dp (p ⬝ᵥ q) (a + 1 + b - c)
  have h2 := dp_step (r ⬝ᵥ p) (c + (a + 1) - b)
  --> h2 : r ⬝ᵥ p * dp (r ⬝ᵥ p) (c + (a + 1) - b - 2) = ↑(c + (a + 1) - b) / 2 * dp (r ⬝ᵥ p) (c + (a + 1) - b)
  unfold pairs
  --> ⊢ (↑a + 1) * (dp (q ⬝ᵥ r) (b + c - (a + 1)) * dp (r ⬝ᵥ p) (c + (a + 1) - b) * dp (p ⬝ᵥ q) (a + 1 + b - c)) = p ⬝ᵥ q * (dp (q ⬝ᵥ r) (b - 1 + c - a) * dp (r ⬝ᵥ p) (c + a - (b - 1)) * dp (p ⬝ᵥ q) (a + (b - 1) - c)) + r ⬝ᵥ p * (dp (q ⬝ᵥ r) (b + (c - 1) - a) * dp (r ⬝ᵥ p) (c - 1 + a - b) * dp (p ⬝ᵥ q) (a + b - (c - 1)))
  push_cast at h1 h2
  --> h1 : p ⬝ᵥ q * dp (p ⬝ᵥ q) (a + 1 + b - c - 2) = (↑a + 1 + ↑b - ↑c) / 2 * dp (p ⬝ᵥ q) (a + 1 + b - c)
  --> h2 : r ⬝ᵥ p * dp (r ⬝ᵥ p) (c + (a + 1) - b - 2) = (↑c + (↑a + 1) - ↑b) / 2 * dp (r ⬝ᵥ p) (c + (a + 1) - b)
  linear_combination (norm := ring_nf) -dp (q ⬝ᵥ r) (b + c - (a + 1))
    * (dp (r ⬝ᵥ p) (c + (a + 1) - b) * h1 + dp (p ⬝ᵥ q) (a + 1 + b - c) * h2)

/-- Wick's formula. Both sides satisfy the same recursion, and null vectors don't pair with themselves. -/
theorem wick (hp : p ⬝ᵥ p = 0) (hq : q ⬝ᵥ q = 0) (hr : r ⬝ᵥ r = 0) (a b c : ℕ) :
    (a + b + c + 1)‼ * mom p q r a b c = a ! * b ! * c ! * pairs p q r a b c := by
  generalize hn : a + b + c = n
  --> n : ℕ;  hn : a + b + c = n  ⊢ ↑(n + 1)‼ * mom p q r a b c = ↑a ! * ↑b ! * ↑c ! * pairs p q r ↑a ↑b ↑c
  induction n using Nat.strong_induction_on generalizing p q r a b c with | _ n ih
  --> ih : ∀ m < n, ∀ {p q r : Fin 3 → ℂ}, p ⬝ᵥ p = 0 → q ⬝ᵥ q = 0 → r ⬝ᵥ r = 0 → ∀ (a b c : ℕ), a + b + c = m → ↑(m + 1)‼ * mom p q r a b c = ↑a ! * ↑b ! * ↑c ! * pairs p q r ↑a ↑b ↑c
  obtain _ | n := n
  --> ih : ∀ m < 0, ∀ {p q r : Fin 3 → ℂ}, p ⬝ᵥ p = 0 → q ⬝ᵥ q = 0 → r ⬝ᵥ r = 0 → ∀ (a b c : ℕ), a + b + c = m → ↑(m + 1)‼ * mom p q r a b c = ↑a ! * ↑b ! * ↑c ! * pairs p q r ↑a ↑b ↑c
  --> hn : a + b + c = 0  ⊢ ↑(0 + 1)‼ * mom p q r a b c = ↑a ! * ↑b ! * ↑c ! * pairs p q r ↑a ↑b ↑c
  · obtain ⟨rfl, rfl, rfl⟩ : a = 0 ∧ b = 0 ∧ c = 0 := by omega
    --> ⊢ ↑(0 + 1)‼ * mom p q r 0 0 0 = ↑0! * ↑0! * ↑0! * pairs p q r ↑0 ↑0 ↑0
    simp [mom_zero, pairs, dp]
  --> ih : ∀ m < n + 1, …;  hn : a + b + c = n + 1
  --> ⊢ ↑(n + 1 + 1)‼ * mom p q r a b c = ↑a ! * ↑b ! * ↑c ! * pairs p q r ↑a ↑b ↑c
  wlog ha : 0 < a generalizing p q r a b c
  --> this : ∀ {p q r : Fin 3 → ℂ}, p ⬝ᵥ p = 0 → q ⬝ᵥ q = 0 → r ⬝ᵥ r = 0 → ∀ (a b c : ℕ), a + b + c = n + 1 → 0 < a → ↑(n + 1 + 1)‼ * mom p q r a b c = ↑a ! * ↑b ! * ↑c ! * pairs p q r ↑a ↑b ↑c
  --> ha : ¬0 < a
  · obtain hb | hc : 0 < b ∨ 0 < c := by omega
    · rw [mom_cyc, this hq hr hp b c a (by omega) hb, pairs, pairs]; /-> ⊢ ↑b ! * ↑c ! * ↑a ! * (dp (r ⬝ᵥ p) (↑c + ↑a - ↑b) * dp (p ⬝ᵥ q) (↑a + ↑b - ↑c) * dp (q ⬝ᵥ r) (↑b + ↑c - ↑a)) = ↑a ! * ↑b ! * ↑c ! * (dp (q ⬝ᵥ r) (↑b + ↑c - ↑a) * dp (r ⬝ᵥ p) (↑c + ↑a - ↑b) * dp (p ⬝ᵥ q) (↑a + ↑b - ↑c)) -/ ring
    · rw [← mom_cyc, this hr hp hq c a b (by omega) hc, pairs, pairs]; /-> ⊢ ↑c ! * ↑a ! * ↑b ! * (dp (p ⬝ᵥ q) (↑a + ↑b - ↑c) * dp (q ⬝ᵥ r) (↑b + ↑c - ↑a) * dp (r ⬝ᵥ p) (↑c + ↑a - ↑b)) = ↑a ! * ↑b ! * ↑c ! * (dp (q ⬝ᵥ r) (↑b + ↑c - ↑a) * dp (r ⬝ᵥ p) (↑c + ↑a - ↑b) * dp (p ⬝ᵥ q) (↑a + ↑b - ↑c)) -/ ring
  --> ha : 0 < a
  obtain ⟨a, rfl⟩ := Nat.exists_eq_add_one.2 ha
  --> hn : a + 1 + b + c = n + 1;  ha : 0 < a + 1
  --> ⊢ ↑(n + 1 + 1)‼ * mom p q r (a + 1) b c = ↑(a + 1)! * ↑b ! * ↑c ! * pairs p q r ↑(a + 1) ↑b ↑c
  obtain rfl : n = a + b + c := by omega
  --> ⊢ ↑(a + b + c + 1 + 1)‼ * mom p q r (a + 1) b c = ↑(a + 1)! * ↑b ! * ↑c ! * pairs p q r ↑(a + 1) ↑b ↑c
  have hb : (a + b + c)‼ * b * mom p q r a (b - 1) c = a ! * b ! * c ! * pairs p q r a (b - 1) c := by
    obtain _ | b := b
    --> ih : ∀ m < a + 0 + c + 1, …;  hn : a + 1 + 0 + c = a + 0 + c + 1
    --> ⊢ ↑(a + 0 + c)‼ * ↑0 * mom p q r a (0 - 1) c = ↑a ! * ↑0! * ↑c ! * pairs p q r (↑a) (↑0 - 1) ↑c
    · rw [pairs_zero (by omega)]; /-> ⊢ ↑(a + 0 + c)‼ * ↑0 * mom p q r a (0 - 1) c = ↑a ! * ↑0! * ↑c ! * 0 -/ simp
    --> ih : ∀ m < a + (b + 1) + c + 1, …;  hn : a + 1 + (b + 1) + c = a + (b + 1) + c + 1
    --> ⊢ ↑(a + (b + 1) + c)‼ * ↑(b + 1) * mom p q r a (b + 1 - 1) c = ↑a ! * ↑(b + 1)! * ↑c ! * pairs p q r (↑a) (↑(b + 1) - 1) ↑c
    · rw [show a + (b + 1) + c = a + b + c + 1 by omega, Nat.factorial_succ]
      --> ⊢ ↑(a + b + c + 1)‼ * ↑(b + 1) * mom p q r a (b + 1 - 1) c = ↑a ! * ↑((b + 1) * b !) * ↑c ! * pairs p q r (↑a) (↑(b + 1) - 1) ↑c
      push_cast [add_sub_cancel_right]
      --> ⊢ ↑(a + b + c + 1)‼ * (↑b + 1) * mom p q r a b c = ↑a ! * ((↑b + 1) * ↑b !) * ↑c ! * pairs p q r ↑a ↑b ↑c
      linear_combination (b + 1) * ih _ (by omega) hp hq hr a b c rfl
  have hc : (a + b + c)‼ * c * mom p q r a b (c - 1) = a ! * b ! * c ! * pairs p q r a b (c - 1) := by
    obtain _ | c := c
    --> ih : ∀ m < a + b + 0 + 1, …;  hn : a + 1 + b + 0 = a + b + 0 + 1
    --> hb : ↑(a + b + 0)‼ * ↑b * mom p q r a (b - 1) 0 = ↑a ! * ↑b ! * ↑0! * pairs p q r (↑a) (↑b - 1) ↑0
    --> ⊢ ↑(a + b + 0)‼ * ↑0 * mom p q r a b (0 - 1) = ↑a ! * ↑b ! * ↑0! * pairs p q r (↑a) (↑b) (↑0 - 1)
    · rw [pairs_zero (by omega)]; /-> ⊢ ↑(a + b + 0)‼ * ↑0 * mom p q r a b (0 - 1) = ↑a ! * ↑b ! * ↑0! * 0 -/ simp
    --> ih : ∀ m < a + b + (c + 1) + 1, …;  hn : a + 1 + b + (c + 1) = a + b + (c + 1) + 1
    --> hb : ↑(a + b + (c + 1))‼ * ↑b * mom p q r a (b - 1) (c + 1) = ↑a ! * ↑b ! * ↑(c + 1)! * pairs p q r (↑a) (↑b - 1) ↑(c + 1)
    --> ⊢ ↑(a + b + (c + 1))‼ * ↑(c + 1) * mom p q r a b (c + 1 - 1) = ↑a ! * ↑b ! * ↑(c + 1)! * pairs p q r (↑a) (↑b) (↑(c + 1) - 1)
    · rw [← add_assoc, Nat.factorial_succ]
      --> ⊢ ↑(a + b + c + 1)‼ * ↑(c + 1) * mom p q r a b (c + 1 - 1) = ↑a ! * ↑b ! * ↑((c + 1) * c !) * …
      push_cast [add_sub_cancel_right]
      --> ⊢ ↑(a + b + c + 1)‼ * (↑c + 1) * mom p q r a b c = ↑a ! * ↑b ! * ((↑c + 1) * ↑c !) * pairs p q r ↑a ↑b ↑c
      linear_combination (c + 1) * ih _ (by omega) hp hq hr a b c rfl
  have h0 : (a + b + c + 2 : ℂ) ≠ 0 := by norm_cast
  have hs := pairs_succ (p := p) (q := q) (r := r) a b c
  --> hs : (↑↑a + 1) * pairs p q r (↑a + 1) ↑b ↑c = p ⬝ᵥ q * pairs p q r (↑a) (↑b - 1) ↑c + r ⬝ᵥ p * pairs p q r (↑a) (↑b) (↑c - 1)
  rw [mom_succ, hp, Nat.doubleFactorial_add_two, Nat.factorial_succ, ← mul_div_assoc, div_eq_iff h0]
  --> ⊢ ↑((a + b + c + 2) * (a + b + c)‼) * (↑a * 0 * mom p q r (a - 1) b c + ↑b * p ⬝ᵥ q * mom p q r a (b - 1) c + ↑c * r ⬝ᵥ p * mom p q r a b (c - 1)) = ↑((a + 1) * a !) * ↑b ! * ↑c ! * pairs p q r ↑(a + 1) ↑b ↑c * (↑a + ↑b + ↑c + 2)
  push_cast at hs ⊢
  --> hs : (↑a + 1) * pairs p q r (↑a + 1) ↑b ↑c = …
  --> ⊢ (↑a + ↑b + ↑c + 2) * ↑(a + b + c)‼ * … = (↑a + 1) * ↑a ! * ↑b ! * ↑c ! * pairs p q r (↑a + 1) ↑b ↑c * (↑a + ↑b + ↑c + 2)
  linear_combination (a + b + c + 2) * (p ⬝ᵥ q * hb + r ⬝ᵥ p * hc - a ! * b ! * c ! * hs)

end

end Kagome.Sphere

end

section -- Sphere.Harmonics



/-! The spherical harmonics of degree `l` are the coefficients of `(nul u ⬝ᵥ s) ^ l`, for a curve `nul` of null vectors.
They are real in the basis of `t3j`, and they span the polynomials on the sphere. -/

namespace Kagome.Sphere

noncomputable section

open Problem Finset Polynomial ComplexConjugate Wigner
open Complex (I)
open scoped Nat

section Quadratic

variable {R : Type} [CommRing R] {a b c : R} (ψ : R →+ ℂ)

def quadratic (a b c : R) : R[X] := C a * X ^ 2 + C b * X + C c

/-- Conjugation reverses the coefficients of the powers, up to sign. -/
theorem conj_quadratic (ψ : R →+* ℂ) (ha : conj (ψ a) = ψ c) (hb : conj (ψ b) = -ψ b) {l i j k m : ℕ} (h : i + j = 2 * l + k + m) :
    conj (ψ ((X ^ k * quadratic a b c ^ l).coeff i)) = (-1) ^ (i + k) * ψ ((X ^ m * quadratic a b c ^ l).coeff j) := by
  induction l generalizing k m with
  | zero =>
    --> h : i + j = 2 * 0 + k + m
    --> ⊢ (starRingEnd ℂ) (ψ ((X ^ k * quadratic a b c ^ 0).coeff i)) = (-1) ^ (i + k) * ψ ((X ^ m * quadratic a b c ^ 0).coeff j)
    simp only [pow_zero, mul_one, coeff_X_pow, show j = m ↔ i = k by omega]
    --> ⊢ (starRingEnd ℂ) (ψ (if i = k then 1 else 0)) = (-1) ^ (i + k) * ψ (if i = k then 1 else 0)
    simp only [apply_ite ψ, apply_ite conj, RingHom.map_one, RingHom.map_zero, mul_ite_zero]
    --> ⊢ (if i = k then 1 else 0) = if i = k then (-1) ^ (i + k) * 1 else 0
    exact ite_congr rfl (fun e => by rw [e, Even.neg_one_pow ⟨k, rfl⟩, one_mul]) fun _ => rfl
  | succ l ih =>
    --> ih : ∀ {k m : ℕ}, i + j = 2 * l + k + m → (starRingEnd ℂ) (ψ ((X ^ k * quadratic a b c ^ l).coeff i)) = (-1) ^ (i + k) * ψ ((X ^ m * quadratic a b c ^ l).coeff j)
    --> h : i + j = 2 * (l + 1) + k + m
    --> ⊢ (starRingEnd ℂ) (ψ ((X ^ k * quadratic a b c ^ (l + 1)).coeff i)) = (-1) ^ (i + k) * ψ ((X ^ m * quadratic a b c ^ (l + 1)).coeff j)
    have e (k) : X ^ k * quadratic a b c ^ (l + 1) = C a * (X ^ (k + 2) * quadratic a b c ^ l)
        + C b * (X ^ (k + 1) * quadratic a b c ^ l) + C c * (X ^ k * quadratic a b c ^ l) := by rw [quadratic]; /-> ⊢ X ^ k * (C a * X ^ 2 + C b * X + C c) ^ (l + 1) = C a * (X ^ (k + 2) * (C a * X ^ 2 + C b * X + C c) ^ l) + C b * (X ^ (k + 1) * (C a * X ^ 2 + C b * X + C c) ^ l) + C c * (X ^ k * (C a * X ^ 2 + C b * X + C c) ^ l) -/ ring
    simp only [e, coeff_add, coeff_C_mul, RingHom.map_add, RingHom.map_mul, ← ha, hb, Complex.conj_conj]
    rw [@ih _ m (by omega), @ih _ (m + 1) (by omega), @ih _ (m + 2) (by omega)]
    ring

/-- `ψ` vanishes on all coefficients of `P`. -/
def Kills (P : R[X]) : Prop := ∀ i, ψ (P.coeff i) = 0

variable {ψ} {P Q : R[X]}

theorem Kills.sub (hP : Kills ψ P) (hQ : Kills ψ Q) {S : R[X]} (m n : ℕ) (e : (n + 1) • S = P - m • Q) : Kills ψ S := fun i => by
  --> ⊢ ψ (S.coeff i) = 0
  refine (mul_eq_zero_iff_left (Nat.cast_ne_zero.2 n.add_one_ne_zero)).1 ((nsmul_eq_mul ..).symm.trans ?_)
  --> ⊢ (n + 1) • ψ (S.coeff i) = 0
  simpa only [coeff_sub, coeff_smul, ψ.map_sub, ψ.map_nsmul, hP i, hQ i, nsmul_zero, sub_zero] using congrArg (ψ <| ·.coeff i) e

theorem Kills.X_mul (h : Kills ψ P) : Kills ψ (X * P)
  | 0 => by rw [coeff_X_mul_zero, ψ.map_zero]
  | i + 1 => by rw [coeff_X_mul, h]

theorem Kills.derivative (h : Kills ψ P) : Kills ψ (derivative P) := fun i => by
  --> ⊢ ψ ((Polynomial.derivative P).coeff i) = 0
  rw [coeff_derivative, mul_comm, ← Nat.cast_succ, ← nsmul_eq_mul, ψ.map_nsmul, h, nsmul_zero]

/-- By differentiating twice, `a`, `b` and `c` times the coefficients of the power `l` are combinations of those of the
powers `l + 1` and `l - 1`, the latter times the discriminant. -/
theorem kills_quadratic {l : ℕ} (h : Kills ψ (quadratic a b c ^ (l + 1))) (h' : Kills ψ (C (b * b - 4 * a * c) * quadratic a b c ^ (l - 1))) :
    Kills ψ (C a * quadratic a b c ^ l) ∧ Kills ψ (C b * quadratic a b c ^ l) ∧ Kills ψ (C c * quadratic a b c ^ l) := by
  have d : derivative (quadratic a b c) = C a * X * 2 + C b := by
    rw [quadratic, derivative_add, derivative_add, derivative_C_mul_X_sq, derivative_C_mul_X, derivative_C, C_mul, C_ofNat]; /-> ⊢ C a * 2 * X + C b + 0 = C a * X * 2 + C b -/ ring
  have h1 : Kills ψ ((C a * X * 2 + C b) * quadratic a b c ^ l) :=
    h.derivative.sub h 0 l (by rw [derivative_pow, d, C_eq_natCast, Nat.add_sub_cancel]; push_cast; /-> ⊢ (l + 1) • ((C a * X * 2 + C b) * quadratic a b c ^ l) = (↑l + 1) * quadratic a b c ^ l * (C a * X * 2 + C b) - 0 • quadratic a b c ^ (l + 1) -/ ring)
  have ha : Kills ψ (C a * quadratic a b c ^ l) := h1.derivative.sub h' l (4 * l + 1) <| by
    --> ⊢ (4 * l + 1 + 1) • (C a * quadratic a b c ^ l) = derivative ((C a * X * 2 + C b) * quadratic a b c ^ l) - l • (C (b * b - 4 * a * c) * quadratic a b c ^ (l - 1))
    simp only [derivative_mul, derivative_add, derivative_C, derivative_X, derivative_ofNat, derivative_pow, d, C_eq_natCast, C_sub, C_mul, C_ofNat]
    --> ⊢ … = ((0 * X + C a * 1) * 2 + C a * X * 0 + 0) * quadratic a b c ^ l + (C a * X * 2 + C b) * (↑l * quadratic a b c ^ (l - 1) * (C a * X * 2 + C b)) - l • ((C b * C b - 4 * C a * C c) * quadratic a b c ^ (l - 1))
    cases l <;> simp only [Nat.add_sub_cancel, quadratic, Nat.cast_succ] <;> ring
  have hb : Kills ψ (C b * quadratic a b c ^ l) := h1.sub ha.X_mul 2 0 (by ring)
  have hc : Kills ψ ((C b * X + C c) * quadratic a b c ^ l) := h.sub ha.X_mul.X_mul 1 0 (by rw [quadratic]; /-> ⊢ (0 + 1) • ((C b * X + C c) * (C a * X ^ 2 + C b * X + C c) ^ l) = (C a * X ^ 2 + C b * X + C c) ^ (l + 1) - 1 • (X * (X * (C a * (C a * X ^ 2 + C b * X + C c) ^ l))) -/ ring)
  exact ⟨ha, hb, hc.sub hb.X_mul 1 0 (by ring)⟩

end Quadratic

variable {N l i j : ℕ} {ψ : Poly →ₗ[ℂ] ℂ}

def nul (u : ℂ) : Fin 3 → ℂ := ![(1 + u ^ 2) / 2, I * (1 - u ^ 2) / 2, I * u]

theorem nul_dot (u v : ℂ) : nul u ⬝ᵥ nul v = (u - v) ^ 2 / 2 := by
  rw [nul, nul, Matrix.vec3_dotProduct']
  --> ⊢ (1 + u ^ 2) / 2 * ((1 + v ^ 2) / 2) + I * (1 - u ^ 2) / 2 * (I * (1 - v ^ 2) / 2) + I * u * (I * v) = (u - v) ^ 2 / 2
  linear_combination ((1 - u ^ 2) * (1 - v ^ 2) / 4 + u * v) * Complex.I_sq

theorem nul_null (u : ℂ) : nul u ⬝ᵥ nul u = 0 := by rw [nul_dot]; /-> ⊢ (u - u) ^ 2 / 2 = 0 -/ ring

theorem ev_vec3 (s : Spin) (x y z : ℂ) : ev s (lin ![x, y, z]) = x * s.val 0 + y * s.val 1 + z * s.val 2 :=
  (ev_lin ..).trans (Fin.sum_univ_three _)

/-- `lin (nul u)`, as a polynomial in `u`. -/
def nulPoly : Poly[X] := quadratic (lin ![1 / 2, -I / 2, 0]) (lin ![0, 0, I]) (lin ![1 / 2, I / 2, 0])

theorem eval_nulPoly (u : ℂ) : nulPoly.eval (.C u) = lin (nul u) := by
  simp only [nulPoly, quadratic, eval_add, eval_mul, eval_pow, eval_C, eval_X]
  --> ⊢ lin ![1 / 2, -I / 2, 0] * MvPolynomial.C u ^ 2 + lin ![0, 0, I] * MvPolynomial.C u + lin ![1 / 2, I / 2, 0] = lin (nul u)
  simp only [lin, sum_mul, ← sum_add_distrib, mul_right_comm _ (.X _ : Poly), ← add_mul, ← MvPolynomial.C_pow,
    ← MvPolynomial.C_mul, ← MvPolynomial.C_add]
  --> ⊢ ∑ x, MvPolynomial.C (![1 / 2, -I / 2, 0] x * u ^ 2 + ![0, 0, I] x * u + ![1 / 2, I / 2, 0] x) * MvPolynomial.X x = ∑ j, MvPolynomial.C (nul u j) * MvPolynomial.X j
  congr! 3 with i
  --> i : Fin 3;  a✝ : i ∈ univ
  --> ⊢ ![1 / 2, -I / 2, 0] i * u ^ 2 + ![0, 0, I] i * u + ![1 / 2, I / 2, 0] i = nul u i
  fin_cases i <;> simp [nul] <;> ring

/-- Otherwise Lean uses the fundamental theorem of algebra, which takes each kernel 22 s to replay. -/
instance : Infinite ℂ := CharZero.infinite ℂ

/-- Comparing coefficients. -/
theorem coeff_nulPoly {ι : Type} {S : Finset ι} {e : ι → ℕ} {c : ι → ℂ} (ψ : Poly →ₗ[ℂ] ℂ)
    (h : ∀ u, ψ (lin (nul u) ^ l) = ∑ m ∈ S, c m * u ^ e m) (i : ℕ) : ψ ((nulPoly ^ l).coeff i) = ∑ m ∈ S with e m = i, c m := by
  simp only [← eval_nulPoly, ← eval_pow] at h
  --> h : ∀ (u : ℂ), ψ (eval (MvPolynomial.C u) (nulPoly ^ l)) = ∑ m ∈ S, c m * u ^ e m
  generalize nulPoly ^ l = P at h
  --> P : Poly[X];  h : ∀ (u : ℂ), ψ (eval (MvPolynomial.C u) P) = ∑ m ∈ S, c m * u ^ e m
  --> ⊢ ψ (P.coeff i) = ∑ m ∈ S with e m = i, c m
  have : ∑ k ∈ P.support, monomial k (ψ (P.coeff k)) = ∑ m ∈ S, monomial (e m) (c m) := Polynomial.funext fun u => by
    --> u : ℂ
    --> ⊢ eval u (∑ k ∈ P.support, (monomial k) (ψ (P.coeff k))) = eval u (∑ m ∈ S, (monomial (e m)) (c m))
    simp only [eval_finsetSum, eval_monomial, ← h]
    --> ⊢ ∑ x ∈ P.support, ψ (P.coeff x) * u ^ x = ψ (eval (MvPolynomial.C u) P)
    simp only [eval_eq_sum, Polynomial.sum, map_sum, mul_comm (ψ _), mul_comm (P.coeff _), ← MvPolynomial.C_pow, MvPolynomial.C_mul',
      ψ.map_smul, smul_eq_mul]
  replace this := congrArg (coeff · i) this
  --> this : (∑ k ∈ P.support, (monomial k) (ψ (P.coeff k))).coeff i = (∑ m ∈ S, (monomial (e m)) (c m)).coeff i
  simp only [finsetSum_coeff, coeff_monomial, sum_ite_eq'] at this
  --> this : (if i ∈ P.support then ψ (P.coeff i) else 0) = ∑ x ∈ S, if e x = i then c x else 0
  rw [sum_filter, ← this, ite_eq_left_iff.2 fun h => by rw [notMem_support_iff.1 h, ψ.map_zero]]

def harmNorm (l : ℕ) : ℝ := √(2 * l + 1) / l !

/-- The complex harmonics, in Wigner's basis. -/
def ylm (l i : ℕ) : Poly := (harmNorm l * rt l i : ℂ) • (nulPoly ^ l).coeff i

/-- The real harmonics, as polynomials. -/
def harmPoly (a : Leg N) : Poly := ((1 + I) / 2) • ylm a.1 a.2 + ((1 - I) / 2) • (-1 : ℂ) ^ a.2.val • ylm a.1 (2 * a.1 - a.2)

theorem map_ylm (ψ : Poly →ₗ[ℂ] ℂ) : ψ (ylm l i) = harmNorm l * rt l i * ψ ((nulPoly ^ l).coeff i) := ψ.map_smul ..

theorem map_harmPoly (ψ : Poly →ₗ[ℂ] ℂ) (a : Leg N) : ψ (harmPoly a) = toReal a.1 (fun i => ψ (ylm a.1 i)) a.2 := by
  simp only [harmPoly, toReal, ψ.map_add, ψ.map_smul, smul_eq_mul]

/-- The real harmonics, as functions. -/
def harm (s : Spin) (a : Leg N) : ℝ := (ev s (harmPoly a)).re

@[fun_prop] theorem continuous_harm (a : Leg N) : Continuous (harm · a) := Complex.continuous_re.comp (continuous_ev _)

theorem conj_ylm (s : Spin) (h : i + j = 2 * l) : conj (ev s (ylm l i)) = (-1) ^ i * ev s (ylm l j) := by
  have : conj (ev s ((X ^ 0 * nulPoly ^ l).coeff i)) = (-1) ^ i * ev s ((X ^ 0 * nulPoly ^ l).coeff j) := by
    refine conj_quadratic (MvPolynomial.eval (vec s)) ?_ ?_ h <;> simp [← ev_apply, ev_vec3, map_ofNat]
  rw [pow_zero, one_mul] at this
  --> this : (starRingEnd ℂ) ((ev s) ((nulPoly ^ l).coeff i)) = (-1) ^ i * (ev s) ((nulPoly ^ l).coeff j)
  simp only [map_ylm, RingHom.map_mul, Complex.conj_ofReal, this, rt_flip h]
  --> ⊢ ↑(harmNorm l) * ↑(rt l i) * ((-1) ^ i * (ev s) ((nulPoly ^ l).coeff j)) = (-1) ^ i * (↑(harmNorm l) * ↑(rt l i) * (ev s) ((nulPoly ^ l).coeff j))
  ring

/-- They are indeed real. -/
theorem ev_harmPoly (s : Spin) (a : Leg N) : ev s (harmPoly a) = harm s a := by
  have h := Nat.sub_add_cancel a.2.is_le
  --> h : 2 * ↑a.fst - ↑a.snd + ↑a.snd = 2 * ↑a.fst
  refine (Complex.conj_eq_iff_re.1 ?_).symm
  --> ⊢ (starRingEnd ℂ) ((ev s) (harmPoly a)) = (ev s) (harmPoly a)
  simp only [map_harmPoly, toReal, RingHom.map_add, RingHom.map_sub, RingHom.map_mul, map_div₀, RingHom.map_pow, RingHom.map_neg, RingHom.map_one,
    map_ofNat, Complex.conj_I, conj_ylm s h, conj_ylm s ((add_comm ..).trans h), sign_congr (show (2 * a.1.val - a.2) % 2 = a.2.val % 2 by omega)]
  --> ⊢ (1 + -I) / 2 * ((-1) ^ ↑a.snd * (ev s) (ylm (↑a.fst) (2 * ↑a.fst - ↑a.snd))) + (1 - -I) / 2 * ((-1) ^ ↑a.snd * ((-1) ^ ↑a.snd * (ev s) (ylm ↑a.fst ↑a.snd))) = (1 + I) / 2 * (ev s) (ylm ↑a.fst ↑a.snd) + (1 - I) / 2 * ((-1) ^ ↑a.snd * (ev s) (ylm (↑a.fst) (2 * ↑a.fst - ↑a.snd)))
  obtain e | e := neg_one_pow_eq_or ℂ a.2 <;> rw [e] <;> ring

/-- The Funk–Hecke formula for them. -/
theorem harm_funk (a : Leg N) (u : Spin) (i : ℕ) :
    mean (harmPoly a * lin (vec u) ^ i) = (i ! * (bessel a.1).coeff i : ℝ) * ev u (harmPoly a) := by
  obtain ⟨ψ, hψ⟩ : ∃ ψ : Poly →ₗ[ℂ] ℂ, ∀ f, ψ f = mean (f * lin (vec u) ^ i) - (i ! * (bessel a.1).coeff i : ℝ) * ev u f :=
    ⟨mean ∘ₗ .mulRight ℂ (lin (vec u) ^ i) - Complex.ofReal (i ! * (bessel a.1).coeff i) • ev u, fun f => by
      --> f : Poly
      --> ⊢ (mean ∘ₗ LinearMap.mulRight ℂ (lin (vec u) ^ i) - … • ev u) f = mean (f * lin (vec u) ^ i) - ↑(↑i ! * (PowerSeries.coeff i) (bessel ↑a.fst)) * (ev u) f
      rw [LinearMap.sub_apply, LinearMap.comp_apply, LinearMap.mulRight_apply, LinearMap.smul_apply, smul_eq_mul]⟩
  have e (v) : ψ (lin (nul v) ^ a.1.val) = ∑ m ∈ ∅, 0 * v ^ (m : ℕ) := by
    rw [hψ, ev_pow, ev_lin, ← funk_hecke (r := 0) (nul_null v) (vec_self u), mom, pow_zero, mul_one, sub_self, sum_empty]
  rw [← sub_eq_zero, ← hψ]
  --> ⊢ ψ (harmPoly a) = 0
  simp only [map_harmPoly, toReal, map_ylm, coeff_nulPoly ψ e, sum_const_zero, mul_zero, add_zero]

/-! ### Completeness -/

/-- The real harmonics span the complex ones. We state this and the next results for linear functionals. -/
theorem kills_nulPoly (h : ∀ a : Leg N, ψ (harmPoly a) = 0) (hl : l < N) (i : ℕ) : ψ ((nulPoly ^ l).coeff i) = 0 := by
  obtain hi | hi := lt_or_ge (2 * l) i
  --> hi : 2 * l < i
  · rw [coeff_eq_zero_of_natDegree_lt ((natDegree_pow_le_of_le (p := nulPoly) l natDegree_quadratic_le).trans_lt (mul_comm 2 l ▸ hi)), ψ.map_zero]
  --> hi : i ≤ 2 * l
  have h1 := h ⟨⟨l, hl⟩, i, Nat.lt_succ_of_le hi⟩
  --> h1 : ψ (harmPoly ⟨⟨l, hl⟩, ⟨i, ⋯⟩⟩) = 0
  have h2 := h ⟨⟨l, hl⟩, 2 * l - i, Nat.sub_lt_succ ..⟩
  --> h2 : ψ (harmPoly ⟨⟨l, hl⟩, ⟨2 * l - i, ⋯⟩⟩) = 0
  simp only [map_harmPoly, toReal, Nat.sub_sub_self hi, sign_congr (show (2 * l - i) % 2 = i % 2 by omega)] at h1 h2
  --> h1 : (1 + I) / 2 * ψ (ylm l i) + (1 - I) / 2 * ((-1) ^ i * ψ (ylm l (2 * l - i))) = 0
  --> h2 : (1 + I) / 2 * ψ (ylm l (2 * l - i)) + (1 - I) / 2 * ((-1) ^ i * ψ (ylm l i)) = 0
  have h0 : 0 < harmNorm l * rt l i := by unfold harmNorm rt; /-> ⊢ 0 < √(2 * ↑l + 1) / ↑l ! * √(↑i ! * ↑(2 * l - i)!) -/ positivity
  rw [← mul_eq_zero_iff_left (Complex.ofReal_ne_zero.2 h0.ne'), Complex.ofReal_mul, ← map_ylm, ← mul_eq_zero_iff_left Complex.I_ne_zero]
  --> ⊢ I * ψ (ylm l i) = 0
  linear_combination (norm := obtain e | e := neg_one_pow_eq_or ℂ i <;> rw [e] <;> ring) (1 + I) / 2 * h1 - (1 - I) / 2 * (-1) ^ i * h2

/-- `ψ` depends only on the values on the sphere. -/
def OnSphere (ψ : Poly →ₗ[ℂ] ℂ) : Prop := ∀ f g, (∀ s, ev s f = ev s g) → ψ f = ψ g

/-- A linear form times a harmonic of degree `l` is a combination of those of degree at most `l + 1`. -/
theorem OnSphere.kills_mul (hψ : OnSphere ψ) (h : ∀ k ≤ l + 1, ∀ i, ψ ((nulPoly ^ k).coeff i) = 0) (v : Fin 3 → ℂ) (i : ℕ) :
    ψ (lin v * (nulPoly ^ l).coeff i) = 0 := by
  have key := kills_quadratic (ψ := ψ.toAddMonoidHom) (h _ le_rfl) fun i => by
    --> ⊢ ψ.toAddMonoidHom ((C (lin ![0, 0, I] * lin ![0, 0, I] - 4 * lin ![1 / 2, -I / 2, 0] * lin ![1 / 2, I / 2, 0]) * quadratic (lin ![1 / 2, -I / 2, 0]) (lin ![0, 0, I]) (lin ![1 / 2, I / 2, 0]) ^ (l - 1)).coeff i) = 0
    refine (hψ _ (-(nulPoly ^ (l - 1)).coeff i) fun s => ?_).trans (by rw [ψ.map_neg, h _ (by omega), neg_zero])
    --> s : ↑Spin  ⊢ (ev s) … = (ev s) (-(nulPoly ^ (l - 1)).coeff i)
    have e := vec_self s
    --> e : vec s ⬝ᵥ vec s = 1
    simp only [dotProduct, Fin.sum_univ_three, vec] at e
    --> e : ↑((↑s).ofLp 0) * ↑((↑s).ofLp 0) + ↑((↑s).ofLp 1) * ↑((↑s).ofLp 1) + ↑((↑s).ofLp 2) * ↑((↑s).ofLp 2) = 1
    simp only [coeff_C_mul, ev_mul, LinearMap.map_sub, LinearMap.map_neg, ev_vec3, ev_apply s 4, map_ofNat, ← nulPoly.eq_1]
    --> ⊢ ((0 * ↑((↑s).ofLp 0) + 0 * ↑((↑s).ofLp 1) + I * ↑((↑s).ofLp 2)) * (0 * ↑((↑s).ofLp 0) + 0 * ↑((↑s).ofLp 1) + I * ↑((↑s).ofLp 2)) - 4 * (1 / 2 * ↑((↑s).ofLp 0) + -I / 2 * ↑((↑s).ofLp 1) + 0 * ↑((↑s).ofLp 2)) * (1 / 2 * ↑((↑s).ofLp 0) + I / 2 * ↑((↑s).ofLp 1) + 0 * ↑((↑s).ofLp 2))) * (ev s) ((nulPoly ^ (l - 1)).coeff i) = -(ev s) ((nulPoly ^ (l - 1)).coeff i)
    linear_combination ev s ((nulPoly ^ (l - 1)).coeff i) * ((s.val 1 ^ 2 + s.val 2 ^ 2) * Complex.I_sq - e)
  --> key : Kills ψ.toAddMonoidHom (C (lin ![1 / 2, -I / 2, 0]) * quadratic (lin ![1 / 2, -I / 2, 0]) (lin ![0, 0, I]) (lin ![1 / 2, I / 2, 0]) ^ l) ∧ Kills ψ.toAddMonoidHom (C (lin ![0, 0, I]) * quadratic (lin ![1 / 2, -I / 2, 0]) (lin ![0, 0, I]) (lin ![1 / 2, I / 2, 0]) ^ l) ∧ Kills ψ.toAddMonoidHom (C (lin ![1 / 2, I / 2, 0]) * quadratic (lin ![1 / 2, -I / 2, 0]) (lin ![0, 0, I]) (lin ![1 / 2, I / 2, 0]) ^ l)
  simp only [Kills, coeff_C_mul, LinearMap.toAddMonoidHom_coe, ← nulPoly.eq_1] at key
  --> key : (∀ (i : ℕ), ψ (lin ![1 / 2, -I / 2, 0] * (nulPoly ^ l).coeff i) = 0) ∧ (∀ (i : ℕ), ψ (lin ![0, 0, I] * (nulPoly ^ l).coeff i) = 0) ∧ ∀ (i : ℕ), ψ (lin ![1 / 2, I / 2, 0] * (nulPoly ^ l).coeff i) = 0
  have e := congr((v 0 + I * v 1) • $(key.1 i) + (-I * v 2) • $(key.2.1 i) + (v 0 - I * v 1) • $(key.2.2 i))
  --> e : (v 0 + I * v 1) • ψ (lin ![1 / 2, -I / 2, 0] * (nulPoly ^ l).coeff i) + (-I * v 2) • ψ (lin ![0, 0, I] * (nulPoly ^ l).coeff i) + (v 0 - I * v 1) • ψ (lin ![1 / 2, I / 2, 0] * (nulPoly ^ l).coeff i) = (v 0 + I * v 1) • 0 + (-I * v 2) • 0 + (v 0 - I * v 1) • 0
  simp only [← ψ.map_smul, ← ψ.map_add, smul_zero, add_zero] at e
  --> e : ψ ((v 0 + I * v 1) • … + (-I * v 2) • … + (v 0 - I * v 1) • …) = 0
  refine (hψ _ _ fun s => ?_).trans e
  --> s : ↑Spin
  --> ⊢ (ev s) (lin v * (nulPoly ^ l).coeff i) = (ev s) ((v 0 + I * v 1) • (lin ![1 / 2, -I / 2, 0] * (nulPoly ^ l).coeff i) + (-I * v 2) • (lin ![0, 0, I] * (nulPoly ^ l).coeff i) + (v 0 - I * v 1) • (lin ![1 / 2, I / 2, 0] * (nulPoly ^ l).coeff i))
  simp only [LinearMap.map_add, LinearMap.map_smul, ev_mul, ev_vec3, ev_lin s v, dotProduct, Fin.sum_univ_three, vec, smul_eq_mul]
  linear_combination ev s ((nulPoly ^ l).coeff i) * (v 1 * s.val 1 + v 2 * s.val 2) * Complex.I_sq

/-- So the harmonics of degree at most `l` span the powers `lin v ^ l`. -/
theorem OnSphere.kills_pow (hψ : OnSphere ψ) (h : ∀ k ≤ l, ∀ i, ψ ((nulPoly ^ k).coeff i) = 0) (v : Fin 3 → ℂ) : ψ (lin v ^ l) = 0 := by
  induction l generalizing ψ with
  --> h : ∀ k ≤ 0, ∀ (i : ℕ), ψ ((nulPoly ^ k).coeff i) = 0  ⊢ ψ (lin v ^ 0) = 0
  | zero => simpa only [pow_zero, coeff_one_zero] using h 0 le_rfl 0
  | succ l ih =>
    --> ih : ∀ {ψ : Poly →ₗ[ℂ] ℂ}, OnSphere ψ → (∀ k ≤ l, ∀ (i : ℕ), ψ ((nulPoly ^ k).coeff i) = 0) → ψ (lin v ^ l) = 0
    --> h : ∀ k ≤ l + 1, ∀ (i : ℕ), ψ ((nulPoly ^ k).coeff i) = 0  ⊢ ψ (lin v ^ (l + 1)) = 0
    rw [pow_succ']
    --> ⊢ ψ (lin v * lin v ^ l) = 0
    exact @ih (ψ ∘ₗ .mulLeft ℂ (lin v)) (fun f g e => hψ (_ * f) (_ * g) fun s => by rw [ev_mul, ev_mul, e])
      fun k hk => hψ.kills_mul (fun k' hk' => h k' (by omega)) v

end

end Kagome.Sphere

end

section -- Sphere.Gaunt


/-! The mean of three harmonics is a multiple of `t3j`. So the harmonics are an orthonormal basis. -/

namespace Kagome.Sphere

noncomputable section

open MeasureTheory Problem Finset Wigner
open scoped Nat

variable {N : ℕ}

/-- `gaunt (j + k) (k + i) (i + j)`. -/
def gau (i j k : ℕ) : ℝ :=
  √(((2 * (j + k) + 1) * (2 * (k + i) + 1) * (2 * (i + j) + 1) : ℕ)
      * ((2 * i)! * (2 * j)! * (2 * k)!) / (2 * (i + j + k) + 1)!)
    * (i + j + k)! / (i ! * j ! * k !)

/-- The reduced element of the Gaunt tensor. -/
def gaunt (a b c : ℕ) : ℝ :=
  let g := (a + b + c) / 2
  if a + b + c = 2 * g ∧ a ≤ g ∧ b ≤ g ∧ c ≤ g then gau (g - a) (g - b) (g - c) else 0

theorem reduced_gaunt : Reduced gaunt := by
  have e (i j k) : gau i j k = gau j i k ∧ gau i j k = gau i k j := by constructor <;> unfold gau <;> ac_rfl
  refine ⟨⟨fun a b c => ?_, fun a b c => ?_⟩, fun a b c h => if_neg (by omega)⟩
  --> a b c : ℕ  ⊢ gaunt a b c = gaunt b a c
  · simp only [gaunt, add_comm b a]
    --> ⊢ (if a + b + c = 2 * ((a + b + c) / 2) ∧ a ≤ (a + b + c) / 2 ∧ b ≤ (a + b + c) / 2 ∧ c ≤ (a + b + c) / 2 then gau ((a + b + c) / 2 - a) ((a + b + c) / 2 - b) ((a + b + c) / 2 - c) else 0) = if a + b + c = 2 * ((a + b + c) / 2) ∧ b ≤ (a + b + c) / 2 ∧ a ≤ (a + b + c) / 2 ∧ c ≤ (a + b + c) / 2 then gau ((a + b + c) / 2 - b) ((a + b + c) / 2 - a) ((a + b + c) / 2 - c) else 0
    exact if_congr (and_congr_right' and_left_comm) (e ..).1 rfl
  --> a b c : ℕ  ⊢ gaunt a b c = gaunt a c b
  · simp only [gaunt, add_right_comm a c b]
    --> ⊢ (if a + b + c = 2 * ((a + b + c) / 2) ∧ a ≤ (a + b + c) / 2 ∧ b ≤ (a + b + c) / 2 ∧ c ≤ (a + b + c) / 2 then gau ((a + b + c) / 2 - a) ((a + b + c) / 2 - b) ((a + b + c) / 2 - c) else 0) = if a + b + c = 2 * ((a + b + c) / 2) ∧ a ≤ (a + b + c) / 2 ∧ c ≤ (a + b + c) / 2 ∧ b ≤ (a + b + c) / 2 then gau ((a + b + c) / 2 - a) ((a + b + c) / 2 - c) ((a + b + c) / 2 - b) else 0
    exact if_congr (and_congr_right' (and_congr_right' and_comm)) (e ..).2 rfl

theorem gaunt_mul_nrm (i j k : ℕ) : gaunt (j + k) (k + i) (i + j) * nrm (j + k) (k + i) (i + j)
    = √(2 * (j + k : ℕ) + 1) * √(2 * (k + i : ℕ) + 1) * √(2 * (i + j : ℕ) + 1)
      / (j + k + (k + i) + (i + j) + 1)‼ / (2 ^ (i + j + k) * i ! * j ! * k !) := by
  have h1 (i j k : ℕ) : k + i + (i + j) - (j + k) = 2 * i := by omega
  have h2 : j + k + (k + i) + (i + j) = 2 * (i + j + k) := by omega
  have h3 : gaunt (j + k) (k + i) (i + j) = gau i j k :=
    (if_pos (by omega)).trans (congr (congrArg₂ gau (by omega) (by omega)) (by omega))
  rw [h3, gau, nrm, delta, if_pos (by omega), h1, h1, h1, h2,
    mul_div_assoc ((_ : ℕ) : ℝ), Real.sqrt_mul (Nat.cast_nonneg _)]
  --> ⊢ √↑((2 * (j + k) + 1) * (2 * (k + i) + 1) * (2 * (i + j) + 1)) * √(↑(2 * i)! * ↑(2 * j)! * ↑(2 * k)! / ↑(2 * (i + j + k) + 1)!) * ↑(i + j + k)! / (↑i ! * ↑j ! * ↑k !) * (√(↑(2 * i)! * ↑(2 * j)! * ↑(2 * k)! / ↑(2 * (i + j + k) + 1)!) / (↑(2 * i)! * ↑(2 * j)! * ↑(2 * k)!)) = … / ↑(2 * (i + j + k) + 1)‼ / …
  push_cast
  --> ⊢ √((2 * (↑j + ↑k) + 1) * (2 * (↑k + ↑i) + 1) * (2 * (↑i + ↑j) + 1)) * … * ↑(i + j + k)! / (↑i ! * ↑j ! * ↑k !) * … = √(2 * (↑j + ↑k) + 1) * √(2 * (↑k + ↑i) + 1) * √(2 * (↑i + ↑j) + 1) / ↑(2 * (i + j + k) + 1)‼ / …
  rw [Real.sqrt_mul (by positivity), Real.sqrt_mul (by positivity)]
  --> ⊢ … * √(↑(2 * i)! * ↑(2 * j)! * ↑(2 * k)! / ↑(2 * (i + j + k) + 1)!) * ↑(i + j + k)! / (↑i ! * ↑j ! * ↑k !) * (√(↑(2 * i)! * ↑(2 * j)! * ↑(2 * k)! / ↑(2 * (i + j + k) + 1)!) / (↑(2 * i)! * ↑(2 * j)! * ↑(2 * k)!)) = √(2 * (↑j + ↑k) + 1) * √(2 * (↑k + ↑i) + 1) * √(2 * (↑i + ↑j) + 1) / ↑(2 * (i + j + k) + 1)‼ / …
  field_simp
  --> ⊢ … ^ 2 * ↑(i + j + k)! * ↑(2 * (i + j + k) + 1)‼ * 2 ^ (i + j + k) = ↑(2 * i)! * ↑(2 * j)! * ↑(2 * k)!
  rw [Real.sq_sqrt (by positivity), Nat.factorial_eq_mul_doubleFactorial,
    Nat.doubleFactorial_two_mul]
  --> ⊢ ↑(2 * i)! * ↑(2 * j)! * ↑(2 * k)! / ↑((2 * (i + j + k) + 1)‼ * (2 ^ (i + j + k) * (i + j + k)!)) * ↑(i + j + k)! * ↑(2 * (i + j + k) + 1)‼ * 2 ^ (i + j + k) = ↑(2 * i)! * ↑(2 * j)! * ↑(2 * k)!
  push_cast
  --> ⊢ ↑(2 * i)! * ↑(2 * j)! * ↑(2 * k)! / (↑(2 * (i + j + k) + 1)‼ * (2 ^ (i + j + k) * ↑(i + j + k)!)) * ↑(i + j + k)! * ↑(2 * (i + j + k) + 1)‼ * 2 ^ (i + j + k) = ↑(2 * i)! * ↑(2 * j)! * ↑(2 * k)!
  field_simp

/-- By Wick's formula, the generating function of the means is the invariant of Wigner.Defs. -/
theorem mom_nul (a b c : ℕ) (u v w : ℂ) : (harmNorm a * harmNorm b * harmNorm c : ℂ) • mom (nul u) (nul v) (nul w) a b c
    = (gaunt a b c * nrm a b c : ℝ) * ((v - w) ^ (b + c - a) * ((w - u) ^ (c + a - b) * (u - v) ^ (a + b - c))) := by
  trans √(2 * a + 1) * √(2 * b + 1) * √(2 * c + 1) * pairs (nul u) (nul v) (nul w) a b c / (a + b + c + 1)‼
  --> ⊢ … = ↑√(2 * ↑a + 1) * ↑√(2 * ↑b + 1) * ↑√(2 * ↑c + 1) * pairs (nul u) (nul v) (nul w) ↑a ↑b ↑c / ↑(a + b + c + 1)‼
  · have e (l : ℕ) : √(2 * l + 1) = harmNorm l * l ! := (div_mul_cancel₀ _ (by positivity)).symm
    rw [e, e, e, eq_div_iff (Nat.cast_ne_zero.2 (Nat.doubleFactorial_pos _).ne'), smul_eq_mul]
    --> ⊢ ↑(harmNorm a) * ↑(harmNorm b) * ↑(harmNorm c) * mom (nul u) (nul v) (nul w) a b c * ↑(a + b + c + 1)‼ = ↑(harmNorm a * ↑a !) * ↑(harmNorm b * ↑b !) * ↑(harmNorm c * ↑c !) * …
    push_cast
    --> ⊢ … = ↑(harmNorm a) * ↑a ! * (↑(harmNorm b) * ↑b !) * (↑(harmNorm c) * ↑c !) * …
    linear_combination harmNorm a * harmNorm b * harmNorm c * wick (nul_null u) (nul_null v) (nul_null w) a b c
  --> ⊢ ↑√(2 * ↑a + 1) * ↑√(2 * ↑b + 1) * ↑√(2 * ↑c + 1) * pairs (nul u) (nul v) (nul w) ↑a ↑b ↑c / ↑(a + b + c + 1)‼ = …
  by_cases h : Tri a b c ∧ (a + b + c) % 2 = 0
  --> h : Tri a b c ∧ (a + b + c) % 2 = 0
  · obtain ⟨i, j, k, rfl, rfl, rfl⟩ : ∃ i j k, a = j + k ∧ b = k + i ∧ c = i + j :=
      ⟨(b + c - a) / 2, (c + a - b) / 2, (a + b - c) / 2, by omega⟩
    --> ⊢ ↑√(2 * ↑(j + k) + 1) * ↑√(2 * ↑(k + i) + 1) * ↑√(2 * ↑(i + j) + 1) * pairs (nul u) (nul v) (nul w) ↑(j + k) ↑(k + i) ↑(i + j) / ↑(j + k + (k + i) + (i + j) + 1)‼ = ↑(gaunt (j + k) (k + i) (i + j) * nrm (j + k) (k + i) (i + j)) * ((v - w) ^ (k + i + (i + j) - (j + k)) * ((w - u) ^ (i + j + (j + k) - (k + i)) * (u - v) ^ (j + k + (k + i) - (i + j))))
    have e (i j k : ℕ) : k + i + (i + j) - (j + k) = 2 * i := by omega
    rw [gaunt_mul_nrm, pairs, dp_eq i (by omega), dp_eq j (by omega), dp_eq k (by omega)]
    --> ⊢ … * ((nul v ⬝ᵥ nul w) ^ i / ↑i ! * ((nul w ⬝ᵥ nul u) ^ j / ↑j !) * ((nul u ⬝ᵥ nul v) ^ k / ↑k !)) / ↑(j + k + (k + i) + (i + j) + 1)‼ = ↑(√(2 * ↑(j + k) + 1) * √(2 * ↑(k + i) + 1) * √(2 * ↑(i + j) + 1) / ↑(j + k + (k + i) + (i + j) + 1)‼ / (2 ^ (i + j + k) * ↑i ! * ↑j ! * ↑k !)) * …
    simp only [e, pow_mul, nul_dot, div_pow]
    --> ⊢ … * (((v - w) ^ 2) ^ i / 2 ^ i / ↑i ! * (((w - u) ^ 2) ^ j / 2 ^ j / ↑j !) * (((u - v) ^ 2) ^ k / 2 ^ k / ↑k !)) / ↑(j + k + (k + i) + (i + j) + 1)‼ = … * (((v - w) ^ 2) ^ i * (((w - u) ^ 2) ^ j * ((u - v) ^ 2) ^ k))
    push_cast
    --> ⊢ ↑√(2 * (↑j + ↑k) + 1) * ↑√(2 * (↑k + ↑i) + 1) * ↑√(2 * (↑i + ↑j) + 1) * … / ↑(j + k + (k + i) + (i + j) + 1)‼ = ↑√(2 * (↑j + ↑k) + 1) * ↑√(2 * (↑k + ↑i) + 1) * ↑√(2 * (↑i + ↑j) + 1) / ↑(j + k + (k + i) + (i + j) + 1)‼ / … * …
    ring
  --> h : ¬(Tri a b c ∧ (a + b + c) % 2 = 0)
  · rw [pairs_zero (by omega), reduced_gaunt.zero a b c h]
    --> ⊢ … * 0 / ↑(a + b + c + 1)‼ = ↑(0 * nrm a b c) * …
    simp

theorem sub_pow_met (p : ℕ) (v w : ℂ) :
    (v - w) ^ p = ∑ s ∈ antidiagonal p, p ! * ((met s.1 s.2)⁻¹ : ℝ) * w ^ s.1 * v ^ s.2 := by
  rw [sub_eq_neg_add, (Commute.all _ _).add_pow']
  --> ⊢ ∑ m ∈ HasAntidiagonal.antidiagonal p, p.choose m.1 • ((-w) ^ m.1 * v ^ m.2) = …
  refine anti_congr fun i j e => ?_
  --> i j : ℕ;  e : i + j = p
  --> ⊢ p.choose (i, j).1 • ((-w) ^ (i, j).1 * v ^ (i, j).2) = ↑p ! * ↑(met (i, j).1 (i, j).2)⁻¹ * w ^ (i, j).1 * v ^ (i, j).2
  subst e
  --> ⊢ (i + j).choose (i, j).1 • ((-w) ^ (i, j).1 * v ^ (i, j).2) = ↑(i + j)! * ↑(met (i, j).1 (i, j).2)⁻¹ * w ^ (i, j).1 * v ^ (i, j).2
  rw [nsmul_eq_mul, Nat.cast_add_choose, met_inv, neg_pow]
  --> ⊢ ↑(i + j)! / (↑i ! * ↑j !) * ((-1) ^ (i, j).1 * w ^ (i, j).1 * v ^ (i, j).2) = ↑(i + j)! * ↑((-1) ^ (i, j).1 / (↑(i, j).1! * ↑(i, j).2!)) * w ^ (i, j).1 * v ^ (i, j).2
  push_cast; /-> ⊢ ↑(i + j)! / (↑i ! * ↑j !) * ((-1) ^ i * w ^ i * v ^ j) = ↑(i + j)! * ((-1) ^ i / (↑i ! * ↑j !)) * w ^ i * v ^ j -/ ring

/-- Comparing coefficients in three variables. -/
theorem coeff_triple {a b c p q r : ℕ} {x : ℂ} (ψ : Poly →ₗ[ℂ] ℂ)
    (h : ∀ u v w, ψ (lin (nul u) ^ a * lin (nul v) ^ b * lin (nul w) ^ c) = x * ((v - w) ^ p * ((w - u) ^ q * (u - v) ^ r)))
    (i j k : ℕ) : ψ ((nulPoly ^ a).coeff i * (nulPoly ^ b).coeff j * (nulPoly ^ c).coeff k)
      = x * (p ! * q ! * r !) * Wigner.coef p q r i j k := by
  have step {f g l ι} {S : Finset ι} {e : ι → ℕ} {t : ι → ℂ} (h : ∀ u, ψ (f * g * lin (nul u) ^ l) = ∑ m ∈ S, t m * u ^ e m) (i) :
      ψ ((nulPoly ^ l).coeff i * f * g) = ∑ m ∈ S with e m = i, t m :=
    (congrArg ψ (mul_rotate ..)).trans (coeff_nulPoly (ψ ∘ₗ .mulLeft ℂ (f * g)) h i)
  replace h (u v w) : ψ (lin (nul u) ^ a * lin (nul v) ^ b * lin (nul w) ^ c)
      = ∑ m ∈ antidiagonal p ×ˢ antidiagonal q ×ˢ antidiagonal r,
        x * (p ! * q ! * r !) * ((met m.1.1 m.1.2 * met m.2.1.1 m.2.1.2 * met m.2.2.1 m.2.2.2)⁻¹ : ℝ)
          * u ^ (m.2.1.1 + m.2.2.2) * v ^ (m.2.2.1 + m.1.2) * w ^ (m.1.1 + m.2.1.2) := by
    simp only [h, sub_pow_met, sum_mul_sum, ← sum_product']
    --> ⊢ x * ∑ x ∈ …, ↑p ! * ↑(met x.1.1 x.1.2)⁻¹ * w ^ x.1.1 * v ^ x.1.2 * (↑q ! * ↑(met x.2.1.1 x.2.1.2)⁻¹ * u ^ x.2.1.1 * w ^ x.2.1.2 * (↑r ! * ↑(met x.2.2.1 x.2.2.2)⁻¹ * v ^ x.2.2.1 * u ^ x.2.2.2)) = ∑ m ∈ HasAntidiagonal.antidiagonal p ×ˢ HasAntidiagonal.antidiagonal q ×ˢ HasAntidiagonal.antidiagonal r, …
    exact (mul_sum ..).trans (sum_congr rfl fun _ _ => by push_cast; ring)
  rw [step fun u => step (fun v => step (h u v) k) j, filter_filter, filter_filter, sum_filter]
  --> ⊢ (∑ a ∈ HasAntidiagonal.antidiagonal p ×ˢ HasAntidiagonal.antidiagonal q ×ˢ HasAntidiagonal.antidiagonal r, if a.1.1 + a.2.1.2 = k ∧ a.2.2.1 + a.1.2 = j ∧ a.2.1.1 + a.2.2.2 = i then x * (↑p ! * ↑q ! * ↑r !) * ↑(met a.1.1 a.1.2 * met a.2.1.1 a.2.1.2 * met a.2.2.1 a.2.2.2)⁻¹ else 0) = …
  simp only [Wigner.coef, sum_product, Complex.ofReal_sum, mul_sum, apply_ite Complex.ofReal, Complex.ofReal_zero, mul_ite_zero,
    and_comm (a := _ = k), and_comm (b := _ = i), and_assoc]

theorem mean_ylm (a b c i j k : ℕ) : mean (ylm a i * ylm b j * ylm c k) = gaunt a b c * wig a b c i j k := by
  have e := coeff_triple (_ • mean) (fun u v w => (LinearMap.smul_apply ..).trans (mom_nul a b c u v w)) i j k
  --> e : ((↑(harmNorm a) * ↑(harmNorm b) * ↑(harmNorm c)) • mean) ((nulPoly ^ a).coeff i * (nulPoly ^ b).coeff j * (nulPoly ^ c).coeff k) = ↑(gaunt a b c * nrm a b c) * (↑(b + c - a)! * ↑(c + a - b)! * ↑(a + b - c)!) * ↑(coef (b + c - a) (c + a - b) (a + b - c) i j k)
  rw [LinearMap.smul_apply, smul_eq_mul] at e
  --> e : ↑(harmNorm a) * ↑(harmNorm b) * ↑(harmNorm c) * mean … = …
  rw [wig, ← div_mul_cancel₀ (delta a b c) (b := ((b + c - a)! * (c + a - b)! * (a + b - c)! : ℝ)) (by positivity), ← nrm,
    ylm, ylm, ylm, smul_mul_smul_comm, smul_mul_smul_comm, mean.map_smul, smul_eq_mul]
  --> ⊢ ↑(harmNorm a) * ↑(rt a i) * (↑(harmNorm b) * ↑(rt b j)) * (↑(harmNorm c) * ↑(rt c k)) * mean ((nulPoly ^ a).coeff i * (nulPoly ^ b).coeff j * (nulPoly ^ c).coeff k) = ↑(gaunt a b c) * ↑(nrm a b c * (↑(b + c - a)! * ↑(c + a - b)! * ↑(a + b - c)!) * (rt a i * rt b j * rt c k) * coef (b + c - a) (c + a - b) (a + b - c) i j k)
  push_cast at e ⊢
  --> e : … = ↑(gaunt a b c) * ↑(nrm a b c) * … * …
  --> ⊢ … = ↑(gaunt a b c) * (↑(nrm a b c) * … * (↑(rt a i) * ↑(rt b j) * ↑(rt c k)) * ↑(coef (b + c - a) (c + a - b) (a + b - c) i j k))
  linear_combination rt a i * rt b j * rt c k * e

/-- Gaunt's formula in the real basis. -/
theorem harm_gaunt (a b c : Leg N) : ∫ s, harm s a * harm s b * harm s c ∂unif = wten t3j gaunt N a b c := by
  have step (ψ : Poly →ₗ[ℂ] ℂ) (f g) (a : Leg N) : ψ (f * g * harmPoly a) = toReal a.1 (fun i => ψ (ylm a.1 i * f * g)) a.2 := by
    simp only [mul_rotate _ f]
    --> ⊢ ψ (f * g * harmPoly a) = toReal (↑a.fst) (fun i => ψ (f * g * ylm (↑a.fst) i)) ↑a.snd
    exact map_harmPoly (ψ ∘ₗ .mulLeft ℂ (f * g)) a
  rw [← Complex.ofReal_inj, ← mean_real (f := harmPoly a * harmPoly b * harmPoly c) fun s => by
    --> s : ↑Spin  ⊢ (ev s) (harmPoly a * harmPoly b * harmPoly c) = ↑(harm s a * harm s b * harm s c)
    simp only [ev_mul, ev_harmPoly, Complex.ofReal_mul]]
  --> ⊢ mean (harmPoly a * harmPoly b * harmPoly c) = ↑(wten t3j gaunt N a b c)
  simp only [step, mean_ylm, wten, Complex.ofReal_mul, t3j_eq_toReal a.2.2 b.2.2 c.2.2, toReal2, toReal]
  ring

/-- Orthonormality is the case with one constant harmonic. -/
theorem harm_orth (a b : Leg N) : ∫ s, harm s a * harm s b ∂unif = if a = b then 1 else 0 := by
  have := a.1.neZero
  --> this : NeZero N
  have e (s) : harm s (Leg.zero N) = 1 := by
    simp [harm, map_harmPoly, toReal, map_ylm, Leg.zero, harmNorm, rt, ev_apply s 1]
    --> ⊢ 2⁻¹ + 2⁻¹ = 1
    norm_num
  have h := harm_gaunt (Leg.zero N) a b
  --> h : ∫ (s : ↑Spin), harm s (Leg.zero N) * harm s a * harm s b ∂unif = wten t3j gaunt N (Leg.zero N) a b
  simp only [e, one_mul] at h
  --> h : ∫ (s : ↑Spin), harm s a * harm s b ∂unif = wten t3j gaunt N (Leg.zero N) a b
  obtain ⟨⟨a, x⟩, b, y⟩ := a, b
  --> a : Fin N;  x : Fin (2 * ↑a + 1);  b : Fin N;  y : Fin (2 * ↑b + 1)
  --> h : ∫ (s : ↑Spin), harm s ⟨a, x⟩ * harm s ⟨b, y⟩ ∂unif = wten t3j gaunt N (Leg.zero N) ⟨a, x⟩ ⟨b, y⟩
  --> ⊢ ∫ (s : ↑Spin), harm s ⟨a, x⟩ * harm s ⟨b, y⟩ ∂unif = if ⟨a, x⟩ = ⟨b, y⟩ then 1 else 0
  refine h.trans (?_ : gaunt 0 a b * t3j 0 a b 0 x y = _)
  --> ⊢ gaunt 0 ↑a ↑b * t3j 0 (↑a) (↑b) 0 ↑x ↑y = if ⟨a, x⟩ = ⟨b, y⟩ then 1 else 0
  obtain rfl | hab := eq_or_ne a b
  --> y : Fin (2 * ↑a + 1)
  --> h : ∫ (s : ↑Spin), harm s ⟨a, x⟩ * harm s ⟨a, y⟩ ∂unif = wten t3j gaunt N (Leg.zero N) ⟨a, x⟩ ⟨a, y⟩
  --> ⊢ gaunt 0 ↑a ↑a * t3j 0 (↑a) (↑a) 0 ↑x ↑y = if ⟨a, x⟩ = ⟨a, y⟩ then 1 else 0
  · have e (a : ℕ) : gaunt 0 a a = √(2 * a + 1) := by
      simp only [gaunt, gau, zero_add, add_zero, ← two_mul, Nat.mul_div_cancel_left _ two_pos, Nat.zero_le, le_rfl, and_self, if_true,
        Nat.sub_self, Nat.sub_zero, mul_zero, Nat.factorial, push_cast, mul_one, one_mul]
      --> ⊢ √((2 * ↑a + 1) * (2 * ↑a + 1) * ↑(2 * a)! / ((2 * ↑a + 1) * ↑(2 * a)!)) * ↑a ! / ↑a ! = √(2 * ↑a + 1)
      rw [mul_assoc, mul_div_cancel_right₀ _ (by positivity), mul_div_cancel_right₀ _ (by positivity)]
    rw [e, t3j_unit a x y x.2 y.2, mul_ite_zero, mul_one_div_cancel (by positivity)]
    --> ⊢ (if ↑x = ↑y then 1 else 0) = if ⟨a, x⟩ = ⟨a, y⟩ then 1 else 0
    simp [Fin.val_inj]
  --> hab : a ≠ b
  · rw [reduced_gaunt.zero _ _ _ (by omega), zero_mul, if_neg (ne_of_apply_ne Sigma.fst hab)]

/-- The expansion of a plane wave. -/
theorem dot_pow {i : ℕ} (hi : i < N) (u s : Spin) : dot u s ^ i = ∑ a : Leg N, harm s a * (i ! * (bessel a.1).coeff i * harm u a) := by
  obtain ⟨ψ, hψ⟩ : ∃ ψ : Poly →ₗ[ℂ] ℂ, ∀ f, ψ f = ev s f - ∑ a : Leg N, harm s a * mean (harmPoly a * f) :=
    ⟨ev s - ∑ a : Leg N, (harm s a : ℂ) • mean ∘ₗ .mulLeft ℂ (harmPoly a), fun f => by
      --> f : Poly
      --> ⊢ (ev s - ∑ a, ↑(harm s a) • mean ∘ₗ LinearMap.mulLeft ℂ (harmPoly a)) f = (ev s) f - ∑ a, ↑(harm s a) * mean (harmPoly a * f)
      rw [LinearMap.sub_apply, LinearMap.sum_apply]
      --> ⊢ (ev s) f - ∑ d, (↑(harm s d) • mean ∘ₗ LinearMap.mulLeft ℂ (harmPoly d)) f = …
      exact congrArg _ (sum_congr rfl fun a _ => by rw [LinearMap.smul_apply, LinearMap.comp_apply, LinearMap.mulLeft_apply, smul_eq_mul])⟩
  have h1 : OnSphere ψ := fun f g e => by
    --> f g : Poly;  e : ∀ (s : ↑Spin), (ev s) f = (ev s) g  ⊢ ψ f = ψ g
    simp only [hψ, e, fun k => @mean_congr (k * f) (k * g) fun s => by rw [ev_mul, ev_mul, e]]
  have h2 (b : Leg N) : ψ (harmPoly b) = 0 := by
    have e (a : Leg N) : mean (harmPoly a * harmPoly b) = (if a = b then 1 else 0 : ℝ) :=
      harm_orth a b ▸ mean_real fun s => by simp only [ev_mul, ev_harmPoly, Complex.ofReal_mul]
    simp [hψ, e, ev_harmPoly, apply_ite Complex.ofReal]
  have := h1.kills_pow (fun k hk => kills_nulPoly h2 (Nat.lt_of_le_of_lt hk hi)) (vec u)
  --> this : ψ (lin (vec u) ^ i) = 0
  simp only [hψ, harm_funk, ev_harmPoly, ev_pow, ev_lin, vec_dot, sub_eq_zero] at this
  --> this : ↑(dot u s) ^ i = ∑ x, ↑(harm s x) * (↑(↑i ! * (PowerSeries.coeff i) (bessel ↑x.fst)) * ↑(harm u x))
  exact_mod_cast this

end

end Kagome.Sphere

end

section -- Sphere.Expansion


/-! The exact expansion in harmonics of the Taylor polynomial of the vertex. -/

namespace Kagome.Sphere

noncomputable section

open MeasureTheory Problem Finset Wigner
open PowerSeries hiding expand
open scoped Nat

/-- The Taylor polynomial of `exp (-|a + b + c|²)`. -/
def Wpoly (N : ℕ) (a b c : Spin) : ℝ :=
  ∑ k ∈ Finset.range N, (-∑ i : Fin 3, (a.val i + b.val i + c.val i) ^ 2) ^ k / k.factorial

/-- The reduced elements of `r * Wpoly T`. -/
def wr (r : ℝ) (T a b c : ℕ) : ℝ := r * rad T a b c * gaunt a b c

theorem reduced_wr (r : ℝ) (T : ℕ) : Reduced (wr r T) :=
  ⟨⟨fun a b c => by rw [wr, wr, rad, rad, mul_comm (bessel a), reduced_gaunt.symm.swap12],
    fun a b c => by rw [wr, wr, rad, rad, mul_right_comm (bessel a), reduced_gaunt.symm.swap23]⟩,
    fun a b c h => by rw [wr, reduced_gaunt.zero a b c h, mul_zero]⟩

/-- `exp (t z)`. -/
def wave (t : ℝ) : ℝ⟦X⟧ := .mk fun n => t ^ n / n !

theorem wave_mul (s t : ℝ) : wave s * wave t = wave (s + t) := by
  ext n
  --> n : ℕ  ⊢ (coeff n) (wave s * wave t) = (coeff n) (wave (s + t))
  simp only [wave, coeff_mul, coeff_mk, (Commute.all s t).add_pow', sum_div]
  --> ⊢ ∑ x ∈ HasAntidiagonal.antidiagonal n, s ^ x.1 / ↑x.1! * (t ^ x.2 / ↑x.2!) = ∑ i ∈ HasAntidiagonal.antidiagonal n, n.choose i.1 • (s ^ i.1 * t ^ i.2) / ↑n !
  exact anti_congr fun i j e => by rw [← e, nsmul_eq_mul, Nat.cast_add_choose, eq_div_iff (by positivity)]; /-> i j : ℕ;  e : i + j = n  ⊢ s ^ (i, j).1 / ↑(i, j).1! * (t ^ (i, j).2 / ↑(i, j).2!) * ↑(i + j)! = ↑(i + j)! / (↑i ! * ↑j !) * (s ^ (i, j).1 * t ^ (i, j).2) -/ ring

theorem integral_pow (v : Fin 3 → ℝ) (k : ℕ) : ∫ u : Spin, (∑ i, u.val i * v i) ^ (2 * k) ∂unif = (∑ i, v i ^ 2) ^ k / (2 * k + 1) := by
  refine Complex.ofReal_injective ((mean_real fun s => ?_).symm.trans ((@mom_single (v ·) 0 0 (2 * k)).trans ?_))
  --> s : ↑Spin
  --> ⊢ (ev s) ((lin fun x => ↑(v x)) ^ (2 * k) * lin 0 ^ 0 * lin 0 ^ 0) = ↑((∑ i, (↑s).ofLp i * v i) ^ (2 * k))
  · simp [ev_pow, ev_lin, dotProduct, vec, mul_comm _ (v _)]
  --> ⊢ (if 2 * k % 2 = 0 then ((fun x => ↑(v x)) ⬝ᵥ fun x => ↑(v x)) ^ (2 * k / 2) / (↑(2 * k) + 1) else 0) = ↑((∑ i, v i ^ 2) ^ k / (2 * ↑k + 1))
  · simp [dotProduct, sq]

/-- The vertex is a superposition of products of three plane waves. -/
theorem wpoly_waves (T : ℕ) (x y z : Spin) :
    Wpoly T x y z = ∫ u, radial T rad0 (wave (dot u x) * wave (dot u y) * wave (dot u z)) ∂unif := by
  simp only [wave_mul, dot, ← sum_add_distrib, ← mul_add]
  --> ⊢ Wpoly T x y z = ∫ (u : ↑Spin), radial T rad0 (wave (∑ x_1, (↑u).ofLp x_1 * ((↑x).ofLp x_1 + (↑y).ofLp x_1 + (↑z).ofLp x_1))) ∂unif
  simp only [radial, wave, coeff_mk]
  --> ⊢ Wpoly T x y z = ∫ (u : ↑Spin), ∑ x_1 ∈ range T, rad0 x_1 * ((∑ x_2, (↑u).ofLp x_2 * ((↑x).ofLp x_2 + (↑y).ofLp x_2 + (↑z).ofLp x_2)) ^ (2 * x_1) / ↑(2 * x_1)!) ∂unif
  rw [integral_finsetSum _ fun _ _ => integrable <| .const_mul (.div_const (.fun_pow
    (continuous_finsetSum _ fun _ _ => .mul_const (by fun_prop) _) _) _) _]
  --> ⊢ Wpoly T x y z = ∑ i ∈ range T, ∫ (a : ↑Spin), rad0 i * ((∑ i, (↑a).ofLp i * ((↑x).ofLp i + (↑y).ofLp i + (↑z).ofLp i)) ^ (2 * i) / ↑(2 * i)!) ∂unif
  refine sum_congr rfl fun k _ => ?_
  --> k : ℕ;  x✝ : k ∈ range T
  --> ⊢ (-∑ i, … ^ 2) ^ k / ↑k ! = ∫ (a : ↑Spin), rad0 k * ((∑ i, (↑a).ofLp i * ((↑x).ofLp i + (↑y).ofLp i + (↑z).ofLp i)) ^ (2 * k) / ↑(2 * k)!) ∂unif
  rw [integral_const_mul, integral_div, integral_pow, rad0, neg_pow, div_div, ← mul_div_assoc, eq_div_iff (by positivity), Nat.factorial_succ]
  --> ⊢ (-1) ^ k * (∑ i, …) ^ k / ↑k ! * ((2 * ↑k + 1) * ↑(2 * k)!) = (-1) ^ k * ↑((2 * k + 1) * (2 * k)!) / ↑k ! * (∑ i, … ^ 2) ^ k
  push_cast; /-> ⊢ (-1) ^ k * (∑ x_1, ((↑x).ofLp x_1 + (↑y).ofLp x_1 + (↑z).ofLp x_1) ^ 2) ^ k / ↑k ! * ((2 * ↑k + 1) * ↑(2 * k)!) = (-1) ^ k * ((2 * ↑k + 1) * ↑(2 * k)!) / ↑k ! * … -/ ring

/-- Expands one of the waves. Moving it to the back lets `simp` go on to the next. -/
theorem radial_wave (T : ℕ) (R : ℕ → ℝ) (u s : Spin) (f g : ℝ⟦X⟧) :
    radial T R (wave (dot u s) * f * g) = ∑ a : Leg (2 * T), harm u a * harm s a * radial T R (f * g * bessel a.1) := by
  simp only [mul_assoc _ f, mul_comm (f * g), radial, coeff_mul _ _ (f * g), mul_sum, sum_comm (s := univ)]
  --> ⊢ ∑ x ∈ range T, ∑ i ∈ HasAntidiagonal.antidiagonal (2 * x), R x * ((coeff i.1) (wave (dot u s)) * (coeff i.2) (f * g)) = ∑ x ∈ range T, ∑ y ∈ HasAntidiagonal.antidiagonal (2 * x), ∑ x_1, harm u x_1 * harm s x_1 * (R x * ((coeff y.1) (bessel ↑x_1.fst) * (coeff y.2) (f * g)))
  refine sum_congr rfl fun m hm => anti_congr fun i j e => ?_
  --> m : ℕ;  hm : m ∈ range T;  i j : ℕ;  e : i + j = 2 * m
  --> ⊢ R m * ((coeff (i, j).1) (wave (dot u s)) * (coeff (i, j).2) (f * g)) = ∑ x, harm u x * harm s x * (R m * ((coeff (i, j).1) (bessel ↑x.fst) * (coeff (i, j).2) (f * g)))
  rw [wave, coeff_mk, dot_pow (N := 2 * T) (i := i) (by rw [mem_range] at hm; omega), sum_div, sum_mul, mul_sum]
  --> ⊢ ∑ i_1, R m * (harm s i_1 * (↑i ! * (coeff i) (bessel ↑i_1.fst) * harm u i_1) / ↑(i, j).1! * (coeff (i, j).2) (f * g)) = …
  exact sum_congr rfl fun a _ => by rw [mul_assoc (i ! : ℝ), mul_left_comm (harm s a), mul_div_cancel_left₀ _ (by positivity)]; /-> a : Leg (2 * T);  x✝ : a ∈ univ  ⊢ R m * (harm s a * ((coeff i) (bessel ↑a.fst) * harm u a) * (coeff (i, j).2) (f * g)) = harm u a * harm s a * (R m * ((coeff (i, j).1) (bessel ↑a.fst) * (coeff (i, j).2) (f * g))) -/ ring

/-- The expansion of the vertex. The mean over the direction of the waves gives the Gaunt tensor. -/
theorem expand_wr (r : ℝ) (T : ℕ) (x y z : Spin) : expand (wten t3j (wr r T) T) harm x y z = r * Wpoly T x y z := by
  trans expand (wten t3j (wr r T) (2 * T)) harm x y z
  --> ⊢ expand (wten t3j (wr r T) T) harm x y z = expand (wten t3j (wr r T) (2 * T)) harm x y z
  · let e : Leg T ↪ Leg (2 * T) := .sigmaMap (Fin.castLEEmb (by omega)) fun _ => .refl _
    simp only [expand, ← Fintype.sum_prod_type']
    --> ⊢ ∑ x_1, wten t3j (wr r T) T x_1.1 x_1.2.1 x_1.2.2 * harm x x_1.1 * harm y x_1.2.1 * harm z x_1.2.2 = ∑ x_1, wten t3j (wr r T) (2 * T) x_1.1 x_1.2.1 x_1.2.2 * harm x x_1.1 * harm y x_1.2.1 * harm z x_1.2.2
    refine Fintype.sum_of_injective _ (e.prodMap (e.prodMap e)).injective _ _ (fun ⟨a, b, c⟩ h => ?_) fun _ => rfl
    --> x✝ : Leg (2 * T) × Leg (2 * T) × Leg (2 * T);  a b c : Leg (2 * T)
    --> h : (a, b, c) ∉ Set.range ⇑(e.prodMap (e.prodMap e))
    --> ⊢ wten t3j (wr r T) (2 * T) (a, b, c).1 (a, b, c).2.1 (a, b, c).2.2 * harm x (a, b, c).1 * harm y (a, b, c).2.1 * harm z (a, b, c).2.2 = 0
    replace h : ¬(a.1 < T ∧ b.1 < T ∧ c.1 < T) := fun ⟨ha, hb, hc⟩ => h ⟨(⟨⟨_, ha⟩, a.2⟩, ⟨⟨_, hb⟩, b.2⟩, ⟨⟨_, hc⟩, c.2⟩), rfl⟩
    obtain e | e := Or.imp (@rad_zero T a.1 b.1 c.1) (reduced_gaunt.zero a.1 b.1 c.1) (by omega) <;>
      simp only [wten, wr, e, mul_zero, zero_mul]
  --> ⊢ expand (wten t3j (wr r T) (2 * T)) harm x y z = r * Wpoly T x y z
  · simp only [expand, wpoly_waves, radial_wave, mul_sum, ← Fintype.sum_prod_type', ← integral_const_mul]
    --> ⊢ ∑ x_1, wten t3j (wr r T) (2 * T) x_1.1 x_1.2.1 x_1.2.2 * harm x x_1.1 * harm y x_1.2.1 * harm z x_1.2.2 = ∫ (a : ↑Spin), ∑ i, r * (harm a i.1 * harm x i.1 * (harm a i.2.1 * harm y i.2.1 * (harm a i.2.2 * harm z i.2.2 * radial T rad0 (bessel ↑i.1.fst * bessel ↑i.2.1.fst * bessel ↑i.2.2.fst)))) ∂unif
    have h (a : Leg (2 * T)) (s) := (continuous_harm a).mul_const (harm s a)
    --> h : ∀ (a : Leg (2 * T)) (s : ↑Spin), Continuous fun x => harm x a * harm s a
    rw [integral_finsetSum _ fun a _ => integrable (((h ..).fun_mul ((h ..).fun_mul ((h ..).mul_const _))).const_mul r)]
    --> ⊢ … = ∑ i, ∫ (a : ↑Spin), … ∂unif
    refine sum_congr rfl fun a _ => ?_
    --> a : Leg (2 * T) × Leg (2 * T) × Leg (2 * T);  x✝ : a ∈ univ
    --> ⊢ wten t3j (wr r T) (2 * T) a.1 a.2.1 a.2.2 * harm x a.1 * harm y a.2.1 * harm z a.2.2 = ∫ (a_1 : ↑Spin), r * (harm a_1 a.1 * harm x a.1 * (harm a_1 a.2.1 * harm y a.2.1 * (harm a_1 a.2.2 * harm z a.2.2 * radial T rad0 (bessel ↑a.1.fst * bessel ↑a.2.1.fst * bessel ↑a.2.2.fst)))) ∂unif
    rw [wten, wr, mul_assoc (r * _), ← wten, ← harm_gaunt, rad]
    --> ⊢ (r * … * ∫ (s : ↑Spin), harm s a.1 * harm s a.2.1 * harm s a.2.2 ∂unif) * harm x a.1 * harm y a.2.1 * harm z a.2.2 = ∫ (a_1 : ↑Spin), r * (harm a_1 a.1 * harm x a.1 * (harm a_1 a.2.1 * harm y a.2.1 * (harm a_1 a.2.2 * harm z a.2.2 * radial T rad0 (bessel ↑a.1.fst * bessel ↑a.2.1.fst * bessel ↑a.2.2.fst)))) ∂unif
    simp only [← integral_const_mul, ← integral_mul_const]
    --> ⊢ ∫ (a_1 : ↑Spin), … * (harm a_1 a.1 * harm a_1 a.2.1 * harm a_1 a.2.2) * harm x a.1 * harm y a.2.1 * harm z a.2.2 ∂unif = …
    exact congrArg _ (funext fun u => by ring)

end

end Kagome.Sphere

end

section -- Sphere.Model



/-! The Taylor polynomial of the vertex gives a finite model, with nearly the same free energy. -/

namespace Kagome.Sphere

noncomputable section

open MeasureTheory Finset Problem
open Real (exp log)

/-- The relative error of the Taylor polynomial, for `t = |a + b + c|²`. -/
theorem taylor {t : ℝ} (h0 : 0 ≤ t) (h9 : t ≤ 9) :
    ∃ θ : ℝ, |θ| ≤ 5e-91 ∧ ∑ k ∈ range 130, (-t) ^ k / k.factorial = exp (-t + θ) := by
  have hn : ‖((-t : ℝ) : ℂ)‖ = t := by simp [h0]
  have near : |exp (-t) - ∑ k ∈ range 130, (-t) ^ k / k.factorial| ≤ 4e-96 := by
    have h := Complex.exp_bound' (x := (-t : ℝ)) (n := 130) (by grw [hn, h9]; /-> ⊢ 9 / ↑(Nat.succ 130) ≤ 1 / 2 -/ norm_num)
    --> h : ‖Complex.exp ↑(-t) - ∑ m ∈ range 130, ↑(-t) ^ m / ↑m.factorial‖ ≤ ‖↑(-t)‖ ^ 130 / ↑(Nat.factorial 130) * 2
    grw [hn, h9] at h
    --> h : ‖Complex.exp ↑(-t) - ∑ m ∈ range 130, ↑(-t) ^ m / ↑m.factorial‖ ≤ 9 ^ 130 / ↑(Nat.factorial 130) * 2
    rw [← Real.norm_eq_abs, ← Complex.norm_real]
    --> ⊢ ‖↑(exp (-t) - ∑ k ∈ range 130, (-t) ^ k / ↑k.factorial)‖ ≤ 4e-96
    exact le_of_eq_of_le (by push_cast; rfl) (h.trans (by norm_num [Nat.factorial]))
  have big : 1e-5 ≤ exp (-t) := by
    grw [← show (9 : ℕ) * -1 ≤ -t by linarith, Real.exp_nat_mul, ← Real.exp_neg_one_gt_d9.le]
    --> ⊢ 1e-5 ≤ 0.36787944116 ^ 9
    norm_num
  have key {x y : ℝ} (h : 0 < x ∧ 0 < y ∧ x ≤ (5e-91 + 1) * y) : log x - log y ≤ 5e-91 := by
    obtain ⟨hx, hy, h⟩ := h
    --> hx : 0 < x;  hy : 0 < y;  h : x ≤ (5e-91 + 1) * y
    grw [← Real.log_div hx.ne' hy.ne', Real.log_le_sub_one_of_pos (div_pos hx hy), sub_le_iff_le_add, div_le_iff₀ hy, h]
  generalize ∑ k ∈ range 130, (-t) ^ k / k.factorial = P at near
  --> P : ℝ;  near : |exp (-t) - P| ≤ 4e-96  ⊢ ∃ θ, |θ| ≤ 5e-91 ∧ P = exp (-t + θ)
  rw [abs_le] at near
  --> near : -4e-96 ≤ exp (-t) - P ∧ exp (-t) - P ≤ 4e-96
  exact ⟨log P - log (exp (-t)), abs_sub_le_iff.2 (.imp key key (by linarith)),
    by rw [Real.log_exp, add_sub_cancel, Real.exp_log (by linarith)]⟩

theorem Wpoly_eq {κ : ℝ} (hκ : 0 < κ) (a b c : Spin) :
    ∃ θ : ℝ, |θ| ≤ 5e-91 ∧ exp 3 / κ * Wpoly 130 a b c = exp (-2 * triangle a b c - log κ + θ) := by
  have h := And.intro (dot_self a) (And.intro (dot_self b) (dot_self c))
  --> h : dot a a = 1 ∧ dot b b = 1 ∧ dot c c = 1
  have h0 : 0 ≤ ∑ i, ((a.val i - b.val i) ^ 2 + (b.val i - c.val i) ^ 2 + (c.val i - a.val i) ^ 2) := by positivity
  simp only [dot, Fin.sum_univ_three] at h h0
  --> h : (↑a).ofLp 0 * (↑a).ofLp 0 + (↑a).ofLp 1 * (↑a).ofLp 1 + (↑a).ofLp 2 * (↑a).ofLp 2 = 1 ∧ (↑b).ofLp 0 * (↑b).ofLp 0 + (↑b).ofLp 1 * (↑b).ofLp 1 + (↑b).ofLp 2 * (↑b).ofLp 2 = 1 ∧ (↑c).ofLp 0 * (↑c).ofLp 0 + (↑c).ofLp 1 * (↑c).ofLp 1 + (↑c).ofLp 2 * (↑c).ofLp 2 = 1
  --> h0 : 0 ≤ ((↑a).ofLp 0 - (↑b).ofLp 0) ^ 2 + ((↑b).ofLp 0 - (↑c).ofLp 0) ^ 2 + ((↑c).ofLp 0 - (↑a).ofLp 0) ^ 2 + (((↑a).ofLp 1 - (↑b).ofLp 1) ^ 2 + ((↑b).ofLp 1 - (↑c).ofLp 1) ^ 2 + ((↑c).ofLp 1 - (↑a).ofLp 1) ^ 2) + (((↑a).ofLp 2 - (↑b).ofLp 2) ^ 2 + ((↑b).ofLp 2 - (↑c).ofLp 2) ^ 2 + ((↑c).ofLp 2 - (↑a).ofLp 2) ^ 2)
  obtain ⟨θ, hθ, e⟩ := @taylor (∑ i, (a.val i + b.val i + c.val i) ^ 2) (by positivity) (by rw [Fin.sum_univ_three]; /-> ⊢ ((↑a).ofLp 0 + (↑b).ofLp 0 + (↑c).ofLp 0) ^ 2 + ((↑a).ofLp 1 + (↑b).ofLp 1 + (↑c).ofLp 1) ^ 2 + ((↑a).ofLp 2 + (↑b).ofLp 2 + (↑c).ofLp 2) ^ 2 ≤ 9 -/ linarith)
  --> θ : ℝ;  hθ : |θ| ≤ 5e-91
  --> e : ∑ k ∈ range 130, (-∑ i, ((↑a).ofLp i + (↑b).ofLp i + (↑c).ofLp i) ^ 2) ^ k / ↑k.factorial = exp (-∑ i, ((↑a).ofLp i + (↑b).ofLp i + (↑c).ofLp i) ^ 2 + θ)
  refine ⟨θ, hθ, ?_⟩
  --> ⊢ exp 3 / κ * Wpoly 130 a b c = exp (-2 * triangle a b c - log κ + θ)
  conv_lhs => rw [Wpoly, e, ← Real.exp_log hκ, ← Real.exp_sub, ← Real.exp_add]
  --> ⊢ exp (3 - log κ + (-∑ i, ((↑a).ofLp i + (↑b).ofLp i + (↑c).ofLp i) ^ 2 + θ)) = …
  simp only [triangle, dot, Fin.sum_univ_three]
  exact congrArg _ (by linear_combination -(h.1 + h.2.1 + h.2.2))

theorem partition_eq (L : ℕ) [NeZero L] :
    partition L = ∫ s : Site L → Spin, exp (-2 * energy L s) ∂Measure.pi fun _ => unif := by
  rw [partition, average_eq']
  --> ⊢ (∫ (x : Site L → ↑Spin), exp (-2 * energy L x) ∂((Measure.pi fun x => area) Set.univ)⁻¹ • Measure.pi fun x => area) = …
  congr 1
  --> ⊢ (((Measure.pi fun x => area) Set.univ)⁻¹ • Measure.pi fun x => area) = Measure.pi fun x => unif
  refine (Measure.pi_eq fun s _ => ?_).symm
  --> s : Site L → Set ↑Spin;  x✝ : ∀ (i : Site L), MeasurableSet (s i)
  --> ⊢ (((Measure.pi fun x => area) Set.univ)⁻¹ • Measure.pi fun x => area) (Set.univ.pi s) = ∏ i, unif (s i)
  simp only [unif, Measure.smul_apply, smul_eq_mul, Measure.pi_pi, Measure.pi_univ,
    prod_mul_distrib, prod_const, ENNReal.inv_pow]

theorem log_integral_le {Z : Type} [MeasurableSpace Z] {ν : Measure Z} [IsProbabilityMeasure ν]
    {f g : Z → ℝ} (hf : Integrable (fun s => exp (f s)) ν)
    (hg : Integrable (fun s => exp (g s)) ν) {C : ℝ} (h : ∀ s, f s ≤ g s + C) :
    log (∫ s, exp (f s) ∂ν) ≤ log (∫ s, exp (g s) ∂ν) + C := by
  rw [Real.log_le_iff_le_exp (integral_exp_pos hf), Real.exp_add,
    Real.exp_log (integral_exp_pos hg), ← integral_mul_const]
  --> ⊢ ∫ (x : Z), exp (f x) ∂ν ≤ ∫ (a : Z), exp (g a) * exp C ∂ν
  refine integral_mono hf (hg.mul_const _) fun s => ?_
  --> s : Z  ⊢ exp (f s) ≤ exp (g s) * exp C
  simpa only [← Real.exp_add, Real.exp_le_exp] using h s

/-- A cell has two triangles, so the Taylor polynomial changes its free energy by at most `1e-90`. -/
theorem log_partition {κ : ℝ} (hκ : 0 < κ) (L : ℕ) [NeZero L] :
    |log (partition L) - log (∫ s : Site L → Spin, net (exp 3 / κ * Wpoly 130 · · ·) s ∂Measure.pi fun _ => unif)
      - 2 * (L : ℝ) ^ 2 * log κ| ≤ 1e-90 * (L : ℝ) ^ 2 := by
  choose θ hθ hW using Wpoly_eq hκ
  --> θ : ↑Spin → ↑Spin → ↑Spin → ℝ;  hθ : ∀ (a b c : ↑Spin), |θ a b c| ≤ 5e-91
  --> hW : ∀ (a b c : ↑Spin), exp 3 / κ * Wpoly 130 a b c = exp (-2 * triangle a b c - log κ + θ a b c)
  have cont {f} (h : Continuous f) : Integrable (ε := ℝ) f (.pi fun _ : Site L => unif) :=
    h.integrable_of_hasCompactSupport (.of_compactSpace f)
  have i1 := @cont (fun s => exp (-2 * energy L s)) (by unfold energy triangle dot; /-> ⊢ Continuous fun s => exp (-2 * ∑ x, (∑ i, (↑(s (x, 0))).ofLp i * (↑(s (x, 1))).ofLp i + ∑ i, (↑(s (x, 1))).ofLp i * (↑(s (x, 2))).ofLp i + ∑ i, (↑(s (x, 2))).ofLp i * (↑(s (x, 0))).ofLp i + (∑ i, (↑(s (x, 0))).ofLp i * (↑(s (x + (1, 0), 1))).ofLp i + ∑ i, (↑(s (x + (1, 0), 1))).ofLp i * (↑(s (x + (0, 1), 2))).ofLp i + ∑ i, (↑(s (x + (0, 1), 2))).ofLp i * (↑(s (x, 0))).ofLp i))) -/ fun_prop)
  --> i1 : Integrable (fun s => exp (-2 * energy L s)) (Measure.pi fun x => unif)
  have i2 := @cont (fun s => net (exp 3 / κ * Wpoly 130 · · ·) s) (by unfold net Wpoly; /-> ⊢ Continuous fun s => ∏ x, (fun x1 x2 x3 => exp 3 / κ * ∑ k ∈ range 130, (-∑ i, ((↑x1).ofLp i + (↑x2).ofLp i + (↑x3).ofLp i) ^ 2) ^ k / ↑k.factorial) (s (x, 0)) (s (x, 1)) (s (x, 2)) * (fun x1 x2 x3 => exp 3 / κ * ∑ k ∈ range 130, (-∑ i, ((↑x1).ofLp i + (↑x2).ofLp i + (↑x3).ofLp i) ^ 2) ^ k / ↑k.factorial) (s (x, 0)) (s (x + (1, 0), 1)) (s (x + (0, 1), 2)) -/ fun_prop)
  --> i2 : Integrable (fun s => net (fun x1 x2 x3 => exp 3 / κ * Wpoly 130 x1 x2 x3) s) (Measure.pi fun x => unif)
  simp only [partition_eq, net, hW, ← Real.exp_add, ← Real.exp_sum] at i2 ⊢
  --> i2 : Integrable (fun s => exp (∑ x, (-2 * triangle (s (x, 0)) (s (x, 1)) (s (x, 2)) - log κ + θ (s (x, 0)) (s (x, 1)) (s (x, 2)) + (-2 * triangle (s (x, 0)) (s (x + (1, 0), 1)) (s (x + (0, 1), 2)) - log κ + θ (s (x, 0)) (s (x + (1, 0), 1)) (s (x + (0, 1), 2)))))) (Measure.pi fun x => unif)
  --> ⊢ |log (∫ (s : Site L → ↑Spin), exp (-2 * energy L s) ∂Measure.pi fun x => unif) - log (∫ (s : Site L → ↑Spin), exp (∑ x, (-2 * triangle (s (x, 0)) (s (x, 1)) (s (x, 2)) - log κ + θ (s (x, 0)) (s (x, 1)) (s (x, 2)) + (-2 * triangle (s (x, 0)) (s (x + (1, 0), 1)) (s (x + (0, 1), 2)) - log κ + θ (s (x, 0)) (s (x + (1, 0), 1)) (s (x + (0, 1), 2))))) ∂Measure.pi fun x => unif) - 2 * ↑L ^ 2 * log κ| ≤ 1e-90 * ↑L ^ 2
  have h1 := log_integral_le i1 i2 (C := ∑ _x : ZMod L × ZMod L, (1e-90 + 2 * log κ)) fun s => ?_
  --> h1 : log (∫ (s : Site L → ↑Spin), exp (-2 * energy L s) ∂Measure.pi fun x => unif) ≤ log (∫ (s : Site L → ↑Spin), exp (∑ x, (-2 * triangle (s (x, 0)) (s (x, 1)) (s (x, 2)) - log κ + θ (s (x, 0)) (s (x, 1)) (s (x, 2)) + (-2 * triangle (s (x, 0)) (s (x + (1, 0), 1)) (s (x + (0, 1), 2)) - log κ + θ (s (x, 0)) (s (x + (1, 0), 1)) (s (x + (0, 1), 2))))) ∂Measure.pi fun x => unif) + ∑ _x, (1e-90 + 2 * log κ)
  have h2 := log_integral_le i2 i1 (C := ∑ _x : ZMod L × ZMod L, (1e-90 - 2 * log κ)) fun s => ?_
  --> h2 : log (∫ (s : Site L → ↑Spin), exp (∑ x, (-2 * triangle (s (x, 0)) (s (x, 1)) (s (x, 2)) - log κ + θ (s (x, 0)) (s (x, 1)) (s (x, 2)) + (-2 * triangle (s (x, 0)) (s (x + (1, 0), 1)) (s (x + (0, 1), 2)) - log κ + θ (s (x, 0)) (s (x + (1, 0), 1)) (s (x + (0, 1), 2))))) ∂Measure.pi fun x => unif) ≤ log (∫ (s : Site L → ↑Spin), exp (-2 * energy L s) ∂Measure.pi fun x => unif) + ∑ _x, (1e-90 - 2 * log κ)
  · rw [sum_const, card_univ, Fintype.card_prod, ZMod.card, nsmul_eq_mul, Nat.cast_mul] at h1 h2
    --> h1 : … ≤ … + ↑L * ↑L * (1e-90 + 2 * log κ);  h2 : … ≤ … + ↑L * ↑L * (1e-90 - 2 * log κ)
    exact abs_le.2 ⟨by linear_combination h2, by linear_combination h1⟩
  --> s : Site L → ↑Spin  ⊢ ∑ x, … ≤ -2 * energy L s + ∑ _x, (1e-90 - 2 * log κ)
  all_goals
    rw [energy, mul_sum, ← sum_add_distrib]
    refine sum_le_sum fun x _ => ?_
    linarith only [abs_le.1 (hθ (s (x, 0)) (s (x, 1)) (s (x, 2))), abs_le.1 (hθ (s (x, 0)) (s (x + (1, 0), 1)) (s (x + (0, 1), 2)))]

/-- The finite model, whose positive basis consists of the points of a cubature. -/
theorem model_wr {κ : ℝ} (hκ : 0 < κ) : Model (wten Wigner.t3j (wr (exp 3 / κ) 130) 130) κ := by
  obtain ⟨Ω, _, _, s, q, hq, h⟩ := exists_cubature (@continuous_harm 130)
  --> Ω : Type;  w✝¹ : Fintype Ω;  w✝ : Nonempty Ω;  s : Ω → ↑Spin;  q : Ω → ℝ;  hq : ∀ (i : Ω), 0 < q i
  --> h : ∀ (a b : Leg 130), ∑ i, q i * harm (s i) a * (q i * harm (s i) b) = ∫ (x : ↑Spin), harm x a * harm x b ∂unif
  have hw := funext₃ (expand_wr (exp 3 / κ) 130)
  --> hw : expand (wten Wigner.t3j (wr (exp 3 / κ) 130) 130) harm = fun a b c => exp 3 / κ * Wpoly 130 a b c
  generalize wten _ _ _ = w at hw ⊢
  --> w : Leg 130 → Leg 130 → Leg 130 → ℝ;  hw : expand w harm = fun a b c => exp 3 / κ * Wpoly 130 a b c
  --> ⊢ Model w κ
  have e (i j k) : expand w (fun i a => q i * harm (s i) a) i j k = q i * q j * q k * expand w harm (s i) (s j) (s k) := by
    simp only [expand, mul_sum]
    --> ⊢ ∑ x, ∑ x_1, ∑ x_2, w x x_1 x_2 * (q i * harm (s i) x) * (q j * harm (s j) x_1) * (q k * harm (s k) x_2) = ∑ x, ∑ x_1, ∑ i_1, q i * q j * q k * (w x x_1 i_1 * harm (s i) x * harm (s j) x_1 * harm (s k) i_1)
    congr! 3; /-> x✝² : Leg 130;  a✝² : x✝² ∈ univ;  x✝¹ : Leg 130;  a✝¹ : x✝¹ ∈ univ;  x✝ : Leg 130;  a✝ : x✝ ∈ univ  ⊢ w x✝² x✝¹ x✝ * (q i * harm (s i) x✝²) * (q j * harm (s j) x✝¹) * (q k * harm (s k) x✝) = q i * q j * q k * (w x✝² x✝¹ x✝ * harm (s i) x✝² * harm (s j) x✝¹ * harm (s k) x✝) -/ ring
  rw [hw] at e
  --> e : ∀ (i j k : Ω), … = q i * q j * q k * (fun a b c => exp 3 / κ * Wpoly 130 a b c) (s i) (s j) (s k)
  refine ⟨Ω, inferInstance, ‹_›, fun i a => q i * harm (s i) a, Matrix.ext fun a b => ?_, ⟨fun i j k => ?_, fun i j k => ?_⟩,
    fun i j k => ?_, fun L _ => ?_⟩
  --> a b : Leg 130
  --> ⊢ ((Matrix.transpose fun i a => q i * harm (s i) a) * fun i a => q i * harm (s i) a) a b = 1 a b
  · rw [Matrix.one_apply, ← harm_orth, ← h]
    --> ⊢ … = ∑ i, q i * harm (s i) a * (q i * harm (s i) b)
    exact Matrix.mul_apply
  --> i j k : Ω
  --> ⊢ expand w (fun i a => q i * harm (s i) a) i j k = expand w (fun i a => q i * harm (s i) a) j i k
  · simp only [e, Wpoly, mul_comm (q i) (q j), add_comm ((s i).val _) ((s j).val _)]
  --> i j k : Ω
  --> ⊢ expand w (fun i a => q i * harm (s i) a) i j k = expand w (fun i a => q i * harm (s i) a) i k j
  · simp only [e, Wpoly, mul_right_comm _ (q j) (q k), add_right_comm _ ((s j).val _) ((s k).val _)]
  --> i j k : Ω  ⊢ 0 < expand w (fun i a => q i * harm (s i) a) i j k
  · obtain ⟨θ, -, hθ⟩ := Wpoly_eq hκ (s i) (s j) (s k)
    --> θ : ℝ
    --> hθ : exp 3 / κ * Wpoly 130 (s i) (s j) (s k) = exp (-2 * triangle (s i) (s j) (s k) - log κ + θ)
    exact e .. ▸ mul_pos (mul_pos (mul_pos (hq i) (hq j)) (hq k)) ((Real.exp_pos _).trans_eq hθ.symm)
  --> L : ℕ;  x✝ : NeZero L
  --> ⊢ |log (partition L) - log (Zfin (expand w fun i a => q i * harm (s i) a) L) - 2 * ↑L ^ 2 * log κ| ≤ 1e-90 * ↑L ^ 2
  · rw [Zfin_expand continuous_harm h, hw]
    --> ⊢ |log (partition L) - log (∫ (s : Site L → ↑Spin), net (fun a b c => exp 3 / κ * Wpoly 130 a b c) s ∂Measure.pi fun x => unif) - 2 * ↑L ^ 2 * log κ| ≤ 1e-90 * ↑L ^ 2
    exact log_partition hκ L

end

end Kagome.Sphere

end

section -- Tactic.Asserted


/-! Given `[Fact Facts]`, the tactic `asserted` proves any assertion of the numerical program, or any operand of its `and`. -/

namespace Kagome.Asserted

open Lean Meta

def conjuncts (h : Expr) : Expr → List (Expr × Expr)
  | p@(mkApp2 (.const ``And _) a b) => (h, p) :: conjuncts (.proj ``And 0 h) a ++ conjuncts (.proj ``And 1 h) b
  | p => [(h, p)]

elab "asserted" : tactic => Elab.Tactic.liftMetaFinishingTactic fun goal => do
  let facts ← mkAppOptM ``Fact.out #[mkConst `Facts, none]
  for (h, p) in conjuncts facts (← whnf (← inferType facts)) do
    if ← withReducibleAndInstances (isDefEq p (← goal.getType)) then return ← goal.assign h
  throwError "The program doesn't assert this."

end Kagome.Asserted

end

section -- Joined.Value.Kernel.Vertex




/-! `Numerics.wred` has the reduced elements of the vertex tensor. -/

namespace Kagome.Kernel

open Sphere Wigner
open Numerics (wred wSorted wRad2 wRad1 wBes wGaunt wScale kappa)

theorem wSorted_eq {a b c : ℕ} (hs : b ≤ a ∧ c ≤ b) : wSorted a b c = wr (Real.exp 3 / kappa) 130 a b c := by
  have h0 : wBes = bes := rfl
  have h1 (c m : ℕ) : wRad1 c m = stepR 130 c rad0 m := rfl
  have h2 : wGaunt = gau := rfl
  simp only [wSorted, wr, gaunt]
  rw [mul_ite_zero]
  refine ite_congr (propext (by omega)) (fun h => ?_) fun _ => rfl
  --> h : a + b + c = 2 * ((a + b + c) / 2) ∧ a ≤ (a + b + c) / 2 ∧ b ≤ (a + b + c) / 2 ∧ c ≤ (a + b + c) / 2
  --> ⊢ (wScale * ∑ n ∈ Finset.range (130 - (a + b + c) / 2), wBes a n * wRad2 b c ((a + b + c) / 2 + n)) * wGaunt ((a + b + c) / 2 - a) ((a + b + c) / 2 - b) ((a + b + c) / 2 - c) = Real.exp 3 / kappa * rad 130 a b c * gau ((a + b + c) / 2 - a) ((a + b + c) / 2 - b) ((a + b + c) / 2 - c)
  rw [h2, wScale, rad_eq h.1, stepR]
  --> ⊢ (Real.exp 3 / kappa * …) * … = (Real.exp 3 / kappa * ∑ n ∈ Finset.range (130 - (a + b + c) / 2), bes a n * stepR 130 b (stepR 130 c rad0) ((a + b + c) / 2 + n)) * gau ((a + b + c) / 2 - a) ((a + b + c) / 2 - b) ((a + b + c) / 2 - c)
  refine congrArg₂ _ (congrArg _ (Finset.sum_congr rfl fun n _ => ?_)) rfl
  --> n : ℕ;  x✝ : n ∈ Finset.range (130 - (a + b + c) / 2)
  --> ⊢ wBes a n * wRad2 b c ((a + b + c) / 2 + n) = bes a n * stepR 130 b (stepR 130 c rad0) ((a + b + c) / 2 + n)
  rw [wRad2, if_pos (by omega), stepR]
  --> ⊢ wBes a n * ∑ n_1 ∈ Finset.range (130 - ((a + b + c) / 2 + n)), wBes b n_1 * wRad1 c ((a + b + c) / 2 + n + n_1) = bes a n * ∑ n_1 ∈ Finset.range (130 - ((a + b + c) / 2 + n)), bes b n_1 * stepR 130 c rad0 ((a + b + c) / 2 + n + n_1)
  simp only [h0, h1]

theorem wred_eq : wred = wr (Real.exp 3 / kappa) 130 := by
  have key (f : ℕ → ℕ → ℝ) (h : ∀ a b, f a b = f b a) (a b : ℕ) : f (max a b) (min a b) = f a b := by
    obtain e | e := le_total a b
    --> e : a ≤ b
    · rw [max_eq_right e, min_eq_left e, h]
    --> e : b ≤ a
    · rw [max_eq_left e, min_eq_right e]
  obtain ⟨h1, h2⟩ := (reduced_wr (Real.exp 3 / kappa) 130).symm
  --> h1 : ∀ (a b c : ℕ), wr (Real.exp 3 / kappa) 130 a b c = wr (Real.exp 3 / kappa) 130 b a c
  --> h2 : ∀ (a b c : ℕ), wr (Real.exp 3 / kappa) 130 a b c = wr (Real.exp 3 / kappa) 130 a c b
  ext a b c
  --> a b c : ℕ  ⊢ wred a b c = wr (Real.exp 3 / kappa) 130 a b c
  rw [wred, wSorted_eq ⟨max_le min_le_max (le_max_of_le_right min_le_max), le_max_of_le_right (min_le_right ..)⟩,
    ← key _ (h2 a) b c, ← key (wr _ _ · · (min b c)) (h1 · · _) a, ← key _ (h2 _) (min a _), min_assoc,
    min_eq_right (min_le_max (a := b))]

theorem reduced_wred : Reduced wred := by
  rw [wred_eq]
  --> ⊢ Reduced (wr (Real.exp 3 / kappa) 130)
  exact reduced_wr _ _

theorem model_wred [Fact Facts] : Model (wten t3j wred 130) kappa := by
  rw [wred_eq]
  --> ⊢ Model (wten t3j (wr (Real.exp 3 / kappa) 130) 130) kappa
  exact model_wr (by asserted)

end Kagome.Kernel

end

section -- Symmetry.Multiplets


/-! The multiplets of the certificate (Numerics/Multiplets.py), and invariant tensors on them.

Sector `s` has the spin `s / 2`. If `s` is even, it has the parity of the harmonics of that degree, and otherwise the
opposite one. The degrees that join it to sector `t` are `lowL s t + 2 * m`, for `m < numL s t`. The reduced elements of
a tensor are `X p q m`, for multiplets `p` and `q`. -/

namespace Kagome

noncomputable section

open Matrix Finset

def lowL (s t : ℕ) : ℕ := (s / 2 - t / 2) + (t / 2 - s / 2) + (s + t) % 2

def numL (s t : ℕ) : ℕ := min s t / 2 + 1 - (s + t) % 2

def signOf (n : ℕ) : ℝ := if n % 2 = 0 then 1 else -1

/-- The dimension of a multiplet in sector `s`. -/
def dimOf (s : ℕ) : ℝ := (2 * (s / 2) + 1 : ℕ)

theorem dimOf_eq (s : ℕ) : dimOf s = 2 * ((s / 2 : ℕ) : ℝ) + 1 := by simp [dimOf]

theorem dimOf_pos (s : ℕ) : 0 < dimOf s := by unfold dimOf; /-> ⊢ 0 < ↑(2 * (s / 2) + 1) -/ positivity

theorem signOf_eq (n : ℕ) : signOf n = (-1) ^ n := by
  simp only [signOf, neg_one_pow_eq_ite, Nat.even_iff]

theorem signOf_congr {m n : ℕ} (h : m % 2 = n % 2) : signOf m = signOf n := by
  simp only [signOf, h]

theorem signOf_add (a b : ℕ) : signOf (a + b) = signOf a * signOf b := by simp only [signOf_eq, pow_add]

theorem signOf_mul_self (n : ℕ) : signOf n * signOf n = 1 := by
  unfold signOf; split_ifs <;> norm_num

theorem lowL_comm (s t : ℕ) : lowL s t = lowL t s := by rw [lowL, lowL, add_comm s, add_comm (_ - _)]

theorem numL_comm (s t : ℕ) : numL s t = numL t s := by rw [numL, numL, min_comm, add_comm s]

theorem lowL_numL (s t : ℕ) : ∃ j, (j = s / 2 ∨ j = t / 2) ∧ j ≤ s / 2 ∧ j ≤ t / 2 ∧
    lowL s t + 2 * j = s / 2 + t / 2 + (s + t) % 2 ∧ numL s t + (s + t) % 2 = j + 1 :=
  ⟨min s t / 2, (min_choice s t).imp (congrArg (· / 2)) (congrArg (· / 2)), Nat.div_le_div_right (min_le_left ..),
    Nat.div_le_div_right (min_le_right ..), by unfold lowL; omega, Nat.sub_add_cancel (by omega)⟩

/-- The harmonics of degree `l` join the sectors `s` and `t`. -/
abbrev Joins (s t l : ℕ) : Prop := Tri (s / 2) l (t / 2) ∧ (s / 2 + l + t / 2) % 2 = (s + t) % 2

theorem joins_comm {s t l : ℕ} : Joins s t l ↔ Joins t s l := by omega

theorem joins_lowL {s t m : ℕ} (h : m < numL s t) : Joins s t (lowL s t + 2 * m) := by
  have := lowL_numL s t; /-> this : ∃ j, (j = s / 2 ∨ j = t / 2) ∧ j ≤ s / 2 ∧ j ≤ t / 2 ∧ lowL s t + 2 * j = s / 2 + t / 2 + (s + t) % 2 ∧ numL s t + (s + t) % 2 = j + 1 -/ omega

theorem Joins.lt {s t l : ℕ} (h : Joins s t l) : (l - lowL s t) / 2 < numL s t := by
  have := lowL_numL s t; omega

theorem Joins.eq {s t l : ℕ} (h : Joins s t l) : lowL s t + 2 * ((l - lowL s t) / 2) = l := by
  unfold lowL; /-> ⊢ s / 2 - t / 2 + (t / 2 - s / 2) + (s + t) % 2 + 2 * ((l - (s / 2 - t / 2 + (t / 2 - s / 2) + (s + t) % 2)) / 2) = l -/ omega

theorem sum_joins {s t : ℕ} (hs : s < 130) (ht : t < 130) (f : ℕ → ℕ → ℝ) :
    ∑ l ∈ range 130, (if Joins s t l then f l ((l - lowL s t) / 2) else 0)
      = ∑ m ∈ range (numL s t), f (lowL s t + 2 * m) m := by
  rw [← sum_filter]
  --> ⊢ ∑ a ∈ range 130 with Joins s t a, f a ((a - lowL s t) / 2) = ∑ m ∈ range (numL s t), f (lowL s t + 2 * m) m
  refine sum_nbij' (fun l => (l - lowL s t) / 2) (fun m => lowL s t + 2 * m) ?_ ?_ ?_ ?_ ?_ <;>
    simp only [mem_filter, mem_range]
  --> ⊢ ∀ (a : ℕ), a < 130 ∧ Joins s t a → (a - lowL s t) / 2 < numL s t
  · exact fun l h => Joins.lt h.2
  --> ⊢ ∀ a < numL s t, lowL s t + 2 * a < 130 ∧ Joins s t (lowL s t + 2 * a)
  · exact fun m h => ⟨by have := joins_lowL h; omega, joins_lowL h⟩
  --> ⊢ ∀ (a : ℕ), a < 130 ∧ Joins s t a → lowL s t + 2 * ((a - lowL s t) / 2) = a
  · exact fun l h => Joins.eq h.2
  --> ⊢ ∀ a < numL s t, (lowL s t + 2 * a - lowL s t) / 2 = a
  · omega
  --> ⊢ ∀ (a : ℕ), a < 130 ∧ Joins s t a → f a ((a - lowL s t) / 2) = f (lowL s t + 2 * ((a - lowL s t) / 2)) ((a - lowL s t) / 2)
  · exact fun l h => by rw [Joins.eq h.2]

/-- The states of multiplets with spins `j`. -/
abbrev St {P : Type} (j : P → ℕ) := Σ p : P, Fin (2 * j p + 1)

theorem sum_st {P : Type} [Fintype P] (j : P → ℕ) (f : P → ℕ → ℝ) :
    ∑ α : St j, f α.1 α.2 = ∑ p, ∑ x ∈ range (2 * j p + 1), f p x := by
  simp only [Fintype.sum_sigma, sum_range]

theorem sum_st_const {P : Type} [Fintype P] {j : P → ℕ} (f : P → ℝ) :
    ∑ α : St j, f α.1 = ∑ p, (2 * j p + 1) * f p := by
  simp [Fintype.sum_sigma]

/-- Sector `s` starts at the multiplet `secAt s`. On the multiplet `p`, `C` is `(-1) ^ negC p * rootC p ^ 2`. -/
structure Data where
  (nSec nMult : ℕ)
  (secAt secOf negC : ℕ → ℕ)
  rootC : ℕ → ℝ

/-- The multiplets of a sector. -/
def mults (D : Data) (s : ℕ) : Finset ℕ := {p ∈ range D.nMult | s = D.secOf p}

/-- The multiplets of `H ⊗ V` in a sector, which we call slots. -/
def slotsOf (D : Data) (s : ℕ) : Finset (Σ _ : ℕ, ℕ) := (range D.nMult).sigma fun q => range (numL s (D.secOf q))

/-- A weighted inner product of two tensors, over the rows in sector `s`. -/
def secDot (D : Data) (f : ℕ → ℕ → ℝ) (X Y : ℕ → ℕ → ℕ → ℝ) (s : ℕ) : ℝ :=
  ∑ p ∈ mults D s, ∑ i ∈ slotsOf D s, f p i.1 * (X p i.1 i.2 * Y p i.1 i.2)

variable {D : Data} {t six : ℕ → ℕ → ℕ → ℕ → ℕ → ℕ → ℝ} {A : ℕ → ℕ → ℕ → ℝ} {p q s k : ℕ}

namespace Data

variable (D)

def secN (s : ℕ) : ℕ := D.secAt (s + 1) - D.secAt s

def valC (p : ℕ) : ℝ := signOf (D.negC p) * D.rootC p ^ 2

/-- The assertion of Numerics/Multiplets.py. -/
structure Valid : Prop where
  nMult_pos : 0 < D.nMult
  nSec_le : D.nSec ≤ 130
  secAt_zero : D.secAt 0 = 0
  secAt_last : D.secAt D.nSec = D.nMult
  secOf_zero : D.secOf 0 = 0
  valC_zero : D.valC 0 = 1
  sector : ∀ s < D.nSec, D.secAt s ≤ D.secAt (s + 1) ∧ ∀ k < D.secN s, D.secOf (D.secAt s + k) = s
  root_pos {p : ℕ} : p < D.nMult → 0 < D.rootC p

def spin (p : Fin D.nMult) : ℕ := D.secOf p / 2

abbrev V := St D.spin

/-- The number of degrees that join two multiplets. -/
abbrev nl (p q : ℕ) : ℕ := numL (D.secOf p) (D.secOf q)

/-- The `m`-th degree that joins two multiplets. -/
abbrev deg (p q m : ℕ) : ℕ := lowL (D.secOf p) (D.secOf q) + 2 * m

/-- The reduced element of degree `l`. -/
def lift (X : ℕ → ℕ → ℕ → ℝ) (l p q : ℕ) : ℝ :=
  if Joins (D.secOf p) (D.secOf q) l then X p q ((l - lowL (D.secOf p) (D.secOf q)) / 2) else 0

/-- The invariant tensor with the reduced elements `X`. -/
def tenOf (t : ℕ → ℕ → ℕ → ℕ → ℕ → ℕ → ℝ) (X : ℕ → ℕ → ℕ → ℝ) (a : Leg 130) : Matrix D.V D.V ℝ :=
  of fun α β => D.lift X a.1 α.1 β.1 * t (D.spin α.1) a.1 (D.spin β.1) α.2 a.2 β.2

def c (α : D.V) : ℝ := D.valC α.1

/-- `A` has the reduced elements of a symmetric tensor. -/
def Symm (A : ℕ → ℕ → ℕ → ℝ) : Prop := ∀ p q m, A q p m = signOf (D.secOf p + D.secOf q) * A p q m

variable {D}

theorem tenOf_sub (X X' : ℕ → ℕ → ℕ → ℝ) (a : Leg 130) (α β : D.V) :
    D.tenOf t X a α β - D.tenOf t X' a α β = D.tenOf t (fun p q m => X p q m - X' p q m) a α β := by
  simp only [tenOf, lift, of_apply]
  split_ifs <;> ring

/-- A factor that depends on the degree and on the two multiplets. -/
theorem tenOf_scale (f X : ℕ → ℕ → ℕ → ℝ) (a : Leg 130) (α β : D.V) :
    f a.1 α.1 β.1 * D.tenOf t X a α β
      = D.tenOf t (fun p q m => f (D.deg p q m) p q * X p q m) a α β := by
  simp only [tenOf, lift, of_apply]
  split_ifs with e
  --> e : Joins (D.secOf ↑α.fst) (D.secOf ↑β.fst) ↑a.fst
  --> ⊢ f ↑a.fst ↑α.fst ↑β.fst * (X (↑α.fst) (↑β.fst) ((↑a.fst - lowL (D.secOf ↑α.fst) (D.secOf ↑β.fst)) / 2) * t (D.spin α.fst) (↑a.fst) (D.spin β.fst) ↑α.snd ↑a.snd ↑β.snd) = f (D.deg (↑α.fst) (↑β.fst) ((↑a.fst - lowL (D.secOf ↑α.fst) (D.secOf ↑β.fst)) / 2)) ↑α.fst ↑β.fst * X (↑α.fst) (↑β.fst) ((↑a.fst - lowL (D.secOf ↑α.fst) (D.secOf ↑β.fst)) / 2) * t (D.spin α.fst) (↑a.fst) (D.spin β.fst) ↑α.snd ↑a.snd ↑β.snd
  · rw [deg, Joins.eq e, mul_assoc]
  --> e : ¬Joins (D.secOf ↑α.fst) (D.secOf ↑β.fst) ↑a.fst
  --> ⊢ f ↑a.fst ↑α.fst ↑β.fst * (0 * t (D.spin α.fst) (↑a.fst) (D.spin β.fst) ↑α.snd ↑a.snd ↑β.snd) = 0 * t (D.spin α.fst) (↑a.fst) (D.spin β.fst) ↑α.snd ↑a.snd ↑β.snd
  · ring

theorem Symm.mul (hA : D.Symm A) (p q m n : ℕ) : A q p m * A q p n = A p q m * A p q n := by
  rw [hA p q m, hA p q n, mul_mul_mul_comm, signOf_mul_self, one_mul]

theorem Symm.tenOf (hA : D.Symm A) (h : ThreeJ t six) (a : Leg 130) (α β : D.V) :
    D.tenOf t A a α β = D.tenOf t A a β α := by
  simp only [Data.tenOf, lift, of_apply, ite_zero_mul]
  --> ⊢ (if Joins (D.secOf ↑α.fst) (D.secOf ↑β.fst) ↑a.fst then A (↑α.fst) (↑β.fst) ((↑a.fst - lowL (D.secOf ↑α.fst) (D.secOf ↑β.fst)) / 2) * t (D.spin α.fst) (↑a.fst) (D.spin β.fst) ↑α.snd ↑a.snd ↑β.snd else 0) = if Joins (D.secOf ↑β.fst) (D.secOf ↑α.fst) ↑a.fst then A (↑β.fst) (↑α.fst) ((↑a.fst - lowL (D.secOf ↑β.fst) (D.secOf ↑α.fst)) / 2) * t (D.spin β.fst) (↑a.fst) (D.spin α.fst) ↑β.snd ↑a.snd ↑α.snd else 0
  refine ite_congr (propext joins_comm) (fun e => ?_) fun _ => rfl
  --> e : Joins (D.secOf ↑β.fst) (D.secOf ↑α.fst) ↑a.fst
  --> ⊢ A (↑α.fst) (↑β.fst) ((↑a.fst - lowL (D.secOf ↑α.fst) (D.secOf ↑β.fst)) / 2) * t (D.spin α.fst) (↑a.fst) (D.spin β.fst) ↑α.snd ↑a.snd ↑β.snd = A (↑β.fst) (↑α.fst) ((↑a.fst - lowL (D.secOf ↑β.fst) (D.secOf ↑α.fst)) / 2) * t (D.spin β.fst) (↑a.fst) (D.spin α.fst) ↑β.snd ↑a.snd ↑α.snd
  rw [← h.cyc (D.spin β.1), h.swap, ← signOf_eq, hA β.1, lowL_comm, ← signOf_congr e.2, mul_mul_mul_comm]
  --> ⊢ signOf (D.secOf ↑β.fst / 2 + ↑a.fst + D.secOf ↑α.fst / 2) * signOf (D.spin β.fst + ↑a.fst + D.spin α.fst) * (… * …) = A (↑β.fst) (↑α.fst) ((↑a.fst - lowL (D.secOf ↑β.fst) (D.secOf ↑α.fst)) / 2) * t (D.spin β.fst) (↑a.fst) (D.spin α.fst) ↑β.snd ↑a.snd ↑α.snd
  simp only [spin, signOf_mul_self, one_mul]

namespace Valid

variable (hD : D.Valid)

/-- The vacuum. -/
def o : D.V := ⟨⟨0, hD.nMult_pos⟩, 0⟩

include hD

theorem c_o : D.c hD.o = 1 := hD.valC_zero

theorem secAt_succ (hs : s < D.nSec) : D.secAt (s + 1) = D.secAt s + D.secN s :=
  (Nat.add_sub_cancel' (hD.sector s hs).1).symm

theorem secOf_at (hs : s < D.nSec) (hk : k < D.secN s) : D.secOf (D.secAt s + k) = s := (hD.sector s hs).2 k hk

theorem valC_ne (hp : p < D.nMult) : D.valC p ≠ 0 :=
  mul_ne_zero (by simp [signOf_eq]) (pow_pos (hD.root_pos hp) 2).ne'

theorem lt_iff : p < D.nMult ↔ ∃ s < D.nSec, ∃ k < D.secN s, D.secAt s + k = p := by
  suffices ∀ n ≤ D.nSec, p < D.secAt n ↔ ∃ s < n, ∃ k < D.secN s, D.secAt s + k = p from
    hD.secAt_last ▸ this _ le_rfl
  --> ⊢ ∀ n ≤ D.nSec, p < D.secAt n ↔ ∃ s < n, ∃ k < D.secN s, D.secAt s + k = p
  intro n hn
  --> n : ℕ;  hn : n ≤ D.nSec
  induction n with
  --> hn : 0 ≤ D.nSec  ⊢ p < D.secAt 0 ↔ ∃ s < 0, ∃ k < D.secN s, D.secAt s + k = p
  | zero => simp [hD.secAt_zero]
  | succ n ih =>
    --> ih : n ≤ D.nSec → (p < D.secAt n ↔ ∃ s < n, ∃ k < D.secN s, D.secAt s + k = p);  hn : n + 1 ≤ D.nSec
    --> ⊢ p < D.secAt (n + 1) ↔ ∃ s < n + 1, ∃ k < D.secN s, D.secAt s + k = p
    rw [Nat.exists_lt_succ_right, ← ih (by omega), hD.secAt_succ hn]
    --> ⊢ p < D.secAt n + D.secN n ↔ p < D.secAt n ∨ ∃ k < D.secN n, D.secAt n + k = p
    exact ⟨fun h => (lt_or_ge _ _).imp id fun _ => ⟨p - D.secAt n, by omega⟩, by omega⟩

theorem at_lt (hs : s < D.nSec) (hk : k < D.secN s) : D.secAt s + k < D.nMult :=
  hD.lt_iff.2 ⟨s, hs, k, hk, rfl⟩

theorem secOf_lt (hp : p < D.nMult) : D.secOf p < D.nSec := by
  obtain ⟨s, hs, k, hk, rfl⟩ := hD.lt_iff.1 hp
  --> s : ℕ;  hs : s < D.nSec;  k : ℕ;  hk : k < D.secN s;  hp : D.secAt s + k < D.nMult
  --> ⊢ D.secOf (D.secAt s + k) < D.nSec
  rwa [hD.secOf_at hs hk]

theorem sec_lt (hp : p < D.nMult) : D.secOf p < 130 := (hD.secOf_lt hp).trans_le hD.nSec_le

theorem pos_lt (hp : p < D.nMult) : p - D.secAt (D.secOf p) < D.secN (D.secOf p) := by
  obtain ⟨s, hs, k, hk, rfl⟩ := hD.lt_iff.1 hp
  --> s : ℕ;  hs : s < D.nSec;  k : ℕ;  hk : k < D.secN s;  hp : D.secAt s + k < D.nMult
  --> ⊢ D.secAt s + k - D.secAt (D.secOf (D.secAt s + k)) < D.secN (D.secOf (D.secAt s + k))
  rw [hD.secOf_at hs hk]; /-> ⊢ D.secAt s + k - D.secAt s < D.secN s -/ omega

theorem at_pos (hp : p < D.nMult) : D.secAt (D.secOf p) + (p - D.secAt (D.secOf p)) = p := by
  obtain ⟨s, hs, k, hk, rfl⟩ := hD.lt_iff.1 hp
  --> s : ℕ;  hs : s < D.nSec;  k : ℕ;  hk : k < D.secN s;  hp : D.secAt s + k < D.nMult
  --> ⊢ D.secAt (D.secOf (D.secAt s + k)) + (D.secAt s + k - D.secAt (D.secOf (D.secAt s + k))) = D.secAt s + k
  rw [hD.secOf_at hs hk]; /-> ⊢ D.secAt s + (D.secAt s + k - D.secAt s) = D.secAt s + k -/ omega

theorem eq_o (α : D.V) : α = hD.o ↔ α.1.val = 0 := by
  refine ⟨fun e => e ▸ rfl, ?_⟩
  --> ⊢ ↑α.fst = 0 → α = hD.o
  obtain ⟨⟨p, hp⟩, x, hx⟩ := α
  --> p : ℕ;  hp : p < D.nMult;  x : ℕ;  hx : x < 2 * D.spin ⟨p, hp⟩ + 1
  --> ⊢ ↑⟨⟨p, hp⟩, ⟨x, hx⟩⟩.fst = 0 → ⟨⟨p, hp⟩, ⟨x, hx⟩⟩ = hD.o
  rintro (rfl : p = 0)
  --> hp : 0 < D.nMult;  hx : x < 2 * D.spin ⟨0, hp⟩ + 1  ⊢ ⟨⟨0, hp⟩, ⟨x, hx⟩⟩ = hD.o
  obtain rfl : x = 0 := by simpa [spin, hD.secOf_zero] using hx
  --> ⊢ ⟨⟨0, hp⟩, ⟨0, hx⟩⟩ = hD.o
  rfl

theorem sum_l (hp : p < D.nMult) (hq : q < D.nMult) (f : ℕ → ℕ → ℝ) :
    ∑ l ∈ range 130, (if Joins (D.secOf p) (D.secOf q) l
        then f l ((l - lowL (D.secOf p) (D.secOf q)) / 2) else 0)
      = ∑ m ∈ range (D.nl p q), f (D.deg p q m) m :=
  sum_joins (hD.sec_lt hp) (hD.sec_lt hq) f

end Valid

end Data

/-! ### Sums over multiplets and states -/

theorem mem_mults : p ∈ mults D s ↔ p < D.nMult ∧ s = D.secOf p := by simp [mults]

theorem mults_eq_empty (hD : D.Valid) (hs : D.nSec ≤ s) : mults D s = ∅ :=
  filter_false_of_mem fun _ hp => ((hD.secOf_lt (mem_range.1 hp)).trans_le hs).ne'

theorem sum_mults (hD : D.Valid) (hs : s < D.nSec) (f : ℕ → ℝ) :
    ∑ p ∈ mults D s, f p = ∑ k ∈ range (D.secN s), f (D.secAt s + k) := by
  refine (sum_nbij (D.secAt s + ·) (fun k hk => ?_) (add_right_injective _).injOn (fun p hp => ?_) fun _ _ => rfl).symm
  --> k : ℕ;  hk : k ∈ range (D.secN s)  ⊢ D.secAt s + k ∈ mults D s
  · exact mem_mults.2 ⟨hD.at_lt hs (mem_range.1 hk), (hD.secOf_at hs (mem_range.1 hk)).symm⟩
  --> p : ℕ;  hp : p ∈ ↑(mults D s)  ⊢ p ∈ (fun x => D.secAt s + x) '' ↑(range (D.secN s))
  · obtain ⟨h, rfl⟩ := mem_mults.1 hp
    --> h : p < D.nMult;  hs : D.secOf p < D.nSec;  hp : p ∈ ↑(mults D (D.secOf p))
    --> ⊢ p ∈ (fun x => D.secAt (D.secOf p) + x) '' ↑(range (D.secN (D.secOf p)))
    exact ⟨_, mem_range.2 (hD.pos_lt h), hD.at_pos h⟩

theorem sum_sectors (hD : D.Valid) (f : ℕ → ℕ → ℝ) :
    ∑ p ∈ range D.nMult, f (D.secOf p) p = ∑ s ∈ range D.nSec, ∑ p ∈ mults D s, f s p := by
  simp only [mults, sum_filter]
  --> ⊢ … = ∑ s ∈ range D.nSec, ∑ a ∈ range D.nMult, if s = D.secOf a then f s a else 0
  rw [sum_comm]
  --> ⊢ … = ∑ y ∈ range D.nMult, ∑ x ∈ range D.nSec, if x = D.secOf y then f x y else 0
  exact sum_congr rfl fun p hp => (sum_ite_eq_of_mem' _ _ (f · p) (mem_range.2 (hD.secOf_lt (mem_range.1 hp)))).symm

theorem sum_states (f : ℕ → ℝ) : ∑ α : D.V, f α.1 = ∑ p ∈ range D.nMult, dimOf (D.secOf p) * f p := by
  simp only [sum_st_const fun p : Fin D.nMult => f p, sum_range, dimOf_eq, Data.spin]

theorem sum_by_sector (hD : D.Valid) (f : ℕ → ℕ → ℝ) :
    ∑ α : D.V, f (D.secOf α.1) α.1 = ∑ s ∈ range D.nSec, dimOf s * ∑ p ∈ mults D s, f s p := by
  simp only [sum_states fun p => f (D.secOf p) p, mul_sum, ← sum_sectors hD]

theorem sum_components {z : ℕ} (hz : z < 2 * (s / 2) + 1) (f : ℕ → ℝ) :
    ∑ α : D.V, (if s = D.secOf α.1 ∧ z = α.2.val then f α.1 else 0) = ∑ p ∈ mults D s, f p := by
  rw [sum_st D.spin fun p x => if s = D.secOf p ∧ z = x then f p else 0, mults, sum_filter, sum_range]
  --> ⊢ (∑ p, ∑ x ∈ range (2 * D.spin p + 1), if s = D.secOf ↑p ∧ z = x then f ↑p else 0) = ∑ i, if s = D.secOf ↑i then f ↑i else 0
  refine sum_congr rfl fun p _ => ?_
  --> p : Fin D.nMult;  x✝ : p ∈ univ
  --> ⊢ (∑ x ∈ range (2 * D.spin p + 1), …) = if s = D.secOf ↑p then f ↑p else 0
  by_cases e : s = D.secOf p
  --> e : s = D.secOf ↑p
  · simp only [← e, true_and, sum_ite_eq, mem_range, Data.spin, hz, if_true]
  --> e : ¬s = D.secOf ↑p
  · simp [e]

end

end Kagome

end

section -- Joined.Value.Kernel.FixedPoint



/-! The powers of two of Numerics/FixedPoint.py. -/

namespace Kagome.Kernel

open Numerics

/-- `2 ** 10` is the numeral `1024`, which is what gen/inline.py puts in the program. -/
scoped macro:80 a:num " ** " n:num : term => pure (Lean.quote (a.getNat ^ n.getNat))

set_option exponentiation.threshold 1280

variable {x y a b : ℝ}

theorem abs_add_of (hx : |x| ≤ a) (hy : |y| ≤ b) : |x + y| ≤ a + b := norm_add_le_of_le (E := ℝ) hx hy

theorem abs_mul_of (hx : |x| ≤ a) (hy : |y| ≤ b) : |x * y| ≤ a * b := norm_mul_le_of_le (α := ℝ) hx hy

theorem abs_div_of (hx : |x| ≤ a) (hy : 0 ≤ y) : |x / y| ≤ a / y := abs_mul_of hx (abs_of_nonneg (inv_nonneg.2 hy)).le

theorem natDist_eq (a b : ℕ) : natDist a b = |(a - b : ℝ)| := by
  rw [natDist, Nat.cast_sub min_le_max, Nat.cast_max, Nat.cast_min, max_sub_min_eq_abs']

theorem realTwo_sign (e w : ℕ) : realTwo (2 * e + w % 2) = (-1) ^ w * (2 ^ e / 2 ** 1280) := by
  rw [realTwo, neg_one_pow_eq_pow_mod_two, Nat.mul_add_mod, Nat.mod_mod, ← neg_one_pow_eq_pow_mod_two,
    Nat.mul_add_div two_pos, Nat.mod_div_self]
  --> ⊢ (-1) ^ w * 2 ^ (e + 0) / 2 ^ 1280 = …
  ring

theorem realTwo_even (e : ℕ) : realTwo (2 * e) = 2 ^ e / 2 ** 1280 := by simpa using realTwo_sign e 0

theorem fixReal_eq (z o e : ℕ) : fixReal z o e = (z - o) * (2 ^ e / 2 ** 1280) := by
  rw [fixReal, natDist]
  --> ⊢ ↑(max z o - min z o) * realTwo (2 * e + min (o - z) 1) = …
  obtain h | h := le_or_gt o z
  --> h : o ≤ z
  · simp [h, realTwo_even]
  --> h : z < o
  · rw [max_eq_right h.le, min_eq_left h.le, min_eq_right (Nat.sub_pos_of_lt h), realTwo_sign e 1, Nat.cast_sub h.le]
    ring

theorem unitOf_eq (e : ℕ) : unitOf e = 2 ^ e / 2 ** 554 := by
  rw [unitOf, realTwo_even]
  ring

theorem unitOf_pos (e : ℕ) : 0 < unitOf e := unitOf_eq e ▸ by positivity

theorem unitOf_mono : Monotone unitOf := fun _ _ _ => by rw [unitOf_eq, unitOf_eq]; gcongr; /-> ⊢ 1 ≤ 2 -/ exact one_le_two

theorem unitOf_add (e n : ℕ) : unitOf (e + n) = 2 ^ n * unitOf e := by
  rw [unitOf_eq, unitOf_eq]
  ring

end Kagome.Kernel

end

section -- Joined.Value.Kernel.Intervals


/-! Tables whose indices are cut into consecutive intervals, and the template `bisect` of Numerics/FixedPoint.py. -/

namespace Kagome.Kernel

open Finset

variable {a b g i k m n : ℕ}

/-! ### Intervals of equal length -/

theorem pair_inv (ha : a < m) (hb : b < n) : a * n + b < m * n ∧ (a * n + b) / n = a ∧ (a * n + b) % n = b :=
  ⟨(Nat.add_lt_add_left hb _).trans_le (Nat.succ_mul .. ▸ Nat.mul_le_mul_right n ha),
    (Nat.div_mod_unique hb.pos).2 ⟨by ring, hb⟩⟩

theorem sum_chunks {M : Type} [AddCommMonoid M] (f : ℕ → M) (c n : ℕ) :
    ∑ x ∈ range (c * n), f x = ∑ k ∈ range n, ∑ i ∈ range c, f (c * k + i) := by
  induction n with
  | zero => rfl
  | succ n ih => rw [Nat.mul_succ, sum_range_add, ih, sum_range_succ]

theorem sum_chunks_from (f : ℕ → ℝ) (c a n : ℕ) :
    ∑ x ∈ Ico (c * a) (c * (a + n)), f x = ∑ k ∈ range n, ∑ i ∈ range c, f (c * (a + k) + i) := by
  simp only [sum_Ico_eq_sum_range, mul_add, Nat.add_sub_cancel_left, sum_chunks, add_assoc]

theorem sum_range_ite (h : n ≤ a) (f : ℕ → ℝ) : ∑ k ∈ range a, (if k < n then f k else 0) = ∑ k ∈ range n, f k := by
  rw [← sum_filter, range_eq_Ico, Ico_filter_lt, min_eq_right h, range_eq_Ico]

theorem chunk_inv (k : ℕ) (hi : i ∈ range n) : (n * k + i) / n = k ∧ (n * k + i) % n = i :=
  mul_comm k n ▸ (pair_inv k.lt_succ_self (mem_range.1 hi)).2

/-! ### Binary search -/

variable {α : Type} [LT α] [DecidableLT α]

def bisect (start : ℕ → α) (n : ℕ) (x : α) : ℕ :=
  let one (d k : ℕ) := if n ≤ k + d ∨ x < start (k + d) then k else k + d
  let four (d k : ℕ) := if n ≤ d then k else one d (one (2 * d) (one (4 * d) (one (8 * d) k)))
  let sixteen (d k : ℕ) := if n ≤ d then k else four d (four (16 * d) (four (256 * d) (four (4096 * d) k)))
  sixteen 1 (sixteen (2 ** 16) (sixteen (2 ** 32) (sixteen (2 ** 48) 0)))

/-- `start k ≤ x < start (k + d)`, if we take `start` to be `-∞` at 0, and `∞` from `n` on. -/
def Brackets (start : ℕ → α) (n : ℕ) (x : α) (d k : ℕ) : Prop :=
  (k = 0 ∨ k < n ∧ ¬x < start k) ∧ (n ≤ k + d ∨ x < start (k + d))

theorem brackets_bisect (start : ℕ → α) (hn : n < 2 ** 32) (x : α) : Brackets start n x 1 (bisect start n x) := by
  let Narrows (b : ℕ) (f : ℕ → ℕ → ℕ) := ∀ d k, Brackets start n x (b * d) k → Brackets start n x d (f d k)
  have next {b f} (h : Narrows b f) : Narrows (b * (b * (b * b)))
      fun d k => if n ≤ d then k else f d (f (b * d) (f (b * b * d) (f (b * (b * b) * d) k))) := by
    simp only [Narrows, mul_assoc]
    --> ⊢ ∀ (d k : ℕ), Brackets start n x (b * (b * (b * (b * d)))) k → Brackets start n x d (if n ≤ d then k else f d (f (b * d) (f (b * (b * d)) (f (b * (b * (b * d))) k))))
    exact fun d k H => iteInduction (fun e => ⟨H.1, .inl (le_add_left e)⟩) fun _ => h _ _ (h _ _ (h _ _ (h _ _ H)))
  unfold bisect
  --> ⊢ Brackets start n x 1 (have one := fun d k => if n ≤ k + d ∨ x < start (k + d) then k else k + d; have four := fun d k => if n ≤ d then k else one d (one (2 * d) (one (4 * d) (one (8 * d) k))); have sixteen := fun d k => if n ≤ d then k else four d (four (16 * d) (four (256 * d) (four (4096 * d) k))); sixteen 1 (sixteen 65536 (sixteen 4294967296 (sixteen 281474976710656 0))))
  extract_lets one four sixteen
  --> one four sixteen : ℕ → ℕ → ℕ
  --> ⊢ Brackets start n x 1 (sixteen 1 (sixteen 65536 (sixteen 4294967296 (sixteen 281474976710656 0))))
  have h : Narrows 2 one := fun d k H => iteInduction (⟨H.1, ·⟩) fun e =>
    ⟨.inr ((not_or.1 e).imp_left not_le.1), by simpa only [two_mul, add_assoc] using H.2⟩
  replace h : Narrows 16 four := next h
  replace h : Narrows (2 ** 16) sixteen := next h
  clear_value sixteen
  exact h 1 _ (h (2 ** 16) _ (h (2 ** 32) _ (h (2 ** 48) 0 ⟨.inl rfl, .inl (by omega)⟩)))

theorem bisect_lt (start : ℕ → α) (h : 0 < n ∧ n < 2 ** 32) (x : α) : bisect start n x < n :=
  (brackets_bisect start h.2 x).1.elim (·.trans_lt h.1) And.left

/-! ### Intervals of any lengths -/

/-- `n` consecutive intervals, and the search for the one that has a given number. -/
structure Intervals (n : ℕ) (start len find : ℕ → ℕ) : Prop where
  succ : ∀ g, start (g + 1) = start g + len g
  find_eq : find = bisect start n
  small : n < 2 ** 32

namespace Intervals

variable {start len find : ℕ → ℕ} (X : Intervals n start len find)
include X

theorem mono : Monotone start := monotone_nat_of_le_succ fun g => X.succ g ▸ le_self_add

theorem lt (hg : g < m) (hi : i < len g) : start g + i < start m := (Nat.add_lt_add_left hi _).trans_le (X.succ g ▸ X.mono hg)

theorem find_iff (h : start 0 ≤ i) : i < start n ∧ find i = g ↔ g < n ∧ start g ≤ i ∧ i < start g + len g := by
  have ⟨h1, h2⟩ := X.find_eq ▸ brackets_bisect start X.small i
  --> h1 : find i = 0 ∨ find i < n ∧ ¬i < start (find i);  h2 : n ≤ find i + 1 ∨ i < start (find i + 1)
  have m (a b) (h : a ≤ b) := X.mono h
  --> m : ∀ (a b : ℕ), a ≤ b → start a ≤ start b
  have := X.succ g; have := m n 0; have := m (find i) 0; have := m n (find i + 1)
  --> this✝² : start (g + 1) = start g + len g;  this✝¹ : n ≤ 0 → start n ≤ start 0
  --> this✝ : find i ≤ 0 → start (find i) ≤ start 0;  this : n ≤ find i + 1 → start n ≤ start (find i + 1)
  refine ⟨?_, fun _ => ?_⟩
  --> ⊢ i < start n ∧ find i = g → g < n ∧ start g ≤ i ∧ i < start g + len g
  · rintro ⟨_, rfl⟩
    --> left✝ : i < start n;  this : start (find i + 1) = start (find i) + len (find i)
    --> ⊢ find i < n ∧ start (find i) ≤ i ∧ i < start (find i) + len (find i)
    omega
  --> x✝ : g < n ∧ start g ≤ i ∧ i < start g + len g  ⊢ i < start n ∧ find i = g
  · have := m (g + 1) n; have := m (g + 1) (find i); have := m (find i + 1) g
    --> this✝¹ : g + 1 ≤ n → start (g + 1) ≤ start n;  this✝ : g + 1 ≤ find i → start (g + 1) ≤ start (find i)
    --> this : find i + 1 ≤ g → start (find i + 1) ≤ start g
    omega

theorem inv (hg : g < n) (hi : i < len g) : start g + i < start n ∧ find (start g + i) = g :=
  (X.find_iff (le_add_right (X.mono g.zero_le))).2 ⟨hg, le_self_add, Nat.add_lt_add_left hi _⟩

end Intervals

end Kagome.Kernel

end

section -- Tactic.Plain


/-! `plain_eq f` proves `f.plain : f x = ⋯`, with the body of `f` as it was before gen/inline.py expanded it.

Local variables are replaced by their values. Each inner function `g` becomes a definition `f.g`, whose first parameters
are those of `f` that it uses.

The proof is a chain of equations. nanoda, the second kernel, can take exponential time unless their ends match even in the names of
bound variables. But lean4export merges terms that differ only in these names. So `f` should have no term that might occur elsewhere
with other names, such as `fun k => g a b k`. -/

namespace Kagome.Plain

open Lean Meta

theorem dead_code (i a b : ℕ) : (if i < 0 then a else b) = b := if_neg i.not_lt_zero

/-- `f`, for its copy `f_n` or its wrapper `f_`. -/
def original (n : Name) : Option String :=
  match n.getString!.splitOn "_" with
  | [f, _] => f
  | _ => none

/-- Replaces the top-level wrappers by their tables, and removes the dead branch of each `sum_n`. -/
def cleanTerm (e : Expr) : MetaM Simp.Result := do
  let e ← Core.transform e (pre := fun e => return .continue <| some <| match e.getAppFn with
    | .const n@(.str `Numerics _) _ => (original n).elim e fun f => .app (.const (.str `Numerics f) []) e.appArg!
    | _ => e.headBeta)
  return (← simp e (← Simp.mkContext Simp.neutralConfig #[← SimpTheorems.addConst {} ``dead_code])).1

/-- The proof has a step for each `let`, so that the kernel looks at each inner function only once. -/
def clean (name : Name) (scope : List (String × Expr)) : (fuel : ℕ) → Expr → MetaM Simp.Result
  | fuel + 1, e@(.lam ..) => lambdaTelescope e fun xs b => do (← clean name scope fuel b).addLambdas xs
  | fuel + 1, e@(.letE n t v b _) => do
    let rest (x : Expr) := clean name ((n.getString!, x) :: scope) fuel (b.instantiate1 x)
    let put (r : Simp.Result) := do
      let r := {r with proof? := mkExpectedPropHint (← r.getProof) (← mkEq v r.expr)}
      (← Simp.mkCongrArg (.lam n t b .default) r).mkEqTrans (← rest r.expr)
    match original n with
    | some "sum" => put (← clean name scope fuel v)
    | some f =>
      let f := (scope.lookup f).getD (.const (.str `Numerics f) [])
      let arity := (← inferType f).getForallArity
      put {expr := ← forallTelescope t fun xs _ =>
        mkLambdaFVars xs (if n.getString!.endsWith "_" then f.app xs.back! else mkAppN f (xs.take arity))}
    | none =>
      unless t.isForall do return ← rest v
      let r ← clean (name ++ n) scope fuel v
      let f ← mkAuxDefinition (name ++ n) t r.expr (compile := false)
      enableRealizationsForConst (name ++ n)
      put {expr := f, proof? := ← r.getProof}
  | _, e => cleanTerm e

elab "plain_eq " names:(colGt ident)+ : command => names.forM fun f => Elab.Command.liftTermElabM do
  let name := `Numerics ++ f.getId
  let some eq ← getUnfoldEqnFor? name true | throwError "{name} is not a definition"
  forallTelescope (← getConstInfo eq).type fun xs type => do
    let r ← clean name [] 1000 type.appArg!
    let type ← mkForallFVars xs (.app type.appFn! r.expr)
    let value ← mkLambdaFVars xs (← mkEqTrans (mkAppN (.const eq []) xs) (← r.getProof))
    addDecl (.thmDecl {name := name ++ `plain, levelParams := [], type, value})

end Kagome.Plain

end

section -- Joined.Value.Kernel.Elements







/-! The groups of multiplets, and the blocks that hold `A` (Numerics/Elements.py). -/

namespace Kagome.Kernel

noncomputable section

open Finset
open Numerics

plain_eq blockOf wordUp

/-- The multiplets and `C`, in the form that Symmetry/ uses. -/
abbrev layout : Data := ⟨nSec, nMult, secAt, secOf, negC, rootC⟩

theorem layout_valC : layout.valC = valC := rfl

theorem lowL_eq : Numerics.lowL = lowL := rfl

theorem numL_eq : Numerics.numL = numL := rfl

variable {p q a b m n k s x y P Q : ℕ}

abbrev word (a : ℕ) : ℕ := wordA a % 2 ** 60

theorem word_lt (a : ℕ) : word a < 2 ** 60 := Nat.mod_lt _ (by decide)

theorem fracOf_le (W a : ℕ) : |fracOf W a| ≤ 1 := by
  have h (a) : (word a : ℝ) + 1 ≤ 2 ** 60 := mod_cast word_lt a
  rw [fracOf, abs_of_nonneg (by positivity)]
  --> ⊢ (if W < 2 then 0 else (↑(wordA (a + 16) % 1152921504606846976) + if W < 3 then 0 else ↑(wordA (a + 32) % 1152921504606846976) / 1152921504606846976) / 1152921504606846976) ≤ 1
  split_ifs <;> linarith [h (a + 16), h (a + 32)]

theorem numOf_le (W a : ℕ) : |numOf W a| ≤ wordUp a := by
  rw [numOf, wordUp.plain, add_sub_right_comm, Nat.cast_succ]
  --> ⊢ |↑(wordA a % 1152921504606846976) - 576460752303423488 + fracOf W a| ≤ ↑(max (wordA a % 1152921504606846976) (1152921504606846976 - wordA a % 1152921504606846976) - 576460752303423488) + 1
  refine abs_add_of ?_ (fracOf_le W a)
  --> ⊢ |↑(wordA a % 1152921504606846976) - 576460752303423488| ≤ ↑(max (wordA a % 1152921504606846976) (1152921504606846976 - wordA a % 1152921504606846976) - 576460752303423488)
  simp only [abs_sub_le_iff, sub_le_iff_le_add]
  --> ⊢ ↑(wordA a % 1152921504606846976) ≤ … + 576460752303423488 ∧ 576460752303423488 ≤ ↑(max (wordA a % 1152921504606846976) (1152921504606846976 - wordA a % 1152921504606846976) - 576460752303423488) + ↑(wordA a % 1152921504606846976)
  norm_cast
  --> ⊢ wordA a % 1152921504606846976 ≤ … - 576460752303423488 + 576460752303423488 ∧ 576460752303423488 ≤ … - 576460752303423488 + wordA a % 1152921504606846976
  omega

theorem blockExp_le (u : ℕ) : blockExp u ≤ 84 := by rw [blockExp]; /-> ⊢ u / 64 % 8 * 12 ≤ 84 -/ omega

theorem blockUnit_eq (u : ℕ) : blockUnit u = 1 / (2 ** 58 * 2 ^ blockExp u) := by
  rw [blockUnit, unitOf_eq, pow_sub₀ _ two_ne_zero ((blockExp_le u).trans (by decide)), pow_mul _ 248 2]
  ring

theorem le_rootStep (z : ℕ) (h : 0 < a) : z ≤ rootStep z a ^ 2 := by
  have h1 := Nat.lt_mul_div_succ z h
  --> h1 : z < a * (z / a + 1)
  have h2 := Nat.mul_le_mul_left a (show a + (z / a + 1) ≤ 2 * rootStep z a by rw [rootStep]; /-> ⊢ a + (z / a + 1) ≤ 2 * ((a + z / a) / 2 + 1) -/ omega)
  --> h2 : a * (a + (z / a + 1)) ≤ a * (2 * rootStep z a)
  linarith [two_mul_le_add_sq a (rootStep z a)]

theorem le_slabUp (n : ℕ) : ∑ i ∈ range 16, wordUp (16 * n + i) ^ 2 ≤ slabUp n ^ 2 := by
  rw [slabUp, mul_pow]
  refine le_trans ?_ (Nat.mul_le_mul_left _ (le_rootStep _ (Nat.succ_pos _)))
  --> ⊢ … ≤ ((∑ i ∈ range 16, wordUp (16 * n + i)) / 67108864 + 1) ^ 2 * ∑ i ∈ range 16, (wordUp (16 * n + i) / ((∑ i ∈ range 16, wordUp (16 * n + i)) / 67108864 + 1) + 1) ^ 2
  rw [mul_sum]
  --> ⊢ … ≤ ∑ i ∈ range 16, … * …
  exact sum_le_sum fun i _ => (Nat.pow_le_pow_left (Nat.lt_mul_div_succ _ (Nat.succ_pos _)).le 2).trans_eq (mul_pow ..)

theorem symA_comm (x y m : ℕ) : symA x y m = symA y x m := by
  simp only [symA, blockOf.plain, wordAt, max_comm, min_comm]

theorem signOf_mul_sq (s : ℕ) (x : ℝ) : (signOf s * x) ^ 2 = x ^ 2 := by rw [mul_pow, sq, signOf_mul_self, one_mul]

theorem valA_eq (p q m : ℕ) : valA p q m = signOf (secOf p) * symA (posOf p) (posOf q) m := by
  simp only [valA, signOf, ite_mul, one_mul, neg_mul]

theorem valA_symm : layout.Symm valA := fun p q m => by
  --> ⊢ valA q p m = signOf (layout.secOf p + layout.secOf q) * valA p q m
  rw [valA_eq, valA_eq, symA_comm, ← mul_assoc, ← signOf_add]
  --> ⊢ signOf (secOf q) * symA (posOf p) (posOf q) m = signOf (layout.secOf p + layout.secOf q + secOf p) * symA (posOf p) (posOf q) m
  exact congrArg (· * _) (signOf_congr (by dsimp only; /-> ⊢ secOf q % 2 = (secOf p + secOf q + secOf p) % 2 -/ omega))

theorem numL_le_nDeg (s : ℕ) (hb : b < nSec) : numL s b ≤ nDeg := by rw [numL, nDeg]; /-> ⊢ min s b / 2 + 1 - (s + b) % 2 ≤ nSec / 2 + 1 -/ omega

variable [Fact Facts]

theorem layout_valid : layout.Valid := by
  constructor <;> simp -failIfUnchanged only [layout_valC, show layout.secN = secN from rfl] <;> asserted

theorem secOf_lt (hp : p < nMult) : secOf p < nSec := layout_valid.secOf_lt hp

theorem secAt_lt (hs : s < nSec) (hk : k < secN s) : secAt s + k < nMult := layout_valid.at_lt hs hk

theorem secOf_secAt (hs : s < nSec) (hk : k < secN s) : secOf (secAt s + k) = s := layout_valid.secOf_at hs hk

theorem two_le_nSec : 2 ≤ nSec := by asserted

theorem nSec_lt : nSec < 40 := by asserted

theorem nPos_le : nPos ≤ 2 ** 15 := Nat.mul_le_mul_left 4 (by asserted : nGrp ≤ 8192)

theorem nMult_le : nMult ≤ 2 ** 15 := by asserted

theorem groups : Intervals nSec grpAt secGrps grpSec := ⟨sum_range_succ _, rfl, nSec_lt.trans (by decide)⟩

theorem grpSec_eq : P < nGrp ∧ grpSec P = s ↔ s < nSec ∧ grpAt s ≤ P ∧ P < grpAt s + secGrps s := groups.find_iff P.zero_le

theorem posOf_spec : ∀ p < nMult, posOf p < nPos ∧ mulAt (posOf p) = p ∧ grpSec (posOf p / 4) = secOf p := by asserted

theorem mulAt_spec : ∀ x < nPos, nMult ≤ mulAt x ∨ posOf (mulAt x) = x := by asserted

theorem pad_spec : ∀ x < nPos, mulAt x < nMult ∨ ∀ y < nPos, ∀ m < blockDegs (blockOf (x / 4) (y / 4)), symA x y m = 0 := by asserted

theorem slabSymm_eq : ∀ P < nGrp, ∀ m < blockDegs (blockOf P P), slabSymm (slabOf (blockOf P P) m) = 1 := by asserted

theorem rank_spec : ∀ p < nMult, byRank (rankC p) = p ∧ rankC p < nPos := by asserted

theorem rank_succ : ∀ s < nSec, ∀ k < secN s - 1, rankC (secAt s + k) ≤ rankC (secAt s + (k + 1)) := by asserted

theorem posOf_lt (hp : p < nMult) : posOf p < nPos := (posOf_spec p hp).1

theorem grp_lt (hp : p < nMult) : posOf p / 4 < nGrp := Nat.div_lt_of_lt_mul (posOf_lt hp)

theorem mulAt_posOf (hp : p < nMult) : mulAt (posOf p) = p := (posOf_spec p hp).2.1

theorem grpSec_posOf (hp : p < nMult) : grpSec (posOf p / 4) = secOf p := (posOf_spec p hp).2.2

theorem posOf_mulAt (hx : x < nPos) (h : mulAt x < nMult) : posOf (mulAt x) = x :=
  (mulAt_spec x hx).resolve_left h.not_ge

theorem symA_pad (hx : x < nPos) (hy : y < nPos) (h : ¬mulAt y < nMult) : symA x y m = 0 := by
  rw [symA_comm]
  --> ⊢ symA y x m = 0
  exact (em _).elim ((pad_spec y hy).resolve_left h x hx m) fun h => if_neg h

theorem rank_lt (hp : p < nMult) : rankC p < nPos := (rank_spec p hp).2

theorem rank_inj (p) (hp : p < nMult) (q) (hq : q < nMult) (h : rankC p = rankC q) : p = q := by
  have e := rank_spec
  --> e : ∀ p < nMult, byRank (rankC p) = p ∧ rankC p < nPos
  rw [← (e p hp).1, h, (e q hq).1]

theorem rank_mono (hs : s < nSec) (h : k ≤ n) (hn : n < secN s) : rankC (secAt s + k) ≤ rankC (secAt s + n) := by
  induction n, h using Nat.le_induction with
  --> hn : k < secN s  ⊢ rankC (secAt s + k) ≤ rankC (secAt s + k)
  | base => exact le_rfl
  --> ih : n < secN s → rankC (secAt s + k) ≤ rankC (secAt s + n);  hn : n + 1 < secN s
  --> ⊢ rankC (secAt s + k) ≤ rankC (secAt s + (n + 1))
  | succ n _ ih => exact (ih (by omega)).trans (rank_succ s hs n (by omega))

/-- The positions of a sector are those of its multiplets, and padding. -/
theorem sum_posOf (hs : s < nSec) (f : ℕ → ℝ) (hf : ∀ x < nPos, ¬mulAt x < nMult → f x = 0) :
    ∑ q ∈ mults layout s, f (posOf q) = ∑ k ∈ range (secGrps s), ∑ i ∈ range 4, f (4 * (grpAt s + k) + i) := by
  have key {x} : x ∈ Ico (4 * grpAt s) (4 * (grpAt s + secGrps s)) ↔ x < nPos ∧ grpSec (x / 4) = s := by
    rw [mem_Ico, nPos, mul_comm 4 nGrp, ← Nat.div_lt_iff_lt_mul four_pos, grpSec_eq]
    --> ⊢ 4 * grpAt s ≤ x ∧ x < 4 * (grpAt s + secGrps s) ↔ s < nSec ∧ grpAt s ≤ x / 4 ∧ x / 4 < grpAt s + secGrps s
    omega
  rw [← sum_chunks_from]
  --> ⊢ ∑ q ∈ mults layout s, f (posOf q) = ∑ x ∈ Ico (4 * grpAt s) (4 * (grpAt s + secGrps s)), f x
  refine sum_of_injOn posOf (fun p hp q hq e => ?_) (fun p hp => ?_) (fun x hx h => ?_) fun _ _ => rfl
  --> p : ℕ;  hp : p ∈ ↑(mults layout s);  q : ℕ;  hq : q ∈ ↑(mults layout s);  e : posOf p = posOf q
  --> ⊢ p = q
  · rw [← mulAt_posOf (mem_mults.1 hp).1, e, mulAt_posOf (mem_mults.1 hq).1]
  --> p : ℕ;  hp : p ∈ ↑(mults layout s)  ⊢ posOf p ∈ ↑(Ico (4 * grpAt s) (4 * (grpAt s + secGrps s)))
  · obtain ⟨h, rfl⟩ := mem_mults.1 hp
    --> h : p < layout.nMult;  hs : layout.secOf p < nSec
    --> key : ∀ {x : ℕ}, x ∈ Ico (4 * grpAt (layout.secOf p)) (4 * (grpAt (layout.secOf p) + secGrps (layout.secOf p))) ↔ x < nPos ∧ grpSec (x / 4) = layout.secOf p
    --> hp : p ∈ ↑(mults layout (layout.secOf p))
    --> ⊢ posOf p ∈ ↑(Ico (4 * grpAt (layout.secOf p)) (4 * (grpAt (layout.secOf p) + secGrps (layout.secOf p))))
    exact key.2 ⟨posOf_lt h, grpSec_posOf h⟩
  --> x : ℕ;  hx : x ∈ Ico (4 * grpAt s) (4 * (grpAt s + secGrps s));  h : x ∉ posOf '' ↑(mults layout s)
  --> ⊢ f x = 0
  · obtain ⟨hx, e⟩ := key.1 hx
    --> hx : x < nPos;  e : grpSec (x / 4) = s
    refine hf x hx fun h1 => h ⟨_, mem_mults.2 ⟨h1, .trans ?_ (grpSec_posOf h1)⟩, posOf_mulAt hx h1⟩
    --> h1 : mulAt x < nMult  ⊢ s = grpSec (posOf (mulAt x) / 4)
    rw [posOf_mulAt hx h1, e]

/-- A slab has the elements of its block, or of the transpose. On the diagonal the two agree. -/
theorem slab_le (hP : P < nGrp) (hm : m < blockDegs (blockOf P Q)) :
    ∑ r ∈ range 4, ∑ i ∈ range 4, symA (4 * P + r) (4 * Q + i) m ^ 2
      ≤ (slabUp (slabOf (blockOf P Q) m) * blockUnit (blockOf P Q)) ^ 2 := by
  let f (o) := (wordUp (16 * slabOf (blockOf P Q) m + o) : ℝ) ^ 2 * blockUnit (blockOf P Q) ^ 2
  calc
    _ ≤ ∑ r ∈ range 4, ∑ i ∈ range 4, f (wordAt (4 * P + r) (4 * Q + i)) :=
      sum_le_sum fun r hr => sum_le_sum fun i hi => by
        --> r : ℕ;  hr : r ∈ range 4;  i : ℕ;  hi : i ∈ range 4
        --> ⊢ symA (4 * P + r) (4 * Q + i) m ^ 2 ≤ f (wordAt (4 * P + r) (4 * Q + i))
        grw [symA, (chunk_inv P hr).1, (chunk_inv Q hi).1, if_pos hm, mul_pow, ← sq_abs, numOf_le]
    _ = ∑ r ∈ range 4, ∑ i ∈ range 4, f (4 * r + i) := by
      obtain h | rfl | h := lt_trichotomy P Q
      --> h : P < Q
      rw [sum_comm]
      --> ⊢ ∑ y ∈ range 4, ∑ x ∈ range 4, f (wordAt (4 * P + x) (4 * Q + y)) = ∑ r ∈ range 4, ∑ i ∈ range 4, f (4 * r + i)
      all_goals refine sum_congr rfl fun r hr => sum_congr rfl fun i hi => ?_
      --> r : ℕ;  hr : r ∈ range 4;  i : ℕ;  hi : i ∈ range 4
      --> ⊢ f (wordAt (4 * P + i) (4 * Q + r)) = f (4 * r + i)
      all_goals rw [mem_range] at hr hi
      --> hr : r < 4;  hi : i < 4
      · exact congrArg f (by rw [wordAt]; /-> ⊢ max (4 * P + i) (4 * Q + r) % 4 * 4 + min (4 * P + i) (4 * Q + r) % 4 = 4 * r + i -/ omega)
      --> hm : m < blockDegs (blockOf P P);  hr : r < 4;  hi : i < 4
      --> ⊢ f (wordAt (4 * P + r) (4 * P + i)) = f (4 * r + i)
      · simp only [f, wordUp.plain, ← one_ne_zero.ite_eq_left_iff.1 (slabSymm_eq P hP m hm) r hr i hi,
          wordAt, Nat.add_max_add_left, Nat.add_min_add_left, Nat.mul_add_mod]
      --> h : Q < P;  hr : r < 4;  hi : i < 4  ⊢ f (wordAt (4 * P + r) (4 * Q + i)) = f (4 * r + i)
      · exact congrArg f (by rw [wordAt]; /-> ⊢ max (4 * P + r) (4 * Q + i) % 4 * 4 + min (4 * P + r) (4 * Q + i) % 4 = 4 * r + i -/ omega)
    _ ≤ _ := by
      simp only [← sum_chunks f]
      --> ⊢ ∑ x ∈ range (4 * 4), f x ≤ (↑(slabUp (slabOf (blockOf P Q) m)) * blockUnit (blockOf P Q)) ^ 2
      simp only [f, mul_pow, ← sum_mul]
      --> ⊢ (∑ i ∈ range (4 * 4), ↑(wordUp (16 * slabOf (blockOf P Q) m + i)) ^ 2) * blockUnit (blockOf P Q) ^ 2 ≤ ↑(slabUp (slabOf (blockOf P Q) m)) ^ 2 * blockUnit (blockOf P Q) ^ 2
      exact mul_le_mul_of_nonneg_right (mod_cast le_slabUp _) (sq_nonneg _)

end

end Kagome.Kernel

end

section -- Joined.Value.Kernel.Keys



/-! Upper bounds in natural numbers (Numerics/Keys.py). -/

namespace Kagome.Kernel

open Finset
open Numerics

plain_eq upMul entryUp

variable {a d e n t u w z : ℕ} {x y : ℝ}

/-! ### Keys -/

theorem upVal_pos (w : ℕ) : 0 < upVal w := mul_pos (by positivity) (unitOf_pos _)

theorem upVal_le (w : ℕ) : upVal w ≤ 127 * 2 ** 21 * unitOf (w / 64) := by
  rw [upVal, unitOf_add, ← mul_assoc]
  --> ⊢ ↑(64 + w % 64) * 2 ^ 21 * unitOf (w / 64) ≤ 127 * 2097152 * unitOf (w / 64)
  exact mul_le_mul_of_nonneg_right (by grw [show w % 64 ≤ 63 by omega]; norm_num) (unitOf_pos _).le

/-- 33728 is `ONE`. -/
theorem upVal_one : |(1 : ℝ)| ≤ upVal 33728 := by
  rw [upVal, unitOf_eq, show 33728 / 64 + 21 = 137 * 4 from rfl, pow_mul]
  norm_num

theorem upVal_add (w n : ℕ) : upVal (w + 64 * n) = 2 ^ n * upVal w := by
  rw [upVal, upVal, Nat.add_mul_mod_self_left, Nat.add_mul_div_left _ _ (by decide), add_right_comm, unitOf_add, mul_left_comm]

theorem le_realUp (h : realUp x < 0xffff) : x ≤ upVal (realUp x) := by
  have := (brackets_bisect (n := 0xffff) upVal (by decide) (1.0001 * |x|)).2
  --> this : 65535 ≤ bisect upVal 65535 (1.0001 * |x|) + 1 ∨ 1.0001 * |x| < upVal (bisect upVal 65535 (1.0001 * |x|) + 1)
  rw [realUp, show realDown = bisect upVal 0xffff from rfl] at h ⊢
  --> h : bisect upVal 65535 (1.0001 * |x|) + 1 < 65535
  --> ⊢ x ≤ upVal (bisect upVal 65535 (1.0001 * |x|) + 1)
  linarith [this.resolve_left h.not_ge, le_abs_self x, abs_nonneg x]

/-! ### Products -/

theorem upInv_le (w n : ℕ) : upInv (w - 64 * n) * upVal w ≤ 2 ** 84 * unitOf n := by
  obtain h | h := lt_or_ge w (64 * n)
  --> h : w < 64 * n
  · grw [Nat.sub_eq_zero_of_le h.le, upVal_le, unitOf_eq, unitOf_eq, ← show w / 64 + 1 ≤ n by omega, show upInv 0 = 2 ** 57 from rfl]
    exacts [le_of_sub_nonneg (by ring_nf; positivity), one_le_two]
  --> h : 64 * n ≤ w
  obtain ⟨w, rfl⟩ := Nat.exists_eq_add_of_le' h
  --> h : 64 * n ≤ w + 64 * n
  --> ⊢ ↑(upInv (w + 64 * n - 64 * n)) * upVal (w + 64 * n) ≤ 19342813113834066795298816 * unitOf n
  have h : upInv w * (64 + w % 64) * 2 ^ (w / 64) ≤ 2 ^ 63 := by
    obtain h | h := le_total (w / 64) 63
    --> h : w / 64 ≤ 63
    · grw [upInv, Nat.div_mul_le_self, natTwo, pow_sub_mul_pow 2 h]
    --> h : 63 ≤ w / 64
    · rw [upInv, natTwo, Nat.sub_eq_zero_of_le h, Nat.div_eq_of_lt] <;> omega
  replace h := (Nat.cast_le (α := ℝ)).2 (Nat.mul_le_mul_left (2 ^ n) h)
  --> h : ↑(2 ^ n * (upInv w * (64 + w % 64) * 2 ^ (w / 64))) ≤ ↑(2 ^ n * 2 ^ 63)
  rw [Nat.add_sub_cancel, upVal_add, upVal, unitOf_add, unitOf_eq, unitOf_eq]
  push_cast at h ⊢
  --> h : 2 ^ n * (↑(upInv w) * (64 + ↑(w % 64)) * 2 ^ (w / 64)) ≤ 2 ^ n * 9223372036854775808  ⊢ (long)
  linarith only [h]

theorem le_div_upInv (e : (if upInv (w - 64 * n) = 0 then 2 ** 28 else min (a / upInv (w - 64 * n) + 1) (2 ** 28)) = t)
    (h : t < 2 ** 28) : a * upVal w ≤ t * (2 ** 84 * unitOf n) := by
  grw [← upInv_le w n, ← mul_assoc, mul_comm (t : ℝ)]
  --> ⊢ ↑a * upVal w ≤ ↑(upInv (w - 64 * n)) * ↑t * upVal w
  generalize upInv _ = k at e ⊢
  --> k : ℕ;  e : (if k = 0 then 268435456 else min (a / k + 1) 268435456) = t
  --> ⊢ ↑a * upVal w ≤ ↑k * ↑t * upVal w
  obtain ⟨hk, rfl⟩ : 0 < k ∧ t = a / k + 1 := by split_ifs at e <;> omega
  --> ⊢ ↑a * upVal w ≤ ↑k * ↑(a / k + 1) * upVal w
  exact mul_le_mul_of_nonneg_right (mod_cast (Nat.lt_mul_div_succ a hk).le) (upVal_pos w).le

theorem le_upMul (e : upMul a w d = t) (h : t < 2 ** 28) : upVal w * a ≤ 2 ** 58 * t * unitOf d := by
  have := le_div_upInv (upMul.plain .. ▸ e) h
  --> this : ↑(if a < 4294967296 then a * 4294967296 else a) * upVal (w + if a < 4294967296 then 0 else 2048) ≤ ↑t * (19342813113834066795298816 * unitOf (d + 6))
  split_ifs at this <;> push_cast [unitOf_add, upVal_add w 32, add_zero] at this <;> linarith only [this]

/-- `t` bounds `|x|`, with the exponent `e`, unless it has overflowed. -/
def Up (e t : ℕ) (x : ℝ) : Prop := t < 2 ** 28 → |x| ≤ t * unitOf e

theorem up_upMul (hx : |x| ≤ upVal w) (hy : |y| ≤ a) : Up e (upMul a w (e + blockExp u)) (x * (y * blockUnit u)) := fun h => by
  --> ⊢ |x * (y * blockUnit u)| ≤ ↑(upMul a w (e + blockExp u)) * unitOf e
  rw [← mul_assoc, blockUnit_eq, mul_one_div]
  --> ⊢ |x * y / (288230376151711744 * 2 ^ blockExp u)| ≤ ↑(upMul a w (e + blockExp u)) * unitOf e
  refine (abs_div_of ((abs_mul_of hx hy).trans (le_upMul rfl h)) (by positivity)).trans_eq ?_
  --> ⊢ 288230376151711744 * ↑(upMul a w (e + blockExp u)) * unitOf (e + blockExp u) / … = …
  rw [unitOf_add, div_eq_iff (by positivity)]
  --> ⊢ … * (2 ^ blockExp u * unitOf e) = … * (288230376151711744 * 2 ^ blockExp u)
  ring

theorem up_entryUp (hx : |x| ≤ upVal w) (p q m : ℕ) :
    Up e (entryUp (blockOf (p / 4) (q / 4)) (wordAt p q) m w e) (x * symA p q m) := by
  rw [entryUp.plain, symA]
  --> ⊢ Up e (if m < blockDegs (blockOf (p / 4) (q / 4)) then upMul (wordUp (16 * slabOf (blockOf (p / 4) (q / 4)) m + wordAt p q)) w (e + blockExp (blockOf (p / 4) (q / 4))) else 0) (x * if m < blockDegs (blockOf (p / 4) (q / 4)) then numOf (blockWords (blockOf (p / 4) (q / 4))) (16 * slabOf (blockOf (p / 4) (q / 4)) m + wordAt p q) * blockUnit (blockOf (p / 4) (q / 4)) else 0)
  split_ifs
  --> h✝ : m < blockDegs (blockOf (p / 4) (q / 4))
  --> ⊢ Up e (upMul … w …) (x * (… * blockUnit (blockOf (p / 4) (q / 4))))
  exacts [up_upMul hx (numOf_le ..), by simp [Up]]

theorem Up.sum {I : Finset ℕ} {t : ℕ → ℕ} {x : ℕ → ℝ} (h : ∀ i ∈ I, Up e (t i) (x i)) :
    Up e (∑ i ∈ I, t i) (∑ i ∈ I, |x i|) := fun ht => by
  --> ⊢ |∑ i ∈ I, |x i|| ≤ ↑(∑ i ∈ I, t i) * unitOf e
  rw [abs_of_nonneg (by positivity), Nat.cast_sum, sum_mul]
  --> ⊢ ∑ i ∈ I, |x i| ≤ ∑ i ∈ I, ↑(t i) * unitOf e
  exact sum_le_sum fun i hi => h i hi ((single_le_sum_of_canonicallyOrdered hi).trans_lt ht)

theorem le_posKey [Fact Facts] : ∀ y < nPos, |posC y| ≤ upVal (posKey y) := by asserted

/-! ### Sums of squares -/

/-- `z` bounds the square `x`, with the exponent `e`, unless it has overflowed. -/
def SqUp (e z : ℕ) (x : ℝ) : Prop := z < 2 ** 57 → x ≤ z * unitOf e ^ 2

theorem Up.sq (H : Up e t x) : SqUp e (upSq t) (x ^ 2) := by
  refine iteInduction (motive := (SqUp e · _)) (fun h _ => ?_) fun _ h => h.false.elim
  --> h : t < 268435456;  x✝ : t * t < 144115188075855872  ⊢ x ^ 2 ≤ ↑(t * t) * unitOf e ^ 2
  grw [← sq_abs, H h, mul_pow, _root_.sq, Nat.cast_mul]

namespace SqUp

theorem zero (h : x = 0) : SqUp e 0 x := by simp [SqUp, h]

theorem mono (H : SqUp e z y) (h : x ≤ y) : SqUp e z x := fun hz => h.trans (H hz)

theorem sum {I : Finset ℕ} {z : ℕ → ℕ} {x : ℕ → ℝ} (h : ∀ i ∈ I, SqUp e (z i) (x i)) :
    SqUp e (∑ i ∈ I, z i) (∑ i ∈ I, x i) := fun hz => by
  --> ⊢ ∑ i ∈ I, x i ≤ ↑(∑ i ∈ I, z i) * unitOf e ^ 2
  rw [Nat.cast_sum, sum_mul]
  --> ⊢ ∑ i ∈ I, x i ≤ ∑ i ∈ I, ↑(z i) * unitOf e ^ 2
  exact sum_le_sum fun i hi => h i hi ((single_le_sum_of_canonicallyOrdered hi).trans_lt hz)

theorem min (H : SqUp e z x) : SqUp e (min z (2 ** 57)) x := min_rec' (SqUp e · x) H (·.false.elim)

end SqUp

/-- The key `w` bounds `x`, unless it has overflowed. -/
def KeyUp (w : ℕ) (x : ℝ) : Prop := w < 0xffff → x ≤ upVal w

theorem SqUp.key (H : SqUp e z x) : KeyUp (findKey z e) √x := by
  have h (hz : z < 2 ** 57) : √x ≤ √z * unitOf e := by
    grw [H hz, Real.sqrt_mul z.cast_nonneg, Real.sqrt_sq (unitOf_pos e).le]
  rw [findKey]
  --> ⊢ KeyUp (if z = 0 then 0 else if z < 144115188075855872 then realUp (√↑z * unitOf e) else 65535) √x
  split_ifs with h1 h2 <;> intro hw
  --> h1 : z = 0;  hw : 0 < 65535  ⊢ √x ≤ upVal 0
  exacts [(h (by omega)).trans (by simp [h1, (upVal_pos 0).le]), (h h2).trans (le_realUp hw), hw.false.elim]

/-- The recursion of `leftFind` and `tileFind`. -/
theorem keyUp_find {f : ℕ → ℕ → ℕ} {z : ℕ → ℕ}
    (hf : ∀ n e, f n e = if n = 0 ∨ findExp (z e) e = e then findKey (z e) e else f (n - 1) (findExp (z e) e))
    (hz : ∀ e, SqUp e (z e) x) : KeyUp (f n e) √x := by
  induction n using Nat.strong_induction_on generalizing e with | _ n ih
  --> ih : ∀ m < n, ∀ {e : ℕ}, KeyUp (f m e) √x
  rw [hf]
  --> ⊢ KeyUp (if n = 0 ∨ findExp (z e) e = e then findKey (z e) e else f (n - 1) (findExp (z e) e)) √x
  split_ifs
  --> h✝ : n = 0 ∨ findExp (z e) e = e  ⊢ KeyUp (findKey (z e) e) √x
  exacts [(hz e).key, ih _ (by omega)]

end Kagome.Kernel

end

section -- Symmetry.Blocks


/-! Block diagonal matrices, and the norms of the blocks of `Δ`. -/

namespace Kagome

noncomputable section

open Matrix Finset

variable {I J K : Type} [Fintype I] [DecidableEq I] [Fintype J] [DecidableEq J] [Fintype K]

/-- Orthogonal projections that add up to the identity. -/
structure Resol (P : K → Matrix I I ℝ) : Prop where
  symm : ∀ k, (P k)ᵀ = P k
  idem : ∀ k, P k * P k = P k
  total : ∑ k, P k = 1

/-- `X` is block diagonal. -/
def Inter (Q : K → Matrix I I ℝ) (X : Matrix I J ℝ) (P : K → Matrix J J ℝ) : Prop :=
  ∀ k, Q k * X = X * P k

variable {Q : K → Matrix I I ℝ} {P : K → Matrix J J ℝ} {X : Matrix I J ℝ}

theorem Resol.sum_nsq (h : Resol P) (x : J → ℝ) : ∑ k, nsq (P k *ᵥ x) = nsq x := by
  rw [← quad_sum_gram]
  --> ⊢ x ⬝ᵥ (∑ a, (P a)ᵀ * P a) *ᵥ x = nsq x
  simp only [h.symm, h.idem, h.total, one_mulVec, nsq]

theorem Resol.hsq_eq (h : Resol Q) (k : K) (X : Matrix I J ℝ) :
    hsq (Q k * X) = (Q k * (X * Xᵀ)).trace := by
  rw [hsq_trace, transpose_mul, h.symm, Matrix.mul_assoc, ← Matrix.mul_assoc (Q k), h.idem,
    trace_mul_comm, Matrix.mul_assoc]

theorem Resol.sum_hsq (h : Resol Q) (X : Matrix I J ℝ) : ∑ k, hsq (Q k * X) = hsq X := by
  simp only [h.hsq_eq]
  --> ⊢ ∑ x, (Q x * (X * Xᵀ)).trace = hsq X
  rw [← trace_sum, ← sum_mul, h.total, one_mul, hsq_trace, trace_mul_comm]

theorem Resol.trace_transpose (h : Resol Q) (k : K) (Z : Matrix I I ℝ) :
    (Q k * Zᵀ).trace = (Q k * Z).trace := by
  rw [← trace_transpose_mul, h.symm, transpose_transpose]

/-- The operator norm is at most the largest Hilbert–Schmidt norm of a block. -/
theorem Inter.op_le (h : Inter Q X P) (hQ : Resol Q) (hP : Resol P) {y : ℝ} (hy : ∀ k, hsq (Q k * X) ≤ y)
    (x : J → ℝ) : nsq (X *ᵥ x) ≤ y * nsq x := by
  rw [← hQ.sum_nsq, ← hP.sum_nsq, mul_sum]
  --> ⊢ ∑ k, nsq (Q k *ᵥ X *ᵥ x) ≤ ∑ i, y * nsq (P i *ᵥ x)
  refine sum_le_sum fun k _ => ?_
  --> k : K;  x✝ : k ∈ univ  ⊢ nsq (Q k *ᵥ X *ᵥ x) ≤ y * nsq (P k *ᵥ x)
  have e : Q k *ᵥ X *ᵥ x = (Q k * X) *ᵥ P k *ᵥ x := by
    rw [mulVec_mulVec, mulVec_mulVec, h, Matrix.mul_assoc, hP.idem]
  rw [e]
  --> ⊢ nsq ((Q k * X) *ᵥ P k *ᵥ x) ≤ y * nsq (P k *ᵥ x)
  exact (nsq_mulVec_le _ _).trans (mul_le_mul_of_nonneg_right (hy k) (nsq_nonneg _))

theorem Inter.trace_comm (h : Inter Q X P) (k : K) (Z : Matrix J I ℝ) :
    (P k * (Z * X)).trace = (Q k * (X * Z)).trace := by
  rw [← Matrix.mul_assoc (Q k), h, ← Matrix.mul_assoc, trace_mul_cycle]

/-- The norm of a block of `Δ`, from that of `M` and the errors. -/
theorem hsq_rest {M : Matrix J J ℝ} {R : Matrix I J ℝ} {C : Matrix I I ℝ} (hP : Resol P)
    (hR : Inter Q R P) (hC : Inter Q C Q) (sM : Mᵀ = M) (sC : Cᵀ = C) (k : K) :
    hsq (P k * (M - Rᵀ * C * R)) = hsq (P k * M) + (Q k * (C * (R * Rᵀ - 1) * C * (R * Rᵀ - 1)
      - (2 : ℝ) • (C * (R * M - C * R) * Rᵀ) - C * C)).trace := by
  have h1 := hR.trace_comm k (M * Rᵀ * C)
  --> h1 : (P k * (M * Rᵀ * C * R)).trace = (Q k * (R * (M * Rᵀ * C))).trace
  have h2 := hC.trace_comm k (R * M * Rᵀ)
  --> h2 : (Q k * (R * M * Rᵀ * C)).trace = (Q k * (C * (R * M * Rᵀ))).trace
  have h3 := hP.trace_transpose k (M * Rᵀ * C * R)
  --> h3 : (P k * (M * Rᵀ * C * R)ᵀ).trace = (P k * (M * Rᵀ * C * R)).trace
  have h4 := hR.trace_comm k (Rᵀ * C * R * Rᵀ * C)
  --> h4 : (P k * (Rᵀ * C * R * Rᵀ * C * R)).trace = (Q k * (R * (Rᵀ * C * R * Rᵀ * C))).trace
  have h5 := hC.trace_comm k (R * Rᵀ * C * R * Rᵀ)
  --> h5 : (Q k * (R * Rᵀ * C * R * Rᵀ * C)).trace = (Q k * (C * (R * Rᵀ * C * R * Rᵀ))).trace
  have h6 := hC.trace_comm k (C * R * Rᵀ)
  --> h6 : (Q k * (C * R * Rᵀ * C)).trace = (Q k * (C * (C * R * Rᵀ))).trace
  rw [hP.hsq_eq, hP.hsq_eq]
  --> ⊢ (P k * ((M - Rᵀ * C * R) * (M - Rᵀ * C * R)ᵀ)).trace = (P k * (M * Mᵀ)).trace + …
  simp only [transpose_sub, transpose_mul, transpose_transpose, sM, sC, Matrix.mul_sub,
    Matrix.sub_mul, Matrix.mul_assoc, Matrix.mul_one, Matrix.mul_smul, trace_sub, trace_smul,
    smul_eq_mul] at h1 h2 h3 h4 h5 h6 ⊢
  --> h1 : (P k * (M * (Rᵀ * (C * R)))).trace = (Q k * (R * (M * (Rᵀ * C)))).trace
  --> h2 : (Q k * (R * (M * (Rᵀ * C)))).trace = (Q k * (C * (R * (M * Rᵀ)))).trace
  --> h3 : (P k * (Rᵀ * (C * (R * M)))).trace = (P k * (M * (Rᵀ * (C * R)))).trace
  --> h4 : (P k * (Rᵀ * (C * (R * (Rᵀ * (C * R)))))).trace = (Q k * (R * (Rᵀ * (C * (R * (Rᵀ * C)))))).trace
  --> h5 : (Q k * (R * (Rᵀ * (C * (R * (Rᵀ * C)))))).trace = (Q k * (C * (R * (Rᵀ * (C * (R * Rᵀ)))))).trace
  --> h6 : (Q k * (C * (R * (Rᵀ * C)))).trace = (Q k * (C * (C * (R * Rᵀ)))).trace  ⊢ (long)
  linarith

end

end Kagome

end

section -- Symmetry.Orthogonality


/-! The 3j tensors are orthogonal. By counting dimensions, they are also complete. -/

namespace Kagome

open Matrix Finset

variable {t six : ℕ → ℕ → ℕ → ℕ → ℕ → ℕ → ℝ} {wr : ℕ → ℕ → ℕ → ℝ} {J : ℕ}

/-- The vertex is symmetric, since its degrees have an even sum. -/
theorem symm3_wten (ht : ThreeJ t six) (hw : Reduced wr) (N : ℕ) : Symm3 (wten t wr N) := by
  have h (a b c : Leg N) : wten t wr N a b c = wten t wr N a c b := by
    rw [wten, wten, hw.symm.swap23 a.1 c.1, ht.swap a.1 b.1 c.1]
    --> ⊢ wr ↑a.fst ↑b.fst ↑c.fst * t ↑a.fst ↑b.fst ↑c.fst ↑a.snd ↑b.snd ↑c.snd = wr ↑a.fst ↑b.fst ↑c.fst * ((-1) ^ (↑a.fst + ↑b.fst + ↑c.fst) * t ↑a.fst ↑b.fst ↑c.fst ↑a.snd ↑b.snd ↑c.snd)
    by_cases h : (a.1.val + b.1 + c.1) % 2 = 0
    --> h : (↑a.fst + ↑b.fst + ↑c.fst) % 2 = 0
    · rw [(Nat.even_iff.2 h).neg_one_pow, one_mul]
    --> h : ¬(↑a.fst + ↑b.fst + ↑c.fst) % 2 = 0
    · rw [hw.zero _ _ _ fun h' => h h'.2, zero_mul, zero_mul]
  refine ⟨fun a b c => ?_, h⟩
  --> a b c : Leg N  ⊢ wten t wr N a b c = wten t wr N b a c
  rw [h b, wten, wten, ht.cyc, hw.symm.swap12, hw.symm.swap23]

/-- Orthogonality in the first leg. -/
theorem orth_first (ht : ThreeJ t six) (b c : ℕ) {a a' x x' : ℕ} (hx : x < 2 * a + 1) (hx' : x' < 2 * a' + 1) :
    ∑ y ∈ range (2 * b + 1), ∑ z ∈ range (2 * c + 1), t a b c x y z * t a' b c x' y z
      = if a = a' ∧ x = x' ∧ Tri a b c then 1 / (2 * (a : ℝ) + 1) else 0 := by
  simp only [ht.cyc _ b c, ht.orth b c a a' x x' hx hx']
  --> ⊢ (if a = a' ∧ x = x' ∧ Tri b c a then 1 / (2 * ↑a + 1) else 0) = …
  exact if_congr (by omega) rfl rfl

/-- Schur's lemma: two vertices that share two legs, with weights for their degrees, make a diagonal matrix. -/
theorem gram_vertex (ht : ThreeJ t six) (hw : ∀ a b c, ¬Tri a b c → wr a b c = 0) (N M : ℕ) (f : ℕ → ℕ → ℝ)
    (a a' : Leg J) : ∑ b : Leg N, ∑ c : Leg M, f b.1 c.1
        * (wr a.1 b.1 c.1 * t a.1 b.1 c.1 a.2 b.2 c.2 * (wr a'.1 b.1 c.1 * t a'.1 b.1 c.1 a'.2 b.2 c.2))
      = if a = a' then (∑ b ∈ range N, ∑ c ∈ range M, f b c * wr a.1 b c ^ 2) / (2 * a.1 + 1 : ℕ) else 0 := by
  simp only [Fintype.sum_sigma, sum_range, sum_div, ite_sum_zero]
  --> ⊢ ∑ x, ∑ x_1, ∑ x_2, ∑ x_3, f ↑x ↑x_2 * (wr ↑a.fst ↑x ↑x_2 * t ↑a.fst ↑x ↑x_2 ↑a.snd ↑x_1 ↑x_3 * (wr ↑a'.fst ↑x ↑x_2 * t ↑a'.fst ↑x ↑x_2 ↑a'.snd ↑x_1 ↑x_3)) = ∑ x, ∑ x_1, if a = a' then f ↑x ↑x_1 * wr ↑a.fst ↑x ↑x_1 ^ 2 / ↑(2 * ↑a.fst + 1) else 0
  refine sum_congr rfl fun b _ => sum_comm.trans (sum_congr rfl fun c _ => ?_)
  --> b : Fin N;  x✝¹ : b ∈ univ;  c : Fin M;  x✝ : c ∈ univ
  --> ⊢ ∑ x, ∑ x_1, f ↑b ↑c * (wr ↑a.fst ↑b ↑c * t ↑a.fst ↑b ↑c ↑a.snd ↑x ↑x_1 * (wr ↑a'.fst ↑b ↑c * t ↑a'.fst ↑b ↑c ↑a'.snd ↑x ↑x_1)) = if a = a' then f ↑b ↑c * wr ↑a.fst ↑b ↑c ^ 2 / ↑(2 * ↑a.fst + 1) else 0
  have e := orth_first ht b c a.2.2 a'.2.2
  --> e : ∑ y ∈ range (2 * ↑b + 1), ∑ z ∈ range (2 * ↑c + 1), t (↑a.fst) (↑b) (↑c) (↑a.snd) y z * t (↑a'.fst) (↑b) (↑c) (↑a'.snd) y z = if ↑a.fst = ↑a'.fst ∧ ↑a.snd = ↑a'.snd ∧ Tri ↑a.fst ↑b ↑c then 1 / (2 * ↑↑a.fst + 1) else 0
  simp only [sum_range, ← and_assoc (b := _ = _), ← Leg.ext_iff] at e
  --> e : ∑ i, ∑ i_1, t ↑a.fst ↑b ↑c ↑a.snd ↑i ↑i_1 * t ↑a'.fst ↑b ↑c ↑a'.snd ↑i ↑i_1 = if a = a' ∧ Tri ↑a.fst ↑b ↑c then 1 / (2 * ↑↑a.fst + 1) else 0
  simp only [mul_mul_mul_comm _ (t ..) (wr ..), ← mul_sum, e, ite_and (a = a')]
  --> ⊢ f ↑b ↑c * (wr ↑a.fst ↑b ↑c * wr ↑a'.fst ↑b ↑c * if a = a' then if Tri ↑a.fst ↑b ↑c then 1 / (2 * ↑↑a.fst + 1) else 0 else 0) = …
  split_ifs with h1 h2
  --> h1 : a = a';  h2 : Tri ↑a.fst ↑b ↑c
  --> ⊢ f ↑b ↑c * (wr ↑a.fst ↑b ↑c * wr ↑a'.fst ↑b ↑c * (1 / (2 * ↑↑a.fst + 1))) = …
  · rw [← h1]; push_cast; /-> ⊢ f ↑b ↑c * (wr ↑a.fst ↑b ↑c * wr ↑a.fst ↑b ↑c * (1 / (2 * ↑↑a.fst + 1))) = f ↑b ↑c * wr ↑a.fst ↑b ↑c ^ 2 / (2 * ↑↑a.fst + 1) -/ ring
  --> h1 : a = a';  h2 : ¬Tri ↑a.fst ↑b ↑c
  --> ⊢ f ↑b ↑c * (wr ↑a.fst ↑b ↑c * wr ↑a'.fst ↑b ↑c * 0) = f ↑b ↑c * wr ↑a.fst ↑b ↑c ^ 2 / ↑(2 * ↑a.fst + 1)
  · rw [hw _ _ _ h2]; /-> ⊢ f ↑b ↑c * (0 * wr ↑a'.fst ↑b ↑c * 0) = f ↑b ↑c * 0 ^ 2 / ↑(2 * ↑a.fst + 1) -/ ring
  --> h1 : ¬a = a'  ⊢ f ↑b ↑c * (wr ↑a.fst ↑b ↑c * wr ↑a'.fst ↑b ↑c * 0) = 0
  · ring

/-- The dimensions in the Clebsch–Gordan series add up. -/
theorem card_tri {a b : ℕ} (hJ : a + b < J) :
    Fintype.card {c : Leg J // Tri a b c.1} = (2 * a + 1) * (2 * b + 1) := by
  have h2 : {c ∈ range J | Tri a b c} = Ico (a - b + (b - a)) (a + b + 1) := by
    ext c
    --> c : ℕ  ⊢ c ∈ {c ∈ range J | Tri a b c} ↔ c ∈ Ico (a - b + (b - a)) (a + b + 1)
    simp only [mem_filter, mem_range, mem_Ico, Tri]
    --> ⊢ c < J ∧ a ≤ b + c ∧ b ≤ c + a ∧ c ≤ a + b ↔ a - b + (b - a) ≤ c ∧ c < a + b + 1
    omega
  have h3 := sum_range_add_sum_Ico (fun c => 2 * c + 1) (show a - b + (b - a) ≤ a + b + 1 by omega)
  --> h3 : ∑ k ∈ range (a - b + (b - a)), (2 * k + 1) + ∑ k ∈ Ico (a - b + (b - a)) (a + b + 1), (2 * k + 1) = ∑ k ∈ range (a + b + 1), (2 * k + 1)
  have h4 : Fintype.card {c : Leg J // Tri a b c.1} = ∑ c ∈ range J with Tri a b c, (2 * c + 1) := by
    rw [Fintype.card_subtype, card_filter, Fintype.sum_sigma, sum_filter, sum_range]
    --> ⊢ (∑ x, ∑ y, if Tri a b ↑⟨x, y⟩.fst then 1 else 0) = ∑ i, if Tri a b ↑i then 2 * ↑i + 1 else 0
    refine sum_congr rfl fun c _ => ?_
    --> c : Fin J;  x✝ : c ∈ univ
    --> ⊢ (∑ y, if Tri a b ↑⟨c, y⟩.fst then 1 else 0) = if Tri a b ↑c then 2 * ↑c + 1 else 0
    dsimp only
    --> ⊢ (∑ y, if Tri a b ↑c then 1 else 0) = if Tri a b ↑c then 2 * ↑c + 1 else 0
    split_ifs <;> simp
  rw [sum_odd, sum_odd, ← h2, ← h4] at h3
  --> h3 : (a - b + (b - a)) ^ 2 + Fintype.card { c // Tri a b ↑c.fst } = (a + b + 1) ^ 2
  generalize Fintype.card {c : Leg J // Tri a b c.1} = k at h3 ⊢
  --> k : ℕ;  h3 : (a - b + (b - a)) ^ 2 + k = (a + b + 1) ^ 2  ⊢ k = (2 * a + 1) * (2 * b + 1)
  rcases le_total a b with h | h <;> obtain ⟨d, rfl⟩ := Nat.exists_eq_add_of_le h <;>
    rw [Nat.sub_eq_zero_of_le h, Nat.add_sub_cancel_left] at h3 <;> exact Nat.add_left_cancel (h3.trans (by ring))

/-- So the 3j tensors form a square matrix, whose left inverse is also a right inverse. -/
theorem t_complete (ht : ThreeJ t six) {a b : ℕ} (hJ : a + b < J)
    (p q : Fin (2 * a + 1) × Fin (2 * b + 1)) :
    ∑ c : Leg J, t a b c.1 p.1 p.2 c.2 * ((2 * (c.1 : ℝ) + 1) * t a b c.1 q.1 q.2 c.2)
      = if p = q then 1 else 0 := by
  let A : Matrix {c : Leg J // Tri a b c.1} (Fin (2 * a + 1) × Fin (2 * b + 1)) ℝ :=
    of fun c p => (2 * (c.1.1 : ℝ) + 1) * t a b c.1.1 p.1 p.2 c.1.2
  let B : Matrix (Fin (2 * a + 1) × Fin (2 * b + 1)) {c : Leg J // Tri a b c.1} ℝ :=
    of fun p c => t a b c.1.1 p.1 p.2 c.1.2
  have h : A * B = 1 := by
    ext ⟨⟨c, z⟩, hc⟩ ⟨⟨c', z'⟩, hc'⟩
    --> c : Fin J;  z : Fin (2 * ↑c + 1);  hc : Tri a b ↑⟨c, z⟩.fst;  c' : Fin J;  z' : Fin (2 * ↑c' + 1)
    --> hc' : Tri a b ↑⟨c', z'⟩.fst  ⊢ (A * B) ⟨⟨c, z⟩, hc⟩ ⟨⟨c', z'⟩, hc'⟩ = 1 ⟨⟨c, z⟩, hc⟩ ⟨⟨c', z'⟩, hc'⟩
    have h := ht.orth a b c c' z z' z.2 z'.2
    --> h : ∑ x ∈ range (2 * a + 1), ∑ y ∈ range (2 * b + 1), t a b (↑c) x y ↑z * t a b (↑c') x y ↑z' = if ↑c = ↑c' ∧ ↑z = ↑z' ∧ Tri a b ↑c then 1 / (2 * ↑↑c + 1) else 0
    simp only [sum_range] at h
    --> h : ∑ i, ∑ i_1, t a b ↑c ↑i ↑i_1 ↑z * t a b ↑c' ↑i ↑i_1 ↑z' = …
    simp only [A, B, Matrix.mul_apply, of_apply, Fintype.sum_prod_type, mul_assoc, ← mul_sum, h,
      Matrix.one_apply, Fin.val_inj, Subtype.mk.injEq, Sigma.mk.injEq, eq_true (p := Tri a b c) hc]
    --> ⊢ ((2 * ↑↑c + 1) * if c = c' ∧ ↑z = ↑z' ∧ True then 1 / (2 * ↑↑c + 1) else 0) = if ⟨⟨c, z⟩, hc⟩ = ⟨⟨c', z'⟩, hc'⟩ then 1 else 0
    by_cases e : c = c'
    --> e : c = c'
    · subst e
      --> z' : Fin (2 * ↑c + 1);  hc' : Tri a b ↑⟨c, z'⟩.fst
      --> h : ∑ i, ∑ i_1, t a b ↑c ↑i ↑i_1 ↑z * t a b ↑c ↑i ↑i_1 ↑z' = if ↑c = ↑c ∧ ↑z = ↑z' ∧ Tri a b ↑c then 1 / (2 * ↑↑c + 1) else 0
      --> ⊢ ((2 * ↑↑c + 1) * if c = c ∧ ↑z = ↑z' ∧ True then 1 / (2 * ↑↑c + 1) else 0) = if ⟨⟨c, z⟩, hc⟩ = ⟨⟨c, z'⟩, hc'⟩ then 1 else 0
      simp [Fin.val_inj, mul_inv_cancel₀ (show 2 * (c : ℝ) + 1 ≠ 0 by positivity)]
    --> e : ¬c = c'
    · simp [e]
  replace h : B * A = 1 := (Matrix.mul_eq_one_comm_of_equiv
    (Fintype.equivOfCardEq (by rw [card_tri hJ]; simp))).1 h
  refine Eq.trans (Fintype.sum_of_injective _ Subtype.val_injective _ _ (fun c hc => ?_)
    fun _ => by rfl).symm (congrFun₂ h p q)
  --> c : Leg J;  hc : c ∉ Set.range Subtype.val
  --> ⊢ t a b ↑c.fst ↑p.1 ↑p.2 ↑c.snd * ((2 * ↑↑c.fst + 1) * t a b ↑c.fst ↑q.1 ↑q.2 ↑c.snd) = 0
  rw [ht.zero _ _ _ _ _ _ fun h => hc ⟨⟨c, h⟩, rfl⟩, zero_mul]

/-- Parseval's identity for the product of two spins. -/
theorem t_parseval (ht : ThreeJ t six) {a b : ℕ} (hJ : a + b < J)
    (X : Fin (2 * a + 1) × Fin (2 * b + 1) → ℝ) :
    ∑ c : Leg J, (2 * (c.1 : ℝ) + 1) * (∑ p, X p * t a b c.1 p.1 p.2 c.2) ^ 2 = ∑ p, X p ^ 2 := by
  trans ∑ p, ∑ q, X p * X q * if p = q then 1 else 0
  --> ⊢ … = ∑ p, ∑ q, X p * X q * if p = q then 1 else 0
  · simp only [← t_complete ht hJ, sq, sum_mul_sum]
    --> ⊢ ∑ x, (2 * ↑↑x.fst + 1) * ∑ i, ∑ j, X i * t a b ↑x.fst ↑i.1 ↑i.2 ↑x.snd * (X j * t a b ↑x.fst ↑j.1 ↑j.2 ↑x.snd) = ∑ x, ∑ x_1, X x * X x_1 * ∑ c, t a b ↑c.fst ↑x.1 ↑x.2 ↑c.snd * ((2 * ↑↑c.fst + 1) * t a b ↑c.fst ↑x_1.1 ↑x_1.2 ↑c.snd)
    simp only [mul_sum]
    --> ⊢ ∑ x, ∑ x_1, ∑ i, (2 * ↑↑x.fst + 1) * (X x_1 * t a b ↑x.fst ↑x_1.1 ↑x_1.2 ↑x.snd * (X i * t a b ↑x.fst ↑i.1 ↑i.2 ↑x.snd)) = ∑ x, ∑ x_1, ∑ i, X x * X x_1 * (t a b ↑i.fst ↑x.1 ↑x.2 ↑i.snd * ((2 * ↑↑i.fst + 1) * t a b ↑i.fst ↑x_1.1 ↑x_1.2 ↑i.snd))
    rw [← sum_comm_cycle]
    --> ⊢ ∑ x, ∑ y, ∑ z, (2 * ↑↑z.fst + 1) * (X x * t a b ↑z.fst ↑x.1 ↑x.2 ↑z.snd * (X y * t a b ↑z.fst ↑y.1 ↑y.2 ↑z.snd)) = …
    congr! 3; /-> x✝² : Fin (2 * a + 1) × Fin (2 * b + 1);  a✝² : x✝² ∈ univ;  x✝¹ : Fin (2 * a + 1) × Fin (2 * b + 1);  a✝¹ : x✝¹ ∈ univ;  x✝ : Leg J;  a✝ : x✝ ∈ univ  ⊢ (2 * ↑↑x✝.fst + 1) * (X x✝² * t a b ↑x✝.fst ↑x✝².1 ↑x✝².2 ↑x✝.snd * (X x✝¹ * t a b ↑x✝.fst ↑x✝¹.1 ↑x✝¹.2 ↑x✝.snd)) = X x✝² * X x✝¹ * (t a b ↑x✝.fst ↑x✝².1 ↑x✝².2 ↑x✝.snd * ((2 * ↑↑x✝.fst + 1) * t a b ↑x✝.fst ↑x✝¹.1 ↑x✝¹.2 ↑x✝.snd)) -/ ring
  --> ⊢ (∑ p, ∑ q, X p * X q * if p = q then 1 else 0) = ∑ p, X p ^ 2
  · simp [sq]

end Kagome

end

section -- Symmetry.Sectors




/-! The sectors of `H ⊗ V` and of `V`. Invariant tensors preserve them. -/

namespace Kagome

noncomputable section

open Matrix Finset

/-- A sector and a component. Spins in `H ⊗ V` are below `130 + 64`, and each has two sectors. -/
abbrev Cls := St fun s : Fin 388 => s.val / 2

section defs

variable (D : Data) (t : ℕ → ℕ → ℕ → ℕ → ℕ → ℕ → ℝ) (X : ℕ → ℕ → ℕ → ℝ)

/-- A degree and a multiplet. It is a slot of each sector that the degree joins to the multiplet. -/
abbrev Slot := Fin 130 × Fin D.nMult

/-- An invariant tensor as a map from `H ⊗ V` to `V`. -/
def rowOf : Matrix D.V (Leg 130 × D.V) ℝ := of fun α p => D.tenOf t X p.1 α p.2

/-- The components of sector `s`. -/
def cg (s z : ℕ) : Matrix (Slot D) (Leg 130 × D.V) ℝ :=
  of fun i p => if (p.1.1, p.2.1) = i then
    if Joins s (D.secOf i.2) i.1 then t (s / 2) i.1 (D.spin i.2) z p.1.2 p.2.2 else 0 else 0

/-- The projection of `H ⊗ V` on one component of one sector. -/
def projH (k : Cls) : Matrix (Leg 130 × D.V) (Leg 130 × D.V) ℝ :=
  dimOf k.1 • ((cg D t k.1 k.2)ᵀ * cg D t k.1 k.2)

/-- The same for `V`. -/
def projV (k : Cls) : Matrix D.V D.V ℝ :=
  diagonal fun α => if k.1.val = D.secOf α.1 ∧ k.2.val = α.2.val then 1 else 0

end defs

variable {D : Data} {t six : ℕ → ℕ → ℕ → ℕ → ℕ → ℕ → ℝ} {X Y : ℕ → ℕ → ℕ → ℝ} {s z : ℕ}

theorem sum_dim (f : ℕ → ℝ) : ∑ k : Cls, f k.1 = ∑ s ∈ range 388, dimOf s * f s := by
  rw [sum_st_const fun s : Fin 388 => f s, sum_range]
  --> ⊢ ∑ p, (2 * ↑(↑p / 2) + 1) * f ↑p = ∑ i, dimOf ↑i * f ↑i
  simp only [dimOf_eq]

/-! ### The projections of `H ⊗ V` -/

theorem sum_slot (f : Leg 130 × D.V → ℝ) : ∑ p, f p
    = ∑ i : Slot D, ∑ y : Fin (2 * i.1 + 1), ∑ u : Fin (2 * D.spin i.2 + 1), f (⟨i.1, y⟩, ⟨i.2, u⟩) := by
  simp only [Fintype.sum_prod_type, Fintype.sum_sigma]
  --> ⊢ ∑ x, ∑ y, ∑ x_1, ∑ y_1, f (⟨x, y⟩, ⟨x_1, y_1⟩) = ∑ x, ∑ x_1, ∑ x_2, ∑ x_3, f (⟨x, x_2⟩, ⟨x_1, x_3⟩)
  exact sum_congr rfl fun _ _ => sum_comm

theorem sum_slots (hD : D.Valid) (hs : s < 130) (f : ℕ → ℕ → ℕ → ℝ) :
    ∑ i : Slot D, (if Joins s (D.secOf i.2) i.1 then f i.2 i.1 ((i.1 - lowL s (D.secOf i.2)) / 2) else 0)
      = ∑ i ∈ slotsOf D s, f i.1 (lowL s (D.secOf i.1) + 2 * i.2) i.2 := by
  rw [Fintype.sum_prod_type_right, slotsOf, sum_sigma, sum_range]
  --> ⊢ (∑ y, ∑ x, if Joins s (D.secOf ↑(x, y).2) ↑(x, y).1 then f (↑(x, y).2) (↑(x, y).1) ((↑(x, y).1 - lowL s (D.secOf ↑(x, y).2)) / 2) else 0) = ∑ i, ∑ s_1 ∈ range (numL s (D.secOf ↑i)), f ⟨↑i, s_1⟩.fst (lowL s (D.secOf ⟨↑i, s_1⟩.fst) + 2 * ⟨↑i, s_1⟩.snd) ⟨↑i, s_1⟩.snd
  exact sum_congr rfl fun q _ => ((sum_range _).symm.trans (sum_joins hs (hD.sec_lt q.2) (f q)) :)

theorem cg_mul {I : Type} (Y : Matrix (Leg 130 × D.V) I ℝ) (i : Slot D) (β : I) :
    (cg D t s z * Y) i β = if Joins s (D.secOf i.2) i.1 then
      ∑ y : Fin (2 * i.1 + 1), ∑ u : Fin (2 * D.spin i.2 + 1),
        t (s / 2) i.1 (D.spin i.2) z y u * Y (⟨i.1, y⟩, ⟨i.2, u⟩) β else 0 := by
  rw [Matrix.mul_apply, sum_slot]
  --> ⊢ ∑ i_1, ∑ y, ∑ u, cg D t s z i (⟨i_1.1, y⟩, ⟨i_1.2, u⟩) * Y (⟨i_1.1, y⟩, ⟨i_1.2, u⟩) β = …
  simp only [cg, of_apply, ite_mul, zero_mul, sum_ite_irrel, sum_const_zero, Prod.mk.eta, sum_ite_eq',
    mem_univ, if_true]

theorem mul_cg {I : Type} (Y : Matrix I (Slot D) ℝ) (α : I) (p : Leg 130 × D.V) :
    (Y * cg D t s z) α p = Y α (p.1.1, p.2.1) *
      if Joins s (D.secOf p.2.1) p.1.1 then t (s / 2) p.1.1 (D.spin p.2.1) z p.1.2 p.2.2 else 0 := by
  simp only [Matrix.mul_apply, cg, of_apply, mul_ite, mul_zero, sum_ite_eq, mem_univ, if_true]

theorem orth_slot {i : Slot D} (h : ThreeJ t six) (hz : z < 2 * (s / 2) + 1) (e : Joins s (D.secOf i.2) i.1) :
    dimOf s * ∑ y : Fin (2 * i.1 + 1), ∑ u : Fin (2 * D.spin i.2 + 1), t (s / 2) i.1 (D.spin i.2) z y u ^ 2 = 1 := by
  have e := (orth_first h i.1 (D.spin i.2) hz hz).trans (if_pos ⟨rfl, rfl, e.1⟩)
  --> e : ∑ y ∈ range (2 * ↑i.1 + 1), ∑ z_1 ∈ range (2 * D.spin i.2 + 1), t (s / 2) (↑i.1) (D.spin i.2) z y z_1 * t (s / 2) (↑i.1) (D.spin i.2) z y z_1 = 1 / (2 * ↑(s / 2) + 1)
  simp only [sum_range, ← sq] at e
  --> e : ∑ i_1, ∑ i_2, t (s / 2) (↑i.1) (D.spin i.2) z ↑i_1 ↑i_2 ^ 2 = 1 / (2 * ↑(s / 2) + 1)
  rw [e, ← dimOf_eq, mul_one_div_cancel (dimOf_pos s).ne']

theorem cg_projH (h : ThreeJ t six) (k : Cls) : cg D t k.1 k.2 * projH D t k = cg D t k.1 k.2 := by
  ext i p
  --> i : Slot D;  p : Leg 130 × D.V
  --> ⊢ (cg D t ↑k.fst ↑k.snd * projH D t k) i p = cg D t (↑k.fst) (↑k.snd) i p
  rw [projH, Matrix.mul_smul, Matrix.smul_apply, ← Matrix.mul_assoc, mul_cg, cg_mul]
  --> ⊢ dimOf ↑k.fst • ((if Joins (↑k.fst) (D.secOf ↑i.2) ↑i.1 then ∑ y, ∑ u, t (↑k.fst / 2) (↑i.1) (D.spin i.2) ↑k.snd ↑y ↑u * (cg D t ↑k.fst ↑k.snd)ᵀ (⟨i.1, y⟩, ⟨i.2, u⟩) (p.1.fst, p.2.fst) else 0) * if Joins (↑k.fst) (D.secOf ↑p.2.fst) ↑p.1.fst then t (↑k.fst / 2) (↑p.1.fst) (D.spin p.2.fst) ↑k.snd ↑p.1.snd ↑p.2.snd else 0) = cg D t (↑k.fst) (↑k.snd) i p
  simp only [transpose_apply, cg, of_apply, Prod.mk.eta, eq_comm (a := i)]
  split_ifs with h1 h2 h3 <;> try subst h2
  --> h3 : Joins (↑k.fst) (D.secOf ↑p.2.fst) ↑p.1.fst
  --> h1 : Joins (↑k.fst) (D.secOf ↑(p.1.fst, p.2.fst).2) ↑(p.1.fst, p.2.fst).1
  --> ⊢ dimOf ↑k.fst • ((∑ x, ∑ x_1, t (↑k.fst / 2) (↑(p.1.fst, p.2.fst).1) (D.spin (p.1.fst, p.2.fst).2) ↑k.snd ↑x ↑x_1 * t (↑k.fst / 2) (↑p.1.fst) (D.spin p.2.fst) ↑k.snd ↑x ↑x_1) * …) = t (↑k.fst / 2) (↑(p.1.fst, p.2.fst).1) (D.spin (p.1.fst, p.2.fst).2) ↑k.snd ↑p.1.snd ↑p.2.snd
  · simp only [smul_eq_mul, ← mul_assoc, ← sq, orth_slot h k.2.2 h1, one_mul]
  --> h3 : ¬Joins (↑k.fst) (D.secOf ↑p.2.fst) ↑p.1.fst
  --> h1 : Joins (↑k.fst) (D.secOf ↑(p.1.fst, p.2.fst).2) ↑(p.1.fst, p.2.fst).1
  --> ⊢ dimOf ↑k.fst • ((∑ x, ∑ x_1, t (↑k.fst / 2) (↑(p.1.fst, p.2.fst).1) (D.spin (p.1.fst, p.2.fst).2) ↑k.snd ↑x ↑x_1 * 0) * 0) = t (↑k.fst / 2) (↑(p.1.fst, p.2.fst).1) (D.spin (p.1.fst, p.2.fst).2) ↑k.snd ↑p.1.snd ↑p.2.snd
  all_goals first | contradiction | simp

theorem sum_parity (n b l : ℕ) (f : ℕ → ℝ) (hf : ∀ c, ¬Tri c l (b / 2) → f c = 0) :
    ∑ s ∈ range (2 * n), (if Joins s b l then f (s / 2) else 0) = ∑ c ∈ range n, f c := by
  induction n with
  --> ⊢ (∑ s ∈ range (2 * 0), if Joins s b l then f (s / 2) else 0) = ∑ c ∈ range 0, f c
  | zero => rfl
  | succ n ih =>
    --> ih : (∑ s ∈ range (2 * n), if Joins s b l then f (s / 2) else 0) = ∑ c ∈ range n, f c
    --> ⊢ (∑ s ∈ range (2 * (n + 1)), if Joins s b l then f (s / 2) else 0) = ∑ c ∈ range (n + 1), f c
    rw [Nat.mul_succ, sum_range_succ, sum_range_succ, sum_range_succ, ih, add_assoc]
    --> ⊢ ∑ c ∈ range n, f c + ((if Joins (2 * n) b l then f (2 * n / 2) else 0) + if Joins (2 * n + 1) b l then f ((2 * n + 1) / 2) else 0) = ∑ x ∈ range n, f x + f n
    simp only [Joins, show 2 * n / 2 = n by omega, show (2 * n + 1) / 2 = n by omega]
    --> ⊢ ∑ c ∈ range n, f c + ((if Tri n l (b / 2) ∧ (n + l + b / 2) % 2 = (2 * n + b) % 2 then f n else 0) + if Tri n l (b / 2) ∧ (n + l + b / 2) % 2 = (2 * n + 1 + b) % 2 then f n else 0) = ∑ c ∈ range n, f c + f n
    by_cases e : Tri n l (b / 2)
    --> e : Tri n l (b / 2)
    · simp only [eq_true e, true_and]
      --> ⊢ ∑ c ∈ range n, f c + ((if … then f n else 0) + if … then f n else 0) = ∑ c ∈ range n, f c + f n
      split_ifs <;> first | ring1 | omega
    --> e : ¬Tri n l (b / 2)
    · simp [hf n e]

/-- They add up to the identity, since the 3j tensors are complete. -/
theorem resol_projH (hD : D.Valid) (h : ThreeJ t six) : Resol (projH D t) where
  symm k := by rw [projH, transpose_smul, transpose_mul, transpose_transpose]
  idem k := by
    --> ⊢ projH D t k * projH D t k = projH D t k
    nth_rw 1 [projH]
    --> ⊢ dimOf ↑k.fst • ((cg D t ↑k.fst ↑k.snd)ᵀ * cg D t ↑k.fst ↑k.snd) * projH D t k = projH D t k
    rw [Matrix.smul_mul, Matrix.mul_assoc, cg_projH h, projH]
  total := by
    --> ⊢ ∑ k, projH D t k = 1
    ext ⟨⟨l, y⟩, q, u⟩ ⟨⟨l', y'⟩, q', u'⟩
    --> l : Fin 130;  y : Fin (2 * ↑l + 1);  q : Fin D.nMult;  u : Fin (2 * D.spin q + 1);  l' : Fin 130
    --> y' : Fin (2 * ↑l' + 1);  q' : Fin D.nMult;  u' : Fin (2 * D.spin q' + 1)
    --> ⊢ (∑ k, projH D t k) (⟨l, y⟩, ⟨q, u⟩) (⟨l', y'⟩, ⟨q', u'⟩) = 1 (⟨l, y⟩, ⟨q, u⟩) (⟨l', y'⟩, ⟨q', u'⟩)
    simp only [Matrix.sum_apply, projH, Matrix.smul_apply, mul_cg, smul_eq_mul]
    --> ⊢ ∑ x, dimOf ↑x.fst * ((cg D t ↑x.fst ↑x.snd)ᵀ (⟨l, y⟩, ⟨q, u⟩) (l', q') * if Joins (↑x.fst) (D.secOf ↑q') ↑l' then t (↑x.fst / 2) (↑l') (D.spin q') ↑x.snd ↑y' ↑u' else 0) = …
    simp only [transpose_apply, cg, of_apply]
    --> ⊢ ∑ x, dimOf ↑x.fst * ((if (l, q) = (l', q') then if Joins (↑x.fst) (D.secOf ↑q') ↑l' then t (↑x.fst / 2) (↑l') (D.spin q') ↑x.snd ↑y ↑u else 0 else 0) * …) = …
    by_cases e : (l, q) = (l', q'); swap
    --> e : ¬(l, q) = (l', q')
    · rw [one_apply_ne fun e' => e (congrArg (fun p : Leg 130 × D.V => (p.1.1, p.2.1)) e')]
      --> ⊢ ∑ x, dimOf ↑x.fst * ((if (l, q) = (l', q') then if Joins (↑x.fst) (D.secOf ↑q') ↑l' then t (↑x.fst / 2) (↑l') (D.spin q') ↑x.snd ↑y ↑u else 0 else 0) * if Joins (↑x.fst) (D.secOf ↑q') ↑l' then t (↑x.fst / 2) (↑l') (D.spin q') ↑x.snd ↑y' ↑u' else 0) = 0
      simp only [if_neg e, zero_mul, mul_zero, sum_const_zero]
    --> e : (l, q) = (l', q')
    obtain ⟨rfl, rfl⟩ := Prod.mk.inj e
    --> y' : Fin (2 * ↑l + 1);  u' : Fin (2 * D.spin q + 1);  e : (l, q) = (l, q)
    --> ⊢ ∑ x, dimOf ↑x.fst * ((if (l, q) = (l, q) then if Joins (↑x.fst) (D.secOf ↑q) ↑l then t (↑x.fst / 2) (↑l) (D.spin q) ↑x.snd ↑y ↑u else 0 else 0) * if Joins (↑x.fst) (D.secOf ↑q) ↑l then t (↑x.fst / 2) (↑l) (D.spin q) ↑x.snd ↑y' ↑u' else 0) = 1 (⟨l, y⟩, ⟨q, u⟩) (⟨l, y'⟩, ⟨q, u'⟩)
    have hq := hD.sec_lt q.2
    --> hq : D.secOf ↑q < 130
    have key := t_complete (J := 194) h (a := l) (b := D.spin q) (by unfold Data.spin; /-> ⊢ ↑l + D.secOf ↑q / 2 < 194 -/ omega)
      (y, u) (y', u')
    --> key : ∑ c, t (↑l) (D.spin q) ↑c.fst ↑(y, u).1 ↑(y, u).2 ↑c.snd * ((2 * ↑↑c.fst + 1) * t (↑l) (D.spin q) ↑c.fst ↑(y', u').1 ↑(y', u').2 ↑c.snd) = if (y, u) = (y', u') then 1 else 0
    refine Eq.trans (Eq.trans ?_ ((sum_parity 194 (D.secOf q) l (fun c => ∑ z : Fin (2 * c + 1),
      t c l (D.spin q) z y u * ((2 * (c : ℝ) + 1) * t c l (D.spin q) z y' u'))
      fun c hc => by simp [h.zero c l (D.spin q) _ _ _ hc]).trans (Eq.trans ?_ key))) ?_
    --> ⊢ … = ∑ s ∈ range (2 * 194), if Joins s (D.secOf ↑q) ↑l then ∑ z, t (s / 2) (↑l) (D.spin q) ↑z ↑y ↑u * ((2 * ↑(s / 2) + 1) * t (s / 2) (↑l) (D.spin q) ↑z ↑y' ↑u') else 0
    · rw [Fintype.sum_sigma, sum_range]
      refine sum_congr rfl fun s _ => ?_
      --> s : Fin 388;  x✝ : s ∈ univ  ⊢ (long)
      simp only [if_true, dimOf_eq]
      --> ⊢ ∑ x, (2 * ↑(↑s / 2) + 1) * ((if Joins (↑s) (D.secOf ↑q) ↑l then t (↑s / 2) (↑l) (D.spin q) ↑x ↑y ↑u else 0) * if Joins (↑s) (D.secOf ↑q) ↑l then t (↑s / 2) (↑l) (D.spin q) ↑x ↑y' ↑u' else 0) = if Joins (↑s) (D.secOf ↑q) ↑l then ∑ z, t (↑s / 2) (↑l) (D.spin q) ↑z ↑y ↑u * ((2 * ↑(↑s / 2) + 1) * t (↑s / 2) (↑l) (D.spin q) ↑z ↑y' ↑u') else 0
      split_ifs
      --> h✝ : Joins (↑s) (D.secOf ↑q) ↑l
      --> ⊢ ∑ x, (2 * ↑(↑s / 2) + 1) * (t (↑s / 2) (↑l) (D.spin q) ↑x ↑y ↑u * …) = …
      · exact sum_congr rfl fun _ _ => mul_left_comm _ _ _
      --> h✝ : ¬Joins (↑s) (D.secOf ↑q) ↑l  ⊢ ∑ x, (2 * ↑(↑s / 2) + 1) * (0 * 0) = 0
      · simp
    --> ⊢ ∑ c ∈ range 194, ∑ z, t c (↑l) (D.spin q) ↑z ↑y ↑u * ((2 * ↑c + 1) * t c (↑l) (D.spin q) ↑z ↑y' ↑u') = ∑ c, t (↑l) (D.spin q) ↑c.fst ↑(y, u).1 ↑(y, u).2 ↑c.snd * ((2 * ↑↑c.fst + 1) * t (↑l) (D.spin q) ↑c.fst ↑(y', u').1 ↑(y', u').2 ↑c.snd)
    · simp only [Fintype.sum_sigma, sum_range, ← h.cyc _ l (D.spin q)]
    --> ⊢ (if (y, u) = (y', u') then 1 else 0) = 1 (⟨l, y⟩, ⟨q, u⟩) (⟨l, y'⟩, ⟨q, u'⟩)
    · simp [one_apply]

/-- If `Y` acts on the slots as `N`, then its block has the norm of `N`. -/
theorem hsq_projH (h : ThreeJ t six) (k : Cls) {Y : Matrix (Leg 130 × D.V) (Leg 130 × D.V) ℝ}
    {N : Matrix (Slot D) (Slot D) ℝ} (e : cg D t k.1 k.2 * Y = N * cg D t k.1 k.2)
    (hN : ∀ i j : Slot D, ¬Joins k.1 (D.secOf j.2) j.1 → N i j = 0) : hsq (projH D t k * Y) = hsq N := by
  trans dimOf k.1 * hsq (cg D t k.1 k.2 * Y)
  --> ⊢ hsq (projH D t k * Y) = dimOf ↑k.fst * hsq (cg D t ↑k.fst ↑k.snd * Y)
  · rw [hsq_trace, hsq_trace]
    --> ⊢ ((projH D t k * Y)ᵀ * (projH D t k * Y)).trace = dimOf ↑k.fst * ((cg D t ↑k.fst ↑k.snd * Y)ᵀ * (cg D t ↑k.fst ↑k.snd * Y)).trace
    nth_rw 1 [projH]
    --> ⊢ ((dimOf ↑k.fst • ((cg D t ↑k.fst ↑k.snd)ᵀ * cg D t ↑k.fst ↑k.snd) * Y)ᵀ * (projH D t k * Y)).trace = …
    simp only [transpose_smul, Matrix.smul_mul, trace_smul, transpose_mul, transpose_transpose,
      Matrix.mul_assoc, smul_eq_mul]
    --> ⊢ dimOf ↑k.fst * (Yᵀ * ((cg D t ↑k.fst ↑k.snd)ᵀ * (cg D t ↑k.fst ↑k.snd * (projH D t k * Y)))).trace = dimOf ↑k.fst * (Yᵀ * ((cg D t ↑k.fst ↑k.snd)ᵀ * (cg D t ↑k.fst ↑k.snd * Y))).trace
    rw [← Matrix.mul_assoc (cg D t _ _), cg_projH h]
  --> ⊢ dimOf ↑k.fst * hsq (cg D t ↑k.fst ↑k.snd * Y) = hsq N
  rw [e, hsq, hsq, mul_sum]
  --> ⊢ ∑ i, dimOf ↑k.fst * ∑ j, (N * cg D t ↑k.fst ↑k.snd) i j ^ 2 = ∑ i, ∑ j, N i j ^ 2
  refine sum_congr rfl fun i _ => ?_
  --> i : Slot D;  x✝ : i ∈ univ  ⊢ dimOf ↑k.fst * ∑ j, (N * cg D t ↑k.fst ↑k.snd) i j ^ 2 = ∑ j, N i j ^ 2
  rw [sum_slot, mul_sum]
  --> ⊢ ∑ i_1, dimOf ↑k.fst * ∑ y, ∑ u, (N * cg D t ↑k.fst ↑k.snd) i (⟨i_1.1, y⟩, ⟨i_1.2, u⟩) ^ 2 = ∑ j, N i j ^ 2
  refine sum_congr rfl fun j _ => ?_
  --> j : Slot D;  x✝ : j ∈ univ
  --> ⊢ dimOf ↑k.fst * ∑ y, ∑ u, (N * cg D t ↑k.fst ↑k.snd) i (⟨j.1, y⟩, ⟨j.2, u⟩) ^ 2 = N i j ^ 2
  simp only [mul_cg, Prod.mk.eta, mul_pow, ← mul_sum]
  --> ⊢ dimOf ↑k.fst * (N i j ^ 2 * ∑ i, ∑ i_1, (if Joins (↑k.fst) (D.secOf ↑j.2) ↑j.1 then t (↑k.fst / 2) (↑j.1) (D.spin j.2) ↑k.snd ↑i ↑i_1 else 0) ^ 2) = N i j ^ 2
  split_ifs with h1
  --> h1 : Joins (↑k.fst) (D.secOf ↑j.2) ↑j.1
  --> ⊢ dimOf ↑k.fst * (N i j ^ 2 * ∑ x, ∑ x_1, t (↑k.fst / 2) (↑j.1) (D.spin j.2) ↑k.snd ↑x ↑x_1 ^ 2) = N i j ^ 2
  · rw [mul_left_comm, orth_slot h k.2.2 h1, mul_one]
  --> h1 : ¬Joins (↑k.fst) (D.secOf ↑j.2) ↑j.1  ⊢ dimOf ↑k.fst * (N i j ^ 2 * ∑ x, ∑ x, 0 ^ 2) = N i j ^ 2
  · simp [hN i j h1]

/-! ### The projections of `V` -/

theorem sum_cls (hD : D.Valid) (α : D.V) (x : ℝ) :
    ∑ k : Cls, (if k.1.val = D.secOf α.1 ∧ k.2.val = α.2.val then x else 0) = x := by
  have h1 : D.secOf α.1 < 388 := (hD.sec_lt α.1.2).trans (by decide)
  rw [sum_st (fun s : Fin 388 => s.val / 2) fun s z => if s.val = D.secOf α.1 ∧ z = α.2.val then x else 0,
    Fintype.sum_eq_single ⟨_, h1⟩ fun s hs => sum_eq_zero fun _ _ => if_neg fun e => hs (Fin.ext e.1)]
  --> ⊢ (∑ x_1 ∈ range (2 * (↑⟨D.secOf ↑α.fst, h1⟩ / 2) + 1), if ↑⟨D.secOf ↑α.fst, h1⟩ = D.secOf ↑α.fst ∧ x_1 = ↑α.snd then x else 0) = x
  simp only [true_and, sum_ite_eq', mem_range]
  --> ⊢ (if ↑α.snd < 2 * (D.secOf ↑α.fst / 2) + 1 then x else 0) = x
  exact if_pos α.2.2

theorem resol_projV (hD : D.Valid) : Resol (projV D) where
  symm k := diagonal_transpose _
  idem k := by
    --> ⊢ projV D k * projV D k = projV D k
    rw [projV, diagonal_mul_diagonal]
    --> ⊢ (diagonal fun i => (if ↑k.fst = D.secOf ↑i.fst ∧ ↑k.snd = ↑i.snd then 1 else 0) * if ↑k.fst = D.secOf ↑i.fst ∧ ↑k.snd = ↑i.snd then 1 else 0) = diagonal fun α => if ↑k.fst = D.secOf ↑α.fst ∧ ↑k.snd = ↑α.snd then 1 else 0
    exact congrArg _ (funext fun α => by split_ifs <;> ring)
  total := by
    --> ⊢ ∑ k, projV D k = 1
    ext α β
    --> α β : D.V  ⊢ (∑ k, projV D k) α β = 1 α β
    simp only [Matrix.sum_apply, projV, diagonal_apply, one_apply, sum_ite_irrel, sum_const_zero,
      sum_cls hD]

theorem trace_projV (k : Cls) {M : Matrix D.V D.V ℝ} {f : ℕ → ℝ} (e : ∀ α : D.V, k.1.val = D.secOf α.1 → M α α = f α.1) :
    (projV D k * M).trace = ∑ p ∈ mults D k.1, f p := by
  simp only [← sum_components k.2.2, trace, diag_apply, projV, diagonal_mul, ite_zero_mul, one_mul]
  --> ⊢ (∑ i, if ↑k.fst = D.secOf ↑i.fst ∧ ↑k.snd = ↑i.snd then M i i else 0) = ∑ x, if ↑k.fst = D.secOf ↑x.fst ∧ ↑k.snd = ↑x.snd then f ↑x.fst else 0
  exact sum_congr rfl fun α _ => ite_congr rfl (e α ·.1) fun _ => rfl

theorem inter_diagonal (d : D.V → ℝ) : Inter (projV D) (diagonal d) (projV D) := fun k => by
  --> ⊢ projV D k * diagonal d = diagonal d * projV D k
  simp only [projV, diagonal_mul_diagonal, mul_comm]

theorem inter_projV {M : Matrix D.V D.V ℝ} (h : ∀ α β : D.V, ¬(D.secOf α.1 = D.secOf β.1 ∧ α.2.val = β.2.val) → M α β = 0) :
    Inter (projV D) M (projV D) := fun k => by
  --> ⊢ projV D k * M = M * projV D k
  ext α β
  --> α β : D.V  ⊢ (projV D k * M) α β = (M * projV D k) α β
  rw [projV, diagonal_mul, mul_diagonal, mul_comm]
  --> ⊢ (M α β * if ↑k.fst = D.secOf ↑α.fst ∧ ↑k.snd = ↑α.snd then 1 else 0) = M α β * if ↑k.fst = D.secOf ↑β.fst ∧ ↑k.snd = ↑β.snd then 1 else 0
  by_cases e : D.secOf α.1 = D.secOf β.1 ∧ α.2.val = β.2.val
  --> e : D.secOf ↑α.fst = D.secOf ↑β.fst ∧ ↑α.snd = ↑β.snd
  · simp only [e.1, e.2]
  --> e : ¬(D.secOf ↑α.fst = D.secOf ↑β.fst ∧ ↑α.snd = ↑β.snd)
  · rw [h α β e, zero_mul, zero_mul]

/-! ### Invariant tensors -/

theorem rowOf_scale (f : ℕ → ℕ → ℝ) (X : ℕ → ℕ → ℕ → ℝ) (α : D.V) (i : Leg 130 × D.V) :
    f α.1 i.2.1 * rowOf D t X α i = rowOf D t (fun p q m => f p q * X p q m) α i :=
  Data.tenOf_scale (fun _ => f) X _ _ _

theorem rowOf_apply (α : D.V) (p : Leg 130 × D.V) : rowOf D t X α p = D.lift X p.1.1 α.1 p.2.1
    * if Joins (D.secOf α.1) (D.secOf p.2.1) p.1.1 then t (D.secOf α.1 / 2) p.1.1 (D.spin p.2.1) α.2 p.1.2 p.2.2 else 0 := by
  simp only [Data.lift, ite_zero_mul_ite_zero, and_self_iff]
  --> ⊢ rowOf D t X α p = if … then X (↑α.fst) (↑p.2.fst) ((↑p.1.fst - lowL (D.secOf ↑α.fst) (D.secOf ↑p.2.fst)) / 2) * … else 0
  exact ite_zero_mul ..

theorem cg_rowOf (h : ThreeJ t six) (hz : z < 2 * (s / 2) + 1) (i : Slot D) (α : D.V) :
    (cg D t s z * (rowOf D t X)ᵀ) i α = if s = D.secOf α.1 ∧ z = α.2.val then D.lift X i.1 α.1 i.2 / dimOf s else 0 := by
  have e := orth_first h i.1 (D.spin i.2) hz α.2.2
  --> e : ∑ y ∈ range (2 * ↑i.1 + 1), ∑ z_1 ∈ range (2 * D.spin i.2 + 1), t (s / 2) (↑i.1) (D.spin i.2) z y z_1 * t (D.spin α.fst) (↑i.1) (D.spin i.2) (↑α.snd) y z_1 = if s / 2 = D.spin α.fst ∧ z = ↑α.snd ∧ Tri (s / 2) (↑i.1) (D.spin i.2) then 1 / (2 * ↑(s / 2) + 1) else 0
  simp only [sum_range] at e
  --> e : ∑ i_1, ∑ i_2, t (s / 2) (↑i.1) (D.spin i.2) z ↑i_1 ↑i_2 * t (D.spin α.fst) (↑i.1) (D.spin i.2) ↑α.snd ↑i_1 ↑i_2 = …
  simp only [cg_mul, transpose_apply, rowOf, Data.tenOf, of_apply, mul_left_comm _ (D.lift X _ _ _),
    ← mul_sum, e, dimOf_eq]
  --> ⊢ (if Joins s (D.secOf ↑i.2) ↑i.1 then D.lift X ↑i.1 ↑α.fst ↑i.2 * if s / 2 = D.spin α.fst ∧ z = ↑α.snd ∧ Tri (s / 2) (↑i.1) (D.spin i.2) then 1 / (2 * ↑(s / 2) + 1) else 0 else 0) = if s = D.secOf ↑α.fst ∧ z = ↑α.snd then D.lift X ↑i.1 ↑α.fst ↑i.2 / (2 * ↑(s / 2) + 1) else 0
  by_cases h1 : Joins (D.secOf α.1) (D.secOf i.2) i.1; swap
  --> h1 : ¬Joins (D.secOf ↑α.fst) (D.secOf ↑i.2) ↑i.1
  · simp only [Data.lift, if_neg h1, zero_mul, zero_div, ite_self]
  --> h1 : Joins (D.secOf ↑α.fst) (D.secOf ↑i.2) ↑i.1
  rw [mul_ite_zero, ← ite_and, mul_one_div]
  --> ⊢ (if Joins s (D.secOf ↑i.2) ↑i.1 ∧ … then … else 0) = if s = D.secOf ↑α.fst ∧ z = ↑α.snd then D.lift X ↑i.1 ↑α.fst ↑i.2 / (2 * ↑(s / 2) + 1) else 0
  refine if_congr ⟨fun ⟨⟨_, h2⟩, h3, h4, _⟩ => ⟨?_, h4⟩, fun e => ⟨e.1 ▸ h1, congrArg (· / 2) e.1, e.2, e.1 ▸ h1.1⟩⟩ rfl rfl
  --> x✝ : Joins s (D.secOf ↑i.2) ↑i.1 ∧ s / 2 = D.spin α.fst ∧ z = ↑α.snd ∧ Tri (s / 2) (↑i.1) (D.spin i.2)
  --> left✝ : Tri (s / 2) (↑i.1) (D.secOf ↑i.2 / 2)
  --> h2 : (s / 2 + ↑i.1 + D.secOf ↑i.2 / 2) % 2 = (s + D.secOf ↑i.2) % 2;  h3 : s / 2 = D.spin α.fst
  --> h4 : z = ↑α.snd;  right✝ : Tri (s / 2) (↑i.1) (D.spin i.2)  ⊢ s = D.secOf ↑α.fst
  replace h1 := h1.2
  --> h1 : (D.secOf ↑α.fst / 2 + ↑i.1 + D.secOf ↑i.2 / 2) % 2 = (D.secOf ↑α.fst + D.secOf ↑i.2) % 2
  unfold Data.spin at h3
  --> h3 : s / 2 = D.secOf ↑α.fst / 2
  clear * - h1 h2 h3
  omega

/-- An invariant tensor is block diagonal. -/
theorem inter_rowOf (h : ThreeJ t six) (X : ℕ → ℕ → ℕ → ℝ) : Inter (projV D) (rowOf D t X) (projH D t) := by
  intro k
  --> k : Cls  ⊢ projV D k * rowOf D t X = rowOf D t X * projH D t k
  ext α p
  --> α : D.V;  p : Leg 130 × D.V  ⊢ (projV D k * rowOf D t X) α p = (rowOf D t X * projH D t k) α p
  rw [projH, Matrix.mul_smul, Matrix.smul_apply, ← Matrix.mul_assoc, mul_cg, ← transpose_apply (rowOf D t X * _),
    transpose_mul, transpose_transpose, cg_rowOf h k.2.2, projV, diagonal_mul, ite_zero_mul, ite_zero_mul, smul_ite_zero]
  --> ⊢ (if ↑k.fst = D.secOf ↑α.fst ∧ ↑k.snd = ↑α.snd then 1 * rowOf D t X α p else 0) = if ↑k.fst = D.secOf ↑α.fst ∧ ↑k.snd = ↑α.snd then dimOf ↑k.fst • (D.lift X ↑(p.1.fst, p.2.fst).1 ↑α.fst ↑(p.1.fst, p.2.fst).2 / dimOf ↑k.fst * if Joins (↑k.fst) (D.secOf ↑p.2.fst) ↑p.1.fst then t (↑k.fst / 2) (↑p.1.fst) (D.spin p.2.fst) ↑k.snd ↑p.1.snd ↑p.2.snd else 0) else 0
  refine ite_congr rfl (fun e => ?_) fun _ => rfl
  --> e : ↑k.fst = D.secOf ↑α.fst ∧ ↑k.snd = ↑α.snd  ⊢ 1 * rowOf D t X α p = …
  rw [smul_eq_mul, ← mul_assoc, mul_div_cancel₀ _ (dimOf_pos _).ne', one_mul, e.2, e.1]
  --> ⊢ rowOf D t X α p = … * if Joins (D.secOf ↑α.fst) (D.secOf ↑p.2.fst) ↑p.1.fst then t (D.secOf ↑α.fst / 2) (↑p.1.fst) (D.spin p.2.fst) ↑α.snd ↑p.1.snd ↑p.2.snd else 0
  exact rowOf_apply ..

variable (hD : D.Valid)
include hD

theorem rowOf_mul {I : Type} {M : Matrix (Leg 130 × D.V) I ℝ} {α : D.V} {β : I} (f : ℕ → ℕ → ℝ)
    (e : ∀ i : Slot D, Joins (D.secOf α.1) (D.secOf i.2) i.1 →
      (cg D t (D.secOf α.1) α.2 * M) i β = f i.2 ((i.1 - lowL (D.secOf α.1) (D.secOf i.2)) / 2)) :
    (rowOf D t X * M) α β = ∑ i ∈ slotsOf D (D.secOf α.1), X α.1 i.1 i.2 * f i.1 i.2 := by
  trans ((of fun (α : D.V) (i : Slot D) => D.lift X i.1 α.1 i.2) * cg D t (D.secOf α.1) α.2 * M) α β
  --> ⊢ (rowOf D t X * M) α β = ((of fun α i => D.lift X ↑i.1 ↑α.fst ↑i.2) * cg D t (D.secOf ↑α.fst) ↑α.snd * M) α β
  · simp only [Matrix.mul_apply (N := M), mul_cg, rowOf_apply, of_apply]
  --> ⊢ ((of fun α i => D.lift X ↑i.1 ↑α.fst ↑i.2) * cg D t (D.secOf ↑α.fst) ↑α.snd * M) α β = …
  rw [Matrix.mul_assoc, Matrix.mul_apply, ← sum_slots hD (hD.sec_lt α.1.2) fun q _ m => X α.1 q m * f q m]
  --> ⊢ ∑ j, of (fun α i => D.lift X ↑i.1 ↑α.fst ↑i.2) α j * (cg D t (D.secOf ↑α.fst) ↑α.snd * M) j β = ∑ i, if Joins (D.secOf ↑α.fst) (D.secOf ↑i.2) ↑i.1 then X (↑α.fst) (↑i.2) ((↑i.1 - lowL (D.secOf ↑α.fst) (D.secOf ↑i.2)) / 2) * f (↑i.2) ((↑i.1 - lowL (D.secOf ↑α.fst) (D.secOf ↑i.2)) / 2) else 0
  exact sum_congr rfl fun i _ => (ite_zero_mul ..).trans (ite_congr rfl (fun h => congrArg _ (e i h)) fun _ => rfl)

variable (h : ThreeJ t six)
include h

/-- Schur's lemma for two invariant tensors. -/
theorem rowOf_gram (α β : D.V) : (rowOf D t X * (rowOf D t Y)ᵀ) α β = if D.secOf α.1 = D.secOf β.1 ∧ α.2.val = β.2.val
    then (∑ i ∈ slotsOf D (D.secOf α.1), X α.1 i.1 i.2 * Y β.1 i.1 i.2) / dimOf (D.secOf α.1) else 0 := by
  have e (i) := cg_rowOf (X := Y) (s := D.secOf α.1) h α.2.2 i β
  --> e : ∀ (i : Slot D), (cg D t (D.secOf ↑α.fst) ↑α.snd * (rowOf D t Y)ᵀ) i β = if D.secOf ↑α.fst = D.secOf ↑β.fst ∧ ↑α.snd = ↑β.snd then D.lift Y ↑i.1 ↑β.fst ↑i.2 / dimOf (D.secOf ↑α.fst) else 0
  split_ifs at e ⊢ with c
  --> c : D.secOf ↑α.fst = D.secOf ↑β.fst ∧ ↑α.snd = ↑β.snd;  e : ∀ (i : Slot D), … = …
  --> ⊢ (rowOf D t X * (rowOf D t Y)ᵀ) α β = …
  · simp only [sum_div, mul_div_assoc]
    --> ⊢ (rowOf D t X * (rowOf D t Y)ᵀ) α β = ∑ x ∈ slotsOf D (D.secOf ↑α.fst), X (↑α.fst) x.fst x.snd * (Y (↑β.fst) x.fst x.snd / dimOf (D.secOf ↑α.fst))
    exact rowOf_mul hD (Y β.1 · · / _) fun i h => by rw [e, Data.lift, ← c.1, if_pos h]
  --> c : ¬(D.secOf ↑α.fst = D.secOf ↑β.fst ∧ ↑α.snd = ↑β.snd)
  --> e : ∀ (i : Slot D), (cg D t (D.secOf ↑α.fst) ↑α.snd * (rowOf D t Y)ᵀ) i β = 0
  --> ⊢ (rowOf D t X * (rowOf D t Y)ᵀ) α β = 0
  · exact (rowOf_mul hD 0 fun i _ => e i).trans (sum_eq_zero fun _ _ => mul_zero _)

theorem sum_rowOf (f : ℕ → ℕ → ℝ) (X Y : ℕ → ℕ → ℕ → ℝ) :
    ∑ α : D.V, ∑ i : Leg 130 × D.V, f α.1 i.2.1 * (rowOf D t X α i * rowOf D t Y α i) = ∑ s ∈ range D.nSec, secDot D f X Y s := by
  have e (α) := (rowOf_gram (X := fun p q m => f p q * X p q m) (Y := Y) hD h α α).trans (if_pos ⟨rfl, rfl⟩)
  --> e : ∀ (α : D.V), ((rowOf D t fun p q m => f p q * X p q m) * (rowOf D t Y)ᵀ) α α = (∑ i ∈ slotsOf D (D.secOf ↑α.fst), f (↑α.fst) i.fst * X (↑α.fst) i.fst i.snd * Y (↑α.fst) i.fst i.snd) / dimOf (D.secOf ↑α.fst)
  simp only [Matrix.mul_apply, transpose_apply, ← rowOf_scale, mul_assoc] at e
  --> e : ∀ (α : D.V), ∑ j, f ↑α.fst ↑j.2.fst * (rowOf D t X α j * rowOf D t Y α j) = (∑ x ∈ slotsOf D (D.secOf ↑α.fst), f (↑α.fst) x.fst * (X (↑α.fst) x.fst x.snd * Y (↑α.fst) x.fst x.snd)) / dimOf (D.secOf ↑α.fst)
  simp only [e]
  --> ⊢ ∑ x, (∑ x_1 ∈ slotsOf D (D.secOf ↑x.fst), f (↑x.fst) x_1.fst * (X (↑x.fst) x_1.fst x_1.snd * Y (↑x.fst) x_1.fst x_1.snd)) / dimOf (D.secOf ↑x.fst) = …
  rw [sum_by_sector hD fun s p => (∑ i ∈ slotsOf D s, f p i.1 * (X p i.1 i.2 * Y p i.1 i.2)) / dimOf s]
  --> ⊢ ∑ s ∈ range D.nSec, dimOf s * ∑ p ∈ mults D s, (∑ i ∈ slotsOf D s, f p i.fst * (X p i.fst i.snd * Y p i.fst i.snd)) / dimOf s = …
  simp only [← sum_div, mul_div_cancel₀ _ (dimOf_pos _).ne', secDot]

theorem sum_tenOf (X Y : ℕ → ℕ → ℕ → ℝ) : ∑ α, ∑ β, ∑ a, D.tenOf t X a α β * D.tenOf t Y a α β
    = ∑ p ∈ range D.nMult, ∑ q ∈ range D.nMult, ∑ m ∈ range (D.nl p q), X p q m * Y p q m := by
  simpa only [one_mul, Fintype.sum_prod_type_right, rowOf, of_apply, secDot, ← sum_sectors hD, slotsOf, sum_sigma]
    using sum_rowOf hD h (fun _ _ => 1) X Y

end

end Kagome

end

section -- Symmetry.Corner


/-! The blocks of the enlarged corner. -/

namespace Kagome

noncomputable section

open Matrix Finset

section defs

variable (D : Data) (six : ℕ → ℕ → ℕ → ℕ → ℕ → ℕ → ℝ) (wr A : ℕ → ℕ → ℕ → ℝ)

/-- The reduced element of a triangle of spins `l lb lc`, attached to `(a lb e)` and `(c lc e)`. -/
def coef (a l c e lb lc : ℕ) : ℝ := (-1) ^ (a + lb + e) * wr l lb lc * six a l c lc e lb

/-- The enlarged corner in sector `s`, between the slots `(l, q)` and `(l', r)`. -/
def redM (s l q l' r : ℕ) : ℝ :=
  ∑ m ∈ range (D.nl r q), coef six wr (s / 2) l' (D.secOf r / 2) (D.secOf q / 2) l (D.deg r q m) * A r q m

/-- `redM` as a matrix, which is zero outside the slots of the sector. -/
def slotM (s : ℕ) : Matrix (Slot D) (Slot D) ℝ :=
  of fun i i' => if Joins s (D.secOf i.2) i.1 then
    if Joins s (D.secOf i'.2) i'.1 then redM D six wr A s i.1 i.2 i'.1 i'.2 else 0 else 0

end defs

variable {D : Data} {t six : ℕ → ℕ → ℕ → ℕ → ℕ → ℕ → ℝ} {wr A : ℕ → ℕ → ℕ → ℝ} {s z p q l l' : ℕ}

theorem Joins.deg_lt (h : Joins s (D.secOf p) l) (hD : D.Valid) (hs : s < 130) (hp : p < D.nMult) : l < 130 := by
  have := hD.sec_lt hp
  --> this : D.secOf p < 130
  replace h := h.1.2.1
  --> h : l ≤ D.secOf p / 2 + s / 2
  omega

/-- Not a `rfl` lemma, which would let the kernel expand a sum over `Leg 130`. -/
theorem corner_apply {H V : Type} [Fintype H] (w : H → H → H → ℝ) (A : H → Matrix V V ℝ) (p q : H × V) :
    corner w A p q = ∑ a, w a p.1 q.1 * A a p.2 q.2 := (rfl)

theorem corner_triangle (h : ThreeJ t six) (hw : Reduced wr) {c l' r : ℕ} (l q a : ℕ)
    (z : Fin (2 * c + 1)) (y' : Fin (2 * l' + 1)) (v : Fin (2 * r + 1)) (A : ℝ) :
    ∑ y : Fin (2 * l + 1), ∑ u : Fin (2 * q + 1), ∑ x : Fin (2 * a + 1),
      t c l q z y u * (wr a l l' * t a l l' x y y' * (A * t r a q v x u))
      = coef six wr c l' r q l a * A * t c l' r z y' v := by
  rw [coef, hw.symm.swap12 l', hw.symm.swap23 l, hw.symm.swap12 l]
  --> ⊢ … = (-1) ^ (c + l + q) * wr a l l' * six c l' r a q l * A * t c l' r ↑z ↑y' ↑v
  by_cases e : (a + l + l') % 2 = 0; swap
  --> e : ¬(a + l + l') % 2 = 0
  · simp [hw.zero a l l' fun h' => e h'.2]
  --> e : (a + l + l') % 2 = 0
  refine Eq.trans ?_ ((congrArg ((-1) ^ (c + l + q) * wr a l l' * A * ·)
    (h.recouple c l' r a q l z y' v z.2 y'.2 v.2)).trans (by ring))
  --> ⊢ … = (-1) ^ (c + l + q) * wr a l l' * A * ∑ u ∈ range (2 * a + 1), ∑ v_1 ∈ range (2 * q + 1), ∑ r_1 ∈ range (2 * l + 1), t c q l (↑z) v_1 r_1 * t l' l a (↑y') r_1 u * t r a q (↑v) u v_1
  simp only [sum_range, mul_sum]
  --> ⊢ … = ∑ x, ∑ x_1, ∑ i, (-1) ^ (c + l + q) * wr a l l' * A * (t c q l ↑z ↑x_1 ↑i * t l' l a ↑y' ↑i ↑x * t r a q ↑v ↑x ↑x_1)
  rw [sum_comm, sum_comm_cycle]
  --> ⊢ ∑ z_1, ∑ x, ∑ y, t c l q ↑z ↑y ↑x * (wr a l l' * t a l l' ↑z_1 ↑y ↑y' * (A * t r a q ↑v ↑z_1 ↑x)) = …
  refine sum_congr rfl fun x _ => sum_congr rfl fun u _ => sum_congr rfl fun y _ => ?_
  --> x : Fin (2 * a + 1);  x✝² : x ∈ univ;  u : Fin (2 * q + 1);  x✝¹ : u ∈ univ;  y : Fin (2 * l + 1)
  --> x✝ : y ∈ univ
  --> ⊢ t c l q ↑z ↑y ↑u * (wr a l l' * t a l l' ↑x ↑y ↑y' * (A * t r a q ↑v ↑x ↑u)) = (-1) ^ (c + l + q) * wr a l l' * A * (t c q l ↑z ↑u ↑y * t l' l a ↑y' ↑y ↑x * t r a q ↑v ↑x ↑u)
  rw [h.swap c q l, ← h.cyc a l' l, h.swap a l l', (Nat.even_iff.2 e).neg_one_pow]
  --> ⊢ (-1) ^ (c + q + l) * t c q l ↑z ↑u ↑y * … = (-1) ^ (c + l + q) * wr a l l' * A * (t c q l ↑z ↑u ↑y * (1 * t a l l' ↑x ↑y ↑y') * t r a q ↑v ↑x ↑u)
  ring

theorem slotM_zero {i j : Slot D} (h : ¬Joins s (D.secOf j.2) j.1) :
    slotM D six wr A s i j = 0 := by
  rw [slotM, of_apply, if_neg h, ite_self]

variable (hD : D.Valid) (h : ThreeJ t six) (hw : Reduced wr) (hA : D.Symm A)
include hD h hw hA

/-- `M` acts on the slots of a sector as `slotM`. -/
theorem cg_corner (hz : z < 2 * (s / 2) + 1) :
    cg D t s z * corner (wten t wr 130) (D.tenOf t A) = slotM D six wr A s * cg D t s z := by
  ext ⟨l, q⟩ ⟨⟨l', y'⟩, r, v⟩
  --> l : Fin 130;  q : Fin D.nMult;  l' : Fin 130;  y' : Fin (2 * ↑l' + 1);  r : Fin D.nMult
  --> v : Fin (2 * D.spin r + 1)
  --> ⊢ (cg D t s z * …) (l, q) (⟨l', y'⟩, ⟨r, v⟩) = (slotM D six wr A s * cg D t s z) (l, q) (⟨l', y'⟩, ⟨r, v⟩)
  rw [cg_mul, mul_cg, slotM, of_apply]
  dsimp only
  --> ⊢ (if Joins s (D.secOf ↑q) ↑l then ∑ y, ∑ u, t (s / 2) (↑l) (D.spin q) z ↑y ↑u * corner (wten t wr 130) (D.tenOf t A) (⟨l, y⟩, ⟨q, u⟩) (⟨l', y'⟩, ⟨r, v⟩) else 0) = (if Joins s (D.secOf ↑q) ↑l then if Joins s (D.secOf ↑r) ↑l' then redM D six wr A s ↑l ↑q ↑l' ↑r else 0 else 0) * if Joins s (D.secOf ↑r) ↑l' then t (s / 2) (↑l') (D.spin r) z ↑y' ↑v else 0
  by_cases h1 : Joins s (D.secOf q) l; swap
  --> h1 : ¬Joins s (D.secOf ↑q) ↑l
  · rw [if_neg h1, if_neg h1, zero_mul]
  --> h1 : Joins s (D.secOf ↑q) ↑l
  rw [if_pos h1, if_pos h1]
  --> ⊢ … = (if Joins s (D.secOf ↑r) ↑l' then redM D six wr A s ↑l ↑q ↑l' ↑r else 0) * …
  trans redM D six wr A s l q l' r * t (s / 2) l' (D.spin r) z y' v
  --> ⊢ … = redM D six wr A s ↑l ↑q ↑l' ↑r * t (s / 2) (↑l') (D.spin r) z ↑y' ↑v
  · simp only [corner_apply, fun a u => hA.tenOf h a ⟨q, u⟩ ⟨r, v⟩]
    --> ⊢ ∑ x, ∑ x_1, t (s / 2) (↑l) (D.spin q) z ↑x ↑x_1 * ∑ x_2, wten t wr 130 x_2 ⟨l, x⟩ ⟨l', y'⟩ * D.tenOf t A x_2 ⟨r, v⟩ ⟨q, x_1⟩ = …
    rw [redM, ← hD.sum_l r.2 q.2 fun a m =>
      coef six wr (s / 2) l' (D.secOf r / 2) (D.secOf q / 2) l a * A r q m, sum_mul, sum_range]
    --> ⊢ … = ∑ i, (if Joins (D.secOf ↑r) (D.secOf ↑q) ↑i then coef six wr (s / 2) (↑l') (D.secOf ↑r / 2) (D.secOf ↑q / 2) ↑l ↑i * A (↑r) (↑q) ((↑i - lowL (D.secOf ↑r) (D.secOf ↑q)) / 2) else 0) * t (s / 2) (↑l') (D.spin r) z ↑y' ↑v
    simp only [Fintype.sum_sigma, mul_sum]
    --> ⊢ ∑ x, ∑ x_1, ∑ x_2, ∑ i, t (s / 2) (↑l) (D.spin q) z ↑x ↑x_1 * (wten t wr 130 ⟨x_2, i⟩ ⟨l, x⟩ ⟨l', y'⟩ * D.tenOf t A ⟨x_2, i⟩ ⟨r, v⟩ ⟨q, x_1⟩) = …
    rw [sum_comm_cycle]
    --> ⊢ ∑ z_1, ∑ x, ∑ y, ∑ i, t (s / 2) (↑l) (D.spin q) z ↑x ↑y * (wten t wr 130 ⟨z_1, i⟩ ⟨l, x⟩ ⟨l', y'⟩ * D.tenOf t A ⟨z_1, i⟩ ⟨r, v⟩ ⟨q, y⟩) = …
    refine sum_congr rfl fun a _ => (corner_triangle h hw l (D.spin q) a ⟨z, hz⟩ y' v (D.lift A a r q)).trans ?_
    --> a : Fin 130;  x✝ : a ∈ univ
    --> ⊢ coef six wr (s / 2) (↑l') (D.spin r) (D.spin q) ↑l ↑a * D.lift A ↑a ↑r ↑q * t (s / 2) (↑l') (D.spin r) ↑⟨z, hz⟩ ↑y' ↑v = (if Joins (D.secOf ↑r) (D.secOf ↑q) ↑a then coef six wr (s / 2) (↑l') (D.secOf ↑r / 2) (D.secOf ↑q / 2) ↑l ↑a * A (↑r) (↑q) ((↑a - lowL (D.secOf ↑r) (D.secOf ↑q)) / 2) else 0) * t (s / 2) (↑l') (D.spin r) z ↑y' ↑v
    rw [Data.lift, mul_ite_zero]
    --> ⊢ (if Joins (D.secOf ↑r) (D.secOf ↑q) ↑a then … * … else 0) * t (s / 2) (↑l') (D.spin r) ↑⟨z, hz⟩ ↑y' ↑v = (if Joins (D.secOf ↑r) (D.secOf ↑q) ↑a then coef six wr (s / 2) (↑l') (D.secOf ↑r / 2) (D.secOf ↑q / 2) ↑l ↑a * A (↑r) (↑q) ((↑a - lowL (D.secOf ↑r) (D.secOf ↑q)) / 2) else 0) * t (s / 2) (↑l') (D.spin r) z ↑y' ↑v
    rfl
  --> ⊢ redM D six wr A s ↑l ↑q ↑l' ↑r * t (s / 2) (↑l') (D.spin r) z ↑y' ↑v = …
  split_ifs with h2
  --> h2 : Joins s (D.secOf ↑r) ↑l'
  --> ⊢ … = redM D six wr A s ↑l ↑q ↑l' ↑r * t (s / 2) (↑l') (D.spin r) z ↑y' ↑v
  · rfl
  --> h2 : ¬Joins s (D.secOf ↑r) ↑l'
  --> ⊢ redM D six wr A s ↑l ↑q ↑l' ↑r * t (s / 2) (↑l') (D.spin r) z ↑y' ↑v = 0 * 0
  by_cases h3 : Tri (s / 2) l' (D.spin r); swap
  --> h3 : ¬Tri (s / 2) (↑l') (D.spin r)
  · rw [h.zero _ _ _ _ _ _ h3]; /-> ⊢ redM D six wr A s ↑l ↑q ↑l' ↑r * 0 = 0 * 0 -/ ring
  --> h3 : Tri (s / 2) (↑l') (D.spin r)
  rw [redM, sum_eq_zero fun m hm => ?_, zero_mul, zero_mul]
  --> m : ℕ;  hm : m ∈ range (D.nl ↑r ↑q)
  --> ⊢ coef six wr (s / 2) (↑l') (D.secOf ↑r / 2) (D.secOf ↑q / 2) (↑l) (D.deg (↑r) (↑q) m) * A (↑r) (↑q) m = 0
  have e1 := h1.2
  --> e1 : (s / 2 + ↑l + D.secOf ↑q / 2) % 2 = (s + D.secOf ↑q) % 2
  have e2 := not_and.1 h2 h3
  --> e2 : ¬(s / 2 + ↑l' + D.secOf ↑r / 2) % 2 = (s + D.secOf ↑r) % 2
  have e3 := (joins_lowL (mem_range.1 hm)).2
  --> e3 : (D.secOf ↑r / 2 + (lowL (D.secOf ↑r) (D.secOf ↑q) + 2 * m) + D.secOf ↑q / 2) % 2 = (D.secOf ↑r + D.secOf ↑q) % 2
  rw [coef, hw.zero _ _ _ (not_and_of_not_right _ (by unfold Data.deg; clear * - e1 e2 e3; /-> ⊢ ¬(↑l' + ↑l + (lowL (D.secOf ↑r) (D.secOf ↑q) + 2 * m)) % 2 = 0 -/ omega))]
  --> ⊢ (-1) ^ (s / 2 + ↑l + D.secOf ↑q / 2) * 0 * six (s / 2) (↑l') (D.secOf ↑r / 2) (D.deg (↑r) (↑q) m) (D.secOf ↑q / 2) ↑l * A (↑r) (↑q) m = 0
  ring

theorem hsq_projH_corner (k : Cls) :
    hsq (projH D t k * corner (wten t wr 130) (D.tenOf t A)) = hsq (slotM D six wr A k.1) :=
  hsq_projH h k (cg_corner hD h hw hA k.2.2) fun _ _ => slotM_zero

theorem slotM_symm : (slotM D six wr A s)ᵀ = slotM D six wr A s := by
  have e : (slotM D six wr A s)ᵀ = dimOf s • (cg D t s 0 * (cg D t s 0 * corner (wten t wr 130) (D.tenOf t A))ᵀ) := by
    ext i j
    --> i j : Slot D  ⊢ (slotM D six wr A s)ᵀ i j = (dimOf s • …) i j
    rw [cg_corner hD h hw hA (Nat.succ_pos _), Matrix.smul_apply, cg_mul]
    --> ⊢ (slotM D six wr A s)ᵀ i j = dimOf s • if Joins s (D.secOf ↑i.2) ↑i.1 then ∑ y, ∑ u, t (s / 2) (↑i.1) (D.spin i.2) 0 ↑y ↑u * (slotM D six wr A s * cg D t s 0)ᵀ (⟨i.1, y⟩, ⟨i.2, u⟩) j else 0
    simp only [transpose_apply, mul_cg, mul_left_comm (t ..), ← mul_sum]
    --> ⊢ slotM D six wr A s j i = dimOf s • if Joins s (D.secOf ↑i.2) ↑i.1 then slotM D six wr A s j (i.1, i.2) * ∑ i_1, ∑ i_2, t (s / 2) (↑i.1) (D.spin i.2) 0 ↑i_1 ↑i_2 * if Joins s (D.secOf ↑i.2) ↑i.1 then t (s / 2) (↑i.1) (D.spin i.2) 0 ↑i_1 ↑i_2 else 0 else 0
    split_ifs with h1
    --> h1 : Joins s (D.secOf ↑i.2) ↑i.1
    --> ⊢ slotM D six wr A s j i = dimOf s • (slotM D six wr A s j (i.1, i.2) * ∑ x, ∑ x_1, t (s / 2) (↑i.1) (D.spin i.2) 0 ↑x ↑x_1 * t (s / 2) (↑i.1) (D.spin i.2) 0 ↑x ↑x_1)
    · simp only [← sq, smul_eq_mul, mul_left_comm (dimOf s), orth_slot h (Nat.succ_pos _) h1, mul_one]
    --> h1 : ¬Joins s (D.secOf ↑i.2) ↑i.1  ⊢ slotM D six wr A s j i = dimOf s • 0
    · rw [slotM_zero h1, smul_zero]
  rw [e, ← transpose_transpose (slotM D six wr A s), e]
  --> ⊢ dimOf s • (cg D t s 0 * (cg D t s 0 * corner (wten t wr 130) (D.tenOf t A))ᵀ) = (dimOf s • (cg D t s 0 * (cg D t s 0 * corner (wten t wr 130) (D.tenOf t A))ᵀ))ᵀ
  simp only [transpose_smul, transpose_mul, transpose_transpose, Matrix.mul_assoc, corner_symm (symm3_wten h hw 130) (hA.tenOf h)]

theorem redM_symm (hs : s < 130) (hp : p < D.nMult) (hq : q < D.nMult) (h1 : Joins s (D.secOf p) l) (h2 : Joins s (D.secOf q) l') :
    redM D six wr A s l p l' q = redM D six wr A s l' q l p := by
  simpa only [transpose_apply, slotM, of_apply, if_pos h1, if_pos h2] using
    congrFun₂ (slotM_symm (s := s) hD h hw hA) (⟨l', h2.deg_lt hD hs hq⟩, ⟨q, hq⟩) (⟨l, h1.deg_lt hD hs hp⟩, ⟨p, hp⟩)

/-- So an invariant tensor times `M` is invariant. -/
theorem rowOf_corner (X : ℕ → ℕ → ℕ → ℝ) : rowOf D t X * corner (wten t wr 130) (D.tenOf t A) = rowOf D t fun p q m =>
    ∑ i ∈ slotsOf D (D.secOf p), X p i.1 i.2 * redM D six wr A (D.secOf p) (D.deg p i.1 i.2) i.1 (D.deg p q m) q := by
  ext α j
  --> α : D.V;  j : Leg 130 × D.V  ⊢ (rowOf D t X * …) α j = rowOf D t (fun p q m => …) α j
  have e (i) := (congrFun₂ (cg_corner (s := D.secOf α.1) hD h hw hA α.2.2) i j).trans (mul_cg ..)
  --> e : ∀ (i : Slot D), (cg D t (D.secOf ↑α.fst) ↑α.snd * corner (wten t wr 130) (D.tenOf t A)) i j = slotM D six wr A (D.secOf ↑α.fst) i (j.1.fst, j.2.fst) * if Joins (D.secOf ↑α.fst) (D.secOf ↑j.2.fst) ↑j.1.fst then t (D.secOf ↑α.fst / 2) (↑j.1.fst) (D.spin j.2.fst) ↑α.snd ↑j.1.snd ↑j.2.snd else 0
  rw [rowOf_apply, Data.lift]
  split_ifs at e ⊢ with c
  --> c : Joins (D.secOf ↑α.fst) (D.secOf ↑j.2.fst) ↑j.1.fst;  e : ∀ (i : Slot D), … = … * …
  --> ⊢ … = (∑ i ∈ slotsOf D (D.secOf ↑α.fst), X (↑α.fst) i.fst i.snd * redM D six wr A (D.secOf ↑α.fst) (D.deg (↑α.fst) i.fst i.snd) i.fst (D.deg (↑α.fst) (↑j.2.fst) ((↑j.1.fst - lowL (D.secOf ↑α.fst) (D.secOf ↑j.2.fst)) / 2)) ↑j.2.fst) * t (D.secOf ↑α.fst / 2) (↑j.1.fst) (D.spin j.2.fst) ↑α.snd ↑j.1.snd ↑j.2.snd
  · simp only [Data.deg, Joins.eq c, sum_mul, mul_assoc]
    --> ⊢ … = ∑ x ∈ slotsOf D (D.secOf ↑α.fst), X (↑α.fst) x.fst x.snd * (redM D six wr A (D.secOf ↑α.fst) (lowL (D.secOf ↑α.fst) (D.secOf x.fst) + 2 * x.snd) x.fst ↑j.1.fst ↑j.2.fst * …)
    exact rowOf_mul hD (fun q m => redM D six wr A _ (D.deg α.1 q m) q _ _ * _) fun i hi => by
      --> i : Slot D;  hi : Joins (D.secOf ↑α.fst) (D.secOf ↑i.2) ↑i.1
      --> ⊢ (cg D t (D.secOf ↑α.fst) ↑α.snd * …) i j = redM D six wr A (D.secOf ↑α.fst) (D.deg (↑α.fst) (↑i.2) ((↑i.1 - lowL (D.secOf ↑α.fst) (D.secOf ↑i.2)) / 2)) ↑i.2 ↑j.1.fst ↑j.2.fst * …
      rw [e, slotM, of_apply, if_pos hi, if_pos c, Data.deg, hi.eq]
  --> c : ¬Joins (D.secOf ↑α.fst) (D.secOf ↑j.2.fst) ↑j.1.fst;  e : ∀ (i : Slot D), … = … * 0
  --> ⊢ (rowOf D t X * corner (wten t wr 130) (D.tenOf t A)) α j = 0 * 0
  · exact (rowOf_mul hD 0 fun i _ => (e i).trans (mul_zero _)).trans (by simp)

end

end Kagome

end

section -- Symmetry.Errors


/-! The errors `t` and `e` of the corner equations, in terms of reduced elements. -/

namespace Kagome

noncomputable section

open Matrix Finset

section defs

variable (D : Data) (six : ℕ → ℕ → ℕ → ℕ → ℕ → ℕ → ℝ) (wr A : ℕ → ℕ → ℕ → ℝ)

/-- `x = AC`. -/
def redX (p q m : ℕ) : ℝ := A p q m * D.valC q

/-- `xM`, with weights on the entries of `x`. -/
def redStar (g : ℕ → ℕ → ℝ) (p q m : ℕ) : ℝ := ∑ i ∈ slotsOf D (D.secOf p),
  g p i.1 * redX D A p i.1 i.2 * redM D six wr A (D.secOf p) (D.deg p i.1 i.2) i.1 (D.deg p q m) q

/-- `t = xM - Cx`. -/
def redT (p q m : ℕ) : ℝ := redStar D six wr A 1 p q m - D.valC p * redX D A p q m

/-- `e = C⁻²xxᵀC⁻² - 1`. -/
def redE (p q : ℕ) : ℝ := (∑ i ∈ slotsOf D (D.secOf p), redX D A p i.1 i.2 * redX D A q i.1 i.2)
  / (dimOf (D.secOf p) * D.valC p ^ 2 * D.valC q ^ 2) - if p = q then 1 else 0

/-- A weighted squared norm of the block of `e` in sector `s`. -/
def edgeSum (f : ℝ → ℝ → ℝ) (s : ℕ) : ℝ := ∑ p ∈ mults D s, ∑ q ∈ mults D s, f (D.valC p) (D.valC q) * redE D A p q ^ 2

end defs

variable {D : Data} {t six : ℕ → ℕ → ℕ → ℕ → ℕ → ℕ → ℝ} {wr A : ℕ → ℕ → ℕ → ℝ}

theorem rowOf_redX (α : D.V) (i : Leg 130 × D.V) : rowOf D t (redX D A) α i = D.tenOf t A i.1 α i.2 * D.c i.2 := by
  unfold redX
  --> ⊢ rowOf D t (fun p q m => A p q m * D.valC q) α i = D.tenOf t A i.1 α i.2 * D.c i.2
  simp only [mul_comm _ (D.valC _), Data.c]
  --> ⊢ rowOf D t (fun p q m => D.valC q * A p q m) α i = D.valC ↑i.2.fst * D.tenOf t A i.1 α i.2
  exact (rowOf_scale (fun _ => D.valC) ..).symm

theorem cR_eq : cR D.c (D.tenOf t A) = rowOf D t fun p q m => (D.valC p ^ 2)⁻¹ * redX D A p q m := by
  ext α i
  --> α : D.V;  i : Leg 130 × D.V
  --> ⊢ cR D.c (D.tenOf t A) α i = rowOf D t (fun p q m => (D.valC p ^ 2)⁻¹ * redX D A p q m) α i
  rw [← rowOf_scale, rowOf_redX]
  --> ⊢ cR D.c (D.tenOf t A) α i = (D.valC ↑α.fst ^ 2)⁻¹ * (D.tenOf t A i.1 α i.2 * D.c i.2)
  exact div_eq_inv_mul ..

variable (hD : D.Valid) (h : ThreeJ t six)
include hD h

theorem err1_apply (α β : D.V) : err1 D.c (D.tenOf t A) α β
    = if D.secOf α.1 = D.secOf β.1 ∧ α.2.val = β.2.val then redE D A α.1 β.1 else 0 := by
  have e : α = β ↔ (D.secOf α.1 = D.secOf β.1 ∧ α.2.val = β.2.val) ∧ α.1.val = β.1.val :=
    ⟨fun e => e ▸ ⟨⟨rfl, rfl⟩, rfl⟩, fun e => Sigma.ext (Fin.ext e.2) ((Fin.heq_ext_iff (by rw [Fin.ext e.2])).2 e.1.2)⟩
  rw [err1, cR_eq, Matrix.sub_apply, rowOf_gram hD h, one_apply, if_congr e rfl rfl, ite_and (_ ∧ _), ite_sub_ite, sub_zero,
    redE, sum_div, sum_div]
  exact if_congr .rfl (congrArg (· - _) (sum_congr rfl fun _ _ => by ring)) rfl

theorem row_err1 (f : ℝ → ℝ → ℝ) (α : D.V) : ∑ β, f (D.c α) (D.c β) * err1 D.c (D.tenOf t A) α β ^ 2
    = ∑ q ∈ mults D (D.secOf α.1), f (D.valC α.1) (D.valC q) * redE D A α.1 q ^ 2 := by
  simp only [← sum_components α.2.2, err1_apply hD h, ite_pow, zero_pow two_ne_zero, mul_ite_zero, Data.c]

theorem sum_err1 (f : ℝ → ℝ → ℝ) :
    ∑ α, ∑ β, f (D.c α) (D.c β) * err1 D.c (D.tenOf t A) α β ^ 2 = ∑ s ∈ range D.nSec, dimOf s * edgeSum D A f s := by
  simp only [row_err1 hD h, edgeSum, ← sum_by_sector hD]

theorem opLe_err1 {F : ℝ → ℝ → ℝ} (hF : ∀ s < D.nSec, edgeSum D A F s ≤ 0.1 ^ 2) (f : ℝ → ℝ → ℝ) (x : ℝ) (x0 : 0 ≤ x)
    (hf : ∀ a b, (0.1 * f a b) ^ 2 ≤ x ^ 2 * F a b) : OpLe (of fun α β => f (D.c α) (D.c β) * err1 D.c (D.tenOf t A) α β) x := by
  refine ⟨x0, (inter_projV fun α β e => ?_).op_le (resol_projV hD) (resol_projV hD) fun k => ?_⟩
  --> α β : D.V;  e : ¬(D.secOf ↑α.fst = D.secOf ↑β.fst ∧ ↑α.snd = ↑β.snd)
  --> ⊢ of (fun α β => f (D.c α) (D.c β) * err1 D.c (D.tenOf t A) α β) α β = 0
  · rw [of_apply, err1_apply hD h, if_neg e, mul_zero]
  --> k : Cls  ⊢ hsq (projV D k * of fun α β => f (D.c α) (D.c β) * err1 D.c (D.tenOf t A) α β) ≤ x ^ 2
  refine le_of_eq_of_le (b := edgeSum D A (f · · ^ 2) k.1) ?_ ?_
  --> ⊢ … = edgeSum D A (fun x1 x2 => f x1 x2 ^ 2) ↑k.fst
  · refine ((resol_projV hD).hsq_eq ..).trans (trace_projV k fun α e => ?_)
    --> α : D.V;  e : ↑k.fst = D.secOf ↑α.fst
    --> ⊢ ((of …) * (of fun α β => f (D.c α) (D.c β) * err1 D.c (D.tenOf t A) α β)ᵀ) α α = ∑ q ∈ mults D ↑k.fst, (fun x1 x2 => f x1 x2 ^ 2) (D.valC ↑α.fst) (D.valC q) * redE D A (↑α.fst) q ^ 2
    simp only [Matrix.mul_apply, transpose_apply, of_apply, ← sq, mul_pow, e, row_err1 hD h (f · · ^ 2)]
  --> ⊢ edgeSum D A (fun x1 x2 => f x1 x2 ^ 2) ↑k.fst ≤ x ^ 2
  obtain hs | hs := le_or_gt D.nSec k.1.val
  --> hs : D.nSec ≤ ↑k.fst
  · rw [edgeSum, mults_eq_empty hD hs]
    --> ⊢ ∑ p ∈ ∅, ∑ q ∈ ∅, f (D.valC p) (D.valC q) ^ 2 * redE D A p q ^ 2 ≤ x ^ 2
    exact sq_nonneg _
  --> hs : ↑k.fst < D.nSec
  refine le_of_mul_le_mul_right (le_trans ?_ (mul_le_mul_of_nonneg_left (hF _ hs) (sq_nonneg x))) (by norm_num)
  --> ⊢ edgeSum D A (fun x1 x2 => f x1 x2 ^ 2) ↑k.fst * 0.1 ^ 2 ≤ x ^ 2 * edgeSum D A F ↑k.fst
  simp only [edgeSum, mul_sum, sum_mul]
  --> ⊢ ∑ x ∈ mults D ↑k.fst, ∑ i ∈ mults D ↑k.fst, f (D.valC x) (D.valC i) ^ 2 * redE D A x i ^ 2 * 0.1 ^ 2 ≤ ∑ x_1 ∈ mults D ↑k.fst, ∑ i ∈ mults D ↑k.fst, x ^ 2 * (F (D.valC x_1) (D.valC i) * redE D A x_1 i ^ 2)
  exact sum_le_sum fun p _ => sum_le_sum fun q _ => by linear_combination redE D A p q ^ 2 * hf (D.valC p) (D.valC q)

variable (hw : Reduced wr) (hA : D.Symm A)
include hw hA

theorem rowOf_redStar (g : ℕ → ℕ → ℝ) (α : D.V) (i : Leg 130 × D.V) : rowOf D t (redStar D six wr A g) α i
    = ∑ j, g α.1 j.2.1 * (D.tenOf t A j.1 α j.2 * D.c j.2) * corner (wten t wr 130) (D.tenOf t A) j i := by
  refine (congrFun₂ (rowOf_corner hD h hw hA fun p q m => g p q * redX D A p q m) α i).symm.trans ?_
  --> ⊢ ((rowOf D t fun p q m => g p q * redX D A p q m) * corner (wten t wr 130) (D.tenOf t A)) α i = …
  simp only [Matrix.mul_apply, ← rowOf_scale, rowOf_redX]

theorem rowOf_redT (α : D.V) (i : Leg 130 × D.V) : rowOf D t (redT D six wr A) α i = tri (wten t wr 130) D.c (D.tenOf t A) α i := by
  refine (Data.tenOf_sub ..).symm.trans (.trans ?_ (tri_apply (symm3_wten h hw 130) (hA.tenOf h) ..).symm)
  --> ⊢ D.tenOf t (redStar D six wr A 1) i.1 α i.2 - D.tenOf t (fun p q m => D.valC p * redX D A p q m) i.1 α i.2 = ∑ q, D.tenOf t A q.1 α q.2 * D.c q.2 * corner (wten t wr 130) (D.tenOf t A) q i - D.c α * (D.tenOf t A i.1 α i.2 * D.c i.2)
  refine congrArg₂ _ ((rowOf_redStar hD h hw hA ..).trans ?_) ((rowOf_scale ..).symm.trans (congrArg _ (rowOf_redX ..)))
  --> ⊢ ∑ j, 1 ↑α.fst ↑j.2.fst * (D.tenOf t A j.1 α j.2 * D.c j.2) * corner (wten t wr 130) (D.tenOf t A) j i = …
  simp only [Pi.one_apply, one_mul]

end

end Kagome

end

section -- Symmetry.Half


/-! As `t` is symmetric, only the entries on one side of its diagonal are needed, for any order of the multiplets.
Likewise, a triangle need only be counted from its last corner. -/

namespace Kagome

noncomputable section

open Matrix Finset

section defs

variable (D : Data) (six : ℕ → ℕ → ℕ → ℕ → ℕ → ℕ → ℝ) (wr A : ℕ → ℕ → ℕ → ℝ) (rank : ℕ → ℕ) (g : ℕ → ℕ → ℝ)

/-- The weight of an entry in a sum over one side of the diagonal. -/
def share (p q : ℕ) : ℝ := if rank p < rank q then 0 else if rank p = rank q then 1 / 2 else 1

/-- The diagonal. `share` counts only three quarters of a triangle that lies on it. -/
def tie (p q : ℕ) : ℝ := if rank p = rank q then 1 else 0

/-- `‖t‖²` with the weights `u` on its rows, from one side. -/
def triSum (u : ℕ → ℝ) (s : ℕ) : ℝ := secDot D (fun p q => share rank p q * (u p + u q)) (redT D six wr A) (redT D six wr A) s

/-- `-Tr C⁻³txᵀ`. Here and below, `g` weighs the entries of `x`. -/
def pullSum (s : ℕ) : ℝ := secDot D (fun p q => -(g p q / D.valC p ^ 3)) (redT D six wr A) (redX D A) s

/-- `Tr CxMxᵀ`. -/
def starSum (s : ℕ) : ℝ := secDot D (fun p q => g p q * D.valC p) (redX D A) (redStar D six wr A g) s

/-- `Tr C²xxᵀ`, with the weights on one factor. -/
def massSum (s : ℕ) : ℝ := secDot D (fun p q => g p q * D.valC p ^ 2) (redX D A) (redX D A) s

/-- The squared norm of row `p` of `x`, on the other side. -/
def afterOf (p : ℕ) : ℝ := ∑ i ∈ slotsOf D (D.secOf p), share rank i.1 p * (redX D A p i.1 i.2 * redX D A p i.1 i.2)

end defs

variable {D : Data} {t six : ℕ → ℕ → ℕ → ℕ → ℕ → ℕ → ℝ} {wr A X Y : ℕ → ℕ → ℕ → ℝ} {rank : ℕ → ℕ} {s : ℕ} {a b : ℝ}

theorem share_swap (rank : ℕ → ℕ) (p q : ℕ) : share rank q p = 1 - share rank p q := by
  unfold share
  --> ⊢ (if rank q < rank p then 0 else if rank q = rank p then 1 / 2 else 1) = 1 - if rank p < rank q then 0 else if rank p = rank q then 1 / 2 else 1
  split_ifs <;> first | omega | norm_num

theorem share_mem (rank : ℕ → ℕ) (p q : ℕ) : 0 ≤ share rank p q ∧ share rank p q ≤ 1 := by
  unfold share
  --> ⊢ (0 ≤ if rank p < rank q then 0 else if rank p = rank q then 1 / 2 else 1) ∧ (if rank p < rank q then 0 else if rank p = rank q then 1 / 2 else 1) ≤ 1
  split_ifs <;> norm_num

theorem sum_share (rank : ℕ → ℕ) {I : Finset ℕ} {f : ℕ → ℕ → ℝ} (h : ∀ p ∈ I, ∀ q ∈ I, f p q = f q p) :
    ∑ p ∈ I, ∑ q ∈ I, f p q = 2 * ∑ p ∈ I, ∑ q ∈ I, share rank p q * f p q := by
  conv_rhs => rw [two_mul]; rhs; rw [sum_comm]
  --> ⊢ ∑ p ∈ I, ∑ q ∈ I, f p q = ∑ p ∈ I, ∑ q ∈ I, share rank p q * f p q + ∑ y ∈ I, ∑ x ∈ I, share rank x y * f x y
  simp only [← sum_add_distrib]
  --> ⊢ ∑ p ∈ I, ∑ q ∈ I, f p q = ∑ x ∈ I, ∑ x_1 ∈ I, (share rank x x_1 * f x x_1 + share rank x_1 x * f x_1 x)
  exact sum_congr rfl fun p hp => sum_congr rfl fun q hq => by rw [h p hp q hq, share_swap rank p]; /-> p : ℕ;  hp : p ∈ I;  q : ℕ;  hq : q ∈ I  ⊢ f q p = share rank p q * f q p + (1 - share rank p q) * f q p -/ ring

theorem share_cycle (rank : ℕ → ℕ) (p q r : ℕ) : share rank p q * share rank p r + share rank q r * share rank q p
    + share rank r p * share rank r q + tie rank p q * tie rank p r / 4 = 1 := by
  have e (p q) : rank p < rank q ∧ share rank p q = 0 ∧ tie rank p q = 0 ∨ rank p = rank q ∧ share rank p q = 1 / 2 ∧ tie rank p q = 1
      ∨ rank q < rank p ∧ share rank p q = 1 ∧ tie rank p q = 0 :=
    (lt_trichotomy ..).imp3 (fun h => ⟨h, if_pos h, if_neg h.ne⟩) (fun h => ⟨h, (if_neg h.not_lt).trans (if_pos h), if_pos h⟩)
      fun h => ⟨h, (if_neg h.not_gt).trans (if_neg h.ne'), if_neg h.ne'⟩
  rw [share_swap rank p q, share_swap rank p r, share_swap rank q r]
  --> ⊢ share rank p q * share rank p r + share rank q r * (1 - share rank p q) + (1 - share rank p r) * (1 - share rank q r) + tie rank p q * tie rank p r / 4 = 1
  rcases e p q, e p r, e q r with ⟨a | a | a, b | b | b, c | c | c⟩ <;> rw [a.2.1, a.2.2, b.2.1, b.2.2, c.2.1] <;>
    first | omega | ring1

/-- Only the symmetric part of a tensor counts in its sum. -/
theorem sum_symm {H V : Type} [Fintype H] [Fintype V] {f g : V → H × V → ℝ}
    (e : ∀ a α β, f α (a, β) + f β (a, α) = g α (a, β) + g β (a, α)) : ∑ α, ∑ i, f α i = ∑ α, ∑ i, g α i := by
  have key (f : V → H × V → ℝ) : ∑ α, ∑ i, f α i = (∑ α, ∑ β, ∑ a, (f α (a, β) + f β (a, α))) / 2 := by
    simp only [Fintype.sum_prod_type_right, sum_add_distrib]
    --> ⊢ ∑ x, ∑ y, ∑ x_1, f x (x_1, y) = (∑ x, ∑ y, ∑ x_1, f x (x_1, y) + ∑ x, ∑ x_1, ∑ x_2, f x_1 (x_2, x)) / 2
    rw [sum_comm, add_self_div_two]
  simp only [key, e]

/-- `Tr CxMxᵀ` is a sum over triangles, with a cyclic symmetry. -/
theorem triangles {H V : Type} [Fintype H] [Fintype V] {w : H → H → H → ℝ} {A : H → Matrix V V ℝ} (hw : Symm3 w)
    (hA : ∀ a α β, A a α β = A a β α) (c : V → ℝ) (r : V → ℕ) (T : (ℕ → ℕ → ℝ) → ℝ)
    (hT : ∀ g, T g = ∑ α, ∑ i : H × V, g (r α) (r i.2) * c α
      * (A i.1 α i.2 * c i.2 * ∑ j, g (r α) (r j.2) * (A j.1 α j.2 * c j.2) * corner w A j i)) :
    T 1 = 3 * T (share rank) + T (tie rank) / 4 := by
  obtain ⟨F, hF⟩ : ∃ F, F = fun α β γ => ∑ a, ∑ b, ∑ d, w d b a * (c α * A a α β * c β * A d β γ * c γ * A b γ α) := ⟨_, rfl⟩
  replace hT (g) : T g = ∑ α, ∑ β, ∑ γ, g (r α) (r β) * g (r α) (r γ) * F α β γ := by
    simp only [hT, hF, corner_apply, Fintype.sum_prod_type_right, mul_sum, sum_comm (γ := H) (α := V)]
    --> ⊢ ∑ x, ∑ x_1, ∑ y, ∑ x_2, ∑ x_3, ∑ x_4, g (r x) (r x_1) * c x * (A x_2 x x_1 * c x_1 * (g (r x) (r y) * (A x_3 x y * c y) * (w x_4 x_3 x_2 * A x_4 y x_1))) = ∑ x, ∑ x_1, ∑ x_2, ∑ x_3, ∑ x_4, ∑ i, g (r x) (r x_1) * g (r x) (r x_2) * (w i x_4 x_3 * (c x * A x_3 x x_1 * c x_1 * A i x_1 x_2 * c x_2 * A x_4 x_2 x))
    congr! 6 with α _ β _ γ _ a _ b _ d
    --> α : V;  a✝⁵ : α ∈ univ;  β : V;  a✝⁴ : β ∈ univ;  γ : V;  a✝³ : γ ∈ univ;  a : H;  a✝² : a ∈ univ
    --> b : H;  a✝¹ : b ∈ univ;  d : H;  a✝ : d ∈ univ
    --> ⊢ g (r α) (r β) * c α * (A a α β * c β * (g (r α) (r γ) * (A b α γ * c γ) * (w d b a * A d γ β))) = g (r α) (r β) * g (r α) (r γ) * (w d b a * (c α * A a α β * c β * A d β γ * c γ * A b γ α))
    rw [hA b, hA d]
    --> ⊢ g (r α) (r β) * c α * (A a α β * c β * (g (r α) (r γ) * (A b γ α * c γ) * (w d b a * A d β γ))) = …
    ring
  have cyc (f : V → V → V → ℝ) : ∑ α, ∑ β, ∑ γ, f α β γ * F α β γ = ∑ α, ∑ β, ∑ γ, f β γ α * F α β γ := by
    rw [sum_comm_cycle, hF]
    --> ⊢ ∑ z, ∑ x, ∑ y, f x y z * (fun α β γ => ∑ a, ∑ b, ∑ d, w d b a * (c α * A a α β * c β * A d β γ * c γ * A b γ α)) x y z = ∑ α, ∑ β, ∑ γ, f β γ α * (fun α β γ => ∑ a, ∑ b, ∑ d, w d b a * (c α * A a α β * c β * A d β γ * c γ * A b γ α)) α β γ
    congr! 4
    --> x✝² : V;  a✝² : x✝² ∈ univ;  x✝¹ : V;  a✝¹ : x✝¹ ∈ univ;  x✝ : V;  a✝ : x✝ ∈ univ
    --> ⊢ … x✝¹ x✝ x✝² = … x✝² x✝¹ x✝
    refine sum_comm_cycle.symm.trans ?_
    --> ⊢ ∑ x, ∑ y, ∑ z, w y x z * (c x✝¹ * A z x✝¹ x✝ * c x✝ * A y x✝ x✝² * c x✝² * A x x✝² x✝¹) = …
    congr! 3
    --> a✝⁵ : x✝⁵ ∈ univ;  a✝⁴ : x✝⁴ ∈ univ;  a✝³ : x✝³ ∈ univ;  x✝² x✝¹ x✝ : H
    --> ⊢ w x✝¹ x✝² x✝ * (c x✝⁴ * A x✝ x✝⁴ x✝³ * c x✝³ * A x✝¹ x✝³ x✝⁵ * c x✝⁵ * A x✝² x✝⁵ x✝⁴) = w x✝ x✝¹ x✝² * (c x✝⁵ * A x✝² x✝⁵ x✝⁴ * c x✝⁴ * A x✝ x✝⁴ x✝³ * c x✝³ * A x✝¹ x✝³ x✝⁵)
    rw [hw.swap23, hw.swap12]
    --> ⊢ w x✝ x✝¹ x✝² * … = …
    ring
  have e := hT 1
  --> e : T 1 = ∑ α, ∑ β, ∑ γ, 1 (r α) (r β) * 1 (r α) (r γ) * F α β γ
  conv_rhs at e => enter [2, α, 2, β, 2, γ, 1]; /-> α β γ : V;  | 1 (r α) (r β) * 1 (r α) (r γ) -/ tactic => exact (one_mul 1).trans (share_cycle rank (r α) (r β) (r γ)).symm
  --> e : T 1 = ∑ α, ∑ β, ∑ γ, (share rank (r α) (r β) * share rank (r α) (r γ) + share rank (r β) (r γ) * share rank (r β) (r α) + share rank (r γ) (r α) * share rank (r γ) (r β) + tie rank (r α) (r β) * tie rank (r α) (r γ) / 4) * F α β γ
  simp only [add_mul, sum_add_distrib, div_mul_eq_mul_div, ← sum_div] at e
  --> e : T 1 = ∑ x, ∑ x_1, ∑ x_2, share rank (r x) (r x_1) * share rank (r x) (r x_2) * F x x_1 x_2 + ∑ x, ∑ x_1, ∑ x_2, share rank (r x_1) (r x_2) * share rank (r x_1) (r x) * F x x_1 x_2 + ∑ x, ∑ x_1, ∑ x_2, share rank (r x_2) (r x) * share rank (r x_2) (r x_1) * F x x_1 x_2 + (∑ i, ∑ i_1, ∑ i_2, tie rank (r i) (r i_1) * tie rank (r i) (r i_2) * F i i_1 i_2) / 4
  rw [cyc fun α β γ => share rank (r γ) (r α) * share rank (r γ) (r β),
    ← cyc fun α β γ => share rank (r α) (r β) * share rank (r α) (r γ), ← hT, ← hT] at e
  --> e : T 1 = T (share rank) + T (share rank) + T (share rank) + T (tie rank) / 4
  linarith only [e]

theorem secDot_nonneg {f : ℕ → ℕ → ℝ} (h : ∀ p q, 0 ≤ f p q) : 0 ≤ secDot D f X X s :=
  sum_nonneg fun _ _ => sum_nonneg fun _ _ => mul_nonneg (h ..) (mul_self_nonneg _)

theorem secDot_le {f g h : ℕ → ℕ → ℝ} (ha : secDot D g X X s ≤ a) (hb : secDot D h Y Y s ≤ b) (g0 : ∀ p q, 0 ≤ g p q)
    (h0 : ∀ p q, 0 ≤ h p q) (hf : ∀ p q, f p q ^ 2 ≤ g p q * h p q) : secDot D f X Y s ≤ √(a * b) := by
  refine Real.le_sqrt_of_sq_le (le_trans ?_ (mul_le_mul ha hb (secDot_nonneg h0) ((secDot_nonneg g0).trans ha)))
  --> ⊢ secDot D f X Y s ^ 2 ≤ secDot D g X X s * secDot D h Y Y s
  simp only [secDot, ← sum_product']
  --> ⊢ (∑ x ∈ mults D s ×ˢ slotsOf D s, f x.1 x.2.fst * (X x.1 x.2.fst x.2.snd * Y x.1 x.2.fst x.2.snd)) ^ 2 ≤ (∑ x ∈ mults D s ×ˢ slotsOf D s, g x.1 x.2.fst * (X x.1 x.2.fst x.2.snd * X x.1 x.2.fst x.2.snd)) * ∑ x ∈ mults D s ×ˢ slotsOf D s, h x.1 x.2.fst * (Y x.1 x.2.fst x.2.snd * Y x.1 x.2.fst x.2.snd)
  refine sum_sq_le_sum_mul_sum_of_sq_le_mul _ (fun _ _ => mul_nonneg (g0 ..) (mul_self_nonneg _))
    (fun _ _ => mul_nonneg (h0 ..) (mul_self_nonneg _)) fun x _ => ?_
  --> x : ℕ × (_ : ℕ) × ℕ;  x✝ : x ∈ mults D s ×ˢ slotsOf D s
  --> ⊢ (f x.1 x.2.fst * …) ^ 2 ≤ … * (h x.1 x.2.fst * …)
  grw [mul_pow, hf]
  --> ⊢ g x.1 x.2.fst * h x.1 x.2.fst * … ^ 2 ≤ …
  exact le_of_eq (by ring)

variable (hD : D.Valid) (h : ThreeJ t six) (hw : Reduced wr) (hA : D.Symm A)
include hD h hw hA

theorem sum_tri_sq (rank : ℕ → ℕ) (u : ℕ → ℝ) : ∑ α : D.V, u α.1 * ∑ i, tri (wten t wr 130) D.c (D.tenOf t A) α i ^ 2
    = ∑ s ∈ range D.nSec, triSum D six wr A rank u s := by
  simp only [triSum, ← sum_rowOf hD h, rowOf_redT hD h hw hA, mul_sum]
  --> ⊢ ∑ x, ∑ i, u ↑x.fst * tri (wten t wr 130) D.c (D.tenOf t A) x i ^ 2 = ∑ x, ∑ x_1, share rank ↑x.fst ↑x_1.2.fst * (u ↑x.fst + u ↑x_1.2.fst) * (tri (wten t wr 130) D.c (D.tenOf t A) x x_1 * tri (wten t wr 130) D.c (D.tenOf t A) x x_1)
  refine sum_symm fun a α β => ?_
  --> a : Leg 130;  α β : D.V  ⊢ (long)
  simp only [tri_symm (symm3_wten h hw 130) (hA.tenOf h) a β α, share_swap rank α.1 β.1]
  ring

/-- `2⟨C³R, t⟩ - Tr C⁶e`, from one side. -/
theorem scalar_eq (rank : ℕ → ℕ) :
    2 * ∑ α, ∑ i : Leg 130 × D.V, D.c α * D.tenOf t A i.1 α i.2 * D.c i.2 * tri (wten t wr 130) D.c (D.tenOf t A) α i
      - ∑ α, D.c α ^ 6 * err1 D.c (D.tenOf t A) α α
    = ∑ s ∈ range D.nSec, (6 * (starSum D six wr A (share rank) s - massSum D A (share rank) s) + starSum D six wr A (tie rank) s / 2)
      + ∑ p ∈ range D.nMult, dimOf (D.secOf p) * D.valC p ^ 6 := by
  have h1 := triangles (rank := rank) (symm3_wten h hw 130) (hA.tenOf h) D.c (·.1) (∑ s ∈ range D.nSec, starSum D six wr A · s)
    fun g => by simp only [starSum, ← sum_rowOf hD h, rowOf_redX, rowOf_redStar hD h hw hA, Data.c]
  --> h1 : ∑ s ∈ range D.nSec, starSum D six wr A 1 s = 3 * ∑ s ∈ range D.nSec, starSum D six wr A (share rank) s + (∑ s ∈ range D.nSec, starSum D six wr A (tie rank) s) / 4
  have h2 : ∑ s ∈ range D.nSec, massSum D A 1 s = 2 * ∑ s ∈ range D.nSec, massSum D A (share rank) s := by
    simp only [massSum, ← sum_rowOf hD h, rowOf_redX, mul_sum univ]
    --> ⊢ ∑ x, ∑ x_1, 1 ↑x.fst ↑x_1.2.fst * D.valC ↑x.fst ^ 2 * (D.tenOf t A x_1.1 x x_1.2 * D.c x_1.2 * (D.tenOf t A x_1.1 x x_1.2 * D.c x_1.2)) = ∑ x, ∑ i, 2 * (share rank ↑x.fst ↑i.2.fst * D.valC ↑x.fst ^ 2 * (D.tenOf t A i.1 x i.2 * D.c i.2 * (D.tenOf t A i.1 x i.2 * D.c i.2)))
    refine sum_symm fun a α β => ?_
    --> a : Leg 130;  α β : D.V  ⊢ (long)
    simp only [hA.tenOf h a β α, share_swap rank α.1 β.1, Pi.one_apply, Data.c]
    ring
  trans 2 * (∑ s ∈ range D.nSec, starSum D six wr A 1 s - ∑ s ∈ range D.nSec, massSum D A 1 s)
    - (∑ s ∈ range D.nSec, massSum D A 1 s - ∑ p ∈ range D.nMult, dimOf (D.secOf p) * D.valC p ^ 6)
  --> ⊢ … = 2 * (∑ s ∈ range D.nSec, starSum D six wr A 1 s - ∑ s ∈ range D.nSec, massSum D A 1 s) - (∑ s ∈ range D.nSec, massSum D A 1 s - …)
  · simp only [starSum, massSum, ← sum_rowOf hD h, ← sum_states, rowOf_redX, rowOf_redStar hD h hw hA, ← sum_sub_distrib,
      tri_apply (symm3_wten h hw 130) (hA.tenOf h), Pi.one_apply, one_mul, Data.c]
    refine congrArg₂ (2 * · - ·) (sum_congr rfl fun _ _ => sum_congr rfl fun _ _ => by ring) (sum_congr rfl fun α _ => ?_)
    --> α : D.V;  x✝ : α ∈ univ
    --> ⊢ D.valC ↑α.fst ^ 6 * err1 D.c (D.tenOf t A) α α = ∑ x, D.valC ↑α.fst ^ 2 * (D.tenOf t A x.1 α x.2 * D.valC ↑x.2.fst * (D.tenOf t A x.1 α x.2 * D.valC ↑x.2.fst)) - D.valC ↑α.fst ^ 6
    rw [err1, Matrix.sub_apply, one_apply_eq, mul_sub_one, Matrix.mul_apply, mul_sum]
    --> ⊢ ∑ i, D.valC ↑α.fst ^ 6 * (cR D.c (D.tenOf t A) α i * (cR D.c (D.tenOf t A))ᵀ i α) - D.valC ↑α.fst ^ 6 = …
    refine congrArg (· - _) (sum_congr rfl fun i _ => ?_)
    --> i : Leg 130 × D.V;  x✝ : i ∈ univ
    --> ⊢ … = D.valC ↑α.fst ^ 2 * (D.tenOf t A i.1 α i.2 * D.valC ↑i.2.fst * (D.tenOf t A i.1 α i.2 * D.valC ↑i.2.fst))
    simp only [transpose_apply, cR, of_apply, Data.c]
    --> ⊢ D.valC ↑α.fst ^ 6 * (… / D.valC ↑α.fst ^ 2 * (D.tenOf t A i.1 α i.2 * D.valC ↑i.2.fst / D.valC ↑α.fst ^ 2)) = D.valC ↑α.fst ^ 2 * (D.tenOf t A i.1 α i.2 * D.valC ↑i.2.fst * …)
    conv_rhs => rw [← div_mul_cancel₀ (_ * D.valC i.2.1) (pow_ne_zero 2 (hD.valC_ne α.1.2))]
    --> ⊢ … = D.valC ↑α.fst ^ 2 * (… / D.valC ↑α.fst ^ 2 * D.valC ↑α.fst ^ 2 * (D.tenOf t A i.1 α i.2 * D.valC ↑i.2.fst / D.valC ↑α.fst ^ 2 * D.valC ↑α.fst ^ 2))
    ring
  --> ⊢ 2 * (∑ s ∈ range D.nSec, starSum D six wr A 1 s - ∑ s ∈ range D.nSec, massSum D A 1 s) - (∑ s ∈ range D.nSec, massSum D A 1 s - …) = ∑ s ∈ range D.nSec, (6 * (starSum D six wr A (share rank) s - massSum D A (share rank) s) + starSum D six wr A (tie rank) s / 2) + ∑ p ∈ range D.nMult, dimOf (D.secOf p) * D.valC p ^ 6
  · simp only [sum_add_distrib, ← mul_sum, sum_sub_distrib, ← sum_div, h1, h2]
    --> ⊢ 2 * (3 * ∑ s ∈ range D.nSec, starSum D six wr A (share rank) s + (∑ s ∈ range D.nSec, starSum D six wr A (tie rank) s) / 4 - 2 * ∑ s ∈ range D.nSec, massSum D A (share rank) s) - (2 * ∑ s ∈ range D.nSec, massSum D A (share rank) s - …) = 6 * (∑ s ∈ range D.nSec, starSum D six wr A (share rank) s - ∑ s ∈ range D.nSec, massSum D A (share rank) s) + (∑ s ∈ range D.nSec, starSum D six wr A (tie rank) s) / 2 + …
    ring

/-- The other side of `t` is bounded by Cauchy–Schwarz. -/
theorem pullSum_le {u b : ℕ → ℝ} (hs : s < D.nSec) (hu : ∀ p, D.valC p ^ 2 ≤ u p)
    (ha : ∑ s ∈ range D.nSec, triSum D six wr A rank u s ≤ a) (hb : ∀ p < D.nMult, afterOf D A rank p ≤ b p) :
    pullSum D six wr A 1 s ≤ pullSum D six wr A (share rank) s + √(a * ∑ p ∈ mults D s, b p / (u p * D.valC p ^ 6)) := by
  have u0 (p) := (sq_nonneg _).trans (hu p)
  --> u0 : ∀ (p : ℕ), 0 ≤ u p
  simp only [← sum_tri_sq hD h hw hA, mul_sum, sq, ← rowOf_redT hD h hw hA, sum_rowOf hD h fun p _ => u p] at ha
  --> ha : ∑ s ∈ range D.nSec, secDot D (fun p x => u p) (redT D six wr A) (redT D six wr A) s ≤ a
  replace ha := ha.trans' (single_le_sum (fun _ _ => secDot_nonneg fun p _ => u0 p) (mem_range.2 hs))
  --> ha : secDot D (fun p x => u p) (redT D six wr A) (redT D six wr A) s ≤ a
  have h0 (p) : 0 ≤ u p * D.valC p ^ 6 := mul_nonneg (u0 p) (by positivity)
  refine sub_le_iff_le_add'.1 (le_of_eq_of_le ?_ (secDot_le (f := fun p q => -(share rank q p / D.valC p ^ 3)) (Y := redX D A) ha ?_
    (fun p _ => u0 p) (fun p q => div_nonneg (share_mem rank q p).1 (h0 p)) fun p q => ?_))
  --> ⊢ pullSum D six wr A 1 s - pullSum D six wr A (share rank) s = secDot D (fun p q => -(share rank q p / D.valC p ^ 3)) (redT D six wr A) (redX D A) s
  · simp only [pullSum, secDot, ← sum_sub_distrib, Pi.one_apply]
    --> ⊢ ∑ x ∈ mults D s, ∑ x_1 ∈ slotsOf D s, (-(1 / D.valC x ^ 3) * (redT D six wr A x x_1.fst x_1.snd * redX D A x x_1.fst x_1.snd) - -(share rank x x_1.fst / D.valC x ^ 3) * (redT D six wr A x x_1.fst x_1.snd * redX D A x x_1.fst x_1.snd)) = ∑ x ∈ mults D s, ∑ x_1 ∈ slotsOf D s, -(share rank x_1.fst x / D.valC x ^ 3) * (redT D six wr A x x_1.fst x_1.snd * redX D A x x_1.fst x_1.snd)
    exact sum_congr rfl fun p _ => sum_congr rfl fun i _ => by rw [share_swap rank p]; /-> p : ℕ;  x✝¹ : p ∈ mults D s;  i : (_ : ℕ) × ℕ;  x✝ : i ∈ slotsOf D s  ⊢ -(1 / D.valC p ^ 3) * (redT D six wr A p i.fst i.snd * redX D A p i.fst i.snd) - -(share rank p i.fst / D.valC p ^ 3) * (redT D six wr A p i.fst i.snd * redX D A p i.fst i.snd) = -((1 - share rank p i.fst) / D.valC p ^ 3) * (redT D six wr A p i.fst i.snd * redX D A p i.fst i.snd) -/ ring
  --> ⊢ secDot D (fun p q => share rank q p / (u p * D.valC p ^ 6)) (redX D A) (redX D A) s ≤ …
  · refine sum_le_sum fun p hp => ?_
    --> p : ℕ;  hp : p ∈ mults D s
    --> ⊢ ∑ i ∈ slotsOf D s, … p i.fst * (redX D A p i.fst i.snd * redX D A p i.fst i.snd) ≤ b p / (u p * D.valC p ^ 6)
    obtain ⟨h1, rfl⟩ := mem_mults.1 hp
    --> h1 : p < D.nMult;  hs : D.secOf p < D.nSec
    --> ha : secDot D (fun p x => u p) (redT D six wr A) (redT D six wr A) (D.secOf p) ≤ a
    --> hp : p ∈ mults D (D.secOf p)  ⊢ ∑ i ∈ slotsOf D (D.secOf p), … ≤ b p / (u p * D.valC p ^ 6)
    simp only [div_mul_eq_mul_div, ← sum_div]
    --> ⊢ (∑ i ∈ slotsOf D (D.secOf p), share rank i.fst p * …) / (u p * D.valC p ^ 6) ≤ b p / (u p * D.valC p ^ 6)
    exact div_le_div_of_nonneg_right (hb p h1) (h0 p)
  --> p q : ℕ  ⊢ (-(share rank q p / D.valC p ^ 3)) ^ 2 ≤ u p * (share rank q p / (u p * D.valC p ^ 6))
  · obtain e | e := eq_or_ne (D.valC p) 0
    --> e : D.valC p = 0
    · simp [e]
    --> e : D.valC p ≠ 0
    rw [← mul_div_assoc, mul_div_mul_left _ _ ((sq_pos_iff.2 e).trans_le (hu p)).ne', neg_sq, div_pow, pow_mul _ 3 2]
    --> ⊢ share rank q p ^ 2 / (D.valC p ^ 3) ^ 2 ≤ share rank q p / (D.valC p ^ 3) ^ 2
    exact div_le_div_of_nonneg_right (sq_le (share_mem ..).1 (share_mem ..).2) (sq_nonneg _)

end

end Kagome

end

section -- Joined.Value.Kernel.Slots




/-! The slots of Numerics/Slots.py. -/

namespace Kagome.Kernel

noncomputable section

open Finset
open Numerics

plain_eq colCount

abbrev slotCls (i : ℕ) : ℕ := cellCode (i / 4) % 2048

abbrev slotSec (i : ℕ) : ℕ := slotCls i / nDeg

/-- The `m` such that the slot has the `m`-th degree. -/
abbrev slotDeg (i : ℕ) : ℕ := slotCls i % nDeg

/-- Slot `i` isn't padding. -/
abbrev Live (i : ℕ) : Prop := slotMul i < nMult

/-- The slots of sector `s`, with the padding. -/
def slots (s : ℕ) : Finset ℕ := Ico (64 * colAt s) (64 * (colAt s + secCols s))

variable {g i k m n r s Q : ℕ}

theorem sum_cols (s : ℕ) (f : ℕ → ℝ) :
    ∑ i ∈ slots s, f i = ∑ I ∈ range (secCols s), ∑ i ∈ range 64, f (64 * (colAt s + I) + i) :=
  sum_chunks_from ..

theorem cellCount_eq (g n w : ℕ) : cellCount g n w = #{k ∈ range (16 * n) | cellCode (16 * g + k) = w} := by
  rw [card_filter, sum_chunks]
  --> ⊢ cellCount g n w = ∑ k ∈ range n, ∑ i ∈ range 16, if cellCode (16 * g + (16 * k + i)) = w then 1 else 0
  refine sum_congr rfl fun k _ => ?_
  --> k : ℕ;  x✝ : k ∈ range n  ⊢ (if clsCount (w % 2048) (g + k) = 0 then 0 else colCount (g + k) 0 w) = …
  simp only [clsCount, colCount.plain, Nat.mod_zero, mul_add, add_assoc]
  --> ⊢ (if (∑ x ∈ range 16, if cellCode (16 * g + (16 * k + x)) % 2048 = w % 2048 then 1 else 0) = 0 then 0 else ∑ x ∈ range 16, if cellCode (16 * g + (16 * k + x)) = w then 1 else 0) = …
  exact ite_eq_right_iff.2 fun h => .symm <| sum_eq_zero fun i hi =>
    if_neg fun e => one_ne_zero.ite_eq_right_iff.1 (sum_eq_zero_iff.1 h i hi) (congrArg (· % _) e)

theorem sum_cells (g : ℕ) (f : ℕ → ℝ) :
    ∑ i ∈ range 64, f (64 * g + i) = ∑ n ∈ range 16, ∑ r ∈ range 4, f (4 * (16 * g + n) + r) :=
  (sum_chunks _ 4 16).trans (sum_congr rfl fun _ _ => sum_congr rfl fun _ _ => congrArg f (by ring))

theorem slotPos_cell (n : ℕ) (hr : r ∈ range 4) : slotPos (4 * n + r) = 4 * (cellCode n / 2048) + r := by
  rw [slotPos, (chunk_inv n hr).1, (chunk_inv n hr).2]

theorem slotPos_div (i : ℕ) : slotPos i / 4 = cellCode (i / 4) / 2048 := (chunk_inv _ (mem_range.2 (i.mod_lt four_pos))).1

theorem Live.cell (h : Live i) : cellCode (i / 4) ≠ 1 := fun e => h.ne (if_pos e)

theorem slotMul_eq (h : cellCode (i / 4) ≠ 1) : slotMul i = mulAt (slotPos i) := if_neg h

variable [Fact Facts]

/-! ### Tile columns -/

theorem columns : Intervals nSec colAt secCols colSec := ⟨sum_range_succ _, rfl, groups.small⟩

theorem colSec_eq : g < nCol ∧ colSec g = s ↔ s < nSec ∧ colAt s ≤ g ∧ g < colAt s + secCols s := columns.find_iff g.zero_le

theorem mem_slots (hs : s < nSec) : i ∈ slots s ↔ i / 64 < nCol ∧ colSec (i / 64) = s := by
  rw [slots, mem_Ico, colSec_eq]
  --> ⊢ 64 * colAt s ≤ i ∧ i < 64 * (colAt s + secCols s) ↔ s < nSec ∧ colAt s ≤ i / 64 ∧ i / 64 < colAt s + secCols s
  omega

theorem colSec_lt (hg : g < nCol) : colSec g < nSec := (colSec_eq.1 ⟨hg, rfl⟩).1

theorem col_mem (hg : g < nCol) (hi : i < 64) : 64 * g + i ∈ slots (colSec g) := by
  rw [mem_slots (colSec_lt hg), show (64 * g + i) / 64 = g by omega]
  --> ⊢ g < nCol ∧ colSec g = colSec g
  exact ⟨hg, rfl⟩

theorem cell_mem (hg : g < nCol) (hn : n ∈ range 16) (hr : r ∈ range 4) : 4 * (16 * g + n) + r ∈ slots (colSec g) := by
  rw [mem_range] at hn hr
  --> hn : n < 16;  hr : r < 4
  rw [mul_add, ← mul_assoc, add_assoc]
  --> ⊢ 4 * 16 * g + (4 * n + r) ∈ slots (colSec g)
  exact col_mem hg (by omega)

/-! ### The live slots are all the slots, in some order

The program checks that the cells are valid and distinct, and there are as many as there should be. -/

theorem cellOk_eq : ∀ s < nSec, ∀ n < 16 * secCols s, cellOk s n = 1 := by asserted

variable (hs : s < nSec)

theorem one_lt_nDeg : 1 < nDeg := by have := two_le_nSec; rw [nDeg]; /-> this : 2 ≤ nSec  ⊢ 1 < nSec / 2 + 1 -/ omega

theorem cell_ne_one (h : k % 2048 % nDeg < numL s (k % 2048 / nDeg)) : k ≠ 1 := by
  rintro rfl
  --> h : 1 % 2048 % nDeg < numL s (1 % 2048 / nDeg)  ⊢ False
  rw [Nat.one_mod, Nat.mod_eq_of_lt one_lt_nDeg, Nat.div_eq_of_lt one_lt_nDeg, numL] at h
  --> h : 1 < min s 0 / 2 + 1 - (s + 0) % 2
  omega

include hs

theorem cell_spec (hn : n < secCells s) : let w := cellCode (16 * colAt s + n)
    (w / 2048 < nGrp ∧ grpSec (w / 2048) = w % 2048 / nDeg ∧ w % 2048 % nDeg < numL s (w % 2048 / nDeg)) ∧
      cellCount (colAt s) (n / 16 + 1) w = 1 :=
  (if_neg hn.not_ge).mp (one_ne_zero.ite_eq_left_iff.1 (cellOk_eq s hs n (by rw [secCols]; /-> ⊢ n < 16 * ((secCells s + 15) / 16) -/ omega)))

theorem mem_cell : i ∈ slots s ∧ cellCode (i / 4) ≠ 1 ↔ ∃ n < secCells s, i / 4 = 16 * colAt s + n := by
  rw [slots, mem_Ico]
  --> ⊢ (64 * colAt s ≤ i ∧ i < 64 * (colAt s + secCols s)) ∧ cellCode (i / 4) ≠ 1 ↔ …
  refine ⟨fun ⟨hi, h⟩ => ?_, fun ⟨n, hn, e⟩ => ⟨by rw [secCols]; omega, e ▸ cell_ne_one (cell_spec hs hn).1.2.2⟩⟩
  --> x✝ : (64 * colAt s ≤ i ∧ i < 64 * (colAt s + secCols s)) ∧ cellCode (i / 4) ≠ 1
  --> hi : 64 * colAt s ≤ i ∧ i < 64 * (colAt s + secCols s);  h : cellCode (i / 4) ≠ 1
  --> ⊢ ∃ n < secCells s, i / 4 = 16 * colAt s + n
  obtain ⟨n, e⟩ := Nat.exists_eq_add_of_le (show 16 * colAt s ≤ i / 4 by omega)
  --> n : ℕ;  e : i / 4 = 16 * colAt s + n
  exact ⟨n, not_le.1 fun hn => h (e ▸ (if_pos hn).mp (one_ne_zero.ite_eq_left_iff.1 (cellOk_eq s hs n (by omega)))), e⟩

theorem slot_spec (hi : i ∈ slots s) (h : cellCode (i / 4) ≠ 1) :
    cellCode (i / 4) / 2048 < nGrp ∧ grpSec (cellCode (i / 4) / 2048) = slotSec i ∧ slotDeg i < numL s (slotSec i) := by
  obtain ⟨n, hn, e⟩ := (mem_cell hs).1 ⟨hi, h⟩
  --> n : ℕ;  hn : n < secCells s;  e : i / 4 = 16 * colAt s + n
  simpa only [← e] using (cell_spec hs hn).1

theorem slotPos_lt (hi : i ∈ slots s) : slotPos i < nPos := by
  rw [nPos, mul_comm, ← Nat.div_lt_iff_lt_mul four_pos, slotPos_div]
  --> ⊢ cellCode (i / 4) / 2048 < nGrp
  exact (em (cellCode (i / 4) = 1)).elim (fun h => by rw [h]; exact (grp_lt layout_valid.nMult_pos).pos) fun h => (slot_spec hs hi h).1

theorem cls_lt (hi : i ∈ slots s) : slotCls i < nCls := by
  refine (Nat.div_lt_iff_lt_mul (Nat.succ_pos _)).1 ?_
  --> ⊢ slotCls i / (nSec / 2).succ < nSec
  by_cases h : cellCode (i / 4) = 1
  --> h : cellCode (i / 4) = 1
  · exact (Nat.div_le_self ..).trans_lt (by rw [slotCls, h]; /-> ⊢ 1 % 2048 < nSec -/ exact two_le_nSec)
  --> h : ¬cellCode (i / 4) = 1
  · exact (grpSec_eq.1 ((slot_spec hs hi h).imp_right And.left)).1

theorem live_spec (hi : i ∈ slots s) (h : Live i) :
    slotMul i < nMult ∧ posOf (slotMul i) = slotPos i ∧ secOf (slotMul i) = slotSec i := by
  have e := slotMul_eq h.cell ▸ posOf_mulAt (slotPos_lt hs hi)
  --> e : slotMul i < nMult → posOf (slotMul i) = slotPos i
  refine ⟨h, e h, ?_⟩
  --> ⊢ secOf (slotMul i) = slotSec i
  rw [← grpSec_posOf h, e h, slotPos_div, (slot_spec hs hi h.cell).2.1]

theorem slotDeg_lt (hi : i ∈ slots s) : slotCls i % nDeg < numL s (slotCls i / nDeg) ↔ cellCode (i / 4) ≠ 1 :=
  ⟨cell_ne_one, fun h => (slot_spec hs hi h).2.2⟩

theorem cell_inj (hn : n < secCells s) (hk : k < secCells s)
    (e1 : cellCode (16 * colAt s + n) / 2048 = cellCode (16 * colAt s + k) / 2048)
    (e2 : cellCode (16 * colAt s + n) % 2048 % nDeg = cellCode (16 * colAt s + k) % 2048 % nDeg) : n = k := by
  have e := Nat.ext_div_mod e1 (Nat.ext_div_mod (by rw [← (cell_spec hs hn).1.2.1, e1, (cell_spec hs hk).1.2.1]) e2)
  --> e : cellCode (16 * colAt s + n) = cellCode (16 * colAt s + k)
  wlog h : k ≤ n
  --> this : ∀ {k n s : ℕ} [Fact Facts], s < nSec → n < secCells s → k < secCells s → cellCode (16 * colAt s + n) / 2048 = cellCode (16 * colAt s + k) / 2048 → cellCode (16 * colAt s + n) % 2048 % nDeg = cellCode (16 * colAt s + k) % 2048 % nDeg → cellCode (16 * colAt s + n) = cellCode (16 * colAt s + k) → k ≤ n → n = k
  --> h : ¬k ≤ n
  · exact (this hs hk hn e1.symm e2.symm e.symm (le_of_not_ge h)).symm
  --> h : k ≤ n
  refine card_le_one.1 ((cellCount_eq ..).ge.trans_eq (cell_spec hs hn).2) n ?_ k ?_ <;> rw [mem_filter, mem_range] <;> omega

/-- By counting. -/
theorem cell_surj (hQ : Q < nGrp) (hm : m < numL s (grpSec Q)) :
    ∃ n < secCells s, Q = cellCode (16 * colAt s + n) / 2048 ∧ m = cellCode (16 * colAt s + n) % 2048 % nDeg := by
  obtain ⟨n, hn, e⟩ := surj_on_of_inj_on_of_card_le (s := range (secCells s))
    (t := (range nGrp).sigma fun Q => range (numL s (grpSec Q)))
    (fun n _ => ⟨cellCode (16 * colAt s + n) / 2048, cellCode (16 * colAt s + n) % 2048 % nDeg⟩)
    (fun n hn => by simp only [mem_sigma, mem_range, (cell_spec hs (mem_range.1 hn)).1, and_self])
    (fun n k hn hk e => cell_inj hs (mem_range.1 hn) (mem_range.1 hk) (congrArg (·.1) e) (eq_of_heq (Sigma.mk.inj e).2))
    (by simp only [card_sigma, card_range]; rfl) ⟨Q, m⟩ (by simp [hQ, hm])
  --> n : ℕ;  hn : n ∈ range (secCells s)
  --> e : ⟨Q, m⟩ = ⟨cellCode (16 * colAt s + n) / 2048, cellCode (16 * colAt s + n) % 2048 % nDeg⟩
  exact ⟨n, mem_range.1 hn, (Sigma.mk.inj e).imp_right eq_of_heq⟩

/-- The program's slots, less the padding, are those of Symmetry/. -/
theorem sum_slotsOf (f : (Σ _ : ℕ, ℕ) → ℝ) :
    ∑ i ∈ slotsOf layout s, f i = ∑ i ∈ slots s, if Live i then f ⟨slotMul i, slotDeg i⟩ else 0 := by
  rw [← sum_filter, slotsOf]
  --> ⊢ ∑ i ∈ (range layout.nMult).sigma fun q => range (numL s (layout.secOf q)), f i = ∑ a ∈ slots s with Live a, f ⟨slotMul a, slotDeg a⟩
  refine (sum_bij (fun i _ => ⟨slotMul i, slotDeg i⟩) ?_ ?_ ?_ fun _ _ => rfl).symm <;>
    simp only [mem_filter, Sigma.forall, mem_sigma, mem_range, Sigma.mk.injEq, heq_eq_eq]
  --> ⊢ ∀ (a : ℕ), a ∈ slots s ∧ Live a → slotMul a < nMult ∧ slotDeg a < numL s (secOf (slotMul a))
  · exact fun i ⟨hi, h⟩ => by simp only [live_spec hs hi h, slot_spec hs hi h.cell, and_self]
  --> ⊢ ∀ (a₁ : ℕ), a₁ ∈ slots s ∧ Live a₁ → ∀ (a₂ : ℕ), a₂ ∈ slots s ∧ Live a₂ → slotMul a₁ = slotMul a₂ ∧ slotDeg a₁ = slotDeg a₂ → a₁ = a₂
  · rintro i ⟨hi, h1⟩ j ⟨hj, h2⟩ ⟨e1, e2⟩
    --> i : ℕ;  hi : i ∈ slots s;  h1 : Live i;  j : ℕ;  hj : j ∈ slots s;  h2 : Live j
    --> e1 : slotMul i = slotMul j;  e2 : slotDeg i = slotDeg j  ⊢ i = j
    obtain ⟨n, hn, e3⟩ := (mem_cell hs).1 ⟨hi, h1.cell⟩
    --> n : ℕ;  hn : n < secCells s;  e3 : i / 4 = 16 * colAt s + n
    obtain ⟨k, hk, e4⟩ := (mem_cell hs).1 ⟨hj, h2.cell⟩
    --> k : ℕ;  hk : k < secCells s;  e4 : j / 4 = 16 * colAt s + k
    have e : slotPos i = slotPos j := by rw [← (live_spec hs hi h1).2.1, e1, (live_spec hs hj h2).2.1]
    have := cell_inj hs hn hk (by rw [← e3, ← e4, ← slotPos_div, e, slotPos_div]) (by rwa [← e3, ← e4])
    --> this : n = k
    exact Nat.ext_div_mod (by rw [e3, e4, this]) (by clear * - e; unfold slotPos at e; /-> e : 4 * (cellCode (i / 4) / 2048) + i % 4 = 4 * (cellCode (j / 4) / 2048) + j % 4  ⊢ i % 4 = j % 4 -/ omega)
  --> ⊢ ∀ (a b : ℕ), a < nMult ∧ b < numL s (secOf a) → ∃ a_2, ∃ (_ : a_2 ∈ slots s ∧ Live a_2), slotMul a_2 = a ∧ slotDeg a_2 = b
  · rintro q m ⟨hq, hm⟩
    --> q m : ℕ;  hq : q < nMult;  hm : m < numL s (secOf q)
    --> ⊢ ∃ a, ∃ (_ : a ∈ slots s ∧ Live a), slotMul a = q ∧ slotDeg a = m
    obtain ⟨n, hn, e1, e2⟩ := cell_surj hs (grp_lt hq) ((grpSec_posOf hq).symm ▸ hm)
    --> n : ℕ;  hn : n < secCells s;  e1 : posOf q / 4 = cellCode (16 * colAt s + n) / 2048
    --> e2 : m = cellCode (16 * colAt s + n) % 2048 % nDeg
    have hr := mem_range.2 ((posOf q).mod_lt four_pos)
    --> hr : posOf q % 4 ∈ range 4
    have e3 := (chunk_inv (16 * colAt s + n) hr).1
    --> e3 : (4 * (16 * colAt s + n) + posOf q % 4) / 4 = 16 * colAt s + n
    have e4 := congrArg mulAt (slotPos_cell (16 * colAt s + n) hr)
    --> e4 : mulAt (slotPos (4 * (16 * colAt s + n) + posOf q % 4)) = mulAt (4 * (cellCode (16 * colAt s + n) / 2048) + posOf q % 4)
    rw [← e1, Nat.div_add_mod, mulAt_posOf hq] at e4
    --> e4 : mulAt (slotPos (4 * (16 * colAt s + n) + posOf q % 4)) = q
    obtain ⟨hi, h⟩ := (mem_cell hs).2 ⟨n, hn, e3⟩
    --> hi : 4 * (16 * colAt s + n) + posOf q % 4 ∈ slots s
    --> h : cellCode ((4 * (16 * colAt s + n) + posOf q % 4) / 4) ≠ 1
    rw [← slotMul_eq h] at e4
    --> e4 : slotMul (4 * (16 * colAt s + n) + posOf q % 4) = q
    exact ⟨_, ⟨hi, e4.trans_lt hq⟩, e4, by rw [e2, slotDeg, slotCls, e3]⟩

end

end Kagome.Kernel

end

section -- Symmetry.Gram


/-! The norms of the blocks of the enlarged corner, and of their rows, in terms of Gram matrices of `A`. -/

namespace Kagome

noncomputable section

open Matrix Finset

variable {D : Data} {t six : ℕ → ℕ → ℕ → ℕ → ℕ → ℕ → ℝ} {wr A : ℕ → ℕ → ℕ → ℝ} {s a b m n p l : ℕ}

/-- The Gram matrix of the blocks of `A` between the sectors `a` and `b`. There is one block for each degree. -/
def gramOf (D : Data) (A : ℕ → ℕ → ℕ → ℝ) (a b m n : ℕ) : ℝ :=
  ∑ p ∈ mults D a, ∑ q ∈ mults D b, A p q m * A p q n

/-- `‖Wᵃ‖²`, if `a` has the degree `l`. -/
def omegaOf (wr : ℕ → ℕ → ℕ → ℝ) (l : ℕ) : ℝ := (∑ a ∈ range 130, ∑ b ∈ range 130, wr l a b ^ 2) / (2 * l + 1 : ℕ)

/-- The part of `omegaOf k` that comes from the degree `l`. -/
def omega2 (wr : ℕ → ℕ → ℕ → ℝ) (k l : ℕ) : ℝ := (∑ b ∈ range 130, wr k l b ^ 2) / (2 * k + 1 : ℕ)

theorem gram_sort (hA : D.Symm A) : gramOf D A (max a b) (min a b) (max m n) (min m n) = gramOf D A a b m n := by
  simp only [gramOf, fn_max_mul_fn_min]
  --> ⊢ ∑ x ∈ mults D (max a b), ∑ x_1 ∈ mults D (min a b), A x x_1 m * A x x_1 n = ∑ p ∈ mults D a, ∑ q ∈ mults D b, A p q m * A p q n
  obtain e | e := le_total a b <;> simp only [e, max_eq_left, max_eq_right, min_eq_left, min_eq_right]
  --> e : a ≤ b  ⊢ ∑ x ∈ mults D b, ∑ x_1 ∈ mults D a, A x x_1 m * A x x_1 n = …
  exact sum_comm.trans (sum_congr rfl fun _ _ => sum_congr rfl fun _ _ => hA.mul ..)

/-! ### One block -/

theorem sum_joined (hD : D.Valid) (hs : s < 130) (f : ℕ → ℕ → ℝ) :
    ∑ i : Slot D, (if Joins s (D.secOf i.2) i.1 then f i.1 i.2 else 0)
      = ∑ a ∈ range D.nSec, ∑ i ∈ range (numL s a), ∑ p ∈ mults D a, f (lowL s a + 2 * i) p := by
  simp only [sum_slots hD hs fun p l _ => f l p, sum_comm (t := mults D _), ← sum_sectors hD, slotsOf, sum_sigma]

theorem hsq_slotM (hD : D.Valid) (hs : s < 130) : hsq (slotM D six wr A s)
    = ∑ a ∈ range D.nSec, ∑ i ∈ range (numL s a), ∑ b ∈ range D.nSec, ∑ j ∈ range (numL s b),
      ∑ p ∈ mults D a, ∑ q ∈ mults D b,
        redM D six wr A s (lowL s b + 2 * j) q (lowL s a + 2 * i) p ^ 2 := by
  refine Eq.trans ?_ ((sum_joined hD hs fun k p => ∑ j : Slot D,
    if Joins s (D.secOf j.2) j.1 then redM D six wr A s j.1 j.2 k p ^ 2 else 0).trans
      (sum_congr rfl fun a _ => sum_congr rfl fun i _ => ?_))
  --> ⊢ hsq (slotM D six wr A s) = ∑ i, if Joins s (D.secOf ↑i.2) ↑i.1 then ∑ j, if Joins s (D.secOf ↑j.2) ↑j.1 then redM D six wr A s ↑j.1 ↑j.2 ↑i.1 ↑i.2 ^ 2 else 0 else 0
  · refine sum_comm.trans (sum_congr rfl fun i _ => ?_)
    --> i : Slot D;  x✝ : i ∈ univ  ⊢ ∑ x, slotM D six wr A s x i ^ 2 = …
    rw [ite_sum_zero]
    --> ⊢ ∑ x, slotM D six wr A s x i ^ 2 = ∑ x, if Joins s (D.secOf ↑i.2) ↑i.1 then if Joins s (D.secOf ↑x.2) ↑x.1 then redM D six wr A s ↑x.1 ↑x.2 ↑i.1 ↑i.2 ^ 2 else 0 else 0
    refine sum_congr rfl fun j _ => ?_
    --> j : Slot D;  x✝ : j ∈ univ
    --> ⊢ slotM D six wr A s j i ^ 2 = if Joins s (D.secOf ↑i.2) ↑i.1 then if Joins s (D.secOf ↑j.2) ↑j.1 then redM D six wr A s ↑j.1 ↑j.2 ↑i.1 ↑i.2 ^ 2 else 0 else 0
    rw [slotM, of_apply]
    --> ⊢ (if Joins s (D.secOf ↑j.2) ↑j.1 then if Joins s (D.secOf ↑i.2) ↑i.1 then … else 0 else 0) ^ 2 = if Joins s (D.secOf ↑i.2) ↑i.1 then if Joins s (D.secOf ↑j.2) ↑j.1 then redM D six wr A s ↑j.1 ↑j.2 ↑i.1 ↑i.2 ^ 2 else 0 else 0
    split_ifs <;> ring
  --> a : ℕ;  x✝¹ : a ∈ range D.nSec;  i : ℕ;  x✝ : i ∈ range (numL s a)
  --> ⊢ (∑ p ∈ mults D a, ∑ j, if Joins s (D.secOf ↑j.2) ↑j.1 then redM D six wr A s (↑j.1) (↑j.2) (lowL s a + 2 * i) p ^ 2 else 0) = …
  · rw [sum_congr rfl fun p _ => sum_joined hD hs fun l q => redM D six wr A s l q _ p ^ 2, sum_comm]
    --> ⊢ ∑ y ∈ range D.nSec, ∑ x ∈ mults D a, ∑ i_1 ∈ range (numL s y), ∑ p ∈ mults D y, redM D six wr A s (lowL s y + 2 * i_1) p (lowL s a + 2 * i) x ^ 2 = …
    exact sum_congr rfl fun _ _ => sum_comm

theorem sum_redM_sq (a b k l : ℕ) :
    let x (m : ℕ) := wr k l (lowL a b + 2 * m) * six (s / 2) k (a / 2) (lowL a b + 2 * m) (b / 2) l
    ∑ p ∈ mults D a, ∑ q ∈ mults D b, redM D six wr A s l q k p ^ 2
      = ∑ m ∈ range (numL a b), ∑ n ∈ range (numL a b), x m * x n * gramOf D A a b m n := by
  simp only [gramOf, mul_sum, sum_comm (s := range _) (t := mults D _)]
  --> ⊢ … = ∑ x ∈ mults D a, ∑ y ∈ mults D b, ∑ x_1 ∈ range (numL a b), ∑ x_2 ∈ range (numL a b), wr k l (lowL a b + 2 * x_1) * six (s / 2) k (a / 2) (lowL a b + 2 * x_1) (b / 2) l * (wr k l (lowL a b + 2 * x_2) * six (s / 2) k (a / 2) (lowL a b + 2 * x_2) (b / 2) l) * (A x y x_1 * A x y x_2)
  refine sum_congr rfl fun p hp => sum_congr rfl fun q hq => ?_
  --> p : ℕ;  hp : p ∈ mults D a;  q : ℕ;  hq : q ∈ mults D b
  --> ⊢ redM D six wr A s l q k p ^ 2 = ∑ x ∈ range (numL a b), ∑ x_1 ∈ range (numL a b), wr k l (lowL a b + 2 * x) * six (s / 2) k (a / 2) (lowL a b + 2 * x) (b / 2) l * (wr k l (lowL a b + 2 * x_1) * …) * (A p q x * A p q x_1)
  rw [(mem_mults.1 hp).2, (mem_mults.1 hq).2, redM, sq, sum_mul_sum]
  refine sum_congr rfl fun m _ => sum_congr rfl fun n _ => ?_
  --> m : ℕ;  x✝¹ : m ∈ range (numL (D.secOf p) (D.secOf q));  n : ℕ
  --> x✝ : n ∈ range (numL (D.secOf p) (D.secOf q))  ⊢ (long)
  simp only [coef, Data.deg]
  obtain e | e := neg_one_pow_eq_or ℝ (s / 2 + l + D.secOf q / 2) <;> rw [e] <;> ring

/-! ### All blocks together -/

theorem gram_wten (h : ThreeJ t six) (hw : ∀ a b c, ¬Tri a b c → wr a b c = 0) (a a' : Leg 130) :
    ∑ b, ∑ c, wten t wr 130 a b c * wten t wr 130 a' b c = if a = a' then omegaOf wr a.1 else 0 := by
  simpa only [one_mul, wten, omegaOf] using gram_vertex h hw 130 130 (fun _ _ => 1) a a'

theorem hsq_corner_of {H V : Type} [Fintype H] [DecidableEq H] [Fintype V] {w : H → H → H → ℝ}
    {ω : H → ℝ} (h : ∀ a a', ∑ b, ∑ c, w a b c * w a' b c = if a = a' then ω a else 0)
    (A : H → Matrix V V ℝ) : hsq (corner w A) = ∑ α, ∑ β, ∑ a, ω a * A a α β * A a α β := by
  simp only [hsq, Fintype.sum_prod_type_right, sum_comm (γ := H) (α := V), corner, of_apply, sq,
    sum_mul_sum]
  --> ⊢ ∑ x, ∑ y, ∑ x_1, ∑ x_2, ∑ x_3, ∑ x_4, w x_3 x_1 x_2 * A x_3 x y * (w x_4 x_1 x_2 * A x_4 x y) = …
  refine sum_congr rfl fun α _ => sum_congr rfl fun β _ => sum_comm_cycle.trans <|
    sum_congr rfl fun a _ => sum_comm_cycle.trans ?_
  --> α : V;  x✝² : α ∈ univ;  β : V;  x✝¹ : β ∈ univ;  a : H;  x✝ : a ∈ univ
  --> ⊢ ∑ z, ∑ x, ∑ y, w a x y * A a α β * (w z x y * A z α β) = ω a * A a α β * A a α β
  simp only [mul_mul_mul_comm (w a _ _) (A a α β), ← sum_mul, h]
  --> ⊢ ∑ x, (if a = x then ω a else 0) * (A a α β * A x α β) = ω a * A a α β * A a α β
  simp [mul_assoc]

variable (hD : D.Valid) (h : ThreeJ t six)
include hD h

theorem hsq_corner (hw : ∀ a b c, ¬Tri a b c → wr a b c = 0) (A : ℕ → ℕ → ℕ → ℝ) : hsq (corner (wten t wr 130) (D.tenOf t A))
    = ∑ p ∈ range D.nMult, ∑ q ∈ range D.nMult, ∑ m ∈ range (D.nl p q), omegaOf wr (D.deg p q m) * A p q m ^ 2 := by
  simp only [hsq_corner_of (gram_wten h hw), Data.tenOf_scale fun l _ _ => omegaOf wr l, sum_tenOf hD h, sq, ← mul_assoc]

variable (hw : Reduced wr) (hA : D.Symm A)
include hw hA

theorem sum_hsq_slotM : ∑ s ∈ range 388, dimOf s * hsq (slotM D six wr A s)
    = ∑ a ∈ range D.nSec, ∑ b ∈ range D.nSec, ∑ m ∈ range (numL a b), omegaOf wr (lowL a b + 2 * m) * gramOf D A a b m m := by
  simp only [← sum_dim, ← hsq_projH_corner hD h hw hA, (resol_projH hD h).sum_hsq, hsq_corner hD h hw.tri]
  --> ⊢ ∑ p ∈ range D.nMult, ∑ q ∈ range D.nMult, ∑ m ∈ range (D.nl p q), omegaOf wr (D.deg p q m) * A p q m ^ 2 = …
  simp only [gramOf, mul_sum, sum_comm (s := range _) (t := mults D _), ← sq]
  --> ⊢ … = ∑ x ∈ range D.nSec, ∑ y ∈ mults D x, ∑ x_1 ∈ range D.nSec, ∑ y_1 ∈ mults D x_1, ∑ x_2 ∈ range (numL x x_1), omegaOf wr (lowL x x_1 + 2 * x_2) * A y y_1 x_2 ^ 2
  simp only [← sum_sectors hD]

theorem sum_row_slotM (i : Slot D) :
    ∑ k : Cls, ∑ j, slotM D six wr A k.1 i j ^ 2
      = ∑ q ∈ range D.nMult, ∑ m ∈ range (D.nl i.2 q), omega2 wr (D.deg i.2 q m) i.1 * A i.2 q m ^ 2 := by
  have e := hsq_corner hD h (wr := fun a b c => if b = i.1 then wr a b c else 0)
    (fun a b c e => by rw [hw.zero a b c (e ·.1), ite_self]) fun p q m => (if p = i.2 then 1 else 0) * A p q m
  --> e : hsq (corner (wten t (fun a b c => if b = ↑i.1 then wr a b c else 0) 130) (D.tenOf t fun p q m => (if p = ↑i.2 then 1 else 0) * A p q m)) = ∑ p ∈ range D.nMult, ∑ q ∈ range D.nMult, ∑ m ∈ range (D.nl p q), omegaOf (fun a b c => if b = ↑i.1 then wr a b c else 0) (D.deg p q m) * ((if p = ↑i.2 then 1 else 0) * A p q m) ^ 2
  rw [← (resol_projH hD h).sum_hsq] at e
  --> e : ∑ k, hsq (projH D t k * corner … …) = …
  refine Eq.trans (sum_congr rfl fun k _ => ?_) (e.trans (by simp [omegaOf, omega2]))
  --> k : Cls;  x✝ : k ∈ univ
  --> ⊢ … = hsq (projH D t k * corner (wten t (fun a b c => if b = ↑i.1 then wr a b c else 0) 130) (D.tenOf t fun p q m => (if p = ↑i.2 then 1 else 0) * A p q m))
  rw [hsq_projH h k (N := of fun i' j => if i' = i then slotM D six wr A k.1 i' j else 0) _
    fun _ _ e => by rw [of_apply, slotM_zero e, ite_self]]
  --> ⊢ … = hsq (of fun i' j => if i' = i then slotM D six wr A (↑k.fst) i' j else 0)
  · simp [hsq]
  --> ⊢ cg D t ↑k.fst ↑k.snd * … = (of fun i' j => if i' = i then slotM D six wr A (↑k.fst) i' j else 0) * cg D t ↑k.fst ↑k.snd
  ext i' j
  --> i' : Slot D;  j : Leg 130 × D.V  ⊢ (cg D t ↑k.fst ↑k.snd * …) i' j = (… * cg D t ↑k.fst ↑k.snd) i' j
  have e := congrArg (if i' = i then · else 0) (congrFun₂ (cg_corner hD h hw hA k.2.2) i' j)
  --> e : (if i' = i then (cg D t ↑k.fst ↑k.snd * corner (wten t wr 130) (D.tenOf t A)) i' j else 0) = if i' = i then (slotM D six wr A ↑k.fst * cg D t ↑k.fst ↑k.snd) i' j else 0
  simp only [cg_mul, mul_cg] at e ⊢
  --> e : (if i' = i then if Joins (↑k.fst) (D.secOf ↑i'.2) ↑i'.1 then ∑ y, ∑ u, t (↑k.fst / 2) (↑i'.1) (D.spin i'.2) ↑k.snd ↑y ↑u * corner (wten t wr 130) (D.tenOf t A) (⟨i'.1, y⟩, ⟨i'.2, u⟩) j else 0 else 0) = if i' = i then slotM D six wr A (↑k.fst) i' (j.1.fst, j.2.fst) * if Joins (↑k.fst) (D.secOf ↑j.2.fst) ↑j.1.fst then t (↑k.fst / 2) (↑j.1.fst) (D.spin j.2.fst) ↑k.snd ↑j.1.snd ↑j.2.snd else 0 else 0
  --> ⊢ (if Joins (↑k.fst) (D.secOf ↑i'.2) ↑i'.1 then ∑ y, ∑ u, t (↑k.fst / 2) (↑i'.1) (D.spin i'.2) ↑k.snd ↑y ↑u * corner … … (⟨i'.1, y⟩, ⟨i'.2, u⟩) j else 0) = of (fun i' j => …) i' (j.1.fst, j.2.fst) * if Joins (↑k.fst) (D.secOf ↑j.2.fst) ↑j.1.fst then t (↑k.fst / 2) (↑j.1.fst) (D.spin j.2.fst) ↑k.snd ↑j.1.snd ↑j.2.snd else 0
  rw [of_apply, ite_zero_mul, ← e]
  --> ⊢ … = if i' = i then if Joins (↑k.fst) (D.secOf ↑i'.2) ↑i'.1 then ∑ y, ∑ u, t (↑k.fst / 2) (↑i'.1) (D.spin i'.2) ↑k.snd ↑y ↑u * corner (wten t wr 130) (D.tenOf t A) (⟨i'.1, y⟩, ⟨i'.2, u⟩) j else 0 else 0
  simp only [corner_apply, wten, ← Data.tenOf_scale (fun _ p _ => if p = i.2 then 1 else 0) A,
    Fin.val_inj, Prod.ext_iff]
  by_cases h1 : i'.1 = i.1 <;> by_cases h2 : i'.2 = i.2 <;>
    simp only [h1, h2, and_true, and_false, ↓reduceIte, ite_self, one_mul, zero_mul, mul_zero, sum_const_zero]

theorem row_redM_le (hs : s < 130) (hp : p < D.nMult) (h1 : Joins s (D.secOf p) l) :
    dimOf s * ∑ i ∈ slotsOf D s, redM D six wr A s l p (lowL s (D.secOf i.1) + 2 * i.2) i.1 ^ 2
      ≤ ∑ q ∈ range D.nMult, ∑ m ∈ range (D.nl p q), omega2 wr (D.deg p q m) l * A p q m ^ 2 := by
  let i : Slot D := (⟨l, h1.deg_lt hD hs hp⟩, ⟨p, hp⟩)
  rw [← sum_row_slotM hD h hw hA i, sum_dim fun s => ∑ j, slotM D six wr A s i j ^ 2]
  --> ⊢ … ≤ ∑ s ∈ range 388, dimOf s * ∑ j, slotM D six wr A s i j ^ 2
  refine le_of_eq_of_le ?_ (single_le_sum (fun s _ => mul_nonneg (dimOf_pos s).le (by positivity))
    (mem_range.2 (hs.trans (by decide))))
  --> ⊢ dimOf s * ∑ i ∈ slotsOf D s, redM D six wr A s l p (lowL s (D.secOf i.fst) + 2 * i.snd) i.fst ^ 2 = dimOf s * ∑ j, slotM D six wr A s i j ^ 2
  simp only [slotM, of_apply, i, if_pos h1, ite_pow, zero_pow two_ne_zero, sum_slots hD hs fun q k _ => redM D six wr A s l p k q ^ 2]

end

end Kagome

end

section -- Joined.Value.Kernel.Matrices



/-! The matrices `X = AC`, `M` and `t`, indexed by slots. They are 0 in the padding. -/

namespace Kagome.Kernel

noncomputable section

open Finset
open Numerics

variable {g i j m p q s P Q : ℕ}

/-- A row that is indexed by multiplets and degrees, as a function of the slot. -/
def bySlot (X : ℕ → ℕ → ℝ) (i : ℕ) : ℝ := if Live i then X (slotMul i) (slotDeg i) else 0

def matX (p i : ℕ) : ℝ := if Live i then valA p (slotMul i) (slotDeg i) * valC (slotMul i) else 0

def matM (s i j : ℕ) : ℝ :=
  if Live i ∧ Live j then redM layout sixJ wred valA s (lowL s (slotSec i) + 2 * slotDeg i) (slotMul i)
    (lowL s (slotSec j) + 2 * slotDeg j) (slotMul j) else 0

def matT (s p j : ℕ) : ℝ := ∑ i ∈ slots s, matX p i * matM s i j - valC p * matX p j

theorem bySlot_redX : bySlot (redX layout valA p) = matX p := rfl

theorem matX_pad (h : ¬Live i) : matX p i = 0 := if_neg h

theorem matM_pad (h : ¬Live j) : matM s i j = 0 ∧ matM s j i = 0 := ⟨if_neg (h ·.2), if_neg (h ·.1)⟩

theorem matT_pad (h : ¬Live i) : matT s p i = 0 := by
  simp only [matT, matX_pad h, matM_pad h, mul_zero, sum_const_zero, sub_self]

variable [Fact Facts] (hs : s < nSec)
include hs

/-! ### The reduced equations, in terms of slots -/

theorem live_joins (hi : i ∈ slots s) (h : Live i) : Joins s (secOf (slotMul i)) (lowL s (slotSec i) + 2 * slotDeg i) :=
  (live_spec hs hi h).2.2.symm ▸ (joins_lowL (slot_spec hs hi h.cell).2.2 :)

theorem matM_symm (hi : i ∈ slots s) (hj : j ∈ slots s) : matM s i j = matM s j i :=
  ite_congr (propext and_comm) (fun h => redM_symm layout_valid threeJ_sixJ reduced_wred valA_symm (hs.trans_le layout_valid.nSec_le)
    (live_spec hs hi h.2).1 (live_spec hs hj h.1).1 (live_joins hs hi h.2) (live_joins hs hj h.1)) fun _ => rfl

theorem sum_bySlot (f : ℕ → ℝ) (X Y : ℕ → ℕ → ℝ) : ∑ i ∈ slotsOf layout s, f i.1 * (X i.1 i.2 * Y i.1 i.2)
    = ∑ i ∈ slots s, f (slotMul i) * (bySlot X i * bySlot Y i) := by
  simp only [bySlot, ite_zero_mul_ite_zero, and_self]
  --> ⊢ … = ∑ x ∈ slots s, f (slotMul x) * if Live x then X (slotMul x) (slotDeg x) * Y (slotMul x) (slotDeg x) else 0
  simp only [sum_slotsOf hs, mul_ite_zero]

theorem secDot_eq (f : ℕ → ℕ → ℝ) (X Y : ℕ → ℕ → ℕ → ℝ) :
    secDot layout f X Y s = ∑ p ∈ mults layout s, ∑ i ∈ slots s, f p (slotMul i) * (bySlot (X p) i * bySlot (Y p) i) :=
  sum_congr rfl fun _ _ => sum_bySlot hs ..

theorem redE_eq (hp : p ∈ mults layout s) : redE layout valA p q
    = (∑ i ∈ slots s, matX p i * matX q i) / (dimOf s * valC p ^ 2 * valC q ^ 2) - if p = q then 1 else 0 := by
  have e := sum_bySlot hs fun _ => 1
  --> e : ∀ (X Y : ℕ → ℕ → ℝ), ∑ i ∈ slotsOf layout s, 1 * (X i.fst i.snd * Y i.fst i.snd) = ∑ i ∈ slots s, 1 * (bySlot X i * bySlot Y i)
  simp only [one_mul] at e
  --> e : ∀ (X Y : ℕ → ℕ → ℝ), ∑ x ∈ slotsOf layout s, X x.fst x.snd * Y x.fst x.snd = ∑ x ∈ slots s, bySlot X x * bySlot Y x
  rw [redE, ← (mem_mults.1 hp).2, e]
  --> ⊢ ((∑ x ∈ slots s, bySlot (redX layout valA p) x * bySlot (redX layout valA q) x) / (dimOf s * layout.valC p ^ 2 * layout.valC q ^ 2) - if p = q then 1 else 0) = …
  rfl

theorem bySlot_redStar (g : ℕ → ℕ → ℝ) (hp : p ∈ mults layout s) (hj : j ∈ slots s) :
    bySlot (redStar layout sixJ wred valA g p) j = ∑ i ∈ slots s, g p (slotMul i) * matX p i * matM s i j := by
  obtain ⟨-, rfl⟩ := mem_mults.1 hp
  --> hs : layout.secOf p < nSec;  hp : p ∈ mults layout (layout.secOf p);  hj : j ∈ slots (layout.secOf p)
  --> ⊢ … = ∑ i ∈ slots (layout.secOf p), g p (slotMul i) * matX p i * matM (layout.secOf p) i j
  rw [bySlot, redStar, sum_slotsOf hs, ite_sum_zero]
  --> ⊢ (∑ x ∈ slots (layout.secOf p), if Live j then if Live x then g p ⟨slotMul x, slotDeg x⟩.fst * redX layout valA p ⟨slotMul x, slotDeg x⟩.fst ⟨slotMul x, slotDeg x⟩.snd * redM layout sixJ wred valA (layout.secOf p) (layout.deg p ⟨slotMul x, slotDeg x⟩.fst ⟨slotMul x, slotDeg x⟩.snd) ⟨slotMul x, slotDeg x⟩.fst (layout.deg p (slotMul j) (slotDeg j)) (slotMul j) else 0 else 0) = …
  refine sum_congr rfl fun i hi => ?_
  --> i : ℕ;  hi : i ∈ slots (layout.secOf p)
  --> ⊢ (if Live j then if Live i then g p ⟨slotMul i, slotDeg i⟩.fst * redX layout valA p ⟨slotMul i, slotDeg i⟩.fst ⟨slotMul i, slotDeg i⟩.snd * redM layout sixJ wred valA (layout.secOf p) (layout.deg p ⟨slotMul i, slotDeg i⟩.fst ⟨slotMul i, slotDeg i⟩.snd) ⟨slotMul i, slotDeg i⟩.fst … (slotMul j) else 0 else 0) = …
  rw [matM, mul_ite_zero, ← ite_and]
  --> ⊢ (if Live j ∧ Live i then … else 0) = if Live i ∧ Live j then g p (slotMul i) * matX p i * redM layout sixJ wred valA (layout.secOf p) (lowL (layout.secOf p) (slotSec i) + 2 * slotDeg i) (slotMul i) (lowL (layout.secOf p) (slotSec j) + 2 * slotDeg j) (slotMul j) else 0
  refine ite_congr (propext and_comm) (fun h => ?_) fun _ => rfl
  --> h : Live i ∧ Live j  ⊢ (long)
  rw [matX, if_pos h.1, ← (live_spec hs hi h.1).2.2, ← (live_spec hs hj h.2).2.2]
  --> ⊢ … = g p (slotMul i) * (valA p (slotMul i) (slotDeg i) * valC (slotMul i)) * redM layout sixJ wred valA (layout.secOf p) (lowL (layout.secOf p) (secOf (slotMul i)) + 2 * slotDeg i) (slotMul i) (lowL (layout.secOf p) (secOf (slotMul j)) + 2 * slotDeg j) (slotMul j)
  rfl

theorem bySlot_redT (hp : p ∈ mults layout s) (hj : j ∈ slots s) : bySlot (redT layout sixJ wred valA p) j = matT s p j := by
  have e := bySlot_redStar hs 1 hp hj
  --> e : bySlot (redStar layout sixJ wred valA 1 p) j = ∑ i ∈ slots s, 1 p (slotMul i) * matX p i * matM s i j
  simp only [Pi.one_apply, one_mul] at e
  --> e : bySlot (redStar layout sixJ wred valA 1 p) j = ∑ x ∈ slots s, matX p x * matM s x j
  rw [matT, ← e, matX, mul_ite_zero, bySlot, bySlot, ite_sub_ite, sub_zero]
  --> ⊢ (if Live j then redT layout sixJ wred valA p (slotMul j) (slotDeg j) else 0) = if Live j then redStar layout sixJ wred valA 1 p (slotMul j) (slotDeg j) - valC p * (valA p (slotMul j) (slotDeg j) * valC (slotMul j)) else 0
  rfl

theorem matX_eq (hp : p < nMult) (hi : i ∈ slots s) :
    matX p i = signOf (secOf p) * (posC (slotPos i) * symA (posOf p) (slotPos i) (slotDeg i)) := by
  by_cases h : cellCode (i / 4) = 1
  --> h : cellCode (i / 4) = 1
  · have le : ∀ P < nGrp, blockDegs (blockOf P 0) ≤ 1 := by asserted
    rw [matX_pad (·.cell h), symA, slotPos_div, slotDeg, slotCls, h, Nat.mod_eq_of_lt one_lt_nDeg,
      if_neg (le _ (grp_lt hp)).not_gt, mul_zero, mul_zero]
  --> h : ¬cellCode (i / 4) = 1
  rw [matX, posC, ← slotMul_eq h]
  --> ⊢ (if Live i then valA p (slotMul i) (slotDeg i) * valC (slotMul i) else 0) = signOf (secOf p) * ((if slotMul i < nMult then valC (slotMul i) else 0) * …)
  split_ifs with e
  --> e : Live i  ⊢ … = signOf (secOf p) * (valC (slotMul i) * …)
  · rw [valA_eq, (live_spec hs hi e).2.1]
    --> ⊢ signOf (secOf p) * … * valC (slotMul i) = signOf (secOf p) * (valC (slotMul i) * symA (posOf p) (slotPos i) (slotDeg i))
    ring
  --> e : ¬Live i  ⊢ 0 = signOf (secOf p) * (0 * symA (posOf p) (slotPos i) (slotDeg i))
  · ring

/-! ### The norms of the columns of `M` -/

theorem slot_le (hj : j ∈ slots s) (h : cellCode (j / 4) ≠ 1) : dimOf s * ∑ i ∈ slots s, matM s i j ^ 2
    ≤ ∑ b ∈ range nSec, ∑ m ∈ range (numL (slotSec j) b), degSq (lowL (slotSec j) b + 2 * m) (clsDeg s (slotCls j))
      * ∑ k ∈ range (secGrps b), ∑ i ∈ range 4, symA (slotPos j) (4 * (grpAt b + k) + i) m ^ 2 := by
  by_cases h : Live j; swap
  --> h : ¬Live j
  · simp only [matM_pad h, zero_pow two_ne_zero, sum_const_zero, mul_zero, degSq]
    --> ⊢ 0 ≤ ∑ b ∈ range nSec, ∑ m ∈ range (numL (slotSec j) b), (∑ b_1 ∈ range 130, wred (lowL (slotSec j) b + 2 * m) (clsDeg s (slotCls j)) b_1 ^ 2) / ↑(2 * (lowL (slotSec j) b + 2 * m) + 1) * …
    positivity
  --> h : Live j
  obtain ⟨hp, e1, e2⟩ := live_spec hs hj h
  --> hp : slotMul j < nMult;  e1 : posOf (slotMul j) = slotPos j;  e2 : secOf (slotMul j) = slotSec j
  refine le_of_eq_of_le (congrArg _ ?_)
    ((row_redM_le layout_valid threeJ_sixJ reduced_wred valA_symm (hs.trans_le layout_valid.nSec_le) hp (live_joins hs hj h)).trans_eq ?_)
  --> ⊢ ∑ i ∈ slots s, matM s i j ^ 2 = ∑ i ∈ slotsOf layout s, redM layout sixJ wred valA s (lowL s (slotSec j) + 2 * slotDeg j) (slotMul j) (lowL s (layout.secOf i.fst) + 2 * i.snd) i.fst ^ 2
  · refine .trans (sum_congr rfl fun i hi => ?_) (sum_slotsOf hs _).symm
    --> i : ℕ;  hi : i ∈ slots s
    --> ⊢ matM s i j ^ 2 = if Live i then redM layout sixJ wred valA s … (slotMul j) (lowL s (layout.secOf ⟨slotMul i, slotDeg i⟩.fst) + 2 * ⟨slotMul i, slotDeg i⟩.snd) ⟨slotMul i, slotDeg i⟩.fst ^ 2 else 0
    rw [matM_symm hs hi hj, matM, ite_pow, zero_pow two_ne_zero]
    --> ⊢ (if Live j ∧ Live i then redM layout sixJ wred valA s … (slotMul j) (lowL s (slotSec i) + 2 * slotDeg i) (slotMul i) ^ 2 else 0) = if Live i then redM layout sixJ wred valA s (lowL s (slotSec j) + 2 * slotDeg j) (slotMul j) … ⟨slotMul i, slotDeg i⟩.fst ^ 2 else 0
    exact ite_congr (propext (and_iff_right h)) (fun h => by simp only [live_spec hs hi h]) fun _ => rfl
  --> ⊢ ∑ q ∈ range layout.nMult, ∑ m ∈ range (layout.nl (slotMul j) q), omega2 wred (layout.deg (slotMul j) q m) (lowL s (slotSec j) + 2 * slotDeg j) * valA (slotMul j) q m ^ 2 = …
  simp only [Data.nl, Data.deg, valA_eq, e1, e2, signOf_mul_sq]
  --> ⊢ ∑ x ∈ range nMult, ∑ x_1 ∈ range (numL (slotSec j) (secOf x)), omega2 wred (lowL (slotSec j) (secOf x) + 2 * x_1) … * symA (slotPos j) (posOf x) x_1 ^ 2 = …
  refine (sum_sectors layout_valid fun b q => ∑ m ∈ range (numL (slotSec j) b),
    degSq (lowL (slotSec j) b + 2 * m) (clsDeg s (slotCls j)) * symA (slotPos j) (posOf q) m ^ 2).trans ?_
  --> ⊢ ∑ s_1 ∈ range layout.nSec, ∑ p ∈ mults layout s_1, ∑ m ∈ range (numL (slotSec j) s_1), degSq (lowL (slotSec j) s_1 + 2 * m) (clsDeg s (slotCls j)) * symA (slotPos j) (posOf p) m ^ 2 = …
  refine sum_congr rfl fun b hb => sum_comm.trans (sum_congr rfl fun m _ => ?_)
  --> b : ℕ;  hb : b ∈ range nSec;  m : ℕ;  x✝ : m ∈ range (numL (slotSec j) b)
  --> ⊢ ∑ x ∈ mults layout b, … * symA (slotPos j) (posOf x) m ^ 2 = degSq (lowL (slotSec j) b + 2 * m) (clsDeg s (slotCls j)) * …
  rw [← mul_sum, sum_posOf (mem_range.1 hb) (symA _ · m ^ 2) fun x hx e => by simp [symA_pad (slotPos_lt hs hj) hx e]]

omit hs

theorem le_slabSq (hP : P < nGrp) :
    ∑ r ∈ range 4, ∑ i ∈ range 4, symA (4 * P + r) (4 * Q + i) m ^ 2 ≤ slabSq (blockOf P Q) m := by
  rw [slabSq]
  --> ⊢ … ≤ if m < blockDegs (blockOf P Q) then (↑(slabUp (slabOf (blockOf P Q) m)) * blockUnit (blockOf P Q)) ^ 2 else 0
  split_ifs with h
  --> h : m < blockDegs (blockOf P Q)
  --> ⊢ ∑ r ∈ range 4, ∑ i ∈ range 4, symA (4 * P + r) (4 * Q + i) m ^ 2 ≤ (↑(slabUp (slabOf (blockOf P Q) m)) * blockUnit (blockOf P Q)) ^ 2
  · exact slab_le hP h
  --> h : ¬m < blockDegs (blockOf P Q)
  --> ⊢ ∑ r ∈ range 4, ∑ i ∈ range 4, symA (4 * P + r) (4 * Q + i) m ^ 2 ≤ 0
  · exact sum_nonpos fun r hr => sum_nonpos fun i hi => by simp [symA, (chunk_inv P hr).1, (chunk_inv Q hi).1, h]

/-- `colSq g` bounds the squared norm of tile column `g` of `M`. -/
theorem col_le (hg : g < nCol) :
    ∑ r ∈ range 64, ∑ i ∈ slots (colSec g), matM (colSec g) i (64 * g + r) ^ 2 ≤ colSq g := by
  have hs := colSec_lt hg
  --> hs : colSec g < nSec
  refine (le_div_iff₀' (dimOf_pos _)).2 ?_
  --> ⊢ dimOf (colSec g) * … ≤ ∑ n ∈ range 16, cellSq (colSec g) (cellCode (16 * g + n))
  rw [sum_cells g fun j => ∑ i ∈ slots _, matM _ i j ^ 2, mul_sum]
  --> ⊢ ∑ i ∈ range 16, dimOf (colSec g) * ∑ r ∈ range 4, ∑ i_1 ∈ slots (colSec g), matM (colSec g) i_1 (4 * (16 * g + i) + r) ^ 2 ≤ …
  refine sum_le_sum fun n hn => ?_
  --> n : ℕ;  hn : n ∈ range 16
  --> ⊢ dimOf (colSec g) * ∑ r ∈ range 4, ∑ i ∈ slots (colSec g), matM (colSec g) i (4 * (16 * g + n) + r) ^ 2 ≤ …
  rw [cellSq, mul_sum]
  --> ⊢ ∑ i ∈ range 4, dimOf (colSec g) * ∑ i_1 ∈ slots (colSec g), matM (colSec g) i_1 (4 * (16 * g + n) + i) ^ 2 ≤ if cellCode (16 * g + n) = 1 then 0 else cornerSq (cellCode (16 * g + n) / 2048) (clsDeg (colSec g) (cellCode (16 * g + n) % 2048))
  split_ifs with h
  --> h : cellCode (16 * g + n) = 1
  --> ⊢ ∑ i ∈ range 4, dimOf (colSec g) * ∑ i_1 ∈ slots (colSec g), matM (colSec g) i_1 (4 * (16 * g + n) + i) ^ 2 ≤ 0
  · exact sum_nonpos fun r hr => by simp [matM, Live, slotMul, (chunk_inv _ hr).1, h]
  --> h : ¬cellCode (16 * g + n) = 1
  --> ⊢ ∑ i ∈ range 4, dimOf (colSec g) * ∑ i_1 ∈ slots (colSec g), matM (colSec g) i_1 (4 * (16 * g + n) + i) ^ 2 ≤ cornerSq (cellCode (16 * g + n) / 2048) (clsDeg (colSec g) (cellCode (16 * g + n) % 2048))
  have e (r) (hr : r ∈ range 4) := (congrArg cellCode ((chunk_inv _ hr).1)).trans_ne h
  --> e : ∀ r ∈ range 4, cellCode ((4 * (16 * g + n) + r) / 4) ≠ 1
  have h1 := slot_spec hs (cell_mem hg hn (by decide)) (e 0 (by decide))
  --> h1 : cellCode ((4 * (16 * g + n) + 0) / 4) / 2048 < nGrp ∧ grpSec (cellCode ((4 * (16 * g + n) + 0) / 4) / 2048) = slotSec (4 * (16 * g + n) + 0) ∧ slotDeg (4 * (16 * g + n) + 0) < numL (colSec g) (slotSec (4 * (16 * g + n) + 0))
  simp only [slotSec, slotCls, chunk_inv _ (show 0 ∈ range 4 by decide)] at h1
  --> h1 : cellCode (16 * g + n) / 2048 < nGrp ∧ grpSec (cellCode (16 * g + n) / 2048) = cellCode (16 * g + n) % 2048 / nDeg ∧ slotDeg (4 * (16 * g + n) + 0) < numL (colSec g) (cellCode (16 * g + n) % 2048 / nDeg)
  refine (sum_le_sum fun r hr => (slot_le hs (cell_mem hg hn hr) (e r hr)).trans_eq
    (by rw [slotPos_cell _ hr, slotSec, slotCls, (chunk_inv _ hr).1, ← h1.2.1])).trans ?_
  --> ⊢ ∑ i ∈ range 4, ∑ b ∈ range nSec, ∑ m ∈ range (numL (grpSec (cellCode (16 * g + n) / 2048)) b), degSq (lowL (grpSec (cellCode (16 * g + n) / 2048)) b + 2 * m) … * ∑ k ∈ range (secGrps b), ∑ i_1 ∈ range 4, symA (4 * (cellCode (16 * g + n) / 2048) + i) (4 * (grpAt b + k) + i_1) m ^ 2 ≤ cornerSq (cellCode (16 * g + n) / 2048) (clsDeg (colSec g) (cellCode (16 * g + n) % 2048))
  rw [cornerSq, sum_comm]
  --> ⊢ ∑ y ∈ range nSec, ∑ x ∈ range 4, ∑ m ∈ range (numL … y), degSq (lowL … y + 2 * m) … * ∑ k ∈ range (secGrps y), ∑ i ∈ range 4, symA (4 * (cellCode (16 * g + n) / 2048) + x) (4 * (grpAt y + k) + i) m ^ 2 ≤ ∑ b ∈ range nSec, ∑ m ∈ range (Numerics.numL (grpSec (cellCode (16 * g + n) / 2048)) b), degSq (Numerics.lowL (grpSec (cellCode (16 * g + n) / 2048)) b + 2 * m) … * grpSq (cellCode (16 * g + n) / 2048) b m
  refine sum_le_sum fun b _ => sum_comm.trans_le (sum_le_sum fun m hm => ?_)
  --> b : ℕ;  x✝ : b ∈ range nSec;  m : ℕ;  hm : m ∈ range (numL (grpSec (cellCode (16 * g + n) / 2048)) b)
  --> ⊢ ∑ x ∈ range 4, degSq (lowL … b + 2 * m) … * ∑ k ∈ range (secGrps b), ∑ i ∈ range 4, symA … (4 * (grpAt b + k) + i) m ^ 2 ≤ …
  rw [← mul_sum, sum_comm, grpSq, numL_eq, if_pos (mem_range.1 hm), degSq]
  --> ⊢ (∑ b_1 ∈ range 130, wred … … b_1 ^ 2) / ↑(2 * (lowL … b + 2 * m) + 1) * ∑ y ∈ range (secGrps b), ∑ x ∈ range 4, ∑ i ∈ range 4, symA (4 * (cellCode (16 * g + n) / 2048) + x) (4 * (grpAt b + y) + i) m ^ 2 ≤ degSq (Numerics.lowL (grpSec (cellCode (16 * g + n) / 2048)) b + 2 * m) … * ∑ k ∈ range (secGrps b), slabSq (blockOf (cellCode (16 * g + n) / 2048) (grpAt b + k)) m
  exact mul_le_mul_of_nonneg_left (sum_le_sum fun k _ => le_slabSq h1.1) (by positivity)

end

end Kagome.Kernel

end

section -- Joined.Value.Kernel.Lines



/-! The rows of `AC` and the columns of `M` (Numerics/Lines.py). -/

namespace Kagome.Kernel

noncomputable section

open Finset
open Numerics

plain_eq partWt leftSlab leftCell leftLine

variable {a c d e h i j n p s v w y : ℕ}

/-- The weight of the multiplet `q` in part `h` of row `p`. -/
def partOf (p h q : ℕ) : ℝ := if h = 2 then 1 else if h = 0 then share rankC p q else share rankC q p

def partX (p h i : ℕ) : ℝ := partOf p h (slotMul i) * matX p i

theorem share_eq (r : ℕ → ℕ) (p q : ℕ) : share r p q = (min (r p + 1 - r q) 2 : ℕ) / 2 := by
  rw [show min (r p + 1 - r q) 2 = if r p < r q then 0 else if r p = r q then 1 else 2 by split_ifs <;> omega, share]
  --> ⊢ (if r p < r q then 0 else if r p = r q then 1 / 2 else 1) = ↑(if r p < r q then 0 else if r p = r q then 1 else 2) / 2
  split_ifs <;> norm_num

theorem partWt_le (v y : ℕ) : partWt v y ≤ 2 := by
  rw [partWt.plain]
  --> ⊢ (if v % 4 = 2 then 2 else min (if v % 4 = 0 then v / 131072 + 1 - posRank y else posRank y + 1 - v / 131072) 2) ≤ 2
  split
  --> h✝ : v % 4 = 2  ⊢ 2 ≤ 2
  exacts [le_rfl, min_le_right ..]

theorem part_sq_le (v y s : ℕ) (x : ℝ) : (partWt v y / 2 * (signOf s * x)) ^ 2 ≤ x ^ 2 := by
  grw [mul_pow, signOf_mul_sq, partWt_le]
  --> ⊢ (↑2 / 2) ^ 2 * x ^ 2 ≤ x ^ 2
  norm_num

theorem line_inv (ha : a < 2 ** 15) (hy : y < 2 ** 15) (hh : h < 4) (hv : v = a * 2 ** 17 + y * 4 + h) :
    v < 2 ** 32 ∧ v / 2 ** 17 = a ∧ linePos v = y ∧ v % 4 = h := by
  rw [linePos]
  --> ⊢ v < 4294967296 ∧ v / 131072 = a ∧ v / 4 % 32768 = y ∧ v % 4 = h
  omega

variable [Fact Facts]

theorem lineX_inv (hp : p < nMult) (hh : h < 3) :
    lineX p h < 2 ** 32 ∧ lineX p h / 2 ** 17 = rankC p ∧ linePos (lineX p h) = posOf p ∧ lineX p h % 4 = h :=
  line_inv ((rank_lt hp).trans_le nPos_le) ((posOf_lt hp).trans_le nPos_le) (by omega) (by rw [lineX])

theorem lineM_inv (hs : s < nSec) (hj : j ∈ slots s) :
    lineM j < 2 ** 32 ∧ lineM j / 2 ** 17 = s * nCls + slotCls j ∧ linePos (lineM j) = slotPos j ∧ lineM j % 4 = 3 := by
  refine line_inv ((pair_inv hs (cls_lt hs hj)).1.trans_le ?_) ((slotPos_lt hs hj).trans_le nPos_le) (by decide)
    (by rw [lineM, ((mem_slots hs).1 hj).2])
  --> ⊢ nSec * nCls ≤ 32768
  grw [nCls, nDeg, Nat.le_of_lt_succ nSec_lt]
  --> ⊢ 39 * (39 * (39 / 2 + 1)) ≤ 32768
  decide

theorem partX_eq (hp : p < nMult) (hh : h < 3) (hs : s < nSec) (hi : i ∈ slots s) :
    partX p h i = partWt (lineX p h) (slotPos i) / 2
      * (signOf (secOf p) * (posC (slotPos i) * symA (posOf p) (slotPos i) (slotDeg i))) := by
  rw [← matX_eq hs hp hi, partX, mul_eq_mul_right_iff]
  --> ⊢ partOf p h (slotMul i) = ↑(partWt (lineX p h) (slotPos i)) / 2 ∨ matX p i = 0
  refine (em (Live i)).imp (fun H => ?_) matX_pad
  --> H : Live i  ⊢ partOf p h (slotMul i) = ↑(partWt (lineX p h) (slotPos i)) / 2
  simp only [partWt.plain, lineX_inv hp hh, posRank, ← slotMul_eq H.cell, min_eq_left (Nat.le_sub_one_of_lt H), partOf, share_eq]
  --> ⊢ (if h = 2 then 1 else if h = 0 then ↑(min (rankC p + 1 - rankC (slotMul i)) 2) / 2 else ↑(min (rankC (slotMul i) + 1 - rankC p) 2) / 2) = ↑(if h = 2 then 2 else min (if h = 0 then rankC p + 1 - rankC (slotMul i) else rankC (slotMul i) + 1 - rankC p) 2) / 2
  split_ifs <;> norm_num

theorem leftLine_le (hp : p < nMult) (hh : h < 3) (hc : c < nCol) :
    SqUp e (leftLine (lineX p h) c e) (∑ i ∈ range 64, partX p h (64 * c + i) ^ 2) := by
  rw [leftLine.plain, sum_cells c (partX p h · ^ 2)]
  --> ⊢ SqUp e (∑ n ∈ range 16, leftCell (lineX p h) (cellCode (16 * c + n)) e) (∑ n ∈ range 16, ∑ r ∈ range 4, partX p h (4 * (16 * c + n) + r) ^ 2)
  refine .sum fun n hn => ?_
  --> n : ℕ;  hn : n ∈ range 16
  --> ⊢ SqUp e (leftCell (lineX p h) (cellCode (16 * c + n)) e) (∑ r ∈ range 4, partX p h (4 * (16 * c + n) + r) ^ 2)
  have hs := colSec_lt hc
  --> hs : colSec c < nSec
  rw [leftCell.plain, leftSlab.plain, (lineX_inv hp hh).2.2.1, ite_sum_zero]
  refine .sum fun r hr => ?_
  --> r : ℕ;  hr : r ∈ range 4  ⊢ (long)
  have hy := slotPos_cell _ hr ▸ slotPos_lt hs (cell_mem hc hn hr)
  --> hy : 4 * (cellCode (16 * c + n) / 2048) + r < nPos  ⊢ (long)
  rw [partX_eq hp hh hs (cell_mem hc hn hr), slotPos_cell _ hr, slotDeg, slotCls, symA]
  simp only [chunk_inv _ hr]
  split_ifs with _ h0
  --> _ : cellCode (16 * c + n) % 2048 % nDeg < blockDegs (blockOf (posOf p / 4) (cellCode (16 * c + n) / 2048))
  --> h0 : partWt (lineX p h) (4 * (cellCode (16 * c + n) / 2048) + r) = 0  ⊢ (long)
  · exact .zero (by simp [h0])
  --> _ : cellCode (16 * c + n) % 2048 % nDeg < blockDegs (blockOf (posOf p / 4) (cellCode (16 * c + n) / 2048))
  --> h0 : ¬partWt (lineX p h) (4 * (cellCode (16 * c + n) / 2048) + r) = 0  ⊢ (long)
  · exact (up_upMul (le_posKey _ hy) (numOf_le ..)).sq.mono (part_sq_le ..)
  --> _ : ¬cellCode (16 * c + n) % 2048 % nDeg < blockDegs (blockOf (posOf p / 4) (cellCode (16 * c + n) / 2048))
  --> ⊢ SqUp e 0 ((↑(partWt (lineX p h) (4 * (cellCode (16 * c + n) / 2048) + r)) / 2 * (signOf (secOf p) * (posC (4 * (cellCode (16 * c + n) / 2048) + r) * 0))) ^ 2)
  · exact .zero (by ring)

end

end Kagome.Kernel

end

section -- Joined.Value.Kernel.Coefficients



/-! The entries of `M` as sums over spans, and their norms (Numerics/Coefficients.py). -/

namespace Kagome.Kernel

noncomputable section

open Finset
open Numerics

plain_eq spanLen termUp spanUp cellUp cellLine

attribute [local irreducible] cellCode blockOf

variable {a c d e i j k m n s t x y lo hi W : ℕ} {z : ℝ}

/-- The span `t` gives `z` from the elements of `A` between the positions `x` and `y`. -/
structure Span (t x y : ℕ) (z : ℝ) : Prop where
  lt : ∀ i < spanNum (blockOf (x / 4) (y / 4)) t, spanCoef t + i < nCoef
  eq : z = signOf (t / 1024) * ∑ i ∈ range (spanNum (blockOf (x / 4) (y / 4)) t),
    coefVal (spanCoef t + i) * symA x y (spanDeg t + i)

theorem span_zero : Span 0 x y 0 := by constructor <;> simp [spanNum]

theorem span_of {f : ℕ → ℝ} (h1 : lo < hi) (h2 : hi < 32) (h : ∀ i < hi - lo, k + i < nCoef ∧ coefVal (k + i) = f (lo + i)) :
    Span (spanOf k s lo hi) x y (signOf s * ∑ m ∈ Ico lo hi, f m * symA x y m) := by
  generalize e : spanOf k s lo hi = t
  --> t : ℕ;  e : spanOf k s lo hi = t  ⊢ Span t x y (signOf s * ∑ m ∈ Ico lo hi, f m * symA x y m)
  obtain ⟨rfl, e1, rfl, rfl⟩ : spanCoef t = k ∧ s % 2 = t / 1024 % 2 ∧ spanDeg t = lo ∧ t % 32 = hi := by
    rw [spanOf] at e
    --> e : k * 2048 + s % 2 * 1024 + lo * 32 + hi = t
    rw [spanCoef, spanDeg]
    --> ⊢ t / 2048 = k ∧ s % 2 = t / 1024 % 2 ∧ t / 32 % 32 = lo ∧ t % 32 = hi
    omega
  --> ⊢ Span t x y (signOf s * ∑ m ∈ Ico (spanDeg t) (t % 32), f m * symA x y m)
  have le (u) : spanNum u t ≤ t % 32 - spanDeg t := Nat.sub_le_sub_right (min_le_left ..) _
  refine ⟨fun i hi => (h i (hi.trans_le (le _))).1, congrArg₂ _ (signOf_congr e1) ?_⟩
  --> ⊢ … = ∑ i ∈ range (spanNum (blockOf (x / 4) (y / 4)) t), coefVal (spanCoef t + i) * symA x y (spanDeg t + i)
  rw [sum_Ico_eq_sum_range]
  --> ⊢ ∑ k ∈ range (t % 32 - spanDeg t), f (spanDeg t + k) * symA x y (spanDeg t + k) = …
  refine (sum_subset_zero_on_sdiff (range_mono (le _)) (fun i hi => mul_eq_zero_of_right _ (if_neg ?_))
    fun i hi => by rw [(h i ((mem_range.1 hi).trans_le (le _))).2]).symm
  --> i : ℕ;  hi : i ∈ range (t % 32 - spanDeg t) \ range (spanNum (blockOf (x / 4) (y / 4)) t)
  --> ⊢ ¬spanDeg t + i < blockDegs (blockOf (x / 4) (y / 4))
  rw [mem_sdiff, mem_range, mem_range, spanNum] at hi
  --> hi : i < t % 32 - spanDeg t ∧ ¬i < min (t % 32) (blockDegs (blockOf (x / 4) (y / 4))) - spanDeg t
  omega

/-- The vertex vanishes unless its degrees form a triangle. -/
theorem redM_tet {p q : ℕ} (hi : i < numL s (secOf q)) (hd : d = lowL s (secOf q) + 2 * i) (hc : c = lowL s (secOf p) + 2 * j) :
    redM layout sixJ wred valA s d q c p = signOf (s + secOf p + secOf q) * ∑ m ∈ Ico ((c - d + (d - c) - lowL (secOf p) (secOf q)) / 2)
      (min (numL (secOf p) (secOf q)) ((c + d + 2 - lowL (secOf p) (secOf q)) / 2)),
        tetVal s (secOf p) (secOf q) m i j * symA (posOf p) (posOf q) m := by
  simp only [redM, Kagome.coef, Data.nl, Data.deg, valA_eq, ← signOf_eq, signOf_congr (hd ▸ (joins_lowL hi).2 :), signOf_add, mul_sum,
    tetVal, lowL_eq, ← hc, ← hd]
  clear * -
  refine (sum_subset_zero_on_sdiff (fun m hm => mem_range.2 ((mem_Ico.1 hm).2.trans_le (min_le_left ..)))
    (fun m hm => ?_) fun m _ => by ring).symm
  --> m : ℕ
  --> hm : m ∈ range (numL (secOf p) (secOf q)) \ Ico ((c - d + (d - c) - lowL (secOf p) (secOf q)) / 2) (min (numL (secOf p) (secOf q)) ((c + d + 2 - lowL (secOf p) (secOf q)) / 2))
  --> ⊢ signOf s * signOf (secOf q) * wred c d (lowL (secOf p) (secOf q) + 2 * m) * sixJ (s / 2) c (secOf p / 2) (lowL (secOf p) (secOf q) + 2 * m) (secOf q / 2) d * (signOf (secOf p) * symA (posOf p) (posOf q) m) = 0
  rw [mem_sdiff, mem_range, mem_Ico] at hm
  --> hm : m < numL (secOf p) (secOf q) ∧ ¬(… / 2 ≤ m ∧ m < min (numL (secOf p) (secOf q)) …)
  rw [reduced_wred.zero _ _ _ (not_and_of_not_left _ (by omega))]
  --> ⊢ signOf s * signOf (secOf q) * 0 * … * … = 0
  ring

theorem spanUp_eq (u : ℕ) : spanUp u t e
    = ∑ i ∈ range (spanNum u t), upMul (slabUp (slabOf u (spanDeg t + i))) (coefKey (spanCoef t + i)) (e + blockExp u) := by
  rw [spanUp.plain]
  --> ⊢ (if spanNum u t = 0 then 0 else termUp (spanNum u t) (slabOf u (spanDeg t)) (spanCoef t) (e + blockExp u) (blockWords u)) = …
  cases spanNum u t <;> simp [termUp.plain, slabOf, add_mul, add_assoc]

theorem minkowski {ι : Type} {I : Finset ι} {J : Finset ℕ} {f : ℕ → ι → ℝ} {b : ℕ → ℝ}
    (h : ∀ j ∈ J, ∑ i ∈ I, f j i ^ 2 ≤ b j ^ 2) : ∑ i ∈ I, (∑ j ∈ J, f j i) ^ 2 ≤ (∑ j ∈ J, |b j|) ^ 2 := by
  simp only [sq, sum_mul_sum]
  --> ⊢ ∑ x ∈ I, ∑ i ∈ J, ∑ j ∈ J, f i x * f j x ≤ ∑ i ∈ J, ∑ j ∈ J, |b i| * |b j|
  refine sum_comm.trans_le (sum_le_sum fun j hj => sum_comm.trans_le (sum_le_sum fun k hk => ?_))
  --> j : ℕ;  hj : j ∈ J;  k : ℕ;  hk : k ∈ J  ⊢ ∑ x ∈ I, f j x * f k x ≤ |b j| * |b k|
  refine le_of_sq_le_sq ?_ (by positivity)
  --> ⊢ (∑ x ∈ I, f j x * f k x) ^ 2 ≤ (|b j| * |b k|) ^ 2
  grw [sum_mul_sq_le_sq_mul_sq, h j hj, h k hk, mul_pow, sq_abs, sq_abs]

variable [Fact Facts]

theorem clsOk_eq : ∀ n < 16 * nCol, clsOk (n / 16) (cellCode n) = 1 := by asserted

theorem spans : Intervals nSpan spanAt (fun n => spanLen (n / nCls / nCls) (n / nCls % nCls) (n % nCls)) coefSpan :=
  ⟨fun _ => spanAt.eq_1 _, rfl, by asserted⟩

theorem le_spanAt (n : ℕ) : nPos ≤ spanAt n := (spanAt.eq_1 0).ge.trans (spans.mono n.zero_le)

theorem le_coefKey : ∀ k < nCoef, |coefVal k| ≤ upVal (coefKey k) := by asserted

/-- An entry of `AC` is a span with one term. -/
theorem span_pos (hy : y < nPos) (hm : m < nDeg) : Span (spanOf y s m (m + 1)) x y (signOf s * (posC y * symA x y m)) := by
  rw [← sum_singleton (posC y * symA x y ·), ← Nat.Ico_succ_singleton]
  --> ⊢ Span (spanOf y s m (m + 1)) x y (signOf s * ∑ x_1 ∈ Ico m (m + 1), posC y * symA x y x_1)
  refine span_of m.lt_succ_self (by have := nSec_lt; rw [nDeg] at hm; omega) fun i hi => ?_
  --> i : ℕ;  hi : i < m + 1 - m  ⊢ y + i < nCoef ∧ coefVal (y + i) = posC y
  obtain rfl : i = 0 := by omega
  --> ⊢ y + 0 < nCoef ∧ coefVal (y + 0) = posC y
  exact ⟨hy.trans_le (le_spanAt _), if_pos hy⟩

theorem span_code (hs : s < nSec) (hc : c < nCls) (hd : d < nCls)
    (h : spanHi s c d ≠ 0 → clsLead (s * nCls + d) < clsEnd (s * nCls + c)) :
    Span (spanCode ((s * nCls + c) * nCls + d)) x y (signOf (s + c / nDeg + d / nDeg)
      * ∑ m ∈ Ico (spanLo s c d) (spanHi s c d), tetVal s (c / nDeg) (d / nDeg) m (d % nDeg) (c % nDeg) * symA x y m) := by
  replace h : spanLen s c d = spanHi s c d - spanLo s c d := by
    rw [spanLen.plain]
    --> ⊢ (if clsLead (s * nCls + d) < clsEnd (s * nCls + c) then spanHi s c d - spanLo s c d else 0) = spanHi s c d - spanLo s c d
    exact ite_eq_left_iff.2 (by omega)
  obtain ⟨h1, e1⟩ := pair_inv hs hc
  --> h1 : s * nCls + c < nSec * nCls;  e1 : (s * nCls + c) / nCls = s ∧ (s * nCls + c) % nCls = c
  obtain ⟨hn, e2⟩ := pair_inv h1 hd
  --> hn : (s * nCls + c) * nCls + d < nSec * nCls * nCls
  --> e2 : ((s * nCls + c) * nCls + d) / nCls = s * nCls + c ∧ ((s * nCls + c) * nCls + d) % nCls = d
  generalize (s * nCls + c) * nCls + d = n at hn e2 ⊢
  --> n : ℕ;  hn : n < nSec * nCls * nCls;  e2 : n / nCls = s * nCls + c ∧ n % nCls = d
  --> ⊢ Span (spanCode n) x y …
  have e3 {i} := spans.inv (i := i) hn
  --> e3 : ∀ {i : ℕ}, i < spanLen (n / nCls / nCls) (n / nCls % nCls) (n % nCls) → spanAt n + i < spanAt nSpan ∧ coefSpan (spanAt n + i) = n
  simp only [spanCode, e1, e2, h] at e3 ⊢
  --> e3 : ∀ {i : ℕ}, i < spanHi s c d - spanLo s c d → spanAt n + i < spanAt nSpan ∧ coefSpan (spanAt n + i) = n
  --> ⊢ Span (if spanHi s c d - spanLo s c d = 0 then 0 else spanOf (spanAt n) (s + c / nDeg + d / nDeg) (spanLo s c d) (spanHi s c d)) x y …
  split_ifs with h0
  --> h0 : spanHi s c d - spanLo s c d = 0  ⊢ Span 0 x y …
  · rw [Ico_eq_empty_of_le (Nat.le_of_sub_eq_zero h0), sum_empty, mul_zero]
    --> ⊢ Span 0 x y 0
    exact span_zero
  --> h0 : ¬spanHi s c d - spanLo s c d = 0
  --> ⊢ Span (spanOf (spanAt n) (s + c / nDeg + d / nDeg) (spanLo s c d) (spanHi s c d)) x y …
  refine span_of (Nat.lt_of_sub_ne_zero h0) (lt_of_le_of_lt (b := nDeg) ?_ ?_) fun i hi => ⟨(e3 hi).1, ?_⟩
  --> ⊢ spanHi s c d ≤ nDeg
  · rw [spanHi]
    --> ⊢ (if c % nDeg < Numerics.numL s (c / nDeg) ∧ d % nDeg < Numerics.numL s (d / nDeg) then min (Numerics.numL (c / nDeg) (d / nDeg)) ((clsDeg s c + clsDeg s d + 2 - Numerics.lowL (c / nDeg) (d / nDeg)) / 2) else 0) ≤ nDeg
    split_ifs
    --> h✝ : c % nDeg < Numerics.numL s (c / nDeg) ∧ d % nDeg < Numerics.numL s (d / nDeg)
    --> ⊢ min (Numerics.numL (c / nDeg) (d / nDeg)) ((clsDeg s c + clsDeg s d + 2 - Numerics.lowL (c / nDeg) (d / nDeg)) / 2) ≤ nDeg
    exacts [min_le_of_left_le (numL_le_nDeg _ (Nat.div_lt_of_lt_mul (hd.trans_eq (mul_comm ..)))), Nat.zero_le _]
  --> ⊢ nDeg < 32
  · grw [nDeg, nSec_lt.le]
    --> ⊢ 40 / 2 + 1 < 32
    decide
  --> i : ℕ;  hi : i < spanHi s c d - spanLo s c d
  --> ⊢ coefVal (spanAt n + i) = tetVal s (c / nDeg) (d / nDeg) (spanLo s c d + i) (d % nDeg) (c % nDeg)
  · simp only [coefVal, e3 hi, coefDeg, e1, e2, Nat.add_sub_cancel_left]
    --> ⊢ (if spanAt n + i < nPos then posC (spanAt n + i) else …) = tetVal s (c / nDeg) (d / nDeg) (spanLo s c d + i) (d % nDeg) (c % nDeg)
    exact if_neg (le_add_right (le_spanAt n)).not_gt

theorem span_redM {p q : ℕ} (hs : s < nSec) (hq : q < nMult) (hp : p < nMult) (hi : i < numL s (secOf q)) (hj : j < numL s (secOf p))
    (h : clsLead (s * nCls + (secOf q * nDeg + i)) < clsEnd (s * nCls + (secOf p * nDeg + j))) :
    Span (spanCode ((s * nCls + (secOf p * nDeg + j)) * nCls + (secOf q * nDeg + i))) (posOf p) (posOf q)
      (redM layout sixJ wred valA s (lowL s (secOf q) + 2 * i) q (lowL s (secOf p) + 2 * j) p) := by
  have key {p j} (hp : secOf p < nSec) (hj : j < numL s (secOf p)) := pair_inv hp (hj.trans_le (numL_le_nDeg _ hp))
  --> key : ∀ {p j : ℕ}, secOf p < nSec → j < numL s (secOf p) → secOf p * nDeg + j < nSec * nDeg ∧ (secOf p * nDeg + j) / nDeg = secOf p ∧ (secOf p * nDeg + j) % nDeg = j
  have e1 := key (secOf_lt hp) hj
  --> e1 : secOf p * nDeg + j < nSec * nDeg ∧ (secOf p * nDeg + j) / nDeg = secOf p ∧ (secOf p * nDeg + j) % nDeg = j
  have e2 := key (secOf_lt hq) hi
  --> e2 : secOf q * nDeg + i < nSec * nDeg ∧ (secOf q * nDeg + i) / nDeg = secOf q ∧ (secOf q * nDeg + i) % nDeg = i
  simpa only [redM_tet hi rfl rfl, spanLo, spanHi, clsDeg, e1, e2, hi, hj, and_self, if_true,
    lowL_eq, numL_eq] using span_code hs e1.1 e2.1 fun _ => h

theorem matM_tet (hs : s < nSec) (hi : i ∈ slots s) (hj : j ∈ slots s) : matM s i j = signOf (s + slotSec j + slotSec i)
    * ∑ m ∈ Ico (spanLo s (slotCls j) (slotCls i)) (spanHi s (slotCls j) (slotCls i)),
      tetVal s (slotSec j) (slotSec i) m (slotDeg i) (slotDeg j) * symA (slotPos j) (slotPos i) m := by
  simp only [matM, spanLo, spanHi, clsDeg, lowL_eq, numL_eq,
    slotDeg_lt hs hi, slotDeg_lt hs hj]
  by_cases h : Live i ∧ Live j
  --> h : Live i ∧ Live j  ⊢ (long)
  · have e := live_spec hs hi h.1
    --> e : slotMul i < nMult ∧ posOf (slotMul i) = slotPos i ∧ secOf (slotMul i) = slotSec i  ⊢ (long)
    rw [if_pos h, if_pos ⟨h.2.cell, h.1.cell⟩]
    simpa only [e, live_spec hs hj h.2] using
      redM_tet (q := slotMul i) (p := slotMul j) (j := slotDeg j) (e.2.2.symm ▸ (slot_spec hs hi h.1.cell).2.2) rfl rfl
  --> h : ¬(Live i ∧ Live j)  ⊢ (long)
  refine (if_neg h).trans (mul_eq_zero_of_right _ (sum_eq_zero fun m hm => mul_eq_zero_of_right _ ?_)).symm
  --> m : ℕ  ⊢ symA (slotPos j) (slotPos i) m = 0
  obtain ⟨h1, h2⟩ := (ite_ne_right_iff.1 (mem_Ico.1 hm).2.ne_zero).1
  --> h1 : cellCode (j / 4) ≠ 1;  h2 : cellCode (i / 4) ≠ 1
  rw [Live, Live, slotMul_eq h1, slotMul_eq h2, not_and_or] at h
  --> h : ¬mulAt (slotPos i) < nMult ∨ ¬mulAt (slotPos j) < nMult
  have hx := slotPos_lt hs hj
  --> hx : slotPos j < nPos
  have hy := slotPos_lt hs hi
  --> hy : slotPos i < nPos
  exact h.elim (symA_pad hx hy) fun h => (symA_comm ..).trans (symA_pad hy hx h)

/-- Every entry of `M` in a tile that is kept has its span. -/
theorem span_matM (hs : s < nSec) (hi : i ∈ slots s) (hj : j ∈ slots s)
    (h : i / 64 < colAt s + stripDepth (3 * nPart + j / 64)) :
    Span (spanCode ((s * nCls + slotCls j) * nCls + slotCls i)) (slotPos j) (slotPos i) (matM s i j) := by
  have key {i} (hi : i ∈ slots s) (h : slotDeg i < numL s (slotSec i)) : clsLead (s * nCls + slotCls i) ≤ i / 64 ∧
      colAt s + stripDepth (3 * nPart + i / 64) ≤ clsEnd (s * nCls + slotCls i) := by
    obtain ⟨h1, h2⟩ := (mem_slots hs).1 hi
    --> h1 : i / 64 < nCol;  h2 : colSec (i / 64) = s
    simpa only [Nat.div_div_eq_div_mul, h2] using
      (one_ne_zero.ite_eq_left_iff.1 (clsOk_eq (i / 4) (by omega))).resolve_left ((slotDeg_lt hs hi).1 h)
  rw [matM_tet hs hi hj]
  --> ⊢ Span … (slotPos j) (slotPos i) (signOf (s + slotSec j + slotSec i) * ∑ m ∈ Ico (spanLo s (slotCls j) (slotCls i)) (spanHi s (slotCls j) (slotCls i)), tetVal s (slotSec j) (slotSec i) m (slotDeg i) (slotDeg j) * symA (slotPos j) (slotPos i) m)
  refine span_code hs (cls_lt hs hj) (cls_lt hs hi) fun e => ?_
  --> e : spanHi s (slotCls j) (slotCls i) ≠ 0
  --> ⊢ clsLead (s * nCls + slotCls i) < clsEnd (s * nCls + slotCls j)
  obtain ⟨h1, h2⟩ := (ite_ne_right_iff.1 e).1
  --> h1 : slotCls j % nDeg < Numerics.numL s (slotCls j / nDeg)
  --> h2 : slotCls i % nDeg < Numerics.numL s (slotCls i / nDeg)
  exact ((key hi h2).1.trans_lt h).trans_le (key hj h1).2

theorem spanUp_le {P Q : ℕ} {f : ℕ → ℕ → ℝ} (hP : P < nGrp)
    (h : ∀ r ∈ range 4, ∀ i ∈ range 4, Span t (4 * P + r) (4 * Q + i) (f r i)) :
    SqUp e (upSq (spanUp (blockOf P Q) t e)) (∑ r ∈ range 4, ∑ i ∈ range 4, f r i ^ 2) := by
  have lt := (h 0 (by decide) 0 (by decide)).lt
  --> lt : ∀ i < spanNum (blockOf ((4 * P + 0) / 4) ((4 * Q + 0) / 4)) t, spanCoef t + i < nCoef
  simp only [chunk_inv _ (show 0 ∈ range 4 by decide)] at lt
  --> lt : ∀ i < spanNum (blockOf P Q) t, spanCoef t + i < nCoef
  rw [spanUp_eq, sum_congr rfl fun r hr => sum_congr rfl fun i hi => by
    --> r : ℕ;  hr : r ∈ range 4;  i : ℕ;  hi : i ∈ range 4  ⊢ f r i ^ 2 = ?m.125 r i
    rw [(h r hr i hi).eq, (chunk_inv P hr).1, (chunk_inv Q hi).1, signOf_mul_sq], ← sum_product']
  --> ⊢ SqUp e (upSq (∑ i ∈ range (spanNum (blockOf P Q) t), upMul (slabUp (slabOf (blockOf P Q) (spanDeg t + i))) (coefKey (spanCoef t + i)) (e + blockExp (blockOf P Q)))) (∑ x ∈ range 4 ×ˢ range 4, (∑ i ∈ range (spanNum (blockOf P Q) t), coefVal (spanCoef t + i) * symA (4 * P + x.1) (4 * Q + x.2) (spanDeg t + i)) ^ 2)
  refine .mono (Up.sum fun i hi => up_upMul (le_coefKey _ (lt i (mem_range.1 hi))) (Nat.abs_cast _).le).sq (minkowski fun i hi => ?_)
  --> i : ℕ;  hi : i ∈ range (spanNum (blockOf P Q) t)
  --> ⊢ ∑ i_1 ∈ range 4 ×ˢ range 4, (coefVal (spanCoef t + i) * symA (4 * P + i_1.1) (4 * Q + i_1.2) (spanDeg t + i)) ^ 2 ≤ (coefVal (spanCoef t + i) * (↑… * blockUnit (blockOf P Q))) ^ 2
  grw [mul_pow, ← slab_le hP (by rw [mem_range, spanNum] at hi; /-> hi : i < min (t % 32) (blockDegs (blockOf P Q)) - spanDeg t  ⊢ spanDeg t + i < blockDegs (blockOf P Q) -/ omega)]
  --> ⊢ … ≤ coefVal (spanCoef t + i) ^ 2 * ∑ r ∈ range 4, ∑ i_1 ∈ range 4, symA (4 * P + r) (4 * Q + i_1) (spanDeg t + i) ^ 2
  simp only [sum_product, mul_sum, mul_pow, le_refl]

theorem cellLine_le {g : ℕ} (hg : g < nCol) (hn : n < 16) (hc : c < nCol ∧ colSec c = colSec g)
    (h : c < colAt (colSec g) + stripDepth (3 * nPart + g)) : SqUp e (cellLine (lineM (4 * (16 * g + n))) c e)
      (∑ r ∈ range 4, ∑ i ∈ range 64, matM (colSec g) (64 * c + i) (4 * (16 * g + n) + r) ^ 2) := by
  have hs := colSec_lt hg
  --> hs : colSec g < nSec
  have h0 : 0 ∈ range 4 := by decide
  have hj := cell_mem hg (mem_range.2 hn) h0
  --> hj : 4 * (16 * g + n) + 0 ∈ slots (colSec g)
  have h1 := And.intro (slotPos_lt hs hj) (lineM_inv hs hj).2
  --> h1 : slotPos (4 * (16 * g + n) + 0) < nPos ∧ lineM (4 * (16 * g + n) + 0) / 131072 = colSec g * nCls + slotCls (4 * (16 * g + n) + 0) ∧ linePos (lineM (4 * (16 * g + n) + 0)) = slotPos (4 * (16 * g + n) + 0) ∧ lineM (4 * (16 * g + n) + 0) % 4 = 3
  rw [slotPos_cell _ h0, slotCls, (chunk_inv _ h0).1] at h1
  --> h1 : 4 * (cellCode (16 * g + n) / 2048) + 0 < nPos ∧ … = colSec g * nCls + cellCode (16 * g + n) % 2048 ∧ … = 4 * (cellCode (16 * g + n) / 2048) + 0 ∧ …
  simp only [add_zero] at h1
  --> h1 : 4 * (cellCode (16 * g + n) / 2048) < nPos ∧ lineM (4 * (16 * g + n)) / 131072 = … ∧ linePos (lineM (4 * (16 * g + n))) = 4 * (cellCode (16 * g + n) / 2048) ∧ lineM (4 * (16 * g + n)) % 4 = 3
  simp only [cellLine.plain, cellUp.plain, h1.2, fun j => sum_cells c (matM (colSec g) · j ^ 2),
    Nat.mul_div_cancel_left _ four_pos]
  --> ⊢ SqUp e (∑ x ∈ range 16, upSq (spanUp (blockOf (cellCode (16 * g + n) / 2048) (cellCode (16 * c + x) / 2048)) (spanCode ((colSec g * nCls + cellCode (16 * g + n) % 2048) * nCls + cellCode (16 * c + x) % 2048)) e)) (∑ x ∈ range 4, ∑ n_1 ∈ range 16, ∑ r ∈ range 4, matM (colSec g) (4 * (16 * c + n_1) + r) (4 * (16 * g + n) + x) ^ 2)
  rw [sum_comm]
  --> ⊢ SqUp e … (∑ y ∈ range 16, ∑ x ∈ range 4, ∑ r ∈ range 4, matM (colSec g) (4 * (16 * c + y) + r) (4 * (16 * g + n) + x) ^ 2)
  refine .sum fun k hk => spanUp_le (Nat.lt_of_mul_lt_mul_left h1.1) fun r hr i hi => ?_
  --> k : ℕ;  hk : k ∈ range 16;  r : ℕ;  hr : r ∈ range 4;  i : ℕ;  hi : i ∈ range 4
  --> ⊢ Span (spanCode (… + cellCode (16 * c + k) % 2048)) (4 * (cellCode (16 * g + n) / 2048) + r) (4 * (cellCode (16 * c + k) / 2048) + i) (matM (colSec g) (4 * (16 * c + k) + i) (4 * (16 * g + n) + r))
  have S := span_matM hs (hc.2 ▸ cell_mem hc.1 hk hi) (cell_mem hg (mem_range.2 hn) hr)
  --> S : (4 * (16 * c + k) + i) / 64 < colAt (colSec g) + stripDepth (3 * nPart + (4 * (16 * g + n) + r) / 64) → Span (spanCode ((colSec g * nCls + slotCls (4 * (16 * g + n) + r)) * nCls + slotCls (4 * (16 * c + k) + i))) (slotPos (4 * (16 * g + n) + r)) (slotPos (4 * (16 * c + k) + i)) (matM (colSec g) (4 * (16 * c + k) + i) (4 * (16 * g + n) + r))
  rw [slotCls, slotCls, (chunk_inv _ hr).1, (chunk_inv _ hi).1, slotPos_cell _ hr, slotPos_cell _ hi] at S
  --> S : … → Span (spanCode ((colSec g * nCls + cellCode (16 * g + n) % 2048) * nCls + cellCode (16 * c + k) % 2048)) (4 * (cellCode (16 * g + n) / 2048) + r) (4 * (cellCode (16 * c + k) / 2048) + i) …
  rw [mem_range] at hr hi hk
  --> hk : k < 16;  hr : r < 4;  hi : i < 4
  exact S (by rw [show (4 * (16 * g + n) + r) / 64 = g by omega]; /-> ⊢ (4 * (16 * c + k) + i) / 64 < colAt (colSec g) + stripDepth (3 * nPart + g) -/ omega)

end

end Kagome.Kernel

end

section -- Joined.Value.Kernel.Modular


/-! Natural numbers that approximate real numbers, modulo `M`. -/

namespace Kagome.Kernel

variable {a b d M N : ℕ} {x y δ ε : ℝ}

theorem cast_mod (n d : ℕ) : ((n % d : ℕ) : ℝ) = n - d * (n / d : ℕ) :=
  eq_sub_of_add_eq (mod_cast Nat.mod_add_div n d)

theorem div_near (a d : ℕ) : |((a / d : ℕ) - (a / d - 1 / 2) : ℝ)| ≤ 1 / 2 := by
  have := Nat.floor_div_eq_div (K := ℝ) a d ▸ Nat.lt_floor_add_one (a / d : ℝ)
  --> this : ↑a / ↑d < ↑(a / d) + 1
  exact abs_le.2 ⟨by linarith, by linarith [Nat.cast_div_le (α := ℝ) (m := a) (n := d)]⟩

/-- `a` is within `δ` of `x`, modulo `M`. -/
def NearMod (M : ℕ) (δ : ℝ) (a : ℕ) (x : ℝ) : Prop := ∃ z : ℤ, |a + M * z - x| ≤ δ

namespace NearMod

theorem self (a : ℕ) : NearMod M 0 a a := ⟨0, by simp⟩

theorem zero (h : |x| ≤ δ) : NearMod M δ 0 x := ⟨0, by simpa using h⟩

theorem mono (H : NearMod M δ a x) (h : δ ≤ ε) (e : x = y) : NearMod M ε a y := e ▸ H.imp fun _ => h.trans'

theorem trans (H : NearMod M δ a x) (h1 : y - ε ≤ x - δ) (h2 : x + δ ≤ y + ε) : NearMod M ε a y :=
  H.imp fun _ h => abs_le.2 ((abs_le.1 h).imp (fun _ => by linarith) fun _ => by linarith)

theorem add : NearMod M δ a x → NearMod M ε b y → NearMod M (δ + ε) (a + b) (x + y) :=
  fun ⟨z, h⟩ ⟨z', h'⟩ => ⟨z + z', (congrArg abs (by push_cast; ring)).trans_le (abs_add_of h h')⟩

theorem neg (ha : a ≤ M) : NearMod M δ a x → NearMod M δ (M - a) (-x) :=
  fun ⟨z, h⟩ => ⟨-z - 1, (abs_eq_abs.2 (.inr (by push_cast [ha]; ring))).trans_le h⟩

theorem congr (H : NearMod M δ a x) (e : a % M = b % M) : NearMod M δ b x := by
  obtain ⟨⟨z, h⟩, c, e⟩ := And.intro H (Nat.ModEq.dvd e)
  --> z : ℤ;  h : |↑a + ↑M * ↑z - x| ≤ δ;  c : ℤ;  e : ↑b - ↑a = ↑M * c
  rify at e
  --> e : ↑b - ↑a = ↑M * ↑c
  exact ⟨z - c, (congrArg abs (by push_cast; linarith only [e])).trans_le h⟩

theorem mod (H : NearMod M δ a x) : NearMod M δ (a % M) x := H.congr (a.mod_mod M).symm

theorem shift (b : ℕ) : NearMod M δ a x → NearMod M δ a (x + M * b) :=
  fun ⟨z, h⟩ => ⟨z + b, (congrArg abs (by push_cast; ring)).trans_le h⟩

theorem of_dvd : N ∣ M → NearMod M δ a x → NearMod N δ a x :=
  fun ⟨c, e⟩ ⟨z, h⟩ => ⟨c * z, (congrArg abs (by push_cast [e]; ring)).trans_le h⟩

theorem mul (b : ℕ) : NearMod M δ a x → NearMod M (δ * b) (a * b) (x * b) :=
  fun ⟨z, h⟩ => ⟨z * b, (congrArg abs (by push_cast; ring)).trans_le (abs_mul_of h b.abs_cast.le)⟩

theorem div (H : NearMod M δ a x) (d N : ℕ) (h : d ≠ 0 ∧ d * N ∣ M := by decide) :
    NearMod N (δ / d + 1 / 2) (a / d) (x / d - 1 / 2) := (H.of_dvd h.2).imp fun z H => by
  --> ⊢ |↑(a / d) + ↑N * ↑z - (x / ↑d - 1 / 2)| ≤ δ / ↑d + 1 / 2
  refine (congrArg abs ?_).trans_le (abs_add_of (abs_div_of H d.cast_nonneg) (div_near a d))
  --> ⊢ ↑(a / d) + ↑N * ↑z - (x / ↑d - 1 / 2) = (↑a + ↑(d * N) * ↑z - x) / ↑d + (↑(a / d) - (↑a / ↑d - 1 / 2))
  rw [Nat.cast_mul]
  --> ⊢ ↑(a / d) + ↑N * ↑z - (x / ↑d - 1 / 2) = (↑a + ↑d * ↑N * ↑z - x) / ↑d + (↑(a / d) - (↑a / ↑d - 1 / 2))
  linear_combination -N * z * div_self (Nat.cast_ne_zero (R := ℝ).2 h.1)

theorem floor (H : NearMod M δ a x) (d N : ℕ) (h : d ≠ 0 ∧ d * N ∣ M := by decide) : NearMod N (δ / d + 1) (a / d) (x / d) :=
  (H.div d N h).trans (by linarith) (by linarith)

theorem int : NearMod M δ a x → ∃ z : ℤ, z % M = a % M ∧ |z - x| ≤ δ :=
  fun ⟨z, h⟩ => ⟨a + M * z, Int.add_mul_emod_self_left .., mod_cast h⟩

/-- A small number is known exactly. -/
theorem small (H : NearMod (2 ** 29) δ a x) (h : |x| + δ < 2 ** 28) : |((a + 2 ** 28) % 2 ** 29 : ℕ) - 2 ** 28 - x| ≤ δ := by
  obtain ⟨z, hz, H⟩ := H.int
  --> z : ℤ;  hz : z % ↑536870912 = ↑a % ↑536870912;  H : |↑z - x| ≤ δ
  have ⟨h1, h2⟩ : -2 ** 28 < z ∧ z < 2 ** 28 := by
    rify [abs_le] at H ⊢
    --> H : -δ ≤ ↑z - x ∧ ↑z - x ≤ δ  ⊢ -268435456 < ↑z ∧ ↑z < 268435456
    constructor <;> linarith [le_abs_self x, neg_abs_le x]
  have e : ((a + 2 ** 28) % 2 ** 29 : ℕ) - 2 ** 28 = z := by omega
  generalize _ % 2 ** 29 = b at e ⊢
  --> b : ℕ;  e : ↑b - 268435456 = z  ⊢ |↑b - 268435456 - x| ≤ δ
  rify at e
  --> e : ↑b - 268435456 = ↑z
  rwa [e]

end NearMod

end Kagome.Kernel

end

section -- Joined.Value.Kernel.Roundings




/-! Sums over spans, rounded to integers modulo `2 ^ 29` (Numerics/Roundings.py).

The high bits of a coefficient add only multiples of the modulus, and the low bits are negligible. So each word of `A` is
multiplied by just 120 bits, from the middle of the coefficient. -/

namespace Kagome.Kernel

noncomputable section

open Finset
open Numerics

plain_eq coefDigit modLow pairSum spanSum

attribute [local irreducible] blockOf coefDigit coefBits modMul modRound spanSum

variable {a b d e i j k m n p r s t w W : ℕ} {x y : ℝ}

/-! ### Products modulo `2 ^ 60` -/

theorem modMul_near (a l : ℕ) : |(modMul a 0 l - a * l / 2 ** 60 : ℝ)| ≤ 2 := by
  have h (a : ℕ) := (Nat.abs_cast (R := ℝ) _).trans_le (Nat.cast_le.2 (a.mod_lt (y := 2 ** 30) (by decide)).le)
  --> h : ∀ (a : ℕ), |↑(a % 1073741824)| ≤ ↑1073741824
  have := And.intro (abs_mul_of (h a) (h l)) (div_near (a / 2 ** 30 * (l % 2 ** 30) + a % 2 ** 30 * (l / 2 ** 30)) (2 ** 30))
  --> this : |↑(a % 1073741824) * ↑(l % 1073741824)| ≤ ↑1073741824 * ↑1073741824 ∧ |↑((a / 1073741824 * (l % 1073741824) + a % 1073741824 * (l / 1073741824)) / 1073741824) - (↑(a / 1073741824 * (l % 1073741824) + a % 1073741824 * (l / 1073741824)) / ↑1073741824 - 1 / 2)| ≤ 1 / 2
  simp only [modMul, Nat.zero_div, Nat.zero_mod, mul_zero, zero_mul, zero_add]
  --> ⊢ |↑(a / 1073741824 * (l / 1073741824) + (a / 1073741824 * (l % 1073741824) + a % 1073741824 * (l / 1073741824)) / 1073741824) - ↑a * ↑l / 1152921504606846976| ≤ 2
  push_cast [cast_mod, abs_le] at this ⊢
  --> ⊢ -2 ≤ ↑(a / 1073741824) * ↑(l / 1073741824) + ↑(… / 1073741824) - ↑a * ↑l / 1152921504606846976 ∧ ↑(a / 1073741824) * ↑(l / 1073741824) + ↑((a / 1073741824 * (l % 1073741824) + a % 1073741824 * (l / 1073741824)) / 1073741824) - ↑a * ↑l / 1152921504606846976 ≤ 2
  constructor <;> linarith only [this]

theorem modMul_mod (a h l : ℕ) : (modMul a 0 l + a * h) % 2 ** 60 = modMul a h l % 2 ** 60 := by
  have e : a * h = 2 ** 60 * (a / 2 ** 30 * (h / 2 ** 30))
      + 2 ** 30 * (a % 2 ** 30 * (h / 2 ** 30) + a / 2 ** 30 * (h % 2 ** 30)) + a % 2 ** 30 * (h % 2 ** 30) :=
    congr($(a.div_add_mod (2 ** 30)) * $(h.div_add_mod (2 ** 30))).symm.trans (by ring)
  simp only [modMul, Nat.zero_div, Nat.zero_mod, mul_zero, zero_mul, zero_add, e]
  clear e
  omega

/-- The words `j + 5` and `j` of `coefBits` have 60 bits of `x` on either side of the point. -/
def Bits (j : ℕ) (x : ℝ) : Prop :=
  NearMod (2 ** 120) 4 (coefBits j % 2 ** 60 + 2 ** 60 * (coefBits (j + 5) % 2 ** 60)) (2 ** 60 * x)

theorem Bits.mul (H : Bits j x) (a : ℕ) :
    NearMod (2 ** 60) 6 (modMul (word a) (coefBits (j + 5) % 2 ** 60) (coefBits j % 2 ** 60)) (word a * x) := by
  obtain ⟨z, H⟩ := H
  --> z : ℤ
  --> H : |↑(coefBits j % 1152921504606846976 + 1152921504606846976 * (coefBits (j + 5) % 1152921504606846976)) + ↑1329227995784915872903807060280344576 * ↑z - 1152921504606846976 * x| ≤ 4
  replace H := abs_mul_of ((Nat.abs_cast _).trans_le (Nat.cast_le.2 (word_lt a).le)) H
  --> H : |↑(word a) * (… - 1152921504606846976 * x)| ≤ ↑1152921504606846976 * 4
  generalize word a = a, coefBits j % _ = l, coefBits (j + 5) % _ = h at H ⊢
  --> l h : ℕ
  --> H : |↑a * (↑(l + 1152921504606846976 * h) + … - 1152921504606846976 * x)| ≤ ↑1152921504606846976 * 4
  --> ⊢ NearMod 1152921504606846976 6 (modMul a h l) (↑a * x)
  have := modMul_near a l
  --> this : |↑(modMul a 0 l) - ↑a * ↑l / 1152921504606846976| ≤ 2
  refine .congr ⟨a * z, ?_⟩ (modMul_mod ..)
  --> ⊢ |↑(modMul a 0 l + a * h) + ↑1152921504606846976 * ↑(↑a * z) - ↑a * x| ≤ 6
  push_cast [abs_le] at H this ⊢
  --> H : -(1152921504606846976 * 4) ≤ ↑a * (↑l + 1152921504606846976 * ↑h + … * ↑z - 1152921504606846976 * x) ∧ ↑a * (↑l + 1152921504606846976 * ↑h + 1329227995784915872903807060280344576 * ↑z - 1152921504606846976 * x) ≤ 1152921504606846976 * 4
  --> this : -2 ≤ ↑(modMul a 0 l) - ↑a * ↑l / 1152921504606846976 ∧ ↑(modMul a 0 l) - ↑a * ↑l / 1152921504606846976 ≤ 2
  --> ⊢ -6 ≤ ↑(modMul a 0 l) + ↑a * ↑h + 1152921504606846976 * (↑a * ↑z) - ↑a * x ∧ ↑(modMul a 0 l) + ↑a * ↑h + 1152921504606846976 * (↑a * ↑z) - ↑a * x ≤ 6
  constructor <;> linarith only [H, this]

/-- The first word of an element is stored plus `2 ^ 59`. -/
theorem Bits.offset (H : Bits j x) :
    NearMod (2 ** 60) 3 (2 ** 60 - (coefBits (j + 5) % 2 ** 60 % 2 * 2 ** 59 + coefBits j % 2 ** 60 / 2)) (-2 ** 59 * x) :=
  (((H.floor 2 (2 ** 60)).congr (by omega)).neg (by omega)).mono (by norm_num) (by ring)

/-! ### The bits of the coefficients -/

def coefNat (k : ℕ) : ℕ := ∑ i ∈ range 11, coefDigit k i * (2 ** 60) ^ i

theorem coefDigit_eq (k : ℕ) (hi : i < 11) : coefDigit k i = coefNat k / (2 ** 60) ^ i % 2 ** 60 := by
  let f (i : Fin 11) : Fin (2 ** 60) := ⟨coefDigit k i, coefDigit.plain .. ▸ Nat.mod_lt _ (by decide)⟩
  simpa only [coefNat, sum_range, Equiv.symm_apply_apply, finFunctionFinEquiv_apply]
    using finFunctionFinEquiv_symm_apply_val (finFunctionFinEquiv f) ⟨i, hi⟩

theorem coefBits_eq (k : ℕ) (hj : j < 50) : coefBits (50 * k + j) = coefNat k / 2 ^ (12 * j) % 2 ** 60 := by
  have key {y b c d : ℕ} (e : b = d * c) : y % b / d + c * (y / b % b % d) = y / d % b := by
    rw [e, Nat.mod_mul_right_div_self, Nat.mod_mul_right_mod, ← Nat.div_div_eq_div_mul, ← Nat.mod_mul, mul_comm]
  have e : (50 * k + j) % 5 = j % 5 ∧ 12 * j = 60 * (j / 5) + j % 5 * 12 := by omega
  simp only [coefBits, chunk_inv k (mem_range.2 hj), natTwo, e]
  --> ⊢ coefDigit k (j / 5) / 2 ^ (j % 5 * 12) + 2 ^ (60 - j % 5 * 12) * (coefDigit k (j / 5 + 1) % 2 ^ (j % 5 * 12)) = coefNat k / 2 ^ (60 * (j / 5) + j % 5 * 12) % 1152921504606846976
  rw [coefDigit_eq k (by omega), coefDigit_eq k (by omega), pow_succ, pow_add, pow_mul 2 60, ← Nat.div_div_eq_div_mul,
    ← Nat.div_div_eq_div_mul, show 2 ^ 60 = 2 ** 60 from rfl]
  --> ⊢ coefNat k / 1152921504606846976 ^ (j / 5) % 1152921504606846976 / 2 ^ (j % 5 * 12) + 2 ^ (60 - j % 5 * 12) * (coefNat k / 1152921504606846976 ^ (j / 5) / 1152921504606846976 % 1152921504606846976 % 2 ^ (j % 5 * 12)) = coefNat k / 1152921504606846976 ^ (j / 5) / 2 ^ (j % 5 * 12) % 1152921504606846976
  exact key (pow_mul_pow_sub 2 (n := 60) (by omega)).symm

theorem coefInt_eq (k : ℕ) : coefInt k = coefNat k - (coefDigit k 10 % 2 : ℕ) * (2 ** 660 - 1) := by
  have e (i : ℕ) : (2 : ℝ) ^ (1280 + 60 * i) / 2 ** 1280 = (2 ** 60) ^ i := by
    rw [pow_add, pow_mul _ 60, pow_mul _ 128 10]
    --> ⊢ (2 ^ 128) ^ 10 * (2 ^ 60) ^ i / … = 1152921504606846976 ^ i
    norm_num
  simp only [coefInt, coefNat, fixReal_eq, e, sub_mul, sum_sub_distrib, ← mul_sum]
  --> ⊢ ∑ x ∈ range 11, ↑(coefDigit k x) * 1152921504606846976 ^ x - ↑(coefDigit k 10 % 2 * (1152921504606846976 - 1)) * ∑ i ∈ range 11, 1152921504606846976 ^ i = ↑(∑ i ∈ range 11, coefDigit k i * 1152921504606846976 ^ i) - …
  norm_num [geom_sum_eq, mul_assoc]

theorem coefNat_near [Fact Facts] (hk : k < nCoef) : NearMod (2 ** 660) 3 (coefNat k) (coefVal k / unitOf 206) := by
  have h : ∀ k < nCoef, |coefInt k - coefVal k / unitOf 206| ≤ 2 := by asserted
  have hs := Nat.le_of_lt_succ ((coefDigit k 10).mod_lt two_pos)
  --> hs : coefDigit k 10 % Nat.succ 1 ≤ 1
  replace h := coefInt_eq k ▸ abs_add_of (h k hk) ((abs_neg _).trans_le ((Nat.abs_cast _).trans_le (Nat.cast_le.2 hs)))
  exact ⟨-(coefDigit k 10 % 2 : ℕ), (congrArg abs (by rw [Int.cast_neg, Int.cast_natCast]; ring)).trans_le (h.trans (by norm_num))⟩

theorem bits_coefVal [Fact Facts] (hk : k < nCoef) (j : ℕ) (hj : j < 45) : Bits (50 * k + j) (coefVal k / unitOf (266 + 12 * j)) := by
  have H := ((coefNat_near hk).floor (2 ^ (12 * j)) (2 ** 60 * 2 ** 60)
    ⟨by positivity, (mul_dvd_mul_right (pow_mul 2 12 j ▸ pow_dvd_pow _ hj.le) _).trans (by decide)⟩).mod
  --> H : NearMod (1152921504606846976 * 1152921504606846976) (3 / ↑(2 ^ (12 * j)) + 1) (coefNat k / 2 ^ (12 * j) % (1152921504606846976 * 1152921504606846976)) (coefVal k / unitOf 206 / ↑(2 ^ (12 * j)))
  rw [Bits, add_assoc, coefBits_eq k (by omega), coefBits_eq k (by omega), Nat.mod_mod, Nat.mod_mod, mul_add, pow_add,
    ← Nat.div_div_eq_div_mul, show 2 ^ (12 * 5) = 2 ** 60 from rfl, ← Nat.mod_mul]
  --> ⊢ NearMod 1329227995784915872903807060280344576 4 (coefNat k / 2 ^ (12 * j) % (1152921504606846976 * 1152921504606846976)) (1152921504606846976 * (coefVal k / unitOf (266 + 12 * j)))
  refine H.mono ?_ (by rw [unitOf_add 266, unitOf_add 206 60]; push_cast; /-> ⊢ coefVal k / unitOf 206 / 2 ^ (12 * j) = 1152921504606846976 * (coefVal k / (2 ^ (12 * j) * (2 ^ 60 * unitOf 206))) -/ ring)
  --> ⊢ 3 / ↑(2 ^ (12 * j)) + 1 ≤ 4
  linarith [div_le_self (zero_le_three (α := ℝ)) (Nat.one_le_cast.2 (12 * j).two_pow_pos)]

/-! ### Roundings -/

/-- `a` is the nearest integer to `x`, or almost, modulo `2 ^ 29`. Besides `1 / 2`, the error has `8400 / 2 ^ 20` from
the 15 or fewer steps of `pairSum`, and `2048 / 2 ^ 19` from the first division in `modRound`. -/
structure Rounding (a : ℕ) (x : ℝ) : Prop where
  le : a ≤ 2 ** 29
  near : NearMod (2 ** 29) 0.512 a x

theorem Rounding.zero (h : x = 0) : Rounding 0 x := ⟨by decide, .zero (by norm_num [h])⟩

theorem Rounding.neg (H : Rounding a x) : Rounding (2 ** 29 - a) (-x) := ⟨Nat.sub_le .., H.near.neg H.le⟩

theorem rounding_modRound (e : p * r = 2048) (H : NearMod (2 ** 60) (8400 * p) s (2 ** 20 * p * x)) :
    Rounding (modRound s r) x := by
  have hr := Nat.le_of_dvd (by decide) (Dvd.intro_left p e)
  --> hr : r ≤ 2048
  rify at e hr
  --> e : ↑p * ↑r = 2048;  hr : ↑r ≤ 2048
  rw [modRound]
  --> ⊢ Rounding ((s / 4096 * r + 262144) / 524288 % 536870912) x
  refine ⟨(Nat.mod_lt _ (by decide)).le, ((((H.floor 4096 (2 ** 48)).mul r).add (.self _)).div (2 ** 19) (2 ** 29)).mod.trans ?_ ?_⟩
  --> ⊢ x - 0.512 ≤ (1048576 * ↑p * x / ↑4096 * ↑r + ↑262144) / ↑524288 - 1 / 2 - (((8400 * ↑p / ↑4096 + 1) * ↑r + 0) / ↑524288 + 1 / 2)
  all_goals push_cast; linarith only [hr, e, congr(x * $e)]

/-- The halves of `w` are roundings of `x` and `y`. -/
def Halves (w : ℕ) (x y : ℝ) : Prop := ∃ a b, w = a * 2 ** 34 + b ∧ Rounding a x ∧ Rounding b y

theorem Halves.sign (H : Halves w x y) :
    Halves (if s % 2 = 0 then w else 2 ** 63 + 2 ** 29 - w) (signOf s * x) (signOf s * y) := by
  unfold signOf
  --> ⊢ Halves … ((if s % 2 = 0 then 1 else -1) * x) ((if s % 2 = 0 then 1 else -1) * y)
  split_ifs <;> simp only [one_mul, neg_mul, H]
  --> h✝ : ¬s % 2 = 0  ⊢ Halves (9223372036854775808 + 536870912 - w) (-x) (-y)
  obtain ⟨a, b, e, ha, hb⟩ := H
  --> a b : ℕ;  e : w = a * 17179869184 + b;  ha : Rounding a x;  hb : Rounding b y
  exact ⟨_, _, by have := ha.le; have := hb.le; omega, ha.neg, hb.neg⟩

theorem Halves.high : Halves w x y → Rounding (w / 2 ** 34) x :=
  fun ⟨a, _, _, _, _, _⟩ => by rwa [show w / 2 ** 34 = a by omega]

theorem Halves.low : Halves w x y → NearMod (2 ** 29) 0.512 w y := fun ⟨_, _, _, _, h⟩ => h.near.congr (by omega)

/-! ### Sums of products -/

/-- The `n` elements of `W` words from `a` on, times the coefficients from `k` on. -/
def dotOf (a k W n : ℕ) : ℝ := ∑ i ∈ range n, numOf W (a + i * (16 * W)) * coefVal (k + i)

/-- `s` is an accumulator of `pairSum`, after `n` steps. Each has the error 9 from the first word of the element,
and `512 * 2 ^ (d % 12)` from the others. -/
def Accum (a k d W n s : ℕ) : Prop :=
  NearMod (2 ** 60) (n * 560 * 2 ^ (d % 12)) s (dotOf a k W n / unitOf (266 + 12 * (d / 12)))

theorem Accum.zero : Accum a k d W 0 0 := NearMod.zero (by simp [dotOf])

theorem Accum.round (H : Accum a k d W n s) (hn : n ≤ 15) :
    Rounding (modRound s (natTwo (11 - d % 12))) (dotOf a k W n / unitOf (286 + d)) := by
  refine rounding_modRound (pow_mul_pow_sub 2 (by omega)) (H.mono (by grw [hn]; norm_num) ?_)
  --> ⊢ dotOf a k W n / unitOf (266 + 12 * (d / 12)) = 1048576 * ↑(2 ^ (d % 12)) * (dotOf a k W n / unitOf (286 + d))
  rw [show 286 + d = 266 + 12 * (d / 12) + d % 12 + 20 by omega, unitOf_add _ 20, unitOf_add _ (d % 12)]
  --> ⊢ … = 1048576 * ↑(2 ^ (d % 12)) * (dotOf a k W n / (2 ^ 20 * (2 ^ (d % 12) * unitOf (266 + 12 * (d / 12)))))
  push_cast
  --> ⊢ … = 1048576 * 2 ^ (d % 12) * …
  field

variable [Fact Facts]

/-- The later words of an element, if the coefficient is large enough for them to matter. -/
theorem fracOf_near (hk : k < nCoef) (hd : d < 420) (e : w = if W < 2 ∨ coefKey k / 64 ≤ d + 247 then 1 else W) :
    NearMod (2 ** 60) (512 * 2 ^ (d % 12))
      (if w < 2 then 0 else modLow (a + 16) (50 * k + d / 12 + 5) + if w < 3 then 0 else modLow (a + 32) (50 * k + d / 12 + 10))
      (fracOf W a * coefVal k / unitOf (266 + 12 * (d / 12))) := by
  split_ifs at e with h <;> subst e
  --> h : W < 2 ∨ coefKey k / 64 ≤ d + 247
  --> ⊢ NearMod 1152921504606846976 (512 * 2 ^ (d % 12)) (if 1 < 2 then 0 else … + if 1 < 3 then 0 else …) …
  · refine .zero (h.elim (fun h => by simp [fracOf, h]) fun h => ?_)
    --> h : coefKey k / 64 ≤ d + 247
    --> ⊢ |fracOf W a * coefVal k / unitOf (266 + 12 * (d / 12))| ≤ 512 * 2 ^ (d % 12)
    refine (abs_div_of (abs_mul_of (fracOf_le ..) ((le_coefKey k hk).trans (upVal_le _))) (unitOf_pos _).le).trans ?_
    --> ⊢ 1 * (127 * 2097152 * unitOf (coefKey k / 64)) / unitOf (266 + 12 * (d / 12)) ≤ 512 * 2 ^ (d % 12)
    grw [div_le_iff₀ (unitOf_pos _), mul_assoc 512, ← unitOf_add, unitOf_mono h,
      show 266 + 12 * (d / 12) + d % 12 = d + 247 + 19 by omega, unitOf_add (d + 247) 19]
    --> ⊢ 1 * (127 * 2097152 * unitOf (d + 247)) ≤ 512 * (2 ^ 19 * unitOf (d + 247))
    linarith [unitOf_pos (d + 247)]
  --> h : ¬(w < 2 ∨ coefKey k / 64 ≤ d + 247)
  --> ⊢ NearMod 1152921504606846976 (512 * 2 ^ (d % 12)) … (fracOf w a * coefVal k / unitOf (266 + 12 * (d / 12)))
  have h1 := (bits_coefVal hk (d / 12 + 5) (by omega)).mul (a + 16)
  --> h1 : NearMod 1152921504606846976 6 (modMul (word (a + 16)) (coefBits (50 * k + (d / 12 + 5) + 5) % 1152921504606846976) (coefBits (50 * k + (d / 12 + 5)) % 1152921504606846976)) (↑(word (a + 16)) * (coefVal k / unitOf (266 + 12 * (d / 12 + 5))))
  have h2 := (bits_coefVal hk (d / 12 + 10) (by omega)).mul (a + 32)
  --> h2 : NearMod 1152921504606846976 6 (modMul (word (a + 32)) (coefBits (50 * k + (d / 12 + 10) + 5) % 1152921504606846976) (coefBits (50 * k + (d / 12 + 10)) % 1152921504606846976)) (↑(word (a + 32)) * (coefVal k / unitOf (266 + 12 * (d / 12 + 10))))
  have h3 := one_le_pow₀ (M₀ := ℝ) (n := d % 12) one_le_two
  --> h3 : 1 ≤ 2 ^ (d % 12)
  rw [mul_add, ← add_assoc, ← add_assoc, unitOf_add] at h1 h2
  --> h1 : NearMod 1152921504606846976 6 (modMul (word (a + 16)) (coefBits (50 * k + d / 12 + 5 + 5) % 1152921504606846976) (coefBits (50 * k + d / 12 + 5) % 1152921504606846976)) (↑(word (a + 16)) * (coefVal k / (2 ^ (12 * 5) * unitOf (266 + 12 * (d / 12)))))
  --> h2 : NearMod 1152921504606846976 6 (modMul (word (a + 32)) (coefBits (50 * k + d / 12 + 10 + 5) % 1152921504606846976) (coefBits (50 * k + d / 12 + 10) % 1152921504606846976)) (↑(word (a + 32)) * (coefVal k / (2 ^ (12 * 10) * unitOf (266 + 12 * (d / 12)))))
  simp only [fracOf, if_neg (h <| .inl ·), modLow.plain]
  split_ifs
  --> h✝ : w < 3
  --> ⊢ NearMod 1152921504606846976 (512 * 2 ^ (d % 12)) (modMul (wordA (a + 16) % 1152921504606846976) (coefBits (50 * k + d / 12 + 5 + 5) % 1152921504606846976) (coefBits (50 * k + d / 12 + 5) % 1152921504606846976) + 0) ((↑(wordA (a + 16) % 1152921504606846976) + 0) / 1152921504606846976 * coefVal k / unitOf (266 + 12 * (d / 12)))
  · exact (h1.add (.self 0)).mono (by linarith only [h3]) (by ring)
  --> h✝ : ¬w < 3  ⊢ (long)
  · exact (h1.add h2).mono (by linarith only [h3]) (by ring)

theorem Accum.succ (H : Accum a k d W n s) (hk : k + n < nCoef) (hd : d < 420) :
    Accum a k d W (n + 1) (pairSum.add (k + n) d W s (a + n * (16 * W))) := by
  have B := bits_coefVal hk (d / 12) (by omega)
  --> B : Bits (50 * (k + n) + d / 12) (coefVal (k + n) / unitOf (266 + 12 * (d / 12)))
  refine ((H.add (B.offset.add (B.mul _))).add (fracOf_near hk hd rfl)).mod.mono ?_ ?_
  --> ⊢ ↑n * 560 * 2 ^ (d % 12) + (3 + 6) + 512 * 2 ^ (d % 12) ≤ ↑(n + 1) * 560 * 2 ^ (d % 12)
  · push_cast
    --> ⊢ ↑n * 560 * 2 ^ (d % 12) + (3 + 6) + 512 * 2 ^ (d % 12) ≤ (↑n + 1) * 560 * 2 ^ (d % 12)
    linarith only [one_le_pow₀ (M₀ := ℝ) (n := d % 12) one_le_two]
  --> ⊢ dotOf a k W n / unitOf (266 + 12 * (d / 12)) + (-576460752303423488 * (coefVal (k + n) / unitOf (266 + 12 * (d / 12))) + ↑(word (a + n * (16 * W))) * (coefVal (k + n) / unitOf (266 + 12 * (d / 12)))) + fracOf W (a + n * (16 * W)) * coefVal (k + n) / unitOf (266 + 12 * (d / 12)) = dotOf a k W (n + 1) / unitOf (266 + 12 * (d / 12))
  · rw [dotOf, dotOf, sum_range_succ, numOf]
    --> ⊢ (∑ i ∈ range n, numOf W (a + i * (16 * W)) * coefVal (k + i)) / unitOf (266 + 12 * (d / 12)) + … + … = (∑ x ∈ range n, numOf W (a + x * (16 * W)) * coefVal (k + x) + (↑(wordA (a + n * (16 * W)) % 1152921504606846976) + fracOf W (a + n * (16 * W)) - 576460752303423488) * coefVal (k + n)) / unitOf (266 + 12 * (d / 12))
    ring

theorem halves_pairSum (hk : ∀ i < m, k + i < nCoef) (hd : d < 420) (hm : m ≤ 15) (e : n + i + 1 = m)
    (h1 : Accum a k d W i s) (h2 : Accum b k d W i t) :
    Halves (pairSum n (a + i * (16 * W)) (b + i * (16 * W)) (k + i) d W s t)
      (dotOf a k W m / unitOf (286 + d)) (dotOf b k W m / unitOf (286 + d)) := by
  induction n using Nat.strong_induction_on generalizing i s t with | _ n ih
  --> ih : ∀ m_1 < n, ∀ {i s t : ℕ}, m_1 + i + 1 = m → Accum a k d W i s → Accum b k d W i t → Halves (pairSum m_1 (a + i * (16 * W)) (b + i * (16 * W)) (k + i) d W s t) (dotOf a k W m / unitOf (286 + d)) (dotOf b k W m / unitOf (286 + d))
  replace h1 := h1.succ (hk i (by omega)) hd
  --> h1 : Accum a k d W (i + 1) (pairSum.add (k + i) d W s (a + i * (16 * W)))
  replace h2 := h2.succ (hk i (by omega)) hd
  --> h2 : Accum b k d W (i + 1) (pairSum.add (k + i) d W t (b + i * (16 * W)))
  rw [pairSum.plain]
  split_ifs
  --> h✝ : n = 0
  --> ⊢ Halves (modRound (pairSum.add (k + i) d W s (a + i * (16 * W))) (natTwo (11 - d % 12)) * 17179869184 + modRound (pairSum.add (k + i) d W t (b + i * (16 * W))) (natTwo (11 - d % 12))) (dotOf a k W m / unitOf (286 + d)) (dotOf b k W m / unitOf (286 + d))
  · obtain rfl : i + 1 = m := by omega
    --> ⊢ Halves … (dotOf a k W (i + 1) / unitOf (286 + d)) (dotOf b k W (i + 1) / unitOf (286 + d))
    exact ⟨_, _, rfl, h1.round hm, h2.round hm⟩
  --> h✝ : ¬n = 0
  --> ⊢ Halves (pairSum (n - 1) (a + i * (16 * W) + 16 * W) (b + i * (16 * W) + 16 * W) (k + i + 1) d W (pairSum.add (k + i) d W s (a + i * (16 * W))) (pairSum.add (k + i) d W t (b + i * (16 * W)))) (dotOf a k W m / unitOf (286 + d)) (dotOf b k W m / unitOf (286 + d))
  · simpa only [add_one_mul, add_assoc] using ih (n - 1) (by omega) (by omega) h1 h2

/-- `spanSum` rounds two entries that have the same span and block. -/
theorem halves_spanSum (h1 : Span t p a x) (h2 : Span t p b y) (h : b / 4 = a / 4) (he : 228 ≤ e ∧ e ≤ 560) :
    Halves (spanSum (blockOf (p / 4) (a / 4)) t (wordAt p a) (wordAt p b) e) (x / unitOf e) (y / unitOf e) := by
  have lt := h1.lt
  --> lt : ∀ i < spanNum (blockOf (p / 4) (a / 4)) t, spanCoef t + i < nCoef
  simp only [spanSum.plain, h1.eq, h2.eq, symA, h, mul_div_assoc]
  generalize blockOf _ _ = u at lt ⊢
  --> u : ℕ;  lt : ∀ i < spanNum u t, spanCoef t + i < nCoef  ⊢ (long)
  have hn : spanNum u t ≤ blockDegs u - spanDeg t := Nat.sub_le_sub_right (min_le_right ..) _
  have : blockDegs u < 16 := u.mod_lt (by decide)
  have := blockExp_le u
  --> this : blockExp u ≤ 84  ⊢ (long)
  refine .sign ?_
  split_ifs with h0
  --> h0 : spanNum u t = 0
  --> ⊢ Halves 0 ((∑ i ∈ range (spanNum u t), coefVal (spanCoef t + i) * if spanDeg t + i < blockDegs u then numOf (blockWords u) (16 * slabOf u (spanDeg t + i) + wordAt p a) * blockUnit u else 0) / unitOf e) ((∑ x ∈ range (spanNum u t), coefVal (spanCoef t + x) * if spanDeg t + x < blockDegs u then numOf (blockWords u) (16 * slabOf u (spanDeg t + x) + wordAt p b) * blockUnit u else 0) / unitOf e)
  · refine ⟨0, 0, by decide, .zero ?_, .zero ?_⟩ <;> rw [h0, sum_range_zero, zero_div]
  --> h0 : ¬spanNum u t = 0  ⊢ (long)
  have H (a b) := halves_pairSum (a := a) (b := b) (d := e - 228 + blockExp u) (i := 0) (W := blockWords u) lt
    (by omega) (by omega) (Nat.sub_one_add_one h0) .zero .zero
  --> H : ∀ (a b : ℕ), Halves (pairSum (spanNum u t - 1) (a + 0 * (16 * blockWords u)) (b + 0 * (16 * blockWords u)) (spanCoef t + 0) (e - 228 + blockExp u) (blockWords u) 0 0) (dotOf a (spanCoef t) (blockWords u) (spanNum u t) / unitOf (286 + (e - 228 + blockExp u))) (dotOf b (spanCoef t) (blockWords u) (spanNum u t) / unitOf (286 + (e - 228 + blockExp u)))
  --> ⊢ (long)
  simp only [zero_mul, add_zero, show 286 + (e - 228 + blockExp u) = e + blockExp u + 58 by omega] at H
  --> H : ∀ (a b : ℕ), Halves (pairSum (spanNum u t - 1) a b (spanCoef t) (e - 228 + blockExp u) (blockWords u) 0 0) (… / unitOf (e + blockExp u + 58)) (… / unitOf (e + blockExp u + 58))
  --> ⊢ (long)
  refine (congrArg₂ (Halves _) ?_ ?_).mp (H _ _)
  --> ⊢ dotOf (16 * slabOf u (spanDeg t) + wordAt p a) (spanCoef t) (blockWords u) (spanNum u t) / unitOf (e + blockExp u + 58) = (∑ i ∈ range (spanNum u t), coefVal (spanCoef t + i) * if spanDeg t + i < blockDegs u then numOf (blockWords u) (16 * slabOf u (spanDeg t + i) + wordAt p a) * blockUnit u else 0) / unitOf e
  all_goals
    rw [dotOf, sum_div, sum_div, unitOf_add, unitOf_add, blockUnit_eq]
    refine sum_congr rfl fun i hi => ?_
    rw [if_pos (Nat.add_lt_of_lt_sub' ((mem_range.1 hi).trans_le hn)), slabOf, slabOf]
    ring_nf

end

end Kagome.Kernel

end

section -- Joined.Value.Kernel.Gram



/-! The quadratic sums of Numerics/Gram.py. -/

namespace Kagome.Kernel

open Finset
open Numerics

plain_eq gramMul gramSlab

variable {a b m n p u P Q : ℕ} {f g : ℕ → ℝ} {x : ℝ}

theorem abs_sum_sub (h : ∀ i ∈ range n, |f i - g i| ≤ x) : |∑ i ∈ range n, f i - ∑ i ∈ range n, g i| ≤ n * x := by
  grw [← sum_sub_distrib, abs_sum_le_sum_abs, sum_le_card_nsmul _ _ _ h, card_range, nsmul_eq_mul]

theorem gramMul_near (W a b o : ℕ) : |numOf W (a + o) * numOf W (b + o) / 2 ** 60 - (gramMul a b o - 3 * 2 ** 58)| ≤ 5 := by
  have h (a) : |(word a - 2 ** 59 : ℝ)| ≤ 2 ** 59 := by
    have : (word a : ℝ) < 2 ** 60 := mod_cast word_lt a
    exact abs_le.2 ⟨by linarith [(word a).cast_nonneg (α := ℝ)], by linarith⟩
  rw [gramMul.plain, numOf, numOf, Nat.cast_add, Nat.cast_sub (by omega), Nat.cast_ofNat]
  --> ⊢ |(↑(wordA (a + o) % 1152921504606846976) + fracOf W (a + o) - 576460752303423488) * (↑(wordA (b + o) % 1152921504606846976) + fracOf W (b + o) - 576460752303423488) / 1152921504606846976 - (↑(modMul (wordA (a + o) % 1152921504606846976) 0 (wordA (b + o) % 1152921504606846976)) + (1152921504606846976 - ↑((wordA (a + o) % 1152921504606846976 + wordA (b + o) % 1152921504606846976) / 2)) - 3 * 288230376151711744)| ≤ 5
  generalize a + o = a, b + o = b
  --> ⊢ |(↑(wordA a % 1152921504606846976) + fracOf W a - 576460752303423488) * (↑(wordA b % 1152921504606846976) + fracOf W b - 576460752303423488) / 1152921504606846976 - (↑(modMul (wordA a % 1152921504606846976) 0 (wordA b % 1152921504606846976)) + (1152921504606846976 - ↑((wordA a % 1152921504606846976 + wordA b % 1152921504606846976) / 2)) - 3 * 288230376151711744)| ≤ 5
  have h1 := abs_mul_of (h a) (fracOf_le W b)
  --> h1 : |(↑(word a) - 576460752303423488) * fracOf W b| ≤ 576460752303423488 * 1
  have h2 := abs_mul_of (fracOf_le W a) (abs_add_of (h b) (fracOf_le W b))
  --> h2 : |fracOf W a * (↑(word b) - 576460752303423488 + fracOf W b)| ≤ 1 * (576460752303423488 + 1)
  have h3 := modMul_near (word a) (word b)
  --> h3 : |↑(modMul (word a) 0 (word b)) - ↑(word a) * ↑(word b) / 1152921504606846976| ≤ 2
  have h4 := div_near (word a + word b) 2
  --> h4 : |↑((word a + word b) / 2) - (↑(word a + word b) / ↑2 - 1 / 2)| ≤ 1 / 2
  simp only [abs_le, word, Nat.cast_add, Nat.cast_two] at h1 h2 h3 h4 ⊢
  --> h1 : -(576460752303423488 * 1) ≤ (↑(wordA a % 1152921504606846976) - 576460752303423488) * fracOf W b ∧ (↑(wordA a % 1152921504606846976) - 576460752303423488) * fracOf W b ≤ 576460752303423488 * 1
  --> h2 : -(1 * (576460752303423488 + 1)) ≤ fracOf W a * (↑(wordA b % 1152921504606846976) - 576460752303423488 + fracOf W b) ∧ fracOf W a * (↑(wordA b % 1152921504606846976) - 576460752303423488 + fracOf W b) ≤ 1 * (576460752303423488 + 1)
  --> h3 : -2 ≤ ↑(modMul (wordA a % 1152921504606846976) 0 (wordA b % 1152921504606846976)) - ↑(wordA a % 1152921504606846976) * ↑(wordA b % 1152921504606846976) / 1152921504606846976 ∧ ↑(modMul (wordA a % 1152921504606846976) 0 (wordA b % 1152921504606846976)) - ↑(wordA a % 1152921504606846976) * ↑(wordA b % 1152921504606846976) / 1152921504606846976 ≤ 2
  --> h4 : -(1 / 2) ≤ ↑((wordA a % 1152921504606846976 + wordA b % 1152921504606846976) / 2) - ((↑(wordA a % 1152921504606846976) + ↑(wordA b % 1152921504606846976)) / 2 - 1 / 2) ∧ ↑((wordA a % 1152921504606846976 + wordA b % 1152921504606846976) / 2) - ((↑(wordA a % 1152921504606846976) + ↑(wordA b % 1152921504606846976)) / 2 - 1 / 2) ≤ 1 / 2
  --> ⊢ -5 ≤ … ∧ (↑(wordA a % 1152921504606846976) + fracOf W a - 576460752303423488) * (↑(wordA b % 1152921504606846976) + fracOf W b - 576460752303423488) / 1152921504606846976 - (↑(modMul (wordA a % 1152921504606846976) 0 (wordA b % 1152921504606846976)) + (1152921504606846976 - ↑((wordA a % 1152921504606846976 + wordA b % 1152921504606846976) / 2)) - 3 * 288230376151711744) ≤ 5
  constructor <;> linarith only [h1, h2, h3, h4]

theorem fixReal_gramMul (h : 48 ≤ blockExp u) (W a b o : ℕ) : |numOf W (a + o) * blockUnit u * (numOf W (b + o) * blockUnit u)
    - fixReal (gramMul a b o) (3 * 2 ** 58) (1224 - 2 * blockExp u)| ≤ 5 / 2 ^ 152 := by
  refine (congrArg abs ?_).trans_le ((abs_div_of (y := 2 ** 56 * (2 ^ blockExp u) ^ 2) (gramMul_near W a b o) (by positivity)).trans ?_)
  --> ⊢ … = (numOf W (a + o) * numOf W (b + o) / 1152921504606846976 - (↑(gramMul a b o) - 3 * 288230376151711744)) / (72057594037927936 * (2 ^ blockExp u) ^ 2)
  · rw [fixReal_eq, blockUnit_eq, pow_sub₀ _ two_ne_zero (by have := blockExp_le u; omega), pow_mul' _ 2, pow_mul _ 102 12]
    push_cast
    ring
  --> ⊢ 5 / (72057594037927936 * (2 ^ blockExp u) ^ 2) ≤ 5 / 2 ^ 152
  · grw [← pow_le_pow_right₀ one_le_two h]
    --> ⊢ 5 / (72057594037927936 * (2 ^ 48) ^ 2) ≤ 5 / 2 ^ 152
    norm_num

theorem gramBlock_le (h : n ≤ m) : |∑ r ∈ range 4, ∑ i ∈ range 4, symA (4 * P + r) (4 * Q + i) m * symA (4 * P + r) (4 * Q + i) n
    - gramBlock P Q m n| ≤ 80 / 2 ^ 152 := by
  rw [gramBlock]
  --> ⊢ |… - if blockDegs (blockOf P Q) ≤ m then 0 else if 48 ≤ blockExp (blockOf P Q) then fixReal (gramSlab P Q (16 * slabOf (blockOf P Q) m) (16 * slabOf (blockOf P Q) n)) (3 * 4611686018427387904) (1224 - 2 * blockExp (blockOf P Q)) else ∑ r ∈ range 4, ∑ i ∈ range 4, symA (4 * P + r) (4 * Q + i) m * symA (4 * P + r) (4 * Q + i) n| ≤ 80 / 2 ^ 152
  split_ifs with h1 h2
  --> h1 : blockDegs (blockOf P Q) ≤ m  ⊢ |… - 0| ≤ 80 / 2 ^ 152
  · simp +contextual only [symA, chunk_inv, if_neg h1.not_gt, zero_mul]
    --> ⊢ |∑ x ∈ range 4, ∑ x ∈ range 4, 0 - 0| ≤ 80 / 2 ^ 152
    norm_num
  swap
  --> h1 : ¬blockDegs (blockOf P Q) ≤ m;  h2 : ¬48 ≤ blockExp (blockOf P Q)  ⊢ |… - …| ≤ 80 / 2 ^ 152
  · norm_num
  --> h1 : ¬blockDegs (blockOf P Q) ≤ m;  h2 : 48 ≤ blockExp (blockOf P Q)  ⊢ |… - …| ≤ 80 / 2 ^ 152
  have e (z : ℕ → ℕ) (e) : fixReal (∑ i ∈ range 16, z i) (3 * 2 ** 62) e = ∑ i ∈ range (4 * 4), fixReal (z i) (3 * 2 ** 58) e := by
    simp only [fixReal_eq, ← sum_mul]
    rw [sum_sub_distrib, sum_const, card_range, Nat.cast_sum, nsmul_eq_mul, ← Nat.cast_mul]
  rw [gramSlab.plain, e, sum_chunks]
  --> ⊢ |… - ∑ k ∈ range 4, ∑ i ∈ range 4, fixReal (gramMul (16 * slabOf (blockOf P Q) m) (16 * slabOf (blockOf P Q) n) (wordAt (4 * P + (4 * k + i) / 4) (4 * Q + (4 * k + i) % 4))) (3 * 288230376151711744) (1224 - 2 * blockExp (blockOf P Q))| ≤ 80 / 2 ^ 152
  refine (abs_sum_sub fun r hr => abs_sum_sub (x := 5 / 2 ^ 152) fun i hi => ?_).trans (by norm_num)
  --> r : ℕ;  hr : r ∈ range 4;  i : ℕ;  hi : i ∈ range 4
  --> ⊢ |… - fixReal (gramMul (16 * slabOf (blockOf P Q) m) (16 * slabOf (blockOf P Q) n) (wordAt (4 * P + (4 * r + i) / 4) (4 * Q + (4 * r + i) % 4))) (3 * 288230376151711744) (1224 - 2 * blockExp (blockOf P Q))| ≤ 5 / 2 ^ 152
  simp only [symA, chunk_inv _ hr, chunk_inv _ hi, if_pos (not_le.1 h1), if_pos (h.trans_lt (not_le.1 h1))]
  exact fixReal_gramMul h2 ..

variable [Fact Facts]

theorem le_afterSq (hp : p < nMult) : afterOf layout valA rankC p ≤ afterSq p := by
  have hs := secOf_lt hp
  --> hs : secOf p < nSec
  have H := SqUp.sum (fun I hI => leftLine_le (h := 1) hp (by decide) (columns.inv hs (mem_range.1 hI)).1)
    ((by asserted : ∀ p < nMult, afterNat p < 2 ** 57) p hp)
  --> H : ∑ i ∈ range (secCols (secOf p)), ∑ i_1 ∈ range 64, partX p 1 (64 * (colAt (secOf p) + i) + i_1) ^ 2 ≤ ↑(∑ i ∈ range (secCols (secOf p)), leftLine (lineX p 1) (colAt (secOf p) + i) (afterExp p)) * unitOf (afterExp p) ^ 2
  grw [afterSq, afterNat, ← H, ← sum_cols _ (partX p 1 · ^ 2), afterOf, sum_bySlot hs (share rankC · p), bySlot_redX, mul_sum]
  --> ⊢ ∑ i ∈ slots (secOf p), share rankC (slotMul i) p * (matX p i * matX p i) ≤ ∑ i ∈ slots (secOf p), 2 * partX p 1 i ^ 2
  refine sum_le_sum fun i _ => ?_
  --> i : ℕ;  x✝ : i ∈ slots (secOf p)
  --> ⊢ share rankC (slotMul i) p * (matX p i * matX p i) ≤ 2 * partX p 1 i ^ 2
  simp only [partX, show partOf p 1 = (share rankC · p) from rfl, share]
  --> ⊢ (if rankC (slotMul i) < rankC p then 0 else if rankC (slotMul i) = rankC p then 1 / 2 else 1) * (matX p i * matX p i) ≤ 2 * ((if rankC (slotMul i) < rankC p then 0 else if rankC (slotMul i) = rankC p then 1 / 2 else 1) * matX p i) ^ 2
  split_ifs <;> linarith only [sq_nonneg (matX p i)]

theorem gramOf_eq (ha : a < nSec) (hb : b < nSec) : gramOf layout valA a b m n
    = ∑ j ∈ range (secGrps a), ∑ k ∈ range (secGrps b), ∑ r ∈ range 4, ∑ i ∈ range 4,
      symA (4 * (grpAt a + j) + r) (4 * (grpAt b + k) + i) m * symA (4 * (grpAt a + j) + r) (4 * (grpAt b + k) + i) n := by
  simp only [gramOf, valA_eq, mul_mul_mul_comm _ (symA _ _ m) (signOf _), signOf_mul_self, one_mul]
  --> ⊢ ∑ x ∈ mults layout a, ∑ x_1 ∈ mults layout b, symA (posOf x) (posOf x_1) m * symA (posOf x) (posOf x_1) n = …
  rw [sum_posOf ha (fun x => ∑ q ∈ mults layout b, symA x (posOf q) m * symA x (posOf q) n) fun x hx h =>
    sum_eq_zero fun q hq => by rw [symA_comm, symA_pad (posOf_lt (mem_mults.1 hq).1) hx h, zero_mul]]
  --> ⊢ ∑ k ∈ range (secGrps a), ∑ i ∈ range 4, ∑ q ∈ mults layout b, symA (4 * (grpAt a + k) + i) (posOf q) m * symA (4 * (grpAt a + k) + i) (posOf q) n = …
  refine sum_congr rfl fun j hj => .trans (sum_congr rfl fun r hr => ?_) sum_comm
  --> j : ℕ;  hj : j ∈ range (secGrps a);  r : ℕ;  hr : r ∈ range 4
  --> ⊢ ∑ q ∈ mults layout b, symA (4 * (grpAt a + j) + r) (posOf q) m * symA (4 * (grpAt a + j) + r) (posOf q) n = ∑ y ∈ range (secGrps b), ∑ i ∈ range 4, symA (4 * (grpAt a + j) + r) (4 * (grpAt b + y) + i) m * symA (4 * (grpAt a + j) + r) (4 * (grpAt b + y) + i) n
  rw [mem_range] at hj hr
  --> hj : j < secGrps a;  hr : r < 4
  have h1 : _ < nGrp := (groups.inv ha hj).1
  --> h1 : grpAt a + j < nGrp
  exact sum_posOf hb (fun y => symA _ y m * symA _ y n) fun y hy h => by rw [symA_pad (by rw [nPos]; omega) hy h, zero_mul]

theorem gramA_le (ha : a ∈ range nSec) (hb : b ∈ range nSec) (hm : m ∈ range (numL a b)) (hn : n ∈ range (numL a b)) :
    |gramOf layout valA a b m n - gramA a b m n| ≤ gramErr a b := by
  rw [mem_range] at ha hb hm hn
  --> ha : a < nSec;  hb : b < nSec;  hm : m < numL a b;  hn : n < numL a b
  have e : max m n < numL (max a b) (min a b) := by
    rw [numL, max_add_min, min_eq_right min_le_max]
    --> ⊢ max m n < min a b / 2 + 1 - (a + b) % 2
    exact max_lt hm hn
  rw [← gram_sort valA_symm, gramA, gramLow, if_pos ⟨min_le_max, min_le_max, e⟩,
    gramOf_eq (max_lt ha hb) (min_lt_of_left_lt ha)]
  --> ⊢ |∑ j ∈ range (secGrps (max a b)), ∑ k ∈ range (secGrps (min a b)), ∑ r ∈ range 4, ∑ i ∈ range 4, symA (4 * (grpAt (max a b) + j) + r) (4 * (grpAt (min a b) + k) + i) (max m n) * symA (4 * (grpAt (max a b) + j) + r) (4 * (grpAt (min a b) + k) + i) (min m n) - ∑ i ∈ range (secGrps (max a b)), ∑ k ∈ range (secGrps (min a b)), gramBlock (grpAt (max a b) + i) (grpAt (min a b) + k) (max m n) (min m n)| ≤ gramErr a b
  refine (abs_sum_sub fun _ _ => abs_sum_sub fun _ _ => gramBlock_le min_le_max).trans_eq ?_
  --> ⊢ ↑(secGrps (max a b)) * (↑(secGrps (min a b)) * (80 / 2 ^ 152)) = gramErr a b
  rw [← mul_assoc, fn_max_mul_fn_min fun s => (secGrps s : ℝ), mul_assoc, gramErr]

theorem loop_eq (hs : a < nSec) : starSum layout sixJ wred valA (tie rankC) a = loopSum a := by
  simp only [loopSum, mul_sum, sum_comm (s := range (Numerics.numL a a)) (t := range (secN a))]
  --> ⊢ … = ∑ y ∈ range (secN a), ∑ x ∈ range (Numerics.numL a a), ∑ x_1 ∈ range (Numerics.numL a a), ∑ x_2 ∈ range (Numerics.numL a a), wred (2 * x) (2 * x_1) (2 * x_2) * sixJ (a / 2) (2 * x) (a / 2) (2 * x_2) (a / 2) (2 * x_1) * (valC (secAt a + y) * valA (secAt a + y) (secAt a + y) x * (valC (secAt a + y) * valA (secAt a + y) (secAt a + y) x_1) * (valC (secAt a + y) * valA (secAt a + y) (secAt a + y) x_2))
  refine (sum_mults layout_valid hs _).trans (sum_congr rfl fun k hk => ?_)
  --> k : ℕ;  hk : k ∈ range (secN a)  ⊢ (long)
  have hp := secAt_lt hs (mem_range.1 hk)
  --> hp : secAt a + k < nMult  ⊢ (long)
  have e := secOf_secAt hs (mem_range.1 hk)
  --> e : secOf (secAt a + k) = a  ⊢ (long)
  dsimp only
  generalize secAt a + k = p at *
  --> p : ℕ;  hp : p < nMult;  e : secOf p = a
  --> ⊢ ∑ i ∈ slotsOf layout a, tie rankC p i.fst * layout.valC p * (redX layout valA p i.fst i.snd * redStar layout sixJ wred valA (tie rankC) p i.fst i.snd) = ∑ x ∈ range (Numerics.numL a a), ∑ x_1 ∈ range (Numerics.numL a a), ∑ x_2 ∈ range (Numerics.numL a a), … * (valC p * valA p p x * (valC p * valA p p x_1) * (valC p * valA p p x_2))
  have key (f : _ → ℝ) : ∑ i ∈ slotsOf layout a, tie rankC p i.1 * f i = ∑ m ∈ range (numL a a), f ⟨p, m⟩ := by
    rw [slotsOf, sum_sigma, sum_eq_single_of_mem p (mem_range.2 hp) fun q hq e => sum_eq_zero fun _ _ =>
      mul_eq_zero_of_left (if_neg (mt (rank_inj p hp q (mem_range.1 hq)) e.symm)) _]
    --> ⊢ ∑ x ∈ range (numL a (layout.secOf p)), tie rankC p ⟨p, x⟩.fst * f ⟨p, x⟩ = ∑ m ∈ range (numL a a), f ⟨p, m⟩
    simp only [tie, e, if_true, one_mul]
  simp only [redStar, e, mul_assoc, key]
  --> ⊢ ∑ x ∈ range (numL a a), layout.valC p * (redX layout valA p p x * ∑ x_1 ∈ range (numL a a), redX layout valA p p x_1 * redM layout sixJ wred valA a (layout.deg p p x_1) p (layout.deg p p x) p) = ∑ x ∈ range (Numerics.numL a a), ∑ x_1 ∈ range (Numerics.numL a a), ∑ x_2 ∈ range (Numerics.numL a a), wred (2 * x) (2 * x_1) (2 * x_2) * (… * (valC p * (valA p p x * (valC p * (valA p p x_1 * (valC p * valA p p x_2))))))
  simp only [redM, Data.nl, Data.deg, e, show lowL a a = 0 by rw [lowL]; omega, zero_add, mul_sum]
  --> ⊢ ∑ x ∈ range (numL a a), ∑ x_1 ∈ range (numL a a), ∑ i ∈ range (numL a a), layout.valC p * (redX layout valA p p x * (redX layout valA p p x_1 * (coef sixJ wred (a / 2) (2 * x) (a / 2) (a / 2) (2 * x_1) (2 * i) * valA p p i))) = …
  refine sum_congr rfl fun _ _ => sum_congr rfl fun _ _ => sum_congr rfl fun _ _ => ?_
  --> x✝⁴ : x✝⁵ ∈ range (Numerics.numL a a);  x✝² : x✝³ ∈ range (Numerics.numL a a)
  --> x✝ : x✝¹ ∈ range (Numerics.numL a a)
  --> ⊢ layout.valC p * (redX layout valA p p x✝⁵ * (redX layout valA p p x✝³ * (coef sixJ wred (a / 2) (2 * x✝⁵) (a / 2) (a / 2) (2 * x✝³) (2 * x✝¹) * valA p p x✝¹))) = wred (2 * x✝⁵) (2 * x✝³) (2 * x✝¹) * (sixJ (a / 2) (2 * x✝⁵) (a / 2) (2 * x✝¹) (a / 2) (2 * x✝³) * (valC p * (valA p p x✝⁵ * (valC p * (valA p p x✝³ * (valC p * valA p p x✝¹))))))
  rw [coef, (Nat.even_iff.2 (by omega)).neg_one_pow, redX, redX, layout_valC]
  --> ⊢ valC p * (valA p p x✝⁵ * valC p * (valA p p x✝³ * valC p * (1 * wred (2 * x✝⁵) (2 * x✝³) (2 * x✝¹) * … * valA p p x✝¹))) = wred (2 * x✝⁵) (2 * x✝³) (2 * x✝¹) * (sixJ (a / 2) (2 * x✝⁵) (a / 2) (2 * x✝¹) (a / 2) (2 * x✝³) * …)
  ring

end Kagome.Kernel

end

section -- Crude.Forms


/-! Cauchy–Schwarz with weights that only distinguish the constant harmonic `h : H`, the vacuum `o : V`,
and a set `S ⊆ V` of states that couple strongly to the vacuum. -/

namespace Kagome.Crude

noncomputable section

open Matrix Finset

variable {H I N P V : Type} [Fintype H] [Fintype I] [Fintype N] [Fintype P] [Fintype V] [DecidableEq H] [DecidableEq V]

/-- `x` at `h`, and `y` elsewhere. -/
def two (h : H) (x y : ℝ) (a : H) : ℝ := if a = h then x else y

/-- `x` at `o`, `y` on `S`, and `z` elsewhere. -/
def three (o : V) (S : V → Prop) [DecidablePred S] (x y z : ℝ) (α : V) : ℝ :=
  if α = o then x else if S α then y else z

/-- `x`, `y` or `z`, as none, one or both of `a` and `c` differ from `h`. -/
def both (h : H) (x y z : ℝ) (a c : H) : ℝ := two h (two h x y c) (two h y z c) a

/-- `∑ t_a F_aᵀ diag(d) F_a ≤ diag(p)`. -/
def Col (F : I → Matrix P N ℝ) (t : I → ℝ) (d : P → ℝ) (p : N → ℝ) : Prop :=
  ∀ v : N → ℝ, ∑ a, ∑ i, t a * d i * (F a *ᵥ v) i ^ 2 ≤ ∑ β, p β * v β ^ 2

/-- The Gram matrix of `w` in its middle leg, with weights `f` on the others, is at most `diag(g)`. -/
def Mid (w : I → N → P → ℝ) (f : I → P → ℝ) (g : N → ℝ) : Prop :=
  ∀ y : N → ℝ, ∑ a, ∑ c, f a c * (∑ b, w a b c * y b) ^ 2 ≤ ∑ b, g b * y b ^ 2

/-- The case of a diagonal Gram matrix. -/
theorem Mid.of_gram [DecidableEq N] {w : I → N → P → ℝ} {f : I → P → ℝ} {d g : N → ℝ}
    (h : ∀ b b', ∑ a, ∑ c, f a c * (w a b c * w a b' c) = if b = b' then d b else 0) (hg : ∀ b, d b ≤ g b) :
    Mid w f g := fun y => calc
  _ = ∑ b, ∑ b', (∑ a, ∑ c, f a c * (w a b c * w a b' c)) * (y b * y b') := by
    simp only [sq, mul_sum, sum_mul, sum_comm (γ := N) (α := I), sum_comm (γ := N) (α := P)]
    --> ⊢ ∑ x, ∑ x_1, ∑ x_2, ∑ i, f x x_1 * (w x i x_1 * y i * (w x x_2 x_1 * y x_2)) = ∑ x, ∑ y_1, ∑ x_1, ∑ x_2, f x y_1 * (w x x_1 y_1 * w x x_2 y_1) * (y x_1 * y x_2)
    congr! 4; /-> x✝³ : I;  a✝³ : x✝³ ∈ univ;  x✝² : P;  a✝² : x✝² ∈ univ;  x✝¹ : N;  a✝¹ : x✝¹ ∈ univ;  x✝ : N;  a✝ : x✝ ∈ univ  ⊢ f x✝³ x✝² * (w x✝³ x✝ x✝² * y x✝ * (w x✝³ x✝¹ x✝² * y x✝¹)) = f x✝³ x✝² * (w x✝³ x✝¹ x✝² * w x✝³ x✝ x✝²) * (y x✝¹ * y x✝) -/ ring
  _ ≤ _ := by
    simp only [h, ite_mul, zero_mul, Fintype.sum_ite_eq, ← sq]
    --> ⊢ ∑ x, d x * y x ^ 2 ≤ ∑ b, g b * y b ^ 2
    gcongr; /-> x : N;  a✝ : x ∈ univ  ⊢ d x ≤ g x -/ exact hg _

/-- The transposed bound has the reciprocal weights. -/
theorem Mid.dual {w : I → N → P → ℝ} {f : I → P → ℝ} {g : N → ℝ} (h : Mid w f g) (k : ℝ) (hk : 0 < k)
    (hf : ∀ a c, 0 < f a c) (hg : ∀ b, g b ≤ k) (z : I → P → ℝ) :
    ∑ b, (∑ a, ∑ c, w a b c * z a c) ^ 2 ≤ ∑ a, ∑ c, k / f a c * z a c ^ 2 := by
  obtain ⟨y, hy⟩ : ∃ y : N → ℝ, ∀ b, ∑ a, ∑ c, w a b c * z a c = y b := ⟨_, fun _ => rfl⟩
  have h1 : ∑ b, (∑ a, ∑ c, w a b c * z a c) * y b = ∑ a, ∑ c, (∑ b, w a b c * y b) * z a c := by
    simp only [sum_mul, mul_right_comm _ (y _)]
    --> ⊢ ∑ x, ∑ x_1, ∑ i, w x_1 x i * z x_1 i * y x = ∑ x, ∑ x_1, ∑ x_2, w x x_2 x_1 * z x x_1 * y x_2
    exact sum_comm_cycle.symm
  have h2 : k⁻¹ * ∑ a, ∑ c, f a c * (∑ b, w a b c * y b) ^ 2 ≤ ∑ b, y b ^ 2 := by
    grw [inv_mul_le_iff₀ hk, h y, mul_sum]
    --> ⊢ ∑ b, g b * y b ^ 2 ≤ ∑ i, k * y i ^ 2
    gcongr; /-> b : N;  a✝ : b ∈ univ  ⊢ g b ≤ k -/ exact hg _
  have h3 : 2 * ∑ a, ∑ c, (∑ b, w a b c * y b) * z a c
      ≤ ∑ a, ∑ c, k / f a c * z a c ^ 2 + k⁻¹ * ∑ a, ∑ c, f a c * (∑ b, w a b c * y b) ^ 2 := by
    simp only [mul_sum, ← sum_add_distrib]
    --> ⊢ ∑ x, ∑ i, 2 * ((∑ b, w x b i * y b) * z x i) ≤ ∑ x, ∑ x_1, (k / f x x_1 * z x x_1 ^ 2 + k⁻¹ * (f x x_1 * (∑ b, w x b x_1 * y b) ^ 2))
    gcongr with a _ c _
    --> a : I;  a✝¹ : a ∈ univ;  c : P;  a✝ : c ∈ univ
    --> ⊢ 2 * ((∑ b, w a b c * y b) * z a c) ≤ k / f a c * z a c ^ 2 + k⁻¹ * (f a c * (∑ b, w a b c * y b) ^ 2)
    have := two_mul_le_add_mul_sq (a := z a c) (b := ∑ b, w a b c * y b) (div_pos hk (hf a c))
    --> this : 2 * z a c * ∑ b, w a b c * y b ≤ k / f a c * z a c ^ 2 + (k / f a c)⁻¹ * (∑ b, w a b c * y b) ^ 2
    rw [inv_div] at this
    --> this : 2 * z a c * ∑ b, w a b c * y b ≤ k / f a c * z a c ^ 2 + f a c / k * (∑ b, w a b c * y b) ^ 2
    linear_combination this
  simp only [hy, ← sq] at h1 ⊢
  --> h1 : ∑ x, y x ^ 2 = ∑ a, ∑ c, (∑ b, w a b c * y b) * z a c
  --> ⊢ ∑ x, y x ^ 2 ≤ ∑ a, ∑ c, k / f a c * z a c ^ 2
  linarith

/-- The bound for `F ⊗ F`, one factor at a time. -/
theorem Col.tensor {F : I → Matrix P V ℝ} {t : I → ℝ} {d : P → ℝ} {p : V → ℝ} (hF : Col F t d p) (hd : ∀ i, d i = 1)
    (ht : ∀ a, 0 ≤ t a) (hp : ∀ α, 0 ≤ p α) (x : V × V → ℝ) :
    ∑ j, ∑ γ, ∑ a, ∑ c, t a * t c * (F c *ᵥ fun α => (F a *ᵥ fun β => x (α, β)) j) γ ^ 2
      ≤ ∑ s, p s.1 * p s.2 * x s ^ 2 := by
  simp only [Col, hd, mul_one] at hF
  --> hF : ∀ (v : V → ℝ), ∑ x, ∑ x_1, t x * (F x *ᵥ v) x_1 ^ 2 ≤ ∑ β, p β * v β ^ 2
  calc _ = ∑ j, ∑ a, t a * ∑ c, ∑ γ, t c * (F c *ᵥ fun α => (F a *ᵥ fun β => x (α, β)) j) γ ^ 2 := by
        refine sum_congr rfl fun j _ => sum_comm_cycle.symm.trans ?_
        --> j : P;  x✝ : j ∈ univ
        --> ⊢ ∑ x_1, ∑ y, ∑ z, t x_1 * t y * (F y *ᵥ fun α => (F x_1 *ᵥ fun β => x (α, β)) j) z ^ 2 = …
        simp only [mul_sum, mul_assoc]
    _ ≤ ∑ j, ∑ a, t a * ∑ α, p α * (F a *ᵥ fun β => x (α, β)) j ^ 2 := by
        gcongr ∑ j, ∑ a, t a * ?_
        --> j : P;  a✝¹ : j ∈ univ;  a : I;  a✝ : a ∈ univ  ⊢ 0 ≤ t a
        exacts [ht _, hF _]
    _ = ∑ α, p α * ∑ a, ∑ j, t a * (F a *ᵥ fun β => x (α, β)) j ^ 2 := by
        simp only [mul_sum, mul_left_comm (t _)]
        --> ⊢ ∑ x_1, ∑ x_2, ∑ x_3, p x_3 * (t x_2 * (F x_2 *ᵥ fun β => x (x_3, β)) x_1 ^ 2) = ∑ x_1, ∑ x_2, ∑ i, p x_1 * (t x_2 * (F x_2 *ᵥ fun β => x (x_1, β)) i ^ 2)
        rw [sum_comm, sum_comm_cycle]
    _ ≤ ∑ α, p α * ∑ β, p β * x (α, β) ^ 2 := by
        gcongr ∑ α, p α * ?_
        --> α : V;  a✝ : α ∈ univ  ⊢ 0 ≤ p α
        exacts [hp _, hF _]
    _ = _ := by simp only [mul_sum, Fintype.sum_prod_type, mul_assoc]

/-- What is checked about `w`. The weights of `gap` and `vac` are for `Mid.dual`. -/
structure VertexCert (w : H → H → H → ℝ) (h : H) : Prop where
  symm : Symm3 w
  gap : Mid w (both h 1 5 0.329) (two h 1.1 1.1)
  col : Mid w (both h 1 1 1) (two h 1.311 0.32)
  vac : Mid w (both h 1 152 152) (two h 50 50)

/-- What is checked about `F = AC⁻¹`. `g1` and `g2` are for `EdgeCert.gap`, and `row` distinguishes the parities `p`.
`off` is for `Norms.F`, as `0.0576 = 0.24²`. -/
structure EdgeCert (F : H → Matrix V V ℝ) (h : H) (o : V) (S : V → Prop) [DecidablePred S] (p : V → ℕ) : Prop where
  hs : ∑ a, hsq (F a) ≤ 1.8 ^ 2
  col : Col (fun a => (F a)ᵀ) (two h 1 1) (three o S 1 1 1) (three o S 1.32 0.071 0.071)
  row : Col F (two h 1 1) (three o S 1 1 1) (three o (p · % 2 = 0) 1.04 0.015 0.125)
  g1 : Col F (two h 1 0.2) (three o S 1 1 1) (three o S 1.004 0.0452 0.055)
  g2 : Col F (two h 0 1) (three o S 1 1 1) (three o S 0.033 0.11 0.011)
  off : Col F (two h 1 1) (three o S 0 1 1) (three o S 0.0576 0.0576 0.0576)

/-- What is checked for `Rows.split`. The weights of the harmonics are dual to `VertexCert.gap`, and in the row of the
vacuum to `VertexCert.vac`. The bound 100 for the column of the vacuum isn't used. -/
structure Rows (A : H → Matrix V V ℝ) (h : H) (o : V) (S : V → Prop) [DecidablePred S] (x y z : ℝ) : Prop where
  const : Col A (two h 1.1 0.22) (three o S 0 1 1) (three o S 100 x y)
  other : Col A (two h 0.22 3.35) (three o S 0 1 1) (three o S 100 x y)
  vac : Col A (two h 50 0.33) (three o S 1 0 0) (three o S 100 z 0.002)

variable {w : H → H → H → ℝ} {A F : H → Matrix V V ℝ} {h : H} {o : V} {S : V → Prop} [DecidablePred S] {p : V → ℕ}
  {x y z η : ℝ}

/-- Removing the vertex of the armchair channel by `Mid.dual` leaves `F ⊗ F`. -/
theorem Mid.channel {f t : H → H → ℝ} {g : H → ℝ} (M : Mid w f g) (hw : Symm3 w) {u : V × V → ℝ}
    (hF : ∀ x : V × V → ℝ, ∑ j, ∑ γ, ∑ a, ∑ c, t a c * (F c *ᵥ fun α => (F a *ᵥ fun β => x (α, β)) j) γ ^ 2
      ≤ ∑ s, u s * x s ^ 2) (k : ℝ) (hk : 0 < k) (ht : ∀ a c, 0 < f a c ∧ g a ≤ k ∧ (f a c)⁻¹ ≤ t a c)
    (hu : ∀ α β, ¬(α = o ∧ β = o) → k * u (α, β) * (0 ^ ((p α + p β) % 2)) ^ 2 ≤ η) : Contracts w F o p η := by
  intro x hx
  --> x : V × V → ℝ;  hx : x (o, o) = 0
  --> ⊢ nsq ((kron (cols (corner w F)) F * parity (joint p p) 0) *ᵥ x) ≤ η * nsq x
  have e (x) (b : H) (γ j : V) : (kron (cols (corner w F)) F *ᵥ x) ((b, γ), j)
      = ∑ a, ∑ c, w a b c * (F c *ᵥ fun α => (F a *ᵥ fun β => x (α, β)) j) γ :=
    (kron_mulVec ..).trans (sum_congr rfl fun a _ => cols_corner hw a b _ γ)
  refine le_trans ?_ ((mul_le_mul_of_nonneg_left (hF (parity (joint p p) 0 *ᵥ x)) hk.le).trans ?_)
  --> ⊢ … ≤ k * ∑ j, ∑ γ, ∑ a, ∑ c, t a c * (F c *ᵥ fun α => (F a *ᵥ fun β => (parity (joint p p) 0 *ᵥ x) (α, β)) j) γ ^ 2
  · simp only [nsq_eq, Fintype.sum_prod_type_right, ← mulVec_mulVec, e, mul_sum, ← mul_assoc]
    --> ⊢ ∑ x_1, ∑ x_2, ∑ x_3, (∑ x_4, ∑ x_5, w x_4 x_3 x_5 * (F x_5 *ᵥ fun α => (F x_4 *ᵥ …) x_1) x_2) ^ 2 ≤ ∑ x_1, ∑ x_2, ∑ x_3, ∑ x_4, k * t x_3 x_4 * (F x_4 *ᵥ fun α => (F x_3 *ᵥ fun β => (parity (joint p p) 0 *ᵥ x) (α, β)) x_1) x_2 ^ 2
    refine sum_le_sum fun j _ => sum_le_sum fun γ _ => (M.dual k hk (ht · · |>.1) (fun a => (ht a a).2.1) _).trans ?_
    --> j : V;  x✝¹ : j ∈ univ;  γ : V;  x✝ : γ ∈ univ
    --> ⊢ ∑ a, ∑ c, k / f a c * (F c *ᵥ fun α => (F a *ᵥ …) j) γ ^ 2 ≤ ∑ x_1, ∑ x_2, k * t x_1 x_2 * (F x_2 *ᵥ fun α => (F x_1 *ᵥ …) j) γ ^ 2
    gcongr ∑ a, ∑ c, ?_ * _ with a _ c _
    --> a : H;  a✝¹ : a ∈ univ;  c : H;  a✝ : c ∈ univ  ⊢ k / f a c ≤ k * t a c
    grw [div_eq_mul_inv, (ht a c).2.2]
  --> ⊢ k * ∑ s, u s * (parity (joint p p) 0 *ᵥ x) s ^ 2 ≤ η * nsq x
  · simp only [nsq_eq, mul_sum, parity, mulVec_diagonal, mul_pow, ← mul_assoc]
    --> ⊢ ∑ x_1, k * u x_1 * (0 ^ (joint p p x_1 % 2)) ^ 2 * x x_1 ^ 2 ≤ ∑ i, η * x i ^ 2
    refine sum_le_sum fun ⟨α, β⟩ _ => ?_
    --> x✝¹ : V × V;  α β : V;  x✝ : (α, β) ∈ univ
    --> ⊢ k * u (α, β) * (0 ^ (joint p p (α, β) % 2)) ^ 2 * x (α, β) ^ 2 ≤ η * x (α, β) ^ 2
    by_cases ho : α = o ∧ β = o
    --> ho : α = o ∧ β = o
    · simp [ho, hx]
    --> ho : ¬(α = o ∧ β = o)
    · exact mul_le_mul_of_nonneg_right (hu α β ho) (sq_nonneg _)

/-- The weights of `F ⊗ F` are at most `1.1 (g1 ⊗ g1 + 3 g2 ⊗ g2)`. -/
theorem EdgeCert.gap (C : EdgeCert F h o S p) (W : VertexCert w h) : Contracts w F o 0 0.062 := by
  have h1 := C.g1.tensor (by simp [three]) (fun _ => by unfold two; positivity) fun _ => by unfold three; /-> ⊢ 0 ≤ if x✝ = o then 1.004 else if S x✝ then 452e-4 else 55e-3 -/ positivity
  --> h1 : ∀ (x : V × V → ℝ), ∑ j, ∑ γ, ∑ a, ∑ c, two h 1 0.2 a * two h 1 0.2 c * (F c *ᵥ fun α => (F a *ᵥ fun β => x (α, β)) j) γ ^ 2 ≤ ∑ s, three o S 1.004 452e-4 55e-3 s.1 * three o S 1.004 452e-4 55e-3 s.2 * x s ^ 2
  have h2 := C.g2.tensor (by simp [three]) (fun _ => by unfold two; positivity) fun _ => by unfold three; /-> ⊢ 0 ≤ if x✝ = o then 33e-3 else if S x✝ then 0.11 else 11e-3 -/ positivity
  --> h2 : ∀ (x : V × V → ℝ), ∑ j, ∑ γ, ∑ a, ∑ c, two h 0 1 a * two h 0 1 c * (F c *ᵥ fun α => (F a *ᵥ fun β => x (α, β)) j) γ ^ 2 ≤ ∑ s, three o S 33e-3 0.11 11e-3 s.1 * three o S 33e-3 0.11 11e-3 s.2 * x s ^ 2
  have h3 (x) := add_le_add (h1 x) (mul_le_mul_of_nonneg_left (h2 x) zero_le_three)
  --> h3 : ∀ (x : V × V → ℝ), ∑ j, ∑ γ, ∑ a, ∑ c, two h 1 0.2 a * two h 1 0.2 c * (F c *ᵥ fun α => (F a *ᵥ fun β => x (α, β)) j) γ ^ 2 + 3 * ∑ j, ∑ γ, ∑ a, ∑ c, two h 0 1 a * two h 0 1 c * (F c *ᵥ fun α => (F a *ᵥ fun β => x (α, β)) j) γ ^ 2 ≤ ∑ s, three o S 1.004 452e-4 55e-3 s.1 * three o S 1.004 452e-4 55e-3 s.2 * x s ^ 2 + 3 * ∑ s, three o S 33e-3 0.11 11e-3 s.1 * three o S 33e-3 0.11 11e-3 s.2 * x s ^ 2
  simp only [mul_sum, ← sum_add_distrib, ← add_mul, ← mul_assoc] at h3
  --> h3 : ∀ (x : V × V → ℝ), ∑ x_1, ∑ x_2, ∑ x_3, ∑ x_4, (two h 1 0.2 x_3 * two h 1 0.2 x_4 + 3 * two h 0 1 x_3 * two h 0 1 x_4) * (F x_4 *ᵥ fun α => (F x_3 *ᵥ fun β => x (α, β)) x_1) x_2 ^ 2 ≤ ∑ x_1, (three o S 1.004 452e-4 55e-3 x_1.1 * three o S 1.004 452e-4 55e-3 x_1.2 + 3 * three o S 33e-3 0.11 11e-3 x_1.1 * three o S 33e-3 0.11 11e-3 x_1.2) * x x_1 ^ 2
  refine W.gap.channel W.symm h3 1.1 (by norm_num) (fun _ _ => ?_) fun α β ho => ?_
  --> ⊢ 0 < both h 1 5 0.329 x✝¹ x✝ ∧ two h 1.1 1.1 x✝¹ ≤ 1.1 ∧ (both h 1 5 0.329 x✝¹ x✝)⁻¹ ≤ two h 1 0.2 x✝¹ * two h 1 0.2 x✝ + 3 * two h 0 1 x✝¹ * two h 0 1 x✝
  · unfold both two; /-> ⊢ (0 < if x✝¹ = h then if x✝ = h then 1 else 5 else if x✝ = h then 5 else 0.329) ∧ (if x✝¹ = h then 1.1 else 1.1) ≤ 1.1 ∧ (if x✝¹ = h then if x✝ = h then 1 else 5 else if x✝ = h then 5 else 0.329)⁻¹ ≤ ((if x✝¹ = h then 1 else 0.2) * if x✝ = h then 1 else 0.2) + (3 * if x✝¹ = h then 0 else 1) * if x✝ = h then 0 else 1 -/ split_ifs <;> norm_num
  --> α β : V;  ho : ¬(α = o ∧ β = o)
  --> ⊢ 1.1 * (three o S 1.004 452e-4 55e-3 (α, β).1 * three o S 1.004 452e-4 55e-3 (α, β).2 + 3 * three o S 33e-3 0.11 11e-3 (α, β).1 * three o S 33e-3 0.11 11e-3 (α, β).2) * (0 ^ ((0 α + 0 β) % 2)) ^ 2 ≤ 62e-3
  · simp only [three]; split_ifs <;> norm_num
    --> h✝¹ : α = o;  h✝ : β = o  ⊢ False
    exact ho ⟨‹_›, ‹_›⟩

/-- An even matrix has no entries between the vacuum and the odd states, which are the largest. -/
theorem EdgeCert.even (C : EdgeCert F h o S p) (W : VertexCert w h) (po : p o % 2 = 0) : Contracts w F o p 0.0205 := by
  refine W.col.channel W.symm (C.row.tensor (by simp [three]) (by simp [two]) fun _ => by unfold three; /-> ⊢ 0 ≤ if x✝ = o then 1.04 else if (fun x => p x % 2 = 0) x✝ then 15e-3 else 0.125 -/ positivity)
    1.311 (by norm_num) (fun _ _ => ?_) fun α β ho => ?_
  --> ⊢ 0 < both h 1 1 1 x✝¹ x✝ ∧ two h 1.311 0.32 x✝¹ ≤ 1.311 ∧ (both h 1 1 1 x✝¹ x✝)⁻¹ ≤ two h 1 1 x✝¹ * two h 1 1 x✝
  · simp only [both, two, ite_self]; /-> ⊢ 0 < 1 ∧ (if x✝¹ = h then 1.311 else 0.32) ≤ 1.311 ∧ 1⁻¹ ≤ 1 * 1 -/ split_ifs <;> norm_num
  --> α β : V;  ho : ¬(α = o ∧ β = o)
  --> ⊢ 1.311 * (three o (fun x => p x % 2 = 0) 1.04 15e-3 0.125 (α, β).1 * three o (fun x => p x % 2 = 0) 1.04 15e-3 0.125 (α, β).2) * (0 ^ ((p α + p β) % 2)) ^ 2 ≤ 205e-4
  · simp only [three, zero_pow_eq]
    --> ⊢ 1.311 * ((if α = o then 1.04 else if p α % 2 = 0 then 15e-3 else 0.125) * if β = o then 1.04 else if p β % 2 = 0 then 15e-3 else 0.125) * (if (p α + p β) % 2 = 0 then 1 else 0) ^ 2 ≤ 205e-4
    split_ifs <;> first | linarith only | exact (ho ⟨‹_›, ‹_›⟩).elim | (subst o; omega)

/-- `∑ W ⊗ A` is small outside the columns of the vacuum. Again `Mid.dual` removes the vertex. -/
theorem Rows.split (R : Rows A h o S x y z) (W : VertexCert w h)
    (hη : 0 ≤ η ∧ x + z ≤ η ^ 2 ∧ y + 0.002 ≤ η ^ 2 := by norm_num) : Split o (corner w A) η := by
  refine ⟨hη.1, fun u => ?_⟩
  --> u : H × V → ℝ  ⊢ nsq ((of fun i p => corner w A i p * if p.2 = o then 0 else 1) *ᵥ u) ≤ η ^ 2 * nsq u
  let v (c : H) (β : V) := two o 0 1 β * u (c, β)
  let t (c : H) := two h (two h 1.1 0.22 c) (two h 0.22 3.35 c)
  have h1 (c) : Col A (t c) (three o S 0 1 1) (three o S 100 x y) := by
    simp only [t, two]; split_ifs; /-> h✝ : c = h  ⊢ Col A (two h 1.1 0.22) (three o S 0 1 1) (three o S 100 x y) -/ exacts [R.const, R.other]
  calc _ = ∑ α, ∑ b, (∑ a, ∑ c, w a b c * (A a *ᵥ v c) α) ^ 2 := by
        simp only [nsq_eq, Fintype.sum_prod_type_right, mulVec, dotProduct, corner, of_apply, sum_mul,
          mul_sum, mul_assoc]
        --> ⊢ ∑ x, ∑ x_1, (∑ x_2, ∑ x_3, ∑ x_4, w x_4 x_1 x_3 * (A x_4 x x_2 * ((if x_2 = o then 0 else 1) * u (x_3, x_2)))) ^ 2 = ∑ x, ∑ x_1, (∑ x_2, ∑ x_3, ∑ i, w x_2 x_1 x_3 * (A x_2 x i * v x_3 i)) ^ 2
        congr! 3; /-> a✝¹ : x✝¹ ∈ univ;  a✝ : x✝ ∈ univ  ⊢ ∑ x, ∑ x_1, ∑ x_2, w x_2 x✝ x_1 * (A x_2 x✝¹ x * ((if x = o then 0 else 1) * u (x_1, x))) = ∑ x, ∑ x_1, ∑ i, w x x✝ x_1 * (A x x✝¹ i * v x_1 i) -/ exact sum_comm.trans sum_comm_cycle
    _ ≤ ∑ α, ∑ a, ∑ c, (t c a * three o S 0 1 1 α + two h 50 0.33 a * three o S 1 0 0 α) * (A a *ᵥ v c) α ^ 2 := by
        refine sum_le_sum fun α _ => ?_
        --> α : V;  x✝ : α ∈ univ
        --> ⊢ ∑ b, (∑ a, ∑ c, w a b c * (A a *ᵥ v c) α) ^ 2 ≤ ∑ a, ∑ c, (t c a * three o S 0 1 1 α + two h 50 0.33 a * three o S 1 0 0 α) * (A a *ᵥ v c) α ^ 2
        simp only [three, ite_self]
        --> ⊢ … ≤ ∑ x, ∑ x_1, ((t x_1 x * if α = o then 0 else 1) + two h 50 0.33 x * if α = o then 1 else 0) * (A x *ᵥ v x_1) α ^ 2
        split_ifs <;> [refine (W.vac.dual 50 ?_ ?_ ?_ _).trans ?_; refine (W.gap.dual 1.1 ?_ ?_ ?_ _).trans ?_]
        any_goals gcongr ∑ a, ∑ c, ?_ * _
        --> h✝ : α = o  ⊢ 0 < 50
        all_goals intros; (try (simp only [t, both, two]; split_ifs)) <;> norm_num
    _ ≤ ∑ c, ∑ β, (three o S 100 x y β + three o S 100 z 0.002 β) * v c β ^ 2 := by
        refine (sum_comm.trans sum_comm_cycle).trans_le (sum_le_sum fun c _ => ?_)
        --> c : H;  x✝ : c ∈ univ
        --> ⊢ ∑ x, ∑ y, (t c x * three o S 0 1 1 y + two h 50 0.33 x * three o S 1 0 0 y) * (A x *ᵥ v c) y ^ 2 ≤ …
        simp only [add_mul, sum_add_distrib]
        --> ⊢ ∑ x, ∑ x_1, t c x * three o S 0 1 1 x_1 * (A x *ᵥ v c) x_1 ^ 2 + ∑ x, ∑ x_1, two h 50 0.33 x * three o S 1 0 0 x_1 * (A x *ᵥ v c) x_1 ^ 2 ≤ ∑ x_1, three o S 100 x y x_1 * v c x_1 ^ 2 + ∑ x, three o S 100 z 2e-3 x * v c x ^ 2
        exact add_le_add (h1 c _) (R.vac _)
    _ ≤ _ := by
        rw [nsq_eq, mul_sum, Fintype.sum_prod_type]
        --> ⊢ ∑ c, ∑ β, (three o S 100 x y β + three o S 100 z 2e-3 β) * v c β ^ 2 ≤ ∑ x, ∑ y, η ^ 2 * u (x, y) ^ 2
        refine sum_le_sum fun c _ => sum_le_sum fun β _ => ?_
        --> c : H;  x✝¹ : c ∈ univ;  β : V;  x✝ : β ∈ univ
        --> ⊢ (three o S 100 x y β + three o S 100 z 2e-3 β) * v c β ^ 2 ≤ η ^ 2 * u (c, β) ^ 2
        have {a b : ℝ} (l : a ≤ b) := mul_le_mul_of_nonneg_right l (sq_nonneg (u (c, β)))
        --> this : ∀ {a b : ℝ}, a ≤ b → a * u (c, β) ^ 2 ≤ b * u (c, β) ^ 2
        simp only [v, two, three]
        --> ⊢ ((if β = o then 100 else if S β then x else y) + if β = o then 100 else if S β then z else 2e-3) * ((if β = o then 0 else 1) * u (c, β)) ^ 2 ≤ η ^ 2 * u (c, β) ^ 2
        split_ifs <;> linarith only [this hη.2.1, this hη.2.2, this (sq_nonneg η)]

end

end Kagome.Crude

end

section -- Crude.Majorants


/-! Majorants: small integer matrices that bound the operator norms of the blocks of a large one.

The index `p` is in the class `κ p`. Majorants respect products and tensor products, so the kernel can compute one for
each channel, and then bound its norm by the Schur test. -/

namespace Kagome.Crude

noncomputable section

open Matrix Finset Kronecker

variable {I J P K Q K' : Type} [Fintype I] [Fintype J] [Fintype P] [Fintype K] [Fintype Q] [Fintype K'] [DecidableEq I]
  [DecidableEq J] [DecidableEq P] [DecidableEq K] [DecidableEq Q] [DecidableEq K']
  {η : I → J} {κ : P → K} {κ' : Q → K'}

/-- The indicator of a class. -/
def ind (κ : P → K) (i : K) (p : P) : ℝ := if κ p = i then 1 else 0

/-- `M`, with zeros outside the rows of class `i` and the columns of class `j`. -/
def blk (κ : P → K) (κ' : Q → K') (M : Matrix P Q ℝ) (i : K) (j : K') : Matrix P Q ℝ :=
  of fun p q => ind κ i p * M p q * ind κ' j q

/-- `m` is a majorant of `M`, in units of `0.001 ^ n`. -/
def Maj (κ : P → K) (M : Matrix P P ℝ) (n : ℕ) (m : Matrix K K ℕ) : Prop :=
  ∀ i j, OpLe (blk κ κ M i j) (m i j / 1000 ^ n)

/-- `f k` is a majorant, in units of `0.001`, for the stack of the `F a` with `η a = k`. -/
def Fam (η : I → J) (κ : P → K) (F : I → Matrix P P ℝ) (f : J → Matrix K K ℕ) : Prop :=
  ∀ k i j, OpLe (stack fun a => ind η k a • blk κ κ (F a) i j) (f k i j / 1000)

/-- The Schur test, for `g = mᵀ m v` and the bound `p j / 1000` on the class `j`. -/
abbrev Schur (n : ℕ) (g v p : K → ℕ) : Prop := ∀ j, 0 < v j ∧ g j * 1000 ^ 2 ≤ p j ^ 2 * (v j * (1000 ^ n) ^ 2)

theorem ind_sq (κ : P → K) (i : K) (p : P) : ind κ i p ^ 2 = ind κ i p := by simp [ind]

/-- A sum, split by classes. The side condition puts the summand into shape. -/
theorem sum_classes {f : K → P → ℝ} (κ : P → K) (g : K → P → ℝ)
    (h : ∀ i p, f i p = g i p * ind κ i p ^ 2 := by intros; (try unfold Function.const); ring) :
    ∑ p, g (κ p) p = ∑ i, ∑ p, f i p := by
  rw [sum_comm]
  --> ⊢ ∑ p, g (κ p) p = ∑ y, ∑ x, f x y
  simp only [h, ind_sq]
  --> ⊢ ∑ p, g (κ p) p = ∑ x, ∑ x_1, g x_1 x * ind κ x_1 x
  simp only [ind, mul_boole, Fintype.sum_ite_eq]

theorem ind_prod (i : K × K') (p : P × Q) : ind (Prod.map κ κ') i p = ind κ i.1 p.1 * ind κ' i.2 p.2 := by
  simp only [ind, ite_zero_mul_ite_zero, one_mul, Prod.ext_iff, Prod.map]

theorem blk_transpose {M : Matrix P P ℝ} (h : ∀ p q, M p q = M q p) (i j : K) : (blk κ κ M i j)ᵀ = blk κ κ M j i := by
  ext p q; simp only [blk, transpose_apply, of_apply, h q p]; /-> p q : P  ⊢ ind κ i q * M p q * ind κ j p = ind κ j p * M p q * ind κ i q -/ ring

theorem nsq_blk (M : Matrix P P ℝ) (i : K) (j : K) (v : P → ℝ) :
    nsq (blk κ κ M i j *ᵥ v) = ∑ p, ind κ i p * (M *ᵥ (ind κ j * v)) p ^ 2 := by
  simp only [nsq_eq, mulVec, dotProduct, blk, of_apply, mul_assoc, ← mul_sum, mul_pow, ind_sq,
    Pi.mul_apply]

theorem nsq_by_blocks (M : Matrix P P ℝ) (κ : P → K) (x : P → ℝ) :
    nsq (M *ᵥ x) = ∑ i, nsq (∑ j, blk κ κ M i j *ᵥ (ind κ j * x)) := by
  have e (i p) : ind κ i p * (M *ᵥ x) p = ∑ j, (blk κ κ M i j *ᵥ (ind κ j * x)) p := by
    simp only [Pi.mul_apply, mulVec, dotProduct, blk, of_apply, mul_sum]
    --> ⊢ ∑ i_1, ind κ i p * (M p i_1 * x i_1) = ∑ j, ∑ i_1, ind κ i p * M p i_1 * ind κ j i_1 * (ind κ j i_1 * x i_1)
    exact sum_classes κ (Function.const _ _)
  simp only [nsq_eq, Finset.sum_apply, ← e]
  --> ⊢ ∑ i, (M *ᵥ x) i ^ 2 = ∑ x_1, ∑ x_2, (ind κ x_1 x_2 * (M *ᵥ x) x_2) ^ 2
  exact sum_classes κ (Function.const _ _)

namespace Maj

variable {M M' : Matrix P P ℝ} {m m' : Matrix K K ℕ} {n n' : ℕ}

theorem diag {d : P → ℝ} (k : K → ℕ) (h : ∀ p, |d p| = k (κ p)) : Maj κ (diagonal d) 0 (diagonal k) := fun i j => by
  --> ⊢ OpLe (blk κ κ (diagonal d) i j) (↑(diagonal k i j) / 1000 ^ 0)
  have e : blk κ κ (diagonal d) i j = diagonal fun p => ind κ i p * d p * ind κ j p := by
    ext p q; /-> p q : P  ⊢ blk κ κ (diagonal d) i j p q = diagonal (fun p => ind κ i p * d p * ind κ j p) p q -/ by_cases e : p = q <;> simp [blk, e]
  rw [e, pow_zero, div_one]
  --> ⊢ OpLe (diagonal fun p => ind κ i p * d p * ind κ j p) ↑(diagonal k i j)
  refine opLe_diagonal (Nat.cast_nonneg _) fun p => ?_
  --> p : P  ⊢ |ind κ i p * d p * ind κ j p| ≤ ↑(diagonal k i j)
  unfold ind
  --> ⊢ |(if κ p = i then 1 else 0) * d p * if κ p = j then 1 else 0| ≤ ↑(diagonal k i j)
  split_ifs with h1 h2 <;> simp only [mul_zero, zero_mul, abs_zero, Nat.cast_nonneg, one_mul]
  --> h1 : κ p = i;  h2 : κ p = j  ⊢ |d p * 1| ≤ ↑(diagonal k i j)
  rw [← h1, ← h2, mul_one, diagonal_apply_eq, h]

theorem one : Maj κ 1 0 1 := diag 1 fun _ => by simp

theorem mul (h : Maj κ M n m) (h' : Maj κ M' n' m') : Maj κ (M * M') (n + n') (m * m') := fun i k => by
  --> ⊢ OpLe (blk κ κ (M * M') i k) (↑((m * m') i k) / 1000 ^ (n + n'))
  convert OpLe.sum fun j => (h i j).mul (h' j k) using 1
  --> ⊢ blk κ κ (M * M') i k = ∑ i_1, blk κ κ M i i_1 * blk κ κ M' i_1 k
  · ext p q
    --> p q : P  ⊢ blk κ κ (M * M') i k p q = (∑ i_1, blk κ κ M i i_1 * blk κ κ M' i_1 k) p q
    simp only [blk, Matrix.sum_apply, mul_apply, of_apply, mul_sum, sum_mul]
    --> ⊢ ∑ i_1, ind κ i p * (M p i_1 * M' i_1 q) * ind κ k q = ∑ c, ∑ j, ind κ i p * M p j * ind κ c j * (ind κ c j * M' j q * ind κ k q)
    exact sum_classes κ (Function.const _ _)
  --> ⊢ ↑((m * m') i k) / 1000 ^ (n + n') = ∑ i_1, ↑(m i i_1) / 1000 ^ n * (↑(m' i_1 k) / 1000 ^ n')
  · simp only [mul_apply, Nat.cast_sum, Nat.cast_mul, sum_div, pow_add, div_mul_div_comm]

theorem kronecker {M' : Matrix Q Q ℝ} {m' : Matrix K' K' ℕ} (h : Maj κ M n m) (h' : Maj κ' M' n' m') :
    Maj (Prod.map κ κ') (M ⊗ₖ M') (n + n') (m ⊗ₖ m') := fun i j => by
  --> ⊢ OpLe (blk (Prod.map κ κ') (Prod.map κ κ') (kroneckerMap (fun x1 x2 => x1 * x2) M M') i j) (↑(kroneckerMap (fun x1 x2 => x1 * x2) m m' i j) / 1000 ^ (n + n'))
  convert (h i.1 j.1).kronecker (h' i.2 j.2) using 1
  --> ⊢ blk (Prod.map κ κ') (Prod.map κ κ') … i j = kroneckerMap (fun x1 x2 => x1 * x2) (blk κ κ M i.1 j.1) (blk κ' κ' M' i.2 j.2)
  · ext p q; simp only [blk, ind_prod, kroneckerMap_apply, of_apply]; /-> p q : P × Q  ⊢ ind κ i.1 p.1 * ind κ' i.2 p.2 * (M p.1 q.1 * M' p.2 q.2) * (ind κ j.1 q.1 * ind κ' j.2 q.2) = ind κ i.1 p.1 * M p.1 q.1 * ind κ j.1 q.1 * (ind κ' i.2 p.2 * M' p.2 q.2 * ind κ' j.2 q.2) -/ ring
  --> ⊢ … / 1000 ^ (n + n') = ↑(m i.1 j.1) / 1000 ^ n * (↑(m' i.2 j.2) / 1000 ^ n')
  · rw [kroneckerMap_apply, Nat.cast_mul, pow_add, div_mul_div_comm]

theorem submatrix (h : Maj κ M n m) (e : Q ≃ P) (f : K' ≃ K) (he : ∀ q, κ (e q) = f (κ' q)) :
    Maj κ' (M.submatrix e e) n (m.submatrix f f) := fun i j => by
  --> ⊢ OpLe (blk κ' κ' (M.submatrix ⇑e ⇑e) i j) (↑(m.submatrix (⇑f) (⇑f) i j) / 1000 ^ n)
  convert (h (f i) (f j)).submatrix e using 1
  --> ⊢ blk κ' κ' (M.submatrix ⇑e ⇑e) i j = (blk κ κ M (f i) (f j)).submatrix ⇑e ⇑e
  · ext p q; /-> p q : Q  ⊢ blk κ' κ' (M.submatrix ⇑e ⇑e) i j p q = (blk κ κ M (f i) (f j)).submatrix (⇑e) (⇑e) p q -/ simp only [blk, ind, he, submatrix_apply, of_apply, f.apply_eq_iff_eq]
  --> ⊢ ↑(m.submatrix (⇑f) (⇑f) i j) / 1000 ^ n = ↑(m (f i) (f j)) / 1000 ^ n
  · rfl

/-- The Schur test: Cauchy–Schwarz in each row of blocks, with the weights `m i j * v j`. -/
theorem quad {v p : K → ℕ} (h : Maj κ M n m) (hv : Schur n ((m *ᵥ v) ᵥ* m) v p) (x : P → ℝ) :
    nsq (M *ᵥ x) ≤ ∑ q, (p (κ q) / 1000) ^ 2 * x q ^ 2 := by
  have v0 (j : K) : (0 : ℝ) < v j * (1000 ^ n) ^ 2 := mul_pos (Nat.cast_pos.2 (hv j).1) (by positivity)
  obtain ⟨y, y0, hy⟩ : ∃ y : K → ℝ, 0 ≤ y ∧ ∀ j, y j * (v j * (1000 ^ n) ^ 2) = nsq (ind κ j * x) :=
    ⟨_, fun j => div_nonneg (nsq_nonneg (ind κ j * x)) (v0 j).le, fun j => div_mul_cancel₀ _ (v0 j).ne'⟩
  have key (i : K) (s : Finset K) : nsq (∑ j ∈ s, blk κ κ M i j *ᵥ (ind κ j * x))
      ≤ (∑ j ∈ s, m i j * v j : ℕ) * ∑ j ∈ s, m i j * y j := by
    have h2 (j) := mul_nonneg (m i j).cast_nonneg (y0 j)
    --> h2 : ∀ (j : K), 0 ≤ ↑(m i j) * y j
    induction s using Finset.cons_induction with
    --> ⊢ nsq (∑ j ∈ ∅, blk κ κ M i j *ᵥ (ind κ j * x)) ≤ ↑(∑ j ∈ ∅, m i j * v j) * ∑ j ∈ ∅, ↑(m i j) * y j
    | empty => exact ((dotProduct_zero _).trans (mul_zero _).symm).le
    | cons j s _ ih =>
      --> j : K;  h✝ : j ∉ s
      --> ih : nsq (∑ j ∈ s, blk κ κ M i j *ᵥ (ind κ j * x)) ≤ ↑(∑ j ∈ s, m i j * v j) * ∑ j ∈ s, ↑(m i j) * y j
      --> ⊢ nsq (∑ j ∈ cons j s h✝, blk κ κ M i j *ᵥ (ind κ j * x)) ≤ ↑(∑ j ∈ cons j s h✝, m i j * v j) * ∑ j ∈ cons j s h✝, ↑(m i j) * y j
      simp only [sum_cons, Nat.cast_add]
      --> ⊢ nsq (blk κ κ M i j *ᵥ (ind κ j * x) + ∑ j ∈ s, blk κ κ M i j *ᵥ (ind κ j * x)) ≤ (↑(m i j * v j) + ↑(∑ j ∈ s, m i j * v j)) * (↑(m i j) * y j + ∑ j ∈ s, ↑(m i j) * y j)
      refine nsq_add_le (Nat.cast_nonneg _) (Nat.cast_nonneg _) (h2 j) (sum_nonneg' h2)
        (((h i j).2 _).trans_eq ?_) ih
      --> ⊢ (↑(m i j) / 1000 ^ n) ^ 2 * nsq (ind κ j * x) = ↑(m i j * v j) * (↑(m i j) * y j)
      rw [← hy, Nat.cast_mul, div_pow, div_mul_eq_mul_div, div_eq_iff (right_ne_zero_of_mul (v0 j).ne')]
      --> ⊢ ↑(m i j) ^ 2 * (y j * (↑(v j) * (1000 ^ n) ^ 2)) = ↑(m i j) * ↑(v j) * (↑(m i j) * y j) * (1000 ^ n) ^ 2
      ring
  rw [nsq_by_blocks M κ, sum_classes κ (fun j q => (p j / 1000) ^ 2 * x q ^ 2)
    (f := fun j q => (p j / 1000) ^ 2 * (ind κ j q * x q) ^ 2)]
  --> ⊢ ∑ i, nsq (∑ j, blk κ κ M i j *ᵥ (ind κ j * x)) ≤ ∑ i, ∑ p_1, (↑(p i) / 1000) ^ 2 * (ind κ i p_1 * x p_1) ^ 2
  refine (sum_le_sum fun i _ => (key i _).trans_eq (mul_sum ..)).trans
    (sum_comm.trans_le (sum_le_sum fun j _ => ?_))
  --> j : K;  x✝ : j ∈ univ
  --> ⊢ ∑ x, ↑(∑ j, m x j * v j) * (↑(m x j) * y j) ≤ ∑ p_1, (↑(p j) / 1000) ^ 2 * (ind κ j p_1 * x p_1) ^ 2
  have := mul_le_mul_of_nonneg_right (Nat.cast_le.2 (hv j).2) (y0 j)
  --> this : ↑(((m *ᵥ v) ᵥ* m) j * 1000 ^ 2) * y j ≤ ↑(p j ^ 2 * (v j * (1000 ^ n) ^ 2)) * y j
  simp only [vecMul, mulVec, dotProduct, Nat.cast_mul, Nat.cast_sum, Nat.cast_pow, Nat.cast_ofNat, ← mul_assoc,
    ← sum_mul, ← mul_sum, ← Pi.mul_apply (ind κ j), ← nsq_eq, ← hy] at this ⊢
  --> this : (∑ x, (∑ x_1, ↑(m x x_1) * ↑(v x_1)) * ↑(m x j)) * 1000 ^ 2 * y j ≤ ↑(p j) ^ 2 * ↑(v j) * (1000 ^ n) ^ 2 * y j
  --> ⊢ (∑ i, (∑ x, ↑(m i x) * ↑(v x)) * ↑(m i j)) * y j ≤ (↑(p j) / 1000) ^ 2 * y j * ↑(v j) * (1000 ^ n) ^ 2
  linarith only [this]

/-- The norm of one column. -/
theorem col (h : Maj κ M n m) (o : P) : nsq (M *ᵥ Pi.single o 1) ≤ (∑ i, m i (κ o) ^ 2 : ℕ) / (1000 ^ n) ^ 2 := by
  rw [nsq_by_blocks M κ, Nat.cast_sum, sum_div]
  --> ⊢ ∑ i, nsq (∑ j, blk κ κ M i j *ᵥ (ind κ j * Pi.single o 1)) ≤ ∑ i, ↑(m i (κ o) ^ 2) / (1000 ^ n) ^ 2
  refine sum_le_sum fun i _ => ?_
  --> i : K;  x✝ : i ∈ univ
  --> ⊢ nsq (∑ j, blk κ κ M i j *ᵥ (ind κ j * Pi.single o 1)) ≤ ↑(m i (κ o) ^ 2) / (1000 ^ n) ^ 2
  simp only [← Pi.single_mul_right, mul_one, ind]
  --> ⊢ nsq (∑ x, blk κ κ M i x *ᵥ Pi.single o (if κ o = x then 1 else 0)) ≤ ↑(m i (κ o) ^ 2) / (1000 ^ n) ^ 2
  rw [Fintype.sum_eq_single (κ o) fun j e => by rw [if_neg e.symm, Pi.single_zero, mulVec_zero], if_pos rfl]
  --> ⊢ nsq (blk κ κ M i (κ o) *ᵥ Pi.single o 1) ≤ ↑(m i (κ o) ^ 2) / (1000 ^ n) ^ 2
  exact ((h ..).2 _).trans_eq (by rw [nsq, single_one_dotProduct, Pi.single_eq_same, mul_one, div_pow, Nat.cast_pow])

end Maj

/-- It suffices to bound each row of blocks. -/
theorem Fam.of_col {F : I → Matrix P P ℝ} {f : J → Matrix K K ℕ}
    (h : ∀ k i, Col F (ind η k) (ind κ i) fun q => (f k i (κ q) / 1000) ^ 2) : Fam η κ F f := by
  refine fun k i j => ⟨by positivity, fun v => ?_⟩
  --> k : J;  i j : K;  v : P → ℝ
  --> ⊢ nsq ((stack fun a => ind η k a • blk κ κ (F a) i j) *ᵥ v) ≤ (↑(f k i j) / 1000) ^ 2 * nsq v
  simp only [nsq_stack, smul_mulVec, nsq_smul, ind_sq, nsq_blk, nsq_eq v, mul_sum, ← mul_assoc]
  --> ⊢ ∑ x, ∑ x_1, ind η k x * ind κ i x_1 * (F x *ᵥ (ind κ j * v)) x_1 ^ 2 ≤ ∑ i_1, (↑(f k i j) / 1000) ^ 2 * v i_1 ^ 2
  refine (h k i _).trans (sum_le_sum fun q _ => ?_)
  --> q : P;  x✝ : q ∈ univ
  --> ⊢ (fun q => (↑(f k i (κ q)) / 1000) ^ 2) q * (ind κ j * v) q ^ 2 ≤ (↑(f k i j) / 1000) ^ 2 * v q ^ 2
  dsimp only [Pi.mul_apply, ind]
  --> ⊢ (↑(f k i (κ q)) / 1000) ^ 2 * ((if κ q = j then 1 else 0) * v q) ^ 2 ≤ (↑(f k i j) / 1000) ^ 2 * v q ^ 2
  split_ifs with e
  --> e : κ q = j  ⊢ (↑(f k i (κ q)) / 1000) ^ 2 * (1 * v q) ^ 2 ≤ (↑(f k i j) / 1000) ^ 2 * v q ^ 2
  · rw [e, one_mul]
  --> e : ¬κ q = j  ⊢ (↑(f k i (κ q)) / 1000) ^ 2 * (0 * v q) ^ 2 ≤ (↑(f k i j) / 1000) ^ 2 * v q ^ 2
  · linarith [sq_nonneg (f k i j * v q)]

/-- A majorant of `∑ F ⊗ G`. Matching on the indices lets the kernel compute each entry only once. -/
def kronMaj (f : J → Matrix K K ℕ) (g : J → Matrix K' K' ℕ) : Matrix (K × K') (K × K') ℕ :=
  fun (i, i') (j, j') => ∑ k, min (f k j i * g k i' j') (f k i j * g k j' i')

/-- `OpLe.kron` for each block and each class of `a`, or for its transpose if that is better. -/
theorem Fam.maj {F : I → Matrix P P ℝ} {G : I → Matrix Q Q ℝ} {f g} (hF : Fam η κ F f) (hG : Fam η κ' G g)
    (sF : ∀ a p q, F a p q = F a q p) (sG : ∀ a p q, G a p q = G a q p) :
    Maj (Prod.map κ κ') (kron F G) 2 (kronMaj f g) := fun i j => by
  --> ⊢ OpLe (blk (Prod.map κ κ') (Prod.map κ κ') (kron F G) i j) (↑(kronMaj f g i j) / 1000 ^ 2)
  have e : blk (Prod.map κ κ') (Prod.map κ κ') (kron F G) i j
      = ∑ k, kron (fun a => ind η k a • blk κ κ (F a) i.1 j.1) fun a => ind η k a • blk κ' κ' (G a) i.2 j.2 := by
    ext p q
    --> p q : P × Q  ⊢ blk (Prod.map κ κ') (Prod.map κ κ') (kron F G) i j p q = (∑ k, …) p q
    simp only [blk, ind_prod, kron, Matrix.sum_apply, of_apply, Matrix.smul_apply, smul_eq_mul, mul_sum,
      sum_mul]
    --> ⊢ ∑ i_1, ind κ i.1 p.1 * ind κ' i.2 p.2 * (F i_1 p.1 q.1 * G i_1 p.2 q.2) * (ind κ j.1 q.1 * ind κ' j.2 q.2) = ∑ c, ∑ a, ind η c a * (ind κ i.1 p.1 * F a p.1 q.1 * ind κ j.1 q.1) * (ind η c a * (ind κ' i.2 p.2 * G a p.2 q.2 * ind κ' j.2 q.2))
    exact sum_classes η (Function.const _ _)
  rw [e, kronMaj, Nat.cast_sum, sum_div]
  --> ⊢ OpLe (∑ k, kron (fun a => ind η k a • blk κ κ (F a) i.1 j.1) fun a => ind η k a • blk κ' κ' (G a) i.2 j.2) (∑ i_1, ↑(min (f i_1 j.1 i.1 * g i_1 i.2 j.2) (f i_1 i.1 j.1 * g i_1 j.2 i.2)) / 1000 ^ 2)
  refine .sum fun k => min_rec' (fun x : ℕ => OpLe _ (x / _)) ?_ ?_ <;> rw [Nat.cast_mul, sq, ← div_mul_div_comm]
  --> k : J  ⊢ OpLe (kron … …) (↑(f k j.1 i.1) / 1000 * (↑(g k i.2 j.2) / 1000))
  · exact .kron (by simpa only [transpose_smul, blk_transpose (sF _)] using hF k j.1 i.1) (hG ..)
  --> k : J  ⊢ OpLe (kron … …) (↑(f k i.1 j.1) / 1000 * (↑(g k j.2 i.2) / 1000))
  · rw [← transpose_transpose (kron _ _), kron_transpose]
    --> ⊢ OpLe (kron (fun a => (ind η k a • blk κ κ (F a) i.1 j.1)ᵀ) fun a => (ind η k a • blk κ' κ' (G a) i.2 j.2)ᵀ)ᵀ …
    exact .transpose (.kron (hF ..) (by simpa only [transpose_smul, blk_transpose (sG _)] using hG k j.2 i.2))

end

end Kagome.Crude

end

section -- Crude.Invariant



/-! Operator bounds for an invariant tensor, from the Hilbert–Schmidt norms of its blocks. The multiplet
`p` is in the group `γ p < G`, and the group `g` is part of the sector `sec g`. Numerics/Crude.py calls these groups bins. -/

namespace Kagome.Crude

noncomputable section

open Matrix Finset

/-- A weighted bound for `Mᵀ` follows from that for a small matrix, made of bounds `m` for products of blocks. -/
theorem block_quad {P I K : Type} [Fintype P] [Fintype I] [DecidableEq K] {γ : P → ℕ} {κ : I → K} {G : Finset ℕ}
    {L : Finset K} {M : Matrix P I ℝ} {W : K → ℝ} {B : ℕ → ℝ} {m : K → ℕ → ℕ → ℝ} (hγ : ∀ p, γ p ∈ G)
    (hκ : ∀ i, κ i ∈ L) (W0 : ∀ k, 0 ≤ W k) (hm : ∀ k g h, OpLe (blk γ κ M g k * (blk γ κ M h k)ᵀ) (m k g h))
    (test : ∀ x : ℕ → ℝ, 0 ≤ ∑ g ∈ G, ∑ h ∈ G, x g * ((if g = h then B g else 0) - ∑ k ∈ L, W k * m k g h) * x h)
    (v : P → ℝ) : ∑ i, W (κ i) * (∑ p, M p i * v p) ^ 2 ≤ ∑ p, B (γ p) * v p ^ 2 := calc
  _ = ∑ g ∈ G, ∑ h ∈ G, ∑ k ∈ L, W k * (ind γ g * v) ⬝ᵥ (blk γ κ M g k * (blk γ κ M h k)ᵀ) *ᵥ (ind γ h * v) := by
    simp only [sq, dotProduct, mulVec, Matrix.mul_apply, mul_sum, sum_mul, sum_comm (s := G) (t := univ),
      sum_comm (s := L) (t := univ), sum_comm (γ := I) (α := P)]
    --> ⊢ ∑ x, ∑ y, ∑ x_1, W (κ x_1) * (M y x_1 * v y * (M x x_1 * v x)) = ∑ x, ∑ x_1, ∑ y, ∑ x_2 ∈ G, ∑ x_3 ∈ G, ∑ x_4 ∈ L, W x_4 * ((ind γ x_2 * v) x * (blk γ κ M x_2 x_4 x y * (blk γ κ M x_3 x_4)ᵀ y x_1 * (ind γ x_3 * v) x_1))
    refine sum_congr rfl fun p _ => sum_congr rfl fun q _ => sum_congr rfl fun i _ => ?_
    --> p : P;  x✝² : p ∈ univ;  q : P;  x✝¹ : q ∈ univ;  i : I;  x✝ : i ∈ univ
    --> ⊢ W (κ i) * (M q i * v q * (M p i * v p)) = ∑ x ∈ G, ∑ x_1 ∈ G, ∑ x_2 ∈ L, W x_2 * ((ind γ x * v) p * (blk γ κ M x x_2 p i * (blk γ κ M x_1 x_2)ᵀ i q * (ind γ x_1 * v) q))
    simp only [blk, ind, transpose_apply, of_apply, Pi.mul_apply, ite_mul, mul_ite, one_mul, mul_one, zero_mul,
      mul_zero, sum_ite_irrel, sum_const_zero, sum_ite_eq, hγ, hκ, if_true]
    --> ⊢ W (κ i) * (M q i * v q * (M p i * v p)) = W (κ i) * (v p * (M p i * M q i * v q))
    ring
  _ ≤ ∑ g ∈ G, ∑ h ∈ G, len (ind γ g * v) * (∑ k ∈ L, W k * m k g h) * len (ind γ h * v) := by
    simp only [mul_sum, sum_mul]
    --> ⊢ … ≤ ∑ x ∈ G, ∑ x_1 ∈ G, ∑ i ∈ L, len (ind γ x * v) * (W i * m i x x_1) * len (ind γ x_1 * v)
    refine sum_le_sum fun g _ => sum_le_sum fun h _ => sum_le_sum fun k _ => ?_
    --> g : ℕ;  x✝² : g ∈ G;  h : ℕ;  x✝¹ : h ∈ G;  k : K;  x✝ : k ∈ L
    --> ⊢ … ≤ len (ind γ g * v) * (W k * m k g h) * len (ind γ h * v)
    exact (mul_le_mul_of_nonneg_left (le_of_abs_le (abs_dot le_rfl ((hm k g h).len _))) (W0 k)).trans_eq (by ring)
  _ ≤ _ := by
    replace test := test fun g => len (ind γ g * v)
    --> test : 0 ≤ ∑ g ∈ G, ∑ h ∈ G, len (ind γ g * v) * … * len (ind γ h * v)
    simp only [mul_sub, sub_mul, sum_sub_distrib, sub_nonneg] at test
    --> test : ∑ x ∈ G, ∑ x_1 ∈ G, (len (ind γ x * v) * ∑ k ∈ L, W k * m k x x_1) * len (ind γ x_1 * v) ≤ ∑ x ∈ G, ∑ x_1 ∈ G, (len (ind γ x * v) * if x = x_1 then B x else 0) * len (ind γ x_1 * v)
    refine test.trans_eq ?_
    --> ⊢ ∑ x ∈ G, ∑ x_1 ∈ G, (len (ind γ x * v) * if x = x_1 then B x else 0) * len (ind γ x_1 * v) = ∑ p, B (γ p) * v p ^ 2
    simp +contextual only [mul_ite, ite_mul, mul_zero, zero_mul, sum_ite_eq, if_true, mul_right_comm _ (B _), ← sq,
      len_sq, nsq_eq, sum_mul]
    --> ⊢ ∑ x ∈ G, ∑ i, (ind γ x * v) i ^ 2 * B x = ∑ p, B (γ p) * v p ^ 2
    rw [sum_comm]
    --> ⊢ ∑ y, ∑ x ∈ G, (ind γ x * v) y ^ 2 * B x = ∑ p, B (γ p) * v p ^ 2
    simp [ind, hγ, mul_comm]

variable {D : Data} {t six : ℕ → ℕ → ℕ → ℕ → ℕ → ℕ → ℝ} {wr A X Y Z n : ℕ → ℕ → ℕ → ℝ} {γ sec : ℕ → ℕ}
  {G N k g h : ℕ}

/-- Reversing all spins multiplies a state of sector `s` by `(-1) ^ (s + s / 2)`. -/
theorem conserved (hw : Reduced wr) : Conserved (wten t wr 130) (D.tenOf t A) (·.1) fun α => D.secOf α.1 + D.spin α.1 where
  vertex _ _ _ e := (Not.imp_symm (hw.zero _ _ _) (left_ne_zero_of_mul e)).2
  edge _ _ _ e := by
    --> ⊢ (↑x✝².fst + (fun α => D.secOf ↑α.fst + D.spin α.fst) x✝¹ + (fun α => D.secOf ↑α.fst + D.spin α.fst) x✝) % 2 = 0
    have := (ite_ne_right_iff.1 (left_ne_zero_of_mul e)).1.2
    --> this : (D.secOf ↑x✝¹.fst / 2 + ↑x✝².fst + D.secOf ↑x✝.fst / 2) % 2 = (D.secOf ↑x✝¹.fst + D.secOf ↑x✝.fst) % 2
    dsimp only [Data.spin]; /-> ⊢ (↑x✝².fst + (D.secOf ↑x✝¹.fst + D.secOf ↑x✝¹.fst / 2) + (D.secOf ↑x✝.fst + D.secOf ↑x✝.fst / 2)) % 2 = 0 -/ omega

/-! ### The vertex -/

theorem mid_wten (ht : ThreeJ t six) (hw : Reduced wr) (f : ℕ → ℕ → ℝ) (g : ℕ → ℝ)
    (hB : ∀ b < N, ∑ c ∈ range N, ∑ a ∈ range N, f a c * wr c b a ^ 2 ≤ (2 * b + 1 : ℕ) * g b) :
    Mid (wten t wr N) (fun a c => f a.1 c.1) fun b => g b.1 := by
  refine .of_gram (fun b b' => .trans ?_ (gram_vertex ht hw.tri N N f b b')) fun b =>
    (div_le_iff₀' (by positivity)).2 (le_of_eq_of_le (sum_comm.trans ?_) (hB b.1 b.1.2))
  --> b b' : Leg N
  --> ⊢ ∑ a, ∑ c, f ↑a.fst ↑c.fst * (wten t wr N a b c * wten t wr N a b' c) = ∑ b_1, ∑ c, f ↑b_1.fst ↑c.fst * (wr ↑b.fst ↑b_1.fst ↑c.fst * t ↑b.fst ↑b_1.fst ↑c.fst ↑b.snd ↑b_1.snd ↑c.snd * (wr ↑b'.fst ↑b_1.fst ↑c.fst * t ↑b'.fst ↑b_1.fst ↑c.fst ↑b'.snd ↑b_1.snd ↑c.snd))
  · congr! 4 <;> exact (symm3_wten ht hw N).swap12 ..
  --> b : Leg N
  --> ⊢ ∑ y ∈ range N, ∑ x ∈ range N, f x y * wr (↑b.fst) x y ^ 2 = ∑ c ∈ range N, ∑ a ∈ range N, f a c * wr c (↑b.fst) a ^ 2
  · congr! 4; /-> a✝¹ : x✝¹ ∈ range N;  a✝ : x✝ ∈ range N  ⊢ wr (↑b.fst) x✝ x✝¹ = wr x✝¹ (↑b.fst) x✝ -/ rw [hw.symm.swap23, hw.symm.swap12]

/-! ### Groups of multiplets -/

/-- The squared norm of the part of `X` between two groups. `k = 0` stands for the degree 0, and `k = 1` for all others. -/
def groupSq (D : Data) (γ : ℕ → ℕ) (X : ℕ → ℕ → ℕ → ℝ) (k g h : ℕ) : ℝ :=
  ∑ p ∈ range D.nMult with γ p = g, ∑ q ∈ range D.nMult with γ q = h,
    ∑ m ∈ range (D.nl p q) with min (D.deg p q m) 1 = k, X p q m ^ 2

theorem min_mem (l : ℕ) : min l 1 ∈ range 2 := mem_range_succ_iff.2 (min_le_right ..)

def groupBlk (D : Data) (t : ℕ → ℕ → ℕ → ℕ → ℕ → ℕ → ℝ) (γ : ℕ → ℕ) (X : ℕ → ℕ → ℕ → ℝ) (k g h : ℕ) :=
  rowOf D t fun p q m => ind γ g p * ind γ h q * ind (min · 1) k (D.deg p q m) * X p q m

theorem blk_rowOf (k : ℕ × ℕ) : blk (γ ·.1) (Prod.map (min ·.1.val 1) (γ ·.1)) (rowOf D t X) g k
    = groupBlk D t γ X k.1 g k.2 := by
  ext α i
  --> α : D.V;  i : Leg 130 × D.V
  --> ⊢ blk (fun x => γ ↑x.fst) … (rowOf D t X) g k α i = groupBlk D t γ X k.1 g k.2 α i
  refine .trans ?_ (Data.tenOf_scale (fun l p q => ind γ g p * ind γ k.2 q * ind (min · 1) k.1 l) X i.1 α i.2)
  --> ⊢ … = ind γ g ↑α.fst * ind γ k.2 ↑i.2.fst * ind (fun x => min x 1) k.1 ↑i.1.fst * D.tenOf t X i.1 α i.2
  simp only [blk, ind, rowOf, of_apply, Prod.map, Prod.ext_iff, ite_and]
  --> ⊢ ((if γ ↑α.fst = g then 1 else 0) * D.tenOf t X i.1 α i.2 * if min (↑i.1.fst) 1 = k.1 then if γ ↑i.2.fst = k.2 then 1 else 0 else 0) = (((if γ ↑α.fst = g then 1 else 0) * if γ ↑i.2.fst = k.2 then 1 else 0) * if min (↑i.1.fst) 1 = k.1 then 1 else 0) * D.tenOf t X i.1 α i.2
  split_ifs <;> ring

section

variable (hD : D.Valid) (ht : ThreeJ t six) (hs : ∀ p : Fin D.nMult, sec (γ p) = D.secOf p)

include hD ht hs

theorem groupBlk_orth {g' : ℕ} (e : sec g ≠ sec g') : groupBlk D t γ X k g h * (groupBlk D t γ X k g' h)ᵀ = 0 := by
  ext α β
  --> α β : D.V  ⊢ (groupBlk D t γ X k g h * (groupBlk D t γ X k g' h)ᵀ) α β = 0 α β
  refine (rowOf_gram hD ht α β).trans (ite_eq_right_iff.2 fun s => ?_)
  --> s : D.secOf ↑α.fst = D.secOf ↑β.fst ∧ ↑α.snd = ↑β.snd
  --> ⊢ (∑ i ∈ slotsOf D (D.secOf ↑α.fst), ind γ g ↑α.fst * ind γ h i.fst * ind (fun x => min x 1) k (D.deg (↑α.fst) i.fst i.snd) * X (↑α.fst) i.fst i.snd * (ind γ g' ↑β.fst * ind γ h i.fst * ind (fun x => min x 1) k (D.deg (↑β.fst) i.fst i.snd) * X (↑β.fst) i.fst i.snd)) / dimOf (D.secOf ↑α.fst) = 0
  obtain e | e : γ α.1 ≠ g ∨ γ β.1 ≠ g' := not_and_or.1 fun h => e (by rw [← h.1, ← h.2, hs, hs, s.1])
  all_goals simp only [ind, if_neg e, zero_mul, mul_zero, sum_const_zero, zero_div]

/-- Each singular value is repeated `dimOf (sec g)` times. -/
theorem groupBlk_le {n : ℝ} (hn : √(groupSq D γ X k g h) ≤ n) :
    OpLe (groupBlk D t γ X k g h) (n / √(dimOf (sec g))) := by
  obtain ⟨n0, hn⟩ := Real.sqrt_le_iff.1 hn
  --> n0 : 0 ≤ n;  hn : groupSq D γ X k g h ≤ n ^ 2
  have d0 := (dimOf_pos (sec g)).le
  --> d0 : 0 ≤ dimOf (sec g)
  refine ⟨by positivity, (inter_rowOf ht _).op_le (resol_projV hD) (resol_projH hD ht) fun c => ?_⟩
  --> c : Cls
  --> ⊢ hsq (projV D c * rowOf D t fun p q m => ind γ g p * ind γ h q * ind (fun x => min x 1) k (D.deg p q m) * X p q m) ≤ (n / √(dimOf (sec g))) ^ 2
  grw [(resol_projV hD).hsq_eq, div_pow, Real.sq_sqrt d0, ← hn, groupSq, sum_div, sum_filter]
  --> ⊢ (projV D c * ((rowOf D t …) * (rowOf D t fun p q m => ind γ g p * ind γ h q * ind (fun x => min x 1) k (D.deg p q m) * X p q m)ᵀ)).trace ≤ ∑ a ∈ range D.nMult, if γ a = g then (∑ q ∈ range D.nMult with γ q = h, ∑ m ∈ range (D.nl a q) with min (D.deg a q m) 1 = k, X a q m ^ 2) / dimOf (sec g) else 0
  refine (trace_projV c fun α _ => ?_).trans_le
    (sum_le_sum_of_subset_of_nonneg (filter_subset ..) fun _ _ _ => by positivity)
  --> α : D.V;  x✝ : ↑c.fst = D.secOf ↑α.fst
  --> ⊢ … α α = if γ ↑α.fst = g then (∑ q ∈ range D.nMult with γ q = h, ∑ m ∈ range (D.nl (↑α.fst) q) with min (D.deg (↑α.fst) q m) 1 = k, X (↑α.fst) q m ^ 2) / dimOf (sec g) else 0
  rw [rowOf_gram hD ht, if_pos ⟨rfl, rfl⟩, slotsOf, sum_sigma, ind]
  --> ⊢ (∑ a ∈ range D.nMult, ∑ s ∈ range (numL (D.secOf ↑α.fst) (D.secOf a)), (if γ ↑α.fst = g then 1 else 0) * ind γ h ⟨a, s⟩.fst * ind (fun x => min x 1) k (D.deg ↑α.fst ⟨a, s⟩.fst ⟨a, s⟩.snd) * X ↑α.fst ⟨a, s⟩.fst ⟨a, s⟩.snd * ((if γ ↑α.fst = g then 1 else 0) * ind γ h ⟨a, s⟩.fst * ind (fun x => min x 1) k (D.deg ↑α.fst ⟨a, s⟩.fst ⟨a, s⟩.snd) * X ↑α.fst ⟨a, s⟩.fst ⟨a, s⟩.snd)) / dimOf (D.secOf ↑α.fst) = …
  split_ifs with e
  --> e : γ ↑α.fst = g
  --> ⊢ (∑ x ∈ range D.nMult, ∑ x_1 ∈ range (numL (D.secOf ↑α.fst) (D.secOf x)), 1 * ind γ h ⟨x, x_1⟩.fst * ind (fun x => min x 1) k (D.deg ↑α.fst ⟨x, x_1⟩.fst ⟨x, x_1⟩.snd) * X ↑α.fst ⟨x, x_1⟩.fst ⟨x, x_1⟩.snd * (1 * ind γ h ⟨x, x_1⟩.fst * ind (fun x => min x 1) k (D.deg ↑α.fst ⟨x, x_1⟩.fst ⟨x, x_1⟩.snd) * X ↑α.fst ⟨x, x_1⟩.fst ⟨x, x_1⟩.snd)) / dimOf (D.secOf ↑α.fst) = …
  · simp only [← e, hs, sum_filter, ite_sum_zero, ind]
    congr! 3; /-> a✝¹ : x✝¹ ∈ range D.nMult;  a✝ : x✝ ∈ range (D.nl (↑α.fst) x✝¹)  ⊢ ((1 * if γ x✝¹ = h then 1 else 0) * if min (D.deg (↑α.fst) x✝¹ x✝) 1 = k then 1 else 0) * X (↑α.fst) x✝¹ x✝ * (((1 * if γ x✝¹ = h then 1 else 0) * if min (D.deg (↑α.fst) x✝¹ x✝) 1 = k then 1 else 0) * X (↑α.fst) x✝¹ x✝) = if γ x✝¹ = h then if min (D.deg (↑α.fst) x✝¹ x✝) 1 = k then X (↑α.fst) x✝¹ x✝ ^ 2 else 0 else 0 -/ split_ifs <;> ring
  --> e : ¬γ ↑α.fst = g
  --> ⊢ (∑ x ∈ range D.nMult, ∑ x_1 ∈ range (numL (D.secOf ↑α.fst) (D.secOf x)), 0 * ind γ h ⟨x, x_1⟩.fst * ind (fun x => min x 1) k (D.deg ↑α.fst ⟨x, x_1⟩.fst ⟨x, x_1⟩.snd) * X ↑α.fst ⟨x, x_1⟩.fst ⟨x, x_1⟩.snd * (0 * ind γ h ⟨x, x_1⟩.fst * ind (fun x => min x 1) k (D.deg ↑α.fst ⟨x, x_1⟩.fst ⟨x, x_1⟩.snd) * X ↑α.fst ⟨x, x_1⟩.fst ⟨x, x_1⟩.snd)) / dimOf (D.secOf ↑α.fst) = 0
  · simp only [zero_mul, sum_const_zero, zero_div]

end

/-- So a bound for `F` only needs a `G × G` matrix to be positive semidefinite. -/
theorem col_of_groups {F : Leg 130 → Matrix D.V D.V ℝ} {T d B : ℕ → ℝ} (hD : D.Valid) (ht : ThreeJ t six)
    (hF : ∀ a α β, F a β α = D.tenOf t X a α β) (hγ : ∀ p : Fin D.nMult, γ p < G ∧ sec (γ p) = D.secOf p)
    (hn : ∀ k g h, √(groupSq D γ X k g h) ≤ n k g h) (h0 : ∀ k u, 0 ≤ T k * d u)
    (test : ∀ x : ℕ → ℝ, 0 ≤ ∑ g ∈ range G, ∑ h ∈ range G, x g * ((if g = h then B g else 0)
      - ∑ k ∈ range 2, ∑ u ∈ range G,
        (if sec g = sec h then T k * d u / dimOf (sec g) else 0) * (n k g u * n k h u)) * x h) :
    Col F (fun a => T (min a.1.val 1)) (fun β => d (γ β.1)) fun α => B (γ α.1) := by
  intro v
  --> v : D.V → ℝ
  --> ⊢ ∑ a, ∑ i, (fun a => T (min (↑a.fst) 1)) a * (fun β => d (γ ↑β.fst)) i * (F a *ᵥ v) i ^ 2 ≤ ∑ β, (fun α => B (γ ↑α.fst)) β * v β ^ 2
  have hs (p) := (hγ p).2
  --> hs : ∀ (p : Fin D.nMult), sec (γ ↑p) = D.secOf ↑p
  simp only [mulVec, dotProduct, hF]
  --> ⊢ ∑ x, ∑ x_1, T (min (↑x.fst) 1) * d (γ ↑x_1.fst) * (∑ x_2, D.tenOf t X x x_2 x_1 * v x_2) ^ 2 ≤ ∑ x, B (γ ↑x.fst) * v x ^ 2
  refine (Fintype.sum_prod_type' _).ge.trans <| block_quad (M := rowOf D t X) (γ := (γ ·.1))
    (κ := Prod.map (min ·.1.val 1) (γ ·.1)) (W := fun k => T k.1 * d k.2)
    (m := fun k g h => if sec g = sec h then n k.1 g k.2 * n k.1 h k.2 / dimOf (sec g) else 0)
    (fun α => mem_range.2 (hγ α.1).1) (fun i => mk_mem_product (min_mem _) (mem_range.2 (hγ _).1)) (fun _ => h0 ..)
    (fun k g h => ?_) (fun x => (test x).trans_eq ?_) v
  --> k : ℕ × ℕ;  g h : ℕ
  --> ⊢ OpLe (blk (fun x => γ ↑x.fst) (Prod.map (fun x => min (↑x.fst) 1) fun x => γ ↑x.fst) (rowOf D t X) g k * (blk (fun x => γ ↑x.fst) (Prod.map (fun x => min (↑x.fst) 1) fun x => γ ↑x.fst) (rowOf D t X) h k)ᵀ) (if sec g = sec h then n k.1 g k.2 * n k.1 h k.2 / dimOf (sec g) else 0)
  · rw [blk_rowOf, blk_rowOf]
    --> ⊢ OpLe (groupBlk D t γ X k.1 g k.2 * (groupBlk D t γ X k.1 h k.2)ᵀ) …
    split_ifs with e
    --> e : sec g = sec h
    --> ⊢ OpLe (groupBlk D t γ X k.1 g k.2 * (groupBlk D t γ X k.1 h k.2)ᵀ) (n k.1 g k.2 * n k.1 h k.2 / dimOf (sec g))
    · refine ((groupBlk_le hD ht hs (hn ..)).mul (groupBlk_le hD ht hs (hn ..)).transpose).mono ?_
      --> ⊢ n k.1 g k.2 / √(dimOf (sec g)) * (n k.1 h k.2 / √(dimOf (sec h))) ≤ n k.1 g k.2 * n k.1 h k.2 / dimOf (sec g)
      rw [div_mul_div_comm, e, Real.mul_self_sqrt (dimOf_pos _).le]
    --> e : ¬sec g = sec h  ⊢ OpLe (groupBlk D t γ X k.1 g k.2 * (groupBlk D t γ X k.1 h k.2)ᵀ) 0
    · rw [groupBlk_orth hD ht hs e]
      --> ⊢ OpLe 0 0
      exact .zero
  --> x : ℕ → ℝ
  --> ⊢ ∑ g ∈ range G, ∑ h ∈ range G, x g * ((if g = h then B g else 0) - ∑ k ∈ range 2, ∑ u ∈ range G, (if sec g = sec h then T k * d u / dimOf (sec g) else 0) * (n k g u * n k h u)) * x h = ∑ g ∈ range G, ∑ h ∈ range G, x g * ((if g = h then B g else 0) - ∑ k ∈ range 2 ×ˢ range G, T k.1 * d k.2 * if sec g = sec h then n k.1 g k.2 * n k.1 h k.2 / dimOf (sec g) else 0) * x h
  · simp only [sum_product, ite_mul, mul_ite, zero_mul, mul_zero, div_mul_eq_mul_div, mul_div_assoc']

theorem hs_groups (hD : D.Valid) (ht : ThreeJ t six) (hγ : ∀ p ∈ range D.nMult, γ p ∈ range G) :
    ∑ α, ∑ β, ∑ a : Leg 130, D.tenOf t X a α β ^ 2
      = ∑ k ∈ range 2, ∑ g ∈ range G, ∑ h ∈ range G, groupSq D γ X k g h := by
  simp only [sq, sum_tenOf hD ht, groupSq]
  --> ⊢ ∑ p ∈ range D.nMult, ∑ q ∈ range D.nMult, ∑ m ∈ range (D.nl p q), X p q m * X p q m = ∑ x ∈ range 2, ∑ x_1 ∈ range G, ∑ h ∈ range G, ∑ x_2 ∈ range D.nMult with γ x_2 = x_1, ∑ x_3 ∈ range D.nMult with γ x_3 = h, ∑ x ∈ range (D.nl x_2 x_3) with min (D.deg x_2 x_3 x) 1 = x, X x_2 x_3 x * X x_2 x_3 x
  conv_rhs => enter [2, k, 2, g]; rw [sum_comm]
  --> ⊢ … = ∑ k ∈ range 2, ∑ g ∈ range G, ∑ y ∈ range D.nMult with γ y = g, ∑ x ∈ range G, ∑ x ∈ range D.nMult with γ x = x, ∑ x_1 ∈ range (D.nl y x) with min (D.deg y x x_1) 1 = k, X y x x_1 * X y x x_1
  simp only [sum_fiberwise_of_maps_to hγ]
  --> ⊢ … = ∑ x ∈ range 2, ∑ x_1 ∈ range D.nMult, ∑ x_2 ∈ range D.nMult, ∑ x ∈ range (D.nl x_1 x_2) with min (D.deg x_1 x_2 x) 1 = x, X x_1 x_2 x * X x_1 x_2 x
  exact .trans (sum_congr rfl fun p _ => sum_congr rfl fun q _ =>
    (sum_fiberwise_of_maps_to (fun m _ => min_mem (D.deg p q m)) _).symm) sum_comm_cycle

theorem groupSq_swap (hA : D.Symm A) (c : ℕ → ℝ) :
    groupSq D γ (fun p q m => c q * A p q m) k g h = groupSq D γ (fun p q m => c p * A p q m) k h g := by
  refine sum_comm.trans (sum_congr rfl fun p _ => sum_congr rfl fun q _ =>
    sum_congr (by simp only [Data.deg, Data.nl, lowL_comm, numL_comm]) fun m _ => ?_)
  --> p : ℕ;  x✝² : p ∈ {p ∈ range D.nMult | γ p = h};  q : ℕ;  x✝¹ : q ∈ {q ∈ range D.nMult | γ q = g}
  --> m : ℕ;  x✝ : m ∈ {m ∈ range (D.nl p q) | min (D.deg p q m) 1 = k}
  --> ⊢ (fun p q m => c q * A p q m) q p m ^ 2 = (fun p q m => c p * A p q m) p q m ^ 2
  simp only [mul_pow, sq (A ..), hA.mul p q]

/-- Cauchy–Schwarz, if `X` is the geometric mean of `Y` and `Z`. -/
theorem groupSq_mean (e : ∀ p q m, (X p q m ^ 2) ^ 2 = Y p q m ^ 2 * Z p q m ^ 2) :
    groupSq D γ X k g h ≤ √(groupSq D γ Y k g h) * √(groupSq D γ Z k g h) := by
  rw [← Real.sqrt_mul (by unfold groupSq; /-> ⊢ 0 ≤ ∑ p ∈ range D.nMult with γ p = g, ∑ q ∈ range D.nMult with γ q = h, ∑ m ∈ range (D.nl p q) with min (D.deg p q m) 1 = k, Y p q m ^ 2 -/ positivity)]
  --> ⊢ groupSq D γ X k g h ≤ √(groupSq D γ Y k g h * groupSq D γ Z k g h)
  apply Real.le_sqrt_of_sq_le
  --> ⊢ groupSq D γ X k g h ^ 2 ≤ groupSq D γ Y k g h * groupSq D γ Z k g h
  iterate 3 refine sum_sq_le_sum_mul_sum_of_sq_le_mul _ (fun _ _ => by positivity)
              (fun _ _ => by positivity) fun _ _ => ?_
  --> x✝⁴ : x✝⁵ ∈ {p ∈ range D.nMult | γ p = g};  x✝² : x✝³ ∈ {q ∈ range D.nMult | γ q = h}
  --> x✝ : x✝¹ ∈ {m ∈ range (D.nl x✝⁵ x✝³) | min (D.deg x✝⁵ x✝³ m) 1 = k}
  --> ⊢ (X x✝⁵ x✝³ x✝¹ ^ 2) ^ 2 ≤ Y x✝⁵ x✝³ x✝¹ ^ 2 * Z x✝⁵ x✝³ x✝¹ ^ 2
  exact (e ..).le

end

end Kagome.Crude

end

section -- Crude.Channels


/-! The gaps of the three channels of the zigzag row. Write `c = σ r²` and `A = r B r` with signs `σ`. The channels of
`(σ, B)` are similar to those of `(c, A)`, and contract the complement of the vacuum. -/

namespace Kagome.Crude

noncomputable section

open Matrix Finset Kronecker

variable {H V P K : Type} [Fintype H] [DecidableEq H] [Fintype V] [DecidableEq V] [Fintype P]
  [DecidableEq P] [Fintype K] [DecidableEq K] {w : H → H → H → ℝ} {h : H} {o : V} {c σ r : V → ℝ}
  {A B : H → Matrix V V ℝ} {S : V → Prop} [DecidablePred S]

/-- The class `0` is the vacuum, or the constant harmonic. -/
def cls (o α : V) : Fin 2 := if α = o then 0 else 1

theorem cls_eq_zero (o α : V) : cls o α = 0 ↔ α = o := by simp [cls]

theorem map_eq {f : H → K} {g : V → P} {k : K} {l : P} (hf : ∀ a, f a = k ↔ a = h) (hg : ∀ α, g α = l ↔ α = o)
    (p : H × V) : p.map f g = (k, l) ↔ p = (h, o) :=
  Prod.ext_iff.trans (((hf _).and (hg _)).trans (Prod.ext_iff (y := (h, o))).symm)

theorem cls_pair (h : H) (o : V) (p : H × V) : p.map (cls h) (cls o) = (0, 0) ↔ p = (h, o) :=
  map_eq (cls_eq_zero h) (cls_eq_zero o) p

/-- Bounds in thousandths, by the classes of the harmonic, the row and the column. -/
abbrev Table := Fin 2 → Fin 2 → Fin 2 → ℕ

/-- The blocks of `W`. -/
def vertexTable : Table := ![![![999, 1], ![1, 318]], ![![1, 318], ![561, 333]]]

/-- The blocks of `B`. -/
def edgeTable : Table := ![![![999, 5], ![5, 190]], ![![1, 183], ![325, 130]]]

/-- What is checked about the blocks of `W` and `B`. -/
structure BlockCert (w : H → H → H → ℝ) (h : H) (o : V) (σ : V → ℝ) (B : H → Matrix V V ℝ) : Prop where
  card : Fintype.card H ≤ 20000 ∧ Fintype.card V ≤ 10 ^ 10
  w_symm : Symm3 w
  symm : ∀ a α β, B a α β = B a β α
  sign : ∀ α, |σ α| = 1
  vertex : Fam (cls h) (cls h) (fun a => of (w a)) vertexTable
  edge : Fam (cls h) (cls o) B edgeTable

/-- A channel is tame if it has a majorant that passes the Schur test with the vector `v`, and is at most `3 / 2` in the
column of the vacuum. The norm on the hyperplane is 0.259, and `0.259 / (1 - 0.259) < 0.35`. The bound 32 isn't used. -/
theorem Maj.tame {T : Matrix P P ℝ} {κ : P → K} {n : ℕ} {m m' : Matrix K K ℕ} (hT : Maj κ T n (m * m')) (o : P)
    (k : K) (v : K → ℕ) (ho : ∀ p, κ p = k ↔ p = o) (hP : Fintype.card P ≤ 10 ^ 50)
    (hv : Schur n ((m *ᵥ m' *ᵥ v) ᵥ* m ᵥ* m') v (fun j => if j = k then 32000 else 259) ∧
      (∑ i, (m * m') i k ^ 2) * 4 ≤ 9 * (1000 ^ n) ^ 2) : Tame T 0.35 := by
  rw [mulVec_mulVec, vecMul_vecMul] at hv
  --> hv : (Schur n (((m * m') *ᵥ v) ᵥ* (m * m')) v …) ∧ …
  refine tame_of_gap (o := o) (s := (259 : ℕ) / 1000) (fun x hx => (hT.quad hv.1 x).trans_eq ?_)
    ((hT.col o).trans (le_trans (b := 9 / 4) ?_ (by norm_num))) hP (by norm_num)
  --> x : P → ℝ;  hx : x o = 0
  --> ⊢ ∑ q, (↑(if κ q = k then 32000 else 259) / 1000) ^ 2 * x q ^ 2 = (↑259 / 1000) ^ 2 * nsq x
  · rw [nsq_eq, mul_sum]
    --> ⊢ ∑ q, (↑(if κ q = k then 32000 else 259) / 1000) ^ 2 * x q ^ 2 = ∑ i, (↑259 / 1000) ^ 2 * x i ^ 2
    refine sum_congr rfl fun p _ => ?_
    --> p : P;  x✝ : p ∈ univ
    --> ⊢ (↑(if κ p = k then 32000 else 259) / 1000) ^ 2 * x p ^ 2 = (↑259 / 1000) ^ 2 * x p ^ 2
    split_ifs with e
    --> e : κ p = k  ⊢ (↑32000 / 1000) ^ 2 * x p ^ 2 = (↑259 / 1000) ^ 2 * x p ^ 2
    exacts [by rw [(ho p).1 e, hx]; ring, rfl]
  --> ⊢ ↑(∑ i, (m * m') i (κ o) ^ 2) / (1000 ^ n) ^ 2 ≤ 9 / 4
  · rw [(ho o).2 rfl, div_le_div_iff₀ (by positivity) four_pos]
    --> ⊢ ↑(∑ i, (m * m') i k ^ 2) * 4 ≤ 9 * (1000 ^ n) ^ 2
    exact mod_cast hv.2

namespace BlockCert

variable (C : BlockCert w h o σ B)
include C

theorem maj_sign : Maj (cls o) (diagonal σ⁻¹) 0 1 := Maj.diag 1 fun _ => by simp [C.sign]

theorem maj_corner : Maj (Prod.map (cls h) (cls o)) (corner w B) 2 (kronMaj vertexTable edgeTable) :=
  C.vertex.maj C.edge C.w_symm.swap23 C.symm

/-- `𝒯₀ = (∑ B ⊗ B)(σ ⊗ σ)`. -/
theorem tame0 : Tame (kron (site σ B) (site σ B)) 0.35 := by
  convert ((C.edge.maj C.edge C.symm C.symm).mul
    (C.maj_sign.kronecker C.maj_sign)).tame (o, o) (0, 0) (fun i => if i = 0 then 1 else 300)
    (cls_pair o o) (by grw [Fintype.card_prod, C.card.2]; norm_num) (by decide +kernel)
  --> ⊢ kron (site σ B) (site σ B) = kron B B * kroneckerMap (fun x1 x2 => x1 * x2) (diagonal σ⁻¹) (diagonal σ⁻¹)
  ext p q
  --> p q : V × V  ⊢ kron (site σ B) (site σ B) p q = (kron B B * …) p q
  simp only [diagonal_kronecker_diagonal, mul_diagonal, kron, site, of_apply, sum_mul, Pi.inv_apply]
  --> ⊢ ∑ a, B a p.1 q.1 / σ q.1 * (B a p.2 q.2 / σ q.2) = ∑ i, B i p.1 q.1 * B i p.2 q.2 * ((σ q.1)⁻¹ * (σ q.2)⁻¹)
  congr! 1; /-> a✝ : x✝ ∈ univ  ⊢ B x✝ p.1 q.1 / σ q.1 * (B x✝ p.2 q.2 / σ q.2) = B x✝ p.1 q.1 * B x✝ p.2 q.2 * ((σ q.1)⁻¹ * (σ q.2)⁻¹) -/ ring

/-- `𝒯₁ = (1 ⊗ M)(∑ Bσ ⊗ W ⊗ σ)`, where `M = ∑ W ⊗ B`. -/
theorem tame1 : Tame (kron (site σ B) (site' w σ B)) 0.35 := by
  have := (((C.edge.maj C.vertex C.symm C.w_symm.swap23).mul
    (C.maj_sign.kronecker Maj.one)).kronecker C.maj_sign).submatrix
    (κ' := Prod.map (cls o) (Prod.map (cls h) (cls o))) (Equiv.prodAssoc ..).symm (Equiv.prodAssoc ..).symm
    fun _ => rfl
  rw [one_kronecker_one, mul_one] at this
  convert ((Maj.one.kronecker C.maj_corner).mul this).tame (o, h, o) (0, 0, 0)
    (fun i => ![![![1, 600], ![450, 200]], ![![600, 90], ![450, 150]]] i.1 i.2.1 i.2.2)
    (map_eq (cls_eq_zero o) (cls_pair h o))
    (by simp only [Fintype.card_prod]; grw [C.card.1, C.card.2]; norm_num) (by decide +kernel)
  --> ⊢ kron (site σ B) (site' w σ B) = kroneckerMap (fun x1 x2 => x1 * x2) 1 (corner w B) * (kroneckerMap (fun x1 x2 => x1 * x2) ((kron B fun a => of (w a)) * kroneckerMap (fun x1 x2 => x1 * x2) (diagonal σ⁻¹) 1) (diagonal σ⁻¹)).submatrix ⇑(Equiv.prodAssoc V H V).symm ⇑(Equiv.prodAssoc V H V).symm
  ext p q
  --> p q : V × H × V  ⊢ kron (site σ B) (site' w σ B) p q = (… * …) p q
  rw [mul_apply, Fintype.sum_prod_type, Fintype.sum_eq_single p.1 fun α e => Fintype.sum_eq_zero _ fun _ => by
    --> α : V;  e : α ≠ p.1;  x✝ : H × V
    --> ⊢ kroneckerMap (fun x1 x2 => x1 * x2) 1 (corner w B) p (α, x✝) * … ⇑(Equiv.prodAssoc V H V).symm ⇑(Equiv.prodAssoc V H V).symm (α, x✝) q = 0
    rw [kroneckerMap_apply, one_apply_ne' e, zero_mul, zero_mul]]
  --> ⊢ kron (site σ B) (site' w σ B) p q = ∑ a, kroneckerMap (fun x1 x2 => x1 * x2) 1 (corner w B) p (p.1, a) * … ⇑(Equiv.prodAssoc V H V).symm ⇑(Equiv.prodAssoc V H V).symm (p.1, a) q
  simp only [kron, site, site', rung, of_apply, mul_apply, kroneckerMap_apply, submatrix_apply,
    Equiv.prodAssoc_symm_apply, ← diagonal_one, diagonal_kronecker_diagonal, ↓mul_diagonal, diagonal_apply, if_true,
    mul_ite, mul_zero, Fintype.sum_prod_type, Fintype.sum_ite_eq', Pi.inv_apply]
  --> ⊢ ∑ a, B a p.1 q.1 / σ q.1 * ∑ x, corner w B p.2 (x, q.2.2) * (w a x q.2.1 / σ q.2.2) = ∑ x, 1 * corner w B p.2 (x, q.2.2) * ((∑ x_1, B x_1 p.1 q.1 * w x_1 x q.2.1) * ((σ q.1)⁻¹ * 1) * (σ q.2.2)⁻¹)
  simp only [mul_sum, sum_mul]
  --> ⊢ ∑ x, ∑ i, B x p.1 q.1 / σ q.1 * (corner w B p.2 (i, q.2.2) * (w x i q.2.1 / σ q.2.2)) = ∑ x, ∑ i, 1 * corner w B p.2 (x, q.2.2) * (B i p.1 q.1 * w i x q.2.1 * ((σ q.1)⁻¹ * 1) * (σ q.2.2)⁻¹)
  rw [sum_comm]
  --> ⊢ ∑ y, ∑ x, B x p.1 q.1 / σ q.1 * (corner w B p.2 (y, q.2.2) * (w x y q.2.1 / σ q.2.2)) = …
  congr! 2; /-> a✝¹ : x✝¹ ∈ univ;  a✝ : x✝ ∈ univ  ⊢ B x✝ p.1 q.1 / σ q.1 * (corner w B p.2 (x✝¹, q.2.2) * (w x✝ x✝¹ q.2.1 / σ q.2.2)) = 1 * corner w B p.2 (x✝¹, q.2.2) * (B x✝ p.1 q.1 * w x✝ x✝¹ q.2.1 * ((σ q.1)⁻¹ * 1) * (σ q.2.2)⁻¹) -/ ring

/-- `𝒯₂ = (M ⊗ M)(∑ W ⊗ σ ⊗ W ⊗ σ)`. -/
theorem tame2 : Tame (kron (site' w σ B) (site' w σ B)) 0.35 := by
  have := ((C.vertex.maj C.vertex C.w_symm.swap23 C.w_symm.swap23).kronecker (C.maj_sign.kronecker C.maj_sign)).submatrix
    (κ' := Prod.map (Prod.map (cls h) (cls o)) (Prod.map (cls h) (cls o))) (Equiv.prodProdProdComm ..)
    (Equiv.prodProdProdComm ..) fun _ => rfl
  convert ((C.maj_corner.kronecker C.maj_corner).mul this).tame ((h, o), h, o) ((0, 0), 0, 0)
    (fun i => !![1, 88, 52, 32; 88, 9, 15, 9; 52, 15, 99, 30; 32, 9, 30, 9]
      (finProdFinEquiv i.1) (finProdFinEquiv i.2)) (map_eq (cls_pair h o) (cls_pair h o))
    (by simp only [Fintype.card_prod]; grw [C.card.1, C.card.2]; norm_num) (by decide +kernel)
  --> ⊢ kron (site' w σ B) (site' w σ B) = kroneckerMap (fun x1 x2 => x1 * x2) (corner w B) (corner w B) * (kroneckerMap (fun x1 x2 => x1 * x2) (kron (fun a => of (w a)) fun a => of (w a)) (kroneckerMap (fun x1 x2 => x1 * x2) (diagonal σ⁻¹) (diagonal σ⁻¹))).submatrix ⇑(Equiv.prodProdProdComm H V H V) ⇑(Equiv.prodProdProdComm H V H V)
  simp only [kron_eq_sum, site', mul_kronecker_mul, ← Matrix.mul_sum]
  --> ⊢ … * ∑ a, kroneckerMap (fun x1 x2 => x1 * x2) (rung w σ a) (rung w σ a) = kroneckerMap (fun x1 x2 => x1 * x2) (corner w B) (corner w B) * (kroneckerMap (fun x1 x2 => x1 * x2) (∑ a, kroneckerMap (fun x1 x2 => x1 * x2) (of (w a)) (of (w a))) …).submatrix ⇑(Equiv.prodProdProdComm H V H V) ⇑(Equiv.prodProdProdComm H V H V)
  congr 1; ext p q
  --> p q : (H × V) × H × V
  --> ⊢ (∑ a, …) p q = … (⇑(Equiv.prodProdProdComm H V H V)) (⇑(Equiv.prodProdProdComm H V H V)) p q
  simp only [Matrix.sum_apply, submatrix_apply, kroneckerMap_apply, Equiv.prodProdProdComm_apply,
    sum_mul, rung, of_apply, diagonal_apply, Pi.inv_apply]
  --> ⊢ (∑ c, (if p.1.2 = q.1.2 then w c p.1.1 q.1.1 / σ p.1.2 else 0) * if p.2.2 = q.2.2 then w c p.2.1 q.2.1 / σ p.2.2 else 0) = ∑ i, w i p.1.1 q.1.1 * w i p.2.1 q.2.1 * ((if p.1.2 = q.1.2 then (σ p.1.2)⁻¹ else 0) * if p.2.2 = q.2.2 then (σ p.2.2)⁻¹ else 0)
  congr! 1; /-> a✝ : x✝ ∈ univ  ⊢ ((if p.1.2 = q.1.2 then w x✝ p.1.1 q.1.1 / σ p.1.2 else 0) * if p.2.2 = q.2.2 then w x✝ p.2.1 q.2.1 / σ p.2.2 else 0) = w x✝ p.1.1 q.1.1 * w x✝ p.2.1 q.2.1 * … -/ split_ifs <;> ring

/-- All the crude bounds. -/
theorem norms (W : VertexCert w h) {s p} (E : EdgeCert (site c A) h o S p) (hp : Conserved w A s p) (po : p o % 2 = 0)
    (hg : GateGap w) (G : Rows (site c A) h o S 0.027 0.0605 0.035)
    (M : Rows B h o S 0.028 0.038 0.012) (hr : ∀ α, 0 < r α) (hc : ∀ α, c α = σ α * r α ^ 2)
    (hA : ∀ a α β, A a α β = r α * B a α β * r β) : Norms w o c σ r A B := by
  obtain ⟨_, hg⟩ := hg.gapped
  --> w✝ : H → ℝ
  --> hg : Gapped (gate w) (kroneckerMap (fun x1 x2 => x1 * x2) (diagonal w✝) (diagonal w✝)) 1.03152 0.43421 0.18278
  have symm (a α β) : A a α β = A a β α := by rw [hA, hA, C.symm]; /-> ⊢ r α * B a β α * r β = r β * B a β α * r α -/ ring
  refine ⟨C.card, hr, C.sign, hc, hA, C.tame0, C.tame1, C.tame2,
    OpLe.mono ⟨by norm_num, fun x => nsq_le_mul (hg.top x)⟩ (by norm_num), fun x => le_trans ?_ ((W.col x).trans ?_),
    ?_, G.split W, M.split W, E.hs, fun v => ?_, fun v => le_of_eq_of_le ?_ ((E.row v).trans ?_), E.gap W,
    s, p, hp, E.even W po⟩
  --> x : H → ℝ  ⊢ ∑ a, nsq (of (w a) *ᵥ x) ≤ ∑ a, ∑ c, both h 1 1 1 a c * (∑ b, w a b c * x b) ^ 2
  · simp only [nsq_eq, both, two, ite_self, one_mul, mulVec, dotProduct, of_apply]
    --> ⊢ ∑ a, ∑ i, (∑ i_1, w a i i_1 * x i_1) ^ 2 ≤ ∑ x_1, ∑ x_2, (∑ b, w x_1 b x_2 * x b) ^ 2
    exact le_of_eq (by congr! 5; /-> a✝² : x✝² ∈ univ;  a✝¹ : x✝¹ ∈ univ;  a✝ : x✝ ∈ univ  ⊢ w x✝² x✝¹ x✝ = w x✝² x✝ x✝¹ -/ exact C.w_symm.swap23 ..)
  --> x : H → ℝ  ⊢ ∑ b, two h 1.311 0.32 b * x b ^ 2 ≤ 1.15 ^ 2 * nsq x
  · rw [nsq_eq, mul_sum]
    --> ⊢ ∑ b, two h 1.311 0.32 b * x b ^ 2 ≤ ∑ i, 1.15 ^ 2 * x i ^ 2
    gcongr; unfold two; /-> b : H;  a✝ : b ∈ univ  ⊢ (if b = h then 1.311 else 0.32) ≤ 1.15 ^ 2 -/ split_ifs <;> norm_num
  --> ⊢ Split o (of fun α p => A p.1 α p.2 / c α) 0.24
  · rw [Split, ← transpose_transpose (of _)]
    --> ⊢ OpLe (of fun i p => of (fun α p => A p.1 α p.2 / c α) i p * if p.2 = o then 0 else 1)ᵀᵀ 0.24
    refine .transpose ⟨by norm_num, fun v => ?_⟩
    --> v : V → ℝ  ⊢ nsq (… *ᵥ v) ≤ 0.24 ^ 2 * nsq v
    refine le_of_eq_of_le ?_ ((E.off v).trans_eq ?_) <;>
      simp only [nsq_eq, Fintype.sum_prod_type, two, three, ite_self, ← mul_sum]
    --> ⊢ ∑ x, ∑ y, … (x, y) ^ 2 = ∑ x, ∑ x_1, (1 * if x_1 = o then 0 else 1) * (site c A x *ᵥ v) x_1 ^ 2
    · congr! 2 with a _ β
      --> a : H;  a✝¹ : a ∈ univ;  β : V;  a✝ : β ∈ univ
      --> ⊢ … (a, β) ^ 2 = (1 * if β = o then 0 else 1) * (site c A a *ᵥ v) β ^ 2
      simp only [mulVec, dotProduct, transpose_apply, of_apply, site, symm a β]
      --> ⊢ (∑ i, (A a i β / c i * if β = o then 0 else 1) * v i) ^ 2 = (1 * if β = o then 0 else 1) * (∑ x, A a x β / c x * v x) ^ 2
      split_ifs <;> simp
    --> ⊢ 576e-4 * ∑ i, v i ^ 2 = 0.24 ^ 2 * ∑ i, v i ^ 2
    · ring
  --> v : V → ℝ  ⊢ ∑ a, nsq ((site c A a)ᵀ *ᵥ v) ≤ ∑ β, (if β = o then 1.32 else 71e-3) * v β ^ 2
  · simpa only [nsq_eq, two, three, ite_self, one_mul] using E.col v
  --> v : V → ℝ
  --> ⊢ ∑ a, nsq (site c A a *ᵥ v) = ∑ a, ∑ i, two h 1 1 a * three o S 1 1 1 i * (site c A a *ᵥ v) i ^ 2
  · simp only [nsq_eq, two, three, ite_self, one_mul]
  --> v : V → ℝ  ⊢ ∑ β, three o (fun x => p x % 2 = 0) 1.04 15e-3 0.125 β * v β ^ 2 ≤ 1.04 * nsq v
  · rw [nsq_eq, mul_sum]
    --> ⊢ ∑ β, three o (fun x => p x % 2 = 0) 1.04 15e-3 0.125 β * v β ^ 2 ≤ ∑ i, 1.04 * v i ^ 2
    gcongr; unfold three; /-> β : V;  a✝ : β ∈ univ  ⊢ (if β = o then 1.04 else if (fun x => p x % 2 = 0) β then 15e-3 else 0.125) ≤ 1.04 -/ split_ifs <;> norm_num

end BlockCert

end

end Kagome.Crude

end

section -- Joined.Value.Kernel.Crude





/-! The crude bounds, from Numerics/Crude.py. -/

namespace Kagome.Kernel

noncomputable section

open Matrix Finset Numerics Crude Wigner

plain_eq crudePair crudeNat

local notation "W" => wten t3j wred 130
local notation "A" => layout.tenOf t3j valA
local notation "a₀" => Leg.zero 130
local notation "α₀" => layout_valid.o

variable {F : Leg 130 → Matrix layout.V layout.V ℝ} {o : layout.V} {e : ℕ}

/-- The singlets and the first triplet, whose bins are of kind 0 or 1. -/
abbrev Strong (α : layout.V) : Prop := binAt (binOf α.1) ≤ secAt 2

/-- The tests with the exponent `e` are about `F`. -/
def Tested (o : layout.V) (e : ℕ) (F : Leg 130 → Matrix layout.V layout.V ℝ) : Prop :=
  ∀ ⦃t0 t1 d0 d1 d2 b0 : ℝ⦄ ⦃b1 b2 : ℕ → ℝ⦄, psd nBin (fun g => crudeTest e t0 t1 d0 d1 d2 b0 (b1 g) (b2 g) g) →
    0 ≤ t0 ∧ 0 ≤ t1 ∧ 0 ≤ d0 ∧ 0 ≤ d1 ∧ 0 ≤ d2 →
    Col F (two a₀ t0 t1) (three o Strong d0 d1 d2) fun α => three o Strong b0 (b1 (binOf α.1)) (b2 (binOf α.1)) α

theorem two_cls {V : Type} [DecidableEq V] (o : V) (f : Fin 2 → ℝ) : two o (f 0) (f 1) = fun α => f (cls o α) :=
  funext fun _ => (apply_ite ..).symm

theorem two_ind {V : Type} [DecidableEq V] (o : V) (k : Fin 2) : two o (1 - k.val : ℕ) k.val = ind (cls o) k := by
  refine .trans ?_ (two_cls o fun i => if i = k then 1 else 0)
  --> ⊢ two o ↑(1 - ↑k) ↑↑k = two o (if 0 = k then 1 else 0) (if 1 = k then 1 else 0)
  fin_cases k <;> simp

theorem two_leg (x y : ℝ) : two a₀ x y = fun a => pickTwo x y (min a.1.val 1) :=
  funext fun a => if_congr ((Leg.eq_zero a).trans (by omega)) rfl rfl

theorem mid_of_vertexRow (f : ℕ → ℕ → ℝ) {x y : ℝ}
    (hf : ∀ b < 130, ∑ k ∈ range 2, ∑ i ∈ range 2, f k i * vertexRow k i b ≤ pickTwo x y b) :
    Mid W (fun a c => f (cls a₀ a) (cls a₀ c)) (two a₀ x y) := by
  have e (a : Leg 130) : (cls a₀ a).val = min a.1.val 1 := by
    simp only [cls, Leg.eq_zero]; /-> ⊢ ↑(if ↑a.fst = 0 then 0 else 1) = min (↑a.fst) 1 -/ split_ifs <;> omega
  unfold two
  --> ⊢ Mid W (fun a c => f ↑(cls a₀ a) ↑(cls a₀ c)) fun a => if a = a₀ then x else y
  simp only [e, Leg.eq_zero]
  --> ⊢ Mid W (fun a c => f (min (↑a.fst) 1) (min (↑c.fst) 1)) fun a => if ↑a.fst = 0 then x else y
  refine mid_wten threeJ_sixJ reduced_wred (fun a c => f (min a 1) (min c 1)) (pickTwo x y) fun b hb =>
    (div_le_iff₀' (by positivity)).1 (le_of_eq_of_le ?_ (hf b hb))
  --> b : ℕ;  hb : b < 130
  --> ⊢ (∑ c ∈ range 130, ∑ a ∈ range 130, f (min a 1) (min c 1) * wred c b a ^ 2) / ↑(2 * b + 1) = ∑ k ∈ range 2, ∑ i ∈ range 2, f k i * vertexRow k i b
  simp only [vertexRow, ← mul_div_assoc, ← sum_div, mul_sum, sum_comm (s := range 2) (t := range 130)]
  --> ⊢ … = (∑ x ∈ range 130, ∑ y ∈ range 130, ∑ x_1 ∈ range 2, ∑ x_2 ∈ range 2, f x_1 x_2 * if min y 1 = x_1 ∧ min x 1 = x_2 then wred x b y ^ 2 else 0) / ↑(2 * b + 1)
  refine congrArg (· / _) (sum_congr rfl fun c _ => sum_congr rfl fun a _ => ?_)
  --> c : ℕ;  x✝¹ : c ∈ range 130;  a : ℕ;  x✝ : a ∈ range 130
  --> ⊢ … = ∑ x ∈ range 2, ∑ x_1 ∈ range 2, f x x_1 * if min a 1 = x ∧ min c 1 = x_1 then wred c b a ^ 2 else 0
  simp only [ite_and, mul_ite, mul_zero, sum_ite_irrel, sum_const_zero, sum_ite_eq, min_mem, if_true]

theorem sum_le_of_support {I J : Finset ℕ} {f : ℕ → ℝ} (h : ∀ i, 0 ≤ f i ∧ (i ∉ J → f i = 0)) : ∑ i ∈ I, f i ≤ ∑ i ∈ J, f i :=
  (sum_le_sum_of_subset_of_nonneg subset_union_left fun i _ _ => (h i).1).trans (sum_subset subset_union_right fun i _ => (h i).2).ge

theorem le_crudePair (x y k l n : ℕ) : SqUp e (crudePair (blockOf (x / 4) (y / 4)) (wordAt x y) k l e)
    (∑ m ∈ range n with min (l + 2 * m) 1 = k, symA x y m ^ 2) := by
  rw [crudePair.plain, sum_filter]
  --> ⊢ SqUp e (∑ m ∈ range (blockDegs (blockOf (x / 4) (y / 4))), if min (l + 2 * m) 1 = k then upSq (entryUp (blockOf (x / 4) (y / 4)) (wordAt x y) m 33728 e) else 0) (∑ a ∈ range n, if min (l + 2 * a) 1 = k then symA x y a ^ 2 else 0)
  refine .mono (.sum fun m _ => ?_) (sum_le_of_support fun m => ?_)
  --> m : ℕ;  x✝ : m ∈ range (blockDegs (blockOf (x / 4) (y / 4)))
  --> ⊢ SqUp e (if min (l + 2 * m) 1 = k then … else 0) (if min (l + 2 * m) 1 = k then symA x y m ^ 2 else 0)
  · split_ifs
    --> h✝ : min (l + 2 * m) 1 = k
    --> ⊢ SqUp e (upSq (entryUp (blockOf (x / 4) (y / 4)) (wordAt x y) m 33728 e)) (symA x y m ^ 2)
    exacts [one_mul (symA x y m) ▸ (up_entryUp upVal_one x y m).sq, .zero rfl]
  --> m : ℕ
  --> ⊢ (0 ≤ if min (l + 2 * m) 1 = k then symA x y m ^ 2 else 0) ∧ (m ∉ … → (if min (l + 2 * m) 1 = k then symA x y m ^ 2 else 0) = 0)
  · exact ⟨by positivity, fun h => by simp [symA, mem_range.not.1 h]⟩

theorem le_crudeRun (k p b lo hi : ℕ) : ∑ q ∈ Ico lo hi, ∑ m ∈ range (numL (secOf p) b) with min (lowL (secOf p) b + 2 * m) 1 = k,
    valA p q m ^ 2 ≤ crudeRun k p b lo (hi - lo) := by
  rw [sum_Ico_eq_sum_range]
  --> ⊢ ∑ k_1 ∈ range (hi - lo), ∑ m ∈ range (numL (secOf p) b) with …, valA p (lo + k_1) m ^ 2 ≤ crudeRun k p b lo (hi - lo)
  refine iteInduction (?_ : SqUp _ _ _) fun _ => by grw [filter_subset]; /-> x✝ : ¬(if k < min (Numerics.lowL (secOf p) b) 1 then 0 else crudeNat (posOf p) lo (hi - lo) k (Numerics.lowL (secOf p) b) (posKey (posOf p) / 64 + 1)) < 144115188075855872  ⊢ ∑ k ∈ range (hi - lo), ∑ m ∈ range (numL (secOf p) b), valA p (lo + k) m ^ 2 ≤ ∑ j ∈ range (hi - lo), ∑ m ∈ range (Numerics.numL (secOf p) b), valA p (lo + j) m ^ 2 -/ rfl
  --> ⊢ SqUp (posKey (posOf p) / 64 + 1) (if k < min (Numerics.lowL (secOf p) b) 1 then 0 else crudeNat (posOf p) lo (hi - lo) k (Numerics.lowL (secOf p) b) (posKey (posOf p) / 64 + 1)) (∑ k_1 ∈ range (hi - lo), …)
  split_ifs with h
  --> h : k < min (Numerics.lowL (secOf p) b) 1  ⊢ SqUp (posKey (posOf p) / 64 + 1) 0 …
  · exact .zero (sum_eq_zero fun _ _ => sum_eq_zero fun m hm =>
      absurd (mem_filter.1 hm).2 (h.trans_le (min_le_min_right 1 le_self_add)).ne')
  --> h : ¬k < min (Numerics.lowL (secOf p) b) 1
  --> ⊢ SqUp (posKey (posOf p) / 64 + 1) (crudeNat (posOf p) lo (hi - lo) k (Numerics.lowL (secOf p) b) (posKey (posOf p) / 64 + 1)) …
  simp only [crudeNat.plain, valA_eq, signOf_mul_sq]
  --> ⊢ SqUp (posKey (posOf p) / 64 + 1) (∑ j ∈ range (hi - lo), crudePair (blockOf (posOf p / 4) (posOf (lo + j) / 4)) (wordAt (posOf p) (posOf (lo + j))) k (Numerics.lowL (secOf p) b) (posKey (posOf p) / 64 + 1)) (∑ x ∈ range (hi - lo), ∑ x_1 ∈ range (numL (secOf p) b) with min (lowL (secOf p) b + 2 * x_1) 1 = k, symA (posOf p) (posOf (lo + x)) x_1 ^ 2)
  exact .sum fun _ _ => le_crudePair _ _ _ _ _

/-- The diagonal of `r = |C|^½`. -/
def root (α : layout.V) : ℝ := layout.rootC α.1

/-- `r⁻¹Aᵃr⁻¹`. -/
def barred (a : Leg 130) : Matrix layout.V layout.V ℝ :=
  of fun α β => (root α * root β)⁻¹ * A a α β

variable [Fact Facts]

theorem binOf_spec : ∀ {p : ℕ}, p < nMult → binOf p < nBin ∧ min (binOf p) 1 = min p 1 ∧
    binSec (binOf p) = secOf p ∧ binAt (binOf p) ≤ p ∧ p < binAt (binOf p + 1) := @(by asserted)

theorem vertexRow_le : ∀ b < 130, vertexMix 5 0.329 b ≤ pickTwo 1.1 1.1 b ∧ vertexMix 1 1 b ≤ pickTwo 1.311 0.32 b ∧
    vertexMix 152 152 b ≤ pickTwo 50 50 b ∧
    ∀ k < 2, ∀ i < 2, vertexRow k i b ≤ pickTwo (milliSq (crudeBound 3 k i 0)) (milliSq (crudeBound 3 k i 1)) b := by asserted

theorem crudeCase_psd : crudeHS ≤ 1.8 ^ 2 ∧ ∀ n < 15, psd nBin fun g h => crudeCase n g h := by asserted

theorem le_binNorm (k g h : ℕ) :
    √(groupSq layout binOf (fun p q m => (layout.valC p)⁻¹ * valA p q m) k g h) ≤ binNorm k g h := by
  have mem {g p : ℕ} (hp : p ∈ (range nMult).filter (binOf · = g)) :
      p < nMult ∧ binSec g = layout.secOf p ∧ binAt g ≤ p ∧ p < binAt (g + 1) := by
    rw [mem_filter, mem_range] at hp
    --> hp : p < nMult ∧ binOf p = g
    exact ⟨hp.1, hp.2 ▸ (binOf_spec hp.1).2.2⟩
  refine Real.sqrt_le_sqrt (le_of_le_of_eq ?_ (sum_Ico_eq_sum_range (fun p => crudeRun k p _ _ _ / valC p ^ 2) ..))
  --> ⊢ groupSq layout binOf … k g h ≤ ∑ k_1 ∈ Ico (binAt g) (binAt (g + 1)), crudeRun k k_1 (binSec h) (binAt h) (binAt (h + 1) - binAt h) / valC k_1 ^ 2
  refine (sum_le_sum fun p hp => ?_).trans (sum_le_sum_of_subset_of_nonneg (fun p hp => mem_Ico.2 (mem hp).2.2)
    fun _ _ _ => div_nonneg (le_trans (by positivity) (le_crudeRun ..)) (sq_nonneg _))
  --> p : ℕ;  hp : p ∈ {p ∈ range layout.nMult | binOf p = g}
  --> ⊢ ∑ q ∈ range layout.nMult with binOf q = h, ∑ m ∈ range (layout.nl p q) with min (layout.deg p q m) 1 = k, … p q m ^ 2 ≤ crudeRun k p (binSec h) (binAt h) (binAt (h + 1) - binAt h) / valC p ^ 2
  rw [sum_congr rfl fun q hq => by unfold Data.nl Data.deg; /-> q : ℕ;  hq : q ∈ {q ∈ range layout.nMult | binOf q = h}  ⊢ ∑ m ∈ range (numL (layout.secOf p) (layout.secOf q)) with min (lowL (layout.secOf p) (layout.secOf q) + 2 * m) 1 = k, … = ?m.179 q -/ rw [← (mem hq).2.1]]
  --> ⊢ ∑ q ∈ range layout.nMult with binOf q = h, ∑ m ∈ range (numL (layout.secOf p) (binSec h)) with min (lowL (layout.secOf p) (binSec h) + 2 * m) 1 = k, … ≤ …
  simp only [inv_mul_eq_div, div_pow, ← sum_div]
  --> ⊢ (∑ i ∈ range nMult with binOf i = h, ∑ i_1 ∈ range (numL (secOf p) (binSec h)) with min (lowL (secOf p) (binSec h) + 2 * i_1) 1 = k, valA p i i_1 ^ 2) / layout.valC p ^ 2 ≤ …
  exact div_le_div_of_nonneg_right ((sum_le_sum_of_subset_of_nonneg (fun q hq => mem_Ico.2 (mem hq).2.2)
    fun _ _ _ => by positivity).trans (le_crudeRun ..)) (sq_nonneg _)

theorem three_kind (x y z : ℝ) : three α₀ Strong x y z = fun α => pickThree x y z (binKind (binOf α.1)) := by
  ext α
  --> α : layout.V  ⊢ three ⋯.o Strong x y z α = pickThree x y z (binKind (binOf ↑α.fst))
  have e : binOf α.1 = 0 ↔ α = α₀ := by have := (binOf_spec α.1.2).2.1; rw [layout_valid.eq_o]; /-> this : min (binOf ↑α.fst) 1 = min (↑α.fst) 1  ⊢ binOf ↑α.fst = 0 ↔ ↑α.fst = 0 -/ omega
  simp only [three, binKind, e]
  --> ⊢ (if α = ⋯.o then x else if Strong α then y else z) = pickThree x y z (if α = ⋯.o then 0 else if binAt (binOf ↑α.fst) ≤ secAt 2 then 1 else 2)
  split_ifs <;> rfl

theorem Tested.fam (T : Tested o 1 F) : Fam (cls a₀) (cls o) F edgeTable := .of_col fun k i => by
  --> ⊢ Col F (ind (cls a₀) k) (ind (cls o) i) fun q => (↑(edgeTable k i (cls o q)) / 1000) ^ 2
  obtain ⟨n, h1, h2⟩ : ∃ n : ℕ, n < 15 ∧ 11 ≤ n ∧ n / 13 = k ∧ 1 - n % 2 = i := ⟨11 + 2 * k + i, by omega⟩
  have hf : ∀ k i j : Fin 2, edgeTable k i j = crudeBound 1 k i j := by decide
  have e (x y : ℝ) : three o Strong x y y = two o x y := funext fun _ => congrArg (ite _ _) (ite_self _)
  have := crudeCase_psd.2 n h1
  --> this : psd nBin fun g h => crudeCase n g h
  simp only [crudeCase, crudePart, h2, if_true] at this
  --> this : psd nBin fun g h => crudeTest 1 (↑(1 - ↑k)) (↑↑k) (↑(1 - ↑i)) (↑↑i) (↑↑i) (milliSq (crudeBound 1 (↑k) (↑i) 0)) (milliSq (crudeBound 1 (↑k) (↑i) 1)) (milliSq (crudeBound 1 (↑k) (↑i) 1)) g h
  have := T this (by simp only [Nat.cast_nonneg, and_self])
  --> this : Col F (two a₀ ↑(1 - ↑k) ↑↑k) (three o Strong ↑(1 - ↑i) ↑↑i ↑↑i) fun α => three o Strong … … … α
  simp only [e, two_ind] at this
  --> this : Col F (ind (cls a₀) k) (ind (cls o) i) fun α => two o … … α
  rwa [← two_cls o fun j => (edgeTable k i j / 1000) ^ 2, hf, hf]

theorem tested (f : ℕ → ℕ → ℝ) (hF : ∀ a α β, F a β α = f α.1 β.1 * A a β α)
    (hn : ∀ k g h, √(groupSq layout binOf (fun p q m => f p q * valA p q m) k g h) ≤ binMaj e k g h) :
    Tested α₀ e F := by
  rintro t0 t1 d0 d1 d2 b0 b1 b2 test ⟨_, _, _, _, _⟩
  --> t0 t1 d0 d1 d2 b0 : ℝ;  b1 b2 : ℕ → ℝ
  --> test : psd nBin fun g => crudeTest e t0 t1 d0 d1 d2 b0 (b1 g) (b2 g) g;  left✝³ : 0 ≤ t0
  --> left✝² : 0 ≤ t1;  left✝¹ : 0 ≤ d0;  left✝ : 0 ≤ d1;  right✝ : 0 ≤ d2
  --> ⊢ Col F (two a₀ t0 t1) (three ⋯.o Strong d0 d1 d2) fun α => three ⋯.o Strong b0 (b1 (binOf ↑α.fst)) (b2 (binOf ↑α.fst)) α
  simp only [two_leg, three_kind]
  --> ⊢ Col F (fun a => pickTwo t0 t1 (min (↑a.fst) 1)) (fun α => pickThree d0 d1 d2 (binKind (binOf ↑α.fst))) fun α => pickThree b0 (b1 (binOf ↑α.fst)) (b2 (binOf ↑α.fst)) (binKind (binOf ↑α.fst))
  refine col_of_groups (T := pickTwo t0 t1) (d := pickThree d0 d1 d2 ∘ binKind)
    (B := fun g => pickThree b0 (b1 g) (b2 g) (binKind g)) layout_valid threeJ_sixJ
    (fun a α β => by rw [hF, valA_symm.tenOf threeJ_sixJ]; /-> a : Leg 130;  α β : layout.V  ⊢ f ↑α.fst ↑β.fst * layout.tenOf t3j valA a α β = layout.tenOf t3j (fun p q m => f p q * valA p q m) a α β -/ exact Data.tenOf_scale (fun _ => f) ..)
    (fun p => ⟨(binOf_spec p.2).1, (binOf_spec p.2).2.2.1⟩) hn
    (fun _ _ => by unfold Function.comp pickTwo pickThree; positivity) fun x => (test x).trans_eq ?_
  --> x : ℕ → ℝ
  --> ⊢ ∑ i ∈ range nBin, ∑ j ∈ range nBin, x i * (fun g => crudeTest e t0 t1 d0 d1 d2 b0 (b1 g) (b2 g) g) i j * x j = ∑ g ∈ range nBin, ∑ h ∈ range nBin, x g * ((if g = h then pickThree b0 (b1 g) (b2 g) (binKind g) else 0) - ∑ k ∈ range 2, ∑ u ∈ range nBin, (if binSec g = binSec h then pickTwo t0 t1 k * (pickThree d0 d1 d2 ∘ binKind) u / dimOf (binSec g) else 0) * (binMaj e k g u * binMaj e k h u)) * x h
  refine sum_congr rfl fun g _ => sum_congr rfl fun g' _ => congrArg (x g * · * x g') ?_
  --> g : ℕ;  x✝¹ : g ∈ range nBin;  g' : ℕ;  x✝ : g' ∈ range nBin
  --> ⊢ … g g' = (if g = g' then … else 0) - ∑ k ∈ range 2, ∑ u ∈ range nBin, (if binSec g = binSec g' then … else 0) * (binMaj e k g u * binMaj e k g' u)
  by_cases e : binSec g = binSec g'
  swap
  --> hn : ∀ (k g h : ℕ), √(groupSq layout binOf (fun p q m => f p q * valA p q m) k g h) ≤ binMaj e✝ k g h
  --> test : psd nBin fun g => crudeTest e✝ t0 t1 d0 d1 d2 b0 (b1 g) (b2 g) g;  e : ¬binSec g = binSec g'
  --> ⊢ (fun g => crudeTest e✝ t0 t1 d0 d1 d2 b0 (b1 g) (b2 g) g) g g' = … - ∑ k ∈ range 2, ∑ u ∈ range nBin, … * (binMaj e✝ k g u * binMaj e✝ k g' u)
  · simp [crudeTest, e, ne_of_apply_ne _ e]
  --> hn : ∀ (k g h : ℕ), √(groupSq layout binOf (fun p q m => f p q * valA p q m) k g h) ≤ binMaj e✝ k g h
  --> test : psd nBin fun g => crudeTest e✝ t0 t1 d0 d1 d2 b0 (b1 g) (b2 g) g;  e : binSec g = binSec g'
  --> ⊢ (fun g => crudeTest e✝ t0 t1 d0 d1 d2 b0 (b1 g) (b2 g) g) g g' = … - ∑ k ∈ range 2, ∑ u ∈ range nBin, … * (binMaj e✝ k g u * binMaj e✝ k g' u)
  refine (if_pos e).trans (congrArg₂ _ rfl (sum_congr rfl fun k _ => ?_))
  --> k : ℕ;  x✝ : k ∈ range 2
  --> ⊢ ∑ i ∈ range 3, pickTwo t0 t1 k * pickThree d0 d1 d2 i * binGram e✝ k i g g' = …
  have (u : ℕ) : binKind u < 3 := by unfold binKind; /-> ⊢ (if u = 0 then 0 else if binAt u ≤ secAt 2 then 1 else 2) < 3 -/ split_ifs <;> omega
  simp only [binGram, if_pos e, sum_div, mul_sum, sum_comm (s := range 3) (t := range nBin), ite_div, zero_div,
    mul_ite, mul_zero, sum_ite_eq, mem_range, this, if_true, Function.comp, dimOf]
  --> ⊢ ∑ x ∈ range nBin, pickTwo t0 t1 k * pickThree d0 d1 d2 (binKind x) * (binMaj e✝ k g x * binMaj e✝ k g' x / ↑(2 * (binSec g / 2) + 1)) = ∑ x ∈ range nBin, pickTwo t0 t1 k * pickThree d0 d1 d2 (binKind x) / ↑(2 * (binSec g / 2) + 1) * (binMaj e✝ k g x * binMaj e✝ k g' x)
  exact sum_congr rfl fun _ _ => by ring

theorem tested0 : Tested α₀ 0 fun a => (site layout.c A a)ᵀ :=
  tested (fun _ q => (layout.valC q)⁻¹) (fun _ _ _ => (div_eq_inv_mul ..).trans (congrArg _ (valA_symm.tenOf threeJ_sixJ ..)))
    fun k g g' => (congrArg _ (groupSq_swap valA_symm _)).trans_le (le_binNorm k g' g)

theorem tested1 : Tested α₀ 1 barred := by
  refine tested (fun p q => (layout.rootC q * layout.rootC p)⁻¹) (fun _ _ _ => rfl) fun k g g' =>
    Real.sqrt_le_sqrt (le_trans ?_ (mul_le_mul (le_binNorm k g' g) (le_binNorm k g g') (Real.sqrt_nonneg _)
      (Real.sqrt_nonneg _)))
  --> k g g' : ℕ
  --> ⊢ groupSq layout binOf (fun p q m => (layout.rootC q * layout.rootC p)⁻¹ * valA p q m) k g g' ≤ √(groupSq layout binOf (fun p q m => (layout.valC p)⁻¹ * valA p q m) k g' g) * √(groupSq layout binOf (fun p q m => (layout.valC p)⁻¹ * valA p q m) k g g')
  rw [← groupSq_swap valA_symm]
  --> ⊢ … ≤ √(groupSq layout binOf (fun p q m => (layout.valC q)⁻¹ * valA p q m) k g g') * …
  exact groupSq_mean fun _ _ _ => by simp only [mul_pow, inv_pow, Data.valC, sq (signOf _), signOf_mul_self, one_mul]; /-> ⊢ ((rootC x✝¹ ^ 2) ^ 2 * (rootC x✝² ^ 2) ^ 2)⁻¹ * (valA x✝² x✝¹ x✝ ^ 2) ^ 2 = ((rootC x✝¹ ^ 2) ^ 2)⁻¹ * valA x✝² x✝¹ x✝ ^ 2 * (((rootC x✝² ^ 2) ^ 2)⁻¹ * valA x✝² x✝¹ x✝ ^ 2) -/ ring

theorem tested2 : Tested α₀ 2 (site layout.c A) :=
  tested (fun p _ => (layout.valC p)⁻¹) (fun _ _ _ => div_eq_inv_mul ..) le_binNorm

theorem le_crudeHS : ∑ a, hsq (site layout.c A a) ≤ crudeHS := by
  simp only [← hsq_transpose (site _ _ _)]
  --> ⊢ ∑ x, hsq (site layout.c (layout.tenOf t3j valA) x)ᵀ ≤ crudeHS
  simp only [hsq, site, transpose_apply, of_apply]
  --> ⊢ ∑ x, ∑ i, ∑ j, (layout.tenOf t3j valA x j i / layout.c i) ^ 2 ≤ crudeHS
  conv_lhs =>
    --> | ∑ x, ∑ i, ∑ j, (layout.tenOf t3j valA x j i / layout.c i) ^ 2
    enter [2, a, 2, α, 2, β]
    --> a : Leg 130;  α β : layout.V  | (layout.tenOf t3j valA a β α / layout.c α) ^ 2
    rw [valA_symm.tenOf threeJ_sixJ, div_eq_inv_mul, Data.c, Data.tenOf_scale fun _ p _ => (layout.valC p)⁻¹]
  --> ⊢ ∑ a, ∑ α, ∑ β, layout.tenOf t3j (fun p q m => (layout.valC p)⁻¹ * valA p q m) a α β ^ 2 ≤ crudeHS
  rw [Finset.sum_comm_cycle.symm, hs_groups layout_valid threeJ_sixJ fun p hp => mem_range.2 (binOf_spec (mem_range.1 hp)).1, crudeHS]
  --> ⊢ ∑ k ∈ range 2, ∑ g ∈ range nBin, ∑ h ∈ range nBin, groupSq layout binOf … k g h ≤ ∑ k ∈ range 2, ∑ g ∈ range nBin, ∑ h ∈ range nBin, binNorm k g h ^ 2
  gcongr
  --> k : ℕ;  a✝² : k ∈ range 2;  g : ℕ;  a✝¹ : g ∈ range nBin;  h : ℕ;  a✝ : h ∈ range nBin
  --> ⊢ groupSq layout binOf (fun p q m => (layout.valC p)⁻¹ * valA p q m) k g h ≤ binNorm k g h ^ 2
  exact (Real.sqrt_le_iff.1 (le_binNorm ..)).2

theorem edge_cert : EdgeCert (site layout.c A) a₀ α₀ Strong (fun α => secOf α.1 + secOf α.1 / 2) ∧
    Rows (site layout.c A) a₀ α₀ Strong 0.027 0.0605 0.035 ∧
    Rows barred a₀ α₀ Strong 0.028 0.038 0.012 := by
  obtain ⟨a, c⟩ := crudeCase_psd
  --> a : crudeHS ≤ 1.8 ^ 2;  c : ∀ n < 15, psd nBin fun g h => crudeCase n g h
  have c (n) (hn : n < 11) := c n (hn.trans (by decide))
  --> c : ∀ n < 11, psd nBin fun g h => crudeCase n g h
  simp only [Nat.forall_lt_succ_left] at c
  simp only [crudeCase, Nat.reduceAdd, Nat.reduceEqDiff, Nat.reduceLeDiff, ↓reduceIte] at c
  obtain ⟨h0, h1, h2, h3, h4, h5, h6, h7, h8, h9, h10, -⟩ := c
  --> c : ∀ n < 15, psd nBin fun g h => crudeCase n g h
  --> h0 : psd nBin fun g h => crudeTest 0 1 1 1 1 1 1.32 71e-3 71e-3 g h
  --> h1 : psd nBin fun g h => crudeTest 2 1 1 1 1 1 1.04 (crudeRow (binSec g)) (crudeRow (binSec g)) g h
  --> h2 : psd nBin fun g h => crudeTest 2 1 0.2 1 1 1 1.004 452e-4 55e-3 g h
  --> h3 : psd nBin fun g h => crudeTest 2 0 1 1 1 1 33e-3 0.11 11e-3 g h
  --> h4 : psd nBin fun g h => crudeTest 2 1 1 0 1 1 576e-4 576e-4 576e-4 g h
  --> h5 : psd nBin fun g h => crudeTest 2 1.1 0.22 0 1 1 100 27e-3 605e-4 g h
  --> h6 : psd nBin fun g h => crudeTest 2 0.22 3.35 0 1 1 100 27e-3 605e-4 g h
  --> h7 : psd nBin fun g h => crudeTest 2 50 0.33 1 0 0 100 35e-3 2e-3 g h
  --> h8 : psd nBin fun g h => crudeTest 1 1.1 0.22 0 1 1 100 28e-3 38e-3 g h
  --> h9 : psd nBin fun g h => crudeTest 1 0.22 3.35 0 1 1 100 28e-3 38e-3 g h
  --> h10 : psd nBin fun g h => crudeTest 1 50 0.33 1 0 0 100 12e-3 2e-3 g h
  have col := tested0
  --> col : Tested ⋯.o 0 fun a => (site layout.c (layout.tenOf t3j valA) a)ᵀ
  have bar := tested1
  --> bar : Tested ⋯.o 1 barred
  have site := tested2
  --> site : Tested ⋯.o 2 (Kagome.site layout.c (layout.tenOf t3j valA))
  have row := site h1 (by norm_num)
  --> row : Col (Kagome.site layout.c (layout.tenOf t3j valA)) (two a₀ 1 1) (three ⋯.o Strong 1 1 1) fun α => three ⋯.o Strong 1.04 (crudeRow (binSec (binOf ↑α.fst))) (crudeRow (binSec (binOf ↑α.fst))) α
  simp only [fun α : layout.V => (binOf_spec α.1.2).2.2.1, three, ite_self] at row
  --> row : Col … (two a₀ 1 1) (three ⋯.o Strong 1 1 1) fun α => if α = ⋯.o then 1.04 else crudeRow (secOf ↑α.fst)
  refine ⟨⟨le_crudeHS.trans a, (col h0 :) ?_, row, (site h2 :) ?_, (site h3 :) ?_, (site h4 :) ?_⟩,
    ⟨(site h5 :) ?_, (site h6 :) ?_, (site h7 :) ?_⟩, (bar h8 :) ?_, (bar h9 :) ?_, (bar h10 :) ?_⟩ <;> norm_num

theorem vertex_cert : VertexCert W a₀ := by
  have key {x y u v : ℝ} (hb : ∀ b < 130, vertexMix x y b ≤ pickTwo u v b) : Mid W (both a₀ 1 x y) (two a₀ u v) := by
    convert mid_of_vertexRow (both 0 1 x y) fun b h => le_of_eq_of_le ?_ (hb b h) using 3
    --> x✝¹ x✝ : Leg 130  ⊢ both a₀ 1 x y x✝¹ x✝ = both 0 1 x y ↑(cls a₀ x✝¹) ↑(cls a₀ x✝)
    · simp only [both, two, Fin.val_eq_zero_iff, cls_eq_zero]
    --> b : ℕ;  h : b < 130
    --> ⊢ ∑ k ∈ range 2, ∑ i ∈ range 2, both 0 1 x y k i * vertexRow k i b = vertexMix x y b
    · simp [sum_range_succ, both, two, vertexMix]; /-> ⊢ vertexRow 0 0 b + x * vertexRow 0 1 b + (x * vertexRow 1 0 b + y * vertexRow 1 1 b) = vertexRow 0 0 b + x * (vertexRow 0 1 b + vertexRow 1 0 b) + y * vertexRow 1 1 b -/ ring
  have := vertexRow_le
  --> this : ∀ b < 130, vertexMix 5 0.329 b ≤ pickTwo 1.1 1.1 b ∧ vertexMix 1 1 b ≤ pickTwo 1.311 0.32 b ∧ vertexMix 152 152 b ≤ pickTwo 50 50 b ∧ ∀ k < 2, ∀ i < 2, vertexRow k i b ≤ pickTwo (milliSq (crudeBound 3 k i 0)) (milliSq (crudeBound 3 k i 1)) b
  simp only [forall_and] at this
  --> this : (∀ x < 130, vertexMix 5 0.329 x ≤ pickTwo 1.1 1.1 x) ∧ (∀ x < 130, vertexMix 1 1 x ≤ pickTwo 1.311 0.32 x) ∧ (∀ x < 130, vertexMix 152 152 x ≤ pickTwo 50 50 x) ∧ ∀ x < 130, ∀ k < 2, ∀ i < 2, vertexRow k i x ≤ pickTwo (milliSq (crudeBound 3 k i 0)) (milliSq (crudeBound 3 k i 1)) x
  exact ⟨symm3_wten threeJ_sixJ reduced_wred 130, key this.1, key this.2.1, key this.2.2.1⟩

theorem vertex_fam : Fam (cls a₀) (cls a₀) (fun a => of (W a)) vertexTable := by
  refine .of_col fun k i v => ?_
  --> k i : Fin 2;  v : Leg 130 → ℝ
  --> ⊢ ∑ a, ∑ i_1, ind (cls a₀) k a * ind (cls a₀) i i_1 * (of (W a) *ᵥ v) i_1 ^ 2 ≤ ∑ β, (fun q => (↑(vertexTable k i (cls a₀ q)) / 1000) ^ 2) β * v β ^ 2
  have := mid_of_vertexRow (fun a c => ind id k.val a * ind id i.val c)
    (fun b hb => le_of_eq_of_le ?_ ((vertexRow_le b hb).2.2.2 k k.2 i i.2)) v
  --> this : ∑ a, ∑ c, (fun a c => ind id ↑k ↑(cls a₀ a) * ind id ↑i ↑(cls a₀ c)) a c * (∑ b, W a b c * v b) ^ 2 ≤ ∑ b, two a₀ (milliSq (crudeBound 3 (↑k) (↑i) 0)) (milliSq (crudeBound 3 (↑k) (↑i) 1)) b * v b ^ 2
  · have e : ∀ k i j, vertexTable k i j = crudeBound 3 k i j := by decide
    rw [← two_cls _ fun j => (vertexTable k i j / 1000) ^ 2, e, e]
    --> ⊢ … ≤ ∑ β, two a₀ ((↑(crudeBound 3 ↑k ↑i ↑0) / 1000) ^ 2) ((↑(crudeBound 3 ↑k ↑i ↑1) / 1000) ^ 2) β * v β ^ 2
    refine le_of_eq_of_le (sum_congr rfl fun a _ => sum_congr rfl fun c _ => ?_) this
    --> a : Leg 130;  x✝¹ : a ∈ univ;  c : Leg 130;  x✝ : c ∈ univ
    --> ⊢ ind (cls a₀) k a * ind (cls a₀) i c * (of (W a) *ᵥ v) c ^ 2 = (fun a c => ind id ↑k ↑(cls a₀ a) * ind id ↑i ↑(cls a₀ c)) a c * (∑ b, W a b c * v b) ^ 2
    simp only [ind, id, Fin.val_inj, mulVec, dotProduct, of_apply, (symm3_wten threeJ_sixJ reduced_wred 130).swap23 a c]
  --> b : ℕ;  hb : b < 130
  --> ⊢ ∑ k_1 ∈ range 2, ∑ i_1 ∈ range 2, ind id (↑k) k_1 * ind id (↑i) i_1 * vertexRow k_1 i_1 b = vertexRow (↑k) (↑i) b
  · simp only [ind, id, ite_mul, one_mul, zero_mul, sum_ite_irrel, sum_const_zero, sum_ite_eq', mem_range, Fin.is_lt,
      if_true]

/-- All the crude bounds that the theorem needs. -/
theorem norms (hg : GateGap W) : Norms W α₀ layout.c (fun α => signOf (layout.negC α.1)) root A barred := by
  have hr (α : layout.V) : 0 < root α := layout_valid.root_pos α.1.2
  refine BlockCert.norms ⟨⟨hg.card, ?_⟩, symm3_wten threeJ_sixJ reduced_wred 130,
    fun a α β => congrArg₂ (·⁻¹ * ·) (mul_comm ..) (valA_symm.tenOf threeJ_sixJ ..), by simp [signOf_eq], vertex_fam,
    tested1.fam⟩ vertex_cert edge_cert.1 (conserved reduced_wred) (congrArg (fun s => (s + s / 2) % 2) layout_valid.secOf_zero)
    hg edge_cert.2.1 edge_cert.2.2 hr (fun _ => rfl) fun a α β => by rw [barred, of_apply]; /-> a : Leg 130;  α β : layout.V  ⊢ layout.tenOf t3j valA a α β = root α * ((root α * root β)⁻¹ * layout.tenOf t3j valA a α β) * root β -/ field_simp [(hr _).ne']
  --> ⊢ Fintype.card layout.V ≤ 10 ^ 10
  rw [Fintype.card_sigma]
  --> ⊢ ∑ i, Fintype.card (Fin (2 * layout.spin i + 1)) ≤ 10 ^ 10
  refine (sum_le_card_nsmul _ _ 130 fun p _ => ?_).trans ?_
  --> p : Fin layout.nMult;  x✝ : p ∈ univ  ⊢ Fintype.card (Fin (2 * layout.spin p + 1)) ≤ 130
  · have := layout_valid.sec_lt p.2
    --> this : layout.secOf ↑p < 130
    rw [Fintype.card_fin, Data.spin]; /-> ⊢ 2 * (layout.secOf ↑p / 2) + 1 ≤ 130 -/ omega
  --> ⊢ #univ • 130 ≤ 10 ^ 10
  · have : layout.nMult ≤ _ := nMult_le
    --> this : layout.nMult ≤ 32768
    rw [card_fin, smul_eq_mul]; /-> ⊢ layout.nMult * 130 ≤ 10 ^ 10 -/ omega

end

end Kagome.Kernel

end

section -- Joined.Value.Kernel.Entries



/-! The digits of `AC` and of `M` (Numerics/Entries.py). Each entry is rounded at every 27th bit, modulo `2 ^ 29`,
and the digits are the differences of these roundings. -/

namespace Kagome.Kernel

noncomputable section

open Finset
open Numerics

plain_eq roundX vecPair vecWord

attribute [local irreducible] cellCode blockOf spanSum roundX vecPair vecNext

variable {c d e h i j k n p r s v w : ℕ} {x : ℝ} {f : ℕ → ℝ}

/-! ### The roundings of a line -/

/-- The line `v` has the entries `f` in the tile column `c`. The exponents start at 228 (see `spanSum`),
and end before 544 since the keys of the tiles are below `0x8800 = 544 * 64`. -/
structure Rounds (v c : ℕ) (f : ℕ → ℝ) : Prop where
  lt : v < 2 ** 32
  pair : ∀ n, n / 32 = c → ∀ e : ℕ, 228 ≤ e ∧ e < 544 →
    Halves (vecPair v n e) (f (2 * n) / unitOf e) (f (2 * n + 1) / unitOf e)

theorem pair_slot (n b : ℕ) (hb : b < 2) : (2 * n + b) / 64 = n / 32 ∧ (2 * n + b) / 4 = n / 2 ∧
    slotPos (2 * n + b) = 4 * (cellCode (n / 2) / 2048) + n % 2 * 2 + b ∧
    (4 * (cellCode (n / 2) / 2048) + n % 2 * 2 + b) / 4 = cellCode (n / 2) / 2048 := by
  rw [slotPos, show (2 * n + b) / 4 = n / 2 by omega]
  --> ⊢ (2 * n + b) / 64 = n / 32 ∧ n / 2 = n / 2 ∧ 4 * (cellCode (n / 2) / 2048) + (2 * n + b) % 4 = … ∧ …
  omega

section

variable [Fact Facts]

theorem rounds_matM (hs : s < nSec) (hj : j ∈ slots s) (hc : c < nCol ∧ colSec c = s)
    (h : c < colAt s + stripDepth (3 * nPart + j / 64)) : Rounds (lineM j) c (matM s · j) := by
  refine ⟨(lineM_inv hs hj).1, ?_⟩
  --> ⊢ ∀ (n : ℕ), n / 32 = c → ∀ (e : ℕ), 228 ≤ e ∧ e < 544 → Halves (vecPair (lineM j) n e) (matM s (2 * n) j / unitOf e) (matM s (2 * n + 1) j / unitOf e)
  rintro n rfl e he
  --> n : ℕ;  hc : n / 32 < nCol ∧ colSec (n / 32) = s
  --> h : n / 32 < colAt s + stripDepth (3 * nPart + j / 64);  e : ℕ;  he : 228 ≤ e ∧ e < 544
  have H (b) (hb : b < 2) :=
    span_matM hs ((mem_slots hs).2 ((pair_slot n b hb).1 ▸ hc)) hj ((pair_slot n b hb).1.trans_lt h)
  --> H : ∀ b < 2, Span (spanCode ((s * nCls + slotCls j) * nCls + slotCls (2 * n + b))) (slotPos j) (slotPos (2 * n + b)) (matM s (2 * n + b) j)
  have e (b) (hb : b < 2) := (pair_slot n b hb).2.2.2
  --> he : 228 ≤ e✝ ∧ e✝ < 544
  --> e : ∀ b < 2, (4 * (cellCode (n / 2) / 2048) + n % 2 * 2 + b) / 4 = cellCode (n / 2) / 2048
  --> ⊢ Halves (vecPair (lineM j) n e✝) (matM s (2 * n) j / unitOf e✝) (matM s (2 * n + 1) j / unitOf e✝)
  simp +contextual only [slotCls, pair_slot] at H
  --> H : ∀ b < 2, Span (spanCode ((s * nCls + cellCode (j / 4) % 2048) * nCls + cellCode (n / 2) % 2048)) (slotPos j) (4 * (cellCode (n / 2) / 2048) + n % 2 * 2 + b) (matM s (2 * n + b) j)
  simp only [vecPair.plain, lineM_inv hs hj, if_true]
  --> ⊢ Halves (spanSum (blockOf (slotPos j / 4) (cellCode (n / 2) / 2048)) (spanCode ((s * nCls + slotCls j) * nCls + cellCode (n / 2) % 2048)) (wordAt (slotPos j) (4 * (cellCode (n / 2) / 2048) + n % 2 * 2)) (wordAt (slotPos j) (4 * (cellCode (n / 2) / 2048) + n % 2 * 2 + 1)) e✝) (matM s (2 * n) j / unitOf e✝) (matM s (2 * n + 1) j / unitOf e✝)
  have := halves_spanSum (H 0 two_pos) (H 1 one_lt_two) (by rw [e 0 two_pos, e 1 one_lt_two]) ⟨he.1, by omega⟩
  --> this : Halves (spanSum (blockOf (slotPos j / 4) ((4 * (cellCode (n / 2) / 2048) + n % 2 * 2 + 0) / 4)) (spanCode ((s * nCls + cellCode (j / 4) % 2048) * nCls + cellCode (n / 2) % 2048)) (wordAt (slotPos j) (4 * (cellCode (n / 2) / 2048) + n % 2 * 2 + 0)) (wordAt (slotPos j) (4 * (cellCode (n / 2) / 2048) + n % 2 * 2 + 1)) e✝) (matM s (2 * n + 0) j / unitOf e✝) (matM s (2 * n + 1) j / unitOf e✝)
  rwa [e 0 two_pos] at this

theorem rounding_roundX (hp : p < nMult) (hh : h < 3) (hi : i / 64 < nCol) (he : 228 ≤ e ∧ e < 544) :
    Rounding (roundX (lineX p h) (blockOf (posOf p / 4) (slotPos i / 4)) (slotPos i) (slotDeg i) e) (partX p h i / unitOf e) := by
  have hs := colSec_lt hi
  --> hs : colSec (i / 64) < nSec
  replace hi := (mem_slots hs).2 ⟨hi, rfl⟩
  --> hi : i ∈ slots (colSec (i / 64))
  have hk := partWt_le (lineX p h) (slotPos i)
  --> hk : partWt (lineX p h) (slotPos i) ≤ 2
  simp only [roundX.plain, partX_eq hp hh hs hi, lineX_inv hp hh, grpSec_posOf hp]
  --> ⊢ Rounding (if partWt (lineX p h) (slotPos i) = 0 then 0 else spanSum … (spanOf (slotPos i) (secOf p) (slotDeg i) (slotDeg i + 1)) (wordAt (posOf p) (slotPos i)) (wordAt (posOf p) (slotPos i)) (e + (2 - partWt (lineX p h) (slotPos i))) / 17179869184) (↑(partWt (lineX p h) (slotPos i)) / 2 * (signOf (secOf p) * (posC (slotPos i) * symA (posOf p) (slotPos i) (slotDeg i))) / unitOf e)
  generalize partWt _ _ = k at hk ⊢
  --> k : ℕ;  hk : k ≤ 2
  --> ⊢ Rounding (if k = 0 then 0 else spanSum … … (wordAt (posOf p) (slotPos i)) (wordAt (posOf p) (slotPos i)) (e + (2 - k)) / 17179869184) (↑k / 2 * … / unitOf e)
  split_ifs with h0
  --> h0 : k = 0  ⊢ Rounding 0 …
  · exact .zero (by simp [h0])
  --> h0 : ¬k = 0  ⊢ Rounding (… / 17179869184) …
  have S := span_pos (s := secOf p) (x := posOf p) (m := slotDeg i) (slotPos_lt hs hi) (Nat.mod_lt _ (Nat.succ_pos _))
  --> S : Span (spanOf (slotPos i) (secOf p) (slotDeg i) (slotDeg i + 1)) (posOf p) (slotPos i) (signOf (secOf p) * (posC (slotPos i) * symA (posOf p) (slotPos i) (slotDeg i)))
  refine (congrArg _ ?_).mp (halves_spanSum S S rfl (by omega)).high
  --> ⊢ signOf (secOf p) * … / unitOf (e + (2 - k)) = ↑k / 2 * (signOf (secOf p) * (posC (slotPos i) * symA (posOf p) (slotPos i) (slotDeg i))) / unitOf e
  rw [unitOf_add]
  --> ⊢ … / (2 ^ (2 - k) * unitOf e) = …
  obtain rfl | rfl : k = 1 ∨ k = 2 := by omega
  --> ⊢ … / (2 ^ (2 - 1) * unitOf e) = ↑1 / 2 * … / unitOf e
  all_goals push_cast; ring

theorem rounds_partX (hp : p < nMult) (hh : h < 3) (hc : c < nCol) : Rounds (lineX p h) c (partX p h) := by
  refine ⟨(lineX_inv hp hh).1, ?_⟩
  --> ⊢ ∀ (n : ℕ), n / 32 = c → ∀ (e : ℕ), 228 ≤ e ∧ e < 544 → Halves (vecPair (lineX p h) n e) (partX p h (2 * n) / unitOf e) (partX p h (2 * n + 1) / unitOf e)
  rintro n rfl e he
  --> n : ℕ;  hc : n / 32 < nCol;  e : ℕ;  he : 228 ≤ e ∧ e < 544
  have H (b) (hb : b < 2) := rounding_roundX hp hh ((pair_slot n b hb).1.trans_lt hc) he
  --> H : ∀ b < 2, Rounding (roundX (lineX p h) (blockOf (posOf p / 4) (slotPos (2 * n + b) / 4)) (slotPos (2 * n + b)) (slotDeg (2 * n + b)) e) (partX p h (2 * n + b) / unitOf e)
  simp +contextual only [slotDeg, slotCls, pair_slot] at H
  --> H : ∀ b < 2, Rounding (roundX (lineX p h) (blockOf (posOf p / 4) (cellCode (n / 2) / 2048)) (4 * (cellCode (n / 2) / 2048) + n % 2 * 2 + b) (cellCode (n / 2) % 2048 % nDeg) e) (partX p h (2 * n + b) / unitOf e)
  simp only [vecPair.plain, lineX_inv hp hh, if_neg hh.ne]
  --> ⊢ Halves (roundX (lineX p h) (blockOf (posOf p / 4) (cellCode (n / 2) / 2048)) (4 * (cellCode (n / 2) / 2048) + n % 2 * 2) (cellCode (n / 2) % 2048 % nDeg) e * 17179869184 + roundX (lineX p h) (blockOf (posOf p / 4) (cellCode (n / 2) / 2048)) (4 * (cellCode (n / 2) / 2048) + n % 2 * 2 + 1) (cellCode (n / 2) % 2048 % nDeg) e) (partX p h (2 * n) / unitOf e) (partX p h (2 * n + 1) / unitOf e)
  exact ⟨_, _, rfl, H 0 two_pos, H 1 one_lt_two⟩

end

/-! ### Digits -/

theorem vecNext_lt (v n e r d : ℕ) : vecNext v n e r d < 2 ** 29 := by
  rw [vecNext]
  --> ⊢ (if (r + 65011712) % 134217728 < 130023424 then (r + 65011712) % 134217728 + 203423744 else (r + 805306368 - vecPair v n (e + 27) / d % 4 * 134217728) % 536870912) < 536870912
  split_ifs <;> omega

/-- If the roundings represent the integers `y` and `z`, the digit is `z - 2 ^ 27 y`. -/
theorem vecNext_eq {y z : ℤ} (hy : y % 4 = (vecPair v n (e + 27) / d : ℕ) % 4) (hz : z % 2 ** 29 = r % 2 ** 29)
    (h : |z - 2 ** 27 * y| < 0x4200000) : vecNext v n e r d = z - 2 ** 27 * y + 2 ** 28 := by
  rw [vecNext]
  --> ⊢ ↑(if (r + 65011712) % 134217728 < 130023424 then (r + 65011712) % 134217728 + 203423744 else (r + 805306368 - vecPair v n (e + 27) / d % 4 * 134217728) % 536870912) = z - 134217728 * y + 268435456
  rw [abs_lt] at h
  --> h : -69206016 < z - 134217728 * y ∧ z - 134217728 * y < 69206016
  generalize _ / d = a at hy ⊢
  --> a : ℕ;  hy : y % 4 = ↑a % 4
  --> ⊢ ↑(if … then … else (r + 805306368 - a % 4 * 134217728) % 536870912) = z - 134217728 * y + 268435456
  obtain ⟨i, rfl⟩ := Int.modEq_iff_add_fac.1 hy.symm
  --> i : ℤ;  h : -69206016 < z - 134217728 * (↑a + 4 * i) ∧ z - 134217728 * (↑a + 4 * i) < 69206016
  --> hy : (↑a + 4 * i) % 4 = ↑a % 4  ⊢ … = z - 134217728 * (↑a + 4 * i) + 268435456
  obtain ⟨j, rfl⟩ := Int.modEq_iff_add_fac.1 hz.symm
  --> j : ℤ;  hz : (↑r + 536870912 * j) % 536870912 = ↑r % 536870912
  --> h : -69206016 < ↑r + 536870912 * j - 134217728 * (↑a + 4 * i) ∧ ↑r + 536870912 * j - 134217728 * (↑a + 4 * i) < 69206016
  --> ⊢ … = ↑r + 536870912 * j - 134217728 * (↑a + 4 * i) + 268435456
  clear hy hz
  split_ifs <;> omega

/-- The half of `vecWord` at `d`, which is `2 ^ 34` or 1. -/
def halfOf (v n e u d : ℕ) : ℕ :=
  if u = 0 then (vecPair v n e / d + 2 ** 28) % 2 ** 29 else vecNext v n e (vecPair v n e / d) d

theorem halfOf_lt (v n e u d : ℕ) : halfOf v n e u d < 2 ** 29 := by
  rw [halfOf]
  --> ⊢ (if u = 0 then (vecPair v n e / d + 268435456) % 536870912 else vecNext v n e (vecPair v n e / d) d) < 536870912
  split_ifs
  --> h✝ : u = 0  ⊢ (vecPair v n e / d + 268435456) % 536870912 < 536870912
  exacts [Nat.mod_lt _ (by decide), vecNext_lt ..]

/-- `2 ** 28` plus digit `u` of the line `v` in the slot `64 c + i`, for a tile of exponent `e`. -/
def digitOf (v c e u i : ℕ) : ℕ := halfOf v (c * 32 + i / 2) (e - 27 * u) u (if i % 2 = 0 then 2 ** 34 else 1)

theorem digitOf_lt (v c e u i : ℕ) : digitOf v c e u i < 2 ** 29 := halfOf_lt ..

theorem vecWord_eq {u : ℕ} (hv : v < 2 ** 32) (he : e < 1024)
    (hk : k = ((c * 1024 + (e - 27 * u)) * 2 + min u 1) * 2 ** 32 + v) :
    vecWord k i = digitOf v c e u (2 * i) * 2 ** 34 + digitOf v c e u (2 * i + 1) := by
  have e1 := (pair_inv (c * 1024 + (e - 27 * u)).lt_succ_self ((min_le_right u 1).trans_lt one_lt_two)).2
  --> e1 : ((c * 1024 + (e - 27 * u)) * 2 + min u 1) / 2 = c * 1024 + (e - 27 * u) ∧ ((c * 1024 + (e - 27 * u)) * 2 + min u 1) % 2 = min u 1
  have e2 := (pair_inv c.lt_succ_self ((e.sub_le (27 * u)).trans_lt he)).2
  --> e2 : (c * 1024 + (e - 27 * u)) / 1024 = c ∧ (c * 1024 + (e - 27 * u)) % 1024 = e - 27 * u
  have e3 (a : ℕ) := (pair_inv a.lt_succ_self hv).2
  --> e3 : ∀ (a : ℕ), (a * 4294967296 + v) / 4294967296 = a ∧ (a * 4294967296 + v) % 4294967296 = v
  have e4 : 2 * i / 2 = i ∧ (2 * i + 1) / 2 = i ∧ 2 * i % 2 = 0 ∧ (2 * i + 1) % 2 = 1 := by clear * -; omega
  rw [vecWord.plain, show k / 2 ** 43 = k / 2 ** 33 / 1024 by rw [Nat.div_div_eq_div_mul],
    show k / 2 ** 33 = k / 2 ** 32 / 2 by rw [Nat.div_div_eq_div_mul]]
  simp only [digitOf, halfOf, hk, e1, e2, e3, e4, Nat.min_eq_zero_iff, one_ne_zero, or_false, if_true, if_false,
    Nat.div_one, ite_mul, ite_add_ite]

/-- The digits add up to an integer that the last rounding represents. -/
theorem sum_halfOf (H : ∀ u, 228 + 27 * u ≤ e → NearMod (2 ** 29) 0.512 (vecPair v n (e - 27 * u) / d) (x / unitOf (e - 27 * u)))
    (hx : |x / unitOf e| ≤ 127 * 2 ** 21) (hk : 228 + 27 * k ≤ e) :
    ∃ z : ℤ, z % 4 = (vecPair v n (e - 27 * k) / d : ℕ) % 4 ∧ |z - x / unitOf (e - 27 * k)| ≤ 0.512 ∧
      ∑ u ∈ range (k + 1), (halfOf v n (e - 27 * u) u d - 2 ** 28) * unitOf (e - 27 * u) = z * unitOf (e - 27 * k) := by
  induction k with
  | zero =>
    --> hk : 228 + 27 * 0 ≤ e
    --> ⊢ ∃ z, z % 4 = ↑(vecPair v n (e - 27 * 0) / d) % 4 ∧ |↑z - x / unitOf (e - 27 * 0)| ≤ 0.512 ∧ ∑ u ∈ range (0 + 1), … = ↑z * unitOf (e - 27 * 0)
    have h := (H 0 hk).small ((add_le_add_left hx _).trans_lt (by norm_num))
    --> h : |↑((vecPair v n (e - 27 * 0) / d + 268435456) % 536870912) - 268435456 - x / unitOf (e - 27 * 0)| ≤ 0.512
    rw [zero_add, sum_range_one, halfOf, if_pos rfl]
    --> ⊢ ∃ z, … ∧ … ∧ (↑((vecPair v n (e - 27 * 0) / d + 268435456) % 536870912) - 268435456) * unitOf (e - 27 * 0) = ↑z * unitOf (e - 27 * 0)
    generalize _ / d = r at h ⊢
    --> r : ℕ;  h : |↑((r + 268435456) % 536870912) - 268435456 - x / unitOf (e - 27 * 0)| ≤ 0.512
    --> ⊢ ∃ z, z % 4 = ↑r % 4 ∧ … ∧ (↑((r + 268435456) % 536870912) - 268435456) * unitOf (e - 27 * 0) = ↑z * unitOf (e - 27 * 0)
    generalize e : (r + 2 ** 28) % 2 ** 29 = a at h ⊢
    --> H : ∀ (u : ℕ), 228 + 27 * u ≤ e✝ → NearMod 536870912 0.512 (vecPair v n (e✝ - 27 * u) / d) (x / unitOf (e✝ - 27 * u))
    --> hx : |x / unitOf e✝| ≤ 127 * 2097152;  hk : 228 + 27 * 0 ≤ e✝;  a : ℕ
    --> e : (r + 268435456) % 536870912 = a;  h : |↑a - 268435456 - x / unitOf (e✝ - 27 * 0)| ≤ 0.512
    --> ⊢ ∃ z, z % 4 = ↑r % 4 ∧ |↑z - x / unitOf (e✝ - 27 * 0)| ≤ 0.512 ∧ (↑a - 268435456) * unitOf (e✝ - 27 * 0) = ↑z * unitOf (e✝ - 27 * 0)
    exact ⟨a - 2 ** 28, by omega, by simpa using h⟩
  | succ k ih =>
    --> ih : 228 + 27 * k ≤ e → ∃ z, z % 4 = ↑(vecPair v n (e - 27 * k) / d) % 4 ∧ |↑z - x / unitOf (e - 27 * k)| ≤ 0.512 ∧ ∑ u ∈ range (k + 1), (↑(halfOf v n (e - 27 * u) u d) - 268435456) * unitOf (e - 27 * u) = ↑z * unitOf (e - 27 * k)
    --> hk : 228 + 27 * (k + 1) ≤ e
    --> ⊢ ∃ z, z % 4 = ↑(vecPair v n (e - 27 * (k + 1)) / d) % 4 ∧ |↑z - x / unitOf (e - 27 * (k + 1))| ≤ 0.512 ∧ ∑ u ∈ range (k + 1 + 1), … = ↑z * unitOf (e - 27 * (k + 1))
    obtain ⟨y, hy, h1, e1⟩ := ih (by omega)
    --> y : ℤ;  hy : y % 4 = ↑(vecPair v n (e - 27 * k) / d) % 4;  h1 : |↑y - x / unitOf (e - 27 * k)| ≤ 0.512
    --> e1 : ∑ u ∈ range (k + 1), (↑(halfOf v n (e - 27 * u) u d) - 268435456) * unitOf (e - 27 * u) = ↑y * unitOf (e - 27 * k)
    obtain ⟨z, hz, h2⟩ := (H _ hk).int
    --> z : ℤ;  hz : z % ↑536870912 = ↑(vecPair v n (e - 27 * (k + 1)) / d) % ↑536870912
    --> h2 : |↑z - x / unitOf (e - 27 * (k + 1))| ≤ 0.512
    rw [sum_range_succ, e1, halfOf, if_neg k.succ_ne_zero]
    --> ⊢ ∃ z, … ∧ … ∧ ↑y * unitOf (e - 27 * k) + (↑(vecNext v n (e - 27 * (k + 1)) (vecPair v n (e - 27 * (k + 1)) / d) d) - 268435456) * unitOf (e - 27 * (k + 1)) = ↑z * unitOf (e - 27 * (k + 1))
    rw [show e - 27 * k = e - 27 * (k + 1) + 27 by omega] at hy h1 ⊢
    --> hy : y % 4 = ↑(vecPair v n (e - 27 * (k + 1) + 27) / d) % 4
    --> h1 : |↑y - x / unitOf (e - 27 * (k + 1) + 27)| ≤ 0.512
    --> ⊢ ∃ z, … ∧ … ∧ ↑y * unitOf (e - 27 * (k + 1) + 27) + … = ↑z * unitOf (e - 27 * (k + 1))
    rw [unitOf_add, mul_comm (2 ^ 27), ← div_div] at h1
    --> h1 : |↑y - x / unitOf (e - 27 * (k + 1)) / 2 ^ 27| ≤ 0.512
    refine ⟨z, Int.ModEq.of_dvd (by decide) hz, h2, ?_⟩
    --> ⊢ ↑y * unitOf (e - 27 * (k + 1) + 27) + (↑(vecNext v n (e - 27 * (k + 1)) (vecPair v n (e - 27 * (k + 1)) / d) d) - 268435456) * unitOf (e - 27 * (k + 1)) = ↑z * unitOf (e - 27 * (k + 1))
    rw [← Int.cast_natCast, vecNext_eq hy hz, unitOf_add]
    --> ⊢ ↑y * (2 ^ 27 * unitOf (e - 27 * (k + 1))) + (↑(z - 134217728 * y + 268435456) - 268435456) * unitOf (e - 27 * (k + 1)) = ↑z * unitOf (e - 27 * (k + 1))
    · push_cast
      --> ⊢ … + (↑z - 134217728 * ↑y + 268435456 - 268435456) * unitOf (e - 27 * (k + 1)) = ↑z * unitOf (e - 27 * (k + 1))
      ring
    --> ⊢ |z - 134217728 * y| < 69206016
    · rify [abs_le, abs_lt] at h1 h2 ⊢
      --> h1 : -0.512 ≤ ↑y - x / unitOf (e - 27 * (k + 1)) / 2 ^ 27 ∧ ↑y - x / unitOf (e - 27 * (k + 1)) / 2 ^ 27 ≤ 0.512
      --> h2 : -0.512 ≤ ↑z - x / unitOf (e - 27 * (k + 1)) ∧ ↑z - x / unitOf (e - 27 * (k + 1)) ≤ 0.512
      --> ⊢ -69206016 < ↑z - 134217728 * ↑y ∧ ↑z - 134217728 * ↑y < 69206016
      constructor <;> linarith only [h1, h2]

theorem Rounds.near (H : Rounds v c f) (hi : i < 64) (he : 228 ≤ e ∧ e < 544) : NearMod (2 ** 29) 0.512
    (vecPair v (c * 32 + i / 2) e / if i % 2 = 0 then 2 ** 34 else 1) (f (64 * c + i) / unitOf e) := by
  replace H := H.pair (c * 32 + i / 2) (by omega) e he
  --> H : Halves (vecPair v (c * 32 + i / 2) e) (f (2 * (c * 32 + i / 2)) / unitOf e) (f (2 * (c * 32 + i / 2) + 1) / unitOf e)
  split_ifs
  --> h✝ : i % 2 = 0
  --> ⊢ NearMod 536870912 0.512 (vecPair v (c * 32 + i / 2) e / 17179869184) (f (64 * c + i) / unitOf e)
  · exact H.high.2.mono le_rfl (congrArg (f · * _) (by omega))
  --> h✝ : ¬i % 2 = 0
  --> ⊢ NearMod 536870912 0.512 (vecPair v (c * 32 + i / 2) e / 1) (f (64 * c + i) / unitOf e)
  · exact (Nat.div_one _).symm ▸ H.low.mono le_rfl (congrArg (f · * _) (by omega))

/-- The first `k + 1` digits of an entry give it to about half a unit of the last. -/
theorem Rounds.digits (H : Rounds v c f) (hi : i < 64) (hx : |f (64 * c + i)| ≤ upVal w) (hw : w < 0x8800)
    (hk : 228 + 27 * k ≤ w / 64) :
    |f (64 * c + i) - ∑ u ∈ range (k + 1), (digitOf v c (w / 64) u i - 2 ** 28) * unitOf (w / 64 - 27 * u)|
      ≤ 0.512 * unitOf (w / 64 - 27 * k) := by
  obtain ⟨z, -, h, e⟩ := sum_halfOf (fun _ _ => H.near hi (by omega))
    ((abs_div_of (hx.trans (upVal_le w)) (unitOf_pos _).le).trans_eq (mul_div_cancel_right₀ _ (unitOf_pos _).ne')) hk
  --> z : ℤ;  h : |↑z - f (64 * c + i) / unitOf (w / 64 - 27 * k)| ≤ 0.512
  --> e : ∑ u ∈ range (k + 1), (↑(halfOf v (c * 32 + i / 2) (w / 64 - 27 * u) u (if i % 2 = 0 then 17179869184 else 1)) - 268435456) * unitOf (w / 64 - 27 * u) = ↑z * unitOf (w / 64 - 27 * k)
  replace h := abs_mul_of h (abs_of_pos (unitOf_pos (w / 64 - 27 * k))).le
  --> h : |(↑z - …) * unitOf (w / 64 - 27 * k)| ≤ 0.512 * unitOf (w / 64 - 27 * k)
  rwa [sub_mul, ← e, div_mul_cancel₀ _ (unitOf_pos _).ne', abs_sub_comm] at h

end

end Kagome.Kernel

end

section -- Kernel.Frobenius


/-! Frobenius norms of matrices with natural numbers as indices. -/

namespace Kagome.Kernel

open Finset
open scoped Matrix.Norms.Frobenius

/-- The first `m` rows and `n` columns of `f` have a norm of at most `a`. -/
def Frob (m n : ℕ) (f : ℕ → ℕ → ℝ) (a : ℝ) : Prop := √(∑ r ∈ range m, ∑ j ∈ range n, f r j ^ 2) ≤ a

abbrev mat (m n : ℕ) (f : ℕ → ℕ → ℝ) := Matrix.of fun (r : Fin m) (j : Fin n) => f r j

variable {m n k r j : ℕ} {f g : ℕ → ℕ → ℝ} {a b c : ℝ}

theorem frob_iff : Frob m n f a ↔ ‖mat m n f‖ ≤ a := by
  rw [← Real.sqrt_sq (norm_nonneg _), frob_sq]
  --> ⊢ Frob m n f a ↔ √(∑ i, ∑ j, mat m n f i j ^ 2) ≤ a
  simp only [Frob, sum_range, Matrix.of_apply]

theorem frob_zero (h : ∀ r < m, ∀ j < n, f r j = 0) : Frob m n f 0 :=
  frob_iff.2 (norm_le_zero_iff.2 (Matrix.ext fun r j => h r r.2 j j.2))

namespace Frob

theorem nonneg (h : Frob m n f a) : 0 ≤ a := (Real.sqrt_le_iff.1 h).1

theorem sq_le (h : Frob m n f a) : ∑ r ∈ range m, ∑ j ∈ range n, f r j ^ 2 ≤ a ^ 2 := (Real.sqrt_le_iff.1 h).2

theorem row_le (h : Frob m n f a) (hr : r < m) : ∑ j ∈ range n, f r j ^ 2 ≤ a ^ 2 :=
  h.sq_le.trans' (single_le_sum (f := fun r => ∑ j ∈ range n, f r j ^ 2) (fun _ _ => by positivity) (mem_range.2 hr))

theorem abs_le (h : Frob m n f a) (hr : r < m) (hj : j < n) : |f r j| ≤ a :=
  abs_le_of_sq_le_sq ((single_le_sum (fun j _ => sq_nonneg (f r j)) (mem_range.2 hj)).trans (h.row_le hr)) h.nonneg

theorem of_abs_le (hm : m ≤ k) (hn : n ≤ k) (ha : 0 ≤ a) (h : ∀ r < m, ∀ j < n, |f r j| ≤ a) : Frob m n f (k * a) := by
  refine frob_iff.2 (frob_le (by positivity) ((sum_le_sum fun (r : Fin m) _ => sum_le_sum fun (j : Fin n) _ =>
    sq_le_sq.2 ((h _ r.2 _ j.2).trans (le_abs_self a))).trans ?_))
  --> ⊢ ∑ i, ∑ i, a ^ 2 ≤ (↑k * a) ^ 2
  simp only [sum_const, card_fin, nsmul_eq_mul]
  --> ⊢ ↑m * (↑n * a ^ 2) ≤ (↑k * a) ^ 2
  grw [hm, hn, mul_pow, ← mul_assoc, ← sq]

theorem mono (h : Frob m n f a) (hab : a ≤ b) (e : ∀ r < m, ∀ j < n, f r j = g r j) : Frob m n g b :=
  le_of_eq_of_le (congrArg _ (sum_congr rfl fun r hr => sum_congr rfl fun j hj => by
    --> ⊢ g r j ^ 2 = f r j ^ 2
    rw [e r (mem_range.1 hr) j (mem_range.1 hj)])) (le_trans h hab)

theorem add (hf : Frob m n f a) (hg : Frob m n g b) : Frob m n (fun r j => f r j + g r j) (a + b) :=
  frob_iff.2 (norm_add_le_of_le (frob_iff.1 hf) (frob_iff.1 hg) :)

theorem smul (h : Frob m n f a) (hc : 0 ≤ c ∧ c ≤ 1) : Frob m n (fun r j => c * f r j) a :=
  frob_iff.2 <| (norm_smul_le c _).trans <|
    (mul_le_of_le_one_left (norm_nonneg _) ((abs_of_nonneg hc.1).trans_le hc.2)).trans (frob_iff.1 h)

theorem sum {I : Finset ℕ} {f : ℕ → ℕ → ℕ → ℝ} {a : ℕ → ℝ} (h : ∀ i ∈ I, Frob m n (f i) (a i)) :
    Frob m n (fun r j => ∑ i ∈ I, f i r j) (∑ i ∈ I, a i) := by
  refine frob_iff.2 (le_of_eq_of_le (congrArg _ ?_) (norm_sum_le_of_le I fun i hi => frob_iff.1 (h i hi)))
  --> ⊢ (mat m n fun r j => ∑ i ∈ I, f i r j) = ∑ b ∈ I, mat m n (f b)
  ext
  --> i✝ : Fin m;  j✝ : Fin n
  --> ⊢ mat m n (fun r j => ∑ i ∈ I, f i r j) i✝ j✝ = (∑ b ∈ I, mat m n (f b)) i✝ j✝
  simp only [Matrix.sum_apply, Matrix.of_apply]

theorem mul (hf : OpLe (mat m k f) a) (hg : Frob n k g b) : Frob m n (fun r j => ∑ i ∈ range k, f r i * g j i) (a * b) := by
  simp only [frob_iff, sum_range] at hg ⊢
  --> hg : ‖mat n k g‖ ≤ b  ⊢ ‖mat m n fun r j => ∑ i, f r ↑i * g j ↑i‖ ≤ a * b
  exact (norm_op_mul hf ((Matrix.frobenius_norm_transpose _).trans_le hg) :)

theorem op (h : Frob m n f a) : OpLe (mat m n f) a := opLe_of_norm (frob_iff.1 h)

end Frob

end Kagome.Kernel

end

section -- Joined.Value.Kernel.Strips




/-! Strips of lines, and the norms of their tiles (Numerics/Strips.py). -/

namespace Kagome.Kernel

noncomputable section

open Finset
open Numerics

variable {c d e g h i k n o r s I : ℕ}

/-- The entry of line `r` of strip `g` in slot `i`. -/
def stripVal (g r i : ℕ) : ℝ :=
  if g < 3 * nPart then partX (lineMul (64 * g) + r) (g / nPart) i else matM (stripSec g) i (64 * (g - 3 * nPart) + r)

def tileVal (g I r i : ℕ) : ℝ := stripVal g r (64 * (colAt (stripSec g) + I) + i)

/-- The squared norm of a tile of `M`. -/
def tileSq (c d : ℕ) : ℝ := ∑ r ∈ range 64, ∑ i ∈ range 64, matM (colSec c) (64 * d + i) (64 * c + r) ^ 2

theorem lineMul_eq (hg : g < 3 * nPart) (hr : r < 64) :
    lineMul (64 * g + r) = secAt (stripSec g) + (rowData (g % nBand) + r) := by
  have e : (64 * g + r) / 64 = g ∧ (64 * g + r) % 64 = r ∧ 64 * g + r < 192 * nPart := by omega
  simp only [lineMul, e, if_true]

/-- The fields of the number of a strip of rows. -/
theorem row_strip (hh : h < 3) (hs : s < nSec) (hk : k < nBand) (e : g = h * nPart + (s * nBand + k)) :
    g < 3 * nPart ∧ g / nPart = h ∧ stripSec g = s ∧ g % nBand = k ∧
      stripLen g = min (rowData (k + 1)) (secN s) - rowData k ∧ lineMul (64 * g) = secAt s + rowData k := by
  have h1 := pair_inv hs hk
  --> h1 : s * nBand + k < nSec * nBand ∧ (s * nBand + k) / nBand = s ∧ (s * nBand + k) % nBand = k
  have h2 := e ▸ pair_inv (n := nPart) hh h1.1
  --> h2 : g < 3 * nPart ∧ g / nPart = h ∧ g % nPart = s * nBand + k
  have h3 : g % nBand = k := by rw [← Nat.mod_mod_of_dvd (b := nPart) g (dvd_mul_left ..), h2.2.2, h1.2.2]
  have h4 := lineMul_eq (r := 0) h2.1 (by decide)
  --> h4 : lineMul (64 * g + 0) = secAt (stripSec g) + (rowData (g % nBand) + 0)
  simp only [add_zero] at h4
  --> h4 : lineMul (64 * g) = secAt (stripSec g) + rowData (g % nBand)
  simp only [stripLen, stripSec, h1, h2, h3, h4, if_true, and_self]

theorem row_inv (hg : g < 3 * nPart) : ∃ h < 3, ∃ s < nSec, ∃ k < nBand, g = h * nPart + (s * nBand + k) := by
  have h1 : g % nPart < nSec * nBand := Nat.mod_lt _ (Nat.pos_of_lt_mul_left hg)
  exact ⟨_, Nat.div_lt_of_lt_mul (hg.trans_eq (mul_comm ..)), _, Nat.div_lt_of_lt_mul (h1.trans_eq (mul_comm ..)),
    _, Nat.mod_lt (g % nPart) (Nat.pos_of_lt_mul_left h1), by rw [Nat.div_add_mod', Nat.div_add_mod']⟩

theorem col_strip (hg : g < nStrip) (h : ¬g < 3 * nPart) :
    g - 3 * nPart < nCol ∧ stripSec g = colSec (g - 3 * nPart) ∧ stripLen g = 64 :=
  ⟨by rw [nStrip] at hg; omega, if_neg h, if_neg h⟩

theorem tileSq_eq (hg : g < nStrip) (h : ¬g < 3 * nPart) (I : ℕ) :
    ∑ r ∈ range (stripLen g), ∑ i ∈ range 64, tileVal g I r i ^ 2 = tileSq (g - 3 * nPart) (colAt (stripSec g) + I) := by
  simp only [tileSq, tileVal, stripVal, if_neg h, col_strip hg h]

theorem row_lt (hg : g < 3 * nPart) : g < nStrip := Nat.lt_add_right _ hg

theorem lineOf_col (h : ¬g < 3 * nPart) (hr : r < 64) : lineOf (64 * g + r) = lineM (64 * (g - 3 * nPart) + r) := by
  rw [lineOf, stripLen, if_neg (c := _ < _) (by omega), if_neg (by omega), if_neg (by omega)]
  --> ⊢ lineM (64 * g + r - 192 * nPart) = lineM (64 * (g - 3 * nPart) + r)
  exact congrArg _ (by omega)

theorem out_strip (ho : o < nStrip * nBand) : outStrip o < nStrip := Nat.div_lt_of_lt_mul (ho.trans_eq (mul_comm ..))

theorem depthOf_mono : Monotone depthOf := fun _ _ h => by grw [depthOf, depthOf, h]

theorem sum_tailPart (g d n : ℕ) : ∑ k ∈ range n, tailPart g (d + k)
    = ∑ I ∈ Ico (depthOf d) (min (depthOf (d + n)) (secCols (stripSec g))), upVal (leftKey (leftAt g + I)) ^ 2 := by
  simp only [tailPart, ← sum_Ico_eq_sum_range fun I => upVal (leftKey (leftAt g + I)) ^ 2, ← Ico_filter_lt, sum_filter]
  --> ⊢ (∑ k ∈ range n, ∑ a ∈ Ico (depthOf (d + k)) (depthOf (d + k + 1)), if a < secCols (stripSec g) then upVal (leftKey (leftAt g + a)) ^ 2 else 0) = ∑ a ∈ Ico (depthOf d) (depthOf (d + n)), if a < secCols (stripSec g) then upVal (leftKey (leftAt g + a)) ^ 2 else 0
  induction n with
  --> ⊢ (∑ k ∈ range 0, …) = ∑ a ∈ Ico (depthOf d) (depthOf (d + 0)), …
  | zero => simp only [sum_range_zero, add_zero, Ico_self, sum_empty]
  --> ih : (∑ k ∈ range n, ∑ a ∈ Ico (depthOf (d + k)) (depthOf (d + k + 1)), if a < secCols (stripSec g) then upVal (leftKey (leftAt g + a)) ^ 2 else 0) = ∑ a ∈ Ico (depthOf d) (depthOf (d + n)), if a < secCols (stripSec g) then upVal (leftKey (leftAt g + a)) ^ 2 else 0
  --> ⊢ (∑ k ∈ range (n + 1), …) = ∑ a ∈ Ico (depthOf d) (depthOf (d + (n + 1))), …
  | succ n ih => rw [sum_range_succ, ih, sum_Ico_consecutive _ (depthOf_mono le_self_add) (depthOf_mono le_self_add), add_assoc]

variable [Fact Facts]

theorem rowData_zero : rowData 0 = 0 := by asserted

theorem rowData_succ : ∀ k < nBand, rowData k ≤ rowData (k + 1) ∧ rowData (k + 1) ≤ rowData k + 64 := by asserted

theorem sector_le : ∀ s < nSec, secN s ≤ rowData nBand ∧ secCols s ≤ depthOf 64 := by asserted

theorem colKey_lt : ∀ c < nCol, colKey c < 0xffff := by asserted

theorem leftKey_lt : ∀ n < 3 * nBand * nCol, leftKey n < 0xffff := by asserted

theorem tailKey_lt : ∀ n < 3 * nPart * 64, tailKey n < 0xffff := by asserted

theorem stripSec_lt (hg : g < nStrip) : stripSec g < nSec := by
  by_cases h : g < 3 * nPart
  --> h : g < 3 * nPart
  · obtain ⟨_, hh, _, hs, _, hk, e⟩ := row_inv h
    --> hh : w✝² < 3;  hs : w✝¹ < nSec;  hk : w✝ < nBand;  e : g = w✝² * nPart + (w✝¹ * nBand + w✝)
    rwa [(row_strip hh hs hk e).2.2.1]
  --> h : ¬g < 3 * nPart
  · exact (col_strip hg h).2.1 ▸ colSec_lt (col_strip hg h).1

theorem tile_col (hg : g < nStrip) (hI : I < secCols (stripSec g)) :
    colAt (stripSec g) + I < nCol ∧ colSec (colAt (stripSec g) + I) = stripSec g :=
  columns.inv (stripSec_lt hg) hI

theorem out_left (ho : o < nStrip * nBand) (hh : h < 3) :
    outLeft o h < 3 * nPart ∧ stripSec (outLeft o h) = stripSec (outStrip o) ∧ stripLen (outLeft o h) = outLen o ∧
      ∀ r i, stripVal (outLeft o h) r i = partX (outRow o + r) h i := by
  have key {h} (hh : h < 3) :=
    row_strip hh (stripSec_lt (out_strip ho)) (o.mod_lt (Nat.pos_of_lt_mul_left ho)) (outLeft.eq_1 o h)
  --> key : ∀ {h : ℕ}, h < 3 → outLeft o h < 3 * nPart ∧ outLeft o h / nPart = h ∧ stripSec (outLeft o h) = stripSec (outStrip o) ∧ outLeft o h % nBand = o % nBand ∧ stripLen (outLeft o h) = min (rowData (o % nBand + 1)) (secN (stripSec (outStrip o))) - rowData (o % nBand) ∧ lineMul (64 * outLeft o h) = secAt (stripSec (outStrip o)) + rowData (o % nBand)
  simp only [stripVal, outLen, outRow, key hh, key three_pos, if_true, implies_true, and_self]

theorem stripLen_le (g : ℕ) : stripLen g ≤ 64 := by
  by_cases h : g < 3 * nPart
  --> h : g < 3 * nPart
  · obtain ⟨_, hh, _, hs, k, hk, e⟩ := row_inv h
    --> hh : w✝¹ < 3;  hs : w✝ < nSec;  k : ℕ;  hk : k < nBand;  e : g = w✝¹ * nPart + (w✝ * nBand + k)
    grw [(row_strip hh hs hk e).2.2.2.2.1, min_le_left, (rowData_succ k hk).2, Nat.add_sub_cancel_left]
  --> h : ¬g < 3 * nPart
  · exact (if_neg h).le

theorem row_line (hg : g < 3 * nPart) (hr : r < stripLen g) : lineMul (64 * g + r) = lineMul (64 * g) + r ∧
    lineMul (64 * g) + r ∈ mults layout (stripSec g) ∧ lineOf (64 * g + r) = lineX (lineMul (64 * g) + r) (g / nPart) := by
  have h1 := hr.trans_le (stripLen_le g)
  --> h1 : r < 64
  have e1 : lineMul (64 * g + r) = lineMul (64 * g + 0) + r := by
    rw [lineMul_eq hg h1, lineMul_eq hg (by decide), add_zero, add_assoc]
  have e2 : (64 * g + r) / 64 = g ∧ (64 * g + r) % 64 = r ∧ 64 * g + r < 192 * nPart := by omega
  rw [add_zero] at e1
  --> e1 : lineMul (64 * g + r) = lineMul (64 * g) + r
  refine ⟨e1, ?_, by simp only [lineOf, e1, e2, if_neg hr.not_ge, if_true]⟩
  --> ⊢ lineMul (64 * g) + r ∈ mults layout (stripSec g)
  rw [stripLen, if_pos hg, lt_tsub_iff_left, lt_min_iff] at hr
  --> hr : rowData (g % nBand) + r < rowData (g % nBand + 1) ∧ rowData (g % nBand) + r < secN (stripSec g)
  rw [← e1, lineMul_eq hg h1, mem_mults]
  --> ⊢ secAt (stripSec g) + (rowData (g % nBand) + r) < layout.nMult ∧ stripSec g = layout.secOf (secAt (stripSec g) + (rowData (g % nBand) + r))
  have hs := stripSec_lt (row_lt hg)
  --> hs : stripSec g < nSec
  exact ⟨secAt_lt hs hr.2, (secOf_secAt hs hr.2).symm⟩

/-! ### Norms -/

theorem le_leftKey (hg : g < 3 * nPart) (hI : I < secCols (stripSec g)) :
    Frob (stripLen g) 64 (tileVal g I) (upVal (leftKey (leftAt g + I))) := by
  have hc := tile_col (row_lt hg) hI
  --> hc : colAt (stripSec g) + I < nCol ∧ colSec (colAt (stripSec g) + I) = stripSec g
  obtain ⟨h, hh, s, hs, k, hk, e⟩ := row_inv hg
  --> h : ℕ;  hh : h < 3;  s : ℕ;  hs : s < nSec;  k : ℕ;  hk : k < nBand
  --> e : g = h * nPart + (s * nBand + k)
  obtain ⟨-, rfl, rfl, rfl, -⟩ := row_strip hh hs hk e
  --> hh : g / nPart < 3;  hs : stripSec g < nSec;  hk : g % nBand < nBand
  --> e : g = g / nPart * nPart + (stripSec g * nBand + g % nBand)
  have h1 := pair_inv hh hk
  --> h1 : g / nPart * nBand + g % nBand < 3 * nBand ∧ (g / nPart * nBand + g % nBand) / nBand = g / nPart ∧ (g / nPart * nBand + g % nBand) % nBand = g % nBand
  have h2 := pair_inv h1.1 hc.1
  --> h2 : (g / nPart * nBand + g % nBand) * nCol + (colAt (stripSec g) + I) < 3 * nBand * nCol ∧ ((g / nPart * nBand + g % nBand) * nCol + (colAt (stripSec g) + I)) / nCol = g / nPart * nBand + g % nBand ∧ ((g / nPart * nBand + g % nBand) * nCol + (colAt (stripSec g) + I)) % nCol = colAt (stripSec g) + I
  rw [← add_assoc, ← leftAt] at h2
  --> h2 : leftAt g + I < 3 * nBand * nCol ∧ (leftAt g + I) / nCol = g / nPart * nBand + g % nBand ∧ (leftAt g + I) % nCol = colAt (stripSec g) + I
  refine (?_ : KeyUp _ _) (leftKey_lt _ h2.1)
  --> ⊢ KeyUp (leftKey (leftAt g + I)) √(∑ r ∈ range (stripLen g), ∑ j ∈ range 64, tileVal g I r j ^ 2)
  simp only [leftKey, h1, h2, hc, ← e]
  --> ⊢ KeyUp (leftFind g (colAt (stripSec g) + I) 40 (min (33728 - 2 * planC (min (lineMul (64 * g)) (nMult - 1))) (colKey (colAt (stripSec g) + I) - planC (min (lineMul (64 * g)) (nMult - 1)) * 3 / 4 - 640) / 64 + 3)) …
  refine keyUp_find (leftFind.eq_1 _ _) fun _ => .sum fun r hr => .min ?_
  --> r : ℕ;  hr : r ∈ range (stripLen g)
  --> ⊢ SqUp x✝ (leftLine (lineOf (64 * g + r)) (colAt (stripSec g) + I) x✝) (∑ j ∈ range 64, tileVal g I r j ^ 2)
  have := row_line hg (mem_range.1 hr)
  --> this : lineMul (64 * g + r) = lineMul (64 * g) + r ∧ lineMul (64 * g) + r ∈ mults layout (stripSec g) ∧ lineOf (64 * g + r) = lineX (lineMul (64 * g) + r) (g / nPart)
  simp only [this, tileVal, stripVal, if_pos hg]
  --> ⊢ SqUp x✝ (leftLine (lineX (lineMul (64 * g) + r) (g / nPart)) (colAt (stripSec g) + I) x✝) (∑ x ∈ range 64, partX (lineMul (64 * g) + r) (g / nPart) (64 * (colAt (stripSec g) + I) + x) ^ 2)
  exact leftLine_le (mem_mults.1 this.2.1).1 hh hc.1

/-- `tailKey` bounds the norm of the tiles of a strip of rows from `depthOf d` on. -/
theorem le_tailKey (hg : g < 3 * nPart) (hd : d < 64) :
    √(∑ I ∈ Ico (depthOf d) (secCols (stripSec g)), ∑ r ∈ range (stripLen g), ∑ i ∈ range 64, tileVal g I r i ^ 2)
      ≤ upVal (tailKey (64 * g + d)) := by
  have e : (64 * g + d) / 64 = g ∧ (64 * g + d) % 64 = d ∧ 64 * g + d < 3 * nPart * 64 := by omega
  have h := tailKey_lt _ e.2.2
  --> h : tailKey (64 * g + d) < 65535
  rw [tailKey] at h ⊢
  --> h : realUp √(∑ d_1 ∈ range (64 - (64 * g + d) % 64), tailPart ((64 * g + d) / 64) ((64 * g + d) % 64 + d_1)) < 65535
  --> ⊢ … ≤ upVal (realUp √(∑ d_1 ∈ range (64 - (64 * g + d) % 64), tailPart ((64 * g + d) / 64) ((64 * g + d) % 64 + d_1)))
  refine (Real.sqrt_le_sqrt ?_).trans (le_realUp h)
  --> ⊢ ∑ I ∈ …, … ≤ ∑ d_1 ∈ range (64 - (64 * g + d) % 64), …
  rw [e.1, e.2.1, sum_tailPart, Nat.add_sub_cancel' hd.le, min_eq_right (sector_le _ (stripSec_lt (row_lt hg))).2]
  --> ⊢ … ≤ ∑ I ∈ Ico (depthOf d) (secCols (stripSec g)), upVal (leftKey (leftAt g + I)) ^ 2
  exact sum_le_sum fun I hI => (le_leftKey hg (mem_Ico.1 hI).2).sq_le

theorem tileSq_comm (hc : c < nCol) (hd : d < nCol ∧ colSec d = colSec c) : tileSq c d = tileSq d c :=
  sum_comm.trans <| sum_congr rfl fun r hr => sum_congr rfl fun i hi => by
    --> ⊢ matM (colSec c) (64 * d + r) (64 * c + i) ^ 2 = matM (colSec d) (64 * c + i) (64 * d + r) ^ 2
    rw [hd.2, matM_symm (colSec_lt hc) (hd.2 ▸ col_mem hd.1 (mem_range.1 hr)) (col_mem hc (mem_range.1 hi))]

theorem le_colKey {T : Finset ℕ} (hc : c < nCol) (h : ∀ d ∈ T, d < nCol ∧ colSec d = colSec c) :
    √(∑ d ∈ T, tileSq c d) ≤ upVal (colKey c) := by
  have h1 := colKey_lt _ hc
  --> h1 : colKey c < 65535
  rw [colKey] at h1 ⊢
  --> h1 : realUp √(colSq c) < 65535  ⊢ √(∑ d ∈ T, tileSq c d) ≤ upVal (realUp √(colSq c))
  grw [← le_realUp h1, ← col_le hc, sum_le_sum_of_subset_of_nonneg (fun d hd => mem_Ico.2 (colSec_eq.1 (h d hd)).2)
    fun _ _ _ => by rw [tileSq]; positivity, sum_Ico_eq_sum_range, Nat.add_sub_cancel_left]
  --> ⊢ √(∑ k ∈ range (secCols (colSec c)), tileSq c (colAt (colSec c) + k)) ≤ √(∑ r ∈ range 64, ∑ i ∈ slots (colSec c), matM (colSec c) i (64 * c + r) ^ 2)
  simp only [sum_cols]
  --> ⊢ … ≤ √(∑ x ∈ range 64, ∑ I ∈ range (secCols (colSec c)), ∑ i ∈ range 64, matM (colSec c) (64 * (colAt (colSec c) + I) + i) (64 * c + x) ^ 2)
  exact Real.sqrt_le_sqrt sum_comm.le

/-- Like `le_tailKey`, for a strip of `M`. -/
theorem le_cutKey (hg : g < nStrip) (h : ¬g < 3 * nPart) (d : ℕ) :
    √(∑ I ∈ Ico (depthOf d) (secCols (stripSec g)), ∑ r ∈ range (stripLen g), ∑ i ∈ range 64, tileVal g I r i ^ 2)
      ≤ upVal (cutKey g d) := by
  obtain ⟨hc, e, -⟩ := col_strip hg h
  --> hc : g - 3 * nPart < nCol;  e : stripSec g = colSec (g - 3 * nPart)
  have h1 (I) (hI : I ∈ Ico (depthOf d) _) := (tile_col hg (mem_Ico.1 hI).2).imp_right (·.trans e)
  --> h1 : ∀ I ∈ Ico (depthOf d) (secCols (stripSec g)), colAt (stripSec g) + I < nCol ∧ colSec (colAt (stripSec g) + I) = colSec (g - 3 * nPart)
  simp only [tileSq_eq hg h, cutKey]
  --> ⊢ √(∑ x ∈ …, tileSq (g - 3 * nPart) (colAt (stripSec g) + x)) ≤ upVal (min (colKey (g - 3 * nPart)) (farKey (stripSec g) d))
  refine min_rec' (KeyUp · _) (fun _ => ?_) (fun h2 => ?_) (min_lt_of_left_lt (colKey_lt _ hc))
  --> x✝ : colKey (g - 3 * nPart) < 65535  ⊢ … ≤ upVal (colKey (g - 3 * nPart))
  · simpa only [sum_map] using! le_colKey (T := .map (addLeftEmbedding _) _) hc (forall_mem_map.2 h1)
  --> h2 : farKey (stripSec g) d < 65535  ⊢ … ≤ upVal (farKey (stripSec g) d)
  · rw [farKey] at h2 ⊢
    --> h2 : realUp √(∑ i ∈ range (secCols (stripSec g) - depthOf d), upVal (colKey (colAt (stripSec g) + (depthOf d + i))) ^ 2) < 65535
    --> ⊢ … ≤ upVal (realUp √(∑ i ∈ range (secCols (stripSec g) - depthOf d), upVal (colKey (colAt (stripSec g) + (depthOf d + i))) ^ 2))
    grw [← le_realUp h2, ← sum_Ico_eq_sum_range fun I => upVal (colKey (colAt (stripSec g) + I)) ^ 2]
    --> ⊢ … ≤ √(∑ k ∈ Ico (depthOf d) (secCols (stripSec g)), upVal (colKey (colAt (stripSec g) + k)) ^ 2)
    refine Real.sqrt_le_sqrt (sum_le_sum fun I hI => ?_)
    --> I : ℕ;  hI : I ∈ Ico (depthOf d) (secCols (stripSec g))
    --> ⊢ tileSq (g - 3 * nPart) (colAt (stripSec g) + I) ≤ upVal (colKey (colAt (stripSec g) + I)) ^ 2
    rw [tileSq_comm hc (h1 I hI), ← sum_singleton (tileSq _)]
    --> ⊢ ∑ x ∈ {g - 3 * nPart}, tileSq (colAt (stripSec g) + I) x ≤ upVal (colKey (colAt (stripSec g) + I)) ^ 2
    exact (Real.sqrt_le_iff.1 (le_colKey (h1 I hI).1 (by simp only [mem_singleton, forall_eq, hc, h1 I hI, and_self]))).2

end

end Kagome.Kernel

end

section -- Joined.Value.Kernel.Winograd




/-! Dot products of digits, and the template `winoGram` of Numerics/Winograd.py. -/

namespace Kagome.Kernel

noncomputable section

open Finset
open Numerics

variable {a b f g : ℕ → ℕ} {x y : ℕ → ℕ → ℕ} {last : ℕ → ℕ → ℕ → ℕ} {d i j l n u v w : ℕ} {δ t : ℝ}

def digitVal (v : ℕ) : ℝ := v - 2 ** 28

/-- `v` is a digit, and within `δ` of `t`. -/
def NearDigit (δ : ℝ) (v : ℕ) (t : ℝ) : Prop := v ≤ 2 ** 29 ∧ |digitVal v - t| ≤ δ

theorem NearMod.digit (H : NearMod (2 ** 29) δ v t) (h : |t| + δ < 2 ** 28) : NearDigit δ ((v + 2 ** 28) % 2 ** 29) t :=
  ⟨(Nat.mod_lt _ (by decide)).le, H.small h⟩

/-! ### Winograd's identity -/

/-- Word `i` of the digits `a`, on the left of a product if `side = 0`, and on the right if `side = 1`. -/
def wordOf (a : ℕ → ℕ) (side i : ℕ) : ℕ := a (2 * i + (1 - side)) * 2 ** 34 + a (2 * i + side)

def winoDot (n : ℕ) (f g : ℕ → ℕ) : ℕ := ∑ i ∈ range n, winoMul (f i + g i)

/-- The product with a vector of zeros. It has the terms that depend on only one side. -/
def winoFix (n : ℕ) (f : ℕ → ℕ) : ℕ := winoDot n f fun _ => ZEROS

theorem winoMul_eq (hu : u ≤ 2 ** 29) (hv : v ≤ 2 ** 29) : winoMul (i * 2 ** 34 + u + (j * 2 ** 34 + v)) = (i + j) * (u + v) := by
  rw [winoMul]
  --> ⊢ … / 17179869184 * ((i * 17179869184 + u + (j * 17179869184 + v)) % 4294967296) = (i + j) * (u + v)
  exact congrArg₂ _ (by omega) (by omega)

theorem zeros_eq : ZEROS = 2 ** 28 * 2 ** 34 + 2 ** 28 := by decide

theorem winograd (h : ∀ i, a i ≤ 2 ** 29 ∧ b i ≤ 2 ** 29) (n : ℕ) : ∑ i ∈ range (2 * n), digitVal (a i) * digitVal (b i)
    = winoDot n (wordOf a 0) (wordOf b 1) + n * 2 ^ 58 - (winoFix n (wordOf a 0) + winoFix n (wordOf b 1)) := by
  simp only [show (n * 2 ^ 58 : ℝ) = ∑ _ ∈ range n, 2 ^ 58 by simp, winoFix, winoDot, wordOf, zeros_eq, winoMul_eq, h,
    Nat.reduceLeDiff, sum_chunks, Nat.cast_sum, ← sum_sub_distrib, ← sum_add_distrib]
  --> ⊢ ∑ k ∈ range n, ∑ i ∈ range 2, digitVal (a (2 * k + i)) * digitVal (b (2 * k + i)) = ∑ x ∈ range n, (↑((a (2 * x + (1 - 0)) + b (2 * x + (1 - 1))) * (a (2 * x + 0) + b (2 * x + 1))) + 2 ^ 58 - (↑((a (2 * x + (1 - 0)) + 268435456) * (a (2 * x + 0) + 268435456)) + ↑((b (2 * x + (1 - 1)) + 268435456) * (b (2 * x + 1) + 268435456))))
  exact sum_congr rfl fun _ _ => by push_cast [sum_range_succ, sum_range_zero, add_zero, digitVal]; /-> x✝ : x✝¹ ∈ range n  ⊢ 0 + (↑(a (2 * x✝¹)) - 268435456) * (↑(b (2 * x✝¹)) - 268435456) + (↑(a (2 * x✝¹ + 1)) - 268435456) * (↑(b (2 * x✝¹ + 1)) - 268435456) = (↑(a (2 * x✝¹ + 1)) + ↑(b (2 * x✝¹))) * (↑(a (2 * x✝¹)) + ↑(b (2 * x✝¹ + 1))) + 2 ^ 58 - ((↑(a (2 * x✝¹ + 1)) + 268435456) * (↑(a (2 * x✝¹)) + 268435456) + (↑(b (2 * x✝¹)) + 268435456) * (↑(b (2 * x✝¹ + 1)) + 268435456)) -/ ring

/-- The order in which `leftDot` and the jobs add up 32 terms, and a term `a` that is 0. -/
theorem sum_unrolled (f : ℕ → ℕ) (e : ∀ i < 4, a i = 0) : ∑ i ∈ range 32, f (31 - i) = ∑ i ∈ range 4,
    (a i + (f (i + 0) + f (i + 4) + (f (i + 8) + f (i + 12))) + (f (i + 16) + f (i + 20) + (f (i + 24) + f (i + 28)))) := by
  simp only [sum_range_succ, sum_range_zero, e, Nat.reduceAdd, Nat.reduceSub, Nat.reduceLT]
  ring

/-! ### Symmetric products

The first five definitions are `Digit`, `X`, `Y`, `Dot` and `Run` of the template. -/

def gramDigit (x : ℕ → ℕ → ℕ) (n l i k : ℕ) : ℕ := if i < n ∧ k < l then x i k else 2 ** 28

def gramLeft (x : ℕ → ℕ → ℕ) (w t : ℕ) : ℕ := x (t / w) (2 * (t % w) + 1) * 2 ** 34 + x (t / w) (2 * (t % w))

def gramRight (x y : ℕ → ℕ → ℕ) (w t : ℕ) : ℕ :=
  y (2 * (t % w)) (gramLeft x w t % 2 ** 34) * 2 ** 34 + y (2 * (t % w) + 1) (gramLeft x w t / 2 ** 34)

def gramDot (f g : ℕ → ℕ) (u v : ℕ) : ℕ :=
  letI z k := winoMul (f (u - k) + g (v - k))
  letI q k := z (k + 3) + z (k + 2) + (z (k + 1) + z k)
  q 28 + q 24 + q 20 + q 16 + q 12 + q 8 + q 4 + q 0

def gramRun (x y : ℕ → ℕ → ℕ) (w i j : ℕ) : ℕ := ∑ k ∈ range w, gramDot (gramLeft x (32 * w)) (gramRight x y (32 * w))
  (max (i * (32 * w) + 31 + 32 * k) 31) (max (j * (32 * w) + 31 + 32 * k) 31) % 2 ** 57

def winoGram (x y : ℕ → ℕ → ℕ) (last : ℕ → ℕ → ℕ → ℕ) (n l p q : ℕ) : ℕ :=
  let run := gramRun (gramDigit x n l) y ((l + 63) / 64)
  let fix (t : ℕ) := 2 ** 57 - (if t < n then run t n else run n (t - n)) % 2 ** 57
  let low (i j : ℕ) := if j ≤ i ∧ i < n then last i j (run i j + fix i + fix (n + j)) else 0
  low (32 * (max p q / 32) + max p q % 32) (min p q)

theorem winoGram_comm : winoGram x y last n l i j = winoGram x y last n l j i := by
  rw [winoGram, winoGram, max_comm, min_comm]

theorem gramDot_eq : gramDot f g (max (u + 31) 31) (max (v + 31) 31) = winoDot 32 (f <| u + ·) (g <| v + ·) := by
  simp only [gramDot, max_eq_left le_add_self, Nat.add_sub_assoc, Nat.reduceAdd, Nat.reduceLeDiff, Nat.reduceSub]
  simp only [winoDot, sum_range_succ, sum_range_zero, zero_add, add_assoc]

theorem gramRun_near (h : ∀ k, x j k ≤ 2 ** 29) :
    NearMod (2 ** 57) 0 (gramRun x y w i j) (winoDot (32 * w) (wordOf (x i) 0) (wordOf (fun k => y k (x j k)) 1)) := by
  refine (NearMod.self _).congr ?_
  --> ⊢ winoDot (32 * w) (wordOf (x i) 0) (wordOf (fun k => y k (x j k)) 1) % 144115188075855872 = gramRun x y w i j % 144115188075855872
  rw [gramRun, ← sum_nat_mod, winoDot, sum_chunks]
  --> ⊢ (∑ k ∈ range w, ∑ i_1 ∈ range 32, winoMul (wordOf (x i) 0 (32 * k + i_1) + wordOf (fun k => y k (x j k)) 1 (32 * k + i_1))) % 144115188075855872 = (∑ i_1 ∈ range w, gramDot (gramLeft x (32 * w)) (gramRight x y (32 * w)) (max (i * (32 * w) + 31 + 32 * i_1) 31) (max (j * (32 * w) + 31 + 32 * i_1) 31)) % 144115188075855872
  simp only [add_right_comm _ 31, gramDot_eq, winoDot]
  --> ⊢ … = (∑ x_1 ∈ range w, ∑ x_2 ∈ range 32, winoMul (gramLeft x (32 * w) (i * (32 * w) + 32 * x_1 + x_2) + gramRight x y (32 * w) (j * (32 * w) + 32 * x_1 + x_2))) % 144115188075855872
  refine congrArg (· % _) (sum_congr rfl fun k hk => sum_congr rfl fun r hr => ?_)
  --> k : ℕ;  hk : k ∈ range w;  r : ℕ;  hr : r ∈ range 32
  --> ⊢ winoMul (wordOf (x i) 0 (32 * k + r) + wordOf (fun k => y k (x j k)) 1 (32 * k + r)) = winoMul (gramLeft x (32 * w) (i * (32 * w) + 32 * k + r) + gramRight x y (32 * w) (j * (32 * w) + 32 * k + r))
  have e (i : ℕ) := (pair_inv i.lt_succ_self (pair_inv (mem_range.1 hk) (mem_range.1 hr)).1).2
  --> e : ∀ (i : ℕ), (i * (w * 32) + (k * 32 + r)) / (w * 32) = i ∧ (i * (w * 32) + (k * 32 + r)) % (w * 32) = k * 32 + r
  replace h (a k : ℕ) := (pair_inv (n := 2 ** 34) a.lt_succ_self ((h k).trans_lt (by decide))).2
  --> h : ∀ (a k : ℕ), (a * 17179869184 + x j k) / 17179869184 = a ∧ (a * 17179869184 + x j k) % 17179869184 = x j k
  simp only [mul_comm _ 32] at e
  --> e : ∀ (i : ℕ), (i * (32 * w) + (32 * k + r)) / (32 * w) = i ∧ (i * (32 * w) + (32 * k + r)) % (32 * w) = 32 * k + r
  simp only [gramRight, gramLeft, add_assoc, e, h, wordOf, Nat.reduceSub, add_zero]

theorem winoGram_near (hi : i < n) (hj : j ≤ i) (h : ∀ k < l, x i k ≤ 2 ** 29 ∧ x j k ≤ 2 ** 29)
    (hy : ∀ k, y k (2 ** 28) = 2 ** 28 ∧ ∀ z ≤ 2 ** 29, y k z ≤ 2 ** 29) : ∃ v, winoGram x y last n l i j = last i j v ∧
    NearMod (2 ** 57) 0 v (∑ k ∈ range l, digitVal (x i k) * digitVal (y k (x j k))) := by
  have hl : l ≤ 2 * (32 * ((l + 63) / 64)) := by omega
  simp only [winoGram, max_eq_left hj, min_eq_right hj, Nat.div_add_mod, if_pos hi, if_neg (n.le_add_right j).not_gt, add_tsub_cancel_left]
  --> ⊢ ∃ v, (if j ≤ i ∧ i < n then last i j (gramRun (gramDigit x n l) y ((l + 63) / 64) i j + (144115188075855872 - gramRun (gramDigit x n l) y ((l + 63) / 64) i n % 144115188075855872) + (144115188075855872 - gramRun (gramDigit x n l) y ((l + 63) / 64) n j % 144115188075855872)) else 0) = last i j v ∧ …
  generalize (l + 63) / 64 = w at hl ⊢
  --> w : ℕ;  hl : l ≤ 2 * (32 * w)
  --> ⊢ ∃ v, (if j ≤ i ∧ i < n then last i j (gramRun (gramDigit x n l) y w i j + (144115188075855872 - gramRun (gramDigit x n l) y w i n % 144115188075855872) + (144115188075855872 - gramRun (gramDigit x n l) y w n j % 144115188075855872)) else 0) = last i j v ∧ …
  have le {i k} (h : i < n ∧ k < l → x i k ≤ 2 ** 29) : gramDigit x n l i k ≤ 2 ** 29 :=
    iteInduction (motive := (· ≤ 2 ** 29)) h fun _ => by decide
  have h1 (k) := le fun e => (h k e.2).1
  --> h1 : ∀ (k : ℕ), gramDigit x n l i k ≤ 536870912
  have h2 (k) := le fun e => (h k e.2).2
  --> h2 : ∀ (k : ℕ), gramDigit x n l j k ≤ 536870912
  have F {v t} (H : NearMod (2 ** 57) 0 v t) := H.mod.neg (Nat.mod_lt _ (by decide)).le
  --> F : ∀ {v : ℕ} {t : ℝ}, NearMod 144115188075855872 0 v t → NearMod 144115188075855872 0 (144115188075855872 - v % 144115188075855872) (-t)
  refine ⟨_, if_pos ⟨hj, hi⟩, ((((gramRun_near h2).add (F (gramRun_near fun _ => le (·.1.false.elim)))).add
    (F (gramRun_near h2))).shift (64 * w)).mono (by simp) ?_⟩
  --> ⊢ ↑(winoDot (32 * w) (wordOf (gramDigit x n l i) 0) (wordOf (fun k => y k (gramDigit x n l j k)) 1)) + -↑(winoDot (32 * w) (wordOf (gramDigit x n l i) 0) (wordOf (fun k => y k (gramDigit x n l n k)) 1)) + -↑(winoDot (32 * w) (wordOf (gramDigit x n l n) 0) (wordOf (fun k => y k (gramDigit x n l j k)) 1)) + ↑144115188075855872 * ↑(64 * w) = ∑ k ∈ range l, …
  rw [← sum_range_ite hl]
  --> ⊢ … = ∑ k ∈ range (2 * (32 * w)), if k < l then … else 0
  refine .trans ?_ ((winograd (fun k => ⟨h1 k, (hy k).2 _ (h2 k)⟩) _).symm.trans (sum_congr rfl fun k _ => ?_))
  --> ⊢ … = ↑(winoDot (32 * w) (wordOf (gramDigit x n l i) 0) (wordOf (fun k => y k (gramDigit x n l j k)) 1)) + ↑(32 * w) * 2 ^ 58 - (↑(winoFix (32 * w) (wordOf (gramDigit x n l i) 0)) + ↑(winoFix (32 * w) (wordOf (fun k => y k (gramDigit x n l j k)) 1)))
  · have e (k) : gramDigit x n l n k = 2 ** 28 := if_neg (·.1.false)
    simp only [winoFix, winoDot, wordOf, e, hy, ← zeros_eq, add_comm ZEROS]
    push_cast
    ring
  --> k : ℕ;  x✝ : k ∈ range (2 * (32 * w))
  --> ⊢ digitVal (gramDigit x n l i k) * digitVal (y k (gramDigit x n l j k)) = …
  · simp only [gramDigit, hi, hj.trans_lt hi, true_and]
    --> ⊢ digitVal (if k < l then x i k else 268435456) * digitVal (y k (if k < l then x j k else 268435456)) = …
    split_ifs
    --> h✝ : k < l  ⊢ digitVal (x i k) * digitVal (y k (x j k)) = digitVal (x i k) * digitVal (y k (x j k))
    exacts [rfl, by rw [digitVal]; /-> h✝ : ¬k < l  ⊢ (↑268435456 - 268435456) * digitVal (y k 268435456) = 0 -/ ring]

theorem NearMod.round (H : NearMod (2 ** 57) 0 v t) (hd : d ≤ 2 ** 28) (h : |t| < 2 ** 28 * d) :
    NearDigit 1 (winoRound d i j v) (t / d) := by
  obtain ⟨z, hz, H⟩ := H.int
  --> z : ℤ;  hz : z % ↑144115188075855872 = ↑v % ↑144115188075855872;  H : |↑z - t| ≤ 0
  obtain rfl := eq_of_abs_sub_nonpos H
  --> H✝ : NearMod 144115188075855872 0 v ↑z;  h : |↑z| < 268435456 * ↑d;  H : |↑z - ↑z| ≤ 0
  --> ⊢ NearDigit 1 (winoRound d i j v) (↑z / ↑d)
  replace h := abs_lt.1 (mod_cast h : |z| < 2 ** 28 * d)
  --> h : -(↑268435456 * ↑d) < z ∧ z < ↑268435456 * ↑d
  have ⟨e, le, d0⟩ : ((v + 2 ** 28 * d) % 2 ** 57 : ℕ) = z + 2 ** 28 * d ∧ (v + 2 ** 28 * d) % 2 ** 57 ≤ d * 2 ** 29 ∧ d ≠ 0 := by omega
  have N := div_near ((v + 2 ** 28 * d) % 2 ** 57) d
  --> N : |↑((v + 268435456 * d) % 144115188075855872 / d) - (↑((v + 268435456 * d) % 144115188075855872) / ↑d - 1 / 2)| ≤ 1 / 2
  refine ⟨Nat.div_le_of_le_mul le, ?_⟩
  --> ⊢ |digitVal (winoRound d i j v) - ↑z / ↑d| ≤ 1
  rw [← winoRound.eq_1 d i j] at N
  --> N : |↑(winoRound d i j v) - (↑((v + 268435456 * d) % 144115188075855872) / ↑d - 1 / 2)| ≤ 1 / 2
  generalize _ % 2 ** 57 = b at e N
  --> b : ℕ;  e : ↑b = z + 268435456 * ↑d;  N : |↑(winoRound d i j v) - (↑b / ↑d - 1 / 2)| ≤ 1 / 2
  rify at e
  --> e : ↑b = ↑z + 268435456 * ↑d
  rw [e, add_div, mul_div_cancel_right₀ _ (Nat.cast_ne_zero.2 d0), abs_le] at N
  --> N : -(1 / 2) ≤ ↑(winoRound d i j v) - (↑z / ↑d + 268435456 - 1 / 2) ∧ ↑(winoRound d i j v) - (↑z / ↑d + 268435456 - 1 / 2) ≤ 1 / 2
  rw [digitVal, abs_le]
  --> ⊢ -1 ≤ ↑(winoRound d i j v) - 268435456 - ↑z / ↑d ∧ ↑(winoRound d i j v) - 268435456 - ↑z / ↑d ≤ 1
  constructor <;> linarith only [N.1, N.2]

/-- By Cauchy–Schwarz, all entries of `xxᵀ/d` fit in a digit if the diagonal does. -/
theorem winoGram_square (hx : ∀ i < n, ∀ j < l, x i j ≤ 2 ** 29) (hd : d ≤ 2 ** 28)
    (h : ∀ i < n, ∑ j : Fin l, digitVal (x i j) ^ 2 < 2 ** 28 * d) (i) (hi : i < n) (j) (hj : j < n) :
    NearDigit 1 (winoGram x winoSame (winoRound d) n l i j) ((∑ k : Fin l, digitVal (x i k) * digitVal (x j k)) / d) := by
  wlog e : j ≤ i generalizing i j
  --> this : ∀ i < n, ∀ j < n, j ≤ i → NearDigit 1 (winoGram x winoSame (winoRound d) n l i j) ((∑ k, digitVal (x i ↑k) * digitVal (x j ↑k)) / ↑d)
  --> e : ¬j ≤ i
  · simpa only [winoGram_comm (i := j), mul_comm] using this j hj i hi (le_of_not_ge e)
  --> e : j ≤ i
  obtain ⟨v, e, H⟩ := winoGram_near (y := winoSame) (last := winoRound d) hi e (fun k hk => ⟨hx i hi k hk, hx j hj k hk⟩)
    fun _ => ⟨rfl, fun _ => id⟩
  --> v : ℕ;  e : winoGram x winoSame (winoRound d) n l i j = winoRound d i j v
  --> H : NearMod 144115188075855872 0 v (∑ k ∈ range l, digitVal (x i k) * digitVal (winoSame k (x j k)))
  rw [sum_range] at H
  --> H : NearMod 144115188075855872 0 v (∑ i_1, digitVal (x i ↑i_1) * digitVal (winoSame (↑i_1) (x j ↑i_1)))
  refine e ▸ H.round hd (abs_lt_of_sq_lt_sq ((sum_mul_sq_le_sq_mul_sq ..).trans_lt ?_) (by positivity))
  --> ⊢ (∑ i_1, digitVal (x i ↑i_1) ^ 2) * ∑ i, digitVal (winoSame (↑i) (x j ↑i)) ^ 2 < (268435456 * ↑d) ^ 2
  exact (mul_lt_mul'' (h i hi) (h j hj) (by positivity) (by positivity)).trans_eq (sq _).symm

end

end Kagome.Kernel

end

section -- Joined.Value.Kernel.Tiles





/-! The planes of digits of each tile, and where their vectors are kept (Numerics/Tiles.py). -/

namespace Kagome.Kernel

noncomputable section

open Finset
open Numerics

plain_eq leftWord leftFix leftDigit leftRow

attribute [local irreducible] vecWord vecCode tileKey tileLen stripDepth digitOf

variable {g i k n r u v w I : ℕ} {a b : ℕ → ℕ}

theorem stripDepth_row (hg : g < 3 * nPart) : stripDepth g = secCols (stripSec g) := by rw [stripDepth, if_pos hg]

theorem stripDepth_le (g : ℕ) : stripDepth g ≤ secCols (stripSec g) := by
  rw [stripDepth]
  --> ⊢ (if g < 3 * nPart then secCols (stripSec g) else min (depthOf (stripCut g)) (secCols (stripSec g))) ≤ secCols (stripSec g)
  split
  --> h✝ : g < 3 * nPart  ⊢ secCols (stripSec g) ≤ secCols (stripSec g)
  exacts [le_rfl, min_le_right ..]

theorem stripCut_lt (g : ℕ) : stripCut g < 64 := by
  rw [show stripCut = fun g => bisect (fun d => planSpare g (d - 1)) 64 0 from rfl]
  --> ⊢ (fun g => bisect (fun d => planSpare g (d - 1)) 64 0) g < 64
  exact bisect_lt _ (by decide) 0

/-! ### Planes -/

def tileDigit (g I u r : ℕ) : ℕ → ℕ :=
  digitOf (lineOf (64 * g + r)) (colAt (stripSec g) + I) (tileKey (tileAt g + I) / 64) u

/-- Entry `i` of line `r`, in plane `u` of tile `I` of strip `g`. -/
def planeVal (g I u r i : ℕ) : ℝ := (tileDigit g I u r i - 2 ** 28) * unitOf (tileKey (tileAt g + I) / 64 - 27 * u)

/-- Tile `I` of strip `g`, less its first `k` planes. -/
def tileRest (g I k r i : ℕ) : ℝ := tileVal g I r i - ∑ u ∈ range k, planeVal g I u r i

theorem tileRest_zero : tileRest g I 0 = tileVal g I := funext₂ fun _ _ => sub_zero _

theorem le_of_tileLen (h : u < tileLen n) : 228 + 27 * u ≤ tileKey n / 64 := by
  rw [tileLen, lt_min_iff] at h
  --> h : u < (tileKey n / 64 - 201) / 27 ∧ u < if (tileKey n / 64 - 201) / 27 = 0 then 0 else planLen (tileStrip n) (n - tileAt (tileStrip n))
  replace h := h.1
  --> h : u < (tileKey n / 64 - 201) / 27
  omega

theorem restKey_succ (h : 228 + 27 * u ≤ w / 64) : upVal (restKey w (u + 1)) = 33 * unitOf (w / 64 - 27 * u) := by
  rw [restKey, if_neg u.succ_ne_zero, upVal]
  --> ⊢ ↑(64 + (64 * (w / 64 + 5 - 27 * (u + 1)) + 2) % 64) * unitOf ((64 * (w / 64 + 5 - 27 * (u + 1)) + 2) / 64 + 21) = 33 * unitOf (w / 64 - 27 * u)
  simp only [chunk_inv _ (show 2 ∈ range 64 by decide), show w / 64 - 27 * u = w / 64 + 5 - 27 * (u + 1) + 21 + 1 by omega]
  --> ⊢ ↑(64 + 2) * unitOf (w / 64 + 5 - 27 * (u + 1) + 21) = 33 * unitOf (w / 64 + 5 - 27 * (u + 1) + 21 + 1)
  rw [unitOf_add (_ + 21)]
  --> ⊢ ↑(64 + 2) * unitOf (w / 64 + 5 - 27 * (u + 1) + 21) = 33 * (2 ^ 1 * unitOf (w / 64 + 5 - 27 * (u + 1) + 21))
  ring

/-- `‖X‖⁴_op ≤ ‖XXᵀ‖²`. -/
theorem opLe_of_dots {f : ℕ → ℕ → ℝ} {d : ℕ → ℕ → ℕ} {x : ℝ} (hx : 0 ≤ x)
    (h : ∀ r < n, ∀ j < n, |∑ i ∈ range k, f r i * f j i| ≤ d r j * x ^ 2) :
    OpLe (mat n k f) (√√(∑ r ∈ range n, ∑ j ∈ range (r + 1), min (r + 1 - j) 2 * d r j ^ 2 : ℕ) * x) := by
  refine .transpose (A := (mat n k f).transpose) (.of_gram (by positivity) ?_)
  --> ⊢ OpLe ((mat n k f).transpose.transpose * (mat n k f).transpose) (… ^ 2)
  generalize e : (∑ r ∈ range n, _ : ℕ) = S
  --> S : ℕ;  e : ∑ r ∈ range n, ∑ j ∈ range (r + 1), min (r + 1 - j) 2 * d r j ^ 2 = S
  --> ⊢ OpLe ((mat n k f).transpose.transpose * (mat n k f).transpose) ((√√↑S * x) ^ 2)
  suffices H : Frob n n (fun r j => ∑ i ∈ range k, f r i * f j i) _ by simpa only [sum_range] using! H.op
  --> ⊢ Frob n n (fun r j => ∑ i ∈ range k, f r i * f j i) ((√√↑S * x) ^ 2)
  refine Real.sqrt_le_iff.2 ⟨sq_nonneg _, ?_⟩
  --> ⊢ ∑ r ∈ range n, ∑ j ∈ range n, (fun r j => ∑ i ∈ range k, f r i * f j i) r j ^ 2 ≤ ((√√↑S * x) ^ 2) ^ 2
  rw [mul_pow, mul_pow, Real.sq_sqrt (Real.sqrt_nonneg _), Real.sq_sqrt (Nat.cast_nonneg _), ← e,
    sum_share id fun _ _ _ _ => by simp only [mul_comm]]
  --> ⊢ 2 * ∑ p ∈ range n, ∑ q ∈ range n, share id p q * … p q ^ 2 ≤ ↑(∑ r ∈ range n, ∑ j ∈ range (r + 1), min (r + 1 - j) 2 * d r j ^ 2) * (x ^ 2) ^ 2
  simp only [Nat.cast_sum, mul_sum, sum_mul, share_eq, id]
  --> ⊢ ∑ x ∈ range n, ∑ i ∈ range n, 2 * (↑(min (x + 1 - i) 2) / 2 * (∑ i_1 ∈ range k, f x i_1 * f i i_1) ^ 2) ≤ ∑ x_1 ∈ range n, ∑ i ∈ range (x_1 + 1), ↑(min (x_1 + 1 - i) 2 * d x_1 i ^ 2) * (x ^ 2) ^ 2
  refine sum_le_sum fun r hr => ?_
  --> r : ℕ;  hr : r ∈ range n
  --> ⊢ ∑ i ∈ range n, 2 * (↑(min (r + 1 - i) 2) / 2 * (∑ i_1 ∈ range k, f r i_1 * f i i_1) ^ 2) ≤ ∑ i ∈ range (r + 1), ↑(min (r + 1 - i) 2 * d r i ^ 2) * (x ^ 2) ^ 2
  rw [mem_range] at hr
  --> hr : r < n
  rw [← sum_subset (range_mono (Nat.add_one_le_of_lt hr)) fun j _ hj => by
    --> j : ℕ;  x✝ : j ∈ range n;  hj : j ∉ range (r + 1)
    --> ⊢ 2 * (↑(min (r + 1 - j) 2) / 2 * (∑ i ∈ range k, f r i * f j i) ^ 2) = 0
    simp [Nat.sub_eq_zero_of_le (not_lt.1 (mem_range.not.1 hj))]]
  --> ⊢ ∑ x ∈ range (r + 1), 2 * (↑(min (r + 1 - x) 2) / 2 * (∑ i ∈ range k, f r i * f x i) ^ 2) ≤ …
  refine sum_le_sum fun j hj => ?_
  --> j : ℕ;  hj : j ∈ range (r + 1)
  --> ⊢ 2 * (↑(min (r + 1 - j) 2) / 2 * (∑ i ∈ range k, f r i * f j i) ^ 2) ≤ ↑(min (r + 1 - j) 2 * d r j ^ 2) * (x ^ 2) ^ 2
  grw [← sq_abs, h r hr j ((mem_range.1 hj).trans_le hr), Nat.cast_mul, Nat.cast_pow]
  --> ⊢ 2 * (↑(min (r + 1 - j) 2) / 2 * (↑(d r j) * x ^ 2) ^ 2) ≤ ↑(min (r + 1 - j) 2) * ↑(d r j) ^ 2 * (x ^ 2) ^ 2
  exact le_of_eq (by ring)

/-! ### Vectors -/

/-- The vector of line `r` in plane `u` of tile `I` of strip `g`. -/
def vecOf (g I u r : ℕ) : ℕ := lineAt (64 * g + r) + (planeOf g I + u)

/-- Vector `v` has the digits `a`. -/
structure Vec (v : ℕ) (a : ℕ → ℕ) : Prop where
  lt : ∀ i, a i < 2 ** 29
  word : vecWord (vecCode v) = wordOf a 1

/-- Word `i` of vector `v`, with its halves exchanged. -/
def swapWord (v i : ℕ) : ℕ := vecWord (vecCode v) i % 2 ** 32 * 2 ** 34 + vecWord (vecCode v) i / 2 ** 34

/-- Winograd's identity, with `f` applied to each of its four terms. -/
def vecDot (u v : ℕ) (f : ℕ → ℕ) : ℝ :=
  f (winoDot 32 (swapWord u) (vecWord (vecCode v))) + f (2 ** 63) - (f (winoFix 32 (swapWord u)) + f (winoFix 32 (vecWord (vecCode v))))

theorem vecDot_near (u v e f : ℕ) : |vecDot u v (·) * (2 ^ e / 2 ^ f) - vecDot u v (· * 2 ^ e / 2 ^ f)| ≤ 2 := by
  have h (z : ℕ) : (z : ℝ) * (2 ^ e / 2 ^ f) - (z * 2 ^ e / 2 ^ f : ℕ) ∈ Set.Icc 0 1 := by
    rw [← Nat.floor_div_eq_div (K := ℝ), mul_div]
    --> ⊢ ↑z * 2 ^ e / 2 ^ f - ↑⌊↑(z * 2 ^ e) / ↑(2 ^ f)⌋₊ ∈ Set.Icc 0 1
    push_cast
    --> ⊢ ↑z * 2 ^ e / 2 ^ f - ↑⌊↑z * 2 ^ e / 2 ^ f⌋₊ ∈ Set.Icc 0 1
    exact ⟨Nat.zero_le_self_sub_floor (by positivity), (Nat.self_sub_floor_lt_one _).le⟩
  replace h (a b) := abs_sub_le_of_nonneg_of_le (h a).1 (h a).2 (h b).1 (h b).2
  --> h : ∀ (a b : ℕ), |↑a * (2 ^ e / 2 ^ f) - ↑(a * 2 ^ e / 2 ^ f) - (↑b * (2 ^ e / 2 ^ f) - ↑(b * 2 ^ e / 2 ^ f))| ≤ 1
  rw [vecDot, vecDot]
  --> ⊢ |(↑(winoDot 32 (swapWord u) (vecWord (vecCode v))) + ↑9223372036854775808 - (↑(winoFix 32 (swapWord u)) + ↑(winoFix 32 (vecWord (vecCode v))))) * (2 ^ e / 2 ^ f) - (↑(winoDot 32 (swapWord u) (vecWord (vecCode v)) * 2 ^ e / 2 ^ f) + ↑(9223372036854775808 * 2 ^ e / 2 ^ f) - (↑(winoFix 32 (swapWord u) * 2 ^ e / 2 ^ f) + ↑(winoFix 32 (vecWord (vecCode v)) * 2 ^ e / 2 ^ f)))| ≤ 2
  generalize winoDot .. = a, 2 ** 63 = b, winoFix 32 (swapWord u) = c, winoFix 32 (vecWord _) = d
  --> a b c d : ℕ
  --> ⊢ |(↑a + ↑b - (↑c + ↑d)) * (2 ^ e / 2 ^ f) - (↑(a * 2 ^ e / 2 ^ f) + ↑(b * 2 ^ e / 2 ^ f) - (↑(c * 2 ^ e / 2 ^ f) + ↑(d * 2 ^ e / 2 ^ f)))| ≤ 2
  exact le_of_eq_of_le (congrArg _ (by ring)) ((abs_add_of (h a c) (h b d)).trans_eq one_add_one_eq_two)

theorem Vec.swap (H : Vec v a) : swapWord v = wordOf a 0 := funext fun i => by
  --> ⊢ swapWord v i = wordOf a 0 i
  have := H.lt (2 * i + 1)
  --> this : a (2 * i + 1) < 536870912
  simp only [swapWord, H.word, wordOf, Nat.reduceSub]
  --> ⊢ (a (2 * i + 0) * 17179869184 + a (2 * i + 1)) % 4294967296 * 17179869184 + (a (2 * i + 0) * 17179869184 + a (2 * i + 1)) / 17179869184 = a (2 * i + 1) * 17179869184 + a (2 * i + 0)
  exact congrArg₂ (· * _ + ·) (by omega) (by omega)

theorem Vec.dot (A : Vec u a) (B : Vec v b) : vecDot u v (·) = ∑ i ∈ range 64, digitVal (a i) * digitVal (b i) := by
  rw [vecDot, A.swap, B.word, winograd (fun i => ⟨(A.lt i).le, (B.lt i).le⟩) 32]
  --> ⊢ ↑(winoDot 32 (wordOf a 0) (wordOf b 1)) + ↑9223372036854775808 - (↑(winoFix 32 (wordOf a 0)) + ↑(winoFix 32 (wordOf b 1))) = ↑(winoDot 32 (wordOf a 0) (wordOf b 1)) + ↑32 * 2 ^ 58 - (↑(winoFix 32 (wordOf a 0)) + ↑(winoFix 32 (wordOf b 1)))
  ring

theorem leftWord_eq (hv : v < nLeft) (hi : i ∈ range 32) : leftWord (32 * v + i) = swapWord v i := by
  simp only [leftWord.plain, chunk_inv v hi, if_pos hv, swapWord, leftCode]

/-- The unrolled loops of `leftDot` and `jobRun.dot` read each word once. -/
theorem unroll_dot (f : ℕ → ℕ → ℕ) (e : ∀ i < 4, a i = 0) :
    letI z i k := f (u + 31 - (i + k)) (v + 31 - (i + k))
    ∑ i ∈ range 4, (a i + (z i 0 + z i 4 + (z i 8 + z i 12)) + (z i 16 + z i 20 + (z i 24 + z i 28)))
      = ∑ i ∈ range 32, f (u + i) (v + i) := by
  rw [← sum_unrolled (fun i => f (u + 31 - i) (v + 31 - i)) e]
  --> ⊢ ∑ i ∈ range 32, f (u + 31 - (31 - i)) (v + 31 - (31 - i)) = ∑ i ∈ range 32, f (u + i) (v + i)
  refine sum_congr rfl fun i hi => ?_
  --> i : ℕ;  hi : i ∈ range 32  ⊢ f (u + 31 - (31 - i)) (v + 31 - (31 - i)) = f (u + i) (v + i)
  rw [Nat.add_sub_assoc (Nat.sub_le ..), Nat.add_sub_assoc (Nat.sub_le ..), Nat.sub_sub_self (mem_range_succ_iff.1 hi)]

variable [Fact Facts]

theorem nLeft_le : 32 * nLeft ≤ LAST := by rw [LAST]; /-> ⊢ 32 * nLeft ≤ 137895936 -/ asserted

theorem tileKey_bound : ∀ t < nTile, tileKey t < 0x8800 := by asserted

theorem planeKey_lt : ∀ k < nPlane, planeKey k < 0xffff := by asserted

theorem Vec.dot_le (A : Vec u a) (B : Vec v b) (hu : u < nLeft) (hv : v < nLeft) :
    |∑ i ∈ range 64, digitVal (a i) * digitVal (b i)| ≤ leftDot u v * 92682 ^ 2 := by
  have e (i) : leftMul (swapWord u i) (swapWord v i) = winoMul (swapWord u i + vecWord (vecCode v) i) ∧
      winoMul (swapWord v i + ZEROS) = winoMul (vecWord (vecCode v) i + ZEROS) := by
    simp only [A.swap, B.swap, B.word, wordOf, zeros_eq, winoMul_eq, (A.lt _).le, (B.lt _).le, Nat.reduceLeDiff, Nat.reduceSub]
    --> ⊢ leftMul (a (2 * i + 1) * 17179869184 + a (2 * i + 0)) (b (2 * i + 1) * 17179869184 + b (2 * i + 0)) = (a (2 * i + 1) + b (2 * i + 0)) * (a (2 * i + 0) + b (2 * i + 1)) ∧ (b (2 * i + 1) + 268435456) * (b (2 * i + 0) + 268435456) = (b (2 * i + 0) + 268435456) * (b (2 * i + 1) + 268435456)
    have := And.intro (A.lt (2 * i + 0)) (B.lt (2 * i + 0))
    --> this : a (2 * i + 0) < 536870912 ∧ b (2 * i + 0) < 536870912
    rw [leftMul]
    --> ⊢ (… / 17179869184 + … % 1073741824) * ((a (2 * i + 1) * 17179869184 + a (2 * i + 0)) % 4294967296 + (b (2 * i + 1) * 17179869184 + b (2 * i + 0)) / 17179869184) = … ∧ …
    exact ⟨congrArg₂ _ (by omega) (by omega), mul_comm ..⟩
  have h {u} (hu : u < nLeft) := min_eq_left ((Nat.mul_le_mul_left 32 hu.le).trans nLeft_le)
  --> h : ∀ {u : ℕ}, u < nLeft → min (32 * u) LAST = 32 * u
  have unroll (u v) := unroll_dot (u := u) (v := v) (fun i j => leftMul (leftWord i) (leftWord j)) fun _ _ => rfl
  simp only [zero_add] at unroll
  have : leftDot u v = |vecDot u v (· * 2 ^ 0 / 2 ^ 33)| + 2 := by
    rw [leftDot, unroll, ← LAST]
    --> ⊢ ↑(natDist ((∑ i ∈ range 32, leftMul (leftWord (min (32 * u) LAST + i)) (leftWord (min (32 * v) LAST + i))) / 8589934592 + 1073741824) (leftFix u / 8589934592 + leftFix v / 8589934592) + 2) = …
    simp +contextual only [h hu, h hv, leftFix.plain, leftWord_eq hu, leftWord_eq hv, ← ZEROS.eq_1, e, Nat.cast_add, natDist_eq,
      vecDot, winoFix, winoDot, Nat.reducePow, mul_one, Nat.reduceDiv, Nat.cast_two]
  rw [← A.dot B, abs_le]
  --> ⊢ (-(↑(leftDot u v) * 92682 ^ 2) ≤ vecDot u v fun x => x) ∧ (vecDot u v fun x => x) ≤ ↑(leftDot u v) * 92682 ^ 2
  linarith [abs_le.1 (vecDot_near u v 0 33), abs_le.1 (eq_sub_of_add_eq this.symm).le]

theorem tiles : Intervals nStrip tileAt stripDepth tileStrip := ⟨fun _ => tileAt.eq_1 _, rfl,
  (Nat.le_mul_of_pos_left _ (by decide)).trans_lt (by asserted : nLine < 2 ** 32)⟩

theorem planes : Intervals nTile planeAt tileLen planeTile := ⟨fun _ => planeAt.eq_1 _, rfl, by asserted⟩

theorem lines : Intervals nLine lineAt (fun n => if n % 64 < stripLen (n / 64) then planeOf (n / 64) (stripDepth (n / 64)) else 0)
    vecLine := ⟨fun _ => lineAt.eq_1 _, rfl, by asserted⟩

theorem plane_lt (hI : I < stripDepth g) (hu : u < tileLen (tileAt g + I)) :
    planeOf g I + u < planeOf g (stripDepth g) ∧ planeAt (tileAt g) + (planeOf g I + u) = planeAt (tileAt g + I) + u := by
  have := planes.lt (Nat.add_lt_add_left hI _) hu
  --> this : planeAt (tileAt g + I) + u < planeAt (tileAt g + stripDepth g)
  have := planes.mono (Nat.le_add_right (tileAt g) I)
  --> this : planeAt (tileAt g) ≤ planeAt (tileAt g + I)
  unfold planeOf
  --> ⊢ planeAt (tileAt g + I) - planeAt (tileAt g) + u < planeAt (tileAt g + stripDepth g) - planeAt (tileAt g) ∧ planeAt (tileAt g) + (planeAt (tileAt g + I) - planeAt (tileAt g) + u) = planeAt (tileAt g + I) + u
  omega

theorem vecOf_inv (hI : I < stripDepth g) (hu : u < tileLen (tileAt g + I)) (hr : r < stripLen g) :
    (∀ n > g, vecOf g I u r < lineAt (64 * n)) ∧ (g < nStrip → vecLine (vecOf g I u r) = 64 * g + r) := by
  have h := hr.trans_le (stripLen_le g)
  --> h : r < 64
  refine ⟨fun _ _ => lines.lt (by omega) ?_, fun _ => (lines.inv (by rw [nLine]; omega) ?_).2⟩ <;>
    simp only [chunk_inv g (mem_range.2 h), if_pos hr, plane_lt hI hu]

variable (hg : g < nStrip) (hI : I < stripDepth g)
include hg hI

theorem tileKey_at :
    tileKey (tileAt g + I) = if g < 3 * nPart then leftKey (leftAt g + I) else tileNorm (tileTwin (tileAt g + I)) := by
  simp only [tileKey, tiles.inv hg hI, Nat.add_sub_cancel_left]

theorem tileKey_lt : tileKey (tileAt g + I) < 0x8800 := tileKey_bound _ ((tiles.inv hg hI).1)

theorem tileNorm_up : KeyUp (tileNorm (tileAt g + I)) √(∑ r ∈ range (stripLen g), ∑ i ∈ range 64, tileVal g I r i ^ 2) := by
  simp only [tileNorm, tileCol, tiles.inv hg hI, Nat.add_sub_cancel_left]
  --> ⊢ KeyUp (if g < 3 * nPart ∨ tileTwin (tileAt g + I) < tileAt g + I then 65535 else tileFind g (colAt (stripSec g) + I) 40 ((min (colKey (g - 3 * nPart)) (colKey (colAt (stripSec g) + I)) - (33728 - max (colKey (g - 3 * nPart)) (colKey (colAt (stripSec g) + I))) / 9) / 64 + 4)) …
  split_ifs with h
  --> h : g < 3 * nPart ∨ tileTwin (tileAt g + I) < tileAt g + I
  --> ⊢ KeyUp 65535 √(∑ r ∈ range (stripLen g), ∑ i ∈ range 64, tileVal g I r i ^ 2)
  · exact fun h => absurd h (lt_irrefl _)
  --> h : ¬(g < 3 * nPart ∨ tileTwin (tileAt g + I) < tileAt g + I)
  --> ⊢ KeyUp (tileFind g (colAt (stripSec g) + I) 40 …) …
  replace h := (not_or.1 h).1
  --> h : ¬g < 3 * nPart
  refine keyUp_find (tileFind.eq_1 _ _) fun _ => ?_
  --> ⊢ SqUp x✝ (∑ r ∈ range 16, min (cellLine (lineOf (64 * g + 4 * r)) (colAt (stripSec g) + I) x✝) 144115188075855872) …
  obtain ⟨hc, e⟩ := col_strip hg h
  --> hc : g - 3 * nPart < nCol;  e : stripSec g = colSec (g - 3 * nPart) ∧ stripLen g = 64
  have h2 := tile_col hg (hI.trans_le (stripDepth_le g))
  --> h2 : colAt (stripSec g) + I < nCol ∧ colSec (colAt (stripSec g) + I) = stripSec g
  simp only [tileVal, stripVal, if_neg h, e] at h2 ⊢
  --> h2 : colAt (colSec (g - 3 * nPart)) + I < nCol ∧ colSec (colAt (colSec (g - 3 * nPart)) + I) = colSec (g - 3 * nPart)
  --> ⊢ SqUp x✝ (∑ x ∈ range 16, min (cellLine (lineOf (64 * g + 4 * x)) (colAt (colSec (g - 3 * nPart)) + I) x✝) 144115188075855872) (∑ x ∈ range 64, ∑ x_1 ∈ range 64, matM (colSec (g - 3 * nPart)) (64 * (colAt (colSec (g - 3 * nPart)) + I) + x_1) (64 * (g - 3 * nPart) + x) ^ 2)
  rw [sum_cells _ fun j => ∑ i ∈ range 64, matM _ (_ + i) j ^ 2]
  --> ⊢ SqUp x✝ … (∑ n ∈ range 16, ∑ r ∈ range 4, ∑ i ∈ range 64, matM (colSec (g - 3 * nPart)) (… + i) (4 * (16 * (g - 3 * nPart) + n) + r) ^ 2)
  refine .sum fun n hn => .min ?_
  --> n : ℕ;  hn : n ∈ range 16  ⊢ SqUp x✝ (cellLine (lineOf (64 * g + 4 * n)) … x✝) (∑ r ∈ range 4, …)
  rw [mem_range] at hn
  --> hn : n < 16
  rw [lineOf_col h (by omega), show ∀ c, 64 * c + 4 * n = 4 * (16 * c + n) by omega]
  --> ⊢ SqUp x✝ (cellLine (lineM (4 * (16 * (g - 3 * nPart) + n))) … x✝) …
  exact cellLine_le hc hn h2 (by rwa [Nat.add_sub_cancel' (not_lt.1 h), Nat.add_lt_add_iff_left])

theorem tileTwin_up (h : ¬g < 3 * nPart) :
    KeyUp (tileNorm (tileTwin (tileAt g + I))) √(∑ r ∈ range (stripLen g), ∑ i ∈ range 64, tileVal g I r i ^ 2) := by
  simp only [tileTwin, tileCol, tiles.inv hg hI, Nat.add_sub_cancel_left]
  --> ⊢ KeyUp (tileNorm (if 3 * nPart + (colAt (stripSec g) + I) < g ∧ g - 3 * nPart - colAt (stripSec g) < stripDepth (3 * nPart + (colAt (stripSec g) + I)) then tileAt (3 * nPart + (colAt (stripSec g) + I)) + (g - 3 * nPart - colAt (stripSec g)) else tileAt g + I)) …
  split_ifs with ht; swap
  --> ht : ¬(3 * nPart + (colAt (stripSec g) + I) < g ∧ g - 3 * nPart - colAt (stripSec g) < stripDepth (3 * nPart + (colAt (stripSec g) + I)))
  --> ⊢ KeyUp (tileNorm (tileAt g + I)) √(∑ r ∈ range (stripLen g), ∑ i ∈ range 64, tileVal g I r i ^ 2)
  · exact tileNorm_up hg hI
  --> ht : 3 * nPart + (colAt (stripSec g) + I) < g ∧ g - 3 * nPart - colAt (stripSec g) < stripDepth (3 * nPart + (colAt (stripSec g) + I))
  --> ⊢ KeyUp (tileNorm (… + …)) …
  obtain ⟨hc, e, -⟩ := col_strip hg h
  --> hc : g - 3 * nPart < nCol;  e : stripSec g = colSec (g - 3 * nPart)
  have hd := tile_col hg (hI.trans_le (stripDepth_le g))
  --> hd : colAt (stripSec g) + I < nCol ∧ colSec (colAt (stripSec g) + I) = stripSec g
  have H := tileNorm_up (ht.1.trans hg) ht.2
  --> H : KeyUp (tileNorm (tileAt (3 * nPart + (colAt (stripSec g) + I)) + (g - 3 * nPart - colAt (stripSec g)))) √(∑ r ∈ range (stripLen (3 * nPart + (colAt (stripSec g) + I))), ∑ i ∈ range 64, tileVal (3 * nPart + (colAt (stripSec g) + I)) (g - 3 * nPart - colAt (stripSec g)) r i ^ 2)
  rw [e] at hd
  --> hd : colAt (colSec (g - 3 * nPart)) + I < nCol ∧ colSec (colAt (colSec (g - 3 * nPart)) + I) = colSec (g - 3 * nPart)
  rw [tileSq_eq (ht.1.trans hg) le_self_add.not_gt, (col_strip (ht.1.trans hg) le_self_add.not_gt).2.1] at H
  --> H : KeyUp … √(tileSq (3 * nPart + (colAt (stripSec g) + I) - 3 * nPart) (colAt (colSec (3 * nPart + (colAt (stripSec g) + I) - 3 * nPart)) + …))
  simpa only [tileSq_eq hg h, e, hd, Nat.add_sub_cancel_left, Nat.add_sub_cancel' (colSec_eq.1 ⟨hc, rfl⟩).2.1, tileSq_comm hc hd] using H

/-- The key of a tile bounds its norm. -/
theorem tile_le : Frob (stripLen g) 64 (tileVal g I) (upVal (tileKey (tileAt g + I))) := by
  have h1 := tileKey_lt hg hI
  --> h1 : tileKey (tileAt g + I) < 34816
  rw [tileKey_at hg hI] at h1 ⊢
  --> h1 : (if g < 3 * nPart then leftKey (leftAt g + I) else tileNorm (tileTwin (tileAt g + I))) < 34816
  --> ⊢ Frob (stripLen g) 64 (tileVal g I) (upVal (if g < 3 * nPart then leftKey (leftAt g + I) else tileNorm (tileTwin (tileAt g + I))))
  split_ifs at h1 ⊢ with h
  --> h : g < 3 * nPart;  h1 : leftKey (leftAt g + I) < 34816
  --> ⊢ Frob (stripLen g) 64 (tileVal g I) (upVal (leftKey (leftAt g + I)))
  exacts [le_leftKey h (hI.trans_le (stripDepth_le g)), tileTwin_up hg hI h (h1.trans (by decide))]

theorem tileRest_near (hu : u < tileLen (tileAt g + I)) (hr : r < stripLen g) : lineOf (64 * g + r) < 2 ** 32 ∧
    ∀ i < 64, |tileRest g I (u + 1) r i| ≤ 0.512 * unitOf (tileKey (tileAt g + I) / 64 - 27 * u) := by
  suffices H : Rounds (lineOf (64 * g + r)) (colAt (stripSec g) + I) fun i => stripVal g r i from
    ⟨H.lt, fun i hi => H.digits hi ((tile_le hg hI).abs_le hr hi) (tileKey_lt hg hI) (le_of_tileLen hu)⟩
  have hc := tile_col hg (hI.trans_le (stripDepth_le g))
  --> hc : colAt (stripSec g) + I < nCol ∧ colSec (colAt (stripSec g) + I) = stripSec g
  by_cases h : g < 3 * nPart <;> simp only [stripVal, h, if_true, if_false]
  --> h : g < 3 * nPart
  --> ⊢ Rounds (lineOf (64 * g + r)) (colAt (stripSec g) + I) fun i => partX (lineMul (64 * g) + r) (g / nPart) i
  · obtain ⟨-, hp, e⟩ := row_line h hr
    --> hp : lineMul (64 * g) + r ∈ mults layout (stripSec g)
    --> e : lineOf (64 * g + r) = lineX (lineMul (64 * g) + r) (g / nPart)
    exact e ▸ rounds_partX (mem_mults.1 hp).1 (Nat.div_lt_of_lt_mul (by omega)) hc.1
  --> h : ¬g < 3 * nPart
  --> ⊢ Rounds (lineOf (64 * g + r)) (colAt (stripSec g) + I) fun i => matM (stripSec g) i (64 * (g - 3 * nPart) + r)
  obtain ⟨h1, e1, e2⟩ := col_strip hg h
  --> h1 : g - 3 * nPart < nCol;  e1 : stripSec g = colSec (g - 3 * nPart);  e2 : stripLen g = 64
  rw [lineOf_col h (e2 ▸ hr)]
  --> ⊢ Rounds (lineM (64 * (g - 3 * nPart) + r)) (colAt (stripSec g) + I) …
  refine rounds_matM (stripSec_lt hg) (e1 ▸ col_mem h1 (e2 ▸ hr)) hc ?_
  --> ⊢ colAt (stripSec g) + I < colAt (stripSec g) + stripDepth (3 * nPart + (64 * (g - 3 * nPart) + r) / 64)
  exact Nat.add_lt_add_left (hI.trans_eq (congrArg _ (by omega))) _

theorem tileRest_le (hk : k ≤ tileLen (tileAt g + I)) :
    Frob (stripLen g) 64 (tileRest g I k) (upVal (restKey (tileKey (tileAt g + I)) k)) := by
  obtain _ | k := k
  --> hk : 0 ≤ tileLen (tileAt g + I)
  --> ⊢ Frob (stripLen g) 64 (tileRest g I 0) (upVal (restKey (tileKey (tileAt g + I)) 0))
  · rw [tileRest_zero, restKey, if_pos rfl]
    --> ⊢ Frob (stripLen g) 64 (tileVal g I) (upVal (tileKey (tileAt g + I)))
    exact tile_le hg hI
  --> hk : k + 1 ≤ tileLen (tileAt g + I)
  --> ⊢ Frob (stripLen g) 64 (tileRest g I (k + 1)) (upVal (restKey (tileKey (tileAt g + I)) (k + 1)))
  have := unitOf_pos (tileKey (tileAt g + I) / 64 - 27 * k)
  --> this : 0 < unitOf (tileKey (tileAt g + I) / 64 - 27 * k)
  refine (Frob.of_abs_le (stripLen_le g) le_rfl (by linarith) fun r hr => (tileRest_near hg hI hk hr).2).trans ?_
  --> ⊢ ↑64 * (0.512 * unitOf (tileKey (tileAt g + I) / 64 - 27 * k)) ≤ upVal …
  rw [restKey_succ (le_of_tileLen hk), Nat.cast_ofNat]
  --> ⊢ 64 * … ≤ 33 * unitOf (tileKey (tileAt g + I) / 64 - 27 * k)
  linarith

variable (hu : u < tileLen (tileAt g + I)) (hr : r < stripLen g)
include hu hr

theorem vec_vecOf : Vec (vecOf g I u r) (tileDigit g I u r) := by
  have h := tileKey_lt hg hI
  --> h : tileKey (tileAt g + I) < 34816
  refine ⟨digitOf_lt _ _ _ _, funext fun i => vecWord_eq (tileRest_near hg hI hu hr).1 (by omega) ?_⟩
  --> i : ℕ
  --> ⊢ vecCode (vecOf g I u r) = (((colAt (stripSec g) + I) * 1024 + (tileKey (tileAt g + I) / 64 - 27 * u)) * 2 + min u 1) * 4294967296 + lineOf (64 * g + r)
  rw [vecCode, (vecOf_inv hI hu hr).2 hg, vecOf, Nat.add_sub_cancel_left, (chunk_inv g (mem_range.2 (hr.trans_le (stripLen_le g)))).1,
    (plane_lt hI hu).2, planeCode, (planes.inv (tiles.inv hg hI).1 hu).2, tileCol, (tiles.inv hg hI).2,
    Nat.add_sub_cancel_left, Nat.add_sub_cancel_left, mul_comm 1024]

omit hg in
theorem vecOf_lt (h : g < n) : vecOf g I u r < lineAt (64 * n) := (vecOf_inv hI hu hr).1 n h

omit hg in
theorem vecOf_lt_nLeft (h : g < 3 * nPart) : vecOf g I u r < nLeft :=
  (vecOf_lt hI hu hr h).trans_eq (congrArg _ (mul_assoc ..).symm)

theorem leftDigit_eq (h : g < 3 * nPart) (hi : i < 64) :
    leftDigit (lineAt (64 * g + r) + planeOf g I + u) i = tileDigit g I u r i := by
  have H := vec_vecOf hg hI hu hr
  --> H : Vec (vecOf g I u r) (tileDigit g I u r)
  rw [add_assoc, ← vecOf, leftDigit.plain, leftWord_eq (vecOf_lt_nLeft hI hu hr h) (mem_range.2 (by omega)), H.swap, wordOf]
  --> ⊢ (if i % 2 = 0 then (tileDigit g I u r (2 * (i / 2) + (1 - 0)) * 17179869184 + tileDigit g I u r (2 * (i / 2) + 0)) % 4294967296 else (tileDigit g I u r (2 * (i / 2) + (1 - 0)) * 17179869184 + tileDigit g I u r (2 * (i / 2) + 0)) / 17179869184) = tileDigit g I u r i
  have := H.lt (2 * (i / 2))
  --> this : tileDigit g I u r (2 * (i / 2)) < 536870912
  conv_rhs => rw [← i.div_add_mod 2]
  --> ⊢ … = tileDigit g I u r (2 * (i / 2) + i % 2)
  obtain e | e := i.mod_two_eq_zero_or_one <;> simp only [e, add_zero, Nat.sub_zero, one_ne_zero, if_true, if_false] <;> omega

omit hr

theorem plane_le (h : g < 3 * nPart) : OpLe (mat (stripLen g) 64 (planeVal g I u))
    (upVal (leftRest (tileAt g + I) u) - upVal (restKey (tileKey (tileAt g + I)) (u + 1))) := by
  have h1 := planeKey_lt _ (planes.lt (tiles.lt h hI) hu)
  --> h1 : planeKey (planeAt (tileAt g + I) + u) < 65535
  rw [leftRest, if_pos hu, restKey_succ (le_of_tileLen hu)]
  --> ⊢ OpLe … (upVal (planeKey (planeAt (tileAt g + I) + u)) - 33 * unitOf (tileKey (tileAt g + I) / 64 - 27 * u))
  simp only [planeKey, (planes.inv (tiles.inv hg hI).1 hu).2, (tiles.inv hg hI).2, Nat.add_sub_cancel_left,
    Nat.sub_eq_of_eq_add' (plane_lt hI hu).2.symm, leftRow.plain] at h1 ⊢
  --> h1 : realUp ((√√↑(∑ x ∈ range (stripLen g), ∑ j ∈ range (x + 1), min (x + 1 - j) 2 * leftDot (lineAt (64 * g + x) + (planeOf g I + u)) (lineAt (64 * g + j) + (planeOf g I + u)) ^ 2) * 92682 + 33) * unitOf (tileKey (tileAt g + I) / 64 - 27 * u)) < 65535
  --> ⊢ OpLe … (upVal (realUp ((√√↑(∑ x ∈ range (stripLen g), ∑ j ∈ range (x + 1), min (x + 1 - j) 2 * leftDot (lineAt (64 * g + x) + (planeOf g I + u)) (lineAt (64 * g + j) + (planeOf g I + u)) ^ 2) * 92682 + 33) * …)) - 33 * unitOf (tileKey (tileAt g + I) / 64 - 27 * u))
  refine (opLe_of_dots (d := fun r j => leftDot (vecOf g I u r) (vecOf g I u j))
    (mul_pos (a := 92682) (by norm_num) (unitOf_pos (tileKey (tileAt g + I) / 64 - 27 * u))).le fun r hr j hj => ?_).mono
    (by unfold vecOf; /-> ⊢ √√↑(∑ r ∈ range (stripLen g), ∑ j ∈ range (r + 1), min (r + 1 - j) 2 * leftDot (lineAt (64 * g + r) + (planeOf g I + u)) … ^ 2) * (92682 * …) ≤ upVal (realUp ((√√↑(∑ x ∈ range (stripLen g), ∑ j ∈ range (x + 1), min (x + 1 - j) 2 * leftDot (lineAt (64 * g + x) + (planeOf g I + u)) (lineAt (64 * g + j) + (planeOf g I + u)) ^ 2) * 92682 + 33) * …)) - 33 * unitOf (tileKey (tileAt g + I) / 64 - 27 * u) -/ linarith only [le_realUp h1])
  --> r : ℕ;  hr : r < stripLen g;  j : ℕ;  hj : j < stripLen g
  --> ⊢ |∑ i ∈ range 64, planeVal g I u r i * planeVal g I u j i| ≤ ↑(leftDot (vecOf g I u r) (vecOf g I u j)) * (92682 * …) ^ 2
  simp only [planeVal, mul_mul_mul_comm _ (unitOf _), ← sum_mul, ← sq, mul_pow, ← mul_assoc (Nat.cast _)]
  --> ⊢ |(∑ i ∈ range 64, (↑(tileDigit g I u r i) - 268435456) * (↑(tileDigit g I u j i) - 268435456)) * … ^ 2| ≤ ↑(leftDot (vecOf g I u r) (vecOf g I u j)) * 92682 ^ 2 * unitOf (tileKey (tileAt g + I) / 64 - 27 * u) ^ 2
  exact abs_mul_of ((vec_vecOf hg hI hu hr).dot_le (vec_vecOf hg hI hu hj) (vecOf_lt_nLeft hI hu hr h) (vecOf_lt_nLeft hI hu hj h))
    (abs_sq _).le

omit hu

theorem leftRest_le (h : g < 3 * nPart) (hk : k ≤ tileLen (tileAt g + I)) :
    OpLe (mat (stripLen g) 64 (tileRest g I k)) (upVal (leftRest (tileAt g + I) k)) := by
  by_cases hu : k < tileLen (tileAt g + I)
  --> hu : k < tileLen (tileAt g + I)
  · convert (plane_le hg hI hu h).add (tileRest_le hg hI (k := k + 1) hu).op using 1
    --> ⊢ mat (stripLen g) 64 (tileRest g I k) = mat (stripLen g) 64 (planeVal g I k) + mat (stripLen g) 64 (tileRest g I (k + 1))
    · ext
      --> i✝ : Fin (stripLen g);  j✝ : Fin 64  ⊢ mat (stripLen g) 64 (tileRest g I k) i✝ j✝ = (… + …) i✝ j✝
      simp only [Matrix.add_apply, Matrix.of_apply, tileRest, sum_range_succ]
      --> ⊢ tileVal g I ↑i✝ ↑j✝ - ∑ u ∈ range k, planeVal g I u ↑i✝ ↑j✝ = planeVal g I k ↑i✝ ↑j✝ + (tileVal g I ↑i✝ ↑j✝ - (∑ u ∈ range k, planeVal g I u ↑i✝ ↑j✝ + planeVal g I k ↑i✝ ↑j✝))
      ring
    --> ⊢ upVal (leftRest (tileAt g + I) k) = upVal (leftRest (tileAt g + I) k) - upVal (restKey (tileKey (tileAt g + I)) (k + 1)) + upVal (restKey (tileKey (tileAt g + I)) (k + 1))
    · ring
  --> hu : ¬k < tileLen (tileAt g + I)
  · exact (tileRest_le hg hI hk).op.mono (by rw [leftRest, if_neg hu])

end

end Kagome.Kernel

end

section -- Joined.Value.Kernel.Tasks



/-! The lists of Numerics/Tasks.py have all the tasks of a product, and its words add up to their roundings. -/

namespace Kagome.Kernel

noncomputable section

open Finset
open Numerics

plain_eq pairLen cutLow cutWord

attribute [local irreducible] vecWord vecCode tileKey tileLen stripDepth planOrd taskCode outTol

variable {a b e f h j m n o r w I : ℕ} {x : Σ _ _ : ℕ, ℕ}

/-! ### Lists of tasks -/

/-- `pick n a t` is item `t` of the lists from `a` on, joined together. -/
theorem sum_pick {len : ℕ → ℕ} {item : ℕ → ℕ → ℕ} (pick : ℕ → ℕ → ℕ → ℕ) (f : ℕ → ℝ) (hn : b ≤ n + a)
    (h : ∀ n a t, pick (n + 1) a t = if t < len a then item a t else pick n (a + 1) (t - len a)) :
    ∑ t ∈ range (∑ i ∈ Ico a b, len i), f (pick n a t) = ∑ i ∈ Ico a b, ∑ t ∈ range (len i), f (item i t) := by
  induction n using Nat.strong_induction_on generalizing a with | _ n ih
  --> ih : ∀ m < n, ∀ {a : ℕ}, b ≤ m + a → ∑ t ∈ range (∑ i ∈ Ico a b, len i), f (pick m a t) = ∑ i ∈ Ico a b, ∑ t ∈ range (len i), f (item i t)
  obtain hb | hb := le_or_gt b a
  --> hb : b ≤ a
  · simp only [Ico_eq_empty_of_le hb, sum_empty, sum_range_zero]
  --> hb : a < b
  obtain _ | n := n
  --> ih : ∀ m < 0, ∀ {a : ℕ}, b ≤ m + a → ∑ t ∈ range (∑ i ∈ Ico a b, len i), f (pick m a t) = ∑ i ∈ Ico a b, ∑ t ∈ range (len i), f (item i t)
  --> hn : b ≤ 0 + a
  --> ⊢ ∑ t ∈ range (∑ i ∈ Ico a b, len i), f (pick 0 a t) = ∑ i ∈ Ico a b, ∑ t ∈ range (len i), f (item i t)
  · omega
  --> ih : ∀ m < n + 1, …;  hn : b ≤ n + 1 + a
  --> ⊢ ∑ t ∈ range (∑ i ∈ Ico a b, len i), f (pick (n + 1) a t) = ∑ i ∈ Ico a b, ∑ t ∈ range (len i), f (item i t)
  rw [sum_eq_sum_Ico_succ_bot hb, sum_eq_sum_Ico_succ_bot hb, sum_range_add, ← ih n n.lt_succ_self (by omega)]
  --> ⊢ ∑ x ∈ range (len a), f (pick (n + 1) a x) + ∑ x ∈ range (∑ k ∈ Ico (a + 1) b, len k), f (pick (n + 1) a (len a + x)) = ∑ t ∈ range (len a), f (item a t) + ∑ t ∈ range (∑ i ∈ Ico (a + 1) b, len i), f (pick n (a + 1) t)
  exact congrArg₂ _ (sum_congr rfl fun t ht => by rw [h, if_pos (mem_range.1 ht)])
    (sum_congr rfl fun t _ => by rw [h, if_neg le_self_add.not_gt, Nat.add_sub_cancel_left])

def prodOrd (n I : ℕ) : ℕ := pairOrd (tileAt (prodLeft n) + I) (tileAt (prodRight n) + I) (prodTol n)

def taskExp (n : ℕ) (x : Σ _ _ : ℕ, ℕ) : ℕ := pairExp (tileAt (prodLeft n) + x.1) (tileAt (prodRight n) + x.1) - 27 * x.2.1

/-- The tasks `⟨I, d, u⟩` of product `n` that reach word `w`. -/
def tasks (n w : ℕ) : Finset (Σ _ _ : ℕ, ℕ) :=
  {x ∈ (Ico (prodLo n) (prodHi n)).sigma fun I => (range (prodOrd n I)).sigma fun d => range (d + 1) | wordMin n w ≤ taskExp n x}

theorem sum_taskOf (x y t : ℕ) (f : ℕ → ℝ) : ∑ i ∈ range (pairLen x y t e), f (taskOf i 0 I)
    = ∑ d ∈ range (pairOrd x y t) with e ≤ pairExp x y - 27 * d, ∑ u ∈ range (d + 1), f ((I * 16 + d) * 16 + u) := by
  have e (k) : k * (k + 1) / 2 = ∑ d ∈ Ico 0 k, (d + 1) :=
    range_eq_Ico k ▸ mul_comm k _ ▸ (sum_range_id (k + 1)).symm.trans (sum_range_succ' ..)
  --> ⊢ ∑ i ∈ range (pairLen x y t e✝), f (taskOf i 0 I) = ∑ d ∈ range (pairOrd x y t) with e✝ ≤ pairExp x y - 27 * d, …
  rw [pairLen.plain, e]
  --> ⊢ ∑ i ∈ range (∑ d ∈ Ico 0 (if pairOrd x y t = 0 ∨ e✝ = 0 then pairOrd x y t else min (pairOrd x y t) ((pairExp x y + 27 - e✝) / 27)), (d + 1)), f (taskOf i 0 I) = …
  refine (sum_pick (fun _ d u => taskOf u d I) f le_self_add fun _ d u => ?_).trans (sum_congr (ext fun d => ?_) fun _ _ => rfl)
  --> d u : ℕ  ⊢ taskOf u d I = if u < d + 1 then (I * 16 + d) * 16 + u else taskOf (u - (d + 1)) (d + 1) I
  · rw [taskOf, ← ite_not]
    --> ⊢ (if ¬d < u then (I * 16 + d) * 16 + u else taskOf (u - (d + 1)) (d + 1) I) = …
    exact if_congr (by omega) rfl rfl
  --> d : ℕ  ⊢ d ∈ … ↔ d ∈ {d ∈ range (pairOrd x y t) | e✝ ≤ pairExp x y - 27 * d}
  · rw [mem_Ico, mem_filter, mem_range]
    --> ⊢ (0 ≤ d ∧ d < if pairOrd x y t = 0 ∨ e✝ = 0 then pairOrd x y t else …) ↔ d < pairOrd x y t ∧ e✝ ≤ pairExp x y - 27 * d
    split_ifs <;> omega

theorem list_inv (n : ℕ) (hw : w < 7) : (7 * n + w) / 7 = n ∧ (7 * n + w) % 7 = w := by omega

theorem lt_of_prodHi (hI : I < prodHi n) : I < stripDepth (prodLeft n) ∧ I < stripDepth (prodRight n) := by
  rw [prodHi] at hI
  --> hI : I < if outNum (n / 3) = 0 then 0 else if n % 3 < 2 then min (min (stripDepth (prodLeft n)) (stripDepth (prodRight n))) (stripDiag (prodRight n)) else min (stripDepth (prodLeft n)) (stripDepth (prodRight n))
  split_ifs at hI <;> omega

theorem prodOrd_le (n I : ℕ) :
    prodOrd n I ≤ tileLen (tileAt (prodLeft n) + I) ∧ prodOrd n I ≤ tileLen (tileAt (prodRight n) + I) :=
  le_min_iff.1 (min_le_right ..)

/-- Both planes of a task exist. -/
theorem mem_tasks (hx : x ∈ tasks n w) : x.2.2 ≤ x.2.1 ∧ (x.1 < stripDepth (prodLeft n) ∧ x.1 < stripDepth (prodRight n)) ∧
    x.2.1 < tileLen (tileAt (prodLeft n) + x.1) ∧ x.2.1 < tileLen (tileAt (prodRight n) + x.1) := by
  simp only [tasks, mem_filter, mem_sigma, mem_Ico, mem_range] at hx
  --> hx : ((prodLo n ≤ x.fst ∧ x.fst < prodHi n) ∧ x.snd.fst < prodOrd n x.fst ∧ x.snd.snd < x.snd.fst + 1) ∧ wordMin n w ≤ taskExp n x
  exact ⟨Nat.le_of_lt_succ hx.1.2.2, lt_of_prodHi hx.1.1.2, (prodOrd_le ..).imp hx.1.2.1.trans_le hx.1.2.1.trans_le⟩

theorem prod_inv (ho : o < nStrip * nBand) (hh : h < 3) : 3 * o + h < nProd ∧ prodLeft (3 * o + h) = outLeft o h ∧
    prodRight (3 * o + h) = outStrip o ∧ (3 * o + h) / 3 = o ∧ (3 * o + h) % 3 = h := by
  simp only [nProd, prodLeft, prodRight, mul_comm 3, pair_inv ho hh, and_self]

theorem prodLen_le (n : ℕ) : prodLen n ≤ 7 := sum_le_card_nsmul _ _ 1 fun _ _ => min_le_right ..

/-! ### Words -/

/-- This is 1 for a tile on the diagonal of `M`, which counts half. -/
def onDiag (g I : ℕ) : ℕ := if I + 1 = stripDiag g then 1 else 0

/-- The entry of a task in row `r` and column `j`, with a function applied to each of Winograd's terms. -/
def taskDot (n r j : ℕ) (x : Σ _ _ : ℕ, ℕ) : (ℕ → ℕ) → ℝ :=
  vecDot (vecOf (prodLeft n) x.1 x.2.2 r) (vecOf (prodRight n) x.1 (x.2.1 - x.2.2) j)

/-- A task, rounded to the exponent `f`. -/
def taskVal (n r j f : ℕ) (x : Σ _ _ : ℕ, ℕ) : ℝ :=
  taskDot n r j x (· * 2 ^ taskExp n x / 2 ^ (f + onDiag (prodRight n) x.1)) * (2 ^ f / 2 ** 1108)

/-- The sum of the words from `w` on. -/
def prodVal (n w r j : ℕ) : ℝ := ∑ x ∈ tasks n w, taskVal n r j (wordExp n w) x

theorem shift_eq (z e f : ℕ) : z * 2 ^ e / 2 ^ f = z * 2 ^ (e - f) / 2 ^ (f - e) := by
  rw [← Nat.mul_div_mul_right _ (2 ^ (f - e)) (min e f).two_pow_pos, mul_assoc, ← pow_add, ← pow_add, Nat.sub_add_min_cancel,
    min_comm, Nat.sub_add_min_cancel]

theorem cutWord_last (h : e + 6 ≤ f) (z : ℕ) : cutWord z (natTwo (f - e)) = z * 2 ^ e / 2 ^ f := by
  rw [cutWord.plain, natTwo, if_neg (c := _ < 64) (Nat.pow_le_pow_right (i := 6) two_pos (by omega)).not_gt, shift_eq,
    Nat.sub_eq_zero_of_le (le_of_add_le_left h), pow_zero, mul_one]

/-- If a task is too large for a word, that keeps its low 52 bits, and the next word has the rest. -/
theorem cutWord_low (h : f ≤ e + 6) (z : ℕ) : cutWord z (f + 52 - e) = z * 2 ^ e / 2 ^ f % 2 ^ 52 := by
  have h1 : f + 52 - e ≤ 58 := by omega
  rw [cutWord.plain, if_pos (by omega), cutLow.plain, natTwo, show 2 ** 58 / _ = _ from Nat.pow_div h1 two_pos,
    ← Nat.mul_mod_mul_right, pow_mul_pow_sub 2 h1]
  --> ⊢ z * 2 ^ (58 - (f + 52 - e)) % 2 ^ 58 / 64 = z * 2 ^ e / 2 ^ f % 2 ^ 52
  refine (Nat.mod_mul_right_div_self _ (2 ^ 6) (2 ^ 52)).trans ?_
  --> ⊢ z * 2 ^ (58 - (f + 52 - e)) / 2 ^ 6 % 2 ^ 52 = z * 2 ^ e / 2 ^ f % 2 ^ 52
  rw [shift_eq, shift_eq z e, show 6 - (58 - (f + 52 - e)) = f - e by omega]
  --> ⊢ z * 2 ^ (58 - (f + 52 - e) - 6) / 2 ^ (f - e) % 2 ^ 52 = z * 2 ^ (e - f) / 2 ^ (f - e) % 2 ^ 52
  obtain h | h := le_total e (f + 52)
  --> h : e ≤ f + 52
  · rw [show 58 - (f + 52 - e) - 6 = e - f by omega]
  --> h : f + 52 ≤ e
  · have (k) (hk : 52 ≤ k) := Nat.mod_eq_zero_of_dvd ((pow_dvd_pow 2 hk).mul_left z)
    --> this : ∀ (k : ℕ), 52 ≤ k → z * 2 ^ k % 2 ^ 52 = 0
    rw [show f - e = 0 by omega, pow_zero, Nat.div_one, Nat.div_one, this _ (by omega), this _ (by omega)]

/-- A word has the difference between the roundings of a task to its own exponent and to the next. -/
theorem taskVal_sub {t : ℕ} (hf : f = wordExp n w + onDiag (prodRight n) x.1)
    (e : t = if taskExp n x + 6 ≤ wordExp n w then natTwo (f - taskExp n x) else f + 52 - taskExp n x) :
    taskDot n r j x (cutWord · t) * (2 ^ wordExp n w / 2 ** 1108)
      = taskVal n r j (wordExp n w) x - if wordMin n (w + 1) ≤ taskExp n x then taskVal n r j (wordExp n (w + 1)) x else 0 := by
  have h0 : onDiag (prodRight n) x.1 ≤ 1 := ite_le_sup ..
  rw [wordMin, if_neg w.succ_ne_zero, show wordExp n (w + 1) = wordExp n w + 52 by unfold wordExp; omega, e, taskVal]
  split_ifs <;> try omega
  --> h✝¹ : taskExp n x + 6 ≤ wordExp n w;  h✝ : ¬wordExp n w + 52 - 57 ≤ taskExp n x  ⊢ (long)
  · rw [funext (cutWord_last (by omega)), hf, sub_zero]
  --> h✝¹ : ¬taskExp n x + 6 ≤ wordExp n w;  h✝ : wordExp n w + 52 - 57 ≤ taskExp n x  ⊢ (long)
  · rw [funext (cutWord_low (by omega)), taskVal, add_right_comm, ← hf, pow_add (2 : ℝ)]
    simp only [taskDot, vecDot, cast_mod, Nat.div_div_eq_div_mul, ← pow_add, Nat.cast_pow, Nat.cast_ofNat]
    ring

theorem tasks_anti (n : ℕ) : Antitone (tasks n) := fun _ _ _ =>
  monotone_filter_right _ fun _ _ => le_trans (by simp only [wordMin, wordExp]; /-> ⊢ (if x✝⁴ = 0 then 0 else max (prodTol n / 64 + 39) 780 + 52 * x✝⁴ - 57) ≤ if x✝³ = 0 then 0 else max (prodTol n / 64 + 39) 780 + 52 * x✝³ - 57 -/ split_ifs <;> omega)

variable [Fact Facts]

theorem lists : Intervals nList listAt listLen taskList := ⟨fun _ => listAt.eq_1 _, rfl, by asserted⟩

theorem taskList_eq (hn : n < nProd) (hw : w < 7) (hj : j ∈ range (listLen (7 * n + w))) :
    taskList (listAt (7 * n + w) + j) = 7 * n + w :=
  (lists.inv (by rw [nList]; omega) (mem_range.1 hj)).2

theorem sum_taskCode (hn : n < nProd) (hw : w < 7) (f : ℕ → ℝ) :
    ∑ i ∈ range (listLen (7 * n + w)), f (taskCode (listAt (7 * n + w) + i)) = ∑ x ∈ tasks n w, f ((x.1 * 16 + x.2.1) * 16 + x.2.2) := by
  rw [sum_congr rfl fun i hi => by rw [taskCode, taskList_eq hn hw hi, Nat.add_sub_cancel_left]]
  --> ⊢ ∑ i ∈ range (listLen (7 * n + w)), f (taskPick (prodHi ((7 * n + w) / 7)) (prodLo ((7 * n + w) / 7)) i (tileAt (prodLeft ((7 * n + w) / 7))) (tileAt (prodRight ((7 * n + w) / 7))) (prodTol ((7 * n + w) / 7)) (wordMin ((7 * n + w) / 7) ((7 * n + w) % 7))) = …
  simp only [listLen, list_inv n hw, add_assoc, tasks, sum_filter, sum_sigma,
    ← sum_Ico_eq_sum_range fun I => pairLen (tileAt (prodLeft n) + I) (tileAt (prodRight n) + I) (prodTol n) (wordMin n w)]
  --> ⊢ ∑ x ∈ range (∑ k ∈ Ico (prodLo n) (prodHi n), pairLen (tileAt (prodLeft n) + k) (tileAt (prodRight n) + k) (prodTol n) (wordMin n w)), f (taskPick (prodHi n) (prodLo n) x (tileAt (prodLeft n)) (tileAt (prodRight n)) (prodTol n) (wordMin n w)) = ∑ x ∈ Ico (prodLo n) (prodHi n), ∑ x_1 ∈ range (prodOrd n x), ∑ x_2 ∈ range (x_1 + 1), if wordMin n w ≤ taskExp n ⟨x, ⟨x_1, x_2⟩⟩ then f ((x * 16 + x_1) * 16 + x_2) else 0
  exact (sum_pick (fun n I i => taskPick n I i ..) f le_self_add fun n _ _ => (taskPick.eq_1 ..).trans
    (if_congr (or_iff_right n.succ_ne_zero) rfl rfl)).trans (sum_congr rfl fun I _ =>
    (sum_taskOf ..).trans ((sum_filter ..).trans (sum_congr rfl fun _ _ => ite_sum_zero ..)))

theorem listLen_eq (hn : n < nProd) (hw : w < 7) : listLen (7 * n + w) = #(tasks n w) := by
  simpa only [sum_const, card_range, nsmul_one, Nat.cast_inj] using sum_taskCode hn hw fun _ => 1

theorem exists_task (hn : n < nProd) (hw : w < 7) (hj : j ∈ range (listLen (7 * n + w))) :
    ∃ x ∈ tasks n w, taskCode (listAt (7 * n + w) + j) = (x.1 * 16 + x.2.1) * 16 + x.2.2 :=
  (exists_ne_zero_of_sum_ne_zero <| (sum_taskCode hn hw fun k => if taskCode (listAt (7 * n + w) + j) = k then 1 else 0).symm.trans_ne
    (sum_pos' (fun _ _ => by positivity) ⟨j, hj, by simp⟩).ne').imp
    fun _ => .imp_right fun h => (ite_ne_right_iff.1 h).1

theorem prod_lt (hn : n < nProd) : prodLeft n < 3 * nPart ∧ prodRight n < nStrip :=
  ⟨(out_left (Nat.div_lt_of_lt_mul hn) (n.mod_lt three_pos)).1, out_strip (Nat.div_lt_of_lt_mul hn)⟩

variable (hn : n < nProd)
include hn

theorem task_lt (hx : x ∈ tasks n w) : x.2.1 < 16 ∧ taskExp n x < wordMin n 7 := by
  obtain ⟨-, hI, hd, -⟩ := mem_tasks hx
  --> hI : x.fst < stripDepth (prodLeft n) ∧ x.fst < stripDepth (prodRight n)
  --> hd : x.snd.fst < tileLen (tileAt (prodLeft n) + x.fst)
  have := tileKey_lt (row_lt (prod_lt hn).1) hI.1
  --> this : tileKey (tileAt (prodLeft n) + x.fst) < 34816
  have := tileKey_lt (prod_lt hn).2 hI.2
  --> this : tileKey (tileAt (prodRight n) + x.fst) < 34816
  have := le_of_tileLen hd
  --> this : 228 + 27 * x.snd.fst ≤ tileKey (tileAt (prodLeft n) + x.fst) / 64
  rw [taskExp, pairExp, wordMin, if_neg (by decide), wordExp]
  --> ⊢ x.snd.fst < 16 ∧ tileKey (tileAt (prodLeft n) + x.fst) / 64 + tileKey (tileAt (prodRight n) + x.fst) / 64 - 27 * x.snd.fst < max (prodTol n / 64 + 39) 780 + 52 * 7 - 57
  omega

theorem tasks_empty (h1 : prodLen n ≤ m) : tasks n m = ∅ := eq_empty_of_forall_notMem fun x hx => by
  --> ⊢ False
  have h2 : m < 7 := not_le.1 fun h => (task_lt hn hx).2.not_ge (mem_filter.1 (tasks_anti n h hx)).2
  have := (card_nsmul_le_sum _ _ 1 fun w hw => le_min ?_ le_rfl).trans ((sum_le_sum_of_subset (range_mono h2)).trans h1)
  --> this : #(range m.succ) • 1 ≤ m
  · simp at this
  --> w : ℕ;  hw : w ∈ range m.succ  ⊢ 1 ≤ listLen (7 * n + w)
  rw [mem_range_succ_iff] at hw
  --> hw : w ≤ m
  exact listLen_eq hn (hw.trans_lt h2) ▸ card_pos.2 ⟨x, tasks_anti n hw hx⟩

/-- The sum of the words telescopes. -/
theorem sum_words (hm : prodLen n ≤ m ∧ m ≤ 7) (f : ℕ → ℝ) (H : ∀ w t, ∀ x ∈ tasks n w,
    taskAdr t = 32 * (planeOf (prodLeft n) x.1 + x.2.2) + 2 ** 48 * (planeOf (prodRight n) x.1 + (x.2.1 - x.2.2)) →
      f t = taskDot n r j x (cutWord · (taskCut t))) :
    ∑ w ∈ range m, (∑ i ∈ range (listLen (7 * n + w)), f (listAt (7 * n + w) + i)) * (2 ^ wordExp n w / 2 ** 1108) = prodVal n 0 r j := by
  refine (sum_congr rfl fun w hw => ?_).trans ((sum_range_sub' (prodVal n · r j) m).trans
    (sub_eq_self.2 (by rw [prodVal, tasks_empty hn hm.1, sum_empty])))
  --> w : ℕ;  hw : w ∈ range m  ⊢ … = prodVal n w r j - prodVal n (w + 1) r j
  replace hw := (mem_range.1 hw).trans_le hm.2
  --> hw : w < 7
  let task (k : ℕ) : Σ _ _ : ℕ, ℕ := ⟨k / 256, k / 16 % 16, k % 16⟩
  have inv {x} (hx : x ∈ tasks n w) : task ((x.1 * 16 + x.2.1) * 16 + x.2.2) = x := by
    have h1 := pair_inv x.1.lt_succ_self (task_lt hn hx).1
    --> h1 : x.fst * 16 + x.snd.fst < x.fst.succ * 16 ∧ (x.fst * 16 + x.snd.fst) / 16 = x.fst ∧ (x.fst * 16 + x.snd.fst) % 16 = x.snd.fst
    simp only [task, ← Nat.div_div_eq_div_mul _ 16 16, pair_inv h1.1 ((mem_tasks hx).1.trans_lt (task_lt hn hx).1), h1]
  let g x := taskVal n r j (wordExp n w) x - if wordMin n (w + 1) ≤ taskExp n x then taskVal n r j (wordExp n (w + 1)) x else 0
  refine (sum_mul ..).trans <| (sum_congr rfl fun i hi => ?_).trans <| (sum_taskCode hn hw fun k => g (task k)).trans ?_
  --> i : ℕ;  hi : i ∈ range (listLen (7 * n + w))
  --> ⊢ f (listAt (7 * n + w) + i) * … = g (task (taskCode (listAt (7 * n + w) + i)))
  · obtain ⟨x, hx, e⟩ := exists_task hn hw hi
    --> x : (_ : ℕ) × (_ : ℕ) × ℕ;  hx : x ∈ tasks n w
    --> e : taskCode (listAt (7 * n + w) + i) = (x.fst * 16 + x.snd.fst) * 16 + x.snd.snd
    rw [← inv hx, ← e] at hx
    --> hx : task (taskCode (listAt (7 * n + w) + i)) ∈ tasks n w
    rw [H w _ _ hx (by simp only [taskAdr, taskList_eq hn hw hi, list_inv n hw, task])]
    exact taskVal_sub rfl (by simp only [taskCut, taskList_eq hn hw hi, list_inv n hw]; rfl)
  --> ⊢ ∑ x ∈ tasks n w, g (task ((x.fst * 16 + x.snd.fst) * 16 + x.snd.snd)) = …
  · rw [sum_congr rfl fun x hx => by rw [inv hx], sum_sub_distrib, ← sum_filter]
    --> ⊢ ∑ x ∈ tasks n w, taskVal n r j (wordExp n w) x - ∑ a ∈ tasks n w with wordMin n (w + 1) ≤ taskExp n a, taskVal n r j (wordExp n (w + 1)) a = …
    exact congrArg _ (sum_congr (ext fun x => ⟨fun h => by simp_all only [tasks, mem_filter, and_self], fun h =>
      mem_filter.2 ⟨tasks_anti n w.le_succ h, (mem_filter.1 h).2⟩⟩) fun _ _ => rfl)

end

end Kagome.Kernel

end

section -- Joined.Value.Kernel.Dots



/-! The dot products of a job (Numerics/Jobs.py, down to `dotSum`). -/

namespace Kagome.Kernel

open Finset
open Numerics

plain_eq jobRun

attribute [local irreducible] vecWord vecCode taskAdr leftWord winoMul cutWord

variable {G N i k m n o p q r v : ℕ}

theorem rightWord_eq (hv : v ∈ Ico (lineAt (64 * G)) (lineAt (64 * (G + N)))) (hi : i ∈ range 32) :
    jobRun.rightWord G N (32 * (v - lineAt (64 * G)) + i) = vecWord (vecCode v) i := by
  rw [mem_Ico] at hv
  --> hv : lineAt (64 * G) ≤ v ∧ v < lineAt (64 * (G + N))
  simp only [jobRun.rightWord, chunk_inv _ hi, if_pos (Nat.sub_lt_sub_right hv.1 hv.2), jobRun.rightCode, Nat.add_sub_cancel' hv.1]

variable [Fact Facts] (hn : n < nProd)
include hn

theorem adr_inv (hp : p < nLeft) (hr : r < 64) (hk : 64 * G ≤ k) :
    letI w := 32 * p + 2 ** 48 * q + jobRun.adr G n r k
    w % 2 ** 32 = 32 * (lineAt (64 * prodLeft n + r) + p) ∧ w / 2 ** 43 = 32 * (lineAt k + q - lineAt (64 * G)) ∧
      w / 2 ** 48 = lineAt k + q - lineAt (64 * G) := by
  have h1 := nLeft_le.trans (show LAST ≤ 2 ** 31 by decide)
  --> h1 : 32 * nLeft ≤ 2147483648
  have h2 := (prod_lt hn).1
  --> h2 : prodLeft n < 3 * nPart
  replace h2 : lineAt (64 * prodLeft n + r) ≤ nLeft := lines.mono (by omega)
  rw [jobRun.adr, Nat.sub_add_comm (lines.mono hk)]
  generalize lineAt k - _ = v
  --> v : ℕ
  --> ⊢ (32 * p + 281474976710656 * q + (32 * lineAt (64 * prodLeft n + r) + 281474976710656 * v)) % 4294967296 = … ∧ (32 * p + 281474976710656 * q + (32 * lineAt (64 * prodLeft n + r) + 281474976710656 * v)) / 8796093022208 = 32 * (v + q) ∧ (32 * p + 281474976710656 * q + (32 * lineAt (64 * prodLeft n + r) + 281474976710656 * v)) / 281474976710656 = v + q
  clear * - h1 h2 hp
  omega

open jobRun in
/-- The words of an entry, with Winograd's corrections, add up to its rounded tasks. -/
theorem sum_dotSum (e : prodRight n = outStrip o) (hG : G ≤ outStrip o ∧ outStrip o < G + N) (hr : r < stripLen (prodLeft n))
    (hk : k < stripLen (outStrip o)) (hm : prodLen n ≤ m ∧ m ≤ 7) :
    ∑ w ∈ range m, (out.dotSum G N o n w r k + out.fixSum G N o n w 128 - (out.fixSum G N o n w r + out.fixSum G N o n w (64 + k)))
      * (2 ^ wordExp n w / 2 ** 1108 : ℝ) = prodVal n 0 r k := by
  have h1 := hr.trans_le (stripLen_le _)
  --> h1 : r < 64
  have h2 := hk.trans_le (stripLen_le _)
  --> h2 : k < 64
  let a (r k : ℕ) := adr G n r (64 * outStrip o + k)
  refine Eq.trans (sum_congr rfl fun w _ => ?_) <| sum_words hn hm (fun t => dot G N t (a r k) + cutWord (2 ** 63) (taskCut t)
    - (cutWord (leftFix ((taskAdr t + a r 0) % 2 ** 32 / 32)) (taskCut t)
      + cutWord (rightFix G N ((taskAdr t + a k k) / 2 ** 48)) (taskCut t))) fun w t x hx ht => ?_
  --> w : ℕ;  x✝ : w ∈ range m  ⊢ (long)
  · rw [out.dotSum, ite_eq_right_iff.2 fun h => by rw [h, run, sum_range_zero]]
    simp only [out.fixSum, run, fix, Nat.add_mod_left, Nat.add_div_left, Nat.mod_eq_of_lt, Nat.div_eq_of_lt, h1, h2, Nat.reduceLT,
      Nat.sub_eq_zero_of_le h1.le, Nat.add_sub_cancel_left, Nat.reduceDiv, Nat.reduceAdd, Nat.reduceEqDiff, ↓reduceIte,
      Nat.cast_sum, sum_add_distrib, sum_sub_distrib, a]
  --> w t : ℕ;  x : (_ : ℕ) × (_ : ℕ) × ℕ;  hx : x ∈ tasks n w
  --> ht : taskAdr t = 32 * (planeOf (prodLeft n) x.fst + x.snd.snd) + 281474976710656 * (planeOf (prodRight n) x.fst + (x.snd.fst - x.snd.snd))
  --> ⊢ ↑(dot G N t (a r k)) + ↑(cutWord 9223372036854775808 (taskCut t)) - (↑(cutWord (leftFix ((taskAdr t + a r 0) % 4294967296 / 32)) (taskCut t)) + ↑(cutWord (rightFix G N ((taskAdr t + a k k) / 281474976710656)) (taskCut t))) = taskDot n r k x fun x => cutWord x (taskCut t)
  obtain ⟨hu, hI, h3, hv⟩ := e ▸ mem_tasks hx
  --> hu : x.snd.snd ≤ x.snd.fst;  hI : x.fst < stripDepth (prodLeft n) ∧ x.fst < stripDepth (outStrip o)
  --> h3 : x.snd.fst < tileLen (tileAt (prodLeft n) + x.fst)
  --> hv : x.snd.fst < tileLen (tileAt (outStrip o) + x.fst)
  replace hu := vecOf_lt_nLeft hI.1 (hu.trans_lt h3) hr (prod_lt hn).1
  --> hu : vecOf (prodLeft n) x.fst x.snd.snd r < nLeft
  replace h3 (k) := le_add_right (c := k) (Nat.mul_le_mul_left 64 hG.1)
  --> h3 : ∀ (k : ℕ), 64 * G ≤ 64 * outStrip o + k
  replace hv := mem_Ico.2 ⟨le_add_right (lines.mono (h3 k)), vecOf_lt hI.2 (Nat.sub_lt_of_lt (b := x.2.2) hv) hk hG.2⟩
  --> hv : lineAt (64 * outStrip o + k) + (planeOf (outStrip o) x.fst + (x.snd.fst - x.snd.snd)) ∈ Ico (lineAt (64 * G)) (lineAt (64 * (G + N)))
  rw [vecOf] at hu
  --> hu : lineAt (64 * prodLeft n + r) + (planeOf (prodLeft n) x.fst + x.snd.snd) < nLeft
  rw [dot, unroll_dot (fun i j => winoMul (leftWord i + rightWord G N j)) (by decide +kernel), ← LAST]
  --> ⊢ ↑(cutWord (∑ i ∈ range 32, winoMul (leftWord (min ((taskAdr t + a r k) % 4294967296) LAST + i) + rightWord G N ((taskAdr t + a r k) / 8796093022208 + i))) (taskCut t)) + … - … = …
  simp +contextual only [ht, a, adr_inv hn (le_add_self.trans_lt hu), h1, h2, h3, Nat.mul_div_cancel_left, Nat.reduceLT,
    min_eq_left ((Nat.mul_le_mul_left 32 hu.le).trans nLeft_le), leftFix.plain, leftWord_eq hu, rightFix, rightWord_eq hv,
    taskDot, vecDot, winoFix, winoDot, ZEROS, vecOf, e]

end Kagome.Kernel

end

section -- Joined.Value.Kernel.Weights



/-! The weights of Numerics/Weights.py, and the sums that the outputs are to bound. -/

namespace Kagome.Kernel

noncomputable section

open Finset
open Numerics

variable {a g i j k n o p q r s : ℕ}

/-! ### Weights -/

theorem le_triWt (p : ℕ) : valC p ^ 2 ≤ triWt p :=
  le_add_of_nonneg_of_le (by positivity) (le_mul_of_one_le_left (sq_nonneg _) (by norm_num))

theorem triWt_nonneg (p : ℕ) : 0 ≤ triWt p := (sq_nonneg _).trans (le_triWt p)

theorem rowWt_nonneg (p i : ℕ) : 0 ≤ rowWt p i := ite_nonneg (triWt_nonneg p) (by positivity)

/-- A running maximum. -/
theorem le_most {α : Type} [LinearOrder α] {z : α} {m f : ℕ → α}
    (h : ∀ n, m n = if n = 0 then z else max (m (n - 1)) (f n)) (n : ℕ) : z ≤ m n ∧ ∀ k < n, f (k + 1) ≤ m n := by
  induction n with
  --> ⊢ z ≤ m 0 ∧ ∀ k < 0, f (k + 1) ≤ m 0
  | zero => exact ⟨(h 0).ge, nofun⟩
  --> ih : z ≤ m n ∧ ∀ k < n, f (k + 1) ≤ m n  ⊢ z ≤ m (n + 1) ∧ ∀ k < n + 1, f (k + 1) ≤ m (n + 1)
  | succ n ih => exact h _ ▸ ⟨le_max_of_le_left ih.1, Nat.forall_lt_succ_right.2 ⟨(le_max_of_le_left <| ih.2 · ·), le_max_right ..⟩⟩

theorem bandWt_nonneg (a i : ℕ) : 0 ≤ bandWt a i := (le_most (mostWt.eq_1 i _) _).1

theorem rowWt_le (hr : r < stripLen a) (i : ℕ) : rowWt (lineMul (64 * a) + r) i ≤ bandWt a i :=
  (le_most (mostWt.eq_1 i _) _).2 r hr

theorem rankWt_mono : Monotone rankWt := monotone_nat_of_le_succ fun n => rankWt.eq_1 (n + 1) ▸ le_max_left ..

/-- A bound for the weight of line `k` of strip `g`, if it isn't after `p`. -/
def colWt (g p k : ℕ) : ℝ :=
  rankWt (min (rankC p) (stripRank g)) + if lineRank (64 * g + k) < 8 then triWt (lineMul (64 * g + k)) else 0

theorem colWt_mem (g p : ℕ) (hk : k < 64) : 0 ≤ colWt g p k ∧ colWt g p k ≤ stripWt g :=
  have h (k) (_ : k ∈ range 64) := ite_nonneg (p := lineRank (64 * g + k) < 8) (triWt_nonneg (lineMul (64 * g + k))) le_rfl
  ⟨add_nonneg (le_most rankWt.eq_1 _).1 (h k (mem_range.2 hk)),
    add_le_add (rankWt_mono (min_le_right ..)) (single_le_sum h (mem_range.2 hk))⟩

theorem lineWt_eq_zero : lineWt p n = 0 ↔ rankC p < lineRank n := by rw [lineWt]; /-> ⊢ min (rankC p + 1 - lineRank n) 2 = 0 ↔ rankC p < lineRank n -/ omega

theorem lineWt_le (p n : ℕ) : lineWt p n ≤ 2 := min_le_right ..

theorem lineRank_eq (hk : k < 64) : lineRank (64 * g + k)
    = if if g < 3 * nPart then k < stripLen g else Live (64 * g + k - 192 * nPart)
      then rankC (lineMul (64 * g + k)) else nPos := by
  simp only [lineRank, show (64 * g + k) / 64 = g ∧ (64 * g + k) % 64 = k by omega]

/-! ### The sums -/

/-- `e`, before it is divided by `d c_p² c_q²`. -/
def matE (s p q : ℕ) : ℝ := ∑ i ∈ slots s, matX p i * matX q i - if p = q then dimOf s * valC p ^ 4 else 0

/-- Part 0 of row `p` times half of column `j` of `M`: the tiles before the diagonal one, and half of that. -/
def matL (s p j : ℕ) : ℝ := ∑ i ∈ slots s, share id (j / 64) (i / 64) * (partX p 0 i * matM s i j)

/-- What an entry of `t` adds to `tri`, to `-⟨C⁻³X, t⟩`, and to `scalar / 6`, outside its absolute value and inside it. -/
def triEntry (s p j : ℕ) : ℕ → ℝ
  | 0 => (triWt p + triWt (slotMul j)) * matT s p j ^ 2
  | 1 => -((valC p ^ 3)⁻¹ * matX p j * matT s p j)
  | 2 => 2 * matT s p j ^ 2
  | 3 => valC p * matX p j * (2 * matL s p j - valC p * matX p j) + 11 / 6 * matT s p j ^ 2
  | _ => 0

/-- Weight `n` of an entry of `e`, divided by `c_p⁴ c_q⁴`. -/
def edgePoly (n p q : ℕ) : ℝ := ∑ i ∈ range 6, ∑ j ∈ range 5, edgeWt n i j * (rowWt p (i + 2) * rowWt q (j + 2))

/-- What the entry in row `p` and line `k` of strip `g` adds to result `i`. -/
def outEntry (g p k i : ℕ) : ℝ :=
  if g < 3 * nPart then edgePoly i p (lineMul (64 * g) + k) * matE (stripSec g) p (lineMul (64 * g) + k) ^ 2
  else triEntry (stripSec g) p (64 * (g - 3 * nPart) + k) i

/-- The exact value of result `i` of strip `g`. -/
def stripSum (g i : ℕ) : ℝ := ∑ p ∈ mults layout (stripSec g), ∑ k ∈ range 64, lineWt p (64 * g + k) / 2 * outEntry g p k i

theorem out_lt (hg : g < nStrip) (hk : k ∈ range nBand) :
    g * nBand + k < nStrip * nBand ∧ outStrip (g * nBand + k) = g ∧ (g * nBand + k) % nBand = k := pair_inv hg (mem_range.1 hk)

variable [Fact Facts]

theorem sum_rows (hs : s < nSec) (ha : a < 3) (f : ℕ → ℝ) :
    ∑ k ∈ range nBand, ∑ r ∈ range (stripLen (a * nPart + (s * nBand + k))), f (lineMul (64 * (a * nPart + (s * nBand + k))) + r)
      = ∑ p ∈ mults layout s, f p := by
  refine (sum_range_induction _ (fun k => ∑ r ∈ range (min (rowData k) (secN s)), f (secAt s + r))
    (by rw [rowData_zero, Nat.zero_min, sum_range_zero]) _ fun k hk => ?_).trans ?_
  --> k : ℕ;  hk : k < nBand
  --> ⊢ ∑ r ∈ range (min (rowData (k + 1)) (secN s)), f (secAt s + r) = ∑ r ∈ range (min (rowData k) (secN s)), f (secAt s + r) + …
  · simp only [row_strip ha hs hk rfl, add_assoc]
    --> ⊢ … = … + ∑ x ∈ range (min (rowData (k + 1)) (secN s) - rowData k), f (secAt s + (rowData k + x))
    obtain h | h := le_total (rowData k) (secN s)
    --> h : rowData k ≤ secN s
    · rw [min_eq_left h, ← sum_range_add (f <| secAt s + ·), Nat.add_sub_cancel' (le_min (rowData_succ k hk).1 h)]
    --> h : secN s ≤ rowData k
    · rw [min_eq_right h, min_eq_right (h.trans (rowData_succ k hk).1), Nat.sub_eq_zero_of_le h, sum_range_zero, add_zero]
  --> ⊢ ∑ r ∈ range (min (rowData nBand) (secN s)), f (secAt s + r) = ∑ p ∈ mults layout s, f p
  · rw [min_eq_right (sector_le s hs).1]
    --> ⊢ ∑ r ∈ range (secN s), f (secAt s + r) = ∑ p ∈ mults layout s, f p
    exact (sum_mults layout_valid hs f).symm

theorem row_mem (ho : o < nStrip * nBand) (hr : r < outLen o) :
    outRow o + r ∈ mults layout (stripSec (outStrip o)) :=
  (out_left ho three_pos).2.1 ▸ (row_line (out_left ho three_pos).1 hr).2.1

theorem rank_row (hg : g < 3 * nPart) (hk : k < 64) :
    lineRank (64 * g + k) = if k < stripLen g then rankC (lineMul (64 * g) + k) else nPos := by
  simp +contextual only [lineRank_eq hk, hg, if_true, row_line hg (r := k)]

theorem rank_col (hg : g < nStrip) (h : ¬g < 3 * nPart) (hk : k < 64) (hj : j = 64 * (g - 3 * nPart) + k) :
    j ∈ slots (stripSec g) ∧ lineMul (64 * g + k) = slotMul j ∧
      lineRank (64 * g + k) = if Live j then rankC (slotMul j) else nPos := by
  have h1 : j ∈ slots (stripSec g) := hj ▸ (col_strip hg h).2.1 ▸ col_mem (col_strip hg h).1 hk
  have e : ¬64 * g + k < 192 * nPart ∧ 64 * g + k - 192 * nPart = j := by omega
  simp only [lineRank_eq hk, lineMul, h, e, h1, if_false, and_self]

theorem lineWt_eq {P : Prop} [Decidable P] (hp : p < nMult) (e : lineRank n = if P then rankC q else nPos) :
    lineWt p n / 2 = if P then share rankC p q else 0 := by
  rw [lineWt, e, share_eq]
  --> ⊢ ↑(min (rankC p + 1 - if P then rankC q else nPos) 2) / 2 = if P then ↑(min (rankC p + 1 - rankC q) 2) / 2 else 0
  split_ifs
  --> h✝ : P  ⊢ ↑(min (rankC p + 1 - rankC q) 2) / 2 = ↑(min (rankC p + 1 - rankC q) 2) / 2
  exacts [rfl, by simp [Nat.sub_eq_zero_of_le (rank_lt hp)]]

theorem of_lineWt {P : Prop} [Decidable P] (hp : p < nMult) (e : lineRank n = if P then rankC q else nPos)
    (h : lineWt p n ≠ 0) : P ∧ lineRank n = rankC q :=
  have : P := by_contra fun hP => h (lineWt_eq_zero.2 (by rw [e, if_neg hP]; /-> ⊢ rankC p < nPos -/ exact rank_lt hp))
  ⟨this, e.trans (if_pos this)⟩

theorem le_colWt (hg : g < nStrip) (h : ¬g < 3 * nPart) (hp : p < nMult) (hk : k < 64) (hw : lineWt p (64 * g + k) ≠ 0) :
    triWt (slotMul (64 * (g - 3 * nPart) + k)) ≤ colWt g p k := by
  obtain ⟨hj, e1, e2⟩ := rank_col hg h hk rfl
  --> hj : 64 * (g - 3 * nPart) + k ∈ slots (stripSec g)
  --> e1 : lineMul (64 * g + k) = slotMul (64 * (g - 3 * nPart) + k)
  --> e2 : lineRank (64 * g + k) = if Live (64 * (g - 3 * nPart) + k) then rankC (slotMul (64 * (g - 3 * nPart) + k)) else nPos
  obtain ⟨h1, e2⟩ := of_lineWt hp e2 hw
  --> h1 : Live (64 * (g - 3 * nPart) + k)
  --> e2 : lineRank (64 * g + k) = rankC (slotMul (64 * (g - 3 * nPart) + k))
  have hq := (live_spec (stripSec_lt hg) hj h1).1
  --> hq : slotMul (64 * (g - 3 * nPart) + k) < nMult
  have h2 : lineRank (64 * g + k) % nPos ≤ stripRank g := (le_most (mostRank.eq_1 g) 64).2 k hk
  rw [e2, Nat.mod_eq_of_lt (rank_lt hq)] at h2
  --> h2 : rankC (slotMul (64 * (g - 3 * nPart) + k)) ≤ stripRank g
  rw [Ne, lineWt_eq_zero, not_lt, e2] at hw
  --> hw : rankC (slotMul (64 * (g - 3 * nPart) + k)) ≤ rankC p
  rw [colWt, e1, e2]
  --> ⊢ … ≤ rankWt (min (rankC p) (stripRank g)) + if rankC (slotMul (64 * (g - 3 * nPart) + k)) < 8 then triWt (slotMul (64 * (g - 3 * nPart) + k)) else 0
  split_ifs with h3
  --> h3 : rankC (slotMul (64 * (g - 3 * nPart) + k)) < 8
  --> ⊢ triWt (slotMul (64 * (g - 3 * nPart) + k)) ≤ rankWt (min (rankC p) (stripRank g)) + triWt (slotMul (64 * (g - 3 * nPart) + k))
  · exact le_add_of_nonneg_left (le_most rankWt.eq_1 _).1
  --> h3 : ¬rankC (slotMul (64 * (g - 3 * nPart) + k)) < 8
  --> ⊢ triWt (slotMul (64 * (g - 3 * nPart) + k)) ≤ rankWt (min (rankC p) (stripRank g)) + 0
  · grw [add_zero, ← rankWt_mono (le_min hw h2), rankWt, if_neg (by omega), if_neg h3, ← le_max_right,
      (rank_spec _ hq).1]

theorem rowsBefore_le (hs : s < nSec) (hk : k < secN s) (h : r ≤ rankC (secAt s + k)) : rowsBefore s r ≤ k := by
  have small : secN s ≤ nMult := le_of_forall_lt fun _ h => le_add_self.trans_lt (secAt_lt hs h)
  obtain e | ⟨h1, h2⟩ : rowsBefore s r = 0 ∨ rowsBefore s r < secN s + 1 ∧ ¬r < rankC (secAt s + (rowsBefore s r - 1)) + 1 := by
    rw [show rowsBefore s = bisect (fun k => rankC (secAt s + (k - 1)) + 1) (secN s + 1) from rfl]
    --> ⊢ bisect (fun k => rankC (secAt s + (k - 1)) + 1) (secN s + 1) r = 0 ∨ bisect (fun k => rankC (secAt s + (k - 1)) + 1) (secN s + 1) r < secN s + 1 ∧ ¬r < rankC (secAt s + (bisect (fun k => rankC (secAt s + (k - 1)) + 1) (secN s + 1) r - 1)) + 1
    exact (brackets_bisect _ (by have := nMult_le; omega) r).1
  · omega
  have := rank_mono (k := k) (n := rowsBefore s r - 1) hs
  --> this : k ≤ rowsBefore s r - 1 → rowsBefore s r - 1 < secN s → rankC (secAt s + k) ≤ rankC (secAt s + (rowsBefore s r - 1))
  omega

/-- An output isn't skipped if one of its entries has a weight. -/
theorem outNum_ne (ho : o < nStrip * nBand) (hg : 2 * nPart ≤ outStrip o) (hr : r < outLen o) (hk : k < 64)
    (h : lineWt (outRow o + r) (64 * outStrip o + k) ≠ 0) : outNum o ≠ 0 := by
  have hs := stripSec_lt (out_strip ho)
  --> hs : stripSec (outStrip o) < nSec
  obtain ⟨-, -, -, -, e1, e2⟩ := row_strip three_pos hs (o.mod_lt (Nat.pos_of_lt_mul_left ho)) (outLeft.eq_1 o 0)
  --> e1 : stripLen (outLeft o 0) = min (rowData (o % nBand + 1)) (secN (stripSec (outStrip o))) - rowData (o % nBand)
  --> e2 : lineMul (64 * outLeft o 0) = secAt (stripSec (outStrip o)) + rowData (o % nBand)
  rw [← outLen] at e1
  --> e1 : outLen o = min (rowData (o % nBand + 1)) (secN (stripSec (outStrip o))) - rowData (o % nBand)
  rw [Ne, lineWt_eq_zero, not_lt] at h
  --> h : lineRank (64 * outStrip o + k) ≤ rankC (outRow o + r)
  have : lineFirst (64 * outStrip o + k) ≤ rowData (o % nBand) + r := by
    rw [lineFirst, (chunk_inv _ (mem_range.2 hk)).1]
    --> ⊢ rowsBefore (stripSec (outStrip o)) (lineRank (64 * outStrip o + k)) ≤ rowData (o % nBand) + r
    exact rowsBefore_le hs (by omega) (by rwa [← add_assoc, ← e2])
  rw [outNum, if_neg (by omega), Ne, sum_eq_zero_iff]
  --> ⊢ ¬∀ i ∈ range 64, min (rowData (o % nBand) + outLen o - lineFirst (64 * outStrip o + i)) (outLen o) = 0
  exact fun e => absurd (e k (mem_range.2 hk)) (by omega)

variable (hs : s < nSec)
include hs

theorem sum_tri (i : ℕ) : ∑ I ∈ range (secCols s), stripSum (3 * nPart + colAt s + I) i
    = ∑ p ∈ mults layout s, ∑ j ∈ slots s, share rankC p (slotMul j) * triEntry s p j i := by
  simp only [sum_cols, add_assoc]
  --> ⊢ ∑ x ∈ range (secCols s), stripSum (3 * nPart + (colAt s + x)) i = ∑ x ∈ mults layout s, ∑ I ∈ range (secCols s), ∑ i_1 ∈ range 64, share rankC x (slotMul (64 * (colAt s + I) + i_1)) * triEntry s x (64 * (colAt s + I) + i_1) i
  refine Eq.trans (sum_congr rfl fun I hI => ?_) sum_comm
  --> I : ℕ;  hI : I ∈ range (secCols s)
  --> ⊢ stripSum (3 * nPart + (colAt s + I)) i = ∑ y ∈ mults layout s, ∑ i_1 ∈ range 64, share rankC y … * triEntry s y (64 * (colAt s + I) + i_1) i
  have hc := colSec_eq.2 ⟨hs, (colAt s).le_add_right I, Nat.add_lt_add_left (mem_range.1 hI) _⟩
  --> hc : colAt s + I < nCol ∧ colSec (colAt s + I) = s
  have hg : 3 * nPart + (colAt s + I) < nStrip := Nat.add_lt_add_left hc.1 _
  have h := ((3 * nPart).le_add_right (colAt s + I)).not_gt
  --> h : ¬3 * nPart + (colAt s + I) < 3 * nPart
  simp only [stripSum, outEntry, h, if_false, col_strip hg h, Nat.add_sub_cancel_left, hc]
  --> ⊢ ∑ x ∈ mults layout s, ∑ x_1 ∈ range 64, ↑(lineWt x (64 * (3 * nPart + (colAt s + I)) + x_1)) / 2 * triEntry s x (64 * (colAt s + I) + x_1) i = …
  refine sum_congr rfl fun p hp => sum_congr rfl fun k hk => ?_
  --> p : ℕ;  hp : p ∈ mults layout s;  k : ℕ;  hk : k ∈ range 64
  --> ⊢ ↑(lineWt p (64 * (3 * nPart + (colAt s + I)) + k)) / 2 * triEntry s p (64 * (colAt s + I) + k) i = share rankC p (slotMul (64 * (colAt s + I) + k)) * triEntry s p (64 * (colAt s + I) + k) i
  rw [lineWt_eq (mem_mults.1 hp).1 (rank_col hg h (mem_range.1 hk) rfl).2.2, Nat.add_sub_cancel_left,
    mul_eq_mul_right_iff]
  --> ⊢ (if Live (64 * (colAt s + I) + k) then … else 0) = share rankC p (slotMul (64 * (colAt s + I) + k)) ∨ … = 0
  refine (em _).imp (if_pos ·) fun h => ?_
  --> h : ¬Live (64 * (colAt s + I) + k)  ⊢ triEntry s p (64 * (colAt s + I) + k) i = 0
  unfold triEntry
  rw [matT_pad h, matX_pad h]
  --> ⊢ (match i with | 0 => (triWt p + triWt (slotMul (64 * (colAt s + I) + k))) * 0 ^ 2 | 1 => -((valC p ^ 3)⁻¹ * 0 * 0) | 2 => 2 * 0 ^ 2 | 3 => valC p * 0 * (2 * matL s p (64 * (colAt s + I) + k) - valC p * 0) + 11 / 6 * 0 ^ 2 | x => 0) = 0
  split <;> ring

theorem sum_edge (i : ℕ) : ∑ k ∈ range nBand, stripSum (2 * nPart + s * nBand + k) i
    = ∑ p ∈ mults layout s, ∑ q ∈ mults layout s, share rankC p q * (edgePoly i p q * matE s p q ^ 2) := by
  conv_rhs => enter [2, p]; rw [← sum_rows hs (a := 2) (by decide)]
  --> ⊢ … = ∑ p ∈ mults layout s, ∑ k ∈ range nBand, ∑ r ∈ range (stripLen (2 * nPart + (s * nBand + k))), share rankC p (lineMul (64 * (2 * nPart + (s * nBand + k))) + r) * (edgePoly i p (lineMul (64 * (2 * nPart + (s * nBand + k))) + r) * matE s p (lineMul (64 * (2 * nPart + (s * nBand + k))) + r) ^ 2)
  refine Eq.trans (sum_congr rfl fun k hk => ?_) sum_comm
  --> k : ℕ;  hk : k ∈ range nBand
  --> ⊢ … = ∑ y ∈ mults layout s, ∑ r ∈ …, share rankC y … * (edgePoly i y … * matE s y … ^ 2)
  obtain ⟨hg, -, e, -⟩ := row_strip (h := 2) (by decide) hs (mem_range.1 hk) rfl
  --> hg : 2 * nPart + (s * nBand + k) < 3 * nPart;  e : stripSec (2 * nPart + (s * nBand + k)) = s
  rw [add_assoc, stripSum, e]
  --> ⊢ ∑ p ∈ mults layout s, ∑ k_1 ∈ range 64, ↑(lineWt p (64 * (2 * nPart + (s * nBand + k)) + k_1)) / 2 * outEntry (2 * nPart + (s * nBand + k)) p k_1 i = …
  refine sum_congr rfl fun p hp => Eq.trans (sum_congr rfl fun k hk => ?_) (sum_range_ite (stripLen_le _) _)
  --> hk✝ : k✝ ∈ range nBand;  hg : 2 * nPart + (s * nBand + k✝) < 3 * nPart
  --> e : stripSec (2 * nPart + (s * nBand + k✝)) = s;  p : ℕ;  hp : p ∈ mults layout s;  hk : k ∈ range 64
  --> ⊢ ↑(lineWt p (64 * (2 * nPart + (s * nBand + k✝)) + k)) / 2 * outEntry (2 * nPart + (s * nBand + k✝)) p k i = if k < stripLen (2 * nPart + (s * nBand + k✝)) then share rankC p (lineMul (64 * (2 * nPart + (s * nBand + k✝))) + k) * (edgePoly i p (lineMul (64 * (2 * nPart + (s * nBand + k✝))) + k) * matE s p (lineMul (64 * (2 * nPart + (s * nBand + k✝))) + k) ^ 2) else 0
  rw [lineWt_eq (mem_mults.1 hp).1 (rank_row hg (mem_range.1 hk)), outEntry, if_pos hg, e, ite_zero_mul]

end

end Kagome.Kernel

end

section -- Joined.Value.Kernel.Perturbation


/-! Weighted sums over the entries of an output, and how they change with their terms. -/

namespace Kagome.Kernel

noncomputable section

open Finset Numerics

variable {o n r k : ℕ} {f g c w : ℕ → ℕ → ℝ} {a b m : ℝ}

def entryWt (o r k : ℕ) : ℝ := lineWt (outRow o + r) (64 * outStrip o + k) / 2

/-- `P` holds for the entries of the output `o` that have a weight. -/
def Used (o : ℕ) (P : ℕ → ℕ → Prop) : Prop :=
  ∀ r < outLen o, ∀ k < 64, lineWt (outRow o + r) (64 * outStrip o + k) ≠ 0 → P r k

/-- The weighted sum of `f` over the entries of the output. -/
def total (o : ℕ) (f : ℕ → ℕ → ℝ) : ℝ := ∑ r ∈ range (outLen o), ∑ k ∈ range 64, entryWt o r k * f r k

/-- The weighted norm of `f` is at most `a`. -/
def Small (o : ℕ) (f : ℕ → ℕ → ℝ) (a : ℝ) : Prop := √(total o (f ^ 2)) ≤ a

theorem entryWt_mem (o r k : ℕ) : 0 ≤ entryWt o r k ∧ entryWt o r k ≤ 1 :=
  ⟨by rw [entryWt]; positivity, (div_le_one two_pos).2 (mod_cast lineWt_le ..)⟩

theorem total_le (h : Used o fun r k => f r k ≤ g r k) : total o f ≤ total o g :=
  sum_le_sum fun r hr => sum_le_sum fun k hk => by
    --> ⊢ entryWt o r k * f r k ≤ entryWt o r k * g r k
    obtain e | e := (entryWt_mem o r k).1.eq_or_lt
    --> e : 0 = entryWt o r k
    · rw [← e, zero_mul, zero_mul]
    --> e : 0 < entryWt o r k
    · exact mul_le_mul_of_nonneg_left (h r (mem_range.1 hr) k (mem_range.1 hk)
        (Nat.cast_ne_zero.1 (div_ne_zero_iff.1 e.ne').1)) e.le

theorem total_congr (h : Used o fun r k => f r k = g r k) : total o f = total o g :=
  (total_le (h · · · · · |>.le)).antisymm (total_le (h · · · · · |>.ge))

theorem total_add : total o (f + g) = total o f + total o g := by simp only [total, Pi.add_apply, mul_add, sum_add_distrib]

theorem total_sub : total o (f - g) = total o f - total o g := eq_sub_of_add_eq (by rw [← total_add, sub_add_cancel])

theorem total_zero : total o 0 = 0 := by rw [← sub_self 0, total_sub, sub_self]

theorem total_neg : total o (-f) = -total o f := by rw [← zero_sub, total_sub, total_zero, zero_sub]

theorem total_mul : total o (fun r k => a * f r k) = a * total o f := by simp only [total, mul_sum, mul_left_comm]

theorem total_sum {f : ℕ → ℕ → ℕ → ℝ} : total o (fun r k => ∑ i ∈ range n, f i r k) = ∑ i ∈ range n, total o (f i) := by
  simp only [total, mul_sum, sum_comm (s := range n)]

theorem small_self (o : ℕ) (f : ℕ → ℕ → ℝ) : Small o f √(total o (f ^ 2)) := le_rfl

theorem small_of_frob (h : Frob (outLen o) n f a) (hn : n ≤ 64)
    (e : Used o fun r k => k < n ∧ g r k = f r k) : Small o g a := by
  refine (Real.sqrt_le_sqrt ((total_congr (g := fun r k => if k < n then f r k ^ 2 else 0) fun r hr k hk h => ?_).trans_le
    (sum_le_sum fun r _ => (sum_le_sum fun k _ => ?_).trans_eq (sum_range_ite hn _)))).trans h
  --> r : ℕ;  hr : r < outLen o;  k : ℕ;  hk : k < 64;  h : lineWt (outRow o + r) (64 * outStrip o + k) ≠ 0
  --> ⊢ (fun r k => (g ^ 2) r k = if k < n then f r k ^ 2 else 0) r k
  · simp only [Pi.pow_apply, e r hr k hk h, if_true]
  --> r : ℕ;  x✝¹ : r ∈ range (outLen o);  k : ℕ;  x✝ : k ∈ range 64
  --> ⊢ entryWt o r k * (fun r k => if k < n then f r k ^ 2 else 0) r k ≤ if k < n then f r k ^ 2 else 0
  · exact mul_le_of_le_one_left (ite_nonneg (sq_nonneg _) le_rfl) (entryWt_mem ..).2

namespace Small

variable (hf : Small o f a)
include hf

theorem nonneg : 0 ≤ a := (Real.sqrt_le_iff.1 hf).1

theorem sq_le : total o (f ^ 2) ≤ a ^ 2 := (Real.sqrt_le_iff.1 hf).2

theorem dot (hg : Small o g b) : -(a * b) ≤ total o (f * g) ∧ total o (f * g) ≤ a * b := by
  refine abs_le_of_sq_le_sq' ?_ (mul_nonneg hf.nonneg hg.nonneg)
  --> ⊢ total o (f * g) ^ 2 ≤ (a * b) ^ 2
  rw [mul_pow]
  --> ⊢ total o (f * g) ^ 2 ≤ a ^ 2 * b ^ 2
  refine le_trans ?_ (mul_le_mul hf.sq_le hg.sq_le (total_zero.ge.trans (total_le fun _ _ _ _ _ => sq_nonneg _)) (sq_nonneg _))
  --> ⊢ total o (f * g) ^ 2 ≤ total o (f ^ 2) * total o (g ^ 2)
  simp only [total, ← sum_product', Pi.pow_apply, Pi.mul_apply]
  --> ⊢ (∑ x ∈ range (outLen o) ×ˢ range 64, entryWt o x.1 x.2 * (f x.1 x.2 * g x.1 x.2)) ^ 2 ≤ (∑ x ∈ range (outLen o) ×ˢ range 64, entryWt o x.1 x.2 * f x.1 x.2 ^ 2) * ∑ x ∈ range (outLen o) ×ˢ range 64, entryWt o x.1 x.2 * g x.1 x.2 ^ 2
  exact sum_sq_le_sum_mul_sum_of_sq_le_mul _ (fun _ _ => mul_nonneg (entryWt_mem ..).1 (sq_nonneg _))
    (fun _ _ => mul_nonneg (entryWt_mem ..).1 (sq_nonneg _)) fun _ _ => le_of_eq (by ring)

theorem add (hg : Small o g b) : Small o (f + g) (a + b) := by
  refine Real.sqrt_le_iff.2 ⟨add_nonneg hf.nonneg hg.nonneg, ?_⟩
  --> ⊢ total o ((f + g) ^ 2) ≤ (a + b) ^ 2
  simp only [add_sq f, two_mul, add_mul f, total_add]
  --> ⊢ total o (f ^ 2) + (total o (f * g) + total o (f * g)) + total o (g ^ 2) ≤ (a + b) ^ 2
  linarith [hf.sq_le, hg.sq_le, hf.dot hg]

theorem mono (hm : 0 ≤ m) (h : Used o fun r k => g r k ^ 2 ≤ m ^ 2 * f r k ^ 2) : Small o g (m * a) :=
  Real.sqrt_le_iff.2 ⟨mul_nonneg hm hf.nonneg, by grw [mul_pow, ← hf.sq_le, ← total_mul]; /-> ⊢ total o (g ^ 2) ≤ total o fun r k => m ^ 2 * (f ^ 2) r k -/ exact total_le h⟩

theorem sub (hg : Small o g b) : Small o (f - g) (a + b) := hf.add (g := -g) (by rwa [Small, neg_sq])

theorem mul (hm : 0 ≤ m) (h : Used o fun r k => |c r k| ≤ m) : Small o (c * f) (m * a) :=
  hf.mono hm fun r hr k hk e => (mul_pow ..).trans_le <|
    mul_le_mul_of_nonneg_right (sq_le_sq.2 ((h r hr k hk e).trans (le_abs_self m))) (sq_nonneg _)

omit hf

theorem near (h : Small o (f - g) a) : Small o f (√(total o (g ^ 2)) + a) := by
  simpa only [add_sub_cancel] using (small_self o g).add h

theorem weighted (h : Small o (f - g) a) (hw : Used o fun r k => 0 ≤ w r k ∧ w r k ≤ m) :
    √(total o (w * f ^ 2)) ≤ √(total o (w * g ^ 2)) + √m * a := by
  have e (f) : total o (((fun r k => √(w r k)) * f) ^ 2) = total o (w * f ^ 2) := total_congr fun r hr k hk e => by
    --> h : Small o (f✝ - g) a;  r : ℕ;  hr : r < outLen o;  k : ℕ;  hk : k < 64
    --> e : lineWt (outRow o + r) (64 * outStrip o + k) ≠ 0
    --> ⊢ (fun r k => (((fun r k => √(w r k)) * f) ^ 2) r k = (w * f ^ 2) r k) r k
    simp only [Pi.pow_apply, Pi.mul_apply, mul_pow, Real.sq_sqrt (hw r hr k hk e).1]
  rw [← e, ← e]
  --> ⊢ √(total o (((fun r k => √(w r k)) * f) ^ 2)) ≤ √(total o (((fun r k => √(w r k)) * g) ^ 2)) + √m * a
  refine near (mul_sub _ f g ▸ h.mul (Real.sqrt_nonneg m) fun r hr k hk e => ?_)
  --> r : ℕ;  hr : r < outLen o;  k : ℕ;  hk : k < 64;  e : lineWt (outRow o + r) (64 * outStrip o + k) ≠ 0
  --> ⊢ (fun r k => |√(w r k)| ≤ √m) r k
  exact (abs_of_nonneg (Real.sqrt_nonneg _)).trans_le (Real.sqrt_le_sqrt (hw r hr k hk e).2)

variable {x y : ℕ → ℕ → ℝ}

/-- A lower bound for `⟨f, g⟩`, from the approximations `x` and `y`. -/
theorem pull (hx : Small o (f - x) a) (hy : Small o (g - y) b) (hg : Small o g m) :
    total o (-(f * g)) ≤ √(total o (x ^ 2)) * b + a * m - total o (x * y) := by
  rw [show f * g = x * y + x * (g - y) + (f - x) * g by ring, total_neg, total_add, total_add]
  --> ⊢ -(total o (x * y) + total o (x * (g - y)) + total o ((f - x) * g)) ≤ …
  linarith [(small_self o x).dot hy, hx.dot hg]

/-- `2‖c‖²` plus the error of `⟨f, 2g - f⟩ + 11/6 ‖c‖²`. As `11/6 ≤ 2`, an upper bound `m` can stand in for `‖c‖`. -/
theorem star (hx : Small o (f - x) a) (hy : Small o (g - y) b) (hc : Small o c m) :
    total o (2 * c ^ 2) + |total o (f * (2 * g - f) + 11 / 6 * c ^ 2) - (total o (x * (2 * y - x)) + 11 / 6 * m ^ 2)|
      ≤ 2 * (√(total o (x ^ 2)) * (b + a) + a * (√(total o (y ^ 2)) + (b + a))) + 2 * m ^ 2 := by
  have e (a : ℝ) : total o ((fun _ _ => a) * c ^ 2) = a * total o (c ^ 2) := total_mul
  --> e : ∀ (a : ℝ), total o ((fun x x_1 => a) * c ^ 2) = a * total o (c ^ 2)
  rw [← le_sub_iff_add_le', total_add, add_sub_add_comm, ← total_sub, show total o (2 * _) = _ from e 2,
    show total o (11 / 6 * _) = _ from e (11 / 6),
    show f * (2 * g - f) - x * (2 * y - x) = 2 * (x * (g - y - (f - x)) + (f - x) * g) - (f - x) * (f - x) by ring,
    total_sub, two_mul, total_add, total_add, abs_le]
  constructor <;> linarith [(small_self o x).dot (hy.sub hx), hx.dot hy.near, hx.dot hx, hc.sq_le]

end Small

end

end Kagome.Kernel

end

section -- Joined.Value.Kernel.Words




/-! Signed words, and four results in one real number (Numerics/Words.py). -/

namespace Kagome.Kernel

noncomputable section

open Finset Numerics

plain_eq signMul

variable {d e m n o w z : ℕ}

def signed (w : ℕ) : ℝ := (-1) ^ w * (w / 4 : ℕ)

def digit (w i : ℕ) : ℝ := (-1) ^ w * signDigit w i

theorem signed_signWord (hd : d ≤ 2) : signed (signWord z o m d) = m * (z - o) := by
  rw [signed, neg_one_pow_eq_pow_mod_two, signWord, Nat.mul_add_div four_pos, Nat.div_eq_of_lt (b := 4) (by split <;> omega)]
  --> ⊢ (-1) ^ ((4 * (m * (max z o - min z o)) + (d / 2 * 2 + if z < o then 1 else 0)) % 2) * ↑(m * (max z o - min z o) + 0) = ↑m * (↑z - ↑o)
  split_ifs with h
  --> h : z < o
  --> ⊢ (-1) ^ ((4 * (m * (max z o - min z o)) + (d / 2 * 2 + 1)) % 2) * ↑(m * (max z o - min z o) + 0) = ↑m * (↑z - ↑o)
  · rw [show _ % 2 = 1 by omega, max_eq_right h.le, min_eq_left h.le, add_zero, Nat.cast_mul, Nat.cast_sub h.le]
    --> ⊢ (-1) ^ 1 * (↑m * (↑o - ↑z)) = ↑m * (↑z - ↑o)
    ring
  --> h : ¬z < o
  --> ⊢ (-1) ^ ((4 * (m * (max z o - min z o)) + (d / 2 * 2 + 0)) % 2) * ↑(m * (max z o - min z o) + 0) = ↑m * (↑z - ↑o)
  · rw [not_lt] at h
    --> h : o ≤ z
    rw [show _ % 2 = 0 by omega, max_eq_left h, min_eq_right h, add_zero, Nat.cast_mul, Nat.cast_sub h]
    --> ⊢ (-1) ^ 0 * (↑m * (↑z - ↑o)) = ↑m * (↑z - ↑o)
    ring

theorem signWord_wt (h : d ≠ 0) (hd : d ≤ 2) : signWord z o m d / 2 % 2 + 1 = d := by
  rw [signWord]
  --> ⊢ (4 * (m * (max z o - min z o)) + (d / 2 * 2 + if z < o then 1 else 0)) / 2 % 2 + 1 = d
  split <;> omega

theorem signVal_eq (w e : ℕ) : signVal w e = signed w * (2 ^ e / 2 ** 639) := by
  rw [signVal, realTwo_sign, signed, pow_add, pow_succ _ 640, pow_mul _ 64 10]
  ring

theorem signDigit_eq (w i : ℕ) : signDigit w i = w / 4 / (2 ^ 28) ^ i % 2 ^ 28 := by
  rw [signDigit, natTwo, Nat.div_div_eq_div_mul, pow_add, pow_mul, mul_comm]
  --> ⊢ (if i = 0 then w / 4 else if i = 1 then w / 1073741824 else w / (2 ^ 2 * (2 ^ 28) ^ i)) % 268435456 = w / (4 * (2 ^ 28) ^ i) % 2 ^ 28
  split_ifs <;> subst_vars <;> rfl

theorem sum_digits (z b n : ℕ) : ∑ i ∈ range n, z / b ^ i % b * b ^ i = z % b ^ n :=
  sum_range_induction _ (z % b ^ ·) z.mod_one n fun _ _ => mul_comm (b ^ _) _ ▸ Nat.mod_pow_succ

theorem sum_digit (h : signSize w ≤ z) : ∑ i ∈ range (signLen z), digit w i * 2 ^ (28 * i) = signed w := by
  have : w / 4 < (2 ^ 28) ^ signLen z := by
    have := (z / 2 ** 52).lt_pow_self (a := 2 ^ 28) (by decide)
    --> this : z / 4503599627370496 < (2 ^ 28) ^ (z / 4503599627370496)
    rw [signSize] at h
    --> h : (if w < 1073741824 then min (w / 4) 1 else w / 288230376151711744 * 16777216 + 4096) ≤ z
    rw [signLen]
    --> ⊢ w / 4 < (2 ^ 28) ^ if z = 0 then 0 else if z < 4096 then 1 else if z < 16777216 then 2 else 3 + z / 4503599627370496
    split_ifs at h ⊢ <;> (try rw [pow_add]) <;> omega
  rw [signed, ← Nat.mod_eq_of_lt this, ← sum_digits, Nat.cast_sum, mul_sum]
  --> ⊢ … = ∑ i ∈ range (signLen z), (-1) ^ w * ↑(w / 4 / (2 ^ 28) ^ i % 2 ^ 28 * (2 ^ 28) ^ i)
  simp only [digit, signDigit_eq, pow_mul, mul_assoc, Nat.cast_mul, Nat.cast_pow, Nat.cast_two]

theorem signMul_eq (v i w j : ℕ) : signMul v i w j = 2 ^ 57 + (v / 2 % 2 + 1 : ℕ) * digit v i * digit w j := by
  have h (w i) : signDigit w i ≤ 2 ^ 28 := (Nat.mod_lt _ (by decide)).le
  have := Nat.mul_le_mul (Nat.mul_le_mul (h v i) (h w j)) (Nat.add_one_le_of_lt ((v / 2).mod_lt two_pos))
  --> this : signDigit v i * signDigit w j * (v / 2 % 2 + 1) ≤ 2 ^ 28 * 2 ^ 28 * 2
  rw [signMul.plain, digit, digit, mul_assoc (Nat.cast _), mul_mul_mul_comm (_ ^ v), ← pow_add, neg_one_pow_eq_pow_mod_two,
    ← Nat.add_mod]
  --> ⊢ ↑(144115188075855872 + signDigit v i * signDigit w j * (v / 2 % 2 + 1) - (v + w) % 2 * 2 * (signDigit v i * signDigit w j * (v / 2 % 2 + 1))) = 2 ^ 57 + ↑(v / 2 % 2 + 1) * ((-1) ^ ((v + w) % 2) * (↑(signDigit v i) * ↑(signDigit w j)))
  obtain e | e := (v + w).mod_two_eq_zero_or_one <;> rw [e, Nat.cast_sub (by omega)] <;> push_cast <;> ring

/-! ### Four results -/

variable {x : ℕ → ℝ} {a b c y : ℝ}

/-- `f` bounds the four results `x`, unless `f 4` reports a failure. -/
def Bounds (x f : ℕ → ℝ) : Prop := 0 ≤ f 4 ∧ (f 4 = 0 → x 0 ≤ f 0 ∧ x 1 ≤ f 1 ∧ x 2 + |x 3 - f 3| ≤ f 2)

/-- `y` holds bounds for the results `x`, however it is unpacked. -/
def Packs (x : ℕ → ℝ) (y : ℝ) : Prop := ∀ n, Bounds x (fourGet y n)

theorem Bounds.sum {x f : ℕ → ℕ → ℝ} (h : ∀ k ∈ range n, Bounds (x k) (f k)) :
    Bounds (fun i => ∑ k ∈ range n, x k i) fun i => ∑ k ∈ range n, f k i := by
  refine ⟨sum_nonneg fun k hk => (h k hk).1, fun e => ?_⟩
  --> e : (fun i => ∑ k ∈ range n, f k i) 4 = 0
  --> ⊢ (fun i => ∑ k ∈ range n, x k i) 0 ≤ (fun i => ∑ k ∈ range n, f k i) 0 ∧ (fun i => ∑ k ∈ range n, x k i) 1 ≤ (fun i => ∑ k ∈ range n, f k i) 1 ∧ (fun i => ∑ k ∈ range n, x k i) 2 + |(fun i => ∑ k ∈ range n, x k i) 3 - (fun i => ∑ k ∈ range n, f k i) 3| ≤ (fun i => ∑ k ∈ range n, f k i) 2
  replace h (k hk) := (h k hk).2 ((sum_eq_zero_iff_of_nonneg fun k hk => (h k hk).1).1 e k hk)
  --> h : ∀ k ∈ range n, x k 0 ≤ f k 0 ∧ x k 1 ≤ f k 1 ∧ x k 2 + |x k 3 - f k 3| ≤ f k 2
  refine ⟨sum_le_sum fun k hk => (h k hk).1, sum_le_sum fun k hk => (h k hk).2.1,
    le_trans ?_ (sum_le_sum fun k hk => (h k hk).2.2)⟩
  --> ⊢ … ≤ ∑ i ∈ range n, (x i 2 + |x i 3 - f i 3|)
  grw [sum_add_distrib, ← abs_sum_le_sum_abs, sum_sub_distrib]

theorem packs_of (h : ∀ n : ℕ, |y - 4 * n| < 2 →
    x 0 ≤ fourGet 0 n 0 ∧ x 1 ≤ fourGet 0 n 1 ∧ x 2 + |x 3 - (y - 4 * n)| ≤ fourGet 0 n 2) : Packs x y := fun n => by
  --> ⊢ Bounds x (fourGet y n)
  simp only [Bounds, fourGet, Nat.reduceLT, Nat.reduceEqDiff, reduceIte, Nat.cast_mul, Nat.cast_ofNat, Nat.cast_eq_zero] at h ⊢
  --> h : ∀ (n : ℕ), |y - 4 * ↑n| < 2 → x 0 ≤ miniVal (n / natTwo (20 * 0)) ∧ x 1 ≤ miniVal (n / natTwo (20 * 1)) ∧ x 2 + |x 3 - (y - 4 * ↑n)| ≤ miniVal (n / natTwo (20 * 2))
  --> ⊢ 0 ≤ ↑(if |y - 4 * ↑n| < 2 then 0 else 1) ∧ ((if |y - 4 * ↑n| < 2 then 0 else 1) = 0 → x 0 ≤ miniVal (n / natTwo (20 * 0)) ∧ x 1 ≤ miniVal (n / natTwo (20 * 1)) ∧ x 2 + |x 3 - (y - 4 * ↑n)| ≤ miniVal (n / natTwo (20 * 2)))
  exact ⟨Nat.cast_nonneg _, fun e => h n (zero_ne_one.ite_eq_left_iff.1 e)⟩

theorem code_eq (h : |(4 * m - 4 * n : ℝ)| < 4) : m = n := by
  rw [abs_lt] at h
  --> h : -4 < 4 * ↑m - 4 * ↑n ∧ 4 * ↑m - 4 * ↑n < 4
  apply le_antisymm <;> refine Nat.le_of_lt_succ (Nat.cast_lt (α := ℝ).1 ?_) <;> push_cast <;> linarith

/-- The number 2 always reports a failure. -/
theorem packs_two : Packs x 2 := packs_of fun n h => by
  --> ⊢ x 0 ≤ fourGet 0 n 0 ∧ x 1 ≤ fourGet 0 n 1 ∧ x 2 + |x 3 - (2 - 4 * ↑n)| ≤ fourGet 0 n 2
  rw [abs_lt] at h
  --> h : -2 < 2 - 4 * ↑n ∧ 2 - 4 * ↑n < 2
  obtain rfl : n = 0 := code_eq (by rw [abs_lt, Nat.cast_zero]; /-> ⊢ -4 < 4 * ↑n - 4 * 0 ∧ 4 * ↑n - 4 * 0 < 4 -/ constructor <;> linarith)
  --> ⊢ x 0 ≤ fourGet 0 0 0 ∧ x 1 ≤ fourGet 0 0 1 ∧ x 2 + |x 3 - (2 - 4 * ↑0)| ≤ fourGet 0 0 2
  linarith [Nat.cast_zero (R := ℝ)]

theorem packs_code (hy : |y| < 2) (h : x 0 ≤ fourGet 0 n 0 ∧ x 1 ≤ fourGet 0 n 1 ∧ x 2 + |x 3 - y| ≤ fourGet 0 n 2) :
    Packs x ((4 * n : ℕ) + y) := packs_of fun m hm => by
  --> ⊢ x 0 ≤ fourGet 0 m 0 ∧ x 1 ≤ fourGet 0 m 1 ∧ x 2 + |x 3 - (↑(4 * n) + y - 4 * ↑m)| ≤ fourGet 0 m 2
  rw [Nat.cast_mul, Nat.cast_ofNat] at hm ⊢
  --> hm : |4 * ↑n + y - 4 * ↑m| < 2
  --> ⊢ x 0 ≤ fourGet 0 m 0 ∧ x 1 ≤ fourGet 0 m 1 ∧ x 2 + |x 3 - (4 * ↑n + y - 4 * ↑m)| ≤ fourGet 0 m 2
  obtain rfl : m = n := code_eq (by rw [abs_lt] at *; /-> hy : -2 < y ∧ y < 2;  hm : -2 < 4 * ↑n + y - 4 * ↑m ∧ 4 * ↑n + y - 4 * ↑m < 2  ⊢ -4 < 4 * ↑m - 4 * ↑n ∧ 4 * ↑m - 4 * ↑n < 4 -/ constructor <;> linarith)
  --> ⊢ x 0 ≤ fourGet 0 m 0 ∧ x 1 ≤ fourGet 0 m 1 ∧ x 2 + |x 3 - (4 * ↑m + y - 4 * ↑m)| ≤ fourGet 0 m 2
  rwa [add_sub_cancel_left]

theorem packs_zero (h : ∀ i, x i = 0) : Packs x 0 := by
  simpa using packs_code (x := x) (n := 0) (y := 0) (by simp) (by simp [h, fourGet, miniVal])

theorem packs_fourOf (h : x 0 ≤ a ∧ x 1 ≤ b ∧ x 2 + |x 3 - y| ≤ c) : Packs x (fourOf a b c y) := by
  rw [fourOf]
  --> ⊢ Packs x (if |y| < 2 ∧ a ≤ fourGet 0 (miniUp a + 1048576 * (miniUp b + 1048576 * miniUp c)) 0 ∧ b ≤ fourGet 0 (miniUp a + 1048576 * (miniUp b + 1048576 * miniUp c)) 1 ∧ c ≤ fourGet 0 (miniUp a + 1048576 * (miniUp b + 1048576 * miniUp c)) 2 then ↑(4 * (miniUp a + 1048576 * (miniUp b + 1048576 * miniUp c))) + y else 2)
  split_ifs with e
  --> e : |y| < 2 ∧ a ≤ fourGet 0 (miniUp a + 1048576 * (miniUp b + 1048576 * miniUp c)) 0 ∧ b ≤ fourGet 0 (miniUp a + 1048576 * (miniUp b + 1048576 * miniUp c)) 1 ∧ c ≤ fourGet 0 (miniUp a + 1048576 * (miniUp b + 1048576 * miniUp c)) 2
  --> ⊢ Packs x (↑(4 * (miniUp a + 1048576 * (miniUp b + 1048576 * miniUp c))) + y)
  exacts [packs_code e.1 ⟨h.1.trans e.2.1, h.2.1.trans e.2.2.1, h.2.2.trans e.2.2.2⟩, packs_two]

end

end Kagome.Kernel

end

section -- Joined.Value.Kernel.Outputs




/-! The four results of an output, from approximations to its three terms. -/

namespace Kagome.Kernel

noncomputable section

open Finset Numerics.jobRun
open Numerics

variable {G N a b i k o r w : ℕ} {e el ex : ℝ}

/-- The computed entries. Term 0 approximates `outL`, the sum of terms 0 and 1 approximates `outU`, and term 2 approximates `outX`. -/
def term (G N o a r k : ℕ) : ℝ := out.entry G N o r a k

def rowC (o r _k : ℕ) : ℝ := valC (outRow o + r)

def outX (o r k : ℕ) : ℝ := matX (outRow o + r) (64 * (outStrip o - 3 * nPart) + k)

def outL (o r k : ℕ) : ℝ := matL (stripSec (outStrip o)) (outRow o + r) (64 * (outStrip o - 3 * nPart) + k)

/-- The output's entries of `XM` or `XXᵀ`. -/
def outU (o r k : ℕ) : ℝ := ∑ i ∈ slots (stripSec (outStrip o)), matX (outRow o + r) i * stripVal (outStrip o) k i

/-- The exact value of result `i`. -/
def outSum (o i : ℕ) : ℝ := total o fun r k => outEntry (outStrip o) (outRow o + r) k i

theorem sum_div_mod (f : ℕ → ℕ → ℝ) (m n : ℕ) :
    ∑ i ∈ range (m * n), f (i / m) (i % m) = ∑ w ∈ range n, ∑ j ∈ range m, f w j :=
  (sum_chunks ..).trans <| sum_congr rfl fun w _ => sum_congr rfl fun _ h => by
    --> ⊢ f ((m * w + x✝) / m) ((m * w + x✝) % m) = f w x✝
    simp only [chunk_inv w h]

theorem termLen_le (o : ℕ) (ha : a < 3) : out.first o a + termLen o a ≤ termLen o 0 + termLen o 1 + termLen o 2 := by
  obtain rfl | rfl | rfl : a = 0 ∨ a = 1 ∨ a = 2 := by omega
  --> ⊢ out.first o 0 + termLen o 0 ≤ termLen o 0 + termLen o 1 + termLen o 2
  all_goals simp only [out.first, Nat.reduceEqDiff, ↓reduceIte]; omega

theorem store_eq (hr : r < outLen o) (ha : a < 3) (hw : w < termLen o a) (hk : k < 64) :
    out.store G N o (out.place o r a w + 8 * k) = out.entryWord G N o r (out.first o a + w) k := by
  have e (x n) (h : n = x * 512 + r % 8 + 8 * k) : n / 512 = x ∧ n % 8 = r % 8 ∧ n / 8 % 64 = k := by omega
  simp only [out.store, out.place, fun x => e x _ rfl, Nat.div_add_mod', if_pos hr,
    pair_inv (r / 8).lt_succ_self ((Nat.add_lt_add_left hw _).trans_le (termLen_le o ha))]

/-- The part of an entry that is in digit `i` of word `w`. -/
def piece (G N o r a k w i : ℕ) : ℝ :=
  digit (out.store G N o (out.place o r a w + 8 * k)) i * 2 ^ (28 * i) * (2 ^ termExp o a w / 2 ** 639)

theorem sum_piece (a : ℕ) (hk : k ∈ range 64) : ∑ i ∈ range (out.digits G N o r a * out.words o a),
    piece G N o r a k (i / out.digits G N o r a) (i % out.digits G N o r a) = term G N o a r k := by
  refine (sum_div_mod ..).trans (sum_congr rfl fun w hw => ?_)
  --> w : ℕ;  hw : w ∈ range (out.words o a)
  --> ⊢ ∑ j ∈ range (out.digits G N o r a), piece G N o r a k w j = signVal (out.store G N o (out.place o r a w + 8 * k)) (termExp o a w)
  simp only [piece, ← sum_mul, signVal_eq, out.digits]
  refine congrArg (· * _) (sum_digit (le_of_eq_of_le ?_ (single_le_sum_of_canonicallyOrdered (i := 64 * w + k) ?_)))
  --> ⊢ signSize … = signSize (out.store G N o (out.place o r a 0 + 8 * (64 * w + k)))
  · exact congrArg _ (congrArg _ (by rw [out.place, out.place]; /-> ⊢ (r / 8 * (termLen o 0 + termLen o 1 + termLen o 2) + (out.first o a + w)) * 512 + r % 8 + 8 * k = (r / 8 * (termLen o 0 + termLen o 1 + termLen o 2) + (out.first o a + 0)) * 512 + r % 8 + 8 * (64 * w + k) -/ ring))
  --> ⊢ 64 * w + k ∈ range (64 * out.words o a)
  · rw [mem_range] at *
    --> hk : k < 64;  hw : w < out.words o a  ⊢ 64 * w + k < 64 * out.words o a
    omega

theorem gram_eq (hr : r ∈ range (outLen o)) (ha : a < 3) (hab : a ≤ b) :
    out.gram G N o r a b = ∑ k ∈ range 64, entryWt o r k * (term G N o b r k * term G N o a r k) := by
  rw [out.gram, if_neg hab.not_gt, out.termDot, sum_div_mod, sum_congr (s₁ := range 64) rfl fun k hk => by
    --> k : ℕ;  hk : k ∈ range 64  ⊢ entryWt o r k * (term G N o b r k * term G N o a r k) = ?m.64 k
    rw [← sum_piece a hk, ← sum_piece b hk, mul_sum, mul_sum], sum_comm (s := range 64)]
  refine sum_congr rfl fun i hi => ?_
  --> i : ℕ;  hi : i ∈ range (out.digits G N o r a * out.words o a)
  --> ⊢ ∑ j ∈ range (out.digits G N o r b * out.words o b), out.termDot.two G N o r a (out.digits G N o r a) b (out.digits G N o r b) i j = ∑ x ∈ range 64, entryWt o r x * ((∑ i ∈ range (out.digits G N o r b * out.words o b), piece G N o r b x (i / out.digits G N o r b) (i % out.digits G N o r b)) * piece G N o r a x (i / out.digits G N o r a) (i % out.digits G N o r a))
  simp only [sum_mul, mul_sum]
  --> ⊢ … = ∑ x ∈ range 64, ∑ i_1 ∈ …, entryWt o r x * (piece G N o r b x (i_1 / out.digits G N o r b) (i_1 % out.digits G N o r b) * …)
  refine Eq.trans (sum_congr rfl fun j _ => ?_) sum_comm
  --> j : ℕ;  x✝ : j ∈ range (out.digits G N o r b * out.words o b)
  --> ⊢ … = ∑ y ∈ range 64, entryWt o r y * (piece G N o r b y (j / out.digits G N o r b) (j % out.digits G N o r b) * piece G N o r a y (i / out.digits G N o r a) (i % out.digits G N o r a))
  simp only [out.termDot.two, fixReal_eq, out.digitDot, Nat.cast_sum, signMul_eq]
  rw [sum_add_distrib, add_sub_right_comm, sub_eq_zero_of_eq (by rw [sum_const, card_range]; norm_num), zero_add, sum_mul]
  refine sum_congr rfl fun k hk => ?_
  --> k : ℕ;  hk : k ∈ range 64  ⊢ (long)
  rw [piece, piece, entryWt, store_eq (mem_range.1 hr) ha (Nat.div_lt_of_lt_mul (mem_range.1 hi)) (mem_range.1 hk), out.entryWord]
  split
  --> h✝ : lineWt (outRow o + r) (64 * outStrip o + k) = 0  ⊢ (long)
  next h => simp only [h, digit, signDigit_eq, Nat.zero_div, Nat.zero_mod, Nat.cast_zero, mul_zero, zero_div, zero_mul]
  --> h✝ : ¬lineWt (outRow o + r) (64 * outStrip o + k) = 0  ⊢ (long)
  next h => rw [apply_ite (· / 2 % 2 + 1), signWord_wt h (lineWt_le ..), signWord_wt h (lineWt_le ..), ite_self]; /-> h : ¬lineWt (outRow o + r) (64 * outStrip o + k) = 0  ⊢ (long) -/ ring

theorem moment_eq (i : ℕ) :
    out.moment G N o i = ∑ r ∈ range (outLen o), out.row G N o i r (outRow o + r) :=
  ite_eq_right_iff.2 fun h => .symm <| sum_eq_zero fun r _ => by
    --> ⊢ out.row G N o i r (outRow o + r) = 0
    have (a b) (ha : a < 3) : out.gram G N o r a b = 0 := by
      simp only [out.gram, out.termDot, out.words, Nat.le_zero.1 (le_of_add_le_right ((termLen_le o ha).trans_eq h)), mul_zero,
        sum_range_zero, ite_self]
    simp only [out.row, out.rowSq, this, Nat.reduceLT, add_zero, mul_zero, sub_zero, ite_self]

theorem square_eq (r k : ℕ) : out.square G N o r k = entryWt o r k * (term G N o 0 r k + term G N o 1 r k - if outStrip o < 3 * nPart
    then if lineWt (outRow o + r) (64 * outStrip o + k) = 1 then dimOf (stripSec (outStrip o)) * rowC o r k ^ 4 else 0
    else rowC o r k * term G N o 2 r k) ^ 2 :=
  ite_eq_right_iff.2 fun h => by rw [h, Nat.cast_zero, zero_div, zero_mul]

theorem rowWt_eq (p : ℕ) : rowWt p 0 = (valC p ^ 3)⁻¹ ^ 2 ∧ rowWt p 2 * valC p = (valC p ^ 3)⁻¹ ∧ rowWt p 8 = valC p ^ 2 ∧
    rowWt p 3 = |(valC p ^ 3)⁻¹| ∧ rowWt p 7 = |valC p| := by
  simp only [rowWt, Nat.reduceEqDiff, if_false, Nat.reduceSub, abs_inv, abs_pow]
  --> ⊢ |valC p| ^ 0 / |valC p| ^ 6 = (valC p ^ 3)⁻¹ ^ 2 ∧ |valC p| ^ 0 / |valC p| ^ 4 * valC p = (valC p ^ 3)⁻¹ ∧ |valC p| ^ 2 / |valC p| ^ 0 = valC p ^ 2 ∧ |valC p| ^ 0 / |valC p| ^ 3 = (|valC p| ^ 3)⁻¹ ∧ |valC p| ^ 1 / |valC p| ^ 0 = |valC p|
  obtain e | e := abs_choice (valC p) <;> rw [e] <;> field_simp <;> simp only [and_self]

variable [Fact Facts] (ho : o < nStrip * nBand) (hu : Small o (outU o - (term G N o 0 + term G N o 1)) e)
include ho hu

theorem packs_tri (hg : ¬outStrip o < 3 * nPart) (hl : Small o (outL o - term G N o 0) el) (hx : Small o (outX o - term G N o 2) ex) :
    Packs (outSum o) (out.tri G N o el e ex) := by
  let u (r k : ℕ) := triWt (outRow o + r) + colWt (outStrip o) (outRow o + r) k
  have hb := hx.mul (c := rowC o) (bandWt_nonneg ..) fun r hr _ _ _ => (rowWt_eq _).2.2.2.2.ge.trans (rowWt_le hr 7)
  --> hb : Small o (rowC o * (outX o - term G N o 2)) (bandWt (outLeft o 0) 7 * ex)
  have hc := hx.mul (c := (rowC o ^ 3)⁻¹) (bandWt_nonneg ..) fun r hr _ _ _ => (rowWt_eq _).2.2.2.1.ge.trans (rowWt_le hr 3)
  --> hc : Small o ((rowC o ^ 3)⁻¹ * (outX o - term G N o 2)) (bandWt (outLeft o 0) 3 * ex)
  rw [mul_sub] at hb hc
  --> hb : Small o (rowC o * outX o - rowC o * term G N o 2) (bandWt (outLeft o 0) 7 * ex)
  --> hc : Small o ((rowC o ^ 3)⁻¹ * outX o - (rowC o ^ 3)⁻¹ * term G N o 2) (bandWt (outLeft o 0) 3 * ex)
  have ht := hu.sub hb
  --> ht : Small o (outU o - (term G N o 0 + term G N o 1) - (rowC o * outX o - rowC o * term G N o 2)) (e + bandWt (outLeft o 0) 7 * ex)
  rw [sub_sub_sub_comm] at ht
  --> ht : Small o (outU o - rowC o * outX o - (term G N o 0 + term G N o 1 - rowC o * term G N o 2)) (e + bandWt (outLeft o 0) 7 * ex)
  have h1 := ht.weighted (w := u) fun r hr k hk _ =>
    (colWt_mem _ _ hk).imp (add_nonneg (triWt_nonneg _)) (add_le_add (rowWt_le hr 9))
  --> h1 : √(total o (u * (outU o - rowC o * outX o) ^ 2)) ≤ √(total o (u * (term G N o 0 + term G N o 1 - rowC o * term G N o 2) ^ 2)) + √(bandWt (outLeft o 0) 9 + stripWt (outStrip o)) * (e + bandWt (outLeft o 0) 7 * ex)
  have key : out.moment G N o 9 + ∑ k ∈ range 64, out.column G N o k
        = total o (u * (term G N o 0 + term G N o 1 - rowC o * term G N o 2) ^ 2) ∧
      out.moment G N o 1 = total o ((term G N o 0 + term G N o 1 - rowC o * term G N o 2) ^ 2) ∧
      out.moment G N o 3 = total o ((rowC o ^ 3)⁻¹ * term G N o 2 * (term G N o 0 + term G N o 1 - rowC o * term G N o 2)) ∧
      out.moment G N o 7 = total o (rowC o * term G N o 2 * (2 * term G N o 0 - rowC o * term G N o 2)) ∧
      out.moment G N o 6 = total o (term G N o 0 ^ 2) ∧ out.moment G N o 0 = total o (((rowC o ^ 3)⁻¹ * term G N o 2) ^ 2) ∧
      out.moment G N o 8 = total o ((rowC o * term G N o 2) ^ 2) := by
    simp only [moment_eq, out.column, ← ite_zero_mul]
    simp only [mul_sum, sum_comm (s := range 64), ← sum_add_distrib]
    refine ⟨?_, ?_, ?_, ?_, ?_, ?_, ?_⟩ <;> refine sum_congr rfl fun r hr => ?_ <;>
      simp only [out.row, out.rowSq, Nat.reduceEqDiff, ↓reduceIte, gram_eq hr, Nat.reduceLT, Nat.reduceLeDiff, mul_sum,
        ← sum_add_distrib, ← sum_sub_distrib, rowWt_eq, square_eq, hg, Pi.mul_apply, Pi.add_apply, Pi.sub_apply, Pi.pow_apply,
        Pi.inv_apply, Pi.ofNat_apply, rowC, u, colWt] <;> exact sum_congr rfl fun _ _ => by ring
  have e (r k) : matT (stripSec (outStrip o)) (outRow o + r) (64 * (outStrip o - 3 * nPart) + k)
      = (outU o - rowC o * outX o) r k := by simp only [Pi.sub_apply, outU, stripVal, if_neg hg]; /-> ⊢ … = ∑ x ∈ slots (stripSec (outStrip o)), matX (outRow o + r) x * matM (stripSec (outStrip o)) x (64 * (outStrip o - 3 * nPart) + k) - (rowC o * outX o) r k -/ rfl
  --> ⊢ Packs (outSum o) (out.tri G N o el e✝ ex)
  refine packs_fourOf ?_
  simp only [key, outSum, outEntry, if_neg hg, triEntry, e]
  exact ⟨(Real.sqrt_le_iff.1 h1).2.trans' (total_le fun r hr k hk h => mul_le_mul_of_nonneg_right
    (add_le_add le_rfl (le_colWt (out_strip ho) hg (mem_mults.1 (row_mem ho hr)).1 hk h)) (sq_nonneg _)),
    hc.pull ht ht.near, hb.star hl ht.near⟩

theorem packs_edge (h2 : 2 * nPart ≤ outStrip o) (hg : outStrip o < 3 * nPart) : Packs (outSum o) (out.edge G N o e) := by
  let d (r k : ℕ) := if lineWt (outRow o + r) (64 * outStrip o + k) = 1
    then dimOf (stripSec (outStrip o)) * rowC o r k ^ 4 else 0
  let u (i j r k : ℕ) := rowWt (outRow o + r) (i + 2) * rowWt (lineMul (64 * outStrip o) + k) (j + 2)
  have hp {r} (hr : r < _) := (mem_mults.1 (row_mem ho hr)).1
  --> hp : ∀ {r : ℕ}, r < outLen o → outRow o + r < layout.nMult
  have used : Used o _ := fun r hr k hk => of_lineWt (hp hr) (rank_row hg hk)
  --> used : Used o fun r k => k < stripLen (outStrip o) ∧ lineRank (64 * outStrip o + k) = rankC (lineMul (64 * outStrip o) + k)
  have up (i j) : total o (u i j * (outU o - d) ^ 2) ≤ out.edge.up G N o e i j := by
    rw [← sub_sub_sub_cancel_right _ _ d] at hu
    --> hu : Small o (outU o - d - (term G N o 0 + term G N o 1 - d)) e
    refine (Real.sqrt_le_iff.1 ((hu.weighted fun r hr k hk h => ⟨mul_nonneg (rowWt_nonneg ..) (rowWt_nonneg ..),
      mul_le_mul (rowWt_le hr _) (rowWt_le (used r hr k hk h).1 _) (rowWt_nonneg ..) (bandWt_nonneg ..)⟩).trans_eq
      (congrArg (√· + _) (sum_congr rfl fun r hr => ?_)))).2
    --> r : ℕ;  hr : r ∈ range (outLen o)
    --> ⊢ ∑ k ∈ range 64, entryWt o r k * ((fun r k => rowWt (lineMul (64 * outLeft o 0) + r) (i + 2) * rowWt (lineMul (64 * outStrip o) + k) (j + 2)) * (term G N o 0 + term G N o 1 - d) ^ 2) r k = rowWt (outRow o + r) (i + 2) * out.edge.row G N o r j
    rw [out.edge.row, mul_sum]
    --> ⊢ … = ∑ i_1 ∈ range (stripLen (outStrip o)), rowWt (outRow o + r) (i + 2) * (rowWt (lineMul (64 * outStrip o) + i_1) (j + 2) * out.edge.squares G N o r i_1)
    refine (sum_subset_zero_on_sdiff (range_mono (stripLen_le _)) (fun k hk => ?_) fun k _ => ?_).symm
    --> k : ℕ;  hk : k ∈ range 64 \ range (stripLen (outStrip o))
    --> ⊢ entryWt o r k * ((fun r k => rowWt (lineMul (64 * outLeft o 0) + r) (i + 2) * rowWt (lineMul (64 * outStrip o) + k) (j + 2)) * (term G N o 0 + term G N o 1 - d) ^ 2) r k = 0
    · simp only [mem_sdiff, mem_range] at hr hk
      --> hr : r < outLen o;  hk : k < 64 ∧ ¬k < stripLen (outStrip o)
      rw [entryWt, not_not.1 fun h => hk.2 (used r hr k hk.1 h).1, Nat.cast_zero, zero_div, zero_mul]
    --> k : ℕ;  x✝ : k ∈ range (stripLen (outStrip o))
    --> ⊢ rowWt (outRow o + r) (i + 2) * (… * out.edge.squares G N o r k) = entryWt o r k * ((fun r k => rowWt (lineMul (64 * outLeft o 0) + r) (i + 2) * rowWt (lineMul (64 * outStrip o) + k) (j + 2)) * …) r k
    · rw [out.edge.squares, square_eq, if_pos hg, ← mul_assoc, mul_left_comm]
      --> ⊢ entryWt o r k * (rowWt (outRow o + r) (i + 2) * … * (term G N o 0 r k + term G N o 1 r k - if lineWt (outRow o + r) (64 * outStrip o + k) = 1 then dimOf (stripSec (outStrip o)) * rowC o r k ^ 4 else 0) ^ 2) = …
      rfl
  have key (n) : outSum o n = ∑ i ∈ range 6, ∑ j ∈ range 5, edgeWt n i j * total o (u i j * (outU o - d) ^ 2) := by
    simp only [← total_mul, ← total_sum]
    --> ⊢ outSum o n = total o fun r k => ∑ i ∈ range 6, ∑ i_1 ∈ range 5, edgeWt n i i_1 * (u i i_1 * (outU o - d) ^ 2) r k
    refine total_congr fun r hr k hk h => ?_
    --> r : ℕ;  hr : r < outLen o;  k : ℕ;  hk : k < 64;  h : lineWt (outRow o + r) (64 * outStrip o + k) ≠ 0
    --> ⊢ (fun r k => outEntry (outStrip o) (outRow o + r) k n = …) r k
    obtain ⟨hk, e1⟩ := used r hr k hk h
    --> hk : k < stripLen (outStrip o)
    --> e1 : lineRank (64 * outStrip o + k) = rankC (lineMul (64 * outStrip o) + k)
    --> ⊢ outEntry (outStrip o) (outRow o + r) k n = ∑ i ∈ range 6, ∑ i_1 ∈ range 5, edgeWt n i i_1 * (u i i_1 * (outU o - d) ^ 2) r k
    have e2 : lineWt (outRow o + r) (64 * outStrip o + k) = 1 ↔ _ :=
      .trans (by rw [lineWt, e1]; omega) ⟨rank_inj _ (hp hr) _ (mem_mults.1 (row_line hg hk).2.1).1, congrArg _⟩
    --> e2 : lineWt (outRow o + r) (64 * outStrip o + k) = 1 ↔ outRow o + r = lineMul (64 * outStrip o) + k
    simp only [outEntry, edgePoly, sum_mul, mul_assoc, Pi.mul_apply, Pi.pow_apply, Pi.sub_apply, matE, outU, stripVal, partX, partOf,
      hg, Nat.div_eq_of_lt_le h2 hg, if_true, one_mul, d, u, e2, rowC]
  have mix (n) : outSum o n ≤ out.edge.mix G N o e n := (key n).trans_le <| sum_le_sum fun i _ => sum_le_sum fun j _ =>
    (mul_le_mul_of_nonneg_left (up i j) (by rw [edgeWt]; positivity)).trans_eq (ite_eq_right_iff.2 fun h => by rw [h, zero_mul]).symm
  refine packs_fourOf ⟨mix 0, mix 1, add_le_of_le_of_nonpos (mix 2) (abs_nonpos_iff.2 (sub_eq_zero.2 ((key 3).trans ?_)))⟩
  --> ⊢ ∑ i ∈ range 6, ∑ j ∈ range 5, edgeWt 3 i j * total o (u i j * (outU o - d) ^ 2) = 0
  exact sum_eq_zero fun i _ => sum_eq_zero fun j _ => by simp (disch := omega) only [edgeWt, if_neg, zero_mul]

end

end Kagome.Kernel

end

section -- Joined.Value.Kernel.Products


/-! The tasks of an output add up to the product of two strips, within the errors of Numerics/Tasks.py. -/

namespace Kagome.Kernel

noncomputable section

open Finset
open Numerics

variable {f h j n o r w I : ℕ} {x : Σ _ _ : ℕ, ℕ}

/-- The dot product, in tile `I`, of line `r` of strip `a` and line `j` of strip `g`. -/
def pairDot (a g I r j : ℕ) : ℝ := ∑ i ∈ range 64, tileVal a I r i * tileVal g I j i

/-- The same for their planes `u` and `v`. -/
def planeDot (a g I r j u v : ℕ) : ℝ := ∑ i ∈ range 64, planeVal a I u r i * planeVal g I v j i

/-- The weight of tile `I` of strip `g` in the product with part `h`. -/
def pairWt (g h I : ℕ) : ℝ := if h < 2 then share id (stripDiag g) (I + 1) else share id (I + 1) (stripDiag g)

theorem le_keyMul (v w e : ℕ) : upVal v * upVal w ≤ keyMul v w e * (2 ^ e / 2 ** 1121) := by
  grw [keyMul, natTwo, Nat.cast_mul, mul_assoc, mul_div, Nat.cast_pow, Nat.cast_two, ← pow_add, ← le_tsub_add]
  --> ⊢ upVal v * upVal w ≤ ↑((64 + v % 64) * (64 + w % 64)) * (2 ^ (v / 64 + w / 64 + 55) / …)
  · push_cast [upVal, unitOf_eq]
    exact le_of_eq (by ring)
  --> ⊢ 1 ≤ 2
  · exact one_le_two

variable [Fact Facts]

theorem sum_pairDot (ho : o < nStrip * nBand) (hh : h < 3) (f : ℕ → ℝ) :
    ∑ I ∈ range (secCols (stripSec (outStrip o))), f (colAt (stripSec (outStrip o)) + I) * pairDot (outLeft o h) (outStrip o) I r j
      = ∑ i ∈ slots (stripSec (outStrip o)), f (i / 64) * (partX (outRow o + r) h i * stripVal (outStrip o) j i) := by
  simp only [sum_cols, pairDot, tileVal, out_left ho hh, mul_sum]
  exact sum_congr rfl fun I _ => sum_congr rfl fun i hi => congrArg (f · * _) (by rw [mem_range] at hi; /-> I : ℕ;  x✝ : I ∈ range (secCols (stripSec (outStrip o)));  i : ℕ;  hi : i < 64  ⊢ colAt (stripSec (outStrip o)) + I = (64 * (colAt (stripSec (outStrip o)) + I) + i) / 64 -/ omega)

section

variable (hn : n < nProd)
include hn

theorem task_near (hx : x ∈ tasks n w) (hr : r < stripLen (prodLeft n)) (hj : j < stripLen (prodRight n)) :
    |(1 / 2) ^ onDiag (prodRight n) x.1 * planeDot (prodLeft n) (prodRight n) x.1 r j x.2.2 (x.2.1 - x.2.2) - taskVal n r j f x|
      ≤ 2 * (2 ^ f / 2 ** 1108) := by
  obtain ⟨hu, hI, h1, h2⟩ := mem_tasks hx
  --> hu : x.snd.snd ≤ x.snd.fst;  hI : x.fst < stripDepth (prodLeft n) ∧ x.fst < stripDepth (prodRight n)
  --> h1 : x.snd.fst < tileLen (tileAt (prodLeft n) + x.fst)
  --> h2 : x.snd.fst < tileLen (tileAt (prodRight n) + x.fst)
  have e := (vec_vecOf (row_lt (prod_lt hn).1) hI.1 (hu.trans_lt h1) hr).dot
    (vec_vecOf (prod_lt hn).2 hI.2 (Nat.sub_lt_of_lt (b := x.2.2) h2) hj)
  --> e : (vecDot (vecOf (prodLeft n) x.fst x.snd.snd r) (vecOf (prodRight n) x.fst (x.snd.fst - x.snd.snd) j) fun x => x) = ∑ i ∈ range 64, digitVal (tileDigit (prodLeft n) x.fst x.snd.snd r i) * digitVal (tileDigit (prodRight n) x.fst (x.snd.fst - x.snd.snd) j i)
  refine le_of_eq_of_le (congrArg _ (.trans (sub_left_inj.2 ?_) (sub_mul ..).symm))
    (abs_mul_of (vecDot_near ..) (abs_of_pos (by positivity)).le)
  --> ⊢ … = (vecDot (vecOf (prodLeft n) x.fst x.snd.snd r) (vecOf (prodRight n) x.fst (x.snd.fst - x.snd.snd) j) fun x => x) * (2 ^ taskExp n x / 2 ^ (f + onDiag (prodRight n) x.fst)) * …
  have := le_of_tileLen h1
  --> this : 228 + 27 * x.snd.fst ≤ tileKey (tileAt (prodLeft n) + x.fst) / 64
  have := le_of_tileLen h2
  --> this : 228 + 27 * x.snd.fst ≤ tileKey (tileAt (prodRight n) + x.fst) / 64
  rw [e, planeDot, mul_assoc, sum_mul, mul_sum, show taskExp n x = tileKey (tileAt (prodLeft n) + x.1) / 64 - 27 * x.2.2
    + (tileKey (tileAt (prodRight n) + x.1) / 64 - 27 * (x.2.1 - x.2.2)) by rw [taskExp, pairExp]; /-> ⊢ … + … - 27 * x.snd.fst = tileKey (tileAt (prodLeft n) + x.fst) / 64 - 27 * x.snd.snd + (tileKey (tileAt (prodRight n) + x.fst) / 64 - 27 * (x.snd.fst - x.snd.snd)) -/ omega]
  refine sum_congr rfl fun i _ => ?_
  --> i : ℕ;  x✝ : i ∈ range 64
  --> ⊢ … * (planeVal (prodLeft n) x.fst x.snd.snd r i * planeVal (prodRight n) x.fst (x.snd.fst - x.snd.snd) j i) = digitVal (tileDigit (prodLeft n) x.fst x.snd.snd r i) * digitVal (tileDigit (prodRight n) x.fst (x.snd.fst - x.snd.snd) j i) * (2 ^ (tileKey (tileAt (prodLeft n) + x.fst) / 64 - 27 * x.snd.snd + (tileKey (tileAt (prodRight n) + x.fst) / 64 - 27 * (x.snd.fst - x.snd.snd))) / … * …)
  simp only [planeVal, digitVal, unitOf_eq, pow_add, one_div_pow]
  field

/-- `XM - ∑_{u + v < k} X_u M_v = X⁽ᵏ⁾M + ∑_{u < k} X_u M⁽ᵏ⁻ᵘ⁾`, where `X⁽ᵏ⁾` is `X` less its first `k` planes. -/
theorem pair_le (hI : I < prodHi n) : Frob (stripLen (prodLeft n)) (stripLen (prodRight n))
    (fun r j => pairDot (prodLeft n) (prodRight n) I r j
      - ∑ d ∈ range (prodOrd n I), ∑ u ∈ range (d + 1), planeDot (prodLeft n) (prodRight n) I r j u (d - u))
    (pairErr (tileAt (prodLeft n) + I) (tileAt (prodRight n) + I) (prodTol n) f * (2 ^ f / 2 ** 1121)) := by
  obtain ⟨ha, hg⟩ := prod_lt hn
  --> ha : prodLeft n < 3 * nPart;  hg : prodRight n < nStrip
  obtain ⟨h1, h2⟩ := lt_of_prodHi hI
  --> h1 : I < stripDepth (prodLeft n);  h2 : I < stripDepth (prodRight n)
  have hk := prodOrd_le n I
  --> hk : prodOrd n I ≤ tileLen (tileAt (prodLeft n) + I) ∧ prodOrd n I ≤ tileLen (tileAt (prodRight n) + I)
  rw [pairErr, ← prodOrd]
  --> ⊢ Frob (stripLen (prodLeft n)) (stripLen (prodRight n)) … (↑(∑ u ∈ range (prodOrd n I + 1), keyMul (leftRest (tileAt (prodLeft n) + I) u) (restKey (tileKey (tileAt (prodRight n) + I)) (prodOrd n I - u)) f) * …)
  generalize prodOrd n I = k at hk ⊢
  --> k : ℕ;  hk : k ≤ tileLen (tileAt (prodLeft n) + I) ∧ k ≤ tileLen (tileAt (prodRight n) + I)
  --> ⊢ Frob (stripLen (prodLeft n)) (stripLen (prodRight n)) (fun r j => … - ∑ d ∈ range k, …) (↑(∑ u ∈ range (k + 1), keyMul … (restKey … (k - u)) f) * …)
  have H (u) (hu : u ∈ range k) := (tileRest_le hg h2 ((k.sub_le u).trans hk.2)).mul
    ((plane_le (row_lt ha) h1 ((mem_range.1 hu).trans_le hk.1) ha).mono (sub_le_self _ (upVal_pos _).le))
  --> H : ∀ u ∈ range k, Frob (stripLen (prodLeft n)) (stripLen (prodRight n)) (fun r j => ∑ i ∈ range 64, planeVal (prodLeft n) I u r i * tileRest (prodRight n) I (k - u) j i) (upVal (leftRest (tileAt (prodLeft n) + I) u) * upVal (restKey (tileKey (tileAt (prodRight n) + I)) (k - u)))
  refine ((Frob.sum H).add ((tileRest_le hg h2 (Nat.zero_le _)).mul (leftRest_le (row_lt ha) h1 ha hk.1))).mono ?_ fun r _ j _ => ?_
  --> ⊢ ∑ i ∈ range k, upVal (leftRest (tileAt (prodLeft n) + I) i) * upVal (restKey … (k - i)) + upVal (leftRest (tileAt (prodLeft n) + I) k) * upVal (restKey (tileKey (tileAt (prodRight n) + I)) 0) ≤ ↑(∑ u ∈ range (k + 1), keyMul (leftRest (tileAt (prodLeft n) + I) u) (restKey (tileKey (tileAt (prodRight n) + I)) (k - u)) f) * …
  · grw [Nat.cast_sum, sum_mul, ← sum_le_sum fun _ _ => le_keyMul .., sum_range_succ, Nat.sub_self]
  --> r : ℕ;  x✝¹ : r < stripLen (prodLeft n);  j : ℕ;  x✝ : j < stripLen (prodRight n)
  --> ⊢ ∑ i ∈ range k, ∑ i_1 ∈ range 64, planeVal (prodLeft n) I i r i_1 * tileRest (prodRight n) I (k - i) j i_1 + ∑ i ∈ range 64, tileRest (prodLeft n) I k r i * tileRest (prodRight n) I 0 j i = …
  · rw [sum_range_diag_flip]
    --> ⊢ … = … - ∑ m ∈ range k, ∑ k ∈ range (k - m), planeDot (prodLeft n) (prodRight n) I r j m k
    simp only [pairDot, planeDot, tileRest, sum_range_zero, sub_zero, mul_sub, sub_mul, sum_sub_distrib, mul_sum, sum_mul,
      sum_comm (s := range 64)]
    ring

theorem prod_le : Frob (stripLen (prodLeft n)) (stripLen (prodRight n)) (fun r j => ∑ I ∈ Ico (prodLo n) (prodHi n),
    (1 / 2) ^ onDiag (prodRight n) I * pairDot (prodLeft n) (prodRight n) I r j - prodVal n 0 r j) (prodErr n) := by
  have H1 := Frob.of_abs_le (stripLen_le _) (stripLen_le _) (sum_nonneg fun _ _ => by positivity) fun r hr j hj =>
    norm_sum_le_of_le (E := ℝ) (tasks n 0) fun x hx => task_near (f := wordExp n 0) hn hx hr hj
  have H2 := Frob.sum (I := Ico (prodLo n) (prodHi n)) fun I hI =>
    (pair_le (f := wordExp n 0) hn (mem_Ico.1 hI).2).smul (c := (1 / 2) ^ onDiag (prodRight n) I)
      (by rw [onDiag]; /-> I : ℕ;  hI : I ∈ Ico (prodLo n) (prodHi n)  ⊢ (0 ≤ (1 / 2) ^ if I + 1 = stripDiag (prodRight n) then 1 else 0) ∧ ((1 / 2) ^ if I + 1 = stripDiag (prodRight n) then 1 else 0) ≤ 1 -/ split_ifs <;> norm_num)
  refine (H2.add H1).mono ?_ fun r _ j _ => ?_
  · rw [prodErr, sum_const, ← sum_mul, sum_Ico_eq_sum_range, fixReal_eq, ← listLen_eq hn (by decide), nsmul_eq_mul]
    exact le_of_eq (by push_cast [Nat.add_assoc, add_zero]; ring)
  --> r : ℕ;  x✝¹ : r < stripLen (prodLeft n);  j : ℕ;  x✝ : j < stripLen (prodRight n)
  --> ⊢ ∑ i ∈ Ico (prodLo n) (prodHi n), (1 / 2) ^ onDiag (prodRight n) i * (pairDot (prodLeft n) (prodRight n) i r j - ∑ d ∈ range (prodOrd n i), ∑ u ∈ range (d + 1), planeDot (prodLeft n) (prodRight n) i r j u (d - u)) + ∑ b ∈ tasks n 0, ((1 / 2) ^ onDiag (prodRight n) b.fst * planeDot (prodLeft n) (prodRight n) b.fst r j b.snd.snd (b.snd.fst - b.snd.snd) - taskVal n r j (wordExp n 0) b) = …
  rw [sum_sub_distrib, ← prodVal, tasks, wordMin, if_pos rfl, filter_true_of_mem fun _ _ => Nat.zero_le _]
  --> ⊢ … + (∑ x ∈ (Ico (prodLo n) (prodHi n)).sigma fun I => (range (prodOrd n I)).sigma fun d => range (d + 1), (1 / 2) ^ onDiag (prodRight n) x.fst * planeDot (prodLeft n) (prodRight n) x.fst r j x.snd.snd (x.snd.fst - x.snd.snd) - prodVal n 0 r j) = …
  simp only [sum_sigma, mul_sub, mul_sum, sum_sub_distrib, sub_add_sub_cancel]

end

variable (ho : o < nStrip * nBand)
include ho

theorem part_le (hh : h < 3) (h0 : outNum o ≠ 0) : Frob (outLen o) (stripLen (outStrip o))
    (fun r j => ∑ I ∈ range (stripDepth (outStrip o)), pairWt (outStrip o) h I * pairDot (outLeft o h) (outStrip o) I r j
      - prodVal (3 * o + h) 0 r j) (prodErr (3 * o + h)) := by
  have H := prod_le (prod_inv ho hh).1
  --> H : Frob (stripLen (prodLeft (3 * o + h))) (stripLen (prodRight (3 * o + h))) (fun r j => ∑ I ∈ Ico (prodLo (3 * o + h)) (prodHi (3 * o + h)), (1 / 2) ^ onDiag (prodRight (3 * o + h)) I * pairDot (prodLeft (3 * o + h)) (prodRight (3 * o + h)) I r j - prodVal (3 * o + h) 0 r j) (prodErr (3 * o + h))
  simp only [prodLo, prodHi, prod_inv ho hh, (out_left ho hh).2.2.1, if_neg h0,
    min_eq_right ((stripDepth_le _).trans_eq ((out_left ho hh).2.1 ▸ stripDepth_row (out_left ho hh).1).symm)] at H
  --> H : Frob (outLen o) (stripLen (outStrip o)) (fun r j => ∑ x ∈ Ico (if h < 2 then 0 else stripDiag (outStrip o) - 1) (if h < 2 then min (stripDepth (outStrip o)) (stripDiag (outStrip o)) else stripDepth (outStrip o)), (1 / 2) ^ onDiag (outStrip o) x * pairDot (outLeft o h) (outStrip o) x r j - prodVal (3 * o + h) 0 r j) (prodErr (3 * o + h))
  refine H.mono le_rfl fun r _ j _ => sub_left_inj.2 (sum_subset_zero_on_sdiff (fun I hI => ?_) (fun I hI => ?_) fun I hI => ?_)
  --> r : ℕ;  x✝¹ : r < outLen o;  j : ℕ;  x✝ : j < stripLen (outStrip o);  I : ℕ
  --> hI : I ∈ Ico (if h < 2 then 0 else stripDiag (outStrip o) - 1) (if h < 2 then min (stripDepth (outStrip o)) (stripDiag (outStrip o)) else stripDepth (outStrip o))
  --> ⊢ I ∈ range (stripDepth (outStrip o))
  all_goals simp only [mem_sdiff, mem_range, mem_Ico, pairWt] at hI ⊢
  --> hI : … ≤ I ∧ I < if h < 2 then … else stripDepth (outStrip o)  ⊢ I < stripDepth (outStrip o)
  · split_ifs at hI <;> omega
  --> hI : I < stripDepth (outStrip o) ∧ ¬(… ≤ I ∧ I < if h < 2 then … else stripDepth (outStrip o))
  --> ⊢ (if h < 2 then share id (stripDiag (outStrip o)) (I + 1) else share id (I + 1) (stripDiag (outStrip o))) * pairDot (outLeft o h) (outStrip o) I r j = 0
  · split_ifs at hI ⊢ <;> exact mul_eq_zero_of_left (if_pos (by unfold id; omega)) _
  --> hI : … ≤ I ∧ I < if h < 2 then … else stripDepth (outStrip o)
  --> ⊢ (1 / 2) ^ onDiag (outStrip o) I * pairDot (outLeft o h) (outStrip o) I r j = (if h < 2 then share id (stripDiag (outStrip o)) (I + 1) else share id (I + 1) (stripDiag (outStrip o))) * pairDot (outLeft o h) (outStrip o) I r j
  · split_ifs at hI ⊢ <;> rw [share, id, id, if_neg (by omega), onDiag, pow_boole]
    --> h✝ : h < 2;  hI : 0 ≤ I ∧ I < min (stripDepth (outStrip o)) (stripDiag (outStrip o))
    --> ⊢ (if I + 1 = stripDiag (outStrip o) then 1 / 2 else 1) * … = (if stripDiag (outStrip o) = I + 1 then 1 / 2 else 1) * …
    simp only [eq_comm]

/-- Cauchy–Schwarz, for the tiles that are left out. -/
theorem tailErr_le (hh : h < 3) {f : ℕ → ℝ} (hf : ∀ I, 0 ≤ f I ∧ f I ≤ 1) (h0 : h = 0 → ∀ I ≥ stripDiag (outStrip o), f I = 0) :
    Frob (outLen o) (stripLen (outStrip o))
      (fun r j => ∑ I ∈ Ico (stripDepth (outStrip o)) (secCols (stripSec (outStrip o))), f I * pairDot (outLeft o h) (outStrip o) I r j)
      (tailErr o h) := by
  rw [tailErr]
  --> ⊢ Frob (outLen o) (stripLen (outStrip o)) … (if outStrip o < 3 * nPart ∨ h = 0 ∧ stripDiag (outStrip o) ≤ stripDepth (outStrip o) then 0 else upVal (tailKey (64 * outLeft o h + stripCut (outStrip o))) * upVal (cutKey (outStrip o) (stripCut (outStrip o))))
  split_ifs with h1
  --> h1 : outStrip o < 3 * nPart ∨ h = 0 ∧ stripDiag (outStrip o) ≤ stripDepth (outStrip o)
  --> ⊢ Frob (outLen o) (stripLen (outStrip o)) … 0
  · refine frob_zero fun r _ j hj => sum_eq_zero fun I hI => ?_
    --> r : ℕ;  x✝ : r < outLen o;  j : ℕ;  hj : j < stripLen (outStrip o);  I : ℕ
    --> hI : I ∈ Ico (stripDepth (outStrip o)) (secCols (stripSec (outStrip o)))
    --> ⊢ f I * pairDot (outLeft o h) (outStrip o) I r j = 0
    rw [mem_Ico] at hI
    --> hI : stripDepth (outStrip o) ≤ I ∧ I < secCols (stripSec (outStrip o))
    obtain h1 | h1 := h1
    --> h1 : outStrip o < 3 * nPart
    · exact absurd (stripDepth_row h1) (by omega)
    --> h1 : h = 0 ∧ stripDiag (outStrip o) ≤ stripDepth (outStrip o)
    · exact mul_eq_zero_of_left (h0 h1.1 I (h1.2.trans hI.1)) _
  --> h1 : ¬(outStrip o < 3 * nPart ∨ h = 0 ∧ stripDiag (outStrip o) ≤ stripDepth (outStrip o))
  --> ⊢ Frob (outLen o) (stripLen (outStrip o)) … (… * …)
  obtain ⟨ha, e1, e2, -⟩ := out_left ho hh
  --> ha : outLeft o h < 3 * nPart;  e1 : stripSec (outLeft o h) = stripSec (outStrip o)
  --> e2 : stripLen (outLeft o h) = outLen o
  replace h1 := (not_or.1 h1).1
  --> h1 : ¬outStrip o < 3 * nPart
  have H := le_tailKey ha (stripCut_lt (outStrip o))
  --> H : √(∑ I ∈ Ico (depthOf (stripCut (outStrip o))) (secCols (stripSec (outLeft o h))), ∑ r ∈ range (stripLen (outLeft o h)), ∑ i ∈ range 64, tileVal (outLeft o h) I r i ^ 2) ≤ upVal (tailKey (64 * outLeft o h + stripCut (outStrip o)))
  rw [e1] at H
  --> H : √(∑ I ∈ Ico (depthOf (stripCut (outStrip o))) (secCols (stripSec (outStrip o))), …) ≤ …
  rw [← e2, stripDepth, if_neg h1, show ∀ a b : ℕ, Ico (min a b) b = Ico a b from fun _ _ => Finset.ext fun _ => by
    --> ⊢ x✝ ∈ Ico (min x✝² x✝¹) x✝¹ ↔ x✝ ∈ Ico x✝² x✝¹
    simp only [mem_Ico]; /-> ⊢ min x✝² x✝¹ ≤ x✝ ∧ x✝ < x✝¹ ↔ x✝² ≤ x✝ ∧ x✝ < x✝¹ -/ omega]
  --> ⊢ Frob (stripLen (outLeft o h)) (stripLen (outStrip o)) (fun r j => ∑ I ∈ Ico (depthOf (stripCut (outStrip o))) (secCols (stripSec (outStrip o))), …) …
  exact (Frob.sum fun I _ => (Frob.mul (Frob.op le_rfl) le_rfl).smul (hf I)).trans <|
    (Real.sum_sqrt_mul_sqrt_le _ (fun _ => by positivity) fun _ => by positivity).trans <|
    mul_le_mul H (le_cutKey (out_strip ho) h1 _) (Real.sqrt_nonneg _) (upVal_pos _).le

variable (h0 : outNum o ≠ 0)
include h0

/-- Product 0 is part 0 of the rows, times the tiles before the diagonal one and half of that. -/
theorem lower_le (hg : ¬outStrip o < 3 * nPart) : Frob (outLen o) (stripLen (outStrip o))
    (fun r j => ∑ i ∈ slots (stripSec (outStrip o)), share id (outStrip o - 3 * nPart) (i / 64)
      * (partX (outRow o + r) 0 i * stripVal (outStrip o) j i) - prodVal (3 * o) 0 r j)
    (prodErr (3 * o) + tailErr o 0) := by
  refine ((part_le ho three_pos h0).add (tailErr_le ho three_pos (f := pairWt (outStrip o) 0) (fun _ => share_mem ..)
    fun _ _ h => if_pos (Nat.lt_succ_of_le h))).mono le_rfl fun r _ j _ => ?_
  --> r : ℕ;  x✝¹ : r < outLen o;  j : ℕ;  x✝ : j < stripLen (outStrip o)
  --> ⊢ ∑ I ∈ range (stripDepth (outStrip o)), pairWt (outStrip o) 0 I * pairDot (outLeft o 0) (outStrip o) I r j - prodVal (3 * o + 0) 0 r j + ∑ I ∈ Ico (stripDepth (outStrip o)) (secCols (stripSec (outStrip o))), pairWt (outStrip o) 0 I * pairDot (outLeft o 0) (outStrip o) I r j = …
  rw [← add_sub_right_comm, sum_range_add_sum_Ico _ (stripDepth_le _), ← sum_pairDot ho three_pos]
  --> ⊢ ∑ k ∈ range (secCols (stripSec (outStrip o))), pairWt (outStrip o) 0 k * pairDot (outLeft o 0) (outStrip o) k r j - prodVal (3 * o + 0) 0 r j = ∑ I ∈ range (secCols (stripSec (outStrip o))), share id (outStrip o - 3 * nPart) (colAt (stripSec (outStrip o)) + I) * … - prodVal (3 * o) 0 r j
  obtain ⟨hc, e, -⟩ := col_strip (out_strip ho) hg
  --> hc : outStrip o - 3 * nPart < nCol;  e : stripSec (outStrip o) = colSec (outStrip o - 3 * nPart)
  replace hc := (colSec_eq.1 ⟨hc, e.symm⟩).2.1
  --> hc : colAt (stripSec (outStrip o)) ≤ outStrip o - 3 * nPart
  refine sub_left_inj.2 (sum_congr rfl fun I _ => congrArg₂ _ ?_ rfl)
  --> I : ℕ;  x✝ : I ∈ range (secCols (stripSec (outStrip o)))
  --> ⊢ pairWt (outStrip o) 0 I = share id (outStrip o - 3 * nPart) (colAt (stripSec (outStrip o)) + I)
  simp only [pairWt, if_pos two_pos, share, id, stripDiag]
  --> ⊢ (if outStrip o + 1 - 3 * nPart - colAt (stripSec (outStrip o)) < I + 1 then 0 else if outStrip o + 1 - 3 * nPart - colAt (stripSec (outStrip o)) = I + 1 then 1 / 2 else 1) = if outStrip o - 3 * nPart < colAt (stripSec (outStrip o)) + I then 0 else if outStrip o - 3 * nPart = colAt (stripSec (outStrip o)) + I then 1 / 2 else 1
  exact if_congr (by omega) rfl (if_congr (by omega) rfl rfl)

/-- The three products add up to the rows times the strip. -/
theorem product_le : Frob (outLen o) (stripLen (outStrip o))
    (fun r j => ∑ i ∈ slots (stripSec (outStrip o)), matX (outRow o + r) i * stripVal (outStrip o) j i
      - (prodVal (3 * o) 0 r j + prodVal (3 * o + 1) 0 r j + prodVal (3 * o + 2) 0 r j))
    (prodErr (3 * o) + prodErr (3 * o + 1) + prodErr (3 * o + 2) + tailErr o 2) := by
  have H (h) (hh : h < 3 := by decide) := part_le ho hh h0
  --> H : ∀ (h : ℕ), autoParam (h < 3) product_le._auto_1_1 → Frob (outLen o) (stripLen (outStrip o)) (fun r j => ∑ I ∈ range (stripDepth (outStrip o)), pairWt (outStrip o) h I * pairDot (outLeft o h) (outStrip o) I r j - prodVal (3 * o + h) 0 r j) (prodErr (3 * o + h))
  refine ((((H 0).add (H 1)).add (H 2)).add (tailErr_le ho (h := 2) (f := fun _ => 1) (by decide) (by simp) nofun)).mono
    le_rfl fun r _ j _ => ?_
  --> r : ℕ;  x✝¹ : r < outLen o;  j : ℕ;  x✝ : j < stripLen (outStrip o)  ⊢ (long)
  have e1 := sum_pairDot (r := r) (j := j) ho (Nat.lt_succ_self 2) fun _ => 1
  --> e1 : ∑ I ∈ range (secCols (stripSec (outStrip o))), 1 * pairDot (outLeft o 2) (outStrip o) I r j = ∑ i ∈ slots (stripSec (outStrip o)), 1 * (partX (outRow o + r) 2 i * stripVal (outStrip o) j i)
  --> ⊢ (long)
  have e2 (I) : pairWt (outStrip o) 0 I * pairDot (outLeft o 0) (outStrip o) I r j
      + pairWt (outStrip o) 1 I * pairDot (outLeft o 1) (outStrip o) I r j
      + pairWt (outStrip o) 2 I * pairDot (outLeft o 2) (outStrip o) I r j = pairDot (outLeft o 2) (outStrip o) I r j := by
    have e (h) (hh : h < 3) := (out_left ho hh).2.imp_right And.right
    --> e : ∀ h < 3, stripSec (outLeft o h) = stripSec (outStrip o) ∧ ∀ (r i : ℕ), stripVal (outLeft o h) r i = partX (outRow o + r) h i
    simp only [pairDot, tileVal, e, Nat.reduceLT, pairWt, partX, partOf, Nat.reduceEqDiff, ↓reduceIte, mul_sum,
      ← sum_add_distrib]
    refine sum_congr rfl fun i _ => ?_
    --> i : ℕ;  x✝ : i ∈ range 64  ⊢ (long)
    rw [share_swap id _ (I + 1), share_swap rankC _ (slotMul _)]
    ring
  replace e2 := sum_congr (Eq.refl (range (stripDepth (outStrip o)))) fun I _ => e2 I
  --> e2 : ∑ I ∈ range (stripDepth (outStrip o)), (… + …) = ∑ I ∈ range (stripDepth (outStrip o)), …
  --> ⊢ (long)
  simp only [← sum_range_add_sum_Ico _ (stripDepth_le _), sum_add_distrib, partX, partOf, if_true, one_mul] at e1 e2 ⊢
  --> e1 : ∑ k ∈ range (stripDepth (outStrip o)), pairDot (outLeft o 2) (outStrip o) k r j + ∑ k ∈ Ico (stripDepth (outStrip o)) (secCols (stripSec (outStrip o))), pairDot (outLeft o 2) (outStrip o) k r j = ∑ x ∈ slots (stripSec (outStrip o)), matX (outRow o + r) x * stripVal (outStrip o) j x
  --> e2 : ∑ x ∈ range (stripDepth (outStrip o)), pairWt (outStrip o) 0 x * pairDot (outLeft o 0) (outStrip o) x r j + ∑ x ∈ range (stripDepth (outStrip o)), pairWt (outStrip o) 1 x * pairDot (outLeft o 1) (outStrip o) x r j + ∑ x ∈ range (stripDepth (outStrip o)), pairWt (outStrip o) 2 x * pairDot (outLeft o 2) (outStrip o) x r j = …
  --> ⊢ (long)
  linear_combination e1 + e2

end

end Kagome.Kernel

end

section -- Joined.Value.Kernel.Terms



/-! The words of an output hold its three terms. -/

namespace Kagome.Kernel

open Finset Numerics.jobRun
open Numerics

attribute [local irreducible] out.dotSum out.fixSum prodLen leftDigit tileKey tileLen stripDepth prodVal prodErr tailErr

variable {G N a i k o r : ℕ}

theorem term_eq (hr : r < outLen o) (hk : k < 64) (ha : a < 3) : term G N o a r k
    = ∑ w ∈ range (termLen o a), signed (out.entryWord G N o r (out.first o a + w) k) * (2 ^ termExp o a w / 2 ** 639) := by
  rw [term, out.entry, out.words]
  --> ⊢ ∑ w ∈ range (termLen o a), signVal (out.store G N o (out.place o r a w + 8 * k)) (termExp o a w) = …
  exact sum_congr rfl fun _ hw => by rw [store_eq hr ha (mem_range.1 hw) hk, signVal_eq]

theorem termExp_eq (ha : a < 3) (w : ℕ) : (2 : ℝ) ^ wordExp (3 * o + a) w / 2 ** 1108 = 2 ^ termExp o (min a 1) w / 2 ** 639 := by
  rw [termExp, if_pos (by omega), wordExp, wordExp, pow_sub₀ _ two_ne_zero (by omega),
    show prodTol (3 * o + a) = prodTol (3 * o + min a 1) from congrArg outTol (by omega), pow_mul _ 67 7]
  --> ⊢ 2 ^ (max (prodTol (3 * o + min a 1) / 64 + 39) 780 + 52 * w) / … = 2 ^ (max (prodTol (3 * o + min a 1) / 64 + 39) 780 + 52 * w) * ((2 ^ 67) ^ 7)⁻¹ / …
  ring

theorem fixTable_eq (hi : i < 129) (h : i % 64 < if i < 64 then outLen o else stripLen (outStrip o)) (w : ℕ) :
    out.fixTable G N o (129 * w + i) = if w < termLen o 0 then out.fixSum G N o (3 * o) w i
      else out.fixSum G N o (3 * o + 1) (w - termLen o 0) i + out.fixSum G N o (3 * o + 2) (w - termLen o 0) i := by
  simp only [out.fixTable, chunk_inv w (mem_range.2 hi), if_neg h.not_ge]

variable [Fact Facts] (ho : o < nStrip * nBand)
include ho

/-- The error of term 2. The factor 2 is for the diagonal entries, of which part 0 has only half. -/
theorem small_own (hg : ¬outStrip o < 3 * nPart) :
    Small o (outX o - term G N o 2) (2 * upVal (restKey (outOwn o) (termLen o 2))) := by
  obtain ⟨ha, e1, -, e2⟩ := out_left ho three_pos
  --> ha : outLeft o 0 < 3 * nPart;  e1 : stripSec (outLeft o 0) = stripSec (outStrip o)
  --> e2 : ∀ (r i : ℕ), stripVal (outLeft o 0) r i = partX (outRow o + r) 0 i
  obtain ⟨I, e3, hI, e4⟩ : ∃ I, stripDiag (outStrip o) - 1 = I ∧ I < secCols (stripSec (outLeft o 0)) ∧
      colAt (stripSec (outLeft o 0)) + I = outStrip o - 3 * nPart := by
    have := colSec_eq.1 ((col_strip (out_strip ho) hg).imp_right (·.1.symm))
    --> this : stripSec (outStrip o) < nSec ∧ colAt (stripSec (outStrip o)) ≤ outStrip o - 3 * nPart ∧ outStrip o - 3 * nPart < colAt (stripSec (outStrip o)) + secCols (stripSec (outStrip o))
    exact ⟨_, rfl, by rw [e1, stripDiag]; /-> ⊢ outStrip o + 1 - 3 * nPart - colAt (stripSec (outStrip o)) - 1 < secCols (stripSec (outStrip o)) ∧ colAt (stripSec (outStrip o)) + (outStrip o + 1 - 3 * nPart - colAt (stripSec (outStrip o)) - 1) = outStrip o - 3 * nPart -/ omega⟩
  have e5 : outOwn o = leftKey (leftAt (outLeft o 0) + I) := by rw [outOwn, if_neg hg, e3]
  have key (h : termLen o 2 ≠ 0) : I < stripDepth (outLeft o 0) ∧ termLen o 2 ≤ tileLen (tileAt (outLeft o 0) + I) ∧
      outOwn o = tileKey (tileAt (outLeft o 0) + I) := by
    simp only [termLen, Nat.reduceEqDiff, ↓reduceIte, e3] at h ⊢
    --> h : (if outStrip o < 3 * nPart ∨ stripDepth (outLeft o 0) ≤ I then 0 else min (planOwn o) (tileLen (tileAt (outLeft o 0) + I))) ≠ 0
    --> ⊢ I < stripDepth (outLeft o 0) ∧ (if outStrip o < 3 * nPart ∨ stripDepth (outLeft o 0) ≤ I then 0 else min (planOwn o) (tileLen (tileAt (outLeft o 0) + I))) ≤ tileLen (tileAt (outLeft o 0) + I) ∧ …
    have h1 := not_le.1 fun e => h (if_pos (.inr e))
    --> h1 : I < stripDepth (outLeft o 0)
    rw [tileKey_at (row_lt ha) h1, if_pos ha, if_neg (h <| if_pos ·)]
    --> ⊢ I < stripDepth (outLeft o 0) ∧ … ≤ tileLen (tileAt (outLeft o 0) + I) ∧ outOwn o = leftKey (leftAt (outLeft o 0) + I)
    exact ⟨h1, min_le_right .., e5⟩
  refine (small_of_frob (f := tileRest (outLeft o 0) I (termLen o 2)) ?_ le_rfl fun _ _ _ hk _ => ⟨hk, rfl⟩).mono zero_le_two
    fun r hr k hk hd => ?_
  --> ⊢ Frob (outLen o) 64 (tileRest (outLeft o 0) I (termLen o 2)) (upVal (restKey (outOwn o) (termLen o 2)))
  · by_cases h : termLen o 2 = 0
    --> h : termLen o 2 = 0
    · rw [h, tileRest_zero, restKey, if_pos rfl, e5]
      --> ⊢ Frob (outLen o) 64 (tileVal (outLeft o 0) I) (upVal (leftKey (leftAt (outLeft o 0) + I)))
      exact le_leftKey ha hI
    --> h : ¬termLen o 2 = 0
    · rw [(key h).2.2]
      --> ⊢ Frob (outLen o) 64 … (upVal (restKey (tileKey (tileAt (outLeft o 0) + I)) (termLen o 2)))
      exact tileRest_le (row_lt ha) (key h).1 (key h).2.1
  --> r : ℕ;  hr : r < outLen o;  k : ℕ;  hk : k < 64;  hd : lineWt (outRow o + r) (64 * outStrip o + k) ≠ 0
  --> ⊢ (fun r k => (outX o - term G N o 2) r k ^ 2 ≤ 2 ^ 2 * tileRest (outLeft o 0) I (termLen o 2) r k ^ 2) r k
  have e6 : term G N o 2 r k = (3 - lineWt (outRow o + r) (64 * outStrip o + k) : ℕ)
      * ∑ w ∈ range (termLen o 2), planeVal (outLeft o 0) I w r k := by
    rw [term_eq hr hk (by decide), mul_sum]
    refine sum_congr rfl fun w hw => ?_
    obtain ⟨h1, h2, e⟩ := key (mem_range.1 hw).ne_zero
    replace h2 := (mem_range.1 hw).trans_le h2
    simp only [out.entryWord, if_neg hd, signed_signWord (lineWt_le ..), out.first, termExp, le_self_add, Nat.add_sub_cancel_left,
      Nat.reduceEqDiff, lt_irrefl, ↓reduceIte, e3, e, leftDigit_eq (row_lt ha) h1 h2 hr ha hk, planeVal, unitOf_eq]
    --> w : ℕ;  hw : w ∈ range (termLen o 2);  h1 : I < stripDepth (outLeft o 0)
    --> e : outOwn o = tileKey (tileAt (outLeft o 0) + I);  h2 : w < tileLen (tileAt (outLeft o 0) + I)
    --> ⊢ (long)
    ring
  have hp := (mem_mults.1 (row_mem ho hr)).1
  --> hp : outRow o + r < layout.nMult
  have e := (rank_col (out_strip ho) hg hk rfl).2.2
  --> e : lineRank (64 * outStrip o + k) = if Live (64 * (outStrip o - 3 * nPart) + k) then rankC (slotMul (64 * (outStrip o - 3 * nPart) + k)) else nPos
  refine le_of_sub_nonneg ?_
  --> ⊢ 0 ≤ 2 ^ 2 * tileRest (outLeft o 0) I (termLen o 2) r k ^ 2 - (outX o - term G N o 2) r k ^ 2
  rw [Pi.sub_apply, Pi.sub_apply, e6, tileRest, tileVal, e2, e4, partX, partOf, if_neg (by decide), if_pos rfl, ← outX,
    ← (lineWt_eq hp e).trans (if_pos (of_lineWt hp e hd).1)]
  --> ⊢ 0 ≤ 2 ^ 2 * (↑(lineWt (outRow o + r) (64 * outStrip o + k)) / 2 * outX o r k - ∑ u ∈ range (termLen o 2), planeVal (outLeft o 0) I u r k) ^ 2 - (outX o r k - ↑(3 - lineWt (outRow o + r) (64 * outStrip o + k)) * ∑ w ∈ range (termLen o 2), planeVal (outLeft o 0) I w r k) ^ 2
  obtain e | e := (show ∀ d ≤ 2, d ≠ 0 → d = 1 ∨ d = 2 by omega) _ (lineWt_le ..) hd <;> rw [e] <;> push_cast <;>
    linarith only [sq_nonneg (outX o r k - ∑ w ∈ range (termLen o 2), planeVal (outLeft o 0) I w r k)]

variable (hG : G ≤ outStrip o ∧ outStrip o < G + N)
include hG

/-- Terms 0 and 1 are the sums of the rounded tasks. -/
theorem term_prod : Used o fun r k => k < stripLen (outStrip o) ∧ term G N o 0 r k = prodVal (3 * o) 0 r k ∧
    term G N o 1 r k = prodVal (3 * o + 1) 0 r k + prodVal (3 * o + 2) 0 r k := fun r hr k hk hd => by
  --> ⊢ (fun r k => k < stripLen (outStrip o) ∧ term G N o 0 r k = prodVal (3 * o) 0 r k ∧ term G N o 1 r k = prodVal (3 * o + 1) 0 r k + prodVal (3 * o + 2) 0 r k) r k
  have h : k < stripLen (outStrip o) := (em _).elim
    (fun hg => (of_lineWt (mem_mults.1 (row_mem ho hr)).1 (rank_row hg hk) hd).1)
    fun hg => hk.trans_eq (col_strip (out_strip ho) hg).2.2.symm
  have e (a m) (hm : prodLen (3 * o + a) ≤ m ∧ m ≤ 7) (ha : a < 3 := by decide) := sum_dotSum (prod_inv ho ha).1 (prod_inv ho ha).2.2.1
    hG (hr.trans_eq (by rw [(prod_inv ho ha).2.1, (out_left ho ha).2.2.1])) h hm
  have h1 := hr.trans_le (stripLen_le _)
  --> h1 : r < 64
  have h2 : termLen o 1 ≤ 7 := max_le (prodLen_le _) (prodLen_le _)
  beta_reduce
  --> ⊢ k < stripLen (outStrip o) ∧ term G N o 0 r k = prodVal (3 * o) 0 r k ∧ term G N o 1 r k = prodVal (3 * o + 1) 0 r k + prodVal (3 * o + 2) 0 r k
  rw [← e 1 (termLen o 1) ⟨le_max_left .., h2⟩, ← e 2 (termLen o 1) ⟨le_max_right .., h2⟩, ← sum_add_distrib]
  refine ⟨h, .trans ?_ (e 0 (termLen o 0) ⟨le_rfl, prodLen_le _⟩), ?_⟩
  all_goals
    refine (term_eq hr hk (by decide)).trans (sum_congr rfl fun w hw => ?_)
    simp only [termExp_eq, out.entryWord, if_neg hd, out.first, Nat.reduceLT, Nat.reduceEqDiff, ↓reduceIte, ← not_lt, mem_range.1 hw,
      zero_add, Nat.lt_add_right, Nat.add_lt_add_iff_left, le_self_add.not_gt, not_true, Nat.add_sub_cancel_left,
      signed_signWord (lineWt_le ..), fixTable_eq (i := 128) (by decide) h.pos, fixTable_eq (o := o) (i := r) (by omega) (by split <;> omega),
      fixTable_eq (o := o) (i := 64 + k) (by omega) (by split <;> omega)]
    push_cast [Nat.zero_min, min_self, min_eq_right one_le_two]
    ring_nf

theorem packs_out (h2 : 2 * nPart ≤ G) (h0 : outNum o ≠ 0) : Packs (outSum o) (out G N o) := by
  have e := term_prod ho hG
  --> e : Used o fun r k => k < stripLen (outStrip o) ∧ term G N o 0 r k = prodVal (3 * o) 0 r k ∧ term G N o 1 r k = prodVal (3 * o + 1) 0 r k + prodVal (3 * o + 2) 0 r k
  have hu : Small o (outU o - (term G N o 0 + term G N o 1)) _ := small_of_frob (product_le ho h0) (stripLen_le _)
    fun r hr k hk hd => by simp only [Pi.sub_apply, Pi.add_apply, outU, e r hr k hk hd, add_assoc, and_self]
  --> hu : Small o (outU o - (term G N o 0 + term G N o 1)) (prodErr (3 * o) + prodErr (3 * o + 1) + prodErr (3 * o + 2) + tailErr o 2)
  rw [out]
  --> ⊢ Packs (outSum o) (if outStrip o < 3 * nPart then out.edge G N o (prodErr (3 * o) + prodErr (3 * o + 1) + prodErr (3 * o + 2) + tailErr o 2) else out.tri G N o (prodErr (3 * o) + tailErr o 0) (prodErr (3 * o) + prodErr (3 * o + 1) + prodErr (3 * o + 2) + tailErr o 2) (2 * upVal (restKey (outOwn o) (out.words o 2))))
  split_ifs with hg
  --> hg : outStrip o < 3 * nPart
  --> ⊢ Packs (outSum o) (out.edge G N o (prodErr (3 * o) + prodErr (3 * o + 1) + prodErr (3 * o + 2) + tailErr o 2))
  · exact packs_edge ho hu (h2.trans hG.1) hg
  --> hg : ¬outStrip o < 3 * nPart  ⊢ Packs (outSum o) (out.tri G N o (prodErr (3 * o) + tailErr o 0) … …)
  refine packs_tri ho hu hg (small_of_frob (lower_le ho h0 hg) (stripLen_le _) fun r hr k hk hd => ?_)
    (small_own ho hg)
  --> r : ℕ;  hr : r < outLen o;  k : ℕ;  hk : k < 64;  hd : lineWt (outRow o + r) (64 * outStrip o + k) ≠ 0
  --> ⊢ (fun r k => k < stripLen (outStrip o) ∧ (outL o - term G N o 0) r k = ∑ i ∈ slots (stripSec (outStrip o)), share id (outStrip o - 3 * nPart) (i / 64) * (partX (outRow o + r) 0 i * stripVal (outStrip o) k i) - prodVal (3 * o) 0 r k) r k
  simp only [Pi.sub_apply, outL, matL, stripVal, if_neg hg, e r hr k hk hd, Nat.mul_add_div (Nat.zero_lt_of_lt hk),
    Nat.div_eq_of_lt hk, add_zero, and_self]

end Kagome.Kernel

end

section -- Joined.Value.Kernel.Jobs



/-! The outputs add up to jobs, and the jobs to the results of each sector (Numerics/Jobs.py). -/

namespace Kagome.Kernel

noncomputable section

open Finset
open Numerics

attribute [local irreducible] jobRun jobRun.out fourGet fourOf fourCode

variable {G N g n s : ℕ}

theorem packs_job [Fact Facts] (hG : 2 * nPart ≤ G ∧ G + N ≤ nStrip) :
    Packs (fun i => ∑ g ∈ range N, stripSum (G + g) i) (jobRun G N) := by
  suffices key : Bounds (fun i => ∑ g ∈ range N, stripSum (G + g) i) (jobRun.gather G N ·) by
    --> key : Bounds (fun i => ∑ g ∈ range N, stripSum (G + g) i) fun x => jobRun.gather G N x
    rw [jobRun.plain]
    --> ⊢ Packs … (if jobRun.gather G N 4 = 0 then fourOf (jobRun.gather G N 0) (jobRun.gather G N 1) (jobRun.gather G N 2) (jobRun.gather G N 3) else 2)
    split_ifs with h
    --> h : jobRun.gather G N 4 = 0
    --> ⊢ Packs … (fourOf (jobRun.gather G N 0) (jobRun.gather G N 1) (jobRun.gather G N 2) (jobRun.gather G N 3))
    exacts [packs_fourOf (key.2 h), packs_two]
  simp only [jobRun.gather, mul_comm N]
  --> ⊢ Bounds … fun x => ∑ x_1 ∈ range (nBand * N), fourGet (jobRun.result G N x_1) (jobRun.code G N x_1) x
  simp only [sum_chunks]
  --> ⊢ Bounds … fun x => ∑ k ∈ range N, ∑ i ∈ range nBand, fourGet (jobRun.result G N (nBand * k + i)) (jobRun.code G N (nBand * k + i)) x
  refine .sum fun g hg => ?_
  --> g : ℕ;  hg : g ∈ range N
  --> ⊢ Bounds (stripSum (G + g)) fun x => ∑ i ∈ range nBand, fourGet (jobRun.result G N (nBand * g + i)) (jobRun.code G N (nBand * g + i)) x
  replace hg := Nat.add_lt_add_left (mem_range.1 hg) G
  --> hg : G + g < G + N
  have h1 := hg.trans_le hG.2
  --> h1 : G + g < nStrip
  have e (i) : stripSum (G + g) i = ∑ k ∈ range nBand, outSum ((G + g) * nBand + k) i :=
    (sum_rows (stripSec_lt h1) three_pos _).symm.trans <| sum_congr rfl fun k hk => by
      --> i k : ℕ;  hk : k ∈ range nBand
      --> ⊢ ∑ r ∈ range (stripLen (0 * nPart + (stripSec (G + g) * nBand + k))), ∑ k_1 ∈ range 64, ↑(lineWt (lineMul (64 * (0 * nPart + (stripSec (G + g) * nBand + k))) + r) (64 * (G + g) + k_1)) / 2 * outEntry (G + g) (lineMul (64 * (0 * nPart + (stripSec (G + g) * nBand + k))) + r) k_1 i = outSum ((G + g) * nBand + k) i
      simp only [outSum, total, entryWt, outLen, outRow, outLeft, out_lt h1 hk]
  rw [funext e]
  --> ⊢ Bounds (fun x => ∑ k ∈ range nBand, outSum ((G + g) * nBand + k) x) …
  refine .sum fun k hk => (?_ : Packs _ _) _
  --> k : ℕ;  hk : k ∈ range nBand
  --> ⊢ Packs (outSum ((G + g) * nBand + k)) (jobRun.result G N (nBand * g + k))
  obtain ⟨ho, e, -⟩ := out_lt h1 hk
  --> ho : (G + g) * nBand + k < nStrip * nBand;  e : outStrip ((G + g) * nBand + k) = G + g
  have h2 := le_self_add.trans e.ge
  --> h2 : G ≤ outStrip ((G + g) * nBand + k)
  rw [jobRun.result, ← add_assoc, mul_comm nBand, ← add_mul]
  --> ⊢ Packs (outSum ((G + g) * nBand + k)) (if outNum ((G + g) * nBand + k) = 0 then 0 else jobRun.out G N ((G + g) * nBand + k))
  split_ifs with h
  --> h : outNum ((G + g) * nBand + k) = 0  ⊢ Packs (outSum ((G + g) * nBand + k)) 0
  · exact packs_zero fun _ => .trans (total_congr fun _ hr _ hk hd => absurd h (outNum_ne ho (hG.1.trans h2) hr hk hd)) total_zero
  --> h : ¬outNum ((G + g) * nBand + k) = 0
  --> ⊢ Packs (outSum ((G + g) * nBand + k)) (jobRun.out G N ((G + g) * nBand + k))
  · exact packs_out ho ⟨h2, e.trans_lt hg⟩ hG.1 h

theorem jobAt_succ (g : ℕ) : jobAt (g + 1) = g + 1 ∨ 2 * nPart ≤ g ∧ jobAt (g + 1) = jobAt g := by
  rw [jobAt, Nat.add_sub_cancel]
  --> ⊢ (if g + 1 ≤ 2 * nPart ∨ g + 1 = nStrip ∨ stripSec (g + 1) ≠ stripSec g then g + 1 else if 2097152 < 32 * (lineAt (64 * (g + 1) + 64) - lineAt (64 * jobAt g)) then g + 1 else jobAt g) = g + 1 ∨ 2 * nPart ≤ g ∧ (if g + 1 ≤ 2 * nPart ∨ g + 1 = nStrip ∨ stripSec (g + 1) ≠ stripSec g then g + 1 else if 2097152 < 32 * (lineAt (64 * (g + 1) + 64) - lineAt (64 * jobAt g)) then g + 1 else jobAt g) = jobAt g
  split_ifs <;> omega

theorem jobAt_mem : ∀ g, min g (2 * nPart) ≤ jobAt g ∧ jobAt g ≤ g
  | 0 => by rw [jobAt, if_pos (.inl (Nat.zero_le _))]; /-> ⊢ min 0 (2 * nPart) ≤ 0 ∧ 0 ≤ 0 -/ omega
  | g + 1 => by have := jobAt_succ g; have := jobAt_mem g; /-> this✝ : jobAt (g + 1) = g + 1 ∨ 2 * nPart ≤ g ∧ jobAt (g + 1) = jobAt g;  this : min g (2 * nPart) ≤ jobAt g ∧ jobAt g ≤ g  ⊢ min (g + 1) (2 * nPart) ≤ jobAt (g + 1) ∧ jobAt (g + 1) ≤ g + 1 -/ omega

variable [Fact Facts]

theorem triOf_ok : ∀ s < nSec, triOf s 4 = 0 ∧ edgeOf s 4 = 0 ∧ edgeOf s 2 ≤ 0.1 ^ 2 := by asserted

theorem jobSum_bounds (hg : 2 * nPart ≤ g) (hn : g + n ≤ nStrip) : Bounds (fun i => ∑ k ∈ range n, stripSum (g + k) i) (jobSum g n) := by
  unfold jobSum
  --> ⊢ Bounds … fun i => if jobAt g = g ∧ jobAt (g + n) = g + n then ∑ k ∈ range n, fourGet (jobVal (g + k)) (jobCode (g + k)) i else 1
  split_ifs with h; swap
  --> h : ¬(jobAt g = g ∧ jobAt (g + n) = g + n)
  --> ⊢ Bounds (fun i => ∑ k ∈ range n, stripSum (g + k) i) fun i => 1
  · exact ⟨zero_le_one, (absurd · one_ne_zero)⟩
  --> h : jobAt g = g ∧ jobAt (g + n) = g + n  ⊢ Bounds … fun i => …
  have e (i) := sum_range_sub (fun k => ∑ g ∈ range (jobAt (g + k)), stripSum g i) n
  --> e : ∀ (i : ℕ), ∑ i_1 ∈ range n, (∑ g ∈ range (jobAt (g + (i_1 + 1))), stripSum g i - ∑ g ∈ range (jobAt (g + i_1)), stripSum g i) = ∑ g ∈ range (jobAt (g + n)), stripSum g i - ∑ g ∈ range (jobAt (g + 0)), stripSum g i
  simp only [add_zero, h, sum_range_add_sub_sum_range, ← add_assoc] at e
  --> e : ∀ (i : ℕ), ∑ x ∈ range n, (∑ x ∈ range (jobAt (g + x + 1)), stripSum x i - ∑ x ∈ range (jobAt (g + x)), stripSum x i) = ∑ k ∈ range n, stripSum (g + k) i
  simp only [← e]
  --> ⊢ Bounds (fun i => ∑ x ∈ range n, (∑ x ∈ range (jobAt (g + x + 1)), stripSum x i - ∑ x ∈ range (jobAt (g + x)), stripSum x i)) …
  refine .sum fun k hk => (?_ : Packs _ _) _
  --> k : ℕ;  hk : k ∈ range n
  --> ⊢ Packs (fun i => ∑ x ∈ range (jobAt (g + k + 1)), stripSum x i - ∑ x ∈ range (jobAt (g + k)), stripSum x i) (jobVal (g + k))
  rw [mem_range] at hk
  --> hk : k < n
  have h1 := jobAt_succ (g + k)
  --> h1 : jobAt (g + k + 1) = g + k + 1 ∨ 2 * nPart ≤ g + k ∧ jobAt (g + k + 1) = jobAt (g + k)
  have h2 := jobAt_mem (g + k)
  --> h2 : min (g + k) (2 * nPart) ≤ jobAt (g + k) ∧ jobAt (g + k) ≤ g + k
  obtain ⟨N, e⟩ := Nat.exists_eq_add_of_le (show jobAt (g + k) ≤ jobAt (g + k + 1) by omega)
  --> N : ℕ;  e : jobAt (g + k + 1) = jobAt (g + k) + N
  simp only [jobVal, e, sum_range_add_sub_sum_range, Nat.add_sub_cancel_left]
  --> ⊢ Packs (fun i => ∑ k_1 ∈ range N, stripSum (jobAt (g + k) + k_1) i) (if g + k < 2 * nPart ∨ jobAt (g + k) = jobAt (g + k) + N then 0 else jobRun (jobAt (g + k)) N)
  split_ifs
  --> h✝ : g + k < 2 * nPart ∨ jobAt (g + k) = jobAt (g + k) + N
  --> ⊢ Packs (fun i => ∑ k_1 ∈ range N, stripSum (jobAt (g + k) + k_1) i) 0
  exacts [packs_zero fun _ => by rw [show N = 0 by omega, sum_range_zero], packs_job (by omega)]

/-- As `M` is symmetric, the sum over triangles is twice that over half of `M`. -/
theorem star_sub (hs : s < nSec) : starSum layout sixJ wred valA (share rankC) s - massSum layout valA (share rankC) s
    + 11 / 12 * triSum layout sixJ wred valA rankC 1 s = ∑ p ∈ mults layout s, ∑ j ∈ slots s, share rankC p (slotMul j) * triEntry s p j 3 := by
  rw [starSum, massSum, triSum, secDot_eq hs, secDot_eq hs, secDot_eq hs, mul_sum, sub_add, ← sum_sub_distrib, ← sum_sub_distrib,
    layout_valC]
  refine sum_congr rfl fun p hp => sub_eq_iff_eq_add.2 ?_
  --> p : ℕ;  hp : p ∈ mults layout s  ⊢ (long)
  have e := sum_share (· / 64) (f := fun j i => valC p * partX p 0 j * partX p 0 i * matM s i j)
    fun j hj i hi => by rw [matM_symm hs hi hj, mul_right_comm (valC p)]
  --> e : ∑ p_1 ∈ slots s, ∑ q ∈ slots s, valC p * partX p 0 p_1 * partX p 0 q * matM s q p_1 = 2 * ∑ p_1 ∈ slots s, ∑ q ∈ slots s, share (fun x => x / 64) p_1 q * (valC p * partX p 0 p_1 * partX p 0 q * matM s q p_1)
  --> ⊢ (long)
  refine .trans (sum_congr rfl fun j hj => ?_) (e.trans ?_)
  --> j : ℕ;  hj : j ∈ slots s
  --> ⊢ share rankC p (slotMul j) * valC p * (bySlot (redX layout valA p) j * bySlot (redStar layout sixJ wred valA (share rankC) p) j) = ∑ q ∈ slots s, valC p * partX p 0 j * partX p 0 q * matM s q j
  · rw [bySlot_redStar hs _ hp hj, bySlot_redX, mul_sum, mul_sum]
    --> ⊢ ∑ i ∈ slots s, share rankC p (slotMul j) * valC p * (matX p j * (share rankC p (slotMul i) * matX p i * matM s i j)) = …
    exact sum_congr rfl fun _ _ => by simp only [partX, show partOf p 0 = share rankC p from rfl]; /-> x✝ : x✝¹ ∈ slots s  ⊢ share rankC p (slotMul j) * valC p * (matX p j * (share rankC p (slotMul x✝¹) * matX p x✝¹ * matM s x✝¹ j)) = valC p * (share rankC p (slotMul j) * matX p j) * (share rankC p (slotMul x✝¹) * matX p x✝¹) * matM s x✝¹ j -/ ring
  --> ⊢ 2 * ∑ p_1 ∈ slots s, ∑ q ∈ slots s, share (fun x => x / 64) p_1 q * (valC p * partX p 0 p_1 * partX p 0 q * matM s q p_1) = … + (∑ i ∈ slots s, share rankC p (slotMul i) * valC p ^ 2 * (bySlot (redX layout valA p) i * bySlot (redX layout valA p) i) - 11 / 12 * ∑ i ∈ slots s, share rankC p (slotMul i) * (1 p + 1 (slotMul i)) * (bySlot (redT layout sixJ wred valA p) i * bySlot (redT layout sixJ wred valA p) i))
  · rw [mul_sum, mul_sum, ← sum_sub_distrib, ← sum_add_distrib]
    refine sum_congr rfl fun j hj => .trans (b := 2 * (valC p * partX p 0 j * matL s p j)) (congrArg _ ?_) ?_
    --> j : ℕ;  hj : j ∈ slots s
    --> ⊢ ∑ q ∈ slots s, share (fun x => x / 64) j q * (valC p * partX p 0 j * partX p 0 q * matM s q j) = valC p * partX p 0 j * matL s p j
    · exact .trans (sum_congr rfl fun i _ => by change share id (j / 64) (i / 64) * _ = _; ring) (mul_sum ..).symm
    --> j : ℕ;  hj : j ∈ slots s
    --> ⊢ 2 * (valC p * partX p 0 j * matL s p j) = … + (share rankC p (slotMul j) * valC p ^ 2 * (bySlot (redX layout valA p) j * bySlot (redX layout valA p) j) - 11 / 12 * (share rankC p (slotMul j) * (1 p + 1 (slotMul j)) * (bySlot (redT layout sixJ wred valA p) j * bySlot (redT layout sixJ wred valA p) j)))
    · rw [triEntry, partX, show partOf p 0 = share rankC p from rfl, bySlot_redX, bySlot_redT hs hp hj, Pi.one_apply, Pi.one_apply]
      --> ⊢ 2 * (valC p * (share rankC p (slotMul j) * matX p j) * matL s p j) = share rankC p (slotMul j) * (valC p * matX p j * (2 * matL s p j - valC p * matX p j) + 11 / 6 * matT s p j ^ 2) + (… * (matX p j * matX p j) - 11 / 12 * (share rankC p (slotMul j) * (1 + 1) * (matT s p j * matT s p j)))
      ring

theorem le_triOf (hs : s < nSec) : triSum layout sixJ wred valA rankC triWt s ≤ triOf s 0
    ∧ pullSum layout sixJ wred valA (share rankC) s ≤ triOf s 1
    ∧ triSum layout sixJ wred valA rankC 1 s + |starSum layout sixJ wred valA (share rankC) s - massSum layout valA (share rankC) s
      + 11 / 12 * triSum layout sixJ wred valA rankC 1 s - triOf s 3| ≤ triOf s 2 := by
  have H := (jobSum_bounds (by omega) ((add_assoc ..).trans_le
    (Nat.add_le_add_left ((columns.succ s).ge.trans (columns.mono hs)) (3 * nPart)))).2 (triOf_ok s hs).1
  simp only [sum_tri hs] at H
  rw [star_sub hs]
  --> ⊢ … ∧ … ∧ … + |∑ p ∈ mults layout s, ∑ j ∈ slots s, share rankC p (slotMul j) * triEntry s p j 3 - triOf s 3| ≤ triOf s 2
  simp only [triSum, pullSum, secDot_eq hs]
  refine ⟨le_of_eq_of_le ?_ H.1, le_of_eq_of_le ?_ H.2.1, le_of_eq_of_le (congrArg (· + _) ?_) H.2.2⟩
  --> ⊢ ∑ p ∈ mults layout s, ∑ i ∈ slots s, share rankC p (slotMul i) * (triWt p + triWt (slotMul i)) * (bySlot (redT layout sixJ wred valA p) i * bySlot (redT layout sixJ wred valA p) i) = ∑ p ∈ mults layout s, ∑ j ∈ slots s, share rankC p (slotMul j) * triEntry s p j 0
  all_goals
    refine sum_congr rfl fun p hp => sum_congr rfl fun j hj => ?_
    simp only [bySlot_redT hs hp hj, bySlot_redX, triEntry, layout_valC, Pi.one_apply]
    ring

/-- `edgeOf s n` bounds the sum with any symmetric weight that is at most the polynomial `edgeWt n`. -/
theorem edge_le (hs : s < nSec) {f : ℝ → ℝ → ℝ} (n : ℕ) (h1 : ∀ a b, f a b = f b a)
    (h2 : ∀ a b, f a b ≤ ∑ i ∈ range 6, ∑ j ∈ range 5, edgeWt n i j * (|a| ^ i * |b| ^ j)) (hn : n = 0 ∨ n = 1 ∨ n = 2 := by decide) :
    edgeSum layout valA f s ≤ edgeOf s n := by
  have hd := dimOf_pos s
  --> hd : 0 < dimOf s
  have e (n) : edgeOf s n = 2 * jobSum (2 * nPart + s * nBand) nBand n / dimOf s ^ 2 := by rw [edgeOf, Nat.cast_pow, dimOf]
  have H := (jobSum_bounds (g := 2 * nPart + s * nBand) (n := nBand) le_self_add (by
    --> ⊢ 2 * nPart + s * nBand + nBand ≤ nStrip
    have := Nat.succ_mul .. ▸ Nat.mul_le_mul_right nBand hs
    --> this : s * nBand + nBand ≤ nSec * nBand
    rw [nStrip, nPart]
    --> ⊢ 2 * (nSec * nBand) + s * nBand + nBand ≤ 3 * (nSec * nBand) + nCol
    omega)).2 (by simpa [e, hd.ne'] using (triOf_ok s hs).2.1)
  replace H : ∑ k ∈ range nBand, stripSum (2 * nPart + s * nBand + k) n ≤ jobSum (2 * nPart + s * nBand) nBand n := by
    obtain rfl | rfl | rfl := hn
    --> h2 : ∀ (a b : ℝ), f a b ≤ ∑ i ∈ range 6, ∑ j ∈ range 5, edgeWt 0 i j * (|a| ^ i * |b| ^ j)
    --> ⊢ ∑ k ∈ range nBand, stripSum (2 * nPart + s * nBand + k) 0 ≤ jobSum (2 * nPart + s * nBand) nBand 0
    exacts [H.1, H.2.1, le_of_add_le_of_nonneg_left H.2.2 (abs_nonneg _)]
  have h0 {p} (hp : p ∈ mults layout s) : valC p ≠ 0 := layout_valid.valC_ne (mem_mults.1 hp).1
  have h3 {p i} (hp : p ∈ mults layout s) (hi : i ∈ range 6) : rowWt p (i + 2) = |valC p| ^ i / valC p ^ 4 := by
    rw [mem_range] at hi
    --> hi : i < 6
    have := h0 hp
    --> this : valC p ≠ 0
    rw [rowWt, if_neg (by omega), ← Even.pow_abs (n := 4) (by decide), div_eq_div_iff (by positivity) (by positivity),
      ← pow_add, ← pow_add]
    --> ⊢ |valC p| ^ (i + 2 - 6 + 4) = |valC p| ^ (i + (6 - (i + 2)))
    exact congrArg _ (by omega)
  grw [e, ← H, sum_edge hs, mul_div_assoc, edgeSum, layout_valC, sum_share rankC fun p hp q hq => by
    --> p : ℕ;  hp : p ∈ mults layout s;  q : ℕ;  hq : q ∈ mults layout s
    --> ⊢ f (valC p) (valC q) * redE layout valA p q ^ 2 = f (valC q) (valC p) * redE layout valA q p ^ 2
    simp only [redE_eq hs, hp, hq, h1 (valC p), mul_comm (matX p _), mul_right_comm _ (valC p ^ 2), eq_comm (a := p)]]
  --> ⊢ 2 * ∑ p ∈ mults layout s, ∑ q ∈ mults layout s, share rankC p q * (f (valC p) (valC q) * redE layout valA p q ^ 2) ≤ 2 * ((∑ p ∈ mults layout s, ∑ q ∈ mults layout s, share rankC p q * (edgePoly n p q * matE s p q ^ 2)) / dimOf s ^ 2)
  simp only [sum_div]
  --> ⊢ … ≤ 2 * ∑ x ∈ mults layout s, ∑ i ∈ mults layout s, share rankC x i * (edgePoly n x i * matE s x i ^ 2) / dimOf s ^ 2
  refine mul_le_mul_of_nonneg_left (sum_le_sum fun p hp => sum_le_sum fun q hq => ?_) zero_le_two
  --> p : ℕ;  hp : p ∈ mults layout s;  q : ℕ;  hq : q ∈ mults layout s
  --> ⊢ … ≤ share rankC p q * (edgePoly n p q * matE s p q ^ 2) / dimOf s ^ 2
  simp +contextual only [edgePoly, h3 hp, fun j (h : j ∈ range 5) => h3 hq (range_mono (Nat.le_succ _) h),
    div_mul_div_comm, ← mul_div_assoc (edgeWt ..), ← sum_div]
  --> ⊢ … ≤ share rankC p q * ((∑ i ∈ range 6, ∑ i_1 ∈ range 5, edgeWt n i i_1 * (|valC p| ^ i * |valC q| ^ i_1)) / (valC p ^ 4 * valC q ^ 4) * matE s p q ^ 2) / dimOf s ^ 2
  have := (share_mem rankC p q).1
  --> this : 0 ≤ share rankC p q
  have := h0 hp
  --> this : valC p ≠ 0
  have := h0 hq
  --> this : valC q ≠ 0
  grw [h2, redE_eq hs hp, matE]
  --> ⊢ share rankC p q * ((∑ i ∈ range 6, ∑ j ∈ range 5, edgeWt n i j * (|valC p| ^ i * |valC q| ^ j)) * ((∑ i ∈ slots s, matX p i * matX q i) / (dimOf s * valC p ^ 2 * valC q ^ 2) - if p = q then 1 else 0) ^ 2) ≤ share rankC p q * (… * (∑ i ∈ slots s, matX p i * matX q i - if p = q then dimOf s * valC p ^ 4 else 0) ^ 2) / dimOf s ^ 2
  refine le_of_eq ?_
  split_ifs with e <;> simp only [e, sub_zero] <;> field_simp (disch := positivity)

theorem le_edgeOf (hs : s < nSec) : edgeSum layout valA (edgeWeight errY) s ≤ edgeOf s 0
    ∧ edgeSum layout valA (· * ·) s ≤ edgeOf s 1 ∧ edgeSum layout valA (flatWeight errY) s ≤ 0.1 ^ 2 := by
  refine ⟨edge_le hs 0 (fun a b => ?_) (fun a b => ?_), edge_le hs 1 mul_comm fun a b => ?_,
    (edge_le hs 2 (fun a b => ?_) fun a b => ?_).trans (triOf_ok s hs).2.2⟩ <;>
    simp only [edgeWeight, flatWeight, mul_comm b, min_comm (b ^ 2), add_comm |b|, sum_range_succ, sum_range_zero]
  --> a b : ℝ  ⊢ (long)
  all_goals simp only [edgeWt, Nat.reduceMul, Nat.reduceAdd, Nat.reduceEqDiff, or_false, or_true, ↓reduceIte]
  · grw [min_le_left, ← sq_abs a, ← sq_abs (a * b), abs_mul]
    linarith
  · linarith [abs_mul a b ▸ le_abs_self (a * b)]
  · rw [div_pow, ← sq_abs, abs_mul]
    exact le_of_eq (by ring)

end

end Kagome.Kernel

end

section -- Algebra.Schatten


/-! Bounds for the Schatten norms `‖X‖_∞` and `‖X‖₆`, from `‖X‖₂` and an approximation to a submatrix.

`‖X‖_p` is the `ℓᵖ` norm of the singular values, so `‖X‖_∞` is the operator norm, `‖X‖₂ = ‖X‖`, and `‖X‖₆³ = ‖XXᵀX‖`. -/

namespace Kagome

noncomputable section

open Matrix Finset
open scoped Matrix.Norms.Frobenius

variable {I J L N : Type} [Fintype I] [Fintype J] [Fintype L] [Fintype N] (X : Matrix I J ℝ) {a b c d e g h l p q r : ℝ}

theorem cube_le (ha : 0 ≤ a) (hq : 0 ≤ q) (h1 : a ^ 2 ≤ p * b) (h2 : b ^ 2 ≤ q * a) : a ^ 3 ≤ p ^ 2 * q := by
  obtain rfl | ha := ha.eq_or_lt
  --> ha : 0 ≤ 0;  h1 : 0 ^ 2 ≤ p * b;  h2 : b ^ 2 ≤ q * 0  ⊢ 0 ^ 3 ≤ p ^ 2 * q
  · linarith [mul_nonneg (sq_nonneg p) hq]
  --> ha : 0 < a
  refine le_of_mul_le_mul_left ?_ ha
  --> ⊢ a * a ^ 3 ≤ a * (p ^ 2 * q)
  linarith [pow_le_pow_left₀ (sq_nonneg a) h1 2, mul_le_mul_of_nonneg_left h2 (sq_nonneg p)]

theorem cube_le_cube : a ^ 3 ≤ b ^ 3 ↔ a ≤ b := Odd.pow_le_pow ⟨1, rfl⟩

/-- `‖X‖₆²`. -/
def sixSq : ℝ := hsq (X * (Xᵀ * X)) ^ (3⁻¹ : ℝ)

theorem sixSq_nonneg : 0 ≤ sixSq X := Real.rpow_nonneg (hsq_nonneg _) _

theorem sixSq_cube : sixSq X ^ 3 = hsq (X * (Xᵀ * X)) := Real.rpow_inv_natCast_pow (hsq_nonneg _) three_ne_zero

/-- Hölder's inequality, by using Cauchy–Schwarz twice. -/
theorem holder (Y : Matrix L J ℝ) : hsq (Y * (Xᵀ * X)) ≤ sixSq X ^ 2 * sixSq Y := cube_le_cube.1 <| by
  --> ⊢ hsq (Y * (Xᵀ * X)) ^ 3 ≤ (sixSq X ^ 2 * sixSq Y) ^ 3
  have h {I L : Type} [Fintype I] [Fintype L] (X : Matrix I J ℝ) (Y : Matrix L J ℝ) :
      hsq (Y * (Xᵀ * X)) ^ 2 ≤ sixSq X ^ 3 * hsq (X * (Yᵀ * Y)) := by
    grw [sixSq_cube, ← hsq_transpose (X * (Xᵀ * X)), ← trace_sq_le, hsq_trace, trace_mul_comm]
    --> ⊢ (Y * (Xᵀ * X) * (Y * (Xᵀ * X))ᵀ).trace ^ 2 ≤ ((X * (Xᵀ * X))ᵀ * (X * (Yᵀ * Y))).trace ^ 2
    simp only [transpose_mul, transpose_transpose, Matrix.mul_assoc, trace_mul_comm Y, le_refl]
  linarith [cube_le (hsq_nonneg _) (pow_nonneg (sixSq_nonneg Y) 3) (h X Y) (h Y X)]

theorem six_le : hsq (X * (Xᵀ * X)) ≤ hsq X ^ 3 := by
  have := hsq_nonneg X
  --> this : 0 ≤ hsq X
  grw [hsq_mul_le, hsq_mul_le, hsq_transpose, pow_three]

theorem nsq_row_le (i : I) : ∑ j, X i j ^ 2 ≤ hsq X :=
  single_le_sum (f := fun i => ∑ j, X i j ^ 2) (fun _ _ => by positivity) (mem_univ i)

/-- `‖X‖_∞² ≤ h` and `l ≤ ‖X‖₆⁶ ≤ q`. -/
structure Schatten (h q l : ℝ) : Prop where
  nonneg : 0 ≤ h
  op : ∀ x, nsq (X *ᵥ x) ≤ h * nsq x
  six : hsq (X * (Xᵀ * X)) ≤ q
  low : l ≤ hsq (X * (Xᵀ * X))

theorem schatten_hsq : Schatten X (hsq X) (hsq X ^ 3) 0 := ⟨hsq_nonneg _, nsq_mulVec_le X, six_le X, hsq_nonneg _⟩

/-- `XXᵀ / d` is within `g` of the symmetric matrix `H`. -/
structure NearSquare (d g : ℝ) (H : Matrix I I ℝ) : Prop where
  nonneg : 0 ≤ d
  symm : Hᵀ = H
  near : ∃ E, ‖E‖ ≤ g ∧ X * Xᵀ = d • (H + E)

variable {X} {G : Matrix I J ℝ} {Y : Matrix L J ℝ} {B : Matrix N J ℝ} {u : L → I}

theorem sixSq_le (h : hsq (X * (Xᵀ * X)) ≤ a ^ 3) : sixSq X ≤ a := cube_le_cube.1 ((sixSq_cube X).trans_le h)

/-- The triangle inequality, with `‖X - G‖₆ ≤ ‖X - G‖₂`. -/
theorem sqrt_sixSq_le (h : ‖X - G‖ ≤ e) : √(sixSq X) ≤ √(sixSq G) + e := by
  grw [← h]
  --> ⊢ √(sixSq X) ≤ √(sixSq G) + ‖X - G‖
  obtain h0 | h0 := (sixSq_nonneg X).eq_or_lt
  --> h0 : 0 = sixSq X
  · rw [← h0, Real.sqrt_zero]
    --> ⊢ 0 ≤ √(sixSq G) + ‖X - G‖
    positivity
  --> h0 : 0 < sixSq X
  have := norm_le_insert' (X * (Xᵀ * X)) (G * (Xᵀ * X))
  --> this : ‖X * (Xᵀ * X)‖ ≤ ‖G * (Xᵀ * X)‖ + ‖X * (Xᵀ * X) - G * (Xᵀ * X)‖
  grw [← Matrix.sub_mul, frob_eq, frob_eq, frob_eq, ← sixSq_cube, holder, holder, sixSq_le (six_le (X - G)), pow_succ] at this
  --> this : √(sixSq X ^ 2 * sixSq X) ≤ √(sixSq X ^ 2 * sixSq G) + √(sixSq X ^ 2 * hsq (X - G))
  simpa only [Real.sqrt_mul (sq_nonneg _), Real.sqrt_sq h0.le, ← mul_add, frob_eq, mul_le_mul_iff_right₀ h0] using this

/-- The hypothesis holds if the rows of `X` are those of `Y` and `B`. -/
theorem six_add (e : Xᵀ * X = Yᵀ * Y + Bᵀ * B) :
    hsq (X * (Xᵀ * X)) = hsq (Y * (Yᵀ * Y)) + 3 * hsq (B * (Yᵀ * Y)) + 3 * hsq (Y * (Bᵀ * B)) + hsq (B * (Bᵀ * B)) := by
  have f {I : Type} [Fintype I] (X : Matrix I J ℝ) (P : Matrix J J ℝ) : hsq (X * P) = (Pᵀ * (Xᵀ * X) * P).trace := by
    simp only [hsq_trace, transpose_mul, Matrix.mul_assoc]
  simp only [f, transpose_mul, transpose_transpose]
  --> ⊢ (Xᵀ * X * (Xᵀ * X) * (Xᵀ * X)).trace = (Yᵀ * Y * (Yᵀ * Y) * (Yᵀ * Y)).trace + 3 * (Yᵀ * Y * (Bᵀ * B) * (Yᵀ * Y)).trace + 3 * (Bᵀ * B * (Yᵀ * Y) * (Bᵀ * B)).trace + (Bᵀ * B * (Bᵀ * B) * (Bᵀ * B)).trace
  rw [e]
  --> ⊢ ((Yᵀ * Y + Bᵀ * B) * (Yᵀ * Y + Bᵀ * B) * (Yᵀ * Y + Bᵀ * B)).trace = …
  generalize Yᵀ * Y = P, Bᵀ * B = Q
  --> P Q : Matrix J J ℝ
  --> ⊢ ((P + Q) * (P + Q) * (P + Q)).trace = (P * P * P).trace + 3 * (P * Q * P).trace + 3 * (Q * P * Q).trace + (Q * Q * Q).trace
  simp only [add_mul, mul_add, trace_add]
  --> ⊢ (P * P * P).trace + (Q * P * P).trace + ((P * Q * P).trace + (Q * Q * P).trace) + ((P * P * Q).trace + (Q * P * Q).trace + ((P * Q * Q).trace + (Q * Q * Q).trace)) = …
  linarith only [trace_mul_cycle P P Q, trace_mul_cycle Q P P, trace_mul_cycle Q Q P, trace_mul_cycle P Q Q]

theorem hsq_submatrix_le (X : Matrix I I ℝ) (hu : u.Injective) : hsq (X.submatrix u u) ≤ hsq X :=
  have s (f : I → ℝ) (h) := (sum_map univ ⟨u, hu⟩ f).ge.trans (sum_le_univ_sum_of_nonneg h)
  (sum_le_sum fun i _ => s (X (u i) · ^ 2) fun _ => sq_nonneg _).trans (s (fun i => ∑ j, X i j ^ 2) fun _ => by positivity)

namespace Schatten

theorem mono (H : Schatten X a b c) (ha : a ≤ h) (hb : b ≤ q) (hc : l ≤ c) : Schatten X h q l :=
  ⟨H.1.trans ha, fun x => (H.op x).trans (mul_le_mul_of_nonneg_right ha (nsq_nonneg x)), H.six.trans hb, hc.trans H.low⟩

theorem of_hsq (H : hsq X ≤ h) : Schatten X h (h ^ 3) 0 := (schatten_hsq X).mono H (cube_le_cube.2 H) le_rfl

theorem transpose (H : Schatten X h q l) : Schatten Xᵀ h q l :=
  have e : hsq (Xᵀ * (Xᵀᵀ * Xᵀ)) = hsq (X * (Xᵀ * X)) := by rw [← transpose_mul, ← transpose_mul, hsq_transpose, Matrix.mul_assoc]
  ⟨H.1, nsq_transpose_le H.1 H.op, e ▸ H.six, e ▸ H.low⟩

theorem opLe (H : Schatten X h q l) : OpLe X √h := ⟨Real.sqrt_nonneg _, by rw [Real.sq_sqrt H.1]; /-> ⊢ ∀ (x : J → ℝ), nsq (X *ᵥ x) ≤ h * nsq x -/ exact H.op⟩

theorem near (H : Schatten G h (a ^ 3) l) (he : ‖X - G‖ ≤ e) : Schatten X ((√h + e) ^ 2) ((√a + e) ^ 6) (l - 6 * √a ^ 5 * e) := by
  have E := opLe_of_norm he
  --> E : OpLe (X - G) e
  have := E.1
  --> this : 0 ≤ e
  have six (X : Matrix I J ℝ) : hsq (X * (Xᵀ * X)) = √(sixSq X) ^ 6 := by rw [pow_mul _ 2 3, Real.sq_sqrt (sixSq_nonneg _), sixSq_cube]
  refine ⟨sq_nonneg _, add_sub_cancel G X ▸ (H.opLe.add E).2, by grw [six, sqrt_sixSq_le he, sixSq_le H.six], ?_⟩
  --> ⊢ l - 6 * √a ^ 5 * e ≤ hsq (X * (Xᵀ * X))
  grw [H.low, six, six, ← sixSq_le H.six, ← sub_le_iff_le_add'.2 (sqrt_sixSq_le ((norm_sub_rev G X).trans_le he))]
  --> ⊢ √(sixSq G) ^ 6 - 6 * √(sixSq G) ^ 5 * (√(sixSq G) - √(sixSq X)) ≤ √(sixSq X) ^ 6
  linarith only [pow_add_mul_le_add_pow (b := √(sixSq X) - √(sixSq G)) (sixSq G).sqrt_nonneg
    (by linarith only [(sixSq X).sqrt_nonneg, (sixSq G).sqrt_nonneg]) 6]

theorem append (H : Schatten Y h q l) (K : Schatten B a b c) (e : Xᵀ * X = Yᵀ * Y + Bᵀ * B) (hr : hsq (X * (Xᵀ * X)) ≤ r) :
    Schatten X (h + a) r (l + c) := by
  refine ⟨add_nonneg H.1 K.1, fun x => ?_, hr, ?_⟩
  --> x : J → ℝ  ⊢ nsq (X *ᵥ x) ≤ (h + a) * nsq x
  · grw [← quad_gram, e, add_mulVec, dotProduct_add, quad_gram, quad_gram, H.op, K.op, add_mul]
  --> ⊢ l + c ≤ hsq (X * (Xᵀ * X))
  · linarith only [six_add e, H.low, K.low, hsq_nonneg (B * (Yᵀ * Y)), hsq_nonneg (Y * (Bᵀ * B))]

/-- The triangle inequality for `‖XᵀX‖_∞` and `‖XᵀX‖₃`. -/
theorem add (H : Schatten Y h (q ^ 3) l) (K : Schatten B a (b ^ 3) c) (e : Xᵀ * X = Yᵀ * Y + Bᵀ * B) :
    Schatten X (h + a) ((q + b) ^ 3) (l + c) := H.append K e <| by
  --> ⊢ hsq (X * (Xᵀ * X)) ≤ (q + b) ^ 3
  grw [six_add e, holder, holder, holder, holder, ← cube_le_cube.2 (add_le_add (sixSq_le H.six) (sixSq_le K.six))]
  --> ⊢ sixSq Y ^ 2 * sixSq Y + 3 * (sixSq Y ^ 2 * sixSq B) + 3 * (sixSq B ^ 2 * sixSq Y) + sixSq B ^ 2 * sixSq B ≤ (sixSq Y + sixSq B) ^ 3
  linarith only

/-- At worst, more rows add their whole weight to the largest singular value. -/
theorem add_hsq (H : Schatten Y h (q + h ^ 3) l) (B : Matrix N J ℝ) (e : Xᵀ * X = Yᵀ * Y + Bᵀ * B) :
    Schatten X (h + hsq B) (q + (h + hsq B) ^ 3) (l + 0) := H.append (schatten_hsq B) e <| by
  --> ⊢ hsq (X * (Xᵀ * X)) ≤ q + (h + hsq B) ^ 3
  have := H.1
  --> this : 0 ≤ h
  grw [six_add e, H.six, six_le, ← hsq_transpose, transpose_mul, transpose_mul, Matrix.mul_assoc, H.transpose.opLe.hsq_le,
    transpose_transpose, H.opLe.hsq_le, H.opLe.hsq_le, hsq_mul_le, hsq_transpose, Real.sq_sqrt H.1]
  --> ⊢ q + h ^ 3 + 3 * (h * (h * hsq B)) + 3 * (h * (hsq B * hsq B)) + hsq B ^ 3 ≤ q + (h + hsq B) ^ 3
  linarith only

theorem rows (hu : u.Injective) (H : Schatten (X.submatrix u id) h (q + h ^ 3) l) (e : a = h + (hsq X - hsq (X.submatrix u id))) :
    Schatten X a (q + a ^ 3) l := by
  classical
  have s (f : I → ℝ) := (sum_add_sum_compl (univ.map ⟨u, hu⟩) f).symm.trans (congrArg₂ _ (sum_map ..) (sum_coe_sort ..).symm)
  --> s : ∀ (f : I → ℝ), ∑ i, f i = ∑ x, f ({ toFun := u, inj' := hu } x) + ∑ i, f ↑i
  rw [e, show hsq X - hsq (X.submatrix u id) = _ from sub_eq_of_eq_add' (s _), ← add_zero l]
  --> ⊢ Schatten X (h + ∑ i, ∑ j, X (↑i) j ^ 2) (q + (h + ∑ i, ∑ j, X (↑i) j ^ 2) ^ 3) (l + 0)
  exact H.add_hsq (X.submatrix Subtype.val id) (Matrix.ext fun _ _ => s _)

/-- From a principal submatrix, and a bound `b` for the sum of the squares outside it. -/
theorem window {X : Matrix I I ℝ} (hu : u.Injective) (H : Schatten (X.submatrix u u) h q l) (hb : hsq X - hsq (X.submatrix u u) ≤ b) :
    Schatten X (h + b) (q - h ^ 3 + (h + b) ^ 3) l := by
  refine (rows hu (rows (X := (X.submatrix u id)ᵀ) hu (H.transpose.mono le_rfl (sub_add_cancel ..).ge le_rfl) rfl).transpose ?_).mono
    (add_le_add le_rfl hb) (add_le_add le_rfl (cube_le_cube.2 (add_le_add le_rfl hb))) le_rfl
  --> ⊢ h + (hsq X - hsq (X.submatrix u u)) = h + (hsq (X.submatrix u id)ᵀ - hsq ((X.submatrix u id)ᵀ.submatrix u id)) + (hsq X - hsq (X.submatrix u id))
  rw [← transpose_submatrix, hsq_transpose, hsq_transpose, add_assoc, sub_add_sub_cancel']
  --> ⊢ h + (hsq X - hsq (X.submatrix u u)) = h + (hsq X - hsq ((X.submatrix u id).submatrix id u))
  rfl

theorem perm (hu : u.Bijective) (H : Schatten (X.submatrix u id) h q l) : Schatten X h q l := by
  rw [← sub_add_cancel q (h ^ 3)] at H ⊢
  --> H : Schatten (X.submatrix u id) h (q - h ^ 3 + h ^ 3) l  ⊢ Schatten X h (q - h ^ 3 + h ^ 3) l
  exact H.rows hu.1 (left_eq_add.2 (sub_eq_zero.2 (hu.sum_comp _).symm))

end Schatten

/-! ### Repeated squaring -/

/-- The inner product, by polarization. -/
def frobDot (X G : Matrix I J ℝ) : ℝ := (hsq X + hsq G - hsq (X - G)) / 2

theorem hsq_sub_smul (X G : Matrix I J ℝ) (c : ℝ) : hsq (G - c • X) = hsq G - 2 * c * (X * Gᵀ).trace + c ^ 2 * hsq X := by
  simp only [← nsq_flat, ← flat_dot]
  --> ⊢ nsq (flat (G - c • X)) = nsq (flat G) - 2 * c * flat X ⬝ᵥ flat G + c ^ 2 * nsq (flat X)
  exact nsq_sub_smul (flat X) (flat G) c

theorem frobDot_eq : frobDot X G = (X * Gᵀ).trace := by
  rw [frobDot, ← one_smul ℝ G, hsq_sub_smul, one_smul, ← flat_dot, dotProduct_comm, flat_dot]
  --> ⊢ (hsq X + hsq G - (hsq X - 2 * 1 * (X * Gᵀ).trace + 1 ^ 2 * hsq G)) / 2 = (X * Gᵀ).trace
  ring

namespace NearSquare

variable {H K M : Matrix I I ℝ}

theorem smul (S : NearSquare X d g H) (c : ℝ) : NearSquare (c • X) (d * c ^ 2) g H :=
  ⟨mul_nonneg S.1 (sq_nonneg c), S.2, S.3.imp fun _ => .imp_right fun e => by
    --> ⊢ c • X * (c • X)ᵀ = (d * c ^ 2) • (H + x✝)
    rw [transpose_smul, Matrix.smul_mul, Matrix.mul_smul, e, smul_smul, smul_smul, sq, mul_comm]⟩

theorem nsq_le (S : NearSquare X d g H) {x} (h : x ⬝ᵥ H *ᵥ x ≤ b) : nsq (Xᵀ *ᵥ x) ≤ d * (b + g * nsq x) := by
  obtain ⟨hd, -, E, hE, e⟩ := S
  --> hd : 0 ≤ d;  E : Matrix I I ℝ;  hE : ‖E‖ ≤ g;  e : X * Xᵀ = d • (H + E)
  grw [← quad_gram, transpose_transpose, e, smul_mulVec, dotProduct_smul, smul_eq_mul, add_mulVec, dotProduct_add, h,
    le_of_abs_le ((opLe_of_norm hE).quad x)]

/-- The eigenvalues of `K` have `λ² - dcλ ≤ d(r + g)`. -/
theorem quad_le (S : NearSquare K d g M) (h : ‖M - c • K‖ ≤ r) (x) :
    x ⬝ᵥ K *ᵥ x ≤ (d * c / 2 + √((d * c / 2) ^ 2 + d * (r + g))) * nsq x := by
  replace h := le_of_abs_le ((opLe_of_norm h).quad x)
  --> h : x ⬝ᵥ (M - c • K) *ᵥ x ≤ r * nsq x
  rw [sub_mulVec, dotProduct_sub, smul_mulVec, dotProduct_smul, smul_eq_mul, sub_le_iff_le_add] at h
  --> h : x ⬝ᵥ M *ᵥ x ≤ r * nsq x + c * x ⬝ᵥ K *ᵥ x
  have e := (dot_transpose K x x).trans (dotProduct_comm ..)
  --> e : x ⬝ᵥ Kᵀ *ᵥ x = x ⬝ᵥ K *ᵥ x
  have : nsq (Kᵀ *ᵥ x - (d * c / 2) • x) ≤ ((d * c / 2) ^ 2 + d * (r + g)) * nsq x := by
    rw [nsq_sub_smul, e]
    --> ⊢ nsq (Kᵀ *ᵥ x) - 2 * (d * c / 2) * x ⬝ᵥ K *ᵥ x + (d * c / 2) ^ 2 * nsq x ≤ …
    linarith only [S.nsq_le h]
  replace this := le_of_abs_le (abs_dot (x := x) le_rfl (Real.sqrt_le_sqrt this))
  --> this : x ⬝ᵥ (Kᵀ *ᵥ x - (d * c / 2) • x) ≤ len x * √(((d * c / 2) ^ 2 + d * (r + g)) * nsq x)
  rw [dotProduct_sub, e, dotProduct_smul, Real.sqrt_mul' _ (nsq_nonneg x), mul_left_comm, ← len, ← sq, len_sq] at this
  --> this : x ⬝ᵥ K *ᵥ x - (d * c / 2) • (x ⬝ᵥ x) ≤ √((d * c / 2) ^ 2 + d * (r + g)) * nsq x
  rwa [add_mul, ← sub_le_iff_le_add']

/-- `Tr (H + M)³` is near `a⟨H, K⟩`, because `H²` is near `aK`. -/
theorem trace_near (S : NearSquare H a g K) (hH : Hᵀ = H) (hE : ‖M‖ ≤ g) : |((H + M) * ((H + M) * (H + M))).trace - a * frobDot H K|
    ≤ g * (a * (‖H‖ + 3 * (‖K‖ + g)) + g * (3 * ‖H‖ + g)) := by
  obtain ⟨ha, hK, F, hF, e⟩ := S
  --> ha : 0 ≤ a;  hK : Kᵀ = K;  F : Matrix I I ℝ;  hF : ‖F‖ ≤ g;  e : H * Hᵀ = a • (K + F)
  have := (norm_nonneg _).trans hE
  --> this : 0 ≤ g
  suffices e : ((H + M) * ((H + M) * (H + M))).trace - a * frobDot H K
      = a * ((H * F).trace + 3 * (M * (K + F)).trace) + (3 * (H * (M * M)).trace + (M * (M * M)).trace) by
    --> e : ((H + M) * ((H + M) * (H + M))).trace - a * frobDot H K = a * ((H * F).trace + 3 * (M * (K + F)).trace) + (3 * (H * (M * M)).trace + (M * (M * M)).trace)
    grw [e, abs_add_le, abs_mul, abs_add_le, abs_add_le, abs_mul, abs_mul, abs_of_nonneg ha, Nat.abs_ofNat, abs_trace_mul_le,
      abs_trace_mul_le, abs_trace_mul_le, abs_trace_mul_le, frobenius_norm_mul, norm_add_le, hE, hF]
    --> ⊢ a * (‖H‖ * g + 3 * (g * (‖K‖ + g))) + (3 * (‖H‖ * (g * g)) + g * (g * g)) ≤ …
    linarith only
  have sq (A : Matrix I I ℝ) := congrArg (fun B => (A * B).trace) e
  --> sq : ∀ (A : Matrix I I ℝ), (A * (H * Hᵀ)).trace = (A * a • (K + F)).trace
  simp only [frobDot_eq, hH, hK, Matrix.mul_smul, trace_smul, smul_eq_mul, add_mul, mul_add, trace_add] at sq ⊢
  --> sq : ∀ (A : Matrix I I ℝ), (A * (H * H)).trace = a * (A * K).trace + a * (A * F).trace
  --> ⊢ (H * (H * H)).trace + (M * (H * H)).trace + ((H * (M * H)).trace + (M * (M * H)).trace) + ((H * (H * M)).trace + (M * (H * M)).trace + ((H * (M * M)).trace + (M * (M * M)).trace)) - a * (H * K).trace = a * (H * F).trace + (a * (3 * (M * K).trace) + a * (3 * (M * F).trace)) + …
  linarith only [sq H, sq M, trace_mul_cycle' H H M, trace_mul_cycle' M H H, trace_mul_cycle' M M H, trace_mul_cycle' H M M]

/-- Up to factors, `H, K, M` approximate `XXᵀ`, its square and its fourth power. `c` minimizes `‖M - cK‖`, and `r` bounds the
eigenvalues of `K`. -/
theorem schatten (S : NearSquare X d g H) (T : NearSquare H a g K) (U : NearSquare K b g M) (hc : c = frobDot K M / hsq K)
    (ht : r = b * c / 2 + √((b * c / 2) ^ 2 + b * (√(hsq M - c * frobDot K M) + g)))
    (he : e = g * (a * (‖H‖ + 3 * (‖K‖ + g)) + g * (3 * ‖H‖ + g))) :
    Schatten X (d * (√(a * (r + g)) + g)) (d ^ 3 * (a * frobDot H K + e)) (d ^ 3 * (a * frobDot H K - e)) := by
  have ⟨hd, hH, E, hE, eq⟩ := S
  --> hd : 0 ≤ d;  hH : Hᵀ = H;  E : Matrix I I ℝ;  hE : ‖E‖ ≤ g;  eq : X * Xᵀ = d • (H + E)
  have hg := (norm_nonneg _).trans hE
  --> hg : 0 ≤ g
  have h1 := ht ▸ U.quad_le (c := c) (r := √(hsq M - c * frobDot K M)) <| (frob_eq _).trans_le <| Real.sqrt_le_sqrt <| by
    --> ⊢ hsq (M - c • K) ≤ hsq M - c * frobDot K M
    rw [hsq_sub_smul, ← frobDot_eq, hc]
    --> ⊢ hsq M - 2 * (frobDot K M / hsq K) * frobDot K M + (frobDot K M / hsq K) ^ 2 * hsq K ≤ hsq M - frobDot K M / hsq K * frobDot K M
    linear_combination frobDot K M ^ 2 * div_self_mul_self' (hsq K)
  --> h1 : ∀ (x : I → ℝ), x ⬝ᵥ K *ᵥ x ≤ r * nsq x
  have h2 : OpLe Hᵀ √(a * (r + g)) := ⟨Real.sqrt_nonneg _, fun x => by
    --> x : I → ℝ  ⊢ nsq (Hᵀ *ᵥ x) ≤ √(a * (r + g)) ^ 2 * nsq x
    have := nsq_nonneg x
    --> this : 0 ≤ nsq x
    grw [T.nsq_le (h1 x), Real.sq_sqrt', ← le_max_left, ← add_mul, mul_assoc]⟩
  have h3 : hsq (Xᵀ * (Xᵀᵀ * Xᵀ)) = (X * Xᵀ * (X * Xᵀ * (X * Xᵀ))).trace := by
    simp only [hsq_trace, transpose_mul, transpose_transpose, Matrix.mul_assoc]
  conv_rhs at h3 => rw [eq, smul_mul_smul_comm, smul_mul_smul_comm, trace_smul, ← pow_three, smul_eq_mul]
  --> h3 : hsq (Xᵀ * (Xᵀᵀ * Xᵀ)) = d ^ 3 * ((H + E) * ((H + E) * (H + E))).trace
  have h4 := abs_sub_le_iff.1 (he ▸ T.trace_near hH hE)
  --> h4 : ((H + E) * ((H + E) * (H + E))).trace - a * frobDot H K ≤ e ∧ a * frobDot H K - ((H + E) * ((H + E) * (H + E))).trace ≤ e
  refine Schatten.transpose (X := Xᵀ) ⟨by positivity, fun x => ?_, by grw [h3, sub_le_iff_le_add'.1 h4.1], by grw [h3, sub_le_comm.1 h4.2]⟩
  --> x : I → ℝ  ⊢ nsq (Xᵀ *ᵥ x) ≤ d * (√(a * (r + g)) + g) * nsq x
  grw [S.nsq_le (le_of_abs_le ((hH ▸ h2).quad x)), ← add_mul, mul_assoc]

end NearSquare

end

end Kagome

end

section -- Symmetry.Discarded



/-! The blocks of `Δ` as matrices on the slots. -/

namespace Kagome

noncomputable section

open Matrix Finset

section defs

variable (D : Data) (six : ℕ → ℕ → ℕ → ℕ → ℕ → ℕ → ℝ) (wr A : ℕ → ℕ → ℕ → ℝ)

/-- `Δ_s`. -/
def slotD (s : ℕ) : Matrix (Slot D) (Slot D) ℝ := slotM D six wr A s
  - of fun i j => ∑ p ∈ mults D s, D.lift (redX D A) i.1 p i.2 * D.lift (redX D A) j.1 p j.2 / (dimOf s * D.valC p ^ 3)

/-- `‖Δ_s‖² - ‖M_s‖² = Tr CeCe - Tr C² - 2 Tr C⁻¹τ`. -/
def kept (s : ℕ) : ℝ := edgeSum D A (· * ·) s - ∑ p ∈ mults D s, D.valC p ^ 2 + 2 * pullSum D six wr A 1 s / dimOf s

end defs

variable {D : Data} {t six : ℕ → ℕ → ℕ → ℕ → ℕ → ℕ → ℝ} {wr A : ℕ → ℕ → ℕ → ℝ} {s m n : ℕ} {i j : Slot D}

theorem slotD_apply (hm : m < numL s (D.secOf i.2)) (hn : n < numL s (D.secOf j.2))
    (hi : i.1.val = lowL s (D.secOf i.2) + 2 * m) (hj : j.1.val = lowL s (D.secOf j.2) + 2 * n) :
    slotD D six wr A s i j = redM D six wr A s i.1 i.2 j.1 j.2 - ∑ p ∈ mults D s,
      A p i.2 m * D.valC i.2 * (A p j.2 n * D.valC j.2) / (dimOf s * D.valC p ^ 3) := by
  rw [slotD, Matrix.sub_apply, slotM, of_apply, of_apply, hi, hj, if_pos (joins_lowL hm), if_pos (joins_lowL hn)]
  --> ⊢ redM D six wr A s (lowL s (D.secOf ↑i.2) + 2 * m) (↑i.2) (lowL s (D.secOf ↑j.2) + 2 * n) ↑j.2 - ∑ p ∈ mults D s, D.lift (redX D A) (lowL s (D.secOf ↑i.2) + 2 * m) p ↑i.2 * D.lift (redX D A) (lowL s (D.secOf ↑j.2) + 2 * n) p ↑j.2 / (dimOf s * D.valC p ^ 3) = redM D six wr A s (lowL s (D.secOf ↑i.2) + 2 * m) (↑i.2) (lowL s (D.secOf ↑j.2) + 2 * n) ↑j.2 - …
  refine congrArg _ (sum_congr rfl fun p hp => ?_)
  --> p : ℕ;  hp : p ∈ mults D s
  --> ⊢ D.lift (redX D A) (lowL s (D.secOf ↑i.2) + 2 * m) p ↑i.2 * D.lift (redX D A) (lowL s (D.secOf ↑j.2) + 2 * n) p ↑j.2 / (dimOf s * D.valC p ^ 3) = A p (↑i.2) m * D.valC ↑i.2 * (A p (↑j.2) n * D.valC ↑j.2) / (dimOf s * D.valC p ^ 3)
  rw [Data.lift, Data.lift, ← (mem_mults.1 hp).2, if_pos (joins_lowL hm), if_pos (joins_lowL hn)]
  --> ⊢ redX D A p (↑i.2) ((lowL s (D.secOf ↑i.2) + 2 * m - lowL s (D.secOf ↑i.2)) / 2) * redX D A p (↑j.2) ((lowL s (D.secOf ↑j.2) + 2 * n - lowL s (D.secOf ↑j.2)) / 2) / (dimOf s * D.valC p ^ 3) = …
  simp only [Nat.add_sub_cancel_left, Nat.mul_div_cancel_left _ two_pos, redX]

theorem slotD_zero (h : ¬Joins s (D.secOf j.2) j.1) : slotD D six wr A s i j = 0 := by
  rw [slotD, Matrix.sub_apply, slotM_zero h, of_apply, sum_eq_zero fun p hp => ?_, sub_zero]
  --> p : ℕ;  hp : p ∈ mults D s
  --> ⊢ D.lift (redX D A) (↑i.1) p ↑i.2 * D.lift (redX D A) (↑j.1) p ↑j.2 / (dimOf s * D.valC p ^ 3) = 0
  rw [Data.lift.eq_1 D _ j.1, ← (mem_mults.1 hp).2, if_neg h]
  --> ⊢ D.lift (redX D A) (↑i.1) p ↑i.2 * 0 / (dimOf s * D.valC p ^ 3) = 0
  ring

theorem kept_zero (hD : D.Valid) (hs : D.nSec ≤ s) : kept D six wr A s = 0 := by
  simp only [kept, edgeSum, pullSum, secDot, mults_eq_empty hD hs, sum_empty]
  --> ⊢ 0 - 0 + 2 * 0 / dimOf s = 0
  ring

variable (hD : D.Valid) (h : ThreeJ t six) (hw : Reduced wr) (hA : D.Symm A)
include hD h hw hA

theorem cg_rest (k : Cls) :
    cg D t k.1 k.2 * rest (wten t wr 130) D.c (D.tenOf t A) = slotD D six wr A k.1 * cg D t k.1 k.2 := by
  rw [rest, slotD, Matrix.mul_sub, Matrix.sub_mul, cg_corner hD h hw hA k.2.2, ← Matrix.mul_assoc, ← Matrix.mul_assoc]
  --> ⊢ slotM D six wr A ↑k.fst * cg D t ↑k.fst ↑k.snd - cg D t ↑k.fst ↑k.snd * (cR D.c (D.tenOf t A))ᵀ * diagonal D.c * cR D.c (D.tenOf t A) = slotM D six wr A ↑k.fst * cg D t ↑k.fst ↑k.snd - (of fun i j => ∑ p ∈ mults D ↑k.fst, D.lift (redX D A) (↑i.1) p ↑i.2 * D.lift (redX D A) (↑j.1) p ↑j.2 / (dimOf ↑k.fst * D.valC p ^ 3)) * cg D t ↑k.fst ↑k.snd
  refine congrArg _ (Matrix.ext fun i q => ?_)
  --> i : Slot D;  q : Leg 130 × D.V  ⊢ (… * cR D.c (D.tenOf t A)) i q = (… * cg D t ↑k.fst ↑k.snd) i q
  rw [cR_eq, mul_cg, Matrix.mul_apply, of_apply, sum_mul, ← sum_components k.2.2]
  refine sum_congr rfl fun α _ => ?_
  --> α : D.V;  x✝ : α ∈ univ  ⊢ (long)
  rw [mul_diagonal, cg_rowOf h k.2.2, ite_zero_mul, ite_zero_mul]
  refine ite_congr rfl (fun e => ?_) fun _ => rfl
  --> e : ↑k.fst = D.secOf ↑α.fst ∧ ↑k.snd = ↑α.snd  ⊢ (long)
  rw [e.2, e.1, Data.lift, ← mul_ite_zero, ← Data.lift, ← rowOf_scale, rowOf_apply, Data.c,
    ← mul_div_mul_right _ (dimOf _ * _) (hD.valC_ne α.1.2)]
  ring

theorem slotD_symm : (slotD D six wr A s)ᵀ = slotD D six wr A s := by
  rw [slotD, transpose_sub, slotM_symm hD h hw hA]
  --> ⊢ slotM D six wr A s - (of fun i j => ∑ p ∈ mults D s, D.lift (redX D A) (↑i.1) p ↑i.2 * D.lift (redX D A) (↑j.1) p ↑j.2 / (dimOf s * D.valC p ^ 3))ᵀ = slotM D six wr A s - of fun i j => ∑ p ∈ mults D s, D.lift (redX D A) (↑i.1) p ↑i.2 * D.lift (redX D A) (↑j.1) p ↑j.2 / (dimOf s * D.valC p ^ 3)
  refine congrArg _ (Matrix.ext fun i j => ?_)
  --> i j : Slot D  ⊢ … i j = of (fun i j => …) i j
  simp only [transpose_apply, of_apply, mul_comm (D.lift _ j.1 _ _)]

theorem hsq_slotD_pow (k : Cls) (n : ℕ) :
    hsq (projH D t k * rest (wten t wr 130) D.c (D.tenOf t A) ^ (n + 1)) = hsq (slotD D six wr A k.1 ^ (n + 1)) := by
  refine hsq_projH h k ?_ fun i j e => ?_
  --> ⊢ cg D t ↑k.fst ↑k.snd * … = slotD D six wr A ↑k.fst ^ (n + 1) * cg D t ↑k.fst ↑k.snd
  · induction n + 1 with
    --> ⊢ cg D t ↑k.fst ↑k.snd * … ^ 0 = slotD D six wr A ↑k.fst ^ 0 * cg D t ↑k.fst ↑k.snd
    | zero => rw [pow_zero, pow_zero, Matrix.mul_one, Matrix.one_mul]
    --> ih : cg D t ↑k.fst ↑k.snd * rest (wten t wr 130) D.c (D.tenOf t A) ^ n = slotD D six wr A ↑k.fst ^ n * cg D t ↑k.fst ↑k.snd
    | succ n ih => rw [pow_succ, ← Matrix.mul_assoc, ih, Matrix.mul_assoc, cg_rest hD h hw hA, pow_succ, Matrix.mul_assoc]
  --> i j : Slot D;  e : ¬Joins (↑k.fst) (D.secOf ↑j.2) ↑j.1  ⊢ (slotD D six wr A ↑k.fst ^ (n + 1)) i j = 0
  · rw [pow_succ, Matrix.mul_apply]
    --> ⊢ ∑ j_1, (slotD D six wr A ↑k.fst ^ n) i j_1 * slotD D six wr A (↑k.fst) j_1 j = 0
    exact sum_eq_zero fun _ _ => mul_eq_zero_of_right _ (slotD_zero e)

theorem hsq_slotD (hs : s < 388) : hsq (slotD D six wr A s) = hsq (slotM D six wr A s) + kept D six wr A s := by
  have hw3 := symm3_wten h hw 130
  --> hw3 : Symm3 (wten t wr 130)
  have e : diagonal D.c * (cR D.c (D.tenOf t A) * corner (wten t wr 130) (D.tenOf t A) - diagonal D.c * cR D.c (D.tenOf t A))
      = rowOf D t fun p q m => (D.valC p)⁻¹ * redT D six wr A p q m := by
    ext α i
    --> α : D.V;  i : Leg 130 × D.V  ⊢ (diagonal D.c * …) α i = rowOf D t (fun p q m => …) α i
    rw [diagonal_mul, resid_apply hw3 (hA.tenOf h), ← rowOf_scale, rowOf_redT hD h hw hA, Data.c, ← div_self_mul_self']
    --> ⊢ D.valC ↑α.fst * (tri (wten t wr 130) D.c (D.tenOf t A) α i / D.valC ↑α.fst ^ 2) = D.valC ↑α.fst / (D.valC ↑α.fst * D.valC ↑α.fst) * tri (wten t wr 130) D.c (D.tenOf t A) α i
    ring
  have sE : (err1 D.c (D.tenOf t A))ᵀ = err1 D.c (D.tenOf t A) := by
    rw [err1, transpose_sub, transpose_mul, transpose_transpose, transpose_one]
  rw [← pow_one (slotD D six wr A s), ← hsq_slotD_pow hD h hw hA ⟨⟨s, hs⟩, 0⟩, pow_one, rest,
    hsq_rest (resol_projH hD h) (cR_eq ▸ inter_rowOf h _) (inter_diagonal _) (corner_symm hw3 (hA.tenOf h)) (diagonal_transpose _),
    e, ← err1, hsq_projH_corner hD h hw hA, sub_right_comm, cR_eq]
  --> ⊢ hsq (slotM D six wr A ↑⟨⟨s, hs⟩, 0⟩.fst) + (projV D ⟨⟨s, hs⟩, 0⟩ * (diagonal D.c * err1 D.c (D.tenOf t A) * diagonal D.c * err1 D.c (D.tenOf t A) - diagonal D.c * diagonal D.c - 2 • ((rowOf D t fun p q m => (D.valC p)⁻¹ * redT D six wr A p q m) * (rowOf D t fun p q m => (D.valC p ^ 2)⁻¹ * redX D A p q m)ᵀ))).trace = …
  simp only [kept, edgeSum, pullSum, secDot, mul_sum, sum_div, ← sum_sub_distrib, ← sum_add_distrib, Pi.one_apply]
  --> ⊢ hsq (slotM D six wr A s) + … = hsq (slotM D six wr A s) + ∑ x ∈ mults D s, (∑ x_1 ∈ mults D s, D.valC x * D.valC x_1 * redE D A x x_1 ^ 2 - D.valC x ^ 2 + ∑ i ∈ slotsOf D s, 2 * (-(1 / D.valC x ^ 3) * (redT D six wr A x i.fst i.snd * redX D A x i.fst i.snd)) / dimOf s)
  refine congrArg _ (trace_projV _ fun α (e : s = _) => ?_)
  --> α : D.V;  e : s = D.secOf ↑α.fst
  --> ⊢ … α α = ∑ x ∈ mults D s, D.valC ↑α.fst * D.valC x * redE D A (↑α.fst) x ^ 2 - D.valC ↑α.fst ^ 2 + ∑ i ∈ slotsOf D s, 2 * (-(1 / D.valC ↑α.fst ^ 3) * (redT D six wr A (↑α.fst) i.fst i.snd * redX D A (↑α.fst) i.fst i.snd)) / dimOf s
  rw [Matrix.sub_apply, Matrix.sub_apply, Matrix.smul_apply, rowOf_gram hD h, if_pos ⟨rfl, rfl⟩, diagonal_mul, diagonal_apply_eq,
    Matrix.mul_apply, e, ← row_err1 hD h (· * ·), sum_div, smul_sum, sub_eq_add_neg, ← sum_neg_distrib, ← sq]
  --> ⊢ ∑ j, (… * diagonal D.c) α j * err1 D.c (D.tenOf t A) j α - D.c α ^ 2 + ∑ x ∈ slotsOf D (D.secOf ↑α.fst), -(2 • ((D.valC ↑α.fst)⁻¹ * redT D six wr A (↑α.fst) x.fst x.snd * ((D.valC ↑α.fst ^ 2)⁻¹ * redX D A (↑α.fst) x.fst x.snd) / dimOf (D.secOf ↑α.fst))) = ∑ β, D.c α * D.c β * err1 D.c (D.tenOf t A) α β ^ 2 - D.valC ↑α.fst ^ 2 + ∑ i ∈ slotsOf D (D.secOf ↑α.fst), … / dimOf (D.secOf ↑α.fst)
  refine congrArg₂ (· - _ + ·) (sum_congr rfl fun β _ => ?_) (sum_congr rfl fun _ _ => by rw [smul_eq_mul]; /-> x✝¹ : (_ : ℕ) × ℕ;  x✝ : x✝¹ ∈ slotsOf D (D.secOf ↑α.fst)  ⊢ -(2 * ((D.valC ↑α.fst)⁻¹ * redT D six wr A (↑α.fst) x✝¹.fst x✝¹.snd * ((D.valC ↑α.fst ^ 2)⁻¹ * redX D A (↑α.fst) x✝¹.fst x✝¹.snd) / dimOf (D.secOf ↑α.fst))) = 2 * (-(1 / D.valC ↑α.fst ^ 3) * (redT D six wr A (↑α.fst) x✝¹.fst x✝¹.snd * redX D A (↑α.fst) x✝¹.fst x✝¹.snd)) / dimOf (D.secOf ↑α.fst) -/ ring)
  --> β : D.V;  x✝ : β ∈ univ  ⊢ … α β * err1 D.c (D.tenOf t A) β α = …
  rw [mul_diagonal, diagonal_mul, ← transpose_apply (err1 _ _) α, sE]
  --> ⊢ D.c α * err1 D.c (D.tenOf t A) α β * D.c β * err1 D.c (D.tenOf t A) α β = …
  ring

theorem hsq_rest_cube : hsq (rest (wten t wr 130) D.c (D.tenOf t A) ^ 3)
    = ∑ s ∈ range 388, letI X := slotD D six wr A s; dimOf s * hsq (X * (Xᵀ * X)) := by
  simp only [slotD_symm hD h hw hA, ← pow_three, ← sum_dim, ← hsq_slotD_pow hD h hw hA, (resol_projH hD h).sum_hsq]

theorem nsq_rest_le {y : ℝ} (hy : ∀ s < 388, ∀ x, nsq (slotD D six wr A s *ᵥ x) ≤ y * nsq x) (x : Leg 130 × D.V → ℝ) :
    nsq (rest (wten t wr 130) D.c (D.tenOf t A) *ᵥ x) ≤ y * nsq x := by
  have e (x) := congrArg (x ⬝ᵥ · *ᵥ x) (resol_projH hD h).total
  --> e : ∀ (x : Leg 130 × D.V → ℝ), x ⬝ᵥ (∑ k, projH D t k) *ᵥ x = x ⬝ᵥ 1 *ᵥ x
  simp only [sum_mulVec, dotProduct_sum, projH, smul_mulVec, dotProduct_smul, quad_gram, one_mulVec, smul_eq_mul] at e
  --> e : ∀ (x : Leg 130 × D.V → ℝ), ∑ x_1, dimOf ↑x_1.fst * nsq (cg D t ↑x_1.fst ↑x_1.snd *ᵥ x) = x ⬝ᵥ x
  rw [nsq, nsq, ← e, ← e, mul_sum]
  --> ⊢ ∑ x_1, dimOf ↑x_1.fst * nsq (cg D t ↑x_1.fst ↑x_1.snd *ᵥ … *ᵥ x) ≤ ∑ i, y * (dimOf ↑i.fst * nsq (cg D t ↑i.fst ↑i.snd *ᵥ x))
  refine sum_le_sum fun k _ => ?_
  --> k : Cls;  x✝ : k ∈ univ
  --> ⊢ dimOf ↑k.fst * nsq (cg D t ↑k.fst ↑k.snd *ᵥ …) ≤ y * (dimOf ↑k.fst * nsq (cg D t ↑k.fst ↑k.snd *ᵥ x))
  have := dimOf_pos k.1
  --> this : 0 < dimOf ↑k.fst
  grw [mulVec_mulVec, cg_rest hD h hw hA, ← mulVec_mulVec, hy _ k.1.2, mul_left_comm]

end

end Kagome

end

section -- Joined.Value.Kernel.Windows




/-! The windows of Numerics/Windows.py give bounds for the Schatten norms of `Δ_s`. -/

namespace Kagome.Kernel

noncomputable section

open Matrix Finset
open Numerics
open scoped Matrix.Norms.Frobenius

plain_eq winEntry winUp winRun

open winRun winRun.band

attribute [local irreducible] blockOf spanSum fourGet fourOf fourCode

variable {a b d e g i j k l m n o p q s : ℕ} {c u v w T : ℝ}

/-- `v` holds bounds for the norms of `X`, unless it reports a failure. `f` gives `‖X‖₆⁶` from the second. -/
def PacksNorms {I J : Type} [Fintype I] [Fintype J] (X : Matrix I J ℝ) (f : ℝ → ℝ) (v : ℝ) : Prop :=
  winGet v 4 = 0 → Schatten X (winGet v 0) (f (winGet v 1)) (-winGet v 2)

section

variable {I J : Type} [Fintype I] [Fintype J] {X : Matrix I J ℝ} {f : ℝ → ℝ}

theorem packsNorms_fourOf (hf : Monotone f) (S : Schatten X u (f v) (-w)) : PacksNorms X f (fourOf u v w 0) := fun h =>
  have ⟨h0, h1, h2⟩ := (packs_fourOf (x := ([u, v, w].getD · 0)) (by simp) _).2 h
  S.mono h0 (hf h1) (neg_le_neg (le_of_add_le_of_nonneg_left h2 (abs_nonneg _)))

theorem packsNorms_ite {P : Prop} {_ : Decidable P} (h : P → PacksNorms X f v) : PacksNorms X f (if P then v else 2) :=
  iteInduction h fun _ h => absurd ((packs_two (x := fun _ => winGet 2 0 + 1) _).2 h).1 (lt_add_one _).not_ge

theorem frob_mono {Y : Matrix I J ℝ} (h : ∀ i j, |X i j| ≤ |Y i j|) : ‖X‖ ≤ ‖Y‖ :=
  frob_le (norm_nonneg _) (frob_sq Y ▸ sum_le_sum fun i _ => sum_le_sum fun j _ => sq_le_sq.2 (h i j))

theorem abs_le_frob (X : Matrix I J ℝ) (i j) : |X i j| ≤ ‖X‖ :=
  frob_eq X ▸ Real.abs_le_sqrt ((single_le_sum (fun j _ => sq_nonneg (X i j)) (mem_univ j)).trans (nsq_row_le X i))

end

/-! ### The copies of the template -/

theorem G_eq : G s n = winoGram (x s) (y s) (finish s (winExp nMult)) n (secN s) := by rfl

theorem H_eq : H s n o g = winoGram (B s n o) winoSame (winoRound (2 ** 28)) g n := by rfl

def sumSq (g : ℕ) (x : ℕ → ℕ → ℕ) : ℕ := ∑ t ∈ range (g * g), natDist (x (t / g) (t % g)) (2 ** 28) ^ 2

def square (g : ℕ) (x : ℕ → ℕ → ℕ) := winoGram x winoSame (winoRound (sumSq g x / 2 ** 27 + 1)) g g

theorem K_eq : K s n o g = square g (H s n o g) := by rfl

theorem L_eq : L s n o g = square g (K s n o g) := by rfl

/-! ### The norms of a window -/

def digitMat (m n : ℕ) (x : ℕ → ℕ → ℕ) := of fun (i : Fin m) (j : Fin n) => digitVal (x i j)

theorem sum_natDist_sq (x y : ℕ → ℕ → ℕ) :
    (∑ t ∈ range (g * g), natDist (x (t / g) (t % g)) (y (t / g) (t % g)) ^ 2 : ℕ) = hsq (digitMat g g x - digitMat g g y) := by
  simp +contextual only [sum_chunks, chunk_inv, hsq, digitMat]
  --> ⊢ ↑(∑ x_1 ∈ range g, ∑ x_2 ∈ range g, natDist (x x_1 x_2) (y x_1 x_2) ^ 2) = ∑ i, ∑ j, ((of fun i j => digitVal (x ↑i ↑j)) - of fun i j => digitVal (y ↑i ↑j)) i j ^ 2
  simp only [Nat.cast_sum, Nat.cast_pow, natDist_eq, sq_abs, sum_range, Matrix.sub_apply, of_apply, digitVal, sub_sub_sub_cancel_right]

theorem sumSq_eq (x : ℕ → ℕ → ℕ) : sumSq g x = hsq (digitMat g g x) :=
  (sum_natDist_sq x fun _ _ => 2 ** 28).trans (congrArg _ (sub_eq_self.2 (Matrix.ext fun _ _ => sub_eq_zero.2 Nat.cast_ofNat)))

theorem nearSquare_winoGram {x y : ℕ → ℕ → ℕ} (e : y = winoGram x winoSame (winoRound d) g l) (hx : ∀ i < g, ∀ j < l, x i j ≤ 2 ** 29)
    (hd : d ≠ 0 ∧ d ≤ 2 ** 28) (h : ∀ i < g, ∑ j : Fin l, digitVal (x i j) ^ 2 < 2 ** 28 * d) :
    (∀ i < g, ∀ j < g, y i j ≤ 2 ** 29) ∧ NearSquare (digitMat g l x) d g (digitMat g g y) := by
  have H := e ▸ winoGram_square hx hd.2 h
  --> H : ∀ i < g, ∀ j < g, NearDigit 1 (y i j) ((∑ k, digitVal (x i ↑k) * digitVal (x j ↑k)) / ↑d)
  have E := frob_iff.1 (.of_abs_le le_rfl le_rfl zero_le_one fun i hi j hj => (abs_sub_comm ..).trans_le (H i hi j hj).2)
  --> E : ‖mat g g fun i j => (∑ k, digitVal (x i ↑k) * digitVal (x j ↑k)) / ↑d - digitVal (y i j)‖ ≤ ↑g * 1
  exact ⟨(H · · · · |>.1), d.cast_nonneg, e ▸ Matrix.ext fun _ _ => congrArg digitVal winoGram_comm, _, E.trans_eq (mul_one _),
    Matrix.ext fun _ _ => ((congrArg _ (add_sub_cancel ..)).trans (mul_div_cancel₀ _ (Nat.cast_ne_zero.2 hd.1))).symm⟩

theorem nearSquare_square {x y : ℕ → ℕ → ℕ} (e : y = square g x) (hx : ∀ i < g, ∀ j < g, x i j ≤ 2 ** 29)
    (hd : sumSq g x / 2 ** 27 + 1 ≤ 2 ** 28) :
    (∀ i < g, ∀ j < g, y i j ≤ 2 ** 29) ∧ NearSquare (digitMat g g x) (sumSq g x / 2 ** 27 + 1 : ℕ) g (digitMat g g y) :=
  nearSquare_winoGram e hx ⟨Nat.add_one_ne_zero _, hd⟩ fun i hi => (nsq_row_le (digitMat g g x) ⟨i, hi⟩).trans_lt <| by
    --> ⊢ hsq (digitMat g g x) < 268435456 * ↑(sumSq g x / 134217728 + 1)
    rw [← sumSq_eq]
    --> ⊢ ↑(sumSq g x) < 268435456 * ↑(sumSq g x / 134217728 + 1)
    exact_mod_cast (by omega : sumSq g x < 2 ** 28 * (sumSq g x / 2 ** 27 + 1))

/-- The bounds for one band, if its rows are small enough for `H` to fit. -/
theorem packs_band (hx : ∀ i < g, ∀ j < n, B s n o i j ≤ 2 ** 29) (h : ∀ i < g, ∑ j : Fin n, digitVal (B s n o i j) ^ 2 < (2 ** 28) ^ 2) :
    PacksNorms (unitOf (winExp nMult) • digitMat g n (B s n o)) (· ^ 3) (band s n o g) := by
  simp only [band, ← sumSq.eq_1]
  refine packsNorms_ite fun ok => packsNorms_fourOf (fun _ _ => cube_le_cube.2) ?_
  --> ok : sumSq g (H s n o g) / 134217728 + 1 ≤ 268435456 ∧ sumSq g (K s n o g) / 134217728 + 1 ≤ 268435456
  --> ⊢ (long)
  have G1 := nearSquare_winoGram H_eq hx (by decide) (by rwa [Nat.cast_ofNat, ← sq])
  --> G1 : (∀ i < g, ∀ j < g, H s n o g i j ≤ 536870912) ∧ NearSquare (digitMat g n (B s n o)) (↑268435456) (↑g) (digitMat g g (H s n o g))
  --> ⊢ (long)
  have G2 := nearSquare_square K_eq G1.1 ok.1
  --> G2 : (∀ i < g, ∀ j < g, K s n o g i j ≤ 536870912) ∧ NearSquare (digitMat g g (H s n o g)) (↑(sumSq g (H s n o g) / 134217728 + 1)) (↑g) (digitMat g g (K s n o g))
  --> ⊢ (long)
  simp only [sumSq_eq, sum_natDist_sq, ← frobDot.eq_1, ← frob_eq, Nat.cast_ofNat] at G1 ⊢
  --> G1 : … ∧ NearSquare (digitMat g n (B s n o)) 268435456 (↑g) (digitMat g g (H s n o g))  ⊢ (long)
  refine ((G1.2.smul _).schatten G2.2 (nearSquare_square L_eq G2.1 ok.2).2 rfl rfl rfl).mono le_rfl ?_ (by linarith only)
  grw [mul_pow _ (Real.exp _), ← Real.exp_nat_mul, Nat.cast_ofNat, mul_div_cancel₀ _ three_ne_zero, ← Real.le_exp_log]

/-- The first `m` bands. Their squared operator norms add up, and so do their squared 6-norms. -/
theorem schatten_bands (hx : ∀ i < winAt s m, ∀ j < n, G s n (winRow s i) j ≤ 2 ** 29) (ok : ∀ k < m, winGet (result s n k) 4 = 0)
    (h : ∀ i < winAt s m, ∑ j : Fin n, digitVal (G s n (winRow s i) j) ^ 2 < (2 ** 28) ^ 2) :
    letI f t := ∑ k ∈ range m, winGet (result s n k) t
    Schatten (unitOf (winExp nMult) • digitMat (winAt s m) n fun i => G s n (winRow s i)) (f 0) (f 1 ^ 3) (-f 2) := by
  induction m with
  --> hx : ∀ i < winAt s 0, ∀ j < n, G s n (winRow s i) j ≤ 536870912
  --> ok : ∀ k < 0, winGet (result s n k) 4 = 0
  --> h : ∀ i < winAt s 0, ∑ j, digitVal (G s n (winRow s i) ↑j) ^ 2 < 268435456 ^ 2
  --> ⊢ Schatten (unitOf (winExp nMult) • digitMat (winAt s 0) n fun i => G s n (winRow s i)) ((fun t => ∑ k ∈ range 0, winGet (result s n k) t) 0) ((fun t => ∑ k ∈ range 0, winGet (result s n k) t) 1 ^ 3) (-(fun t => ∑ k ∈ range 0, winGet (result s n k) t) 2)
  | zero => exact (Schatten.of_hsq (Fin.sum_univ_zero _).le).mono le_rfl le_rfl neg_zero.le
  | succ m ih =>
    --> hx : ∀ i < winAt s (m + 1), ∀ j < n, G s n (winRow s i) j ≤ 536870912
    --> ok : ∀ k < m + 1, winGet (result s n k) 4 = 0
    --> h : ∀ i < winAt s (m + 1), ∑ j, digitVal (G s n (winRow s i) ↑j) ^ 2 < 268435456 ^ 2
    --> ⊢ Schatten (unitOf (winExp nMult) • digitMat (winAt s (m + 1)) n fun i => G s n (winRow s i)) ((fun t => ∑ k ∈ range (m + 1), winGet (result s n k) t) 0) ((fun t => ∑ k ∈ range (m + 1), winGet (result s n k) t) 1 ^ 3) (-(fun t => ∑ k ∈ range (m + 1), winGet (result s n k) t) 2)
    rw [winAt, sum_range_succ, ← winAt] at hx h ⊢
    --> hx : ∀ i < winAt s m + winLen s m, ∀ j < n, G s n (winRow s i) j ≤ 536870912
    --> h : ∀ i < winAt s m + winLen s m, ∑ j, digitVal (G s n (winRow s i) ↑j) ^ 2 < 268435456 ^ 2
    --> ⊢ Schatten (unitOf (winExp nMult) • digitMat (winAt s m + winLen s m) n fun i => G s n (winRow s i)) … … …
    rw [Nat.forall_lt_succ_right] at ok
    --> ok : (∀ m_1 < m, winGet (result s n m_1) 4 = 0) ∧ winGet (result s n m) 4 = 0
    simp only [sum_range_succ, neg_add]
    --> ⊢ Schatten … (∑ k ∈ range m, winGet (result s n k) 0 + winGet (result s n m) 0) ((∑ k ∈ range m, winGet (result s n k) 1 + winGet (result s n m) 1) ^ 3) (-∑ k ∈ range m, winGet (result s n k) 2 + -winGet (result s n m) 2)
    exact (ih (fun i hi => hx i (by omega)) ok.1 fun i hi => h i (by omega)).add
      (packs_band (fun i hi => hx _ (by omega)) (fun i hi => h _ (by omega)) ok.2) (Matrix.ext fun _ _ => Fin.sum_univ_add _)

/-- Entrywise bounds: above for the error of the window if `t = 0`, and below for the window itself if `t = 1`. -/
def partMat (s n t : ℕ) := unitOf (winExp nMult) • of fun i j : Fin n => (part s n t (max i.1 j) (min i.1 j) : ℝ)

theorem partMat_zero (i j : Fin n) : partMat s n 0 i j = unitOf (winExp nMult) * tol s (max i.1 j) (min i.1 j) := by
  rw [partMat, Matrix.smul_apply, of_apply, part, if_pos rfl, smul_eq_mul]

theorem sum_symmetric (f : ℕ → ℕ → ℕ) :
    ∑ i ∈ range n, (2 * ∑ j ∈ range i, f i j + f i i) = ∑ i ∈ range n, ∑ j ∈ range n, f (max i j) (min i j) := by
  induction n with
  --> ⊢ ∑ i ∈ range 0, (2 * ∑ j ∈ range i, f i j + f i i) = ∑ i ∈ range 0, ∑ j ∈ range 0, f (max i j) (min i j)
  | zero => rfl
  | succ n ih =>
    --> ih : ∑ i ∈ range n, (2 * ∑ j ∈ range i, f i j + f i i) = ∑ i ∈ range n, ∑ j ∈ range n, f (max i j) (min i j)
    --> ⊢ ∑ i ∈ range (n + 1), (2 * ∑ j ∈ range i, f i j + f i i) = ∑ i ∈ range (n + 1), ∑ j ∈ range (n + 1), f (max i j) (min i j)
    have le (i) (h : i ∈ range n) := mem_range_le h
    --> le : ∀ i ∈ range n, i ≤ n
    simp +contextual only [sum_range_succ, ih, max_self, min_self, max_eq_left, max_eq_right, min_eq_left, min_eq_right, le]
    --> ⊢ ∑ i ∈ range n, ∑ j ∈ range n, f (max i j) (min i j) + (2 * ∑ j ∈ range n, f n j + f n n) = ∑ x ∈ range n, (∑ j ∈ range n, f (max x j) (min x j) + f n x) + (∑ j ∈ range n, f n j + f n n)
    rw [sum_add_distrib]
    --> ⊢ … = ∑ x ∈ range n, … + ∑ x ∈ range n, f n x + (∑ j ∈ range n, f n j + f n n)
    ring

theorem size_eq (t : ℕ) : size s n t = ‖partMat s n t‖ := by
  rw [size, sum_symmetric (part s n t · · ^ 2), partMat, norm_smul, Real.norm_of_nonneg (unitOf_pos _).le, frob_eq]
  --> ⊢ unitOf (winExp nMult) * √↑(∑ i ∈ range n, ∑ j ∈ range n, part s n t (max i j) (min i j) ^ 2) = unitOf (winExp nMult) * √(hsq (of fun i j => ↑(part s n t (max ↑i ↑j) (min ↑i ↑j))))
  simp only [Nat.cast_sum, Nat.cast_pow, sum_range, hsq, of_apply]

/-- The bounds for any matrix `W` that the digits `G` approximate. -/
theorem schatten_window {W : Matrix (Fin n) (Fin n) ℝ} (e : winAt s (winNum s) = n) (ok : ∀ k < winNum s, winGet (result s n k) 4 = 0)
    (hr : ∀ i : Fin n, winRow s i < n ∧ ∀ j < i.1, winRow s j ≠ winRow s i) (h : ‖W‖ + size s n 0 < 2 ** 28 * unitOf (winExp nMult))
    (hW : ∀ i j : Fin n, NearDigit (tol s (max i.1 j) (min i.1 j)) (G s n i j) (W i j / unitOf (winExp nMult))) :
    Schatten W ((√(bandSum s n 0) + size s n 0) ^ 2) ((√(bandSum s n 1) + size s n 0) ^ 6)
      (-bandSum s n 2 - 6 * √(bandSum s n 1) ^ 5 * size s n 0) ∧ size s n 1 ≤ ‖W‖ := by
  have hu := unitOf_pos (winExp nMult)
  --> hu : 0 < unitOf (winExp nMult)
  have near (i j) := abs_mul_of (abs_of_pos hu).le (hW i j).2
  --> near : ∀ (i j : Fin n), |unitOf (winExp nMult) * (digitVal (G s n ↑i ↑j) - W i j / unitOf (winExp nMult))| ≤ unitOf (winExp nMult) * ↑(tol s (max ↑i ↑j) (min ↑i ↑j))
  simp only [mul_sub, mul_div_cancel₀ _ hu.ne'] at near
  --> near : ∀ (i j : Fin n), |unitOf (winExp nMult) * digitVal (G s n ↑i ↑j) - W i j| ≤ …
  have E : ‖W - unitOf (winExp nMult) • digitMat n n (G s n)‖ ≤ size s n 0 := by
    rw [size_eq, norm_sub_rev]
    --> ⊢ ‖unitOf (winExp nMult) • digitMat n n (G s n) - W‖ ≤ ‖partMat s n 0‖
    exact frob_mono fun i j => (near i j).trans ((partMat_zero i j).ge.trans (le_abs_self _))
  refine ⟨.near (.perm (u := fun i => ⟨_, (hr i).1⟩) (Function.Injective.bijective_of_finite ?_) ?_) E,
    (size_eq 1).trans_le (frob_mono fun i j => ?_)⟩
  --> ⊢ Function.Injective fun i => ⟨winRow s ↑i, ⋯⟩
  · exact .of_lt_imp_ne fun j i lt => Fin.ne_of_val_ne ((hr i).2 j lt)
  --> ⊢ Schatten ((unitOf (winExp nMult) • digitMat n n (G s n)).submatrix (fun i => ⟨winRow s ↑i, ⋯⟩) id) (bandSum s n 0) (bandSum s n 1 ^ 3) (-bandSum s n 2)
  · grw [← E, ← norm_le_insert, norm_smul, Real.norm_of_nonneg hu.le, mul_comm, mul_lt_mul_iff_left₀ hu, frob_eq] at h
    --> h : √(hsq (digitMat n n (G s n))) < 268435456
    subst e
    --> W : Matrix (Fin (winAt s (winNum s))) (Fin (winAt s (winNum s))) ℝ
    --> ok : ∀ k < winNum s, winGet (result s (winAt s (winNum s)) k) 4 = 0
    --> hr : ∀ (i : Fin (winAt s (winNum s))), winRow s ↑i < winAt s (winNum s) ∧ ∀ j < ↑i, winRow s j ≠ winRow s ↑i
    --> h : √(hsq (digitMat (winAt s (winNum s)) (winAt s (winNum s)) (G s (winAt s (winNum s))))) < 268435456
    --> hW : ∀ (i j : Fin (winAt s (winNum s))), NearDigit (↑(tol s (max ↑i ↑j) (min ↑i ↑j))) (G s (winAt s (winNum s)) ↑i ↑j) (W i j / unitOf (winExp nMult))
    --> near : ∀ (i j : Fin (winAt s (winNum s))), |unitOf (winExp nMult) * digitVal (G s (winAt s (winNum s)) ↑i ↑j) - W i j| ≤ …
    --> E : ‖W - unitOf (winExp nMult) • digitMat (winAt s (winNum s)) (winAt s (winNum s)) (G s (winAt s (winNum s)))‖ ≤ size s (winAt s (winNum s)) 0
    --> ⊢ Schatten ((unitOf (winExp nMult) • digitMat (winAt s (winNum s)) (winAt s (winNum s)) (G s (winAt s (winNum s)))).submatrix (fun i => ⟨winRow s ↑i, ⋯⟩) id) (bandSum s (winAt s (winNum s)) 0) (bandSum s (winAt s (winNum s)) 1 ^ 3) (-bandSum s (winAt s (winNum s)) 2)
    unfold bandSum
    --> ⊢ Schatten … (∑ k ∈ range (winNum s), winGet (result s (winAt s (winNum s)) k) 0) ((∑ k ∈ range (winNum s), winGet (result s (winAt s (winNum s)) k) 1) ^ 3) (-∑ k ∈ range (winNum s), winGet (result s (winAt s (winNum s)) k) 2)
    exact schatten_bands (fun i hi j hj => (hW ⟨_, (hr ⟨i, hi⟩).1⟩ ⟨j, hj⟩).1) ok fun i hi =>
      (Real.lt_sq_of_sqrt_lt h).trans_le' (nsq_row_le (digitMat _ _ _) ⟨_, (hr ⟨i, hi⟩).1⟩)
  --> i j : Fin n  ⊢ |partMat s n 1 i j| ≤ |W i j|
  · have : G s n (max i.1 j) (min i.1 j) = G s n i j := by
      obtain le | le := le_total i.1 j
      --> le : ↑i ≤ ↑j
      exacts [by rw [max_eq_right le, min_eq_left le, G_eq, winoGram_comm], by rw [max_eq_left le, min_eq_right le]]
    rw [partMat, Matrix.smul_apply, smul_eq_mul, abs_mul, ← le_div_iff₀' (abs_pos_of_pos hu), ← abs_div, of_apply, Nat.abs_cast, part,
      if_neg one_ne_zero, this, Nat.sub_eq_max_sub, Nat.cast_sub (le_max_right ..), Nat.cast_max, natDist_eq, sub_le_iff_le_add,
      Nat.cast_ofNat]
    --> ⊢ max |↑(G s n ↑i ↑j) - 268435456| ↑(tol s (max ↑i ↑j) (min ↑i ↑j)) ≤ |W i j / unitOf (winExp nMult)| + ↑(tol s (max ↑i ↑j) (min ↑i ↑j))
    exact max_le (sub_le_iff_le_add'.1 ((abs_sub_abs_le_abs_sub ..).trans (hW i j).2)) (le_add_of_nonneg_left (abs_nonneg _))

/-! ### The entries -/

scoped notation "Δ" => slotD layout sixJ wred valA

theorem abs_digit_le (hb : b ≤ 2 ** 29) : |digitVal b| ≤ 2 ** 28 := by
  rify at hb
  --> hb : ↑b ≤ 536870912
  exact abs_sub_le_iff.2 ⟨by linarith only [hb], by linarith only [b.cast_nonneg (α := ℝ)]⟩

theorem winScale_le (ha : a ≤ 2 ** 34) (hb : b ≤ 2 ** 29) : winScale a b ≤ 2 ** 29 := by
  grw [winScale, Nat.sub_le _ b, hb, ← add_mul, Nat.add_sub_cancel' ha]

theorem winScale_zero (ha : a ≤ 2 ** 34) : winScale a (2 ** 28) = 2 ** 28 := by
  rw [winScale]
  --> ⊢ (a * 268435456 + (17179869184 - a) * (536870912 - 268435456) + 8589934592) / 17179869184 = 268435456
  omega

theorem winScale_near (ha : a ≤ 2 ** 34) (hc : |a - 2 ** 33 * (1 - c)| ≤ 1) (hb : b ≤ 2 ** 29) :
    |digitVal (winScale a b) + c * digitVal b| ≤ 0.532 := by
  have h := abs_add_of (div_near (a * b + (2 ** 34 - a) * (2 ** 29 - b) + 2 ** 33) (2 ** 34))
    (abs_div_of (y := 2 ** 33) (abs_mul_of hc (abs_digit_le hb)) (by norm_num))
  --> h : |↑((a * b + (17179869184 - a) * (536870912 - b) + 8589934592) / 17179869184) - (↑(a * b + (17179869184 - a) * (536870912 - b) + 8589934592) / ↑17179869184 - 1 / 2) + (↑a - 8589934592 * (1 - c)) * digitVal b / 8589934592| ≤ 1 / 2 + 1 * 268435456 / 8589934592
  push_cast [ha, hb, digitVal, winScale, abs_le] at h ⊢
  --> h : -(1 / 2 + 1 * 268435456 / 8589934592) ≤ … - ((↑a * ↑b + (17179869184 - ↑a) * (536870912 - ↑b) + 8589934592) / 17179869184 - 1 / 2) + (↑a - 8589934592 * (1 - c)) * (↑b - 268435456) / 8589934592 ∧ ↑(… / 17179869184) - ((↑a * ↑b + (17179869184 - ↑a) * (536870912 - ↑b) + 8589934592) / 17179869184 - 1 / 2) + (↑a - 8589934592 * (1 - c)) * (↑b - 268435456) / 8589934592 ≤ 1 / 2 + 1 * 268435456 / 8589934592
  --> ⊢ -0.532 ≤ ↑((a * b + (17179869184 - a) * (536870912 - b) + 8589934592) / 17179869184) - 268435456 + c * (↑b - 268435456) ∧ ↑((a * b + (17179869184 - a) * (536870912 - b) + 8589934592) / 17179869184) - 268435456 + c * (↑b - 268435456) ≤ 0.532
  constructor <;> linarith only [h.1, h.2]

/-- The error of one term of the dot product. -/
theorem winScale_mul (ha : a ≤ 2 ** 34) (hc : |a - 2 ** 33 * (1 - c)| ≤ 1) (P : NearDigit 0.512 p u) (Q : NearDigit 0.512 q v) :
    |digitVal p * digitVal (winScale a q) + c * u * v|
    ≤ 8 / 15 * (|digitVal p| + 2 + |digitVal (winScale a p)| + |digitVal (winScale a q)|) := by
  have h1 : |c| ≤ 1.001 := by
    rify [abs_le] at ha hc ⊢
    --> ha : ↑a ≤ 17179869184;  hc : -1 ≤ ↑a - 8589934592 * (1 - c) ∧ ↑a - 8589934592 * (1 - c) ≤ 1
    --> ⊢ -1.001 ≤ c ∧ c ≤ 1.001
    constructor <;> linarith only [ha, hc.1, hc.2, a.cast_nonneg (α := ℝ)]
  have h2 {b} (hb) := abs_add_of (le_refl |digitVal (winScale a b)|) ((abs_neg _).trans_le (winScale_near (b := b) ha hc hb))
  --> h2 : ∀ {b : ℕ}, b ≤ 536870912 → |digitVal (winScale a b) + -(digitVal (winScale a b) + c * digitVal b)| ≤ |digitVal (winScale a b)| + 0.532
  refine (congrArg abs (by ring)).trans_le ((abs_add_of (abs_add_of (abs_mul_of (h2 P.1) Q.2) (abs_mul_of (h2 Q.1) P.2))
    (abs_add_of (abs_mul_of (le_refl |digitVal p|) (winScale_near ha hc Q.1)) (abs_mul_of h1 (abs_mul_of P.2 Q.2)))).trans ?_)
  --> ⊢ (|digitVal (winScale a p)| + 0.532) * 0.512 + (|digitVal (winScale a q)| + 0.532) * 0.512 + (|digitVal p| * 0.532 + 1.001 * (0.512 * 0.512)) ≤ …
  linarith only [abs_nonneg (digitVal p), abs_nonneg (digitVal (winScale a p)), abs_nonneg (digitVal (winScale a q))]

/-- Slot `i` of the window is `a`, and its digits fit. -/
structure WinSlot (s i : ℕ) (a : Slot layout) : Prop where
  lt : code s i % 32 < numL s (secOf a.2)
  deg : a.1.val = lowL s (secOf a.2) + 2 * (code s i % 32)
  mul : code s i / 32 = a.2
  fine : winFine s i ≤ 14
  fits : ∀ k < secN s, x s i k < 2 ** 29

variable [Fact Facts]

theorem winExp_mem : ∀ p < nMult + 1, 245 ≤ winExp p ∧ winExp p < 544 := by asserted

theorem winMix_near : ∀ p < nMult, winMix p ≤ 2 ** 34 ∧ |winMix p - 2 ** 33 * (1 - winCoef p)| ≤ 1 := by asserted

theorem winEntry_near {t x y : ℕ} (S : Span t x y c) (he : 228 ≤ e ∧ e < 544) :
    NearMod (2 ** 29) 0.512 (winEntry t x y e) (c / unitOf e) := by
  rw [winEntry.plain]
  --> ⊢ NearMod 536870912 0.512 (spanSum (blockOf (x / 4) (y / 4)) t (wordAt x y) (wordAt x y) e / 17179869184) (c / unitOf e)
  exact (halves_spanSum S S rfl (by omega)).high.near

theorem winLeft_near (hq : q < nMult) (hm : m < nDeg) (he : 228 ≤ e ∧ e < 544)
    (ha : a = winLeft (secOf p) m (posOf p) (posOf q) e) (h : a < 2 ** 29) : NearDigit 0.512 a (valA p q m * valC q / unitOf e) := by
  rw [winLeft] at ha
  --> ha : a = if winUp m (posOf p) (posOf q) e < 268435456 then (winEntry (spanOf (posOf q) (secOf p) m (m + 1)) (posOf p) (posOf q) e + 268435456) % 536870912 else 536870912
  have h1 := (ite_ne_right_iff.1 (ha ▸ h.ne)).1
  --> h1 : winUp m (posOf p) (posOf q) e < 268435456
  rw [ha, if_pos h1, show valA p q m * valC q = signOf (secOf p) * (posC (posOf q) * symA (posOf p) (posOf q) m) by
    rw [posC, mulAt_posOf hq, if_pos hq, valA_eq]; /-> ⊢ signOf (secOf p) * symA (posOf p) (posOf q) m * valC q = signOf (secOf p) * (valC q * symA (posOf p) (posOf q) m) -/ ring]
  --> ⊢ NearDigit 0.512 ((winEntry (spanOf (posOf q) (secOf p) m (m + 1)) (posOf p) (posOf q) e + 268435456) % 536870912) (signOf (secOf p) * (posC (posOf q) * symA (posOf p) (posOf q) m) / unitOf e)
  refine (winEntry_near (span_pos (posOf_lt hq) hm) he).digit ?_
  --> ⊢ |signOf (secOf p) * (posC (posOf q) * symA (posOf p) (posOf q) m) / unitOf e| + 0.512 < 268435456
  rw [winUp.plain] at h1
  --> h1 : entryUp (blockOf (posOf p / 4) (posOf q / 4)) (wordAt (posOf p) (posOf q)) m (posKey (posOf q)) e < 268435456
  grw [abs_div, abs_of_pos (unitOf_pos e), abs_mul, signOf_eq, abs_neg_one_pow, one_mul,
    (div_le_iff₀ (unitOf_pos e)).2 (up_entryUp (le_posKey _ (posOf_lt hq)) _ _ m h1), Nat.le_sub_one_of_lt h1]
  --> ⊢ ↑(268435456 - 1) + 0.512 < 268435456
  norm_num

variable (hs : s < nSec) {a b : Slot layout}
include hs

theorem x_near (A : WinSlot s i a) (hk : k < secN s) :
    NearDigit 0.512 (x s i k) (scale s i * (valA (secAt s + k) a.2 (code s i % 32) * valC a.2 / unitOf (winExp (secAt s + k)))) := by
  have he := winExp_mem _ (Nat.lt_add_right 1 (secAt_lt hs hk))
  --> he : 245 ≤ winExp (secAt s + k) ∧ winExp (secAt s + k) < 544
  have hf := A.fine
  --> hf : winFine s i ≤ 14
  refine cast (congrArg _ ?_) (winLeft_near (p := secAt s + k) (e := winExp (secAt s + k) - winFine s i) a.2.2
    (A.lt.trans_le (numL_le_nDeg _ (secOf_lt a.2.2))) (by omega) ?_ (A.fits k hk))
  --> ⊢ … / unitOf (winExp (secAt s + k) - winFine s i) = ↑(scale s i) * (valA (secAt s + k) (↑a.2) (code s i % 32) * valC ↑a.2 / unitOf (winExp (secAt s + k)))
  · rw [unitOf_eq, unitOf_eq, pow_sub₀ _ two_ne_zero (by omega), winRun.scale, natTwo, Nat.cast_pow, Nat.cast_two]
    field
  --> ⊢ x s i k = winLeft (secOf (secAt s + k)) (code s i % 32) (posOf (secAt s + k)) (posOf ↑a.2) (winExp (secAt s + k) - winFine s i)
  · rw [x, winRun.pos, A.mul, secOf_secAt hs hk]

/-- The dot product of the digits is about `Δ - M = -XᵀC⁻³X/d`, times the scales of the two slots. -/
theorem dot_near (A : WinSlot s i a) (B : WinSlot s j b) :
    |∑ k ∈ range (secN s), digitVal (x s i k) * digitVal (y s k (x s j k)) + (scale s i * scale s j : ℕ) *
      ((redM layout sixJ wred valA s a.1 a.2 b.1 b.2 - Δ s a b) / unitOf (winExp nMult))|
      ≤ 8 / 15 * (sumX s i + sumY s i + sumY s j : ℕ) := by
  have S := (abs_sum_le_sum_abs ..).trans <| sum_le_sum fun k hk =>
    have hk := mem_range.1 hk
    have W := winMix_near (secAt s + k) (secAt_lt hs hk)
    winScale_mul W.1 W.2 (x_near hs A hk) (x_near hs B hk)
  rw [slotD_apply A.lt B.lt A.deg B.deg, sub_sub_cancel, sum_mults layout_valid hs, sum_div, mul_sum, layout_valC]
  --> ⊢ |… + ∑ i_1 ∈ range (layout.secN s), ↑(scale s i * scale s j) * (valA (layout.secAt s + i_1) (↑a.2) (code s i % 32) * valC ↑a.2 * (valA (layout.secAt s + i_1) (↑b.2) (code s j % 32) * valC ↑b.2) / (dimOf s * valC (layout.secAt s + i_1) ^ 3) / unitOf (winExp nMult))| ≤ …
  refine (congrArg abs (sum_add_distrib.symm.trans (sum_congr rfl fun k hk => ?_))).trans_le (S.trans_eq ?_)
  --> k : ℕ;  hk : k ∈ range (secN s)  ⊢ (long)
  · rw [y, if_pos (mem_range.1 hk), winCoef, secOf_secAt hs (mem_range.1 hk), ← dimOf, Nat.cast_mul,
      ← mul_div_mul_left _ (unitOf _) (pow_pos (unitOf_pos (winExp (secAt s + k))) 2).ne', show layout.secAt = secAt from rfl]
    ring
  --> ⊢ ∑ i_1 ∈ range (secN s), 8 / 15 * (|digitVal (x s i i_1)| + 2 + |digitVal (winScale (winMix (secAt s + i_1)) (x s i i_1))| + |digitVal (winScale (winMix (secAt s + i_1)) (x s j i_1))|) = …
  · simp +contextual only [sumX, sumY, y, ← mem_range, if_true, ← sum_add_distrib]
    --> ⊢ … = 8 / 15 * ↑(∑ x ∈ range (secN s), (natDist (winRun.x s i x) 268435456 + 2 + natDist (winScale (winMix (secAt s + x)) (winRun.x s i x)) 268435456 + natDist (winScale (winMix (secAt s + x)) (winRun.x s j x)) 268435456))
    push_cast [natDist_eq, mul_sum]
    --> ⊢ … = ∑ i_1 ∈ range (secN s), 8 / 15 * (|↑(x s i i_1) - 268435456| + 2 + |↑(winScale (winMix (secAt s + i_1)) (x s i i_1)) - 268435456| + |↑(winScale (winMix (secAt s + i_1)) (x s j i_1)) - 268435456|)
    rfl

/-- `hc` says that the span hasn't been left out, and `hD` that the entry fits in a digit. -/
theorem G_near (A : WinSlot s i a) (B : WinSlot s j b) (hi : i < n) (hj : j ≤ i)
    (hc : lead s i < clsEnd (s * nCls + cls s j)) (hD : |Δ s a b / unitOf (winExp nMult)| + tol s i j < 2 ** 28) :
    NearDigit (tol s i j) (G s n i j) (Δ s a b / unitOf (winExp nMult)) := by
  obtain ⟨v, e, N⟩ := winoGram_near (y := y s) (last := finish s (winExp nMult)) hi hj (fun k hk => ⟨(A.fits k hk).le, (B.fits k hk).le⟩)
    fun k => by
      --> k : ℕ  ⊢ y s k 268435456 = 268435456 ∧ ∀ z ≤ 536870912, y s k z ≤ 536870912
      unfold y
      --> ⊢ (if k < secN s then winScale (winMix (secAt s + k)) 268435456 else 268435456) = 268435456 ∧ ∀ z ≤ 536870912, (if k < secN s then winScale (winMix (secAt s + k)) z else z) ≤ 536870912
      split_ifs with hk
      --> hk : k < secN s  ⊢ … = 268435456 ∧ ∀ z ≤ 536870912, winScale (winMix (secAt s + k)) z ≤ 536870912
      exacts [have := (winMix_near _ (secAt_lt hs hk)).1; ⟨winScale_zero this, fun _ => winScale_le this⟩, ⟨rfl, fun _ => id⟩]
  --> v : ℕ
  --> e : winoGram (x s) (y s) (finish s (winExp nMult)) n (secN s) i j = finish s (winExp nMult) i j v
  --> N : NearMod 144115188075855872 0 v (∑ k ∈ range (secN s), digitVal (x s i k) * digitVal (y s k (x s j k)))
  have hd : scale s i * scale s j ∣ 2 ** 28 := Nat.mul_dvd_mul (pow_dvd_pow 2 A.fine) (pow_dvd_pow 2 B.fine)
  have d0 := Nat.cast_pos (α := ℝ).2 (Nat.pos_of_dvd_of_pos hd (by decide))
  --> d0 : 0 < ↑(scale s i * scale s j)
  have S := abs_mul_of (dot_near hs A B) (abs_of_pos (inv_pos.2 d0)).le
  --> S : |(∑ k ∈ range (secN s), digitVal (x s i k) * digitVal (y s k (x s j k)) + ↑(scale s i * scale s j) * ((redM layout sixJ wred valA s ↑a.1 ↑a.2 ↑b.1 ↑b.2 - Δ s a b) / unitOf (winExp nMult))) * (↑(scale s i * scale s j))⁻¹| ≤ 8 / 15 * ↑(sumX s i + sumY s i + sumY s j) * (↑(scale s i * scale s j))⁻¹
  rw [add_mul, mul_right_comm, mul_inv_cancel₀ d0.ne', A.deg, B.deg] at S
  --> S : |(∑ k ∈ range (secN s), …) * (↑(scale s i * scale s j))⁻¹ + 1 * ((redM layout sixJ wred valA s (lowL s (secOf ↑a.2) + 2 * (code s i % 32)) (↑a.2) (lowL s (secOf ↑b.2) + 2 * (code s j % 32)) ↑b.2 - Δ s a b) / unitOf (winExp nMult))| ≤ …
  simp only [G_eq, e, finish, lead, cls, winRun.pos, A.mul, B.mul] at hc ⊢
  --> hc : clsLead (s * nCls + (secOf ↑a.2 * nDeg + code s i % 32)) < clsEnd (s * nCls + (secOf ↑b.2 * nDeg + code s j % 32))
  --> ⊢ NearDigit (↑(tol s i j)) ((v / (scale s i * scale s j) + winEntry (spanCode ((s * nCls + (secOf ↑b.2 * nDeg + code s j % 32)) * nCls + (secOf ↑a.2 * nDeg + code s i % 32))) (posOf ↑b.2) (posOf ↑a.2) (winExp nMult) + 268435456) % 536870912) (Δ s a b / unitOf (winExp nMult))
  refine NearMod.digit (((N.floor _ _ ⟨(Nat.cast_pos.1 d0).ne', Nat.mul_dvd_mul_right hd (2 ** 29)⟩).add
    (winEntry_near (e := winExp nMult) (span_redM hs a.2.2 b.2.2 A.lt B.lt hc) ?_)).imp
    fun z N => (congrArg abs (by ring)).trans_le ((abs_add_of N S).trans ?_)) hD
  --> ⊢ 228 ≤ winExp nMult ∧ winExp nMult < 544
  · exact (winExp_mem _ nMult.lt_succ_self).imp_left (le_trans (by decide))
  --> z : ℤ
  --> ⊢ 0 / ↑(scale s i * scale s j) + 1 + 0.512 + 8 / 15 * ↑(sumX s i + sumY s i + sumY s j) * (↑(scale s i * scale s j))⁻¹ ≤ ↑(tol s i j)
  · have := neg_le_of_abs_le (div_near (8 * (sumX s i + sumY s i + sumY s j)) (15 * (scale s i * scale s j)))
    --> this : -(1 / 2) ≤ ↑(8 * (sumX s i + sumY s i + sumY s j) / (15 * (scale s i * scale s j))) - (↑(8 * (sumX s i + sumY s i + sumY s j)) / ↑(15 * (scale s i * scale s j)) - 1 / 2)
    rw [Nat.cast_mul 8, Nat.cast_mul 15, mul_div_mul_comm, Nat.cast_ofNat, Nat.cast_ofNat] at this
    --> this : -(1 / 2) ≤ … - (8 / 15 * (↑(sumX s i + sumY s i + sumY s j) / ↑(scale s i * scale s j)) - 1 / 2)
    rw [tol, Nat.cast_add _ 3, Nat.cast_three, zero_div]
    --> ⊢ 0 + 1 + 0.512 + … ≤ ↑(8 * (sumX s i + sumY s i + sumY s j) / (15 * (scale s i * scale s j))) + 3
    linarith only [this]

theorem exists_slot (h : ok s n i = 1) : ∃ a, WinSlot s i a := by
  obtain ⟨hq, h1, h2, h3, -⟩ := one_ne_zero.ite_eq_left_iff.1 h
  --> hq : code s i / 32 < nMult;  h1 : code s i % 32 < Numerics.numL s (secOf (code s i / 32))
  --> h2 : winFine s i ≤ 14;  h3 : ∀ k < secN s, x s i k < 536870912
  refine ⟨(⟨_, (joins_lowL h1).1.2.1.trans_lt ?_⟩, ⟨_, hq⟩), h1, rfl, rfl, h2, h3⟩
  --> ⊢ secOf (code s i / 32) / 2 + s / 2 < 130
  grw [show secOf _ < nSec from secOf_lt hq, hs, nSec_lt]
  --> ⊢ 40 / 2 + 40 / 2 < 130
  decide

theorem packs_winRun (hT : hsq (Δ s) ≤ T) (en : winAt s (winNum s) = n) : PacksNorms (Δ s) id (winRun s n T) := by
  rw [winRun.plain]
  refine packsNorms_ite fun ⟨small, ok, bands⟩ => packsNorms_fourOf monotone_id ?_
  --> x✝ : √T + size s n 0 < 268435456 * unitOf (winExp nMult) ∧ (∀ i < n, winRun.ok s n i = 1) ∧ ∀ k < winNum s, winGet (result s n k) 4 = 0
  --> small : √T + size s n 0 < 268435456 * unitOf (winExp nMult);  ok : ∀ i < n, winRun.ok s n i = 1
  --> bands : ∀ k < winNum s, winGet (result s n k) 4 = 0
  --> ⊢ Schatten (Δ s) ((√(bandSum s n 0) + size s n 0) ^ 2 + (T - size s n 1 ^ 2)) (id ((√(bandSum s n 1) + size s n 0) ^ 6 - ((√(bandSum s n 0) + size s n 0) ^ 2) ^ 3 + ((√(bandSum s n 0) + size s n 0) ^ 2 + (T - size s n 1 ^ 2)) ^ 3)) (-(bandSum s n 2 + 6 * √(bandSum s n 1) ^ 5 * size s n 0))
  grw [← hT, ← frob_eq] at small
  --> small : ‖Δ s‖ + size s n 0 < 268435456 * unitOf (winExp nMult)
  choose u U using fun i : Fin n => exists_slot hs (ok i i.2)
  --> u : Fin n → Slot layout;  U : ∀ (i : Fin n), WinSlot s (↑i) (u i)
  replace ok (i : Fin n) := (one_ne_zero.ite_eq_left_iff.1 (ok i i.2)).2.2.2.2
  --> ok : ∀ (i : Fin n), winRow s ↑i < n ∧ ∀ j < n, lead s j < clsEnd (s * nCls + cls s ↑i) ∧ (↑i ≤ j ∨ winRow s j ≠ winRow s ↑i)
  have inj : u.Injective := fun j i e => by
    --> j i : Fin n;  e : u j = u i  ⊢ j = i
    have : StrictMono (code s) := strictMono_id.add_monotone fun _ _ h => sum_le_sum_of_subset (range_mono (Nat.succ_le_succ h))
    refine Fin.ext (this.injective (Nat.ext_div_mod (n := 32) (by rw [(U j).mul, e, (U i).mul]) ?_))
    --> ⊢ code s ↑j % 32 = code s ↑i % 32
    exact Nat.eq_of_mul_eq_mul_left two_pos (Nat.add_left_cancel ((U j).deg.symm.trans (e ▸ U i).deg))
  have near (i j : Fin n) : NearDigit (tol s (max i.1 j) (min i.1 j)) (G s n i j) (Δ s (u i) (u j) / unitOf (winExp nMult)) := by
    wlog le : j.1 ≤ i generalizing i j with H
    --> H : ∀ (i j : Fin n), ↑j ≤ ↑i → NearDigit (↑(tol s (max ↑i ↑j) (min ↑i ↑j))) (G s n ↑i ↑j) (Δ s (u i) (u j) / unitOf (winExp nMult))
    --> le : ¬↑j ≤ ↑i
    · rw [G_eq, winoGram_comm, ← G_eq, max_comm, min_comm, ← slotD_symm layout_valid threeJ_sixJ reduced_wred valA_symm]
      --> ⊢ NearDigit (↑(tol s (max ↑j ↑i) (min ↑j ↑i))) (G s n ↑j ↑i) ((Δ s)ᵀ (u i) (u j) / unitOf (winExp nMult))
      exact H j i (le_of_not_ge le)
    --> le : ↑j ≤ ↑i
    have hu := unitOf_pos (winExp nMult)
    --> hu : 0 < unitOf (winExp nMult)
    grw [size_eq, ← abs_le_frob _ (u i) (u j), ← le_of_abs_le (abs_le_frob _ i j)] at small
    --> small : |Δ s (u i) (u j)| + partMat s n 0 i j < 268435456 * unitOf (winExp nMult)
    simp only [partMat_zero, max_eq_left le, min_eq_right le] at small ⊢
    --> small : |Δ s (u i) (u j)| + unitOf (winExp nMult) * ↑(tol s ↑i ↑j) < 268435456 * unitOf (winExp nMult)
    --> ⊢ NearDigit (↑(tol s ↑i ↑j)) (G s n ↑i ↑j) (Δ s (u i) (u j) / unitOf (winExp nMult))
    refine G_near hs (U i) (U j) i.2 le ((ok j).2 i i.2).1 ?_
    --> ⊢ |Δ s (u i) (u j) / unitOf (winExp nMult)| + ↑(tol s ↑i ↑j) < 268435456
    rwa [abs_div, abs_of_pos hu, div_add' _ _ _ hu.ne', div_lt_iff₀ hu, mul_comm]
  have ⟨S, mass⟩ := schatten_window (W := (Δ s).submatrix u u) en bands
    (fun i => (ok i).imp_right fun h j lt => (h j (lt.trans i.2)).2.resolve_left lt.not_ge)
    (by grw [frob_eq, hsq_submatrix_le _ inj, ← frob_eq]; exact small) near
  --> S : Schatten ((Δ s).submatrix u u) ((√(bandSum s n 0) + size s n 0) ^ 2) ((√(bandSum s n 1) + size s n 0) ^ 6) (-bandSum s n 2 - 6 * √(bandSum s n 1) ^ 5 * size s n 0)
  --> mass : size s n 1 ≤ ‖(Δ s).submatrix u u‖
  rw [frob_eq, Real.le_sqrt (size_eq 1 ▸ norm_nonneg _) (hsq_nonneg _)] at mass
  --> mass : size s n 1 ^ 2 ≤ hsq ((Δ s).submatrix u u)
  exact (S.window inj (sub_le_sub hT mass)).mono le_rfl le_rfl (neg_add' ..).le

end

end Kagome.Kernel

end

section -- Joined.Value.Kernel.Discarded




/-! The certificate, from the results of the kernels and Numerics/Discarded.py.

The spins in `H ⊗ V` are at most 129 + 64, so `M` has at most 388 sectors. -/

namespace Kagome.Kernel

noncomputable section

open Matrix Finset

variable {s n : ℕ}

/-- What the lower bounds `g` miss of the sum of `f` bounds what they miss of each term, and also the tail. -/
theorem le_excess {n N : ℕ} (hn : n ≤ N) {f g : ℕ → ℝ} (h0 : ∀ s, 0 ≤ f s) (h : ∀ s < n, g s ≤ f s) :
    (∀ s < n, f s - g s ≤ ∑ s ∈ range N, f s - ∑ s ∈ range n, g s) ∧
    ∑ s ∈ Ico n N, f s ≤ ∑ s ∈ range N, f s - ∑ s ∈ range n, g s := by
  have h1 (s) (hs : s ∈ range n) := sub_nonneg.2 (h s (mem_range.1 hs))
  --> h1 : ∀ s ∈ range n, 0 ≤ f s - g s
  rw [← sum_range_add_sum_Ico _ hn, add_sub_right_comm, ← sum_sub_distrib]
  --> ⊢ (∀ s < n, f s - g s ≤ ∑ x ∈ range n, (f x - g x) + ∑ k ∈ Ico n N, f k) ∧ ∑ s ∈ Ico n N, f s ≤ ∑ x ∈ range n, (f x - g x) + ∑ k ∈ Ico n N, f k
  exact ⟨fun s hs => le_add_of_le_of_nonneg (single_le_sum h1 (mem_range.2 hs))
    (sum_nonneg fun s _ => h0 s), le_add_of_nonneg_left (sum_nonneg h1)⟩

theorem sum_dim_le {f g : ℕ → ℝ} {x : ℝ} (hn : n ≤ 388) (h : ∀ s < n, f s ≤ g s)
    (hx : ∑ s ∈ Ico n 388, dimOf s * f s ≤ x) : ∑ s ∈ range 388, dimOf s * f s ≤ ∑ s ∈ range n, dimOf s * g s + x :=
  (sum_range_add_sum_Ico _ hn).ge.trans <|
    add_le_add (sum_le_sum fun s hs => mul_le_mul_of_nonneg_left (h s (mem_range.1 hs)) (dimOf_pos s).le) hx

open Numerics Wigner

def errors : Errors := ⟨errY, errCubeLo, errCube, errTri, errEdge, errScalar⟩

variable [Fact Facts]

theorem restN_small : restN ≤ 130 := by asserted

theorem restOut_le : restOut ≤ restOp := by asserted

theorem restWin_le : ∀ s < restN, winGet (restWin s) 4 = 0 ∧ winGet (restWin s) 0 ≤ restOp := by asserted

theorem valC_le : ∀ p < nMult, |valC p| ≤ 1 := by asserted

theorem restN_le : restN ≤ 388 := restN_small.trans (by norm_num)

theorem restLow_le (hs : s < restN) : restLow s ≤ hsq (slotM layout sixJ wred valA s) := by
  have key {x y z e : ℝ} (h : |y - z| ≤ e) : x * z - |x| * e ≤ x * y := by
    linear_combination neg_le_of_abs_le (abs_mul_of (x := x) le_rfl h)
  rw [hsq_slotM layout_valid (hs.trans_le restN_small)]
  --> ⊢ restLow s ≤ ∑ a ∈ range layout.nSec, ∑ i ∈ range (numL s a), ∑ b ∈ range layout.nSec, ∑ j ∈ range (numL s b), ∑ p ∈ mults layout a, ∑ q ∈ mults layout b, redM layout sixJ wred valA s (lowL s b + 2 * j) q (lowL s a + 2 * i) p ^ 2
  refine sum_le_sum fun a ha => sum_le_sum fun i _ => sum_le_sum fun b hb => sum_le_sum fun j _ => ?_
  --> a : ℕ;  ha : a ∈ range nSec;  i : ℕ;  x✝¹ : i ∈ range (Numerics.numL s a);  b : ℕ
  --> hb : b ∈ range nSec;  j : ℕ;  x✝ : j ∈ range (Numerics.numL s b)
  --> ⊢ (if restUse a b (Numerics.lowL s a + 2 * i) (Numerics.lowL s b + 2 * j) = 1 then restPart s a b (Numerics.lowL s a + 2 * i) (Numerics.lowL s b + 2 * j) else 0) ≤ …
  split_ifs
  --> h✝ : restUse a b (Numerics.lowL s a + 2 * i) (Numerics.lowL s b + 2 * j) = 1
  --> ⊢ restPart s a b (Numerics.lowL s a + 2 * i) (Numerics.lowL s b + 2 * j) ≤ ∑ p ∈ mults layout a, ∑ q ∈ mults layout b, redM layout sixJ wred valA s (lowL s b + 2 * j) q (lowL s a + 2 * i) p ^ 2
  · refine le_trans (sum_le_sum fun m hm => sum_le_sum fun n hn => ?_) (sum_redM_sq ..).ge
    --> m : ℕ;  hm : m ∈ range (Numerics.numL a b);  n : ℕ;  hn : n ∈ range (Numerics.numL a b)  ⊢ (long)
    exact key (gramA_le ha hb hm hn)
  --> h✝ : ¬restUse a b (Numerics.lowL s a + 2 * i) (Numerics.lowL s b + 2 * j) = 1
  --> ⊢ 0 ≤ ∑ p ∈ mults layout a, ∑ q ∈ mults layout b, redM layout sixJ wred valA s (lowL s b + 2 * j) q (lowL s a + 2 * i) p ^ 2
  · positivity

theorem kept_le (hs : s < nSec) : kept layout sixJ wred valA s ≤ keptUp s := by
  have := dimOf_pos s
  --> this : 0 < dimOf s
  grw [kept, (le_edgeOf hs).2.1, pullSum_le (u := triWt) layout_valid threeJ_sixJ reduced_wred valA_symm hs
    (layout_valC ▸ le_triWt) (sum_le_sum fun s hs => (le_triOf (mem_range.1 hs)).1) fun p hp => le_afterSq hp,
    (le_triOf hs).2.1, sum_mults layout_valid hs, sum_mults layout_valid hs]
  --> ⊢ edgeOf s 1 - ∑ k ∈ range (layout.secN s), layout.valC (layout.secAt s + k) ^ 2 + 2 * (triOf s 1 + √((∑ i ∈ range layout.nSec, triOf i 0) * ∑ k ∈ range (layout.secN s), afterSq (layout.secAt s + k) / (triWt (layout.secAt s + k) * layout.valC (layout.secAt s + k) ^ 6))) / dimOf s ≤ keptUp s
  rfl

theorem le_restSec : (∀ s < restN, hsq (Δ s) ≤ restSec s) ∧
    ∑ s ∈ Ico restN 388, dimOf s * hsq (Δ s) ≤ restOut := by
  have e : ∑ s ∈ range 388, dimOf s * hsq (slotM layout sixJ wred valA s)
      - ∑ s ∈ range restN, dimOf s * restLow s ≤ restOut := by
    rw [sum_hsq_slotM layout_valid threeJ_sixJ reduced_wred valA_symm]
    --> ⊢ ∑ a ∈ range layout.nSec, ∑ b ∈ range layout.nSec, ∑ m ∈ range (numL a b), omegaOf wred (lowL a b + 2 * m) * gramOf layout valA a b m m - … ≤ restOut
    refine sub_le_sub_right (sum_le_sum fun a ha => sum_le_sum fun b hb => sum_le_sum fun m hm => ?_) _
    --> a : ℕ;  ha : a ∈ range layout.nSec;  b : ℕ;  hb : b ∈ range layout.nSec;  m : ℕ
    --> hm : m ∈ range (numL a b)
    --> ⊢ … ≤ restOmega (Numerics.lowL a b + 2 * m) * (gramA a b m m + gramErr a b)
    exact mul_le_mul_of_nonneg_left (sub_le_iff_le_add'.1 (le_of_abs_le (gramA_le ha hb hm hm)))
      (show 0 ≤ restOmega _ by unfold restOmega; /-> ⊢ 0 ≤ (∑ a_1 ∈ range 130, ∑ b_1 ∈ range 130, wred (lowL a b + 2 * m) a_1 b_1 ^ 2) / ↑(2 * (lowL a b + 2 * m) + 1) -/ positivity)
  obtain ⟨h1, h2⟩ := le_excess restN_le (fun s => mul_nonneg (dimOf_pos s).le (hsq_nonneg _))
    fun s hs => mul_le_mul_of_nonneg_left (restLow_le hs) (dimOf_pos s).le
  --> h1 : ∀ s < restN, dimOf s * hsq (slotM layout sixJ wred valA s) - dimOf s * restLow s ≤ ∑ s ∈ range 388, dimOf s * hsq (slotM layout sixJ wred valA s) - ∑ s ∈ range restN, dimOf s * restLow s
  --> h2 : ∑ s ∈ Ico restN 388, dimOf s * hsq (slotM layout sixJ wred valA s) ≤ ∑ s ∈ range 388, dimOf s * hsq (slotM layout sixJ wred valA s) - ∑ s ∈ range restN, dimOf s * restLow s
  refine ⟨fun s hs => ?_, le_of_eq_of_le (sum_congr rfl fun s hs => ?_) (h2.trans e)⟩
  --> s : ℕ;  hs : s < restN  ⊢ hsq (Δ s) ≤ restSec s
  · have := (le_div_iff₀' (dimOf_pos s)).2 ((mul_sub ..).trans_le ((h1 s hs).trans e))
    --> this : hsq (slotM layout sixJ wred valA s) - restLow s ≤ restOut / dimOf s
    rw [hsq_slotD layout_valid threeJ_sixJ reduced_wred valA_symm (hs.trans_le restN_le)]
    --> ⊢ hsq (slotM layout sixJ wred valA s) + kept layout sixJ wred valA s ≤ restSec s
    refine add_le_add (sub_le_iff_le_add'.1 this) ?_
    --> ⊢ kept layout sixJ wred valA s ≤ if s < nSec then keptUp s else 0
    split_ifs with e
    --> e : s < nSec  ⊢ kept layout sixJ wred valA s ≤ keptUp s
    exacts [kept_le e, (kept_zero layout_valid (not_lt.1 e)).le]
  --> s : ℕ;  hs : s ∈ Ico restN 388  ⊢ dimOf s * hsq (Δ s) = dimOf s * hsq (slotM layout sixJ wred valA s)
  · rw [hsq_slotD layout_valid threeJ_sixJ reduced_wred valA_symm (mem_Ico.1 hs).2,
      kept_zero layout_valid (Nat.le_of_add_right_le (mem_Ico.1 hs).1), add_zero]

theorem schatten_slotD (hs : s < restN) : Schatten (Δ s) restOp (winGet (restWin s) 1) (-winGet (restWin s) 2) := by
  have hT := le_restSec.1 s hs
  --> hT : hsq (Δ s) ≤ restSec s
  have h : PacksNorms (Δ s) id (restWin s) :=
    iteInduction (packs_winRun · hT rfl) fun _ => packsNorms_fourOf monotone_id (by rw [neg_zero]; /-> x✝ : ¬s < nSec  ⊢ Schatten (Δ s) (restSec s) (id (restSec s ^ 3)) 0 -/ exact .of_hsq hT)
  exact (h (restWin_le s hs).1).mono (restWin_le s hs).2 le_rfl le_rfl

theorem errCubeLo_le : errCubeLo ≤ hsq (rest (wten t3j wred 130) layout.c (layout.tenOf t3j valA) ^ 3) := by
  rw [hsq_rest_cube layout_valid threeJ_sixJ reduced_wred valA_symm, errCubeLo, ← sum_neg_distrib]
  --> ⊢ ∑ x ∈ range restN, -(↑(2 * (x / 2) + 1) * winGet (restWin x) 2) ≤ ∑ s ∈ range 388, dimOf s * hsq (Δ s * ((Δ s)ᵀ * Δ s))
  refine le_trans (sum_le_sum fun s hs => ?_) <|
    sum_le_sum_of_subset_of_nonneg (range_mono restN_le) fun s _ _ => mul_nonneg (dimOf_pos s).le (hsq_nonneg _)
  --> s : ℕ;  hs : s ∈ range restN
  --> ⊢ -(↑(2 * (s / 2) + 1) * winGet (restWin s) 2) ≤ dimOf s * hsq (Δ s * ((Δ s)ᵀ * Δ s))
  exact (mul_neg ..).ge.trans (mul_le_mul_of_nonneg_left (schatten_slotD (mem_range.1 hs)).low (dimOf_pos s).le)

theorem le_restOp (hs : s ∈ Ico restN 388) : hsq (Δ s) ≤ restOp := by
  grw [← restOut_le, ← le_restSec.2, ← single_le_sum (fun s _ => mul_nonneg (dimOf_pos s).le (hsq_nonneg _)) hs]
  --> ⊢ hsq (Δ s) ≤ dimOf s * hsq (Δ s)
  exact le_mul_of_one_le_left (hsq_nonneg _) (Nat.one_le_cast.2 (Nat.succ_pos _))

theorem cert : Cert errors (wten t3j wred 130) layout_valid.o layout.c (layout.tenOf t3j valA) where
  w_symm := symm3_wten threeJ_sixJ reduced_wred 130
  A_symm := valA_symm.tenOf threeJ_sixJ
  c_o := layout_valid.c_o
  c_le α := valC_le _ α.1.2
  edge_op := opLe_err1 layout_valid threeJ_sixJ fun _ hs => (le_edgeOf hs).2.2
  rest_op := nsq_rest_le layout_valid threeJ_sixJ reduced_wred valA_symm fun s hs =>
    (lt_or_ge s restN).elim (schatten_slotD · |>.op) fun e => (Schatten.of_hsq (le_restOp (mem_Ico.2 ⟨e, hs⟩))).op
  cubeLo := errCubeLo_le
  cube := by
    --> ⊢ hsq (rest (wten t3j wred 130) layout.c (layout.tenOf t3j valA) ^ 3) ≤ errors.cube
    rw [hsq_rest_cube layout_valid threeJ_sixJ reduced_wred valA_symm]
    --> ⊢ ∑ s ∈ range 388, dimOf s * hsq (Δ s * ((Δ s)ᵀ * Δ s)) ≤ errors.cube
    refine sum_dim_le restN_le (fun s hs => (schatten_slotD hs).six) ?_
    --> ⊢ ∑ s ∈ Ico restN 388, dimOf s * hsq (Δ s * ((Δ s)ᵀ * Δ s)) ≤ restOut * restOp ^ 2
    grw [← le_restSec.2, sum_mul]
    --> ⊢ … ≤ ∑ i ∈ Ico restN 388, dimOf i * hsq (Δ i) * restOp ^ 2
    refine sum_le_sum fun s hs => ?_
    --> s : ℕ;  hs : s ∈ Ico restN 388
    --> ⊢ dimOf s * hsq (Δ s * ((Δ s)ᵀ * Δ s)) ≤ dimOf s * hsq (Δ s) * restOp ^ 2
    have := dimOf_pos s
    --> this : 0 < dimOf s
    have := hsq_nonneg (Δ s)
    --> this : 0 ≤ hsq (Δ s)
    grw [(schatten_hsq _).six, pow_succ', pow_le_pow_left₀ this (le_restOp hs) 2, ← mul_assoc]
  scalar := by
    --> ⊢ |2 * ∑ α, ∑ p, layout.c α * layout.tenOf t3j valA p.1 α p.2 * layout.c p.2 * tri (wten t3j wred 130) layout.c (layout.tenOf t3j valA) α p - ∑ α, layout.c α ^ 6 * err1 layout.c (layout.tenOf t3j valA) α α + 5.5 * hsq (tri (wten t3j wred 130) layout.c (layout.tenOf t3j valA))| + 6 * hsq (tri (wten t3j wred 130) layout.c (layout.tenOf t3j valA)) ≤ errors.scalar
    have e := sum_tri_sq layout_valid threeJ_sixJ reduced_wred valA_symm rankC 1
    --> e : ∑ α, 1 ↑α.fst * ∑ i, tri (wten t3j wred 130) layout.c (layout.tenOf t3j valA) α i ^ 2 = ∑ s ∈ range layout.nSec, triSum layout sixJ wred valA rankC 1 s
    simp only [Pi.one_apply, one_mul] at e
    --> e : ∑ x, ∑ i, tri (wten t3j wred 130) layout.c (layout.tenOf t3j valA) x i ^ 2 = ∑ s ∈ range nSec, …
    have h := (abs_sum_le_sum_abs ..).trans (sum_le_sum fun s hs => le_sub_iff_add_le'.2 (le_triOf (mem_range.1 hs)).2.2)
    --> h : |∑ i ∈ range nSec, (starSum layout sixJ wred valA (share rankC) i - massSum layout valA (share rankC) i + 11 / 12 * triSum layout sixJ wred valA rankC 1 i - triOf i 3)| ≤ ∑ i ∈ range nSec, (triOf i 2 - triSum layout sixJ wred valA rankC 1 i)
    have mid := abs_le.1 (le_refl |errMid|)
    --> mid : -|errMid| ≤ errMid ∧ errMid ≤ |errMid|
    rw [scalar_eq layout_valid threeJ_sixJ reduced_wred valA_symm rankC, hsq, e, ← le_sub_iff_add_le, abs_le, errors, errScalar]
    generalize |errMid| = x at *
    --> x : ℝ;  mid : -x ≤ errMid ∧ errMid ≤ x  ⊢ (long)
    simp only [errMid, sum_add_distrib, sum_sub_distrib, ← mul_sum, ← sum_div, layout_valC, dimOf,
      sum_congr rfl fun s hs => loop_eq (mem_range.1 hs)] at h mid ⊢
    --> h : |∑ x ∈ range nSec, starSum layout sixJ wred valA (share rankC) x - ∑ x ∈ range nSec, massSum layout valA (share rankC) x + 11 / 12 * ∑ i ∈ range nSec, … - ∑ x ∈ range nSec, triOf x 3| ≤ ∑ x ∈ range nSec, triOf x 2 - ∑ i ∈ range nSec, …
    --> mid : -x ≤ 6 * ∑ i ∈ range nSec, triOf i 3 + (∑ i ∈ range nSec, loopSum i) / 2 + ∑ p ∈ range nMult, ↑(2 * (secOf p / 2) + 1) * valC p ^ 6 ∧ 6 * ∑ i ∈ range nSec, triOf i 3 + (∑ i ∈ range nSec, loopSum i) / 2 + ∑ p ∈ range nMult, ↑(2 * (secOf p / 2) + 1) * valC p ^ 6 ≤ x
    --> ⊢ (long)
    linarith only [abs_le.1 h, mid]
  tri := (sum_tri_sq layout_valid threeJ_sixJ reduced_wred valA_symm rankC triWt).trans_le <|
    sum_le_sum fun _ hs => (le_triOf (mem_range.1 hs)).1
  edge := (sum_err1 layout_valid threeJ_sixJ _).trans_le <|
    sum_le_sum fun s hs => mul_le_mul_of_nonneg_left (le_edgeOf (mem_range.1 hs)).1 (dimOf_pos s).le

end

end Kagome.Kernel

end

section -- Symmetry.Gate


/-! Bounds for the singular values of the gate.

All but `τ` of its squared norm lies in the block with all four spins below `M`. This block conserves the total spin
`c < J`, and acts on the pairs of spins by the small matrix `redGate c`, which Numerics/Gate.py tests. -/

namespace Kagome

noncomputable section

open Matrix Finset Kronecker

/-- The entries outside a principal submatrix add at most the sum of their squares to `‖Kx‖² / ‖x‖²`. -/
theorem block_bound {N L : Type} [Fintype N] [Fintype L] {e : L → N} (he : e.Injective) {K : Matrix N N ℝ}
    {g : N → N → ℝ} {a t : ℝ} (hK : ∀ p q, K p q ^ 2 ≤ g p q) (ht : ∑ p, ∑ q, g p q - ∑ p, ∑ q, g (e p) (e q) ≤ t)
    (ha : 0 ≤ a) (x : N → ℝ) (hx : nsq (K.submatrix e e *ᵥ (x ∘ e)) ≤ a * nsq (x ∘ e)) :
    nsq (K *ᵥ x) ≤ (a + t) * nsq x := by
  obtain ⟨C, _, c, hc⟩ : ∃ (C : Type) (_ : Fintype C) (c : C → N),
      ∀ f : N → ℝ, ∑ p, f p = ∑ p, f (e p) + ∑ p, f (c p) := by
    classical
    refine ⟨↥(univ.image e)ᶜ, inferInstance, Subtype.val, fun f => ?_⟩
    --> f : N → ℝ  ⊢ ∑ p, f p = ∑ p, f (e p) + ∑ p, f ↑p
    rw [Finset.sum_coe_sort, ← sum_image he.injOn, sum_add_sum_compl]
  --> C : Type;  w✝ : Fintype C;  c : C → N;  hc : ∀ (f : N → ℝ), ∑ p, f p = ∑ p, f (e p) + ∑ p, f (c p)
  have n1 (y : N → ℝ) : nsq y = nsq (y ∘ e) + nsq (y ∘ c) := hc _
  have key {A B : Type} [Fintype A] [Fintype B] (i : A → N) (j : B → N) :
      nsq (K.submatrix i j *ᵥ (x ∘ j)) ≤ (∑ p, ∑ q, g (i p) (j q)) * nsq (x ∘ j) := by
    refine (nsq_mulVec_le _ _).trans (mul_le_mul_of_nonneg_right ?_ (nsq_nonneg _))
    --> ⊢ hsq (K.submatrix i j) ≤ ∑ p, ∑ q, g (i p) (j q)
    rw [hsq]; gcongr; /-> i : A;  a✝¹ : i ∈ univ;  j : B;  a✝ : j ∈ univ  ⊢ K.submatrix i✝ j✝ i j ^ 2 ≤ g (i✝ i) (j✝ j) -/ exact hK _ _
  have e1 : (K *ᵥ x) ∘ e = K.submatrix e e *ᵥ (x ∘ e) + K.submatrix e c *ᵥ (x ∘ c) := funext fun p => hc _
  have h1 := nsq_add_le ha (sum_nonneg fun _ _ => sum_nonneg fun _ _ => (sq_nonneg _).trans (hK _ _))
    (nsq_nonneg _) (nsq_nonneg _) hx (key e c)
  --> h1 : nsq (K.submatrix e e *ᵥ x ∘ e + K.submatrix e c *ᵥ x ∘ c) ≤ (a + ∑ i, ∑ i_1, g (e i) (c i_1)) * (nsq (x ∘ e) + nsq (x ∘ c))
  rw [← e1, ← n1] at h1
  --> h1 : nsq ((K *ᵥ x) ∘ e) ≤ (a + ∑ i, ∑ i_1, g (e i) (c i_1)) * nsq x
  have h2 : nsq ((K *ᵥ x) ∘ c) ≤ (∑ p, ∑ q, g (c p) q) * nsq x := key c id
  rw [hc] at ht
  --> ht : ∑ p, ∑ q, g (e p) q + ∑ p, ∑ q, g (c p) q - ∑ p, ∑ q, g (e p) (e q) ≤ t
  simp only [fun p => hc (g (e p)), sum_add_distrib] at ht
  --> ht : ∑ x, ∑ p, g (e x) (e p) + ∑ x, ∑ p, g (e x) (c p) + ∑ p, ∑ q, g (c p) q - ∑ x, ∑ p, g (e x) (e p) ≤ t
  linarith [n1 (K *ᵥ x), mul_le_mul_of_nonneg_right ht (nsq_nonneg x)]

variable {t six : ℕ → ℕ → ℕ → ℕ → ℕ → ℕ → ℝ} {wr : ℕ → ℕ → ℕ → ℝ} {M N J : ℕ}

/-! ### Matrices on pairs of spins -/

def pairMat (M : ℕ) (K : ℕ → ℕ → ℕ → ℕ → ℝ) : Matrix (Fin M × Fin M) (Fin M × Fin M) ℝ :=
  of fun l k => K l.1 l.2 k.1 k.2

def pairVec (M : ℕ) (v : ℕ → ℕ → ℝ) (l : Fin M × Fin M) : ℝ := v l.1 l.2

/-- `pairMat M Q` is positive semidefinite, in the form that the numerics assert. -/
def PairPsd (M : ℕ) (Q : ℕ → ℕ → ℕ → ℕ → ℝ) : Prop :=
  ∀ x : ℕ → ℝ, 0 ≤ ∑ i ∈ range (M * M), ∑ j ∈ range (M * M), x i * Q (i / M) (i % M) (j / M) (j % M) * x j

theorem PairPsd.nonneg {Q} (h : PairPsd M Q) (x : Fin M × Fin M → ℝ) : 0 ≤ x ⬝ᵥ pairMat M Q *ᵥ x := by
  refine (h fun i => if h : i < M * M then x (finProdFinEquiv.symm ⟨i, h⟩) else 0).trans_eq ?_
  --> ⊢ (∑ i ∈ range (M * M), ∑ j ∈ range (M * M), (if h : i < M * M then x (finProdFinEquiv.symm ⟨i, h⟩) else 0) * Q (i / M) (i % M) (j / M) (j % M) * if h : j < M * M then x (finProdFinEquiv.symm ⟨j, h⟩) else 0) = x ⬝ᵥ pairMat M Q *ᵥ x
  simp only [mulVec, dotProduct, sum_range, mul_sum]
  --> ⊢ (∑ i, ∑ i_1, (if h : ↑i < M * M then x (finProdFinEquiv.symm ⟨↑i, h⟩) else 0) * Q (↑i / M) (↑i % M) (↑i_1 / M) (↑i_1 % M) * if h : ↑i_1 < M * M then x (finProdFinEquiv.symm ⟨↑i_1, h⟩) else 0) = ∑ x_1, ∑ i, x x_1 * (pairMat M Q x_1 i * x i)
  refine Fintype.sum_equiv finProdFinEquiv.symm _ _ fun i => Fintype.sum_equiv finProdFinEquiv.symm _ _ fun j => ?_
  --> i j : Fin (M * M)
  --> ⊢ (… * Q (↑i / M) (↑i % M) (↑j / M) (↑j % M) * if h : ↑j < M * M then x (finProdFinEquiv.symm ⟨↑j, h⟩) else 0) = x (finProdFinEquiv.symm i) * (pairMat M Q (finProdFinEquiv.symm i) (finProdFinEquiv.symm j) * x (finProdFinEquiv.symm j))
  simp [pairMat, mul_assoc]

/-- `diag D + v vᵀ - KᵀK`. -/
def testMat (M : ℕ) (K : ℕ → ℕ → ℕ → ℕ → ℝ) (D v : ℕ → ℕ → ℝ) (a b a' b' : ℕ) : ℝ :=
  (if a = a' ∧ b = b' then D a b else 0) + v a b * v a' b'
    - ∑ e ∈ range M, ∑ d ∈ range M, K e d a b * K e d a' b'

/-- The test bounds `K` on the vectors that are orthogonal to `v`. -/
theorem PairPsd.bound {K D v} (h : PairPsd M (testMat M K D v)) {y : Fin M × Fin M → ℝ} {a : ℝ}
    (hv : pairVec M v ⬝ᵥ y = 0) (hD : ∀ l, y l ≠ 0 → D l.1 l.2 ≤ a) : nsq (pairMat M K *ᵥ y) ≤ a * nsq y := by
  have e : pairMat M (testMat M K D v)
      = diagonal (pairVec M D) + vecMulVec (pairVec M v) (pairVec M v) - (pairMat M K)ᵀ * pairMat M K := by
    ext
    --> i✝ j✝ : Fin M × Fin M  ⊢ pairMat M (testMat M K D v) i✝ j✝ = (… - (pairMat M K)ᵀ * pairMat M K) i✝ j✝
    simp [pairMat, pairVec, testMat, diagonal, vecMulVec, Matrix.mul_apply, Prod.ext_iff, Fin.val_inj, sum_range,
      Fintype.sum_prod_type]
  have le := h.nonneg y
  --> le : 0 ≤ y ⬝ᵥ pairMat M (testMat M K D v) *ᵥ y
  rw [e, sub_mulVec, add_mulVec, vecMulVec_mulVec, hv, op_smul_eq_smul, zero_smul, add_zero, dotProduct_sub, quad_gram,
    sub_nonneg] at le
  --> le : nsq (pairMat M K *ᵥ y) ≤ y ⬝ᵥ diagonal (pairVec M D) *ᵥ y
  refine le.trans ((sum_le_sum fun l _ => ?_).trans (mul_sum ..).ge)
  --> l : Fin M × Fin M;  x✝ : l ∈ univ  ⊢ y l * (diagonal (pairVec M D) *ᵥ y) l ≤ a * (y l * y l)
  rw [mulVec_diagonal, pairVec]
  --> ⊢ y l * (D ↑l.1 ↑l.2 * y l) ≤ a * (y l * y l)
  by_cases h0 : y l = 0
  --> h0 : y l = 0
  · simp [h0]
  --> h0 : ¬y l = 0
  · linear_combination y l ^ 2 * hD l h0

/-! ### Parity and total spin -/

/-- The parity of two legs. -/
abbrev pairSign (N : ℕ) : Matrix (Leg N × Leg N) (Leg N × Leg N) ℝ := diagonal fun p => Leg.sign p.1 * Leg.sign p.2

/-- The gate conserves parity. -/
theorem sign_gate (hw : Reduced wr) : pairSign N * gate (wten t wr N) = gate (wten t wr N) * pairSign N := by
  ext p q
  --> p q : Leg N × Leg N  ⊢ (pairSign N * gate (wten t wr N)) p q = (gate (wten t wr N) * pairSign N) p q
  simp only [diagonal_mul, mul_diagonal, gate, of_apply, mul_sum, sum_mul, Leg.sign, ← pow_add]
  --> ⊢ ∑ i, (-1) ^ (↑p.1.fst + ↑p.2.fst) * (wten t wr N p.1 i q.1 * wten t wr N p.2 i q.2) = ∑ i, wten t wr N p.1 i q.1 * wten t wr N p.2 i q.2 * (-1) ^ (↑q.1.fst + ↑q.2.fst)
  refine sum_congr rfl fun b _ => ?_
  --> b : Leg N;  x✝ : b ∈ univ
  --> ⊢ (-1) ^ (↑p.1.fst + ↑p.2.fst) * (wten t wr N p.1 b q.1 * wten t wr N p.2 b q.2) = wten t wr N p.1 b q.1 * wten t wr N p.2 b q.2 * (-1) ^ (↑q.1.fst + ↑q.2.fst)
  by_cases h : (p.1.1.val + p.2.1) % 2 = (q.1.1.val + q.2.1) % 2
  --> h : (↑p.1.fst + ↑p.2.fst) % 2 = (↑q.1.fst + ↑q.2.fst) % 2
  · rw [sign_congr h, mul_comm]
  --> h : ¬(↑p.1.fst + ↑p.2.fst) % 2 = (↑q.1.fst + ↑q.2.fst) % 2
  obtain e | e := Or.imp (hw.zero p.1.1 b.1 q.1.1 ∘ not_and_of_not_right _) (hw.zero p.2.1 b.1 q.2.1 ∘ not_and_of_not_right _)
    (by omega) <;> simp only [wten, e, zero_mul, mul_zero]

theorem sum_legs (f : Leg M × Leg M → ℝ) : ∑ p, f p =
    ∑ l : Fin M × Fin M, ∑ p : Fin (2 * l.1 + 1) × Fin (2 * l.2 + 1), f (⟨l.1, p.1⟩, ⟨l.2, p.2⟩) := by
  simp only [Fintype.sum_prod_type, Fintype.sum_sigma]
  --> ⊢ ∑ x, ∑ y, ∑ x_1, ∑ y_1, f (⟨x, y⟩, ⟨x_1, y_1⟩) = ∑ x, ∑ x_1, ∑ x_2, ∑ x_3, f (⟨x, x_2⟩, ⟨x_1, x_3⟩)
  exact sum_congr rfl fun _ _ => sum_comm

/-- The component of total spin `c` in the product of the spins `l`. -/
def coupled (t : ℕ → ℕ → ℕ → ℕ → ℕ → ℕ → ℝ) (x : Leg M × Leg M → ℝ) (c : Leg J) (l : Fin M × Fin M) : ℝ :=
  ∑ p : Fin (2 * l.1 + 1) × Fin (2 * l.2 + 1), x (⟨l.1, p.1⟩, ⟨l.2, p.2⟩) * t l.1 l.2 c.1 p.1 p.2 c.2

/-- A squared norm is a sum over total spins. -/
theorem nsq_coupled (ht : ThreeJ t six) (hJ : 2 * M ≤ J + 1) (x : Leg M × Leg M → ℝ) :
    nsq x = ∑ c : Leg J, (2 * (c.1 : ℝ) + 1) * nsq (coupled t x c) := by
  simp only [nsq_eq, mul_sum]
  --> ⊢ ∑ i, x i ^ 2 = ∑ x_1, ∑ i, (2 * ↑↑x_1.fst + 1) * coupled t x x_1 i ^ 2
  rw [sum_legs, sum_comm]
  --> ⊢ ∑ l, ∑ p, x (⟨l.1, p.1⟩, ⟨l.2, p.2⟩) ^ 2 = ∑ y, ∑ x_1, (2 * ↑↑x_1.fst + 1) * coupled t x x_1 y ^ 2
  exact sum_congr rfl fun l _ => (t_parseval ht (by omega) _).symm

/-- The inclusion of the low spins. -/
def incl (hM : M ≤ N) : Leg M → Leg N := Sigma.map (Fin.castLE hM) fun _ => id

/-- The restriction to the low spins. -/
def lowPart (hM : M ≤ N) (x : Leg N × Leg N → ℝ) : Leg M × Leg M → ℝ := x ∘ Prod.map (incl hM) (incl hM)

/-- A vector of definite parity only contains pairs of spins with that parity. -/
theorem coupled_sign (hM : M ≤ N) {x : Leg N × Leg N → ℝ} {s : ℝ} (hx : pairSign N *ᵥ x = s • x) {c : Leg J}
    {l : Fin M × Fin M} (h : coupled t (lowPart hM x) c l ≠ 0) : (-1) ^ (l.1.val + l.2) = s := by
  obtain ⟨p, -, hp⟩ := exists_ne_zero_of_sum_ne_zero h
  --> p : Fin (2 * ↑l.1 + 1) × Fin (2 * ↑l.2 + 1)
  --> hp : lowPart hM x (⟨l.1, p.1⟩, ⟨l.2, p.2⟩) * t ↑l.1 ↑l.2 ↑c.fst ↑p.1 ↑p.2 ↑c.snd ≠ 0
  rw [pow_add]
  --> ⊢ (-1) ^ ↑l.1 * (-1) ^ ↑l.2 = s
  exact mul_right_cancel₀ (left_ne_zero_of_mul hp)
    ((mulVec_diagonal ..).symm.trans (congrFun hx (incl hM ⟨l.1, p.1⟩, incl hM ⟨l.2, p.2⟩)) :)

/-! ### The gate in the basis of total spin -/

/-- The block of the gate with all four spins below `M`. -/
def lowGate (t : ℕ → ℕ → ℕ → ℕ → ℕ → ℕ → ℝ) (wr : ℕ → ℕ → ℕ → ℝ) (N M : ℕ) :
    Matrix (Leg M × Leg M) (Leg M × Leg M) ℝ :=
  of fun p q => ∑ b : Leg N, wr p.1.1 b.1 q.1.1 * t p.1.1 b.1 q.1.1 p.1.2 b.2 q.1.2
    * (wr p.2.1 b.1 q.2.1 * t p.2.1 b.1 q.2.1 p.2.2 b.2 q.2.2)

/-- The gate from spins `a b` to spins `e d` at total spin `c`, up to a sign. -/
def redGate (six : ℕ → ℕ → ℕ → ℕ → ℕ → ℕ → ℝ) (wr : ℕ → ℕ → ℕ → ℝ) (J c e d a b : ℕ) : ℝ :=
  ∑ f ∈ range J, wr e f a * wr d f b * six a b c d e f

/-- The squared norm of the part of a vertex that occurs in `lowGate`. -/
def vertexSq (wr : ℕ → ℕ → ℕ → ℝ) (N M : ℕ) : ℝ := ∑ a ∈ range M, ∑ c ∈ range M, ∑ b ∈ range N, wr a b c ^ 2

variable (ht : ThreeJ t six) (hw : Reduced wr) (hJ : 2 * M ≤ J + 1) (hN : J ≤ N)

include ht hw

theorem vertexSq_eq : vertexSq wr N M
    = ∑ a : Leg M, ∑ c : Leg M, ∑ b : Leg N, (wr a.1 b.1 c.1 * t a.1 b.1 c.1 a.2 b.2 c.2) ^ 2 := by
  have e (a : Leg M) := gram_vertex ht hw.tri N M (fun _ _ => 1) a a
  --> e : ∀ (a : Leg M), ∑ b, ∑ c, 1 * (wr ↑a.fst ↑b.fst ↑c.fst * t ↑a.fst ↑b.fst ↑c.fst ↑a.snd ↑b.snd ↑c.snd * (wr ↑a.fst ↑b.fst ↑c.fst * t ↑a.fst ↑b.fst ↑c.fst ↑a.snd ↑b.snd ↑c.snd)) = if a = a then (∑ b ∈ range N, ∑ c ∈ range M, 1 * wr (↑a.fst) b c ^ 2) / ↑(2 * ↑a.fst + 1) else 0
  simp only [one_mul, ← sq, if_true] at e
  --> e : ∀ (a : Leg M), ∑ x, ∑ x_1, (wr ↑a.fst ↑x.fst ↑x_1.fst * t ↑a.fst ↑x.fst ↑x_1.fst ↑a.snd ↑x.snd ↑x_1.snd) ^ 2 = (∑ x ∈ range N, ∑ x_1 ∈ range M, wr (↑a.fst) x x_1 ^ 2) / ↑(2 * ↑a.fst + 1)
  simp only [sum_comm.trans (e _)]
  --> ⊢ vertexSq wr N M = ∑ x, (∑ x_1 ∈ range N, ∑ x_2 ∈ range M, wr (↑x.fst) x_1 x_2 ^ 2) / ↑(2 * ↑x.fst + 1)
  rw [vertexSq, sum_range, Fintype.sum_sigma]
  --> ⊢ ∑ i, ∑ c ∈ range M, ∑ b ∈ range N, wr (↑i) b c ^ 2 = ∑ x, ∑ y, (∑ x_1 ∈ range N, ∑ x_2 ∈ range M, wr (↑⟨x, y⟩.fst) x_1 x_2 ^ 2) / ↑(2 * ↑⟨x, y⟩.fst + 1)
  refine sum_congr rfl fun a _ => ?_
  --> a : Fin M;  x✝ : a ∈ univ
  --> ⊢ ∑ c ∈ range M, ∑ b ∈ range N, wr (↑a) b c ^ 2 = ∑ y, (∑ x ∈ range N, ∑ x_1 ∈ range M, wr (↑⟨a, y⟩.fst) x x_1 ^ 2) / ↑(2 * ↑⟨a, y⟩.fst + 1)
  dsimp only
  --> ⊢ … = ∑ y, (∑ x ∈ range N, ∑ x_1 ∈ range M, wr (↑a) x x_1 ^ 2) / ↑(2 * ↑a + 1)
  rw [Fin.sum_const, nsmul_eq_mul, mul_div_cancel₀ _ (by positivity), sum_comm]

/-- The two vertices of a gate and a 3j tensor form a triangle, which is a 6j symbol times a 3j tensor. -/
theorem star_triangle {a b c : ℕ} (d e f : ℕ) (x : Fin (2 * a + 1)) (y : Fin (2 * b + 1)) (z : Fin (2 * c + 1)) :
    ∑ p : Fin (2 * e + 1) × Fin (2 * d + 1), ∑ r : Fin (2 * f + 1),
      wr e f a * t e f a p.1 r x * (wr d f b * t d f b p.2 r y) * t e d c p.1 p.2 z
      = (-1) ^ (c + d + e) * (wr e f a * wr d f b * six a b c d e f * t a b c x y z) := by
  by_cases h : (d + f + b) % 2 = 0; swap
  --> h : ¬(d + f + b) % 2 = 0
  · simp [hw.zero d f b fun h' => h h'.2]
  --> h : (d + f + b) % 2 = 0
  rw [mul_assoc _ (six ..), ← ht.recouple a b c d e f x y z x.2 y.2 z.2, Fintype.sum_prod_type_right]
  --> ⊢ ∑ y_1, ∑ x_1, ∑ r, wr e f a * t e f a ↑(x_1, y_1).1 ↑r ↑x * (wr d f b * t d f b ↑(x_1, y_1).2 ↑r ↑y) * t e d c ↑(x_1, y_1).1 ↑(x_1, y_1).2 ↑z = (-1) ^ (c + d + e) * (wr e f a * wr d f b * ∑ u ∈ range (2 * d + 1), ∑ v ∈ range (2 * e + 1), ∑ r ∈ range (2 * f + 1), t a e f (↑x) v r * t b f d (↑y) r u * t c d e (↑z) u v)
  simp only [sum_range, mul_sum]
  --> ⊢ ∑ x_1, ∑ x_2, ∑ x_3, wr e f a * t e f a ↑x_2 ↑x_3 ↑x * (wr d f b * t d f b ↑x_1 ↑x_3 ↑y) * t e d c ↑x_2 ↑x_1 ↑z = ∑ x_1, ∑ x_2, ∑ i, (-1) ^ (c + d + e) * (wr e f a * wr d f b * (t a e f ↑x ↑x_2 ↑i * t b f d ↑y ↑i ↑x_1 * t c d e ↑z ↑x_1 ↑x_2))
  congr! 3
  --> x✝² : Fin (2 * d + 1);  a✝² : x✝² ∈ univ;  x✝¹ : Fin (2 * e + 1);  a✝¹ : x✝¹ ∈ univ
  --> x✝ : Fin (2 * f + 1);  a✝ : x✝ ∈ univ
  --> ⊢ wr e f a * t e f a ↑x✝¹ ↑x✝ ↑x * (wr d f b * t d f b ↑x✝² ↑x✝ ↑y) * t e d c ↑x✝¹ ↑x✝² ↑z = (-1) ^ (c + d + e) * (wr e f a * wr d f b * (t a e f ↑x ↑x✝¹ ↑x✝ * t b f d ↑y ↑x✝ ↑x✝² * t c d e ↑z ↑x✝² ↑x✝¹))
  rw [ht.cyc a e f, ht.swap d b f, ht.cyc d b f, ← ht.cyc c e d, ht.swap c d e,
    (Nat.even_iff.2 (show (d + b + f) % 2 = 0 by omega)).neg_one_pow]
  --> ⊢ wr e f a * t e f a ↑x✝¹ ↑x✝ ↑x * (wr d f b * (1 * t b f d ↑y ↑x✝ ↑x✝²)) * ((-1) ^ (c + d + e) * t c d e ↑z ↑x✝² ↑x✝¹) = (-1) ^ (c + d + e) * (wr e f a * wr d f b * (t e f a ↑x✝¹ ↑x✝ ↑x * t b f d ↑y ↑x✝ ↑x✝² * t c d e ↑z ↑x✝² ↑x✝¹))
  ring

include hJ hN

theorem coupled_column (q : Leg M × Leg M) (c : Leg J) (l : Fin M × Fin M) :
    coupled t (fun p => lowGate t wr N M p q) c l = (-1) ^ (c.1.val + l.2 + l.1)
      * (redGate six wr J c.1 l.1 l.2 q.1.1 q.2.1 * t q.1.1 q.2.1 c.1 q.1.2 q.2.2 c.2) := by
  rw [redGate, sum_subset (range_subset_range.2 hN) fun f _ hf => by
    --> f : ℕ;  x✝ : f ∈ range N;  hf : f ∉ range J
    --> ⊢ wr (↑l.1) f ↑q.1.fst * wr (↑l.2) f ↑q.2.fst * six (↑q.1.fst) (↑q.2.fst) (↑c.fst) (↑l.2) (↑l.1) f = 0
    rw [mem_range] at hf
    --> hf : ¬f < J
    rw [hw.zero _ _ _ (by simp only [Tri]; omega), zero_mul, zero_mul]]
  --> ⊢ … = (-1) ^ (↑c.fst + ↑l.2 + ↑l.1) * ((∑ x ∈ range N, wr (↑l.1) x ↑q.1.fst * wr (↑l.2) x ↑q.2.fst * six (↑q.1.fst) (↑q.2.fst) (↑c.fst) (↑l.2) (↑l.1) x) * …)
  simp only [coupled, lowGate, of_apply, Fintype.sum_sigma, sum_mul, mul_sum, sum_range]
  --> ⊢ ∑ x, ∑ x_1, ∑ i, wr ↑l.1 ↑x_1 ↑q.1.fst * t ↑l.1 ↑x_1 ↑q.1.fst ↑x.1 ↑i ↑q.1.snd * (wr ↑l.2 ↑x_1 ↑q.2.fst * t ↑l.2 ↑x_1 ↑q.2.fst ↑x.2 ↑i ↑q.2.snd) * t ↑l.1 ↑l.2 ↑c.fst ↑x.1 ↑x.2 ↑c.snd = ∑ i, (-1) ^ (↑c.fst + ↑l.2 + ↑l.1) * (wr ↑l.1 ↑i ↑q.1.fst * wr ↑l.2 ↑i ↑q.2.fst * six ↑q.1.fst ↑q.2.fst ↑c.fst ↑l.2 ↑l.1 ↑i * …)
  rw [sum_comm]
  --> ⊢ ∑ y, ∑ x, ∑ i, wr ↑l.1 ↑y ↑q.1.fst * t ↑l.1 ↑y ↑q.1.fst ↑x.1 ↑i ↑q.1.snd * (wr ↑l.2 ↑y ↑q.2.fst * t ↑l.2 ↑y ↑q.2.fst ↑x.2 ↑i ↑q.2.snd) * t ↑l.1 ↑l.2 ↑c.fst ↑x.1 ↑x.2 ↑c.snd = …
  exact sum_congr rfl fun f _ => star_triangle ht hw _ _ _ _ _ _

/-- The gate acts on each total spin separately. -/
theorem coupled_mulVec (x : Leg M × Leg M → ℝ) (c : Leg J) (l : Fin M × Fin M) :
    coupled t (lowGate t wr N M *ᵥ x) c l = (-1) ^ (c.1.val + l.2 + l.1)
      * (pairMat M (redGate six wr J c.1) *ᵥ coupled t x c) l := by
  trans ∑ q, coupled t (fun p => lowGate t wr N M p q) c l * x q
  --> ⊢ coupled t (lowGate t wr N M *ᵥ x) c l = ∑ q, coupled t (fun p => lowGate t wr N M p q) c l * x q
  · simp only [coupled, mulVec, dotProduct, sum_mul]
    --> ⊢ ∑ x_1, ∑ i, lowGate t wr N M (⟨l.1, x_1.1⟩, ⟨l.2, x_1.2⟩) i * x i * t ↑l.1 ↑l.2 ↑c.fst ↑x_1.1 ↑x_1.2 ↑c.snd = ∑ x_1, ∑ i, lowGate t wr N M (⟨l.1, i.1⟩, ⟨l.2, i.2⟩) x_1 * t ↑l.1 ↑l.2 ↑c.fst ↑i.1 ↑i.2 ↑c.snd * x x_1
    rw [sum_comm]
    --> ⊢ ∑ y, ∑ x_1, lowGate t wr N M (⟨l.1, x_1.1⟩, ⟨l.2, x_1.2⟩) y * x y * … = …
    congr! 2; /-> x✝¹ : Leg M × Leg M;  a✝¹ : x✝¹ ∈ univ;  x✝ : Fin (2 * ↑l.1 + 1) × Fin (2 * ↑l.2 + 1);  a✝ : x✝ ∈ univ  ⊢ lowGate t wr N M (⟨l.1, x✝.1⟩, ⟨l.2, x✝.2⟩) x✝¹ * x x✝¹ * t ↑l.1 ↑l.2 ↑c.fst ↑x✝.1 ↑x✝.2 ↑c.snd = lowGate t wr N M (⟨l.1, x✝.1⟩, ⟨l.2, x✝.2⟩) x✝¹ * t ↑l.1 ↑l.2 ↑c.fst ↑x✝.1 ↑x✝.2 ↑c.snd * x x✝¹ -/ ring
  --> ⊢ ∑ q, coupled t (fun p => lowGate t wr N M p q) c l * x q = …
  · simp only [coupled_column ht hw hJ hN, sum_legs]
    --> ⊢ ∑ x_1, ∑ x_2, (-1) ^ (↑c.fst + ↑l.2 + ↑l.1) * (redGate six wr J ↑c.fst ↑l.1 ↑l.2 ↑x_1.1 ↑x_1.2 * t ↑x_1.1 ↑x_1.2 ↑c.fst ↑x_2.1 ↑x_2.2 ↑c.snd) * x (⟨x_1.1, x_2.1⟩, ⟨x_1.2, x_2.2⟩) = …
    simp only [coupled, pairMat, mulVec, dotProduct, of_apply, mul_sum]
    --> ⊢ … = ∑ x_1, ∑ i, (-1) ^ (↑c.fst + ↑l.2 + ↑l.1) * (redGate six wr J ↑c.fst ↑l.1 ↑l.2 ↑x_1.1 ↑x_1.2 * (x (⟨x_1.1, i.1⟩, ⟨x_1.2, i.2⟩) * t ↑x_1.1 ↑x_1.2 ↑c.fst ↑i.1 ↑i.2 ↑c.snd))
    congr! 2; /-> a✝¹ : x✝¹ ∈ univ;  x✝ : Fin (2 * ↑x✝¹.1 + 1) × Fin (2 * ↑x✝¹.2 + 1);  a✝ : x✝ ∈ univ  ⊢ (-1) ^ (↑c.fst + ↑l.2 + ↑l.1) * (redGate six wr J ↑c.fst ↑l.1 ↑l.2 ↑x✝¹.1 ↑x✝¹.2 * t ↑x✝¹.1 ↑x✝¹.2 ↑c.fst ↑x✝.1 ↑x✝.2 ↑c.snd) * x (⟨x✝¹.1, x✝.1⟩, ⟨x✝¹.2, x✝.2⟩) = (-1) ^ (↑c.fst + ↑l.2 + ↑l.1) * (redGate six wr J ↑c.fst ↑l.1 ↑l.2 ↑x✝¹.1 ↑x✝¹.2 * (x (⟨x✝¹.1, x✝.1⟩, ⟨x✝¹.2, x✝.2⟩) * t ↑x✝¹.1 ↑x✝¹.2 ↑c.fst ↑x✝.1 ↑x✝.2 ↑c.snd)) -/ ring

variable {τ : ℝ} (hτ : vertexSq wr N N ^ 2 - vertexSq wr N M ^ 2 ≤ τ)

include hτ

/-- So it suffices to bound each `redGate c`. By Cauchy–Schwarz, the entries outside `lowGate` add at most `τ`. -/
theorem gate_le (hM : M ≤ N) {k : ℝ} (k0 : 0 ≤ k) (hk : τ ≤ k ^ 2) {x : Leg N × Leg N → ℝ}
    (h : ∀ c : Leg J, nsq (pairMat M (redGate six wr J c.1) *ᵥ coupled t (lowPart hM x) c)
      ≤ (k ^ 2 - τ) * nsq (coupled t (lowPart hM x) c)) :
    len (gate (wten t wr N) *ᵥ x) ≤ k * len x := by
  have he : (incl hM).Injective := (Fin.castLE_injective hM).sigma_map fun _ => Function.injective_id
  refine len_le_mul k0 (sub_add_cancel (k ^ 2) τ ▸
    block_bound (he.prodMap he) (fun p q => sum_mul_sq_le_sq_mul_sq _ _ _) ?_ (sub_nonneg.2 hk) x ?_)
  --> ⊢ ∑ p, ∑ q, (∑ i, wten t wr N p.1 i q.1 ^ 2) * ∑ i, wten t wr N p.2 i q.2 ^ 2 - ∑ p, ∑ q, (∑ i, wten t wr N (Prod.map (incl hM) (incl hM) p).1 i (Prod.map (incl hM) (incl hM) q).1 ^ 2) * ∑ i, wten t wr N (Prod.map (incl hM) (incl hM) p).2 i (Prod.map (incl hM) (incl hM) q).2 ^ 2 ≤ τ
  · simp only [Fintype.sum_prod_type, Prod.map_apply, ← mul_sum, ← sum_mul]
    --> ⊢ (∑ i, ∑ x, ∑ x_1, wten t wr N i x_1 x ^ 2) * ∑ i, ∑ x, ∑ x_1, wten t wr N i x_1 x ^ 2 - (∑ i, ∑ x, ∑ x_1, wten t wr N (incl hM i) x_1 (incl hM x) ^ 2) * ∑ i, ∑ x, ∑ x_1, wten t wr N (incl hM i) x_1 (incl hM x) ^ 2 ≤ τ
    rwa [vertexSq_eq ht hw, vertexSq_eq ht hw, sq, sq] at hτ
  --> ⊢ nsq (submatrix (fun p q => ∑ i, wten t wr N p.1 i q.1 * wten t wr N p.2 i q.2) (Prod.map (incl hM) (incl hM)) (Prod.map (incl hM) (incl hM)) *ᵥ x ∘ Prod.map (incl hM) (incl hM)) ≤ (k ^ 2 - τ) * nsq (x ∘ Prod.map (incl hM) (incl hM))
  · change nsq (lowGate t wr N M *ᵥ lowPart hM x) ≤ _ * nsq (lowPart hM x)
    --> ⊢ nsq (lowGate t wr N M *ᵥ lowPart hM x) ≤ (k ^ 2 - τ) * nsq (lowPart hM x)
    rw [nsq_coupled ht hJ, nsq_coupled ht hJ, mul_sum]
    --> ⊢ ∑ c, (2 * ↑↑c.fst + 1) * nsq (coupled t (lowGate t wr N M *ᵥ lowPart hM x) c) ≤ ∑ i, (k ^ 2 - τ) * ((2 * ↑↑i.fst + 1) * nsq (coupled t (lowPart hM x) i))
    refine sum_le_sum fun c _ => ?_
    --> c : Leg J;  x✝ : c ∈ univ  ⊢ … ≤ (k ^ 2 - τ) * ((2 * ↑↑c.fst + 1) * nsq (coupled t (lowPart hM x) c))
    grw [mul_left_comm, ← h c]
    --> ⊢ … ≤ (2 * ↑↑c.fst + 1) * nsq (pairMat M (redGate six wr J ↑c.fst) *ᵥ coupled t (lowPart hM x) c)
    simp only [nsq_eq, coupled_mulVec ht hw hJ hN, mul_pow, pow_right_comm _ _ 2, neg_one_sq, one_pow, one_mul, le_rfl]

/-- The first test gives `k0` and `k1`. The second gives `k2`, orthogonally to a vector `v` of total spin 0. -/
theorem gateGap_of_psd [NeZero J] {k0 k1 k2 : ℝ} (pos : 0 ≤ k0 ∧ 0 ≤ k1 ∧ 0 ≤ k2)
    (hk : τ ≤ k2 ^ 2 ∧ τ ≤ k1 ^ 2 ∧ k1 ^ 2 ≤ k0 ^ 2) (v : ℕ → ℕ → ℝ)
    (h0 : ∀ c < J, PairPsd M (testMat M (redGate six wr J c)
      (fun a b => (if (a + b) % 2 = 0 then k0 else k1) ^ 2 - τ) fun _ _ => 0))
    (h2 : ∀ c < J, PairPsd M (testMat M (redGate six wr J c)
      (fun a b => (if (a + b) % 2 = 0 then k2 else k1) ^ 2 - τ) fun a b => if c = 0 then v a b else 0)) :
    Gapped (gate (wten t wr N)) (diagonal Leg.sign ⊗ₖ diagonal Leg.sign) k0 k1 k2 := by
  have hM : M ≤ N := by omega
  obtain ⟨u, hu⟩ : ∃ u : Leg N × Leg N → ℝ, ∀ x, u ⬝ᵥ x = pairVec M v ⬝ᵥ coupled t (lowPart hM x) (Leg.zero J) := by
    refine ⟨∑ k : Fin M × Fin M, v k.1 k.2 • ∑ p : Fin (2 * k.1 + 1) × Fin (2 * k.2 + 1),
      Pi.single (incl hM ⟨k.1, p.1⟩, incl hM ⟨k.2, p.2⟩) (t k.1 k.2 0 p.1 p.2 0), fun x => ?_⟩
    --> x : Leg N × Leg N → ℝ
    --> ⊢ (∑ k, v ↑k.1 ↑k.2 • ∑ p, Pi.single (incl hM ⟨k.1, p.1⟩, incl hM ⟨k.2, p.2⟩) (t (↑k.1) (↑k.2) 0 (↑p.1) (↑p.2) 0)) ⬝ᵥ x = …
    rw [dotProduct_comm]
    --> ⊢ x ⬝ᵥ ∑ k, … = …
    simp only [dotProduct_sum, dotProduct_smul, dotProduct_single]
    --> ⊢ ∑ x_1, v ↑x_1.1 ↑x_1.2 • ∑ x_2, x (incl hM ⟨x_1.1, x_2.1⟩, incl hM ⟨x_1.2, x_2.2⟩) * t (↑x_1.1) (↑x_1.2) 0 (↑x_2.1) (↑x_2.2) 0 = …
    rfl
  rw [diagonal_kronecker_diagonal]
  --> ⊢ Gapped (gate (wten t wr N)) (diagonal fun mn => mn.1.sign * mn.2.sign) k0 k1 k2
  refine ⟨diagonal_transpose _, by simp [Leg.sign, ← pow_add, ← two_mul], sign_gate hw,
    fun x => gate_le ht hw hJ hN hτ hM pos.1 (hk.2.1.trans hk.2.2) fun c => ?_,
    fun x hx => gate_le ht hw hJ hN hτ hM pos.2.1 hk.2.1 fun c => ?_,
    u, fun x hx hux => gate_le ht hw hJ hN hτ hM pos.2.2 hk.1 fun c => ?_⟩
  --> x : Leg N × Leg N → ℝ;  c : Leg J
  --> ⊢ nsq (pairMat M (redGate six wr J ↑c.fst) *ᵥ coupled t (lowPart hM x) c) ≤ (k0 ^ 2 - τ) * nsq (coupled t (lowPart hM x) c)
  · refine (h0 _ c.1.2).bound (zero_dotProduct _) fun l _ => sub_le_sub_right ?_ τ
    --> l : Fin M × Fin M;  x✝ : coupled t (lowPart hM x) c l ≠ 0
    --> ⊢ (if (↑l.1 + ↑l.2) % 2 = 0 then k0 else k1) ^ 2 ≤ k0 ^ 2
    split_ifs
    --> h✝ : (↑l.1 + ↑l.2) % 2 = 0  ⊢ k0 ^ 2 ≤ k0 ^ 2
    exacts [le_rfl, hk.2.2]
  --> x : Leg N × Leg N → ℝ;  hx : (diagonal fun mn => mn.1.sign * mn.2.sign) *ᵥ x = -x;  c : Leg J
  --> ⊢ nsq (pairMat M (redGate six wr J ↑c.fst) *ᵥ coupled t (lowPart hM x) c) ≤ (k1 ^ 2 - τ) * nsq (coupled t (lowPart hM x) c)
  · refine (h0 _ c.1.2).bound (zero_dotProduct _) fun l hl => sub_le_sub_right ?_ τ
    --> l : Fin M × Fin M;  hl : coupled t (lowPart hM x) c l ≠ 0
    --> ⊢ (if (↑l.1 + ↑l.2) % 2 = 0 then k0 else k1) ^ 2 ≤ k1 ^ 2
    have h := coupled_sign hM (hx.trans (neg_one_smul ℝ x).symm) hl
    --> h : (-1) ^ (↑l.1 + ↑l.2) = -1
    rw [if_neg fun e => by norm_num [(Nat.even_iff.2 e).neg_one_pow] at h]
  --> x : Leg N × Leg N → ℝ;  hx : (diagonal fun mn => mn.1.sign * mn.2.sign) *ᵥ x = x;  hux : u ⬝ᵥ x = 0
  --> c : Leg J
  --> ⊢ nsq (pairMat M (redGate six wr J ↑c.fst) *ᵥ coupled t (lowPart hM x) c) ≤ (k2 ^ 2 - τ) * nsq (coupled t (lowPart hM x) c)
  · refine (h2 _ c.1.2).bound ?_ fun l hl => sub_le_sub_right ?_ τ
    --> ⊢ (pairVec M fun a b => if ↑c.fst = 0 then v a b else 0) ⬝ᵥ coupled t (lowPart hM x) c = 0
    · by_cases e : c.1.val = 0
      --> e : ↑c.fst = 0
      · obtain rfl := (Leg.eq_zero c).2 e
        --> e : ↑(Leg.zero J).fst = 0
        --> ⊢ (pairVec M fun a b => if ↑(Leg.zero J).fst = 0 then v a b else 0) ⬝ᵥ coupled t (lowPart hM x) (Leg.zero J) = 0
        simp only [if_pos e, ← hu, hux]
      --> e : ¬↑c.fst = 0
      · simp only [dotProduct, pairVec, if_neg e, zero_mul, sum_const_zero]
    --> l : Fin M × Fin M;  hl : coupled t (lowPart hM x) c l ≠ 0
    --> ⊢ (if (↑l.1 + ↑l.2) % 2 = 0 then k2 else k1) ^ 2 ≤ k2 ^ 2
    · have h := coupled_sign hM (hx.trans (one_smul ℝ x).symm) hl
      --> h : (-1) ^ (↑l.1 + ↑l.2) = 1
      rw [if_pos (Nat.even_iff.1 ((neg_one_pow_eq_one_iff_even (by norm_num)).1 h))]

end

end Kagome

end

section -- Joined.Value.Kernel.Gate





/-! The singular values of the gate, from the numerics. -/

namespace Kagome.Kernel

open Numerics Wigner

theorem gateGap_wred [Fact Facts] : GateGap (wten t3j wred 130) := by
  have hτ : gateHS 130 ^ 2 - gateHS 8 ^ 2 ≤ 0.000001 := by asserted
  have h : ∀ c < 15, ∀ n < 2, psd (8 * 8) fun i j => gateQ n c (i / 8) (i % 8) (j / 8) (j % 8) := by asserted
  rw [gateHS, gateHS] at hτ
  --> hτ : (∑ a ∈ Finset.range 130, ∑ c ∈ Finset.range 130, ∑ b ∈ Finset.range 130, wred a b c ^ 2) ^ 2 - (∑ a ∈ Finset.range 8, ∑ c ∈ Finset.range 8, ∑ b ∈ Finset.range 130, wred a b c ^ 2) ^ 2 ≤ 1e-6
  have hK : redGate sixJ wred 15 = gateK := by
    funext c e d a b
    --> c e d a b : ℕ  ⊢ redGate sixJ wred 15 c e d a b = gateK c e d a b
    rw [redGate, gateK]
  have key {M : ℕ} {m : ℕ → ℕ → ℝ} {Q : ℕ → ℕ → ℕ → ℕ → ℝ} (h : psd (M * M) m)
      (e : ∀ i j, Q (i / M) (i % M) (j / M) (j % M) = m i j) : PairPsd M Q := by
    simpa only [PairPsd, psd, e] using h
  refine ⟨symm3_wten threeJ_sixJ reduced_wred _, (Leg.card _).trans_le (by norm_num), _,
    gateGap_of_psd (M := 8) (J := 15) threeJ_sixJ reduced_wred (by norm_num) (by norm_num) hτ (by norm_num) (by norm_num)
    gateV (fun c hc => key (h c hc 0 two_pos) fun i j => ?_) fun c hc => key (h c hc 1 one_lt_two) fun i j => ?_⟩
  --> c : ℕ;  hc : c < 15;  i j : ℕ
  --> ⊢ testMat 8 (redGate sixJ wred 15 c) (fun a b => (if (a + b) % 2 = 0 then 1.03152 else 0.43421) ^ 2 - 1e-6) (fun x x_1 => 0) (i / 8) (i % 8) (j / 8) (j % 8) = gateQ 0 c (i / 8) (i % 8) (j / 8) (j % 8)
  · simp only [hK, testMat, gateQ, zero_mul, if_true, zero_ne_one, false_and, if_false]
  --> c : ℕ;  hc : c < 15;  i j : ℕ
  --> ⊢ testMat 8 (redGate sixJ wred 15 c) (fun a b => (if (a + b) % 2 = 0 then 0.18278 else 0.43421) ^ 2 - 1e-6) (fun a b => if c = 0 then gateV a b else 0) (i / 8) (i % 8) (j / 8) (j % 8) = gateQ 1 c (i / 8) (i % 8) (j / 8) (j % 8)
  · simp only [hK, testMat, gateQ, ite_zero_mul_ite_zero, and_self, true_and, one_ne_zero, if_false]

end Kagome.Kernel

end

section -- Joined.Value.Kernel.Enclosure






/-! The enclosure that Numerics/Enclosure.py computes. -/

namespace Kagome.Kernel

open Numerics Wigner

theorem enclosure [Fact Facts] : endLo ≤ value ∧ value ≤ endHi :=
  have : Nonempty (Leg 130) := ⟨Leg.zero 130⟩
  have small : 0 < errY ∧ errY ≤ 1e-8 ∧ endBelow ≤ 1e-42 ∧ errTri ≤ 71 * errY ^ 6 ∧ errCube + errEdge + errScalar ≤ 1600 * errY ^ 6 := by
    asserted
  have second : errors.Second endSecond := by simp only [Errors.Second, errors]; /-> ⊢ 0.2 ≤ endSecond ∧ endSecond ≤ 0.6 ∧ 64e-34 + (540000 * errY) ^ 4 ≤ endSecond ^ 46 -/ asserted
  cert.enclosed (norms gateGap_wred) model_wred gateGap_wred small second

end Kagome.Kernel

end

section -- Joined.Value.Bounds



/-! The facts enclose `value`. -/

namespace Kagome

open Numerics

theorem bounds (h : Facts) : valueLo ≤ value ∧ value ≤ valueHi :=
  have := Fact.mk h
  ⟨Kernel.enclosure.1.trans' (by asserted), Kernel.enclosure.2.trans (by asserted)⟩

end Kagome

end

section -- Joined.Value.Lower


theorem main : Facts → Lower (0.8169500521526523405664473984290106832853301131407027765649171090013203877468013544729) :=
  fun h => (Kagome.bounds h).1

end
```

## Numerical facts for the upper bound

The proof assumes some finite numerical facts, as the proposition `Facts`, with their definitions in the namespace `Numerics`. They were checked in ball arithmetic by a generated program, which isn't shown.

## Proof for the upper bound

What is the same as in the lower bound's proof, or nearly so, is left out.

```lean
-- Left out here: 1919 repetitive declarations (Poly, key, ins, …, bounds).
section


theorem main : Facts → Upper (0.8169500521526523405664473984290106832853301131407027765649171090013203877468013544909) :=
  fun h => (Kagome.bounds h).2

end
```
